# Free energy of a spin glass on the square lattice: bounds proved in Lean

## Problem

Each pair of neighbours in an L by L piece of the square lattice has a coupling J, which is +1 or −1, independently and with equal probability (the Edwards–Anderson model). At inverse temperature 3/4, the partition function Z(L) is the sum over spins σ = ±1 of exp((3/4) Σ J σ(x) σ(y)). The number is the limit of E[log Z(L)] / L², with the natural logarithm.

## Result

The exact value is between 1.196528180451984 and 1.196528181044766. The gap is 5.0e-10 of its size. This result is probabilistic: some of the numerical facts use random numbers, and the proof shows that the chance of a false bound passing is at most 10⁻⁹.

## The claim in Lean 4

```lean
import Mathlib

namespace Problem

noncomputable section

abbrev Site (L : ℕ) := Fin L × Fin L

/-- The pairs of neighbouring sites, each pair once. -/
def bonds (L : ℕ) : Finset (Site L × Site L) :=
  Finset.univ.filter fun e =>
    (e.1.1.val + 1 = e.2.1.val ∧ e.1.2 = e.2.2) ∨ (e.1.1 = e.2.1 ∧ e.1.2.val + 1 = e.2.2.val)

def sign (b : Bool) : ℝ := if b then 1 else -1

def partition {L : ℕ} (J : bonds L → Bool) : ℝ :=
  ∑ σ : Site L → Bool,
    Real.exp (3 / 4 * ∑ e : bonds L, sign (J e) * sign (σ e.val.1) * sign (σ e.val.2))

def meanLog (L : ℕ) : ℝ := (∑ J : bonds L → Bool, Real.log (partition J)) / 2 ^ (bonds L).card

end

end Problem

noncomputable def value : ℝ :=
  Filter.limsup (fun L : ℕ => Problem.meanLog L / (L : ℝ) ^ 2) Filter.atTop

def Lower (b : ℝ) : Prop := b ≤ value

def Upper (b : ℝ) : Prop := value ≤ b
```

## Numerical facts

The proof assumes some finite numerical facts, as the proposition `Facts`, with their definitions in the namespace `Numerics`. They were checked in ball arithmetic by a generated program, which isn't shown.

Some assertions are random. `Passes d` says that those hold for a draw `d` of independent uniform numbers, whose law is `Chance.law`. Of them, `Facts` says only that they hold with probability above 10⁻⁹.

## Proof

These are the proof's source modules, each compiled separately. Generated modules, and some other modules and declarations, are left out, often including the final theorem. Some of these lemmas weren't needed in the end, and some belong to baselines or tests with numerical facts of their own. Only the facts behind the result above were checked. Comments that start with `-->` or `/->` are Lean's own output: what is new in the first goal and its hypotheses before the next tactic, apart from very long entries. In them, … is a subterm that hasn't changed since that goal or hypothesis was last shown.

```lean
section -- Base.Avg
/-! Averages over independent fair bits. `Loc f` (finitely many bits matter) is the only side
condition; `fun_prop` proves it, through arbitrary outer functions. -/

namespace SG
open MeasureTheory ProbabilityTheory Function
set_option maxHeartbeats 100000
set_option autoImplicit false
noncomputable section

variable {ι κ α β γ : Type*}

/-- `f` depends on finitely many bits. -/
@[fun_prop] def Loc (f : (ι → Bool) → α) : Prop := ∃ S : Set ι, S.Finite ∧ DependsOn f S

theorem Loc.of_finset {f : (ι → Bool) → α} (S : Finset ι)
    (h : ∀ x y : ι → Bool, (∀ i ∈ S, x i = y i) → f x = f y) : Loc f :=
  ⟨S, S.finite_toSet, fun x y => h x y⟩

@[fun_prop] theorem Loc.const (a : α) : Loc fun _ : ι → Bool => a := ⟨∅, by simp, dependsOn_const a⟩

@[fun_prop] theorem Loc.apply (i : ι) : Loc fun ω : ι → Bool => ω i :=
  ⟨{i}, by simp, fun _ _ h => h i rfl⟩

@[fun_prop] theorem Loc.comp (f : α → β) {g : (ι → Bool) → α} (hg : Loc g) :
    Loc fun ω => f (g ω) :=
  let ⟨S, hS, h⟩ := hg; ⟨S, hS, fun _ _ e => congrArg f (h e)⟩

@[fun_prop] theorem Loc.prodMk {f : (ι → Bool) → α} {g : (ι → Bool) → β} (hf : Loc f) (hg : Loc g) :
    Loc fun ω => (f ω, g ω) :=
  let ⟨S, hS, h⟩ := hf; let ⟨T, hT, k⟩ := hg
  ⟨S ∪ T, hS.union hT, fun _ _ e =>
    Prod.ext (h fun i hi => e i (.inl hi)) (k fun i hi => e i (.inr hi))⟩

@[fun_prop] theorem Loc.pi [Finite κ] {f : (ι → Bool) → κ → α} (hf : ∀ k, Loc fun ω => f ω k) :
    Loc fun ω k => f ω k := by
  choose S hS h using hf
  --> S : κ → Set ι;  hS : ∀ (k : κ), (S k).Finite;  h : ∀ (k : κ), DependsOn (fun ω => f ω k) (S k)
  exact ⟨⋃ k, S k, Set.finite_iUnion hS, fun x y e =>
    funext fun k => h k fun i hi => e i (Set.mem_iUnion.2 ⟨k, hi⟩)⟩

/-- A function of finitely many local functions is local. -/
theorem Loc.of_finset_congr {f : (ι → Bool) → α} (s : Finset κ) (g : (ι → Bool) → κ → β)
    (hg : ∀ k ∈ s, Loc fun ω => g ω k) (h : ∀ x y, (∀ k ∈ s, g x k = g y k) → f x = f y) : Loc f :=
  let ⟨S, hS, d⟩ := Loc.pi (f := fun ω (k : s) => g ω k) fun k => hg k k.2
  ⟨S, hS, fun x y e => h x y fun k hk => congrFun (d e) ⟨k, hk⟩⟩

@[fun_prop] theorem Loc.sum [AddCommMonoid α] (s : Finset κ) {f : κ → (ι → Bool) → α}
    (hf : ∀ k ∈ s, Loc (f k)) : Loc fun ω => ∑ k ∈ s, f k ω :=
  .of_finset_congr s (fun ω k => f k ω) hf fun _ _ => Finset.sum_congr rfl

@[fun_prop] theorem Loc.prod [CommMonoid α] (s : Finset κ) {f : κ → (ι → Bool) → α}
    (hf : ∀ k ∈ s, Loc (f k)) : Loc fun ω => ∏ k ∈ s, f k ω :=
  .of_finset_congr s (fun ω k => f k ω) hf fun _ _ => Finset.prod_congr rfl

@[fun_prop] theorem Loc.ite {p : (ι → Bool) → Prop} {d : ∀ ω, Decidable (p ω)}
    {f g : (ι → Bool) → α} (hp : Loc p) (hf : Loc f) (hg : Loc g) :
    Loc fun ω => @ite α (p ω) (d ω) (f ω) (g ω) := by
  obtain ⟨S, hS, h⟩ := hp.prodMk (hf.prodMk hg)
  --> S : Set ι;  hS : S.Finite;  h : DependsOn (fun ω => (p ω, f ω, g ω)) S
  refine ⟨S, hS, fun x y e => ?_⟩
  --> x y : (i : ι) → (fun i => Bool) i;  e : ∀ i ∈ S, x i = y i
  --> ⊢ (fun ω => if p ω then f ω else g ω) x = (fun ω => if p ω then f ω else g ω) y
  have := h e
  --> this : (fun ω => (p ω, f ω, g ω)) x = (fun ω => (p ω, f ω, g ω)) y
  simp only [Prod.mk.injEq] at this
  --> this : p x = p y ∧ f x = f y ∧ g x = g y
  simp only [this]

@[fun_prop] theorem Loc.decide {p : (ι → Bool) → Prop} {d : ∀ ω, Decidable (p ω)} (hp : Loc p) :
    Loc fun ω => @decide (p ω) (d ω) :=
  let ⟨S, hS, h⟩ := hp; ⟨S, hS, fun x y e => by simp only [h e]⟩

/-- Substituting local functions for the bits. -/
theorem Loc.subst {f : (κ → Bool) → α} (hf : Loc f) (T : (ι → Bool) → κ → Bool)
    (hT : ∀ k, Loc fun ω => T ω k := by fun_prop) : Loc fun ω => f (T ω) :=
  let ⟨_, hS, h⟩ := hf
  .of_finset_congr hS.toFinset T (fun k _ => hT k) fun _ _ e => h fun k hk => e k (by simpa)

@[fun_prop] theorem Loc.subst' {f : (κ → Bool) → α} {T : (ι → Bool) → κ → Bool} (hf : Loc f)
    (hT : ∀ k, Loc fun ω => T ω k) : Loc fun ω => f (T ω) := hf.subst T hT

/-- This lets `fun_prop` go under `Ex fun σ => ..`. -/
@[fun_prop] theorem Loc.curry {f : (ι → Bool) → (κ → Bool) → α}
    (hf : Loc fun ω : ι ⊕ κ → Bool => f (fun i => ω (.inl i)) fun k => ω (.inr k)) :
    Loc fun x y => f x y :=
  let ⟨S, hS, h⟩ := hf
  ⟨.inl ⁻¹' S, hS.preimage Sum.inl_injective.injOn, fun x y e =>
    funext fun z => @h (Sum.elim x z) (Sum.elim y z) (by simpa using e)⟩

theorem Loc.exists_finset {f : (ι → Bool) → α} (hf : Loc f) :
    ∃ (S : Finset ι) (g : (S → Bool) → α), f = fun ω => g fun i => ω i := by
  classical
  obtain ⟨S, hS, h⟩ := hf
  --> S : Set ι;  hS : S.Finite;  h : DependsOn f S
  lift S to Finset ι using hS
  --> S : Finset ι;  h : DependsOn f ↑S
  exact ⟨S, fun x => f fun i => if h : i ∈ S then x ⟨i, h⟩ else false,
    funext fun ω => h fun i hi => by simp [Finset.mem_coe.1 hi]⟩

theorem Loc.finite_range {f : (ι → Bool) → α} (hf : Loc f) : (Set.range f).Finite := by
  obtain ⟨S, g, rfl⟩ := hf.exists_finset
  --> S : Finset ι;  g : (↥S → Bool) → α;  hf : Loc fun ω => g fun i => ω ↑i
  --> ⊢ (Set.range fun ω => g fun i => ω ↑i).Finite
  exact (Set.finite_range g).subset (Set.range_comp_subset_range _ g)

/-- A local choice among local functions, such as `fun ω => ω (g ω)`. -/
theorem Loc.bind {g : (ι → Bool) → κ} (hg : Loc g) (f : κ → (ι → Bool) → α)
    (hf : ∀ x, Loc (f (g x)) := by fun_prop) : Loc fun ω => f (g ω) ω :=
  .of_finset_congr hg.finite_range.toFinset (fun ω k => (g ω, f k ω))
    (by simpa using fun x => hg.prodMk (hf x)) fun x y e => by
      --> ⊢ f (g x) x = f (g y) y
      have := Prod.mk.inj (e (g x) (by simp))
      --> this : g x = g y ∧ f (g x) x = f (g x) y
      rw [this.2, this.1]

theorem Loc.measurable [MeasurableSpace α] {f : (ι → Bool) → α} (hf : Loc f) : Measurable f := by
  obtain ⟨S, g, rfl⟩ := hf.exists_finset
  --> S : Finset ι;  g : (↥S → Bool) → α;  hf : Loc fun ω => g fun i => ω ↑i
  --> ⊢ Measurable fun ω => g fun i => ω ↑i
  exact (measurable_of_countable g).comp (by fun_prop)

theorem Loc.integrable {f : (ι → Bool) → ℝ} (hf : Loc f) {μ : Measure (ι → Bool)}
    [IsFiniteMeasure μ] : Integrable f μ :=
  SimpleFunc.integrable_of_isFiniteMeasure
    ⟨f, fun _ => hf.measurable (measurableSet_singleton _), hf.finite_range⟩

/-! ### The measure -/

def fair : Measure Bool := (2⁻¹ : ENNReal) • Measure.count

@[simp] theorem fair_singleton (b : Bool) : fair {b} = 2⁻¹ := by simp [fair]

instance isProb_fair : IsProbabilityMeasure fair :=
  ⟨by simp [fair, -Bool.univ_eq, ENNReal.inv_mul_cancel]⟩

def coin (ι : Type*) : Measure (ι → Bool) := Measure.infinitePi fun _ => fair

instance isProb_coin : IsProbabilityMeasure (coin ι) := by unfold coin; /-> ⊢ IsProbabilityMeasure (Measure.infinitePi fun x => fair) -/ infer_instance

theorem coin_comp {g : κ → ι} (hg : Injective g) :
    MeasurePreserving (fun ω k => ω (g k)) (coin ι) (coin κ) :=
  ⟨by fun_prop, Measure.map_infinitePi_infinitePi_of_inj hg⟩

theorem coin_xor (m : ι → Bool) :
    MeasurePreserving (fun ω i => xor (ω i) (m i)) (coin ι) (coin ι) := by
  refine ⟨measurable_pi_iff.2 fun i => Loc.measurable (by fun_prop), ?_⟩
  --> ⊢ Measure.map (fun ω i => ω i ^^ m i) (coin ι) = coin ι
  refine (Measure.infinitePi_map_pi _ (f := fun i b => xor b (m i))
    fun _ => measurable_of_countable _).trans ?_
  --> ⊢ (Measure.infinitePi fun i => Measure.map (fun b => b ^^ m i) fair) = coin ι
  congr 1
  --> ⊢ (fun i => Measure.map (fun b => b ^^ m i) fair) = fun x => fair
  refine funext fun i => Measure.ext_of_singleton fun b => ?_
  --> i : ι;  b : Bool  ⊢ (Measure.map (fun b => b ^^ m i) fair) {b} = fair {b}
  have : (fun b => xor b (m i)) ⁻¹' {b} = {xor b (m i)} := by
    ext a; /-> a : Bool  ⊢ a ∈ (fun b => b ^^ m i) ⁻¹' {b} ↔ a ∈ {b ^^ m i} -/ cases a <;> cases b <;> simp
  rw [Measure.map_apply (measurable_of_countable _) .of_discrete, this]
  --> ⊢ fair {b ^^ m i} = fair {b}
  simp

theorem infinitePi_sumElim [MeasurableSpace α] (μ : Measure α) [IsProbabilityMeasure μ] :
    MeasurePreserving (fun p : (ι → α) × (κ → α) => Sum.elim p.1 p.2)
      ((Measure.infinitePi fun _ => μ).prod (Measure.infinitePi fun _ => μ))
      (Measure.infinitePi fun _ => μ) := by
  have m : Measurable fun p : (ι → α) × (κ → α) => Sum.elim p.1 p.2 :=
    measurable_pi_iff.2 fun i => by cases i <;> simp only [Sum.elim_inl, Sum.elim_inr] <;> fun_prop
  refine ⟨m, Measure.eq_infinitePi _ fun s t ht => ?_⟩
  --> s : Finset (ι ⊕ κ);  t : ι ⊕ κ → Set α;  ht : ∀ (i : ι ⊕ κ), MeasurableSet (t i)
  --> ⊢ (Measure.map (fun p => Sum.elim p.1 p.2) …) ((↑s).pi t) = ∏ i ∈ s, μ (t i)
  have : (fun p : (ι → α) × (κ → α) => Sum.elim p.1 p.2) ⁻¹' Set.pi s t =
      Set.pi s.toLeft (fun i => t (.inl i)) ×ˢ Set.pi s.toRight (fun i => t (.inr i)) := by
    ext p; /-> p : (ι → α) × (κ → α)  ⊢ p ∈ (fun p => Sum.elim p.1 p.2) ⁻¹' (↑s).pi t ↔ p ∈ ((↑s.toLeft).pi fun i => t (Sum.inl i)) ×ˢ (↑s.toRight).pi fun i => t (Sum.inr i) -/ simp
  rw [Measure.map_apply m (.pi s.countable_toSet fun i _ => ht i), this, Measure.prod_prod,
    Measure.infinitePi_pi _ fun i _ => ht _, Measure.infinitePi_pi _ fun i _ => ht _,
    ← Finset.prod_disjSum _ _ fun i => μ (t i), Finset.toLeft_disjSum_toRight]

open Classical in
/-- `τ` on `S` and `ω` elsewhere. -/
def mix (S : Set ι) (τ ω : ι → α) (i : ι) : α := if i ∈ S then τ i else ω i

@[simp] theorem mix_of_mem {S : Set ι} {τ ω : ι → α} {i : ι} (h : i ∈ S) : mix S τ ω i = τ i :=
  if_pos h

@[simp] theorem mix_of_notMem {S : Set ι} {τ ω : ι → α} {i : ι} (h : i ∉ S) : mix S τ ω i = ω i :=
  if_neg h

@[fun_prop] theorem Loc.mix_apply (S : Set κ) (k : κ) {f g : (ι → Bool) → κ → α}
    (hf : Loc fun ω => f ω k) (hg : Loc fun ω => g ω k) : Loc fun ω => mix S (f ω) (g ω) k :=
  .ite (.const _) hf hg

@[fun_prop] theorem Loc.update_apply [DecidableEq κ] (j k : κ) {f : (ι → Bool) → κ → α}
    {g : (ι → Bool) → α} (hf : Loc fun ω => f ω k) (hg : Loc g) :
    Loc fun ω => update (f ω) j (g ω) k := by
  simp only [Function.update_apply]
  --> ⊢ Loc fun ω => if k = j then g ω else f ω k
  exact .ite (.const _) hg hf

theorem infinitePi_mix [MeasurableSpace α] (μ : Measure α) [IsProbabilityMeasure μ] (S : Set ι) :
    MeasurePreserving (fun p : (ι → α) × (ι → α) => mix S p.2 p.1)
      ((Measure.infinitePi fun _ => μ).prod (Measure.infinitePi fun _ => μ))
      (Measure.infinitePi fun _ => μ) := by
  have h : MeasurePreserving (fun (ω : ι ⊕ ι → α) i => ω (mix S .inr .inl i))
      (Measure.infinitePi fun _ => μ) (Measure.infinitePi fun _ => μ) :=
    ⟨by fun_prop, Measure.map_infinitePi_infinitePi_of_inj fun a b h => by unfold mix at h; /-> a b : ι;  h : (if a ∈ S then Sum.inr a else Sum.inl a) = if b ∈ S then Sum.inr b else Sum.inl b  ⊢ a = b -/ grind⟩
  --> h : MeasurePreserving (fun ω i => ω (mix S Sum.inr Sum.inl i)) (Measure.infinitePi fun x => μ) (Measure.infinitePi fun x => μ)
  convert h.comp (infinitePi_sumElim μ) using 1
  --> ⊢ (fun p => mix S p.2 p.1) = (fun ω i => ω (mix S Sum.inr Sum.inl i)) ∘ fun p => Sum.elim p.1 p.2
  ext p i
  --> p : (ι → α) × (ι → α);  i : ι
  --> ⊢ mix S p.2 p.1 i = ((fun ω i => ω (mix S Sum.inr Sum.inl i)) ∘ fun p => Sum.elim p.1 p.2) p i
  by_cases h : i ∈ S <;> simp [h]

/-! ### The mean -/

/-- The mean over independent fair bits. -/
def Ex (f : (ι → Bool) → ℝ) : ℝ := ∫ ω, f ω ∂coin ι

variable {f g : (ι → Bool) → ℝ}

theorem Ex_congr (h : ∀ ω, f ω = g ω) : Ex f = Ex g := congrArg Ex (funext h)

@[simp] theorem Ex_const (c : ℝ) : Ex (fun _ : ι → Bool => c) = c := by simp [Ex]

theorem Ex_add (hf : Loc f := by fun_prop) (hg : Loc g := by fun_prop) :
    Ex (fun ω => f ω + g ω) = Ex f + Ex g := integral_add hf.integrable hg.integrable

theorem Ex_sub (hf : Loc f := by fun_prop) (hg : Loc g := by fun_prop) :
    Ex (fun ω => f ω - g ω) = Ex f - Ex g := integral_sub hf.integrable hg.integrable

theorem Ex_neg (f : (ι → Bool) → ℝ) : Ex (fun ω => -f ω) = -Ex f := integral_neg f

theorem Ex_const_mul (c : ℝ) (f : (ι → Bool) → ℝ) : Ex (fun ω => c * f ω) = c * Ex f :=
  integral_const_mul c f

theorem Ex_mul_const (c : ℝ) (f : (ι → Bool) → ℝ) : Ex (fun ω => f ω * c) = Ex f * c :=
  integral_mul_const c f

theorem Ex_div (c : ℝ) (f : (ι → Bool) → ℝ) : Ex (fun ω => f ω / c) = Ex f / c := integral_div c f

theorem Ex_sum {s : Finset κ} {f : κ → (ι → Bool) → ℝ} (hf : ∀ k ∈ s, Loc (f k) := by fun_prop) :
    Ex (fun ω => ∑ k ∈ s, f k ω) = ∑ k ∈ s, Ex (f k) :=
  integral_finsetSum s fun k hk => (hf k hk).integrable

theorem Ex_nonneg (h : ∀ ω, 0 ≤ f ω) : 0 ≤ Ex f := integral_nonneg h

theorem Ex_mono (h : ∀ ω, f ω ≤ g ω) (hf : Loc f := by fun_prop) (hg : Loc g := by fun_prop) :
    Ex f ≤ Ex g := integral_mono hf.integrable hg.integrable h

theorem Ex_le {c : ℝ} (h : ∀ ω, f ω ≤ c) (hf : Loc f := by fun_prop) : Ex f ≤ c :=
  (Ex_mono h).trans_eq (Ex_const c)

theorem le_Ex {c : ℝ} (h : ∀ ω, c ≤ f ω) (hf : Loc f := by fun_prop) : c ≤ Ex f :=
  (Ex_const c).ge.trans (Ex_mono h)

theorem Ex_pos (h : ∀ ω, 0 < f ω) (hf : Loc f := by fun_prop) : 0 < Ex f :=
  (integral_pos_iff_support_of_nonneg (fun ω => (h ω).le) hf.integrable).2 <| by
    --> ⊢ 0 < (coin ι) (support f)
    simp [show support f = .univ from Set.eq_univ_of_forall fun ω => (h ω).ne']

theorem abs_Ex_le_Ex_abs (f : (ι → Bool) → ℝ) : |Ex f| ≤ Ex fun ω => |f ω| :=
  abs_integral_le_integral_abs

theorem abs_Ex_le {c : ℝ} (h : ∀ ω, |f ω| ≤ c) : |Ex f| ≤ c := by
  simpa [Ex] using norm_integral_le_of_norm_le_const (μ := coin ι) (f := f) (.of_forall h)

/-- Jensen. -/
theorem Ex_log_le (h : ∀ ω, 0 < f ω) (hf : Loc f := by fun_prop) :
    Ex (fun ω => Real.log (f ω)) ≤ Real.log (Ex f) := by
  have p := Ex_pos h
  --> p : 0 < Ex f
  have := Ex_mono fun ω => (Real.log_div (h ω).ne' p.ne').ge.trans
    (Real.log_le_sub_one_of_pos (div_pos (h ω) p))
  --> this : (Ex fun ω => Real.log (f ω) - Real.log (Ex f)) ≤ Ex fun ω => f ω / Ex f - 1
  rw [Ex_sub, Ex_sub, Ex_div, div_self p.ne'] at this
  --> this : ((Ex fun ω => Real.log (f ω)) - Ex fun ω => Real.log (Ex f)) ≤ 1 - Ex fun ω => 1
  simpa using this

/-- Cauchy-Schwarz. -/
theorem Ex_mul_sq_le (hf : Loc f := by fun_prop) (hg : Loc g := by fun_prop) :
    Ex (fun ω => f ω * g ω) ^ 2 ≤ Ex (fun ω => f ω ^ 2) * Ex fun ω => g ω ^ 2 := by
  have := discrim_le_zero (a := Ex fun ω => f ω ^ 2) (b := 2 * Ex fun ω => f ω * g ω)
    (c := Ex fun ω => g ω ^ 2) fun x => by
      --> x : ℝ  ⊢ 0 ≤ (Ex fun ω => f ω ^ 2) * (x * x) + (2 * Ex fun ω => f ω * g ω) * x + Ex fun ω => g ω ^ 2
      rw [← Ex_const_mul, ← Ex_mul_const, ← Ex_mul_const, ← Ex_add, ← Ex_add]
      --> ⊢ 0 ≤ Ex fun ω => f ω ^ 2 * (x * x) + 2 * (f ω * g ω) * x + g ω ^ 2
      exact Ex_nonneg fun ω => by nlinarith [sq_nonneg (f ω * x + g ω)]
  --> this : discrim (Ex fun ω => f ω ^ 2) (2 * Ex fun ω => f ω * g ω) (Ex fun ω => g ω ^ 2) ≤ 0
  unfold discrim at this
  --> this : ((2 * Ex fun ω => f ω * g ω) ^ 2 - (4 * Ex fun ω => f ω ^ 2) * Ex fun ω => g ω ^ 2) ≤ 0
  linarith

theorem Ex_map [MeasurableSpace α] {μ : Measure α} {T : α → ι → Bool}
    (h : MeasurePreserving T μ (coin ι)) (hf : Loc f) : ∫ x, f (T x) ∂μ = Ex f := by
  rw [Ex, ← h.map_eq, integral_map h.measurable.aemeasurable hf.measurable.aestronglyMeasurable]

/-- Renaming the bits injectively. -/
theorem Ex_comp (f : (ι → Bool) → ℝ) {g : ι → κ} (hg : Injective g) (hf : Loc f := by fun_prop) :
    Ex (fun ω => f fun i => ω (g i)) = Ex f := Ex_map (coin_comp hg) hf

/-- The renaming need only be injective on the bits that matter. -/
theorem Ex_comp_of_injOn {S : Set ι} (d : DependsOn f S) {g : ι → κ} (hg : S.InjOn g)
    (hf : Loc f := by fun_prop) : Ex (fun ω => f fun i => ω (g i)) = Ex f := by
  classical
  let F (x : S → Bool) := f fun i => if h : i ∈ S then x ⟨i, h⟩ else false
  have hF : Loc F := hf.subst _ fun k => by by_cases h : k ∈ S <;> simp [h] <;> fun_prop
  have e (ω) : f ω = F fun i => ω i := d fun i hi => by simp [hi]
  rw [Ex_congr e, Ex_comp F Subtype.val_injective, ← Ex_comp F hg.injective]
  --> ⊢ (Ex fun ω => f fun i => ω (g i)) = Ex fun ω => F fun i => ω (S.domRestrict g i)
  exact Ex_congr fun _ => e _

/-- Flipping a fixed set of bits. -/
theorem Ex_xor (f : (ι → Bool) → ℝ) (m : ι → Bool) :
    Ex (fun ω => f fun i => xor (ω i) (m i)) = Ex f :=
  MeasurePreserving.integral_comp' (f := .ofInvolutive _ (fun ω => by simp) (coin_xor m).measurable)
    (coin_xor m) f

theorem Ex_not (f : (ι → Bool) → ℝ) : Ex (fun ω => f fun i => !ω i) = Ex f := by
  simpa using Ex_xor f fun _ => true

theorem Ex_map₂ {T : (α → Bool) × (β → Bool) → ι → Bool}
    (h : MeasurePreserving T ((coin α).prod (coin β)) (coin ι)) (hf : Loc f) :
    Ex (fun x => Ex fun y => f (T (x, y))) = Ex f :=
  (integral_prod _ (h.integrable_comp_of_integrable hf.integrable)).symm.trans (Ex_map h hf)

theorem Ex_sumElim (f : (ι ⊕ κ → Bool) → ℝ) (hf : Loc f := by fun_prop) :
    Ex (fun x => Ex fun y => f (Sum.elim x y)) = Ex f := Ex_map₂ (infinitePi_sumElim fair) hf

/-- Fubini. -/
theorem Ex_comm (f : (ι → Bool) → (κ → Bool) → ℝ)
    (hf : Loc fun ω : ι ⊕ κ → Bool => f (fun i => ω (.inl i)) fun k => ω (.inr k) := by fun_prop) :
    Ex (fun x => Ex fun y => f x y) = Ex fun y => Ex fun x => f x y :=
  integral_integral_swap ((infinitePi_sumElim fair).integrable_comp_of_integrable hf.integrable)

theorem Ex_fintype [Fintype ι] [DecidableEq ι] (f : (ι → Bool) → ℝ) :
    Ex f = (∑ ω, f ω) / 2 ^ Fintype.card ι := by
  rw [Ex, integral_fintype .of_finite, Finset.sum_div]
  --> ⊢ ∑ x, (coin ι).real {x} • f x = ∑ i, f i / 2 ^ Fintype.card ι
  simp [Measure.real, coin, div_eq_inv_mul]

/-! ### Conditional means -/

/-- The mean over the bits in `S`, the others being those of `ω`. -/
def avg (S : Set ι) (f : (ι → Bool) → ℝ) (ω : ι → Bool) : ℝ := Ex fun τ => f (mix S τ ω)

theorem dependsOn_avg {T : Set ι} (d : DependsOn f T) (S : Set ι) : DependsOn (avg S f) (T \ S) :=
  fun x y e => Ex_congr fun τ => d fun i hi => by by_cases h : i ∈ S <;> simp [h, e i, hi]

theorem avg_congr_out {S : Set ι} {x y : ι → Bool} (h : ∀ i ∉ S, x i = y i) :
    avg S f x = avg S f y := dependsOn_avg (dependsOn_univ f) S fun i hi => h i hi.2

@[fun_prop] theorem loc_avg (S : Set ι) {T : (κ → Bool) → ι → Bool} (hf : Loc f)
    (hT : ∀ i, Loc fun ω => T ω i) : Loc fun ω => avg S f (T ω) :=
  let ⟨U, hU, d⟩ := hf; Loc.subst ⟨U \ S, hU.subset Set.sdiff_subset, dependsOn_avg d S⟩ T hT

theorem Ex_avg (S : Set ι) (f : (ι → Bool) → ℝ) (hf : Loc f := by fun_prop) :
    Ex (avg S f) = Ex f := Ex_map₂ (infinitePi_mix fair S) hf

theorem avg_eq_Ex {S : Set ι} (d : DependsOn f S) (ω : ι → Bool) : avg S f ω = Ex f :=
  Ex_congr fun _ => d fun _ => mix_of_mem

theorem avg_mul {S : Set ι} (d : DependsOn g Sᶜ) (f : (ι → Bool) → ℝ) (ω : ι → Bool) :
    avg S (fun x => g x * f x) ω = g ω * avg S f ω := by
  rw [avg, avg, ← Ex_const_mul]
  --> ⊢ (Ex fun τ => g (mix S τ ω) * f (mix S τ ω)) = Ex fun ω_1 => g ω * f (mix S ω_1 ω)
  exact Ex_congr fun τ => by rw [d (y := ω) fun _ => mix_of_notMem]

@[simp] theorem avg_empty (f : (ι → Bool) → ℝ) : avg ∅ f = f := by
  ext ω; unfold avg mix; /-> ω : ι → Bool  ⊢ (Ex fun τ => f fun i => if i ∈ ∅ then τ i else ω i) = f ω -/ simp

theorem avg_union (S T : Set ι) (f : (ι → Bool) → ℝ) (hf : Loc f := by fun_prop) :
    avg (S ∪ T) f = avg S (avg T f) := by
  ext ω
  --> ω : ι → Bool  ⊢ avg (S ∪ T) f ω = avg S (avg T f) ω
  refine (Ex_avg T _ (hf.subst _)).symm.trans (Ex_congr fun x => Ex_congr fun y => congrArg f ?_)
  --> x y : ι → Bool  ⊢ mix (S ∪ T) (mix T y x) ω = mix T y (mix S x ω)
  ext i; /-> i : ι  ⊢ mix (S ∪ T) (mix T y x) ω i = mix T y (mix S x ω) i -/ by_cases h : i ∈ S <;> by_cases k : i ∈ T <;> simp [h, k]

theorem Ex_apply (i : ι) (F : Bool → ℝ) : Ex (fun ω => F (ω i)) = (F false + F true) / 2 := by
  rw [Ex, ← integral_map (measurable_pi_apply i).aemeasurable .of_discrete, coin,
    Measure.infinitePi_map_eval, integral_fintype .of_finite]
  --> ⊢ ∑ x, fair.real {x} • F x = (F false + F true) / 2
  simp [Measure.real]; /-> ⊢ 2⁻¹ * F true + 2⁻¹ * F false = (F false + F true) / 2 -/ ring

theorem avg_singleton [DecidableEq ι] (i : ι) (f : (ι → Bool) → ℝ) (ω : ι → Bool) :
    avg {i} f ω = (f (update ω i false) + f (update ω i true)) / 2 := by
  refine (Ex_congr fun τ => congrArg f ?_).trans (Ex_apply i fun b => f (update ω i b))
  --> τ : ι → Bool  ⊢ mix {i} τ ω = update ω i (τ i)
  ext j; /-> j : ι  ⊢ mix {i} τ ω j = update ω i (τ i) j -/ by_cases h : j = i <;> simp [h]

theorem avg_insert [DecidableEq ι] (i : ι) (S : Set ι) (f : (ι → Bool) → ℝ) (ω : ι → Bool)
    (hf : Loc f := by fun_prop) :
    avg (insert i S) f ω = (avg S f (update ω i false) + avg S f (update ω i true)) / 2 := by
  rw [Set.insert_eq, avg_union _ _ f, avg_singleton]

/-- Summing over one bit. -/
theorem Ex_update [DecidableEq ι] (i : ι) (f : (ι → Bool) → ℝ) (hf : Loc f := by fun_prop) :
    Ex f = Ex fun ω => (f (update ω i false) + f (update ω i true)) / 2 :=
  (Ex_avg {i} f).symm.trans (Ex_congr (avg_singleton i f))

theorem Ex_mul_avg {S : Set ι} (d : DependsOn g Sᶜ) (f : (ι → Bool) → ℝ)
    (hg : Loc g := by fun_prop) (hf : Loc f := by fun_prop) :
    Ex (fun ω => g ω * f ω) = Ex fun ω => g ω * avg S f ω :=
  (Ex_avg S _).symm.trans (Ex_congr (avg_mul d f))

/-- Independence. -/
theorem Ex_mul {S : Set ι} (d : DependsOn g Sᶜ) (e : DependsOn f S)
    (hg : Loc g := by fun_prop) (hf : Loc f := by fun_prop) :
    Ex (fun ω => g ω * f ω) = Ex g * Ex f := by
  simp only [Ex_mul_avg d f, avg_eq_Ex e, Ex_mul_const]

theorem avg_pos (S : Set ι) (h : ∀ ω, 0 < f ω) (ω : ι → Bool) (hf : Loc f := by fun_prop) :
    0 < avg S f ω := Ex_pos (fun _ => h _) (hf.subst _)

theorem avg_mono (S : Set ι) (h : ∀ ω, f ω ≤ g ω) (ω : ι → Bool) (hf : Loc f := by fun_prop)
    (hg : Loc g := by fun_prop) : avg S f ω ≤ avg S g ω :=
  Ex_mono (fun _ => h _) (hf.subst _) (hg.subst _)

/-! ### Bits as numbers -/

/-- The number whose binary digits are `ω 0, …, ω (n - 1)`. -/
def enc (n : ℕ) (ω : ℕ → Bool) : ℕ := ∑ i ∈ Finset.range n, 2 ^ i * (ω i).toNat

@[fun_prop] theorem loc_enc (n : ℕ) {T : (ι → Bool) → ℕ → Bool} (hT : ∀ i, Loc fun ω => T ω i) :
    Loc fun ω => enc n (T ω) := by unfold enc; /-> ⊢ Loc fun ω => ∑ i ∈ Finset.range n, 2 ^ i * (T ω i).toNat -/ fun_prop

@[simp] theorem enc_zero (ω : ℕ → Bool) : enc 0 ω = 0 := rfl

theorem enc_succ (n : ℕ) (ω : ℕ → Bool) : enc (n + 1) ω = enc n ω + 2 ^ n * (ω n).toNat :=
  Finset.sum_range_succ _ _

theorem enc_add (m n : ℕ) (ω : ℕ → Bool) :
    enc (m + n) ω = enc m ω + 2 ^ m * enc n fun i => ω (m + i) := by
  simp [enc, Finset.sum_range_add, Finset.mul_sum, pow_add, mul_assoc]

theorem enc_congr {n : ℕ} {x y : ℕ → Bool} (h : ∀ i < n, x i = y i) : enc n x = enc n y :=
  Finset.sum_congr rfl fun i hi => by rw [h i (Finset.mem_range.1 hi)]

theorem enc_lt (n : ℕ) (ω : ℕ → Bool) : enc n ω < 2 ^ n := by
  induction n with
  --> ⊢ enc 0 ω < 2 ^ 0
  | zero => simp
  --> ih : enc n ω < 2 ^ n  ⊢ enc (n + 1) ω < 2 ^ (n + 1)
  | succ n ih => rw [enc_succ]; /-> ⊢ enc n ω + 2 ^ n * (ω n).toNat < 2 ^ (n + 1) -/ cases ω n <;> simp <;> omega

theorem testBit_enc (n : ℕ) (ω : ℕ → Bool) (i : ℕ) :
    (enc n ω).testBit i = (decide (i < n) && ω i) := by
  induction n with
  --> ⊢ (enc 0 ω).testBit i = (decide (i < 0) && ω i)
  | zero => simp
  | succ n ih =>
    --> ih : (enc n ω).testBit i = (decide (i < n) && ω i)
    --> ⊢ (enc (n + 1) ω).testBit i = (decide (i < n + 1) && ω i)
    rw [enc_succ, add_comm, Nat.testBit_two_pow_mul_add _ (enc_lt n ω), ih, Nat.testBit_bool_toNat]
    --> ⊢ (if i < n then decide (i < n) && ω i else decide (i - n = 0) && ω n) = (decide (i < n + 1) && ω i)
    grind

theorem enc_bit {n i : ℕ} (h : i < n) (ω : ℕ → Bool) : enc n ω / 2 ^ i % 2 = (ω i).toNat := by
  simp [← Nat.toNat_testBit, testBit_enc, h]

theorem enc_testBit (n k : ℕ) : enc n k.testBit = k % 2 ^ n :=
  Nat.eq_of_testBit_eq fun i => by simp [testBit_enc]

theorem enc_mod (n m : ℕ) (ω : ℕ → Bool) : enc n ω % 2 ^ m = enc (min m n) ω :=
  Nat.eq_of_testBit_eq fun i => by simp [testBit_enc, Bool.and_assoc]

theorem enc_div (n m : ℕ) (ω : ℕ → Bool) : enc n ω / 2 ^ m = enc (n - m) fun i => ω (i + m) :=
  Nat.eq_of_testBit_eq fun i => by simp [testBit_enc, Nat.testBit_div_two_pow, lt_tsub_iff_right]

theorem Ex_enc (n : ℕ) (F : ℕ → ℝ) :
    Ex (fun ω => F (enc n ω)) = (∑ k ∈ Finset.range (2 ^ n), F k) / 2 ^ n := by
  induction n generalizing F with
  --> ⊢ (Ex fun ω => F (enc 0 ω)) = (∑ k ∈ Finset.range (2 ^ 0), F k) / 2 ^ 0
  | zero => simp
  | succ n ih =>
    --> ih : ∀ (F : ℕ → ℝ), (Ex fun ω => F (enc n ω)) = (∑ k ∈ Finset.range (2 ^ n), F k) / 2 ^ n
    --> ⊢ (Ex fun ω => F (enc (n + 1) ω)) = (∑ k ∈ Finset.range (2 ^ (n + 1)), F k) / 2 ^ (n + 1)
    have e (ω b) : enc n (update ω n b) = enc n ω := enc_congr fun i hi => update_of_ne hi.ne ..
    rw [Ex_update n fun ω => F (enc (n + 1) ω)]
    --> ⊢ (Ex fun ω => (F (enc (n + 1) (update ω n false)) + F (enc (n + 1) (update ω n true))) / 2) = …
    simp only [enc_succ, e, update_self]
    --> ⊢ (Ex fun ω => (F (enc n ω + 2 ^ n * false.toNat) + F (enc n ω + 2 ^ n * true.toNat)) / 2) = …
    rw [ih fun k => (F (k + 2 ^ n * false.toNat) + F (k + 2 ^ n * true.toNat)) / 2, pow_succ,
      mul_two, Finset.sum_range_add, ← Finset.sum_div, Finset.sum_add_distrib]
    --> ⊢ (∑ x ∈ Finset.range (2 ^ n), F (x + 2 ^ n * false.toNat) + ∑ x ∈ Finset.range (2 ^ n), F (x + 2 ^ n * true.toNat)) / 2 / 2 ^ n = (∑ x ∈ Finset.range (2 ^ n), F x + ∑ x ∈ Finset.range (2 ^ n), F (2 ^ n + x)) / 2 ^ (n + 1)
    simp [add_comm (2 ^ n)]; /-> ⊢ (∑ x ∈ Finset.range (2 ^ n), F x + ∑ x ∈ Finset.range (2 ^ n), F (x + 2 ^ n)) / 2 / 2 ^ n = (∑ x ∈ Finset.range (2 ^ n), F x + ∑ x ∈ Finset.range (2 ^ n), F (x + 2 ^ n)) / 2 ^ (n + 1) -/ ring

/-- Enumeration: `num` numbers the bits that matter by distinct numbers below `n`. -/
theorem Ex_enum {S : Set ι} (d : DependsOn f S) {num : ι → ℕ} (inj : S.InjOn num) {n : ℕ}
    (lt : ∀ i ∈ S, num i < n) :
    Ex f = (∑ k ∈ Finset.range (2 ^ n), f fun i => k.testBit (num i)) / 2 ^ n := by
  rw [← Ex_enc, ← Ex_comp_of_injOn d inj ⟨S, .of_injOn (by exact lt) inj (Set.finite_Iio n), d⟩]
  --> ⊢ (Ex fun ω => f fun i => ω (num i)) = Ex fun ω => f fun i => (enc n ω).testBit (num i)
  exact Ex_congr fun ω => d fun i hi => by simp [testBit_enc, lt i hi]

end
end SG
end

section -- Base.Ising
/-! Ising models on a finite set of edges of any graph. An edge has weight `1 + w e σ σ'`, where
`w = tanh (β J)`, and spins are averaged, not summed, so no set of sites is needed. -/

namespace SG
open Function Problem
set_option maxHeartbeats 100000
set_option autoImplicit false
noncomputable section

@[simp] theorem sign_true : sign true = 1 := rfl
@[simp] theorem sign_false : sign false = -1 := rfl
@[simp] theorem sign_not (b : Bool) : sign (!b) = -sign b := by cases b <;> simp
@[simp] theorem sign_sq (b : Bool) : sign b ^ 2 = 1 := by cases b <;> simp
@[simp] theorem sign_mul_sign (b : Bool) : sign b * sign b = 1 := by cases b <;> simp
@[simp] theorem abs_sign_eq (b : Bool) : |sign b| = 1 := by cases b <;> simp
theorem sign_xor (a b : Bool) : sign (xor a b) = -(sign a * sign b) := by cases a <;> simp
theorem sign_beq (a b : Bool) : sign (a == b) = sign a * sign b := by cases a <;> simp
theorem sign_eq_toNat (b : Bool) : sign b = 2 * b.toNat - 1 := by cases b <;> norm_num

/-- The edges `E` of a multigraph on `V`. -/
class Edge (E : Type*) (V : outParam Type*) where
  src : E → V
  dst : E → V

export Edge (src dst)

variable {ι E V E' V' : Type*} [Edge E V] [Edge E' V']

def ss (σ : V → Bool) (e : E) : ℝ := sign (σ (src e)) * sign (σ (dst e))

def wt (B : Finset E) (w : E → ℝ) (σ : V → Bool) : ℝ := ∏ e ∈ B, (1 + w e * ss σ e)

/-- The unnormalised expectation. -/
def Zf (B : Finset E) (w : E → ℝ) (f : (V → Bool) → ℝ) : ℝ := Ex fun σ => wt B w σ * f σ

def Z (B : Finset E) (w : E → ℝ) : ℝ := Zf B w fun _ => 1

def gibbs (B : Finset E) (w : E → ℝ) (f : (V → Bool) → ℝ) : ℝ := Zf B w f / Z B w

def corr (B : Finset E) (w : E → ℝ) (a b : V) : ℝ := gibbs B w fun σ => sign (σ a) * sign (σ b)

/-- The unnormalised expectation of a window, whose spins outside `S` are those of `σ`. -/
def Zw (S : Set V) (B : Finset E) (w : E → ℝ) (f : (V → Bool) → ℝ) (σ : V → Bool) : ℝ :=
  avg S (fun τ => wt B w τ * f τ) σ

/-- The expectation with fixed boundary spins. -/
def fixed (S : Set V) (B : Finset E) (w : E → ℝ) (f : (V → Bool) → ℝ) (σ : V → Bool) : ℝ :=
  Zw S B w f σ / Zw S B w (fun _ => 1) σ

def Soft (w : E → ℝ) : Prop := ∀ e, |w e| < 1

variable {B C : Finset E} {w w' : E → ℝ} {f g : (V → Bool) → ℝ} {S : Set V} {c : ℝ}

@[simp] theorem abs_ss (σ : V → Bool) (e : E) : |ss σ e| = 1 := by simp [ss]

@[simp] theorem wt_empty (σ : V → Bool) : wt (∅ : Finset E) w σ = 1 := rfl

@[simp] theorem Zf_empty : Zf (∅ : Finset E) w f = Ex f := by simp [Zf]

@[simp] theorem Z_empty : Z (∅ : Finset E) w = 1 := by simp [Z]

theorem wt_congr (h : ∀ e ∈ B, w e = w' e) : wt B w = wt B w' :=
  funext fun _ => Finset.prod_congr rfl fun e he => by rw [h e he]

theorem Zf_congr (h : ∀ e ∈ B, w e = w' e) : Zf B w = Zf B w' := by unfold Zf; /-> ⊢ (fun f => Ex fun σ => wt B w σ * f σ) = fun f => Ex fun σ => wt B w' σ * f σ -/ rw [wt_congr h]

theorem Zw_congr (h : ∀ e ∈ B, w e = w' e) : Zw S B w = Zw S B w' := by unfold Zw; /-> ⊢ (fun f σ => avg S (fun τ => wt B w τ * f τ) σ) = fun f σ => avg S (fun τ => wt B w' τ * f τ) σ -/ rw [wt_congr h]

theorem Z_congr (h : ∀ e ∈ B, w e = w' e) : Z B w = Z B w' := congrFun (Zf_congr h) _

theorem gibbs_congr (h : ∀ e ∈ B, w e = w' e) : gibbs B w = gibbs B w' := by
  unfold gibbs Z; /-> ⊢ (fun f => Zf B w f / Zf B w fun x => 1) = fun f => Zf B w' f / Zf B w' fun x => 1 -/ rw [Zf_congr h]

theorem corr_congr (h : ∀ e ∈ B, w e = w' e) : corr B w = corr B w' := by
  unfold corr; /-> ⊢ (fun a b => gibbs B w fun σ => sign (σ a) * sign (σ b)) = fun a b => gibbs B w' fun σ => sign (σ a) * sign (σ b) -/ rw [gibbs_congr h]

theorem dependsOn_wt (h : ∀ e ∈ B, src e ∈ S ∧ dst e ∈ S) : DependsOn (wt B w) S :=
  fun x y k => Finset.prod_congr rfl fun e he => by simp only [ss, k _ (h e he).1, k _ (h e he).2]

section locality
variable {T : (ι → Bool) → V → Bool} {W : (ι → Bool) → E → ℝ} {F : (ι → Bool) → (V → Bool) → ℝ}

@[fun_prop] theorem loc_ss (e : E) (hT : ∀ v, Loc fun ω => T ω v) : Loc fun ω => ss (T ω) e := by
  unfold ss; /-> ⊢ Loc fun ω => sign (T ω (src e)) * sign (T ω (dst e)) -/ fun_prop

@[fun_prop] theorem loc_wt (hW : ∀ e, Loc fun ω => W ω e) (hT : ∀ v, Loc fun ω => T ω v) :
    Loc fun ω => wt B (W ω) (T ω) := by unfold wt; /-> ⊢ Loc fun ω => ∏ e ∈ B, (1 + W ω e * ss (T ω) e) -/ fun_prop

theorem loc_wt' (B : Finset E) (hW : ∀ e, Loc fun ω => W ω e) : Loc fun ω => wt B (W ω) :=
  .of_finset_congr B W (fun e _ => hW e) fun _ _ => wt_congr

@[fun_prop] theorem loc_Zf (hW : ∀ e, Loc fun ω => W ω e) (hF : Loc F) :
    Loc fun ω => Zf B (W ω) (F ω) := by
  apply ((loc_wt' B hW).prodMk hF).comp fun p => Ex fun σ => p.1 σ * p.2 σ

@[fun_prop] theorem loc_Z (hW : ∀ e, Loc fun ω => W ω e) : Loc fun ω => Z B (W ω) :=
  loc_Zf hW (.const _)

@[fun_prop] theorem loc_gibbs (hW : ∀ e, Loc fun ω => W ω e) (hF : Loc F) :
    Loc fun ω => gibbs B (W ω) (F ω) := ((loc_Zf hW hF).prodMk (loc_Z hW)).comp fun p => p.1 / p.2

@[fun_prop] theorem loc_Zf' (hW : ∀ e, Loc fun ω => W ω e) : Loc fun ω => Zf B (W ω) f :=
  loc_Zf hW (.const _)

@[fun_prop] theorem loc_gibbs' (hW : ∀ e, Loc fun ω => W ω e) : Loc fun ω => gibbs B (W ω) f :=
  loc_gibbs hW (.const _)

@[fun_prop] theorem loc_corr (a b : V) (hW : ∀ e, Loc fun ω => W ω e) :
    Loc fun ω => corr B (W ω) a b := loc_gibbs' hW

@[fun_prop] theorem loc_Zw (hf : Loc f) (hW : ∀ e, Loc fun ω => W ω e)
    (hT : ∀ v, Loc fun ω => T ω v) : Loc fun ω => Zw S B (W ω) f (T ω) := by
  apply (loc_wt' B hW).bind fun u ω => avg S (fun τ => u τ * f τ) (T ω)

@[fun_prop] theorem loc_fixed (hf : Loc f) (hW : ∀ e, Loc fun ω => W ω e)
    (hT : ∀ v, Loc fun ω => T ω v) : Loc fun ω => fixed S B (W ω) f (T ω) := by
  unfold fixed; /-> ⊢ Loc fun ω => Zw S B (W ω) f (T ω) / Zw S B (W ω) (fun x => 1) (T ω) -/ fun_prop

/-- The whole function of the boundary spins is local in the couplings. -/
theorem loc_fixed' (S : Set V) (B : Finset E) (f : (V → Bool) → ℝ) (hW : ∀ e, Loc fun ω => W ω e) :
    Loc fun ω => fixed S B (W ω) f :=
  .of_finset_congr B W (fun e _ => hW e) fun _ _ h => by unfold fixed; /-> ⊢ (fun σ => Zw S B (W x✝¹) f σ / Zw S B (W x✝¹) (fun x => 1) σ) = fun σ => Zw S B (W x✝) f σ / Zw S B (W x✝) (fun x => 1) σ -/ rw [Zw_congr h]

end locality

/-! ### Positivity and linearity -/

theorem wt_pos (hw : Soft w) (B : Finset E) (σ : V → Bool) : 0 < wt B w σ :=
  Finset.prod_pos fun e _ => by
    --> ⊢ 0 < 1 + w e * ss σ e
    have : |w e * ss σ e| < 1 := by simpa using hw e
    grind

theorem Z_pos (hw : Soft w) (B : Finset E) : 0 < Z B w := Ex_pos fun σ => by simp [wt_pos hw]

theorem Zw_pos (hw : Soft w) (S : Set V) (B : Finset E) (σ : V → Bool) :
    0 < Zw S B w (fun _ => 1) σ := avg_pos _ (fun σ => by simp [wt_pos hw]) σ

theorem Zf_eq (hw : Soft w) (B : Finset E) (f : (V → Bool) → ℝ) : Zf B w f = Z B w * gibbs B w f :=
  (mul_div_cancel₀ _ (Z_pos hw B).ne').symm

theorem Zf_add (hf : Loc f := by fun_prop) (hg : Loc g := by fun_prop) :
    Zf B w (fun σ => f σ + g σ) = Zf B w f + Zf B w g := by simp only [Zf, mul_add]; /-> ⊢ (Ex fun σ => wt B w σ * f σ + wt B w σ * g σ) = (Ex fun σ => wt B w σ * f σ) + Ex fun σ => wt B w σ * g σ -/ exact Ex_add

theorem Zf_sub (hf : Loc f := by fun_prop) (hg : Loc g := by fun_prop) :
    Zf B w (fun σ => f σ - g σ) = Zf B w f - Zf B w g := by simp only [Zf, mul_sub]; /-> ⊢ (Ex fun σ => wt B w σ * f σ - wt B w σ * g σ) = (Ex fun σ => wt B w σ * f σ) - Ex fun σ => wt B w σ * g σ -/ exact Ex_sub

theorem Zf_sum {s : Finset ι} {f : ι → (V → Bool) → ℝ} (hf : ∀ k ∈ s, Loc (f k) := by fun_prop) :
    Zf B w (fun σ => ∑ k ∈ s, f k σ) = ∑ k ∈ s, Zf B w (f k) := by
  simp only [Zf, Finset.mul_sum]; /-> ⊢ (Ex fun σ => ∑ i ∈ s, wt B w σ * f i σ) = ∑ k ∈ s, Ex fun σ => wt B w σ * f k σ -/ exact Ex_sum fun k hk => by have := hf k hk; /-> k : ι;  hk : k ∈ s;  this : Loc (f k)  ⊢ Loc fun σ => wt B w σ * f k σ -/ fun_prop

theorem Zf_const_mul (c : ℝ) (f : (V → Bool) → ℝ) : Zf B w (fun σ => c * f σ) = c * Zf B w f := by
  simp only [Zf, mul_left_comm _ c, Ex_const_mul]

theorem gibbs_add (hf : Loc f := by fun_prop) (hg : Loc g := by fun_prop) :
    gibbs B w (fun σ => f σ + g σ) = gibbs B w f + gibbs B w g := by rw [gibbs, Zf_add, add_div]; /-> ⊢ Zf B w f / Z B w + Zf B w g / Z B w = gibbs B w f + gibbs B w g -/ rfl

theorem gibbs_sub (hf : Loc f := by fun_prop) (hg : Loc g := by fun_prop) :
    gibbs B w (fun σ => f σ - g σ) = gibbs B w f - gibbs B w g := by rw [gibbs, Zf_sub, sub_div]; /-> ⊢ Zf B w f / Z B w - Zf B w g / Z B w = gibbs B w f - gibbs B w g -/ rfl

theorem gibbs_sum {s : Finset ι} {f : ι → (V → Bool) → ℝ} (hf : ∀ k ∈ s, Loc (f k) := by fun_prop) :
    gibbs B w (fun σ => ∑ k ∈ s, f k σ) = ∑ k ∈ s, gibbs B w (f k) := by
  rw [gibbs, Zf_sum hf, Finset.sum_div]; /-> ⊢ ∑ i ∈ s, Zf B w (f i) / Z B w = ∑ k ∈ s, gibbs B w (f k) -/ rfl

theorem gibbs_const_mul (c : ℝ) (f : (V → Bool) → ℝ) :
    gibbs B w (fun σ => c * f σ) = c * gibbs B w f := by rw [gibbs, Zf_const_mul, mul_div_assoc]; /-> ⊢ c * (Zf B w f / Z B w) = c * gibbs B w f -/ rfl

theorem gibbs_const (hw : Soft w) (c : ℝ) : gibbs B w (fun _ => c) = c := by
  rw [gibbs, div_eq_iff (Z_pos hw B).ne', Z, ← Zf_const_mul, mul_one]

theorem gibbs_mono (hw : Soft w) (h : ∀ σ, f σ ≤ g σ) (hf : Loc f := by fun_prop)
    (hg : Loc g := by fun_prop) : gibbs B w f ≤ gibbs B w g :=
  div_le_div_of_nonneg_right (Ex_mono fun σ => mul_le_mul_of_nonneg_left (h σ) (wt_pos hw B σ).le)
    (Z_pos hw B).le

theorem gibbs_le (hw : Soft w) (h : ∀ σ, f σ ≤ c) (hf : Loc f := by fun_prop) : gibbs B w f ≤ c :=
  (gibbs_mono hw h).trans_eq (gibbs_const hw c)

theorem le_gibbs (hw : Soft w) (h : ∀ σ, c ≤ f σ) (hf : Loc f := by fun_prop) : c ≤ gibbs B w f :=
  (gibbs_const hw c).ge.trans (gibbs_mono hw h)

theorem abs_gibbs_le (hw : Soft w) (h : ∀ σ, |f σ| ≤ c) (hf : Loc f := by fun_prop) :
    |gibbs B w f| ≤ c :=
  abs_le.2 ⟨le_gibbs hw fun σ => (abs_le.1 (h σ)).1, gibbs_le hw fun σ => (abs_le.1 (h σ)).2⟩

theorem abs_corr_le (hw : Soft w) (B : Finset E) (a b : V) : |corr B w a b| ≤ 1 :=
  abs_gibbs_le hw fun σ => by simp

theorem corr_comm (a b : V) : corr B w a b = corr B w b a := by simp only [corr, mul_comm]

theorem corr_self (hw : Soft w) (a : V) : corr B w a a = 1 := by simp [corr, gibbs_const hw]

/-! ### Symmetries -/

theorem ss_gauge (σ γ : V → Bool) (e : E) : ss (fun v => xor (σ v) (γ v)) e = ss σ e * ss γ e := by
  simp only [ss, sign_xor]; /-> ⊢ -(sign (σ (src e)) * sign (γ (src e))) * -(sign (σ (dst e)) * sign (γ (dst e))) = sign (σ (src e)) * sign (σ (dst e)) * (sign (γ (src e)) * sign (γ (dst e))) -/ ring

theorem Zf_gauge (γ : V → Bool) (f : (V → Bool) → ℝ) :
    Zf B (fun e => w e * ss γ e) f = Zf B w fun σ => f fun v => xor (σ v) (γ v) := by
  rw [Zf, ← Ex_xor _ γ]
  --> ⊢ (Ex fun ω => (wt B (fun e => w e * ss γ e) fun i => ω i ^^ γ i) * f fun i => ω i ^^ γ i) = …
  refine Ex_congr fun σ => congrArg (· * _) (Finset.prod_congr rfl fun e _ => ?_)
  --> σ : V → Bool;  e : E;  x✝ : e ∈ B
  --> ⊢ 1 + (fun e => w e * ss γ e) e * ss (fun i => σ i ^^ γ i) e = 1 + w e * ss σ e
  rw [ss_gauge, mul_mul_mul_comm, ← abs_mul_abs_self]; /-> ⊢ 1 + w e * ss σ e * (|ss γ e| * |ss γ e|) = 1 + w e * ss σ e -/ simp

theorem Z_gauge (γ : V → Bool) : Z B (fun e => w e * ss γ e) = Z B w := Zf_gauge γ _

theorem gibbs_gauge (γ : V → Bool) (f : (V → Bool) → ℝ) :
    gibbs B (fun e => w e * ss γ e) f = gibbs B w fun σ => f fun v => xor (σ v) (γ v) := by
  rw [gibbs, Zf_gauge, Z_gauge, gibbs]

theorem corr_gauge (γ : V → Bool) (a b : V) :
    corr B (fun e => w e * ss γ e) a b = sign (γ a) * sign (γ b) * corr B w a b := by
  simp only [corr, gibbs_gauge, ← gibbs_const_mul, sign_xor]; congr! 2; /-> ⊢ -(sign (x✝ a) * sign (γ a)) * -(sign (x✝ b) * sign (γ b)) = sign (γ a) * sign (γ b) * (sign (x✝ a) * sign (x✝ b)) -/ ring

theorem Zf_not (f : (V → Bool) → ℝ) : Zf B w (fun σ => f fun v => !σ v) = Zf B w f := by
  simpa [ss] using (Zf_gauge (B := B) (w := w) (fun _ => true) f).symm

/-- An embedding of graphs. -/
structure IsEmb (φ : V → V') (ψ : E → E') : Prop where
  site : Injective φ
  edge : Injective ψ
  ss_eq : ∀ σ e, ss σ (ψ e) = ss (fun v => σ (φ v)) e

section embedding
variable [DecidableEq E'] {φ : V → V'} {ψ : E → E'} (h : IsEmb φ ψ) (B : Finset E) (w : E' → ℝ)
include h

theorem IsEmb.Zf_image (f : (V → Bool) → ℝ) (hf : Loc f := by fun_prop) :
    Zf (B.image ψ) w (fun σ => f fun v => σ (φ v)) = Zf B (fun e => w (ψ e)) f := by
  refine (Ex_congr fun σ => ?_).trans (Ex_comp _ h.site)
  --> σ : V' → Bool
  --> ⊢ wt (Finset.image ψ B) w σ * (fun σ => f fun v => σ (φ v)) σ = (wt B (fun e => w (ψ e)) fun i => σ (φ i)) * f fun i => σ (φ i)
  simp only [wt, Finset.prod_image h.edge.injOn, h.ss_eq]

theorem IsEmb.Z_image : Z (B.image ψ) w = Z B fun e => w (ψ e) := h.Zf_image B w fun _ => 1

theorem IsEmb.gibbs_image (f : (V → Bool) → ℝ) (hf : Loc f := by fun_prop) :
    gibbs (B.image ψ) w (fun σ => f fun v => σ (φ v)) = gibbs B (fun e => w (ψ e)) f := by
  rw [gibbs, h.Zf_image B w f, h.Z_image, gibbs]

theorem IsEmb.corr_image (a b : V) :
    corr (B.image ψ) w (φ a) (φ b) = corr B (fun e => w (ψ e)) a b :=
  h.gibbs_image B w fun σ => sign (σ a) * sign (σ b)

end embedding

/-! ### Adding edges, and windows -/

/-- No edge of `B` touches `S`. -/
def Avoids (B : Finset E) (S : Set V) : Prop := ∀ e ∈ B, src e ∉ S ∧ dst e ∉ S

theorem Zf_avg (h : Avoids B S) (f : (V → Bool) → ℝ) (hf : Loc f := by fun_prop) :
    Zf B w (avg S f) = Zf B w f := (Ex_mul_avg (dependsOn_wt h) f).symm

theorem Zw_mul (d : DependsOn g Sᶜ) (f : (V → Bool) → ℝ) (σ : V → Bool) :
    Zw S B w (fun τ => g τ * f τ) σ = g σ * Zw S B w f σ := by
  simp only [Zw, mul_left_comm (wt B w _), avg_mul d]

section union
variable [DecidableEq E]

theorem wt_union (h : Disjoint B C) (σ : V → Bool) : wt (B ∪ C) w σ = wt B w σ * wt C w σ :=
  Finset.prod_union h

theorem Zf_union (h : Disjoint B C) (f : (V → Bool) → ℝ) :
    Zf (B ∪ C) w f = Zf B w fun σ => wt C w σ * f σ := by simp only [Zf, wt_union h, mul_assoc]

theorem Z_union (hw : Soft w) (h : Disjoint B C) : Z (B ∪ C) w = Z B w * gibbs B w (wt C w) := by
  rw [Z, Zf_union h, Zf_eq hw]; /-> ⊢ (Z B w * gibbs B w fun σ => wt C w σ * 1) = Z B w * gibbs B w (wt C w) -/ simp

/-- Disconnected parts. -/
theorem Z_union_of_avoids (h : Avoids B S) (k : ∀ e ∈ C, src e ∈ S ∧ dst e ∈ S) :
    Z (B ∪ C) w = Z B w * Z C w := by
  simp only [Z, Zf, wt_union (Finset.disjoint_left.2 fun e b c => (h e b).1 (k e c).1), mul_one]
  --> ⊢ (Ex fun σ => wt B w σ * wt C w σ) = (Ex fun σ => wt B w σ) * Ex fun σ => wt C w σ
  exact Ex_mul (dependsOn_wt h) (dependsOn_wt k)

theorem Zf_insert {e : E} (h : e ∉ B) (f : (V → Bool) → ℝ) (hf : Loc f := by fun_prop) :
    Zf (insert e B) w f = Zf B w f + w e * Zf B w fun σ => ss σ e * f σ := by
  rw [← Zf_const_mul, ← Zf_add]
  --> ⊢ Zf (insert e B) w f = Zf B w fun σ => f σ + w e * (ss σ e * f σ)
  exact Ex_congr fun σ => by simp only [wt, Finset.prod_insert h]; /-> σ : V → Bool  ⊢ ((1 + w e * ss σ e) * ∏ e ∈ B, (1 + w e * ss σ e)) * f σ = (∏ e ∈ B, (1 + w e * ss σ e)) * (f σ + w e * (ss σ e * f σ)) -/ ring

theorem Z_insert (hw : Soft w) {e : E} (h : e ∉ B) :
    Z (insert e B) w = Z B w * (1 + w e * corr B w (src e) (dst e)) := by
  rw [Z, Zf_insert h _]
  --> ⊢ ((Zf B w fun x => 1) + w e * Zf B w fun σ => ss σ e * 1) = Z B w * (1 + w e * corr B w (src e) (dst e))
  simp only [Zf_eq hw, gibbs_const hw, corr, ss, mul_one]; /-> ⊢ Z B w + w e * (Z B w * gibbs B w fun σ => sign (σ (src e)) * sign (σ (dst e))) = Z B w * (1 + w e * gibbs B w fun σ => sign (σ (src e)) * sign (σ (dst e))) -/ ring

theorem gibbs_insert (hw : Soft w) {e : E} (h : e ∉ B) (f : (V → Bool) → ℝ)
    (hf : Loc f := by fun_prop) : gibbs (insert e B) w f =
      (gibbs B w f + w e * gibbs B w fun σ => ss σ e * f σ) / (1 + w e * corr B w (src e) (dst e)) := by
  rw [gibbs, Z_insert hw h, Zf_insert h f, ← div_div, add_div, mul_div_assoc]; /-> ⊢ (Zf B w f / Z B w + w e * ((Zf B w fun σ => ss σ e * f σ) / Z B w)) / … = (gibbs B w f + w e * gibbs B w fun σ => ss σ e * f σ) / (1 + w e * corr B w (src e) (dst e)) -/ rfl

/-- Summing out a window: `C` has all the edges of `B` that touch `S`. -/
theorem Zf_window (sub : C ⊆ B) (h : Avoids (B \ C) S) (f : (V → Bool) → ℝ)
    (hf : Loc f := by fun_prop) : Zf B w f = Zf (B \ C) w (Zw S C w f) := by
  unfold Zw
  --> ⊢ Zf B w f = Zf (B \ C) w fun σ => avg S (fun τ => wt C w τ * f τ) σ
  rw [Zf_avg h _, ← Zf_union Finset.sdiff_disjoint, Finset.sdiff_union_of_subset sub]

theorem Zw_union {T : Set V} (d : Disjoint B C) (h : Avoids B T) (f : (V → Bool) → ℝ)
    (hf : Loc f := by fun_prop) : Zw (S ∪ T) (B ∪ C) w f = Zw S B w (Zw T C w f) := by
  unfold Zw
  --> ⊢ (fun σ => avg (S ∪ T) (fun τ => wt (B ∪ C) w τ * f τ) σ) = fun σ => avg S (fun τ => wt B w τ * avg T (fun τ => wt C w τ * f τ) τ) σ
  rw [avg_union S T _]
  --> ⊢ (fun σ => avg S (avg T fun τ => wt (B ∪ C) w τ * f τ) σ) = …
  simp only [wt_union d, mul_assoc, ← avg_mul (dependsOn_wt (S := Tᶜ) h)]

theorem gibbs_window (hw : Soft w) (sub : C ⊆ B) (h : Avoids (B \ C) S) (f : (V → Bool) → ℝ)
    (hf : Loc f := by fun_prop) :
    gibbs B w f = gibbs (B \ C) w (Zw S C w f) / gibbs (B \ C) w (Zw S C w fun _ => 1) := by
  unfold gibbs
  --> ⊢ Zf B w f / Z B w = Zf (B \ C) w (Zw S C w f) / Z (B \ C) w / (Zf (B \ C) w (Zw S C w fun x => 1) / Z (B \ C) w)
  rw [div_div_div_cancel_right₀ (Z_pos hw _).ne', Z, Zf_window sub h f, Zf_window sub h _]

/-- DLR: an expectation is a convex combination of fixed-boundary expectations of a window. -/
theorem gibbs_fixed (hw : Soft w) (sub : C ⊆ B) (h : Avoids (B \ C) S) (f : (V → Bool) → ℝ)
    (hf : Loc f := by fun_prop) : gibbs B w f = gibbs B w (fixed S C w f) := by
  rw [gibbs_window hw sub h f, gibbs_window hw sub h _]
  --> ⊢ gibbs (B \ C) w (Zw S C w f) / gibbs (B \ C) w (Zw S C w fun x => 1) = gibbs (B \ C) w (Zw S C w (fixed S C w f)) / gibbs (B \ C) w (Zw S C w fun x => 1)
  congr 2
  --> ⊢ Zw S C w f = Zw S C w (fixed S C w f)
  ext σ
  --> σ : V → Bool  ⊢ Zw S C w f σ = Zw S C w (fixed S C w f) σ
  have := Zw_mul (B := C) (w := w) (S := S) (g := fixed S C w f)
    (fun x y e => congrArg₂ HDiv.hDiv (avg_congr_out e) (avg_congr_out e)) (fun _ => 1) σ
  --> this : Zw S C w (fun τ => fixed S C w f τ * 1) σ = fixed S C w f σ * Zw S C w (fun x => 1) σ
  simp only [mul_one] at this
  --> this : Zw S C w (fun τ => fixed S C w f τ) σ = fixed S C w f σ * Zw S C w (fun x => 1) σ
  rw [this, fixed, div_mul_cancel₀ _ (Zw_pos hw ..).ne']

theorem gibbs_mem_of_window (hw : Soft w) (sub : C ⊆ B) (h : Avoids (B \ C) S) {lo hi : ℝ}
    (k : ∀ σ, fixed S C w f σ ∈ Set.Icc lo hi) (hf : Loc f := by fun_prop) :
    gibbs B w f ∈ Set.Icc lo hi :=
  gibbs_fixed hw sub h f ▸ ⟨le_gibbs hw fun σ => (k σ).1, gibbs_le hw fun σ => (k σ).2⟩

end union

/-! ### Random signs at inverse temperature 3/4 -/

def th : ℝ := Real.tanh (3 / 4)

theorem th_eq : th = (Real.exp (3 / 2) - 1) / (Real.exp (3 / 2) + 1) := by
  rw [th, Real.tanh_eq, Real.exp_neg, show (3 / 2 : ℝ) = 3 / 4 + 3 / 4 by norm_num, Real.exp_add]
  --> ⊢ (Real.exp (3 / 4) - (Real.exp (3 / 4))⁻¹) / (Real.exp (3 / 4) + (Real.exp (3 / 4))⁻¹) = (Real.exp (3 / 4) * Real.exp (3 / 4) - 1) / (Real.exp (3 / 4) * Real.exp (3 / 4) + 1)
  field_simp

theorem th_pos : 0 < th := th_eq ▸ div_pos (by simp) (by positivity)

theorem th_lt_one : th < 1 := Real.tanh_lt_one _

/-- The weights of the signs `J`. -/
def cw (J : ι → Bool) (e : ι) : ℝ := th * sign (J e)

@[simp] theorem abs_cw (J : ι → Bool) (e : ι) : |cw J e| = th := by simp [cw, th_pos.le]

theorem soft_cw (J : ι → Bool) : Soft (cw J) := fun e => by simp [th_lt_one]

@[fun_prop] theorem loc_cw {κ : Type*} {T : (ι → Bool) → κ → Bool} (e : κ)
    (hT : Loc fun ω => T ω e) : Loc fun ω => cw (T ω) e := hT.comp (th * sign ·)

/-- The mean of `log Z`. -/
def FE (B : Finset E) : ℝ := Ex fun J => Real.log (Z B (cw J))

@[simp] theorem FE_empty : FE (∅ : Finset E) = 0 := by simp [FE]

theorem IsEmb.FE_image [DecidableEq E'] {φ : V → V'} {ψ : E → E'} (h : IsEmb φ ψ) (B : Finset E) :
    FE (B.image ψ) = FE B := by
  simp only [FE, h.Z_image]
  --> ⊢ (Ex fun J => Real.log (Z B fun e => cw J (ψ e))) = Ex fun J => Real.log (Z B (cw J))
  exact Ex_comp (fun J => Real.log (Z B (cw J))) h.edge

/-- The most that one edge changes `log Z`. -/
def lip : ℝ := -Real.log (1 - th)

theorem abs_log_le_lip (h : |c| ≤ th) : |Real.log (1 + c)| ≤ lip := by
  have p := sub_pos.2 th_lt_one
  --> p : 0 < 1 - th
  rw [abs_le] at h ⊢
  --> h : -th ≤ c ∧ c ≤ th  ⊢ -lip ≤ Real.log (1 + c) ∧ Real.log (1 + c) ≤ lip
  have := Real.log_le_log p (y := 1 + c) (by linarith)
  --> this : Real.log (1 - th) ≤ Real.log (1 + c)
  have := Real.log_le_sub_one_of_pos (x := 1 + c) (by linarith)
  --> this : Real.log (1 + c) ≤ 1 + c - 1
  have := Real.log_le_sub_one_of_pos p
  --> this : Real.log (1 - th) ≤ 1 - th - 1
  unfold lip; /-> ⊢ - -Real.log (1 - th) ≤ Real.log (1 + c) ∧ Real.log (1 + c) ≤ -Real.log (1 - th) -/ constructor <;> linarith

theorem lip_nonneg : 0 ≤ lip := (abs_nonneg _).trans (abs_log_le_lip (abs_of_pos th_pos).le)

variable [DecidableEq E]

theorem abs_log_Z_sub_le (h : C ⊆ B) (J : E → Bool) :
    |Real.log (Z B (cw J)) - Real.log (Z C (cw J))| ≤ lip * (B.card - C.card) := by
  rw [← Finset.union_eq_left.2 h]
  --> ⊢ |Real.log (Z (B ∪ C) (cw J)) - Real.log (Z C (cw J))| ≤ lip * (↑(B ∪ C).card - ↑C.card)
  clear h
  induction B using Finset.induction with
  --> ⊢ |Real.log (Z (∅ ∪ C) (cw J)) - Real.log (Z C (cw J))| ≤ lip * (↑(∅ ∪ C).card - ↑C.card)
  | empty => simp
  | insert e B _ ih =>
    --> e : E;  a✝ : e ∉ B
    --> ih : |Real.log (Z (B ∪ C) (cw J)) - Real.log (Z C (cw J))| ≤ lip * (↑(B ∪ C).card - ↑C.card)
    --> ⊢ |Real.log (Z (insert e B ∪ C) (cw J)) - Real.log (Z C (cw J))| ≤ lip * (↑(insert e B ∪ C).card - ↑C.card)
    rw [Finset.insert_union]
    --> ⊢ |Real.log (Z (insert e (B ∪ C)) (cw J)) - Real.log (Z C (cw J))| ≤ lip * (↑(insert e (B ∪ C)).card - ↑C.card)
    by_cases h : e ∈ B ∪ C
    --> h : e ∈ B ∪ C
    · rwa [Finset.insert_eq_of_mem h]
    --> h : e ∉ B ∪ C
    have hw := soft_cw J
    --> hw : Soft (cw J)
    have ne := mul_ne_zero_iff.1 (Z_insert hw h ▸ (Z_pos hw _).ne')
    --> ne : Z (B ∪ C) (cw J) ≠ 0 ∧ 1 + cw J e * corr (B ∪ C) (cw J) (src e) (dst e) ≠ 0
    have := abs_log_le_lip (c := cw J e * corr (B ∪ C) (cw J) (src e) (dst e))
      (by simpa [th_pos] using abs_corr_le hw ..)
    --> this : |Real.log (1 + cw J e * corr (B ∪ C) (cw J) (src e) (dst e))| ≤ lip
    rw [Z_insert hw h, Real.log_mul ne.1 ne.2, Finset.card_insert_of_notMem h]
    --> ⊢ |Real.log (Z (B ∪ C) (cw J)) + Real.log (1 + cw J e * corr (B ∪ C) (cw J) (src e) (dst e)) - Real.log (Z C (cw J))| ≤ lip * (↑((B ∪ C).card + 1) - ↑C.card)
    push_cast
    --> ⊢ … ≤ lip * (↑(B ∪ C).card + 1 - ↑C.card)
    grind

theorem abs_FE_sub_le (h : C ⊆ B) : |FE B - FE C| ≤ lip * (B.card - C.card) := by
  rw [FE, FE, ← Ex_sub]
  --> ⊢ |Ex fun ω => Real.log (Z B (cw ω)) - Real.log (Z C (cw ω))| ≤ lip * (↑B.card - ↑C.card)
  exact abs_Ex_le (abs_log_Z_sub_le h)

theorem FE_union_of_avoids (h : Avoids B S) (k : ∀ e ∈ C, src e ∈ S ∧ dst e ∈ S) :
    FE (B ∪ C) = FE B + FE C := by
  refine (Ex_congr fun J => ?_).trans Ex_add
  --> J : E → Bool  ⊢ Real.log (Z (B ∪ C) (cw J)) = Real.log (Z B (cw J)) + Real.log (Z C (cw J))
  rw [Z_union_of_avoids h k, Real.log_mul (Z_pos (soft_cw J) _).ne' (Z_pos (soft_cw J) _).ne']

end
end SG
end

section -- Base.Lattice
/-! The square lattice. Each site owns the bonds from its left and lower neighbours. -/

namespace SG
open Function Problem
set_option maxHeartbeats 100000
set_option autoImplicit false
noncomputable section

abbrev Pt := ℤ × ℤ

/-- `(p, b)` joins `p - dir b` to `p`. -/
abbrev Bond := Pt × Bool

def dir (b : Bool) : Pt := if b then (0, 1) else (1, 0)

@[simp] theorem dir_false : dir false = (1, 0) := rfl
@[simp] theorem dir_true : dir true = (0, 1) := rfl

instance edgeBond : Edge Bond Pt := ⟨fun e => e.1 - dir e.2, fun e => e.1⟩

@[simp] theorem src_bond (e : Bond) : src e = e.1 - dir e.2 := rfl
@[simp] theorem dst_bond (e : Bond) : dst e = e.1 := rfl

/-- The bonds owned by the sites of `P`. -/
def into (P : Finset Pt) : Finset Bond := P ×ˢ Finset.univ

variable {P Q : Finset Pt} {p : Pt} {w : Bond → ℝ}

@[simp] theorem mem_into {e : Bond} : e ∈ into P ↔ e.1 ∈ P := by simp [into]
@[simp] theorem into_empty : into ∅ = ∅ := rfl
@[simp] theorem card_into : (into P).card = P.card * 2 := by simp [into]
theorem into_union : into (P ∪ Q) = into P ∪ into Q := by ext; /-> a✝ : Bond  ⊢ a✝ ∈ into (P ∪ Q) ↔ a✝ ∈ into P ∪ into Q -/ simp
theorem into_sdiff : into (P \ Q) = into P \ into Q := by ext; /-> a✝ : Bond  ⊢ a✝ ∈ into (P \ Q) ↔ a✝ ∈ into P \ into Q -/ simp
theorem into_mono (h : P ⊆ Q) : into P ⊆ into Q := Finset.product_subset_product_left h

/-! ### Symmetries -/

theorem isEmb_shift (v : Pt) : IsEmb (· + v) fun e : Bond => (e.1 + v, e.2) :=
  ⟨add_left_injective v, (add_left_injective v).prodMap injective_id,
    fun σ e => by simp only [ss, src_bond, dst_bond, add_sub_right_comm]⟩

theorem isEmb_swap : IsEmb Prod.swap fun e : Bond => (e.1.swap, !e.2) :=
  ⟨Prod.swap_injective, Prod.swap_injective.prodMap Bool.not_injective, by simp [ss]⟩

theorem isEmb_neg : IsEmb (fun p : Pt => -p) fun e : Bond => (dir e.2 - e.1, e.2) :=
  ⟨neg_injective, Involutive.injective fun e => by simp, fun σ e => by simp [ss, mul_comm]⟩

theorem isEmb_mirror :
    IsEmb (fun p : Pt => (-p.1, p.2)) fun e : Bond => (((dir e.2).1 - e.1.1, e.1.2), e.2) :=
  ⟨Involutive.injective fun e => by simp, Involutive.injective fun e => by simp,
    by simp [ss, mul_comm]⟩

theorem into_shift (v : Pt) : into (P.image (· + v)) = (into P).image fun e => (e.1 + v, e.2) := by
  ext ⟨q, b⟩
  --> q : Pt;  b : Bool
  --> ⊢ (q, b) ∈ into (Finset.image (fun x => x + v) P) ↔ (q, b) ∈ Finset.image (fun e => (e.1 + v, e.2)) (into P)
  simp only [mem_into, Finset.mem_image, Prod.mk.injEq]
  --> ⊢ (∃ a ∈ P, a + v = q) ↔ ∃ a, a.1 ∈ P ∧ a.1 + v = q ∧ a.2 = b
  exact ⟨fun ⟨a, h, e⟩ => ⟨(a, b), h, e, rfl⟩, fun ⟨a, h, e, _⟩ => ⟨_, h, e⟩⟩

theorem FE_shift (v : Pt) : FE (into (P.image (· + v))) = FE (into P) := by
  rw [into_shift, (isEmb_shift v).FE_image]

/-! ### Windows -/

/-- No site of `P` outside `Q` owns a bond from a site of `Q`. -/
def IsWindow (Q P : Finset Pt) : Prop := Q ⊆ P ∧ ∀ p ∈ P, ∀ b, p - dir b ∈ Q → p ∈ Q

theorem IsWindow.avoids (h : IsWindow Q P) : Avoids (into P \ into Q) (Q : Set Pt) := fun e he => by
  --> ⊢ src e ∉ ↑Q ∧ dst e ∉ ↑Q
  simp only [Finset.mem_sdiff, mem_into] at he
  --> he : e.1 ∈ P ∧ e.1 ∉ Q
  exact ⟨fun k => he.2 (h.2 _ he.1 _ k), he.2⟩

theorem IsWindow.Zf_eq (h : IsWindow Q P) (f : (Pt → Bool) → ℝ) (hf : Loc f := by fun_prop) :
    Zf (into P) w f = Zf (into (P \ Q)) w (Zw (Q : Set Pt) (into Q) w f) :=
  into_sdiff ▸ Zf_window (into_mono h.1) h.avoids f

theorem IsWindow.Zw_eq (h : IsWindow Q P) (f : (Pt → Bool) → ℝ) (hf : Loc f := by fun_prop) :
    Zw (P : Set Pt) (into P) w f =
      Zw (↑(P \ Q) : Set Pt) (into (P \ Q)) w (Zw (Q : Set Pt) (into Q) w f) := by
  rw [into_sdiff, ← Zw_union Finset.sdiff_disjoint h.avoids f, ← Finset.coe_union,
    Finset.sdiff_union_of_subset h.1, Finset.sdiff_union_of_subset (into_mono h.1)]

theorem IsWindow.gibbs_eq (h : IsWindow Q P) (hw : Soft w) (f : (Pt → Bool) → ℝ)
    (hf : Loc f := by fun_prop) :
    gibbs (into P) w f = gibbs (into P) w (fixed (Q : Set Pt) (into Q) w f) :=
  gibbs_fixed hw (into_mono h.1) h.avoids f

/-! ### Adding a site -/

/-- No bond of `into P` touches `p`. -/
def Fresh (P : Finset Pt) (p : Pt) : Prop := p ∉ P ∧ ∀ b, p + dir b ∉ P

theorem Fresh.isWindow (h : Fresh P p) : IsWindow {p} (insert p P) :=
  ⟨by simp, fun q hq b e => by
    --> ⊢ q ∈ {p}
    obtain rfl := eq_add_of_sub_eq (Finset.mem_singleton.1 e)
    --> hq : p + dir b ∈ insert p P;  e : p + dir b - dir b ∈ {p}  ⊢ p + dir b ∈ {p}
    simpa [h.2 b] using hq⟩

theorem Fresh.sdiff (h : Fresh P p) : insert p P \ {p} = P := by have := h.1; /-> this : p ∉ P -/ grind

/-- The transfer operator of one site, acting on observables. -/
def siteOp (w : Bond → ℝ) (p : Pt) (f : (Pt → Bool) → ℝ) (σ : Pt → Bool) : ℝ :=
  let h b := w (p, b) * sign (σ (p - dir b))
  ((1 - h false) * (1 - h true) * f (update σ p false) +
    (1 + h false) * (1 + h true) * f (update σ p true)) / 2

theorem Zw_singleton : Zw {p} (into {p}) w = siteOp w p := by
  ext f σ
  --> f : (Pt → Bool) → ℝ;  σ : Pt → Bool  ⊢ Zw {p} (into {p}) w f σ = siteOp w p f σ
  simp [Zw, avg_singleton, siteOp, wt, into, ss]
  ring

@[fun_prop] theorem loc_siteOp {ι : Type*} {f : (Pt → Bool) → ℝ} {T : (ι → Bool) → Pt → Bool}
    {W : (ι → Bool) → Bond → ℝ} (hf : Loc f) (hW : ∀ e, Loc fun ω => W ω e)
    (hT : ∀ v, Loc fun ω => T ω v) : Loc fun ω => siteOp (W ω) p f (T ω) := by
  simp only [← Zw_singleton]; /-> ⊢ Loc fun ω => Zw {p} (into {p}) (W ω) f (T ω) -/ exact loc_Zw hf hW hT

theorem Zf_site (h : Fresh P p) (f : (Pt → Bool) → ℝ) (hf : Loc f := by fun_prop) :
    Zf (into (insert p P)) w f = Zf (into P) w (siteOp w p f) := by
  rw [h.isWindow.Zf_eq f, h.sdiff, Finset.coe_singleton, Zw_singleton]

/-- Adding a site at the end of a window. -/
theorem Zw_site (h : Fresh P p) (f : (Pt → Bool) → ℝ) (hf : Loc f := by fun_prop) :
    Zw (↑(insert p P) : Set Pt) (into (insert p P)) w f =
      Zw (P : Set Pt) (into P) w (siteOp w p f) := by
  rw [h.isWindow.Zw_eq f, h.sdiff, Finset.coe_singleton, Zw_singleton]

theorem Zw_site_of_mem {S : Set Pt} (h : Fresh P p) (hp : p ∈ S) (f : (Pt → Bool) → ℝ)
    (hf : Loc f := by fun_prop) : Zw S (into (insert p P)) w f = Zw S (into P) w (siteOp w p f) := by
  have := Zw_union (S := S) (w := w) Finset.sdiff_disjoint h.isWindow.avoids f
  --> this : Zw (S ∪ ↑{p}) (into (insert p P) \ into {p} ∪ into {p}) w f = Zw S (into (insert p P) \ into {p}) w (Zw (↑{p}) (into {p}) w f)
  rwa [Finset.sdiff_union_of_subset (into_mono h.isWindow.1), ← into_sdiff, h.sdiff,
    Finset.coe_singleton, Zw_singleton, Set.union_singleton, Set.insert_eq_of_mem hp] at this

/-- Adding a site at the start of a window. -/
theorem Zw_site' (h : p ∉ P) (k : ∀ b, p - dir b ∉ P) (f : (Pt → Bool) → ℝ)
    (hf : Loc f := by fun_prop) :
    Zw (↑(insert p P) : Set Pt) (into (insert p P)) w f =
      siteOp w p (Zw (P : Set Pt) (into P) w f) := by
  have : IsWindow P (insert p P) :=
    ⟨by simp, fun q hq b e => (Finset.mem_insert.1 hq).resolve_left fun h => k b (h ▸ e)⟩
  rw [this.Zw_eq f, Finset.insert_sdiff_cancel h, Finset.coe_singleton, Zw_singleton]

/-- The correlation of the two earlier neighbours of `p`. -/
def kink (P : Finset Pt) (w : Bond → ℝ) (p : Pt) : ℝ := corr (into P) w (p - (1, 0)) (p - (0, 1))

@[fun_prop] theorem loc_kink {ι : Type*} {W : (ι → Bool) → Bond → ℝ}
    (hW : ∀ e, Loc fun ω => W ω e) : Loc fun ω => kink P (W ω) p := by unfold kink; /-> ⊢ Loc fun ω => corr (into P) (W ω) (p - (1, 0)) (p - (0, 1)) -/ fun_prop

theorem abs_kink_le (hw : Soft w) (P : Finset Pt) (p : Pt) : |kink P w p| ≤ 1 := abs_corr_le hw ..

theorem Z_site (hw : Soft w) (h : Fresh P p) :
    Z (into (insert p P)) w = Z (into P) w * (1 + w (p, false) * w (p, true) * kink P w p) := by
  rw [Z, Zf_site h _, Zf_eq hw, kink, corr, ← gibbs_const_mul (_ * _)]
  --> ⊢ Z (into P) w * gibbs (into P) w (siteOp w p fun x => 1) = Z (into P) w * (1 + gibbs (into P) w fun σ => w (p, false) * w (p, true) * (sign (σ (p - (1, 0))) * sign (σ (p - (0, 1)))))
  conv_rhs => rw [← gibbs_const (B := into P) hw 1, ← gibbs_add]
  --> ⊢ … = Z (into P) w * gibbs (into P) w fun σ => 1 + …
  congr! 3
  --> x✝ : Pt → Bool
  --> ⊢ siteOp w p (fun x => 1) x✝ = 1 + w (p, false) * w (p, true) * (sign (x✝ (p - (1, 0))) * sign (x✝ (p - (0, 1))))
  simp [siteOp]; /-> ⊢ ((1 - w (p, false) * sign (x✝ (p - (1, 0)))) * (1 - w (p, true) * sign (x✝ (p - (0, 1)))) + (1 + w (p, false) * sign (x✝ (p - (1, 0)))) * (1 + w (p, true) * sign (x✝ (p - (0, 1))))) / 2 = … -/ ring

theorem gibbs_site (hw : Soft w) (h : Fresh P p) (f : (Pt → Bool) → ℝ) (hf : Loc f := by fun_prop) :
    gibbs (into (insert p P)) w f =
      gibbs (into P) w (siteOp w p f) / (1 + w (p, false) * w (p, true) * kink P w p) := by
  rw [gibbs, Z_site hw h, Zf_site h f, ← div_div, gibbs]

def gain (c : ℝ) : ℝ := Real.log (1 - th ^ 4 * c ^ 2) / 2

theorem gain_le_gain {c d : ℝ} (h : |d| ≤ |c|) (hc : |c| ≤ 1) : gain c ≤ gain d := by
  have := mul_lt_one_of_nonneg_of_lt_one_left (by positivity)
    (pow_lt_one₀ th_pos.le th_lt_one four_ne_zero) ((sq_le_one_iff_abs_le_one c).2 hc)
  --> this : th ^ 4 * c ^ 2 < 1
  unfold gain
  --> ⊢ Real.log (1 - th ^ 4 * c ^ 2) / 2 ≤ Real.log (1 - th ^ 4 * d ^ 2) / 2
  gcongr Real.log (1 - _ * ?_) / 2
  --> ⊢ d ^ 2 ≤ c ^ 2
  exact sq_le_sq.2 h

theorem gain_mem {c : ℝ} (hc : |c| ≤ 1) : gain c ∈ Set.Icc (gain 1) 0 :=
  ⟨gain_le_gain (by simpa) (by simp), (gain_le_gain (d := 0) (by simp) hc).trans (by simp [gain])⟩

/-- The mean increase of `log Z` when the site `p` is added to `P`. -/
def incr (P : Finset Pt) (p : Pt) : ℝ := Ex fun J => gain (kink P (cw J) p)

theorem incr_mem (P : Finset Pt) (p : Pt) : incr P p ∈ Set.Icc (gain 1) 0 :=
  have h J := gain_mem (abs_kink_le (soft_cw J) P p)
  ⟨le_Ex fun J => (h J).1, Ex_le fun J => (h J).2⟩

/-- Averaging over the sign of the new plaquette. -/
theorem Ex_log_site (h : p ∉ P) (A A' c : (Bond → ℝ) → ℝ) (dA : DependsOn A (into P))
    (dc : DependsOn c (into P)) (pos : ∀ w, Soft w → 0 < A' w)
    (eq : ∀ w, Soft w → A' w = A w * (1 + w (p, false) * w (p, true) * c w)) :
    Ex (fun J => Real.log (A' (cw J))) =
      Ex (fun J => Real.log (A (cw J))) + Ex fun J => gain (c (cw J)) := by
  have l {F : (Bond → ℝ) → ℝ} (d : DependsOn F (into P)) : Loc fun J => F (cw J) :=
    .of_finset_congr (into P) cw (by fun_prop) fun _ _ e => d e
  rw [← Ex_add ((l dA).comp _) ((l dc).comp _), Ex_update (p, true) _ (by
    --> ⊢ Loc fun J => Real.log (A' (cw J))
    simp only [eq _ (soft_cw _)]
    --> ⊢ Loc fun J => Real.log (A (cw J) * (1 + cw J (p, false) * cw J (p, true) * c (cw J)))
    apply ((l dA).prodMk (l dc)).bind fun x J =>
      Real.log (x.1 * (1 + cw J (p, false) * cw J (p, true) * x.2)))]
  --> ⊢ (Ex fun ω => (Real.log (A' (cw (update ω (p, true) false))) + Real.log (A' (cw (update ω (p, true) true)))) / 2) = Ex fun ω => Real.log (A (cw ω)) + gain (c (cw ω))
  refine Ex_congr fun J => ?_
  --> J : Pt × Bool → Bool
  --> ⊢ (Real.log (A' (cw (update J (p, true) false))) + Real.log (A' (cw (update J (p, true) true)))) / 2 = Real.log (A (cw J)) + gain (c (cw J))
  have e (b) : ∀ e ∈ into P, cw (update J (p, true) b) e = cw J e := fun e he => by
    --> b : Bool;  e : Bond;  he : e ∈ into P  ⊢ cw (update J (p, true) b) e = cw J e
    rw [cw, update_of_ne (by rintro rfl; exact h (mem_into.1 he)), cw]
  have k (b) := eq _ (soft_cw (update J (p, true) b))
  --> k : ∀ (b : Bool), A' (cw (update J (p, true) b)) = A (cw (update J (p, true) b)) * (1 + cw (update J (p, true) b) (p, false) * cw (update J (p, true) b) (p, true) * c (cw (update J (p, true) b)))
  simp only [dA (e _), dc (e _)] at k
  --> k : ∀ (b : Bool), A' (cw (update J (p, true) b)) = A (cw J) * (1 + … * c (cw J))
  have ne (b) := mul_ne_zero_iff.1 (k b ▸ (pos _ (soft_cw _)).ne')
  --> ne : ∀ (b : Bool), A (cw J) ≠ 0 ∧ 1 + cw (update J (p, true) b) (p, false) * cw (update J (p, true) b) (p, true) * c (cw J) ≠ 0
  simp only [k, Real.log_mul (ne true).1 (ne _).2]
  --> ⊢ (Real.log (A (cw J)) + Real.log (1 + cw (update J (p, true) false) (p, false) * cw (update J (p, true) false) (p, true) * c (cw J)) + (Real.log (A (cw J)) + Real.log (1 + cw (update J (p, true) true) (p, false) * cw (update J (p, true) true) (p, true) * c (cw J)))) / 2 = …
  rw [add_add_add_comm, ← Real.log_mul (ne _).2 (ne _).2, add_div, add_self_div_two, gain]
  --> ⊢ Real.log (A (cw J)) + Real.log (… * …) / 2 = Real.log (A (cw J)) + Real.log (1 - th ^ 4 * c (cw J) ^ 2) / 2
  congr 3
  --> ⊢ … * … = 1 - th ^ 4 * c (cw J) ^ 2
  cases hJ : J (p, false) <;> simp [cw, hJ] <;> ring

theorem FE_site (h : Fresh P p) : FE (into (insert p P)) = FE (into P) + incr P p :=
  Ex_log_site h.1 (Z (into P)) (Z _) (kink P · p) (fun _ _ e => Z_congr e)
    (fun _ _ e => congrFun₂ (corr_congr e) _ _) (fun _ hw => Z_pos hw _) fun _ hw => Z_site hw h

theorem incr_shift (v : Pt) : incr (P.image (· + v)) (p + v) = incr P p := by
  simp only [incr, kink, into_shift, add_sub_right_comm p v, (isEmb_shift v).corr_image]
  --> ⊢ (Ex fun J => gain (corr (into P) (fun e => cw J (e.1 + v, e.2)) (p - (1, 0)) (p - (0, 1)))) = Ex fun J => gain (corr (into P) (cw J) (p - (1, 0)) (p - (0, 1)))
  exact Ex_comp (fun J => gain (kink P (cw J) p)) (isEmb_shift v).edge

/-- Telescoping, in any order in which sites come after their left and lower neighbours. -/
theorem FE_eq_sum {Λ : Type*} [LinearOrder Λ] (key : Pt → Λ) (inj : Injective key)
    (mono : ∀ p b, key p < key (p + dir b)) (P : Finset Pt) :
    FE (into P) = ∑ p ∈ P, incr {q ∈ P | key q < key p} p := by
  induction P using Finset.induction_on_max_value key with
  --> ⊢ FE (into ∅) = ∑ p ∈ ∅, incr ({q ∈ ∅ | key q < key p}) p
  | empty => simp
  | insert p P hp le ih =>
    --> p : Pt;  hp : p ∉ P;  le : ∀ x ∈ P, key x ≤ key p
    --> ih : FE (into P) = ∑ p ∈ P, incr ({q ∈ P | key q < key p}) p
    --> ⊢ FE (into (insert p P)) = ∑ p_1 ∈ insert p P, incr ({q ∈ insert p P | key q < key p_1}) p_1
    rw [FE_site ⟨hp, fun b h => (le _ h).not_gt (mono p b)⟩, Finset.sum_insert hp, ih, add_comm]
    --> ⊢ incr P p + ∑ p ∈ P, incr ({q ∈ P | key q < key p}) p = incr ({q ∈ insert p P | key q < key p}) p + ∑ x ∈ P, incr ({q ∈ insert p P | key q < key x}) x
    congr! 2 with q hq
    --> ⊢ P = {q ∈ insert p P | key q < key p}
    · ext q; have := @inj p q; /-> q : Pt;  this : key p = key q → p = q  ⊢ q ∈ P ↔ q ∈ {q ∈ insert p P | key q < key p} -/ grind
    --> q : Pt;  hq : q ∈ P
    --> ⊢ incr ({q_1 ∈ P | key q_1 < key q}) q = incr ({q_1 ∈ insert p P | key q_1 < key q}) q
    · congr 1; /-> ⊢ {q_1 ∈ P | key q_1 < key q} = {q_1 ∈ insert p P | key q_1 < key q} -/ grind

end
end SG
end

section -- Base.Thermo
/-! The thermodynamic limit, for regions of any shape. Results are stated for `l * excess ≤ c`, so
that `l = 1` gives upper bounds and `l = -1` lower bounds. -/

namespace SG
open Function Problem Finset
set_option maxHeartbeats 100000
set_option autoImplicit false
noncomputable section

def annealed : ℝ := Real.log 2 + 2 * Real.log (Real.cosh (3 / 4))

theorem annealed_eq : annealed = Real.log (2 / (1 - th ^ 2)) := by
  have : 2 / (1 - th ^ 2) = 2 * Real.cosh (3 / 4) ^ 2 := by
    rw [th, Real.tanh_eq_sinh_div_cosh, div_pow, Real.sinh_sq, one_sub_div (by positivity)]; /-> ⊢ 2 / ((Real.cosh (3 / 4) ^ 2 - (Real.cosh (3 / 4) ^ 2 - 1)) / Real.cosh (3 / 4) ^ 2) = 2 * Real.cosh (3 / 4) ^ 2 -/ simp
  rw [this, Real.log_mul two_ne_zero (by positivity), Real.log_pow]; /-> ⊢ annealed = Real.log 2 + ↑2 * Real.log (Real.cosh (3 / 4)) -/ rfl

/-- About -0.0132. -/
def excess : ℝ := value - annealed

theorem upper_of_excess {b c : ℝ} (h : 1 * excess ≤ c) (k : annealed + c ≤ b) : Upper b := by
  unfold Upper excess at *; /-> h : 1 * (value - annealed) ≤ c  ⊢ value ≤ b -/ linarith

theorem lower_of_excess {b c : ℝ} (h : -1 * excess ≤ c) (k : b + c ≤ annealed) : Lower b := by
  unfold Lower excess at *; /-> h : -1 * (value - annealed) ≤ c  ⊢ b ≤ value -/ linarith

/-! ### Boundaries -/

/-- The number of sites that leave `P` when they are moved by `v`. -/
def leave (v : Pt) (P : Finset Pt) : ℕ := #{p ∈ P | p + v ∉ P}

/-- Half the perimeter. -/
def bd (P : Finset Pt) : ℕ := leave (1, 0) P + leave (0, 1) P

/-- The bonds with both ends in `P`. -/
def within (P : Finset Pt) : Finset Bond := {e ∈ into P | src e ∈ P}

variable {P : Finset Pt}

@[simp] theorem mem_within {e : Bond} : e ∈ within P ↔ e.1 ∈ P ∧ e.1 - dir e.2 ∈ P := by
  simp [within]

theorem within_subset : within P ⊆ into P := filter_subset _ _

theorem within_shift (v : Pt) :
    within (P.image (· + v)) = (within P).image fun e => (e.1 + v, e.2) := by
  rw [within, into_shift, filter_image, within]
  --> ⊢ image (fun e => (e.1 + v, e.2)) ({a ∈ into P | src (a.1 + v, a.2) ∈ image (fun x => x + v) P}) = image (fun e => (e.1 + v, e.2)) ({e ∈ into P | src e ∈ P})
  simp [add_sub_right_comm _ v]

theorem leave_add (u v : Pt) : leave (u + v) P ≤ leave u P + leave v P := by
  refine le_trans (card_le_card fun p => ?_)
    ((card_union_le _ _).trans (Nat.add_le_add_left (card_image_le (f := (· + -u))) _))
  --> p : Pt
  --> ⊢ p ∈ {p ∈ P | p + (u + v) ∉ P} → p ∈ {p ∈ P | p + u ∉ P} ∪ image (fun x => x + -u) ({p ∈ P | p + v ∉ P})
  simp [add_assoc]; /-> ⊢ p ∈ P → p + (u + v) ∉ P → p ∈ P ∧ p + u ∉ P ∨ p + u ∈ P ∧ p + (u + v) ∉ P -/ tauto

theorem leave_neg (v : Pt) : leave (-v) P = leave v P := by
  have h (u) : _ + leave u P = _ := card_filter_add_card_filter_not (s := P) (· + u ∈ P)
  --> h : ∀ (u : Pt), #({x ∈ P | x + u ∈ P}) + leave u P = #P
  have : #{p ∈ P | p + v ∈ P} = #{p ∈ P | p + -v ∈ P} :=
    card_equiv (Equiv.addRight v) (by simp [and_comm, -Prod.forall])
  linarith [h v, h (-v)]

theorem leave_smul (n : ℤ) (v : Pt) : leave (n • v) P ≤ n.natAbs * leave v P := by
  have (n : ℕ) : leave ((n : ℤ) • v) P ≤ n * leave v P := by
    induction n with
    --> n : ℤ  ⊢ leave (↑0 • v) P ≤ 0 * leave v P
    | zero => simp [leave]
    --> ih : leave (↑n • v) P ≤ n * leave v P  ⊢ leave (↑(n + 1) • v) P ≤ (n + 1) * leave v P
    | succ n ih => rw [Nat.cast_succ, add_smul, one_smul]; /-> ⊢ leave (↑n • v + v) P ≤ (n + 1) * leave v P -/ linarith [leave_add (P := P) ((n : ℤ) • v) v]
  obtain ⟨m, rfl | rfl⟩ := n.eq_nat_or_neg <;> simpa [leave_neg] using this m

theorem leave_le (v : Pt) : leave v P ≤ (v.1.natAbs + v.2.natAbs) * bd P := by
  have := (leave_add (P := P) _ _).trans (add_le_add (leave_smul v.1 (1, 0)) (leave_smul v.2 (0, 1)))
  --> this : leave (v.1 • (1, 0) + v.2 • (0, 1)) P ≤ v.1.natAbs * leave (1, 0) P + v.2.natAbs * leave (0, 1) P
  simp at this
  --> this : leave v P ≤ v.1.natAbs * leave (1, 0) P + v.2.natAbs * leave (0, 1) P
  rw [add_mul, bd]
  --> ⊢ leave v P ≤ v.1.natAbs * (leave (1, 0) P + leave (0, 1) P) + v.2.natAbs * (leave (1, 0) P + leave (0, 1) P)
  exact this.trans (by gcongr <;> simp)

theorem card_within (P : Finset Pt) : (#(within P) : ℝ) = 2 * #P - bd P := by
  rw [bd, ← leave_neg, ← leave_neg (0, 1), eq_sub_iff_add_eq, card_eq_sum_ones P]
  --> ⊢ ↑(#(within P)) + ↑(leave (-(1, 0)) P + leave (-(0, 1)) P) = 2 * ↑(∑ x ∈ P, 1)
  norm_cast
  --> ⊢ #(within P) + (leave (-(1, 0)) P + leave (-(0, 1)) P) = 2 * ∑ x ∈ P, 1
  simp only [within, leave, card_filter, into, sum_product, ← sum_add_distrib, mul_sum]
  --> ⊢ ∑ x ∈ P, ((∑ y, if src (x, y) ∈ P then 1 else 0) + ((if x + -(1, 0) ∉ P then 1 else 0) + if x + -(0, 1) ∉ P then 1 else 0)) = ∑ i ∈ P, 2 * 1
  refine sum_congr rfl fun p _ => ?_
  --> p : Pt;  x✝ : p ∈ P
  --> ⊢ (∑ y, if src (p, y) ∈ P then 1 else 0) + ((if p + -(1, 0) ∉ P then 1 else 0) + if p + -(0, 1) ∉ P then 1 else 0) = 2 * 1
  simp only [Fintype.sum_bool, src_bond, dir_true, dir_false, sub_eq_add_neg]
  --> ⊢ ((if p + -(0, 1) ∈ P then 1 else 0) + if p + -(1, 0) ∈ P then 1 else 0) + … = 2 * 1
  by_cases h : p + -(0, 1) ∈ P <;> by_cases k : p + -(1, 0) ∈ P <;> simp only [h, k] <;> rfl

/-- The sites of `P` whose neighbourhood `W` sticks out of `P`. -/
def rim (W P : Finset Pt) : Finset Pt := {p ∈ P | ∃ v ∈ W, p + v ∉ P}

theorem exists_card_rim_le (W : Finset Pt) : ∃ C : ℕ, ∀ P, (#(rim W P) : ℝ) ≤ C * bd P := by
  refine ⟨∑ v ∈ W, (v.1.natAbs + v.2.natAbs), fun P => ?_⟩
  --> P : Finset Pt  ⊢ ↑(#(rim W P)) ≤ ↑(∑ v ∈ W, (v.1.natAbs + v.2.natAbs)) * ↑(bd P)
  norm_cast
  --> ⊢ #(rim W P) ≤ (∑ v ∈ W, (v.1.natAbs + v.2.natAbs)) * bd P
  rw [sum_mul]
  --> ⊢ #(rim W P) ≤ ∑ i ∈ W, (i.1.natAbs + i.2.natAbs) * bd P
  refine le_trans (card_le_card fun p => ?_) (card_biUnion_le.trans (sum_le_sum fun v _ => leave_le v))
  --> p : Pt  ⊢ p ∈ rim W P → p ∈ W.biUnion fun v => {p ∈ P | p + v ∉ P}
  simp only [rim, mem_filter, mem_biUnion]; /-> ⊢ (p ∈ P ∧ ∃ v ∈ W, p + v ∉ P) → ∃ a ∈ W, p ∈ P ∧ p + a ∉ P -/ tauto

def rect (m n : ℕ) : Finset Pt := Ico (0 : ℤ) m ×ˢ Ico (0 : ℤ) n

@[simp] theorem mem_rect {m n : ℕ} {p : Pt} :
    p ∈ rect m n ↔ (0 ≤ p.1 ∧ p.1 < m) ∧ 0 ≤ p.2 ∧ p.2 < n := by simp [rect]

@[simp] theorem card_rect (m n : ℕ) : #(rect m n) = m * n := by simp [rect]

theorem bd_rect (m n : ℕ) : bd (rect m n) ≤ n + m := by
  refine add_le_add ((card_le_card (t := {(m - 1 : ℤ)} ×ˢ Ico (0 : ℤ) n) ?_).trans (by simp))
    ((card_le_card (t := Ico (0 : ℤ) m ×ˢ {(n - 1 : ℤ)}) ?_).trans (by simp))
  --> ⊢ {p ∈ rect m n | p + (1, 0) ∉ rect m n} ⊆ {↑m - 1} ×ˢ Ico 0 ↑n
  all_goals rintro ⟨x, y⟩; simp; grind

/-! ### Tiling -/

theorem FE_fibers {κ : Type*} [DecidableEq κ] (q : Pt → κ) (P : Finset Pt) (f : ℝ) :
    |FE (into P) - f * #P| ≤ ∑ k ∈ P.image q,
      (|FE (within {p ∈ P | q p = k}) - f * #{p ∈ P | q p = k}| + lip * bd {p ∈ P | q p = k}) := by
  have add (s : Finset κ) : FE (s.biUnion fun k => within {p ∈ P | q p = k}) =
      ∑ k ∈ s, FE (within {p ∈ P | q p = k}) := by
    induction s using Finset.induction with
    --> ⊢ FE (∅.biUnion fun k => within ({p ∈ P | q p = k})) = ∑ k ∈ ∅, FE (within ({p ∈ P | q p = k}))
    | empty => simp
    | insert k s hk ih =>
      --> k : κ;  hk : k ∉ s
      --> ih : FE (s.biUnion fun k => within ({p ∈ P | q p = k})) = ∑ k ∈ s, FE (within ({p ∈ P | q p = k}))
      --> ⊢ FE ((insert k s).biUnion fun k => within ({p ∈ P | q p = k})) = ∑ k ∈ insert k s, FE (within ({p ∈ P | q p = k}))
      rw [biUnion_insert, sum_insert hk, union_comm, FE_union_of_avoids (S := {p | q p = k}), ih,
        add_comm] <;> intro e <;> simp <;> grind
  have h := abs_FE_sub_le (B := into P) (C := (P.image q).biUnion fun k => within {p ∈ P | q p = k})
    (biUnion_subset.2 fun k _ => within_subset.trans (into_mono (filter_subset _ _)))
  --> h : |FE (into P) - FE ((image q P).biUnion fun k => within ({p ∈ P | q p = k}))| ≤ lip * (↑(#(into P)) - ↑(#((image q P).biUnion fun k => within ({p ∈ P | q p = k}))))
  rw [add, card_biUnion fun a _ b _ ne => disjoint_left.2 fun e => by simp; grind] at h
  --> h : |FE (into P) - ∑ k ∈ image q P, FE (within ({p ∈ P | q p = k}))| ≤ lip * (↑(#(into P)) - ↑(∑ u ∈ image q P, #(within ({p ∈ P | q p = u}))))
  have k := abs_sum_le_sum_abs
    (fun k => FE (within {p ∈ P | q p = k}) - f * #{p ∈ P | q p = k}) (P.image q)
  --> k : |∑ i ∈ image q P, (FE (within ({p ∈ P | q p = i})) - f * ↑(#({p ∈ P | q p = i})))| ≤ ∑ i ∈ image q P, |FE (within ({p ∈ P | q p = i})) - f * ↑(#({p ∈ P | q p = i}))|
  simp only [card_into, card_eq_sum_card_image q P, Nat.cast_mul, Nat.cast_sum, card_within,
    sum_sub_distrib, sum_add_distrib, ← mul_sum, Nat.cast_ofNat] at h k ⊢
  --> h : … ≤ lip * ((∑ x ∈ image q P, ↑(#({a ∈ P | q a = x}))) * 2 - (2 * ∑ i ∈ image q P, ↑(#({p ∈ P | q p = i})) - ∑ x ∈ image q P, ↑(bd ({p ∈ P | q p = x}))))
  --> k : |∑ x ∈ image q P, FE (within ({p ∈ P | q p = x})) - f * ∑ i ∈ image q P, ↑(#({p ∈ P | q p = i}))| ≤ …
  --> ⊢ |FE (into P) - f * ∑ x ∈ image q P, ↑(#({a ∈ P | q a = x}))| ≤ ∑ x ∈ image q P, |FE (within ({p ∈ P | q p = x})) - f * ↑(#({p ∈ P | q p = x}))| + lip * ∑ i ∈ image q P, ↑(bd ({p ∈ P | q p = i}))
  exact (abs_sub_le ..).trans ((add_le_add h k).trans_eq (by ring))

theorem FE_tile {n : ℕ} (hn : 0 < n) :
    ∃ f C : ℝ, ∀ P, |FE (into P) - f * #P| ≤ 2 * lip / n * #P + C * bd P := by
  have lip0 := lip_nonneg
  --> lip0 : 0 ≤ lip
  obtain ⟨f, hf⟩ : ∃ f, FE (within (rect n n)) = f * (n * n) :=
    ⟨_, (div_mul_cancel₀ _ (by positivity)).symm⟩
  let W : Finset Pt := Icc (-n, -n) (n, n)
  obtain ⟨C, hC⟩ := exists_card_rim_le W
  --> C : ℕ;  hC : ∀ (P : Finset Pt), ↑(#(rim W P)) ≤ ↑C * ↑(bd P)
  refine ⟨f, (2 * lip + |f|) * C, fun P => ?_⟩
  --> P : Finset Pt  ⊢ |FE (into P) - f * ↑(#P)| ≤ 2 * lip / ↑n * ↑(#P) + (2 * lip + |f|) * ↑C * ↑(bd P)
  let q (p : Pt) : Pt := (p.1 / n, p.2 / n)
  have hq (p k : Pt) : q p = k ↔ p ∈ (rect n n).image (· + (k.1 * n, k.2 * n)) := by
    simp [q, Prod.ext_iff, Int.ediv_eq_iff_of_pos (Int.natCast_pos.2 hn)]; /-> ⊢ (k.1 * ↑n ≤ p.1 ∧ p.1 < k.1 * ↑n + ↑n) ∧ k.2 * ↑n ≤ p.2 ∧ p.2 < k.2 * ↑n + ↑n ↔ (k.1 * ↑n ≤ p.1 ∧ p.1 < ↑n + k.1 * ↑n) ∧ k.2 * ↑n ≤ p.2 ∧ p.2 < ↑n + k.2 * ↑n -/ omega
  have r := card_eq_sum_card_fiberwise (s := rim W P) (f := q) (t := P.image q)
    fun p h => mem_image_of_mem _ (mem_filter.1 h).1
  --> r : #(rim W P) = ∑ b ∈ image q P, #({a ∈ rim W P | q a = b})
  grw [FE_fibers q P f, mul_assoc _ (C : ℝ), ← hC]
  --> ⊢ ∑ k ∈ image q P, (|FE (within ({p ∈ P | q p = k})) - f * ↑(#({p ∈ P | q p = k}))| + lip * ↑(bd ({p ∈ P | q p = k}))) ≤ 2 * lip / ↑n * ↑(#P) + (2 * lip + |f|) * ↑(#(rim W P))
  rw [card_eq_sum_card_image q P, r]
  --> ⊢ … ≤ 2 * lip / ↑n * ↑(∑ b ∈ image q P, #({a ∈ P | q a = b})) + (2 * lip + |f|) * ↑(∑ b ∈ image q P, #({a ∈ rim W P | q a = b}))
  simp only [Nat.cast_sum, mul_sum, ← sum_add_distrib]
  --> ⊢ … ≤ ∑ x ∈ image q P, (2 * lip / ↑n * ↑(#({a ∈ P | q a = x})) + (2 * lip + |f|) * ↑(#({a ∈ rim W P | q a = x})))
  refine sum_le_sum fun k _ => ?_
  --> k : Pt;  x✝ : k ∈ image q P
  --> ⊢ … + lip * ↑(bd ({p ∈ P | q p = k})) ≤ 2 * lip / ↑n * ↑(#({a ∈ P | q a = k})) + (2 * lip + |f|) * ↑(#({a ∈ rim W P | q a = k}))
  set Q := {p ∈ P | q p = k}
  --> ⊢ |FE (within Q) - f * ↑(#Q)| + lip * ↑(bd Q) ≤ 2 * lip / ↑n * ↑(#Q) + …
  by_cases h : Q ⊆ {p ∈ rim W P | q p = k}
  --> h : Q ⊆ {p ∈ rim W P | q p = k}
  · have := abs_FE_sub_le (empty_subset (within Q))
    --> this : |FE (within Q) - FE ∅| ≤ lip * (↑(#(within Q)) - ↑(#∅))
    simp [card_within] at this
    --> this : |FE (within Q)| ≤ lip * (2 * ↑(#Q) - ↑(bd Q))
    grw [← h, abs_sub, this]
    --> ⊢ lip * (2 * ↑(#Q) - ↑(bd Q)) + |f * ↑(#Q)| + lip * ↑(bd Q) ≤ 2 * lip / ↑n * ↑(#Q) + (2 * lip + |f|) * ↑(#Q)
    exact le_add_of_nonneg_of_le (by positivity) (by simp; /-> ⊢ lip * (2 * ↑(#Q) - ↑(bd Q)) + |f| * ↑(#Q) + lip * ↑(bd Q) ≤ (2 * lip + |f|) * ↑(#Q) -/ linarith)
  --> h : ¬Q ⊆ {p ∈ rim W P | q p = k}
  · obtain ⟨p, hp, no⟩ := not_subset.1 h
    --> p : Pt;  hp : p ∈ Q;  no : p ∉ {p ∈ rim W P | q p = k}
    rw [mem_filter] at hp
    --> hp : p ∈ P ∧ q p = k
    simp only [rim, mem_filter, hp, true_and, and_true, not_exists, not_and, not_not] at no
    --> no : ∀ x ∈ W, p + x ∈ P
    have e : Q = (rect n n).image (· + (k.1 * n, k.2 * n)) := by
      ext a
      --> a : Pt  ⊢ a ∈ Q ↔ a ∈ image (fun x => x + (k.1 * ↑n, k.2 * ↑n)) (rect n n)
      rw [← hq, mem_filter, and_iff_right_iff_imp]
      --> ⊢ q a = k → a ∈ P
      intro ha
      --> ha : q a = k
      have hp := hp.2
      --> hp : q p = k
      rw [hq] at ha hp
      --> ha : a ∈ image (fun x => x + (k.1 * ↑n, k.2 * ↑n)) (rect n n)
      --> hp : p ∈ image (fun x => x + (k.1 * ↑n, k.2 * ↑n)) (rect n n)
      simpa using no (a - p) (by simp [W, Prod.le_def] at ha hp ⊢; /-> ha : (k.1 * ↑n ≤ a.1 ∧ a.1 < ↑n + k.1 * ↑n) ∧ k.2 * ↑n ≤ a.2 ∧ a.2 < ↑n + k.2 * ↑n;  hp : (k.1 * ↑n ≤ p.1 ∧ p.1 < ↑n + k.1 * ↑n) ∧ k.2 * ↑n ≤ p.2 ∧ p.2 < ↑n + k.2 * ↑n  ⊢ (p.1 ≤ a.1 + ↑n ∧ p.2 ≤ a.2 + ↑n) ∧ a.1 ≤ ↑n + p.1 ∧ a.2 ≤ ↑n + p.2 -/ omega)
    have c : (#Q : ℝ) = n * n := by rw [e, card_image_of_injective _ (add_left_injective _)]; /-> ⊢ ↑(#(rect n n)) = ↑n * ↑n -/ simp
    have b := card_within Q
    --> b : ↑(#(within Q)) = 2 * ↑(#Q) - ↑(bd Q)
    rw [c] at b ⊢
    --> b : ↑(#(within Q)) = 2 * (↑n * ↑n) - ↑(bd Q)
    --> ⊢ |FE (within Q) - f * (↑n * ↑n)| + lip * ↑(bd Q) ≤ 2 * lip / ↑n * (↑n * ↑n) + …
    nth_rw 1 [e] at b ⊢
    --> b : ↑(#(within (image (fun x => x + (k.1 * ↑n, k.2 * ↑n)) (rect n n)))) = 2 * (↑n * ↑n) - ↑(bd Q)
    --> ⊢ |FE (within (image (fun x => x + (k.1 * ↑n, k.2 * ↑n)) (rect n n))) - f * (↑n * ↑n)| + lip * ↑(bd Q) ≤ …
    rw [within_shift] at b ⊢
    --> b : ↑(#(image (fun e => (e.1 + (k.1 * ↑n, k.2 * ↑n), e.2)) (within (rect n n)))) = 2 * (↑n * ↑n) - ↑(bd Q)
    --> ⊢ |FE (image (fun e => (e.1 + (k.1 * ↑n, k.2 * ↑n), e.2)) (within (rect n n))) - f * (↑n * ↑n)| + lip * ↑(bd Q) ≤ …
    rw [card_image_of_injective _ (isEmb_shift _).edge, card_within] at b
    --> b : 2 * ↑(#(rect n n)) - ↑(bd (rect n n)) = 2 * (↑n * ↑n) - ↑(bd Q)
    simp at b
    --> b : bd (rect n n) = bd Q
    grw [(isEmb_shift _).FE_image, hf, ← b, bd_rect]
    --> ⊢ |f * (↑n * ↑n) - f * (↑n * ↑n)| + lip * ↑(n + n) ≤ …
    exact le_add_of_le_of_nonneg (le_of_eq (by simp; field_simp; ring)) (by positivity)

/-! ### The definition in `Problem` -/

instance edgeBonds (L : ℕ) : Edge (bonds L) (Site L) := ⟨(·.1.1), (·.1.2)⟩

theorem partition_eq {L : ℕ} (J : bonds L → Bool) :
    partition J = 2 ^ (L * L) * Real.cosh (3 / 4) ^ #(bonds L) * Z univ (cw J) := by
  have (a b c : Bool) : Real.exp (3 / 4 * (sign a * sign b * sign c)) =
      Real.cosh (3 / 4) * (1 + th * sign a * (sign b * sign c)) := by
    rw [mul_add, mul_assoc th, ← mul_assoc _ th, th, Real.tanh_eq_sinh_div_cosh,
      mul_div_cancel₀ _ (by positivity)]
    --> ⊢ … = Real.cosh (3 / 4) * 1 + Real.sinh (3 / 4) * (sign a * (sign b * sign c))
    cases a <;> cases b <;> cases c <;> simp [← sub_eq_add_neg]
  rw [Z, Zf, Ex_fintype]
  --> ⊢ partition J = … * ((∑ ω, wt univ (cw J) ω * 1) / 2 ^ Fintype.card (Site L))
  simp only [partition, mul_sum, Real.exp_sum, this, prod_mul_distrib, sum_div]
  --> ⊢ ∑ x, (∏ x, Real.cosh (3 / 4)) * ∏ x_1, (1 + th * sign (J x_1) * (sign (x (↑x_1).1) * sign (x (↑x_1).2))) = ∑ i, … * (wt univ (cw J) i * 1 / 2 ^ Fintype.card (Site L))
  refine sum_congr rfl fun σ _ => ?_
  --> σ : Site L → Bool;  x✝ : σ ∈ univ
  --> ⊢ (∏ x, Real.cosh (3 / 4)) * ∏ x, (1 + th * sign (J x) * (sign (σ (↑x).1) * sign (σ (↑x).2))) = … * (wt univ (cw J) σ * 1 / 2 ^ Fintype.card (Site L))
  change _ * wt univ (cw J) σ = _
  --> ⊢ (∏ x, Real.cosh (3 / 4)) * wt univ (cw J) σ = …
  simp; /-> ⊢ Real.cosh (3 / 4) ^ #(bonds L) * wt (bonds L).attach (cw J) σ = … * (wt (bonds L).attach (cw J) σ / 2 ^ (L * L)) -/ field_simp

theorem meanLog_eq (L : ℕ) : meanLog L = L * L * Real.log 2 +
    #(within (rect L L)) * Real.log (Real.cosh (3 / 4)) + FE (within (rect L L)) := by
  let φ (s : Site L) : Pt := (s.1.1, s.2.1)
  let ψ (e : bonds L) : Bond := (φ e.1.2, e.1.1.1 = e.1.2.1)
  have hφ : Injective φ := fun a b h => by simpa [φ, Prod.ext_iff, Fin.ext_iff] using h
  have hs (e) : src (ψ e) = φ e.1.1 := by
    have := (mem_filter.1 e.2).2
    --> this : ↑(↑e).1.1 + 1 = ↑(↑e).2.1 ∧ (↑e).1.2 = (↑e).2.2 ∨ (↑e).1.1 = (↑e).2.1 ∧ ↑(↑e).1.2 + 1 = ↑(↑e).2.2
    simp only [src_bond, ψ, φ, dir, decide_eq_true_eq]
    --> ⊢ ((↑↑(↑e).2.1, ↑↑(↑e).2.2) - if (↑e).1.1 = (↑e).2.1 then (0, 1) else (1, 0)) = (↑↑(↑e).1.1, ↑↑(↑e).1.2)
    split_ifs <;> simp <;> omega
  have emb : IsEmb φ ψ := ⟨hφ, fun a b h =>
    Subtype.ext (Prod.ext (hφ (by rw [← hs, h, hs])) (hφ (congrArg Prod.fst h))),
    fun σ e => by rw [ss, hs]; /-> σ : Pt → Bool;  e : ↥(bonds L)  ⊢ sign (σ (φ (↑e).1)) * sign (σ (dst (ψ e))) = ss (fun v => σ (φ v)) e -/ rfl⟩
  have im : within (rect L L) = univ.image ψ := by
    refine subset_antisymm (fun e h => ?_) (image_subset_iff.2 fun e _ => ?_)
    --> e : Bond;  h : e ∈ within (rect L L)  ⊢ e ∈ image ψ univ
    · obtain ⟨⟨x, y⟩, b⟩ := e
      --> b : Bool;  x y : ℤ;  h : ((x, y), b) ∈ within (rect L L)  ⊢ ((x, y), b) ∈ image ψ univ
      rw [mem_within] at h
      --> h : ((x, y), b).1 ∈ rect L L ∧ ((x, y), b).1 - dir ((x, y), b).2 ∈ rect L L
      have sur (p) (h : p ∈ rect L L) : ∃ s, φ s = p := by
        rw [mem_rect] at h
        --> h : (0 ≤ p.1 ∧ p.1 < ↑L) ∧ 0 ≤ p.2 ∧ p.2 < ↑L
        exact ⟨(⟨p.1.toNat, by omega⟩, ⟨p.2.toNat, by omega⟩), by simp [φ, h]⟩
      obtain ⟨⟨s, hs⟩, t, ht⟩ := h.imp (sur _) (sur _)
      --> s : Site L;  hs : φ s = ((x, y), b).1;  t : Site L;  ht : φ t = ((x, y), b).1 - dir ((x, y), b).2
      refine mem_image.2 ⟨⟨(t, s), ?_⟩, mem_univ _, ?_⟩
      --> ⊢ (t, s) ∈ bonds L
      all_goals cases b <;> simp [φ, ψ, bonds] at hs ht ⊢ <;> omega
    --> e : ↥(bonds L);  x✝ : e ∈ univ  ⊢ ψ e ∈ within (rect L L)
    · rw [mem_within, ← src_bond, hs]; /-> ⊢ (ψ e).1 ∈ rect L L ∧ φ (↑e).1 ∈ rect L L -/ simp [ψ, φ]
  have : meanLog L = Ex fun J : bonds L → Bool => Real.log (partition J) := by
    simp [Ex_fintype, meanLog]
  rw [im, emb.FE_image, card_image_of_injective _ emb.edge, this, FE, ← sub_eq_iff_eq_add,
    ← Ex_sub (.of_finset univ fun x y h => by rw [funext fun i => h i (mem_univ _)])]
  --> ⊢ (Ex fun ω => Real.log (partition ω) - Real.log (Z univ (cw ω))) = ↑L * ↑L * Real.log 2 + ↑(#univ) * Real.log (Real.cosh (3 / 4))
  refine (Ex_congr fun J => ?_).trans (Ex_const _)
  --> J : ↥(bonds L) → Bool  ⊢ Real.log (partition J) - Real.log (Z univ (cw J)) = …
  rw [partition_eq, Real.log_mul (by positivity) (Z_pos (soft_cw J) _).ne',
    Real.log_mul (by positivity) (by positivity)]
  --> ⊢ Real.log (2 ^ (L * L)) + Real.log (Real.cosh (3 / 4) ^ #(bonds L)) + Real.log (Z univ (cw J)) - Real.log (Z univ (cw J)) = …
  simp

theorem abs_excess_sub_le {f ε C : ℝ} (hε : 0 < ε)
    (h : ∀ P, |FE (into P) - f * #P| ≤ ε * #P + C * bd P) : |excess - f| ≤ 2 * ε := by
  have k0 := Real.log_nonneg (Real.one_le_cosh (3 / 4))
  --> k0 : 0 ≤ Real.log (Real.cosh (3 / 4))
  set D := C + lip + Real.log (Real.cosh (3 / 4))
  have ev : ∀ᶠ L : ℕ in .atTop, annealed + f - 2 * ε ≤ meanLog L / L ^ 2 ∧
      meanLog L / L ^ 2 ≤ annealed + f + 2 * ε := by
    filter_upwards [tendsto_natCast_atTop_atTop.eventually_gt_atTop (2 * |D| / ε)] with L hL
    --> L : ℕ;  hL : 2 * |D| / ε < ↑L
    have L0 : (0 : ℝ) < L := lt_of_le_of_lt (by positivity) hL
    have : D * bd (rect L L) ≤ ε * L ^ 2 := by
      grw [le_abs_self D, bd_rect]
      --> ⊢ |D| * ↑(L + L) ≤ ε * ↑L ^ 2
      rw [div_lt_iff₀ hε] at hL
      --> hL : 2 * |D| < ↑L * ε
      push_cast; /-> ⊢ |D| * (↑L + ↑L) ≤ ε * ↑L ^ 2 -/ nlinarith
    have a := abs_le.1 (h (rect L L))
    --> a : -(ε * ↑(#(rect L L)) + C * ↑(bd (rect L L))) ≤ FE (into (rect L L)) - f * ↑(#(rect L L)) ∧ FE (into (rect L L)) - f * ↑(#(rect L L)) ≤ ε * ↑(#(rect L L)) + C * ↑(bd (rect L L))
    have b := abs_le.1 (abs_FE_sub_le (within_subset (P := rect L L)))
    --> b : -(lip * (↑(#(into (rect L L))) - ↑(#(within (rect L L))))) ≤ FE (into (rect L L)) - FE (within (rect L L)) ∧ FE (into (rect L L)) - FE (within (rect L L)) ≤ lip * (↑(#(into (rect L L))) - ↑(#(within (rect L L))))
    have c := mul_nonneg k0 (bd (rect L L)).cast_nonneg
    --> c : 0 ≤ Real.log (Real.cosh (3 / 4)) * ↑(bd (rect L L))
    rw [le_div_iff₀ (by positivity), div_le_iff₀ (by positivity), meanLog_eq]
    --> ⊢ (annealed + f - 2 * ε) * ↑L ^ 2 ≤ ↑L * ↑L * Real.log 2 + ↑(#(within (rect L L))) * Real.log (Real.cosh (3 / 4)) + FE (within (rect L L)) ∧ ↑L * ↑L * Real.log 2 + ↑(#(within (rect L L))) * Real.log (Real.cosh (3 / 4)) + FE (within (rect L L)) ≤ (annealed + f + 2 * ε) * ↑L ^ 2
    simp only [card_within, card_into, card_rect, annealed, D, Nat.cast_mul, Nat.cast_ofNat] at a b this ⊢
    --> this : (C + lip + Real.log (Real.cosh (3 / 4))) * ↑(bd (rect L L)) ≤ ε * ↑L ^ 2
    --> a : -(ε * (↑L * ↑L) + C * ↑(bd (rect L L))) ≤ FE (into (rect L L)) - f * (↑L * ↑L) ∧ FE (into (rect L L)) - f * (↑L * ↑L) ≤ ε * (↑L * ↑L) + C * ↑(bd (rect L L))
    --> b : -(lip * (↑L * ↑L * 2 - (2 * (↑L * ↑L) - ↑(bd (rect L L))))) ≤ … ∧ … ≤ lip * (↑L * ↑L * 2 - (2 * (↑L * ↑L) - ↑(bd (rect L L))))
    --> ⊢ (Real.log 2 + 2 * Real.log (Real.cosh (3 / 4)) + f - 2 * ε) * ↑L ^ 2 ≤ ↑L * ↑L * Real.log 2 + (2 * (↑L * ↑L) - ↑(bd (rect L L))) * Real.log (Real.cosh (3 / 4)) + FE (within (rect L L)) ∧ ↑L * ↑L * Real.log 2 + (2 * (↑L * ↑L) - ↑(bd (rect L L))) * Real.log (Real.cosh (3 / 4)) + FE (within (rect L L)) ≤ (Real.log 2 + 2 * Real.log (Real.cosh (3 / 4)) + f + 2 * ε) * ↑L ^ 2
    constructor <;> linarith
  have ge := ev.mono fun _ => And.left
  --> ge : ∀ᶠ (x : ℕ) in Filter.atTop, annealed + f - 2 * ε ≤ meanLog x / ↑x ^ 2
  have le := ev.mono fun _ => And.right
  --> le : ∀ᶠ (x : ℕ) in Filter.atTop, meanLog x / ↑x ^ 2 ≤ annealed + f + 2 * ε
  have : value ≤ _ := Filter.limsup_le_of_le (Filter.isCoboundedUnder_le_of_eventually_le _ ge) le
  --> this : value ≤ annealed + f + 2 * ε
  have : _ ≤ value := Filter.le_limsup_of_frequently_le ge.frequently ⟨_, le⟩
  --> this : annealed + f - 2 * ε ≤ value
  rw [excess, abs_le]
  --> ⊢ -(2 * ε) ≤ value - annealed - f ∧ value - annealed - f ≤ 2 * ε
  constructor <;> linarith

/-! ### Main results -/

/-- The thermodynamic limit holds uniformly over all shapes. -/
theorem FE_approx {ε : ℝ} (hε : 0 < ε) :
    ∃ C : ℝ, ∀ P, |FE (into P) - excess * #P| ≤ ε * #P + C * bd P := by
  obtain ⟨n, hn, lt⟩ := ((Filter.eventually_gt_atTop 0).and
    ((tendsto_const_div_atTop_nhds_zero_nat (2 * lip)).eventually_lt_const (div_pos hε three_pos))).exists
  --> n : ℕ;  hn : 0 < n;  lt : 2 * lip / ↑n < ε / 3
  obtain ⟨f, C, h⟩ := FE_tile hn
  --> f C : ℝ;  h : ∀ (P : Finset Pt), |FE (into P) - f * ↑(#P)| ≤ 2 * lip / ↑n * ↑(#P) + C * ↑(bd P)
  replace h (P) : |FE (into P) - f * #P| ≤ ε / 3 * #P + C * bd P := by grw [h, lt]
  refine ⟨C, fun P => ?_⟩
  --> P : Finset Pt
  grw [abs_sub_le _ (f * #P), h, ← sub_mul, abs_mul, abs_sub_comm, abs_excess_sub_le (by positivity) h]
  --> ⊢ ε / 3 * ↑(#P) + C * ↑(bd P) + 2 * (ε / 3) * |↑(#P)| ≤ ε * ↑(#P) + C * ↑(bd P)
  simp; /-> ⊢ ε / 3 * ↑(#P) + C * ↑(bd P) + 2 * (ε / 3) * ↑(#P) ≤ ε * ↑(#P) + C * ↑(bd P) -/ linarith

variable {l c : ℝ}

/-- Any family of regions with a vanishing share of boundary will do, and errors of the order of
the boundary (or of any `m` above it) are free. -/
theorem excess_le_of_thin (C : ℝ)
    (h : ∀ n : ℕ, ∃ P m, bd P ≤ m ∧ n * m < #P ∧ l * FE (into P) ≤ c * #P + C * m) :
    l * excess ≤ c := by
  refine le_of_forall_pos_le_add fun δ hδ => ?_
  --> δ : ℝ;  hδ : 0 < δ  ⊢ l * excess ≤ c + δ
  obtain ⟨ε, hε, rfl⟩ : ∃ ε > 0, ε * (|l| + 1) = δ :=
    ⟨δ / (|l| + 1), by positivity, div_mul_cancel₀ _ (by positivity)⟩
  --> ⊢ l * excess ≤ c + ε * (|l| + 1)
  obtain ⟨D, hD⟩ := FE_approx hε
  --> D : ℝ;  hD : ∀ (P : Finset Pt), |FE (into P) - excess * ↑(#P)| ≤ ε * ↑(#P) + D * ↑(bd P)
  obtain ⟨n, hn⟩ := exists_nat_ge ((|l| * |D| + C) / ε)
  --> n : ℕ;  hn : (|l| * |D| + C) / ε ≤ ↑n
  obtain ⟨P, m, le, lt, h⟩ := h n
  --> P : Finset Pt;  m : ℕ;  le : bd P ≤ m;  lt : n * m < #P;  h : l * FE (into P) ≤ c * ↑(#P) + C * ↑m
  have lt : (n * m : ℝ) < #P := mod_cast lt
  have : -(l * (FE (into P) - excess * #P)) ≤ |l| * (ε * #P + |D| * m) := by
    grw [neg_le_abs, abs_mul, hD, ← le, ← le_abs_self D]
  have := mul_le_mul_of_nonneg_right ((div_le_iff₀ hε).1 hn) m.cast_nonneg
  --> this : (|l| * |D| + C) * ↑m ≤ ↑n * ε * ↑m
  refine le_of_mul_le_mul_right ?_ (lt_of_le_of_lt (by positivity) lt)
  --> ⊢ l * excess * ↑(#P) ≤ (c + ε * (|l| + 1)) * ↑(#P)
  linarith [mul_lt_mul_of_pos_right lt hε]

/-- Terms near the boundary need only be bounded. -/
theorem excess_le_of_bulk (W : Finset Pt) (C : ℝ) (h : ∀ n : ℕ, ∃ (P : Finset Pt) (m : ℕ) (u : Pt → ℝ),
    bd P ≤ m ∧ n * m < #P ∧ l * FE (into P) ≤ ∑ p ∈ P, u p + C * m ∧
    ∀ p ∈ P, u p ≤ C ∧ ((∀ v ∈ W, p + v ∈ P) → u p ≤ c)) : l * excess ≤ c := by
  obtain ⟨D, hD⟩ := exists_card_rim_le W
  --> D : ℕ;  hD : ∀ (P : Finset Pt), ↑(#(rim W P)) ≤ ↑D * ↑(bd P)
  refine excess_le_of_thin (|C - c| * D + C) fun n => ?_
  --> n : ℕ  ⊢ ∃ P m, bd P ≤ m ∧ n * m < #P ∧ l * FE (into P) ≤ c * ↑(#P) + (|C - c| * ↑D + C) * ↑m
  obtain ⟨P, m, u, le, lt, h, hu⟩ := h n
  --> P : Finset Pt;  m : ℕ;  u : Pt → ℝ;  le : bd P ≤ m;  lt : n * m < #P
  --> h : l * FE (into P) ≤ ∑ p ∈ P, u p + C * ↑m;  hu : ∀ p ∈ P, u p ≤ C ∧ ((∀ v ∈ W, p + v ∈ P) → u p ≤ c)
  have : ∑ p ∈ P, (u p - c) ≤ ∑ p ∈ rim W P, |C - c| := by
    rw [rim, sum_filter]
    --> ⊢ ∑ p ∈ P, (u p - c) ≤ ∑ a ∈ P, if ∃ v ∈ W, a + v ∉ P then |C - c| else 0
    refine sum_le_sum fun p hp => ?_
    --> p : Pt;  hp : p ∈ P  ⊢ u p - c ≤ if ∃ v ∈ W, p + v ∉ P then |C - c| else 0
    split_ifs with k
    --> k : ∃ v ∈ W, p + v ∉ P  ⊢ u p - c ≤ |C - c|
    · linarith [(hu p hp).1, le_abs_self (C - c)]
    --> k : ¬∃ v ∈ W, p + v ∉ P  ⊢ u p - c ≤ 0
    · exact sub_nonpos.2 ((hu p hp).2 (by simpa using k))
  simp at this
  --> this : ∑ x ∈ P, u x ≤ ↑(#(rim W P)) * |C - c| + ↑(#P) * c
  grw [hD, le] at this
  --> this : ∑ x ∈ P, u x ≤ ↑D * ↑m * |C - c| + ↑(#P) * c
  exact ⟨P, m, le, lt, by linarith⟩

/-- The half plane with a kink at the origin: rows for `κ = 0`, diagonals for `κ = 1`. -/
def Before (κ : ℕ) (v : Pt) : Prop := κ * v.1 + v.2 < 0 ∨ κ * v.1 + v.2 = 0 ∧ v.1 < 0

instance decBefore (κ : ℕ) : DecidablePred (Before κ) := by unfold Before; /-> ⊢ DecidablePred fun v => ↑κ * v.1 + v.2 < 0 ∨ ↑κ * v.1 + v.2 = 0 ∧ v.1 < 0 -/ infer_instance

/-- The kink formula, for pasts cut out of any thin family of regions. -/
theorem excess_le_of_past (κ : ℕ) (W : Finset Pt) (h : ∀ n : ℕ, ∃ P, n * bd P < #P ∧
    ∀ p ∈ P, (∀ v ∈ W, p + v ∈ P) → l * incr {v ∈ P.image (· + -p) | Before κ v} 0 ≤ c) :
    l * excess ≤ c := by
  refine excess_le_of_bulk W (|l| * |gain 1|) fun n => ?_
  --> n : ℕ
  --> ⊢ ∃ P m u, bd P ≤ m ∧ n * m < #P ∧ l * FE (into P) ≤ ∑ p ∈ P, u p + |l| * |gain 1| * ↑m ∧ ∀ p ∈ P, u p ≤ |l| * |gain 1| ∧ ((∀ v ∈ W, p + v ∈ P) → u p ≤ c)
  obtain ⟨P, lt, h⟩ := h n
  --> P : Finset Pt;  lt : n * bd P < #P
  --> h : ∀ p ∈ P, (∀ v ∈ W, p + v ∈ P) → l * incr ({v ∈ image (fun x => x + -p) P | Before κ v}) 0 ≤ c
  let key (p : Pt) : ℤ ×ₗ ℤ := toLex (κ * p.1 + p.2, p.1)
  refine ⟨P, _, fun p => l * incr {q ∈ P | key q < key p} p, le_rfl, lt, ?_,
    fun p hp => ⟨?_, fun k => le_of_eq_of_le ?_ (h p hp k)⟩⟩
  --> ⊢ l * FE (into P) ≤ ∑ p ∈ P, (fun p => l * incr ({q ∈ P | key q < key p}) p) p + |l| * |gain 1| * ↑(bd P)
  · rw [FE_eq_sum key (fun a b => by simp [key]; /-> a b : Pt  ⊢ ↑κ * a.1 + a.2 = ↑κ * b.1 + b.2 → a.1 = b.1 → a = b -/ grind)
      (fun p b => by cases b <;> simp [key, Prod.Lex.toLex_lt_toLex, mul_add]; omega), mul_sum]
    --> ⊢ ∑ i ∈ P, l * incr ({q ∈ P | key q < key i}) i ≤ …
    exact le_add_of_nonneg_right (by positivity)
  --> p : Pt;  hp : p ∈ P  ⊢ (fun p => l * incr ({q ∈ P | key q < key p}) p) p ≤ |l| * |gain 1|
  · have := incr_mem {q ∈ P | key q < key p} p
    --> this : incr ({q ∈ P | key q < key p}) p ∈ Set.Icc (gain 1) 0
    exact (le_abs_self _).trans (by grw [abs_mul, abs_le_abs_of_nonpos this.2 this.1])
  --> p : Pt;  hp : p ∈ P;  k : ∀ v ∈ W, p + v ∈ P
  --> ⊢ (fun p => l * incr ({q ∈ P | key q < key p}) p) p = l * incr ({v ∈ image (fun x => x + -p) P | Before κ v}) 0
  · beta_reduce
    --> ⊢ l * incr ({q ∈ P | key q < key p}) p = l * incr ({v ∈ image (fun x => x + -p) P | Before κ v}) 0
    rw [← incr_shift (-p), filter_image, add_neg_cancel]
    --> ⊢ l * incr (image (fun x => x + -p) ({q ∈ P | key q < key p})) 0 = l * incr (image (fun x => x + -p) ({a ∈ P | Before κ (a + -p)})) 0
    congr! 4
    --> a✝ : x✝ ∈ P  ⊢ key x✝ < key p ↔ Before κ (x✝ + -p)
    simp [key, Before, Prod.Lex.toLex_lt_toLex, mul_add]; /-> ⊢ ↑κ * x✝.1 + x✝.2 < ↑κ * p.1 + p.2 ∨ ↑κ * x✝.1 + x✝.2 = ↑κ * p.1 + p.2 ∧ x✝.1 < p.1 ↔ ↑κ * x✝.1 + -(↑κ * p.1) + (x✝.2 + -p.2) < 0 ∨ ↑κ * x✝.1 + -(↑κ * p.1) + (x✝.2 + -p.2) = 0 ∧ x✝.1 < p.1 -/ omega

/-- The kink formula, for pasts cut out of a square that contains the ball of radius `R`. -/
theorem excess_le_of_rect (κ R : ℕ) (h : ∀ a b : Pt, a ≤ (-(R : ℤ), -(R : ℤ)) → ((R : ℤ), (R : ℤ)) ≤ b →
    l * incr {v ∈ Icc a b | Before κ v} 0 ≤ c) : l * excess ≤ c := by
  refine excess_le_of_past κ {(-(R : ℤ), -(R : ℤ)), ((R : ℤ), (R : ℤ))} fun n =>
    ⟨rect (2 * n + 1) (2 * n + 1), by grw [bd_rect, card_rect]; nlinarith, fun p _ k => ?_⟩
  --> n : ℕ;  p : Pt;  x✝ : p ∈ rect (2 * n + 1) (2 * n + 1)
  --> k : ∀ v ∈ {(-↑R, -↑R), (↑R, ↑R)}, p + v ∈ rect (2 * n + 1) (2 * n + 1)
  --> ⊢ l * incr ({v ∈ image (fun x => x + -p) (rect (2 * n + 1) (2 * n + 1)) | Before κ v}) 0 ≤ c
  simp at k
  --> k : ((↑R ≤ p.1 ∧ p.1 ≤ 2 * ↑n + ↑R) ∧ ↑R ≤ p.2 ∧ p.2 ≤ 2 * ↑n + ↑R) ∧ (0 ≤ p.1 + ↑R ∧ p.1 + ↑R ≤ 2 * ↑n) ∧ 0 ≤ p.2 + ↑R ∧ p.2 + ↑R ≤ 2 * ↑n
  convert h (-p) (2 * n - p.1, 2 * n - p.2) (by simp [Prod.le_def]; omega) (by simp; /-> ⊢ ↑R ≤ 2 * ↑n - p.1 ∧ ↑R ≤ 2 * ↑n - p.2 -/ omega)
  --> ⊢ image (fun x => x + -p) (rect (2 * n + 1) (2 * n + 1)) = Icc (-p) (2 * ↑n - p.1, 2 * ↑n - p.2)
  ext v; simp [Prod.le_def]; /-> v : Pt  ⊢ (0 ≤ v.1 + p.1 ∧ v.1 + p.1 ≤ 2 * ↑n) ∧ 0 ≤ v.2 + p.2 ∧ v.2 + p.2 ≤ 2 * ↑n ↔ (-p.1 ≤ v.1 ∧ -p.2 ≤ v.2) ∧ v.1 ≤ 2 * ↑n - p.1 ∧ v.2 ≤ 2 * ↑n - p.2 -/ omega

/-- The kink formula, for bounds that hold whatever is outside the window `Q`. -/
theorem excess_le_of_window (κ : ℕ) (Q : Finset Pt)
    (hQ : ∀ q ∈ Q, Before κ q ∧ ∀ b, Before κ (q + dir b) → q + dir b ∈ Q)
    (h : ∀ P, IsWindow Q P → (∀ p ∈ P, Before κ p) → l * incr P 0 ≤ c) : l * excess ≤ c := by
  refine excess_le_of_past κ Q fun n =>
    ⟨rect (2 * n + 1) (2 * n + 1), by grw [bd_rect, card_rect]; nlinarith, fun p _ k =>
      h _ ⟨fun q hq => ?_, fun q hq b hb => ?_⟩ fun _ h => (mem_filter.1 h).2⟩
  --> n : ℕ;  p : Pt;  x✝ : p ∈ rect (2 * n + 1) (2 * n + 1)
  --> k : ∀ v ∈ Q, p + v ∈ rect (2 * n + 1) (2 * n + 1);  q : Pt;  hq : q ∈ Q
  --> ⊢ q ∈ {v ∈ image (fun x => x + -p) (rect (2 * n + 1) (2 * n + 1)) | Before κ v}
  · exact mem_filter.2 ⟨mem_image.2 ⟨_, k q hq, by simp⟩, (hQ q hq).1⟩
  --> n : ℕ;  p : Pt;  x✝ : p ∈ rect (2 * n + 1) (2 * n + 1)
  --> k : ∀ v ∈ Q, p + v ∈ rect (2 * n + 1) (2 * n + 1);  q : Pt
  --> hq : q ∈ {v ∈ image (fun x => x + -p) (rect (2 * n + 1) (2 * n + 1)) | Before κ v};  b : Bool
  --> hb : q - dir b ∈ Q  ⊢ q ∈ Q
  · simpa [(mem_filter.1 hq).2] using (hQ _ hb).2 b

end
end SG
end

section -- Base.Convex
/-! The convex order. Seen from a window with random signs, every outside lies between free and
fixed boundary spins. -/

namespace SG
open Function Problem Finset
set_option maxHeartbeats 100000
set_option autoImplicit false
noncomputable section

section general
variable {ι α E V : Type*} [Edge E V] {B C : Finset E} {w : E → ℝ} {S : Set V}
  {f g : (V → Bool) → ℝ}

/-- An expectation is a finite convex combination. -/
theorem gibbs_weights (hw : Soft w) (B : Finset E) {f : (V → Bool) → α} (hf : Loc f) :
    ∃ (s : Finset α) (p : α → ℝ), (∀ x ∈ s, 0 ≤ p x) ∧ ∑ x ∈ s, p x = 1 ∧ (∀ x ∈ s, ∃ σ, f σ = x) ∧
      ∀ φ : α → ℝ, gibbs B w (fun σ => φ (f σ)) = ∑ x ∈ s, p x * φ x := by
  classical
  have h (φ : α → ℝ) : gibbs B w (fun σ => φ (f σ)) =
      ∑ x ∈ hf.finite_range.toFinset, gibbs B w (fun σ => if f σ = x then 1 else 0) * φ x := by
    simp only [mul_comm _ (φ _), ← gibbs_const_mul]
    --> ⊢ (gibbs B w fun σ => φ (f σ)) = ∑ x ∈ ⋯.toFinset, gibbs B w fun σ => φ x * if f σ = x then 1 else 0
    rw [← gibbs_sum]; /-> ⊢ (gibbs B w fun σ => φ (f σ)) = gibbs B w fun σ => ∑ k ∈ ⋯.toFinset, φ k * if f σ = k then 1 else 0 -/ simp
  exact ⟨_, _, fun x _ => le_gibbs hw fun σ => by positivity,
    by simpa [gibbs_const hw] using (h fun _ => 1).symm, by simp, h⟩

/-- Jensen. -/
theorem gibbs_concave (hw : Soft w) (B : Finset E) {K : Set ℝ} {φ : ℝ → ℝ} (c : ConcaveOn ℝ K φ)
    (h : ∀ σ, f σ ∈ K) (hf : Loc f := by fun_prop) :
    gibbs B w f ∈ K ∧ gibbs B w (fun σ => φ (f σ)) ≤ φ (gibbs B w f) := by
  obtain ⟨s, p, p0, p1, r, e⟩ := gibbs_weights hw B hf
  --> s : Finset ℝ;  p : ℝ → ℝ;  p0 : ∀ x ∈ s, 0 ≤ p x;  p1 : ∑ x ∈ s, p x = 1;  r : ∀ x ∈ s, ∃ σ, f σ = x
  --> e : ∀ (φ : ℝ → ℝ), (gibbs B w fun σ => φ (f σ)) = ∑ x ∈ s, p x * φ x
  have m : ∀ x ∈ s, x ∈ K := fun x hx => (r x hx).elim fun σ e => e ▸ h σ
  rw [e φ, e fun x => x]
  --> ⊢ ∑ x ∈ s, p x * x ∈ K ∧ ∑ x ∈ s, p x * φ x ≤ φ (∑ x ∈ s, p x * x)
  exact ⟨c.1.sum_mem p0 p1 m, c.le_map_sum p0 p1 m⟩

theorem Ex_gibbs (F : (ι → Bool) → (V → Bool) → ℝ)
    (hF : Loc fun ω : ι ⊕ V → Bool => F (fun i => ω (.inl i)) fun k => ω (.inr k) := by fun_prop) :
    Ex (fun J => gibbs B w (F J)) = gibbs B w fun σ => Ex fun J => F J σ := by
  simp only [gibbs, Zf, Ex_div, ← Ex_const_mul]
  --> ⊢ (Ex fun ω => Ex fun σ => wt B w σ * F ω σ) / Z B w = (Ex fun σ => Ex fun ω => wt B w σ * F ω σ) / Z B w
  refine congrArg (· / _) (Ex_comm _ ?_)
  --> ⊢ Loc fun ω => (wt B w fun k => ω (Sum.inr k)) * F (fun i => ω (Sum.inl i)) fun k => ω (Sum.inr k)
  apply hF.bind fun x ω => wt B w (fun k => ω (.inr k)) * x

theorem Ex_gauge (F : (E → ℝ) → ℝ) (γ : V → Bool) :
    Ex (fun J => F fun e => cw J e * ss γ e) = Ex fun J => F (cw J) := by
  rw [← Ex_xor (fun J => F (cw J)) fun e => xor (γ (src e)) (γ (dst e))]
  --> ⊢ (Ex fun J => F fun e => cw J e * ss γ e) = Ex fun ω => F (cw fun i => ω i ^^ (γ (src i) ^^ γ (dst i)))
  congr! 4
  --> x✝¹ : E → Bool;  x✝ : E  ⊢ cw x✝¹ x✝ * ss γ x✝ = cw (fun i => x✝¹ i ^^ (γ (src i) ^^ γ (dst i))) x✝
  simp only [cw, ss, sign_xor]; /-> ⊢ th * sign (x✝¹ x✝) * (sign (γ (src x✝)) * sign (γ (dst x✝))) = th * -(sign (x✝¹ x✝) * -(sign (γ (src x✝)) * sign (γ (dst x✝)))) -/ ring

theorem Zw_gauge (γ : V → Bool) (f : (V → Bool) → ℝ) (σ : V → Bool) :
    Zw S B (fun e => w e * ss γ e) f σ =
      Zw S B w (fun τ => f fun v => xor (τ v) (γ v)) fun v => xor (σ v) (γ v) := by
  rw [Zw, avg, ← Ex_xor _ γ]
  --> ⊢ (Ex fun ω => wt B (fun e => w e * ss γ e) (mix S (fun i => ω i ^^ γ i) σ) * f (mix S (fun i => ω i ^^ γ i) σ)) = …
  refine Ex_congr fun τ => ?_
  --> τ : V → Bool
  --> ⊢ wt B (fun e => w e * ss γ e) (mix S (fun i => τ i ^^ γ i) σ) * f (mix S (fun i => τ i ^^ γ i) σ) = (fun τ => wt B w τ * (fun τ => f fun v => τ v ^^ γ v) τ) (mix S τ fun v => σ v ^^ γ v)
  have : mix S (fun v => xor (τ v) (γ v)) σ = fun v => xor (mix S τ (fun v => xor (σ v) (γ v)) v) (γ v) := by
    ext v; /-> v : V  ⊢ mix S (fun v => τ v ^^ γ v) σ v = (mix S τ (fun v => σ v ^^ γ v) v ^^ γ v) -/ by_cases h : v ∈ S <;> simp [h]
  rw [this]
  --> ⊢ ((wt B (fun e => w e * ss γ e) fun v => mix S τ (fun v => σ v ^^ γ v) v ^^ γ v) * f fun v => mix S τ (fun v => σ v ^^ γ v) v ^^ γ v) = …
  refine congrArg (· * _) (prod_congr rfl fun e _ => ?_)
  --> e : E;  x✝ : e ∈ B
  --> ⊢ 1 + (fun e => w e * ss γ e) e * ss (fun v => …) e = 1 + w e * ss (mix S τ fun v => σ v ^^ γ v) e
  rw [ss_gauge, mul_mul_mul_comm, ← abs_mul_abs_self]; /-> ⊢ 1 + … * (|ss γ e| * |ss γ e|) = 1 + w e * ss (mix S τ fun v => σ v ^^ γ v) e -/ simp

theorem Zw_univ (σ : V → Bool) : Zw .univ B w f σ = Zf B w f := avg_eq_Ex (dependsOn_univ _) σ

theorem Zw_const_mul (c : ℝ) (f : (V → Bool) → ℝ) (σ : V → Bool) :
    Zw S B w (fun τ => c * f τ) σ = c * Zw S B w f σ := Zw_mul (g := fun _ => c) (fun _ _ _ => rfl) f σ

theorem Zw_add (σ : V → Bool) (hf : Loc f := by fun_prop) (hg : Loc g := by fun_prop) :
    Zw S B w (fun τ => f τ + g τ) σ = Zw S B w f σ + Zw S B w g σ := by
  simp only [Zw, avg, mul_add]; /-> ⊢ (Ex fun τ => wt B w (mix S τ σ) * f (mix S τ σ) + wt B w (mix S τ σ) * g (mix S τ σ)) = (Ex fun τ => wt B w (mix S τ σ) * f (mix S τ σ)) + Ex fun τ => wt B w (mix S τ σ) * g (mix S τ σ) -/ exact Ex_add

theorem abs_fixed_le (hw : Soft w) {c : ℝ} (h : ∀ σ, |f σ| ≤ c) (σ : V → Bool)
    (hf : Loc f := by fun_prop) : |fixed S B w f σ| ≤ c := by
  rw [fixed, abs_div, abs_of_pos (Zw_pos hw ..), div_le_iff₀ (Zw_pos hw ..), ← Zw_const_mul]
  --> ⊢ |Zw S B w f σ| ≤ Zw S B w (fun τ => c * 1) σ
  refine (abs_Ex_le_Ex_abs _).trans (Ex_mono fun τ => ?_)
  --> τ : V → Bool
  --> ⊢ |(fun τ => wt B w τ * f τ) (mix S τ σ)| ≤ (fun τ => wt B w τ * (fun τ => c * 1) τ) (mix S τ σ)
  simp [abs_of_pos, wt_pos hw, h]

/-- The sandwich, for a concave function of the window's partition function. -/
theorem sandwich (hw : Soft w) (B C : Finset E) (S : Set V) {φ : ℝ → ℝ}
    (c : ConcaveOn ℝ (Set.Ioi 0) φ) :
    Ex (fun J => φ (gibbs B w fun σ => Zw S C (cw J) (fun _ => 1) σ)) ∈
      Set.Icc (Ex fun J => φ (Zw S C (cw J) (fun _ => 1) fun _ => false))
        (Ex fun J => φ (Z C (cw J))) := by
  have pos (J σ) : Zw S C (cw J) (fun _ => 1) σ ∈ Set.Ioi 0 := Zw_pos (soft_cw J) S C σ
  --> pos : ∀ (J : E → Bool) (σ : V → Bool), Zw S C (cw J) (fun x => 1) σ ∈ Set.Ioi 0
  constructor
  --> ⊢ … ≤ Ex fun J => φ (gibbs B w fun σ => Zw S C (cw J) (fun x => 1) σ)
  · refine le_trans ?_ (Ex_mono fun J => (gibbs_concave hw B c (pos J)).2)
    --> ⊢ … ≤ Ex fun J => gibbs B w fun σ => φ (Zw S C (cw J) (fun x => 1) σ)
    rw [Ex_gibbs _]
    --> ⊢ … ≤ gibbs B w fun σ => Ex fun J => φ (Zw S C (cw J) (fun x => 1) σ)
    refine le_gibbs hw fun σ => ?_
    --> σ : V → Bool
    --> ⊢ (Ex fun J => φ (Zw S C (cw J) (fun x => 1) fun x => false)) ≤ Ex fun J => φ (Zw S C (cw J) (fun x => 1) σ)
    rw [← Ex_gauge (fun w => φ (Zw S C w _ σ)) σ]
    --> ⊢ … ≤ Ex fun J => φ (Zw S C (fun e => cw J e * ss σ e) (fun x => 1) σ)
    simp [Zw_gauge]
  --> ⊢ (Ex fun J => φ (gibbs B w fun σ => Zw S C (cw J) (fun x => 1) σ)) ≤ Ex fun J => φ (Z C (cw J))
  · have e (γ) := Ex_gauge (fun u => φ (gibbs B w fun σ => Zw S C u (fun _ => 1) σ)) γ
    --> e : ∀ (γ : V → Bool), (Ex fun J => φ (gibbs B w fun σ => Zw S C (fun e => cw J e * ss γ e) (fun x => 1) σ)) = Ex fun J => φ (gibbs B w fun σ => Zw S C (cw J) (fun x => 1) σ)
    simp only [Zw_gauge] at e
    --> e : ∀ (γ : V → Bool), (Ex fun J => φ (gibbs B w fun σ => Zw S C (cw J) (fun x => 1) fun v => σ v ^^ γ v)) = …
    rw [← (Ex_congr e).trans (Ex_const _), Ex_comm _]
    --> ⊢ (Ex fun y => Ex fun x => φ (gibbs B w fun σ => Zw S C (cw y) (fun x => 1) fun v => σ v ^^ x v)) ≤ Ex fun J => φ (Z C (cw J))
    refine Ex_mono fun J => ?_
    --> J : E → Bool
    --> ⊢ (Ex fun x => φ (gibbs B w fun σ => Zw S C (cw J) (fun x => 1) fun v => σ v ^^ x v)) ≤ φ (Z C (cw J))
    have := (gibbs_concave hw ∅ c fun γ => (gibbs_concave hw B c fun σ =>
      pos J fun v => xor (σ v) (γ v)).1).2
    --> this : (gibbs ∅ w fun σ => φ (gibbs B w fun σ_1 => Zw S C (cw J) (fun x => 1) fun v => σ_1 v ^^ σ v)) ≤ φ (gibbs ∅ w fun γ => gibbs B w fun σ => Zw S C (cw J) (fun x => 1) fun v => σ v ^^ γ v)
    rw [gibbs, gibbs, Zf_empty, Zf_empty, Z_empty, div_one, div_one, Ex_gibbs _] at this
    --> this : (Ex …) ≤ φ (gibbs B w fun σ => Ex fun J_1 => Zw S C (cw J) (fun x => 1) fun v => σ v ^^ J_1 v)
    refine this.trans_eq (congrArg φ (.trans (congrArg _ (funext fun σ => ?_)) (gibbs_const hw _)))
    --> σ : V → Bool  ⊢ (Ex fun J_1 => Zw S C (cw J) (fun x => 1) fun v => σ v ^^ J_1 v) = Z C (cw J)
    simp only [Bool.xor_comm (σ _), Ex_xor]
    --> ⊢ Ex (Zw S C (cw J) fun x => 1) = Z C (cw J)
    exact Ex_avg S _

/-- The mean of `log Z` with the spins outside `S` fixed. -/
def FW (S : Set V) (B : Finset E) : ℝ :=
  Ex fun J => Real.log (Zw S B (cw J) (fun _ => 1) fun _ => false)

theorem FW_univ : FW .univ B = FE B := by simp only [FW, Zw_univ, FE, Z]

theorem FE_sandwich [DecidableEq E] (sub : C ⊆ B) (h : Avoids (B \ C) S) :
    FE B - FE (B \ C) ∈ Set.Icc (FW S C) (FE C) := by
  have : FE B - FE (B \ C) = Ex fun K => Ex fun J =>
      Real.log (gibbs (B \ C) (cw K) fun σ => Zw S C (cw J) (fun _ => 1) σ) := by
    rw [FE, FE, ← Ex_sub, ← Ex_avg (C : Set E) _]
    --> ⊢ Ex (avg ↑C fun ω => Real.log (Z B (cw ω)) - Real.log (Z (B \ C) (cw ω))) = …
    refine Ex_congr fun K => Ex_congr fun J => ?_
    --> K J : E → Bool  ⊢ (fun ω => …) (mix (↑C) J K) = …
    beta_reduce
    --> ⊢ Real.log (Z B (cw (mix (↑C) J K))) - Real.log (Z (B \ C) (cw (mix (↑C) J K))) = …
    rw [← Real.log_div (Z_pos (soft_cw _) _).ne' (Z_pos (soft_cw _) _).ne', Z, Zf_window sub h _,
      ← gibbs, gibbs_congr (w' := cw K), Zw_congr (w' := cw J)] <;> simp +contextual [cw]
  --> this : FE B - FE (B \ C) = Ex fun K => Ex fun J => Real.log (gibbs (B \ C) (cw K) fun σ => Zw S C (cw J) (fun x => 1) σ)
  have s (K) := sandwich (soft_cw K) (B \ C) C S strictConcaveOn_log_Ioi.concaveOn
  --> s : ∀ (K : E → Bool), (Ex fun J => Real.log (gibbs (B \ C) (cw K) fun σ => Zw S C (cw J) (fun x => 1) σ)) ∈ Set.Icc (Ex fun J => Real.log (Zw S C (cw J) (fun x => 1) fun x => false)) (Ex fun J => Real.log (Z C (cw J)))
  exact this ▸ ⟨le_Ex fun K => (s K).1, Ex_le fun K => (s K).2⟩

end general

variable {P : Finset Pt} {p : Pt} {S : Set Pt} {w : Bond → ℝ}

/-- `kink`, with the spins outside `S` fixed. -/
def kinkW (S : Set Pt) (P : Finset Pt) (w : Bond → ℝ) (p : Pt) : ℝ :=
  fixed S (into P) w (fun σ => sign (σ (p - (1, 0))) * sign (σ (p - (0, 1)))) fun _ => false

theorem Zw_one_site (hw : Soft w) (h : Fresh P p) (hp : p ∈ S) :
    Zw S (into (insert p P)) w (fun _ => 1) (fun _ => false) =
      Zw S (into P) w (fun _ => 1) (fun _ => false) *
        (1 + w (p, false) * w (p, true) * kinkW S P w p) := by
  rw [Zw_site_of_mem h hp _, mul_add, mul_left_comm, kinkW, fixed,
    mul_div_cancel₀ _ (Zw_pos hw ..).ne', mul_one, ← Zw_const_mul, ← Zw_add _]
  --> ⊢ (Zw S (into P) w (siteOp w p fun x => 1) fun x => false) = Zw S (into P) w (fun τ => 1 + w (p, false) * w (p, true) * (sign (τ (p - (1, 0))) * sign (τ (p - (0, 1))))) fun x => false
  congr! 2
  --> x✝ : Pt → Bool
  --> ⊢ siteOp w p (fun x => 1) x✝ = 1 + w (p, false) * w (p, true) * (sign (x✝ (p - (1, 0))) * sign (x✝ (p - (0, 1))))
  simp [siteOp]; ring

theorem kinkW_congr {w' : Bond → ℝ} (h : ∀ e ∈ into P, w e = w' e) :
    kinkW S P w p = kinkW S P w' p := by simp only [kinkW, fixed, Zw_congr h]

theorem FW_site (h : Fresh P p) (hp : p ∈ S) :
    FW S (into (insert p P)) = FW S (into P) + Ex fun J => gain (kinkW S P (cw J) p) :=
  Ex_log_site h.1 (Zw S (into P) · _ _) (Zw S _ · _ _) (kinkW S P · p)
    (fun _ _ e => congrFun₂ (Zw_congr e) _ _) (fun _ _ e => kinkW_congr e) (fun _ hw => Zw_pos hw ..)
    fun _ hw => Zw_one_site hw h hp

/-- If gluing on an `m` by `n` block always changes `FE` by at most `c`, so it does on average. -/
theorem excess_le_of_block {m n : ℕ} (hm : 0 < m) (hn : 0 < n) {l c : ℝ}
    (h : ∀ P, IsWindow (rect m n) P → l * (FE (into P) - FE (into (P \ rect m n))) ≤ c) :
    l * excess ≤ c / (m * n) := by
  let q (p : Pt) : Pt := (p.1 / m, p.2 / n)
  let o (k : Pt) : Pt := (k.1 * m, k.2 * n)
  have m0 := Int.natCast_pos.2 hm
  --> m0 : 0 < ↑m
  have n0 := Int.natCast_pos.2 hn
  --> n0 : 0 < ↑n
  have hq (p k : Pt) : q (p + o k) = k ↔ p ∈ rect m n := by
    simp [q, o, Prod.ext_iff, Int.ediv_eq_iff_of_pos m0, Int.ediv_eq_iff_of_pos n0]; /-> ⊢ (0 ≤ p.1 ∧ p.1 + k.1 * ↑m < k.1 * ↑m + ↑m) ∧ 0 ≤ p.2 ∧ p.2 + k.2 * ↑n < k.2 * ↑n + ↑n ↔ (0 ≤ p.1 ∧ p.1 < ↑m) ∧ 0 ≤ p.2 ∧ p.2 < ↑n -/ omega
  let U (s : Finset Pt) := s.biUnion fun k => (rect m n).image (· + o k)
  have hU (s : Finset Pt) (p) : p ∈ U s ↔ q p ∈ s := by
    have (k : Pt) : p + -o k ∈ rect m n ↔ q p = k := by rw [← hq _ k, neg_add_cancel_right]
    simp [U, this, -mem_rect, -Prod.exists]
  clear_value U
  have le (s) : l * FE (into (U s)) ≤ c * #s := by
    induction s using induction_on_max_value fun k : Pt => k.1 + k.2 with
    --> ⊢ l * FE (into (U ∅)) ≤ c * ↑(#∅)
    | empty => simp [show U ∅ = ∅ by ext; /-> a✝ : Pt  ⊢ a✝ ∈ U ∅ ↔ a✝ ∈ ∅ -/ simp [hU]]
    | insert k s hk top ih =>
      --> k : Pt;  hk : k ∉ s;  top : ∀ x ∈ s, x.1 + x.2 ≤ k.1 + k.2;  ih : l * FE (into (U s)) ≤ c * ↑(#s)
      --> ⊢ l * FE (into (U (insert k s))) ≤ c * ↑(#(insert k s))
      have := h ((U (insert k s)).image (· + -o k)) ⟨fun p hp => by simp [hU, (hq p k).2 hp],
        fun p hp b e => by
          --> p : Pt;  hp : p ∈ image (fun x => x + -o k) (U (insert k s));  b : Bool;  e : p - dir b ∈ rect m n
          --> ⊢ p ∈ rect m n
          rw [← hq _ k] at e ⊢
          --> e : q (p - dir b + o k) = k  ⊢ q (p + o k) = k
          have : k ≤ q (p + o k) := e.ge.trans (by constructor <;> refine Int.ediv_le_ediv ‹_› ?_ <;>
            cases b <;> simp)
          simp [hU] at hp
          --> hp : q (p + o k) = k ∨ q (p + o k) ∈ s
          exact hp.elim id fun hp => by have := top _ hp; rw [Prod.le_def] at *; /-> this✝ : k.1 ≤ (q (p + o k)).1 ∧ k.2 ≤ (q (p + o k)).2;  hp : q (p + o k) ∈ s;  this : (q (p + o k)).1 + (q (p + o k)).2 ≤ k.1 + k.2 -/ ext <;> omega⟩
      --> this : l * (FE (into (image (fun x => x + -o k) (U (insert k s)))) - FE (into (image (fun x => x + -o k) (U (insert k s)) \ rect m n))) ≤ c
      rw [show (U (insert k s)).image (· + -o k) \ rect m n = (U s).image (· + -o k) by
        ext p; rw [mem_sdiff, ← hq _ k]; /-> p : Pt  ⊢ p ∈ image (fun x => x + -o k) (U (insert k s)) ∧ ¬q (p + o k) = k ↔ p ∈ image (fun x => x + -o k) (U s) -/ by_cases e : q (p + o k) = k <;> simp [hU, e, hk],
        FE_shift, FE_shift] at this
      --> this : l * (FE (into (U (insert k s))) - FE (into (U s))) ≤ c
      rw [card_insert_of_notMem hk]
      --> ⊢ l * FE (into (U (insert k s))) ≤ c * ↑(#s + 1)
      push_cast; /-> ⊢ l * FE (into (U (insert k s))) ≤ c * (↑(#s) + 1) -/ linarith
  refine excess_le_of_thin 0 fun k => ?_
  --> k : ℕ  ⊢ ∃ P m_1, bd P ≤ m_1 ∧ k * m_1 < #P ∧ l * FE (into P) ≤ c / (↑m * ↑n) * ↑(#P) + 0 * ↑m_1
  obtain ⟨N, hN⟩ := exists_gt (k * (m + n))
  --> N : ℕ;  hN : k * (m + n) < N
  refine ⟨rect (N * m) (N * n), _, bd_rect _ _, ?_, ?_⟩
  --> ⊢ k * (N * n + N * m) < #(rect (N * m) (N * n))
  · rw [card_rect, mul_mul_mul_comm]; grw [← Nat.le_mul_of_pos_right (N * N) (mul_pos hm hn)]; /-> ⊢ k * (N * n + N * m) < N * N -/ nlinarith
  --> ⊢ l * FE (into (rect (N * m) (N * n))) ≤ c / (↑m * ↑n) * ↑(#(rect (N * m) (N * n))) + 0 * ↑(N * n + N * m)
  · convert le (rect N N) using 1
    --> ⊢ l * FE (into (rect (N * m) (N * n))) = l * FE (into (U (rect N N)))
    · congr 3; ext p
      --> p : Pt  ⊢ p ∈ rect (N * m) (N * n) ↔ p ∈ U (rect N N)
      simp [hU, q, Int.ediv_lt_iff_lt_mul, Int.le_ediv_iff_mul_le, hm, hn]
    --> ⊢ c / (↑m * ↑n) * ↑(#(rect (N * m) (N * n))) + 0 * ↑(N * n + N * m) = c * ↑(#(rect N N))
    · simp; /-> ⊢ c / (↑m * ↑n) * (↑N * ↑m * (↑N * ↑n)) = c * (↑N * ↑N) -/ field_simp

/-- Blocks with fixed and free boundary spins bracket the limit, with a gap of about
`0.035 (1 / m + 1 / n)`. -/
theorem excess_mem_block {m n : ℕ} (hm : 0 < m) (hn : 0 < n) :
    excess ∈ Set.Icc (FW (rect m n : Set Pt) (into (rect m n)) / (m * n))
      (FE (into (rect m n)) / (m * n)) := by
  have s (P) (h : IsWindow (rect m n) P) := FE_sandwich (into_mono h.1) h.avoids
  --> s : ∀ (P : Finset Pt), IsWindow (rect m n) P → FE (into P) - FE (into P \ into (rect m n)) ∈ Set.Icc (FW (↑(rect m n)) (into (rect m n))) (FE (into (rect m n)))
  simp only [← into_sdiff] at s
  --> s : ∀ (P : Finset Pt), IsWindow (rect m n) P → FE (into P) - FE (into (P \ rect m n)) ∈ …
  constructor
  --> ⊢ FW (↑(rect m n)) (into (rect m n)) / (↑m * ↑n) ≤ excess
  · simpa [neg_div] using excess_le_of_block (l := -1) hm hn fun P h =>
      (neg_one_mul _).trans_le (neg_le_neg (s P h).1)
  --> ⊢ excess ≤ FE (into (rect m n)) / (↑m * ↑n)
  · simpa using excess_le_of_block hm hn fun P h => (one_mul _).trans_le (s P h).2

end
end SG
end

section -- Base.EValue
/-! A calculus for Monte Carlo programs that never asks for measurability.
`Ev X V`: the (outer) mean of `X` is at most `V`. `Est s S V`: the mean of `exp ((S - V) / s)` is at
most 1, so that `S` exceeds `V + 20.7233 s` with probability below 10⁻⁹ (`Est.final`). -/

namespace SG
open MeasureTheory ProbabilityTheory Function Chance
set_option maxHeartbeats 100000
set_option autoImplicit false
noncomputable section

variable {ι κ : Type*}

/-! ### Random words as fair bits -/

/-- The binary digits of the words `randint d j (2 ^ k)`, one word after another. -/
def bits (k : ℕ) (d : Draw) (i : ℕ) : Bool := (randint d (i / k) (2 ^ k)).testBit (i % k)

theorem randint_eq_enc (k : ℕ) (d : Draw) (j : ℕ) :
    randint d j (2 ^ k) = enc k fun i => bits k d (k * j + i) := by
  rw [← Nat.mod_eq_of_lt (randint_lt d j (Nat.two_pow_pos k)), ← enc_testBit]
  --> ⊢ enc k (randint d j (2 ^ k)).testBit = enc k fun i => bits k d (k * j + i)
  refine enc_congr fun i hi => ?_
  --> i : ℕ;  hi : i < k  ⊢ (randint d j (2 ^ k)).testBit i = bits k d (k * j + i)
  simp [bits, Nat.mul_add_div (i.zero_le.trans_lt hi), Nat.div_eq_of_lt hi, Nat.mod_eq_of_lt hi]

theorem law_bits (k : ℕ) [NeZero k] : MeasurePreserving (bits k) law (coin ℕ) := by
  let B (n : ℕ) (i : Fin k) := n.testBit i
  have mB : Measurable B := measurable_from_nat
  have m (j) : Measurable fun d => B (randint d j (2 ^ k)) := mB.comp (measurable_randint _ _)
  have ind : iIndepFun (fun j d => B (randint d j (2 ^ k))) law :=
    indep_uniform.comp (fun _ u => B (⌊(2 ^ k : ℕ) * u⌋₊ % 2 ^ k)) fun _ =>
      (measurable_from_nat (f := … (left out)
  have one (j) : law.map (fun d => B (randint d j (2 ^ k))) = coin (Fin k) := by
    refine Measure.ext_of_measureReal_singleton fun x => ?_
    --> x : Fin k → Bool
    --> ⊢ (Measure.map (fun d => B (randint d j (2 ^ k))) law).real {x} = (coin (Fin k)).real {x}
    have : (fun d => B (randint d j (2 ^ k))) ⁻¹' {x} = {d | randint d j (2 ^ k) = Nat.ofBits x} := by
      refine Set.ext fun d => ⟨fun (h : _ = x) => ?_, fun (h : _ = _) => ?_⟩
      --> d : Draw;  h : (fun d => B (randint d j (2 ^ k))) d = x
      --> ⊢ d ∈ {d | randint d j (2 ^ k) = Nat.ofBits x}
      · simp [← h, B, Nat.ofBits_testBit, Nat.mod_eq_of_lt (randint_lt d j (Nat.two_pow_pos k))]
      --> d : Draw;  h : randint d j (2 ^ k) = Nat.ofBits x  ⊢ d ∈ (fun d => B (randint d j (2 ^ k))) ⁻¹' {x}
      · simp [h, B]
    rw [map_measureReal_apply (m j) .of_discrete, this, law_randint j (Nat.ofBits_lt_two_pow x)]
    --> ⊢ 1 / ↑(2 ^ k) = (coin (Fin k)).real {x}
    simp [Measure.real, coin]
  have h : MeasurePreserving (fun d j => B (randint d j (2 ^ k))) law
      (Measure.infinitePi fun _ => coin (Fin k)) :=
    ⟨measurable_pi_iff.2 m, by simp only [ind.map_fun_eq_infinitePi_map m, one]⟩
  --> h : MeasurePreserving (fun d j => B (randint d j (2 ^ k))) law (Measure.infinitePi fun x => coin (Fin k))
  exact (coin_comp (Nat.divModEquiv k).injective).comp (MeasurePreserving.comp
    ⟨MeasurableEquiv.measurable _, Measure.infinitePi_map_curry_symm fun _ _ => fair⟩ h)

/-! ### Means -/

/-- The outer mean of `f` is at most `a`. -/
def Ev (f : Draw → ℝ) (a : ℝ) : Prop :=
  ∃ g : Draw → ℝ, Measurable g ∧ Integrable g law ∧ (∀ d, f d ≤ g d) ∧ ∫ d, g d ∂law ≤ a

variable {f f' : Draw → ℝ} {a a' : ℝ}

theorem Ev.mono (h : Ev f a) (hf : ∀ d, f' d ≤ f d) (ha : a ≤ a') : Ev f' a' :=
  let ⟨g, m, i, l, e⟩ := h; ⟨g, m, i, fun d => (hf d).trans (l d), e.trans ha⟩

theorem Ev.const (a : ℝ) : Ev (fun _ => a) a := ⟨fun _ => a, by simp⟩

theorem Ev.le (h : Ev f a) {c : ℝ} (hf : ∀ d, c ≤ f d) : c ≤ a := by
  obtain ⟨g, m, i, l, e⟩ := h
  --> g : Draw → ℝ;  m : Measurable g;  i : Integrable g law;  l : ∀ (d : Draw), f d ≤ g d
  --> e : ∫ (d : Draw), g d ∂law ≤ a
  simpa using (integral_mono (integrable_const c) i fun d => (hf d).trans (l d)).trans e

theorem Ev.add (h : Ev f a) (h' : Ev f' a') : Ev (fun d => f d + f' d) (a + a') :=
  let ⟨_, m, i, l, e⟩ := h; let ⟨_, m', i', l', e'⟩ := h'
  ⟨_, m.add m', i.add i', fun d => add_le_add (l d) (l' d),
    (integral_add i i').trans_le (add_le_add e e')⟩

theorem Ev.const_mul (h : Ev f a) {c : ℝ} (hc : 0 ≤ c) : Ev (fun d => c * f d) (c * a) :=
  let ⟨_, m, i, l, e⟩ := h
  ⟨_, m.const_mul c, i.const_mul c, fun d => mul_le_mul_of_nonneg_left (l d) hc,
    (integral_const_mul ..).trans_le (mul_le_mul_of_nonneg_left e hc)⟩

theorem Ev.sum {s : Finset ι} {f : ι → Draw → ℝ} {a : ι → ℝ} (h : ∀ i ∈ s, Ev (f i) (a i)) :
    Ev (fun d => ∑ i ∈ s, f i d) (∑ i ∈ s, a i) := by
  induction s using Finset.cons_induction with
  --> h : ∀ i ∈ ∅, Ev (f i) (a i)  ⊢ Ev (fun d => ∑ i ∈ ∅, f i d) (∑ i ∈ ∅, a i)
  | empty => exact .const 0
  --> i : ι;  hi : i ∉ s;  ih : (∀ i ∈ s, Ev (f i) (a i)) → Ev (fun d => ∑ i ∈ s, f i d) (∑ i ∈ s, a i)
  --> h : ∀ i_1 ∈ Finset.cons i s hi, Ev (f i_1) (a i_1)
  --> ⊢ Ev (fun d => ∑ i ∈ Finset.cons i s hi, f i d) (∑ i ∈ Finset.cons i s hi, a i)
  | cons i s hi ih => simpa using (h i (by simp)).add (ih fun j hj => h j (by simp [hj]))

theorem integral_mp {α β : Type*} [MeasurableSpace α] [MeasurableSpace β] {μ ν} {T : α → β}
    (h : MeasurePreserving T μ ν) {g : β → ℝ} (m : Measurable g) :
    ∫ x, g (T x) ∂μ = ∫ y, g y ∂ν := by
  rw [← h.map_eq, integral_map h.measurable.aemeasurable m.aestronglyMeasurable]

theorem Ev.ofPart (h : Ev f a) (j : ℕ) : Ev (fun d => f (part d j)) a :=
  let ⟨_, m, i, l, e⟩ := h
  ⟨_, m.comp (measurable_part j), (law_part j).integrable_comp_of_integrable i, fun _ => l _,
    (integral_mp (law_part j) m).trans_le e⟩

/-- Different parts are independent. -/
theorem Ev.prod {s : Finset ℕ} {f : ℕ → Draw → ℝ} {a : ℕ → ℝ} (h : ∀ i ∈ s, Ev (f i) (a i))
    (pos : ∀ i ∈ s, ∀ d, 0 ≤ f i d) : Ev (fun d => ∏ i ∈ s, f i (part d i)) (∏ i ∈ s, a i) := by
  choose g m i l e using fun j : s => h j j.2
  --> g : ↥s → Draw → ℝ;  m : ∀ (j : ↥s), Measurable (g j);  i : ∀ (j : ↥s), Integrable (g j) law
  --> l : ∀ (j : ↥s) (d : Draw), f (↑j) d ≤ g j d;  e : ∀ (j : ↥s), ∫ (d : Draw), g j d ∂law ≤ a ↑j
  let G (j : s) (d) := g j (part d j)
  have mG (j) : Measurable (G j) := (m j).comp (measurable_part _)
  have ind : iIndepFun G law := (indep_part.precomp Subtype.val_injective).comp g m
  have int (t : Finset s) : Integrable (∏ j ∈ t, G j) law := by
    induction t using Finset.cons_induction with
    --> ⊢ Integrable (∏ j ∈ ∅, G j) law
    | empty => exact integrable_const _
    | cons j t hj ih =>
      --> j : ↥s;  hj : j ∉ t;  ih : Integrable (∏ j ∈ t, G j) law
      --> ⊢ Integrable (∏ j ∈ Finset.cons j t hj, G j) law
      rw [Finset.prod_cons]
      --> ⊢ Integrable (G j * ∏ x ∈ t, G x) law
      exact (ind.indepFun_finsetProd_of_notMem mG hj).symm.integrable_mul
        ((law_part _).integrable_comp_of_integrable (i j)) ih
  simp only [← Finset.prod_coe_sort s]
  --> ⊢ Ev (fun d => ∏ i, f (↑i) (part d ↑i)) (∏ i, a ↑i)
  refine ⟨fun d => ∏ j, G j d, by fun_prop, by simpa only [Finset.prod_fn] using int .univ,
    fun d => Finset.prod_le_prod (fun j _ => pos j j.2 _) fun j _ => l j _, ?_⟩
  --> ⊢ ∫ (d : Draw), (fun d => ∏ j, G j d) d ∂law ≤ ∏ i, a ↑i
  rw [ind.integral_fun_prod_eq_prod_integral fun j => (mG j).aestronglyMeasurable]
  --> ⊢ ∏ i, ∫ (x : Draw), G i x ∂law ≤ ∏ i, a ↑i
  exact Finset.prod_le_prod (fun j _ => integral_nonneg fun d => (pos j j.2 _).trans (l j _))
    fun j _ => (integral_mp (law_part j) (m j)).trans_le (e j)

theorem law_mix {g : Draw → ℝ} (m : Measurable g) (i : Integrable g law) (T : Set (List ℕ × ℕ)) :
    Integrable (fun p : Draw × Draw => g (mix T p.2 p.1)) (law.prod law) ∧
      ∫ x, ∫ y, g (mix T y x) ∂law ∂law = ∫ d, g d ∂law :=
  have mp : MeasurePreserving _ (law.prod law) law := infinitePi_mix volume T
  have j := mp.integrable_comp_of_integrable i
  ⟨j, (integral_prod _ j).symm.trans (integral_mp mp m)⟩

theorem Ev.exists_dependsOn (h : Ev f a) {T} (dep : DependsOn f T) : ∃ g : Draw → ℝ,
    Measurable g ∧ Integrable g law ∧ DependsOn g T ∧ (∀ d, f d ≤ g d) ∧ ∫ d, g d ∂law ≤ a := by
  obtain ⟨g, m, i, l, e⟩ := h
  --> g : Draw → ℝ;  m : Measurable g;  i : Integrable g law;  l : ∀ (d : Draw), f d ≤ g d
  --> e : ∫ (d : Draw), g d ∂law ≤ a
  obtain ⟨j, fub⟩ := law_mix m i T
  --> j : Integrable (fun p => g (mix T p.2 p.1)) (law.prod law)
  --> fub : ∫ (x : Draw), ∫ (y : Draw), g (mix T y x) ∂law ∂law = ∫ (d : Draw), g d ∂law
  obtain ⟨x, hx, le⟩ := exists_notMem_null_le_integral j.integral_prod_left (ae_iff.1 j.prod_right_ae)
  --> x : Draw;  hx : x ∉ {a | ¬Integrable (fun y => g (mix T (a, y).2 (a, y).1)) law}
  --> le : ∫ (y : Draw), g (mix T (x, y).2 (x, y).1) ∂law ≤ ∫ (a : Draw), ∫ (y : Draw), g (mix T (a, y).2 (a, y).1) ∂law ∂law
  refine ⟨fun y => g (mix T y x), m.comp ((infinitePi_mix volume T).measurable.comp
    measurable_prodMk_left), not_not.1 hx, fun y z k => congrArg g (funext fun c => ?_),
    fun d => (dep fun _ => mix_of_mem).ge.trans (l _), le.trans (fub.trans_le e)⟩
  --> y z : (i : List ℕ × ℕ) → (fun i => ↑unitInterval) i;  k : ∀ i ∈ T, y i = z i;  c : List ℕ × ℕ
  --> ⊢ mix T y x c = mix T z x c
  by_cases h : c ∈ T <;> simp [h, k c]

/-- First draw `R`, which has finitely many values, then run `F R` on other random numbers. -/
theorem Ev.bind (R : SimpleFunc Draw κ) (T : Set (List ℕ × ℕ)) (hR : DependsOn R Tᶜ)
    (F : κ → Draw → ℝ) (v : κ → ℝ) (dep : ∀ d, DependsOn (F (R d)) T)
    (h : ∀ d, Ev (F (R d)) (v (R d))) (hv : Ev (fun d => v (R d)) a) :
    Ev (fun d => F (R d) d) a := by
  classical
  choose! g m i dg l e using fun k (hk : k ∈ R.range) => Ev.exists_dependsOn (f := F k) (a := v k)
    (by obtain ⟨d, rfl⟩ := R.mem_range.1 hk; exact h d) (T := T)
    (by obtain ⟨d, rfl⟩ := R.mem_range.1 hk; /-> d : Draw;  hk : R d ∈ R.range  ⊢ DependsOn (F (R d)) T -/ exact dep d)
  --> g : κ → Draw → ℝ;  m : ∀ k ∈ R.range, Measurable (g k);  i : ∀ k ∈ R.range, Integrable (g k) law
  --> dg : ∀ k ∈ R.range, DependsOn (g k) T;  l : ∀ k ∈ R.range, ∀ (d : Draw), F k d ≤ g k d
  --> e : ∀ k ∈ R.range, ∫ (d : Draw), g k d ∂law ≤ v k
  have r := R.mem_range_self
  --> r : ∀ (x : Draw), R x ∈ R.range
  have eq : (fun d => g (R d) d) = fun d => ∑ k ∈ R.range, (R ⁻¹' {k}).indicator (g k) d := by
    simp [Set.indicator]
  have mG : Measurable fun d => g (R d) d :=
    eq ▸ Finset.measurable_sum _ fun k hk => (m k hk).indicator (R.measurableSet_fiber k)
  have iG : Integrable (fun d => g (R d) d) law :=
    eq ▸ integrable_finsetSum _ fun k hk => (i k hk).indicator (R.measurableSet_fiber k)
  obtain ⟨j, fub⟩ := law_mix mG iG T
  --> j : Integrable (fun p => g (R (mix T p.2 p.1)) (mix T p.2 p.1)) (law.prod law)
  --> fub : ∫ (x : Draw), ∫ (y : Draw), g (R (mix T y x)) (mix T y x) ∂law ∂law = ∫ (d : Draw), g (R d) d ∂law
  obtain ⟨u, -, iu, lu, eu⟩ := hv
  --> u : Draw → ℝ;  iu : Integrable u law;  lu : ∀ (d : Draw), (fun d => v (R d)) d ≤ u d
  --> eu : ∫ (d : Draw), u d ∂law ≤ a
  refine ⟨_, mG, iG, fun d => l _ (r d) d,
    fub.ge.trans ((integral_mono j.integral_prod_left iu fun x => ?_).trans eu)⟩
  --> x : Draw  ⊢ ∫ (y : Draw), g (R (mix T (x, y).2 (x, y).1)) (mix T (x, y).2 (x, y).1) ∂law ≤ u x
  refine le_trans (integral_congr_ae (.of_forall fun y => ?_)).le ((e _ (r x)).trans (lu x))
  --> y : Draw  ⊢ g (R (mix T (x, y).2 (x, y).1)) (mix T (x, y).2 (x, y).1) = g (R x) y
  simp only [hR (x := mix T y x) fun _ => mix_of_notMem]
  --> ⊢ g (R x) (mix T y x) = g (R x) y
  exact dg _ (r x) fun _ => mix_of_mem

/-- A function of the bits of the draw's own words. -/
theorem Ev.ofBits (k : ℕ) [NeZero k] (F : (ℕ → Bool) → ℝ) (hF : Loc F := by fun_prop) :
    Ev (fun d => F (bits k d)) (Ex F) :=
  ⟨_, hF.measurable.comp (law_bits k).measurable,
    (law_bits k).integrable_comp_of_integrable hF.integrable, fun _ => le_rfl,
    (Ex_map (law_bits k) hF).le⟩

theorem Ev.ofRandint (j : ℕ) {n : ℕ} (hn : 0 < n) (F : ℕ → ℝ) :
    Ev (fun d => F (randint d j n)) ((∑ k ∈ Finset.range n, F k) / n) := by
  refine (Ev.sum (s := .range n) (f := fun k => {d | randint d j n = k}.indicator fun _ => F k)
    fun k hk => ?_).mono (fun d => by simp [Set.indicator, randint_lt d j hn]) (Finset.sum_div ..).ge
  --> k : ℕ;  hk : k ∈ Finset.range n  ⊢ Ev ({d | randint d j n = k}.indicator fun x => F k) (F k / ↑n)
  have m : MeasurableSet {d | randint d j n = k} := measurable_randint j n (measurableSet_singleton k)
  refine ⟨_, measurable_const.indicator m, (integrable_const _).indicator m, fun _ => le_rfl, ?_⟩
  --> ⊢ ∫ (d : Draw), {d | randint d j n = k}.indicator (fun x => F k) d ∂law ≤ F k / ↑n
  simp [integral_indicator m, law_randint j (Finset.mem_range.1 hk), div_eq_inv_mul]

/-- Draw the `j`-th number; the rest of the program does not look at it again. -/
theorem Ev.bindRandint (j : ℕ) {n : ℕ} (hn : 0 < n) (F : ℕ → Draw → ℝ) (v : ℕ → ℝ)
    (h : ∀ k < n, Ev (F k) (v k))
    (dep : ∀ k x y, part x = part y → (∀ i ≠ j, uniform x i = uniform y i ∧ randint x i = randint y i)
      → F k x = F k y := by intro _ _ _ h₁ h₂; simp [h₁, h₂]) :
    Ev (fun d => F (randint d j n) d) ((∑ k ∈ Finset.range n, v k) / n) := by
  have lt := (randint_lt · j hn)
  --> lt : ∀ (x : Draw), randint x j n < n
  refine Ev.bind ⟨(randint · j n), fun k => measurable_randint j n .of_discrete,
    (Set.finite_Iio n).subset (Set.range_subset_iff.2 lt)⟩ {([], j)}ᶜ (fun x y e => ?_) F v
    (fun _ x y e => dep _ x y ?_ fun i hi => ?_) (fun d => h _ (lt d)) (.ofRandint j hn v)
  --> x y : (i : List ℕ × ℕ) → (fun a => ↑unitInterval) i;  e : ∀ i ∈ {([], j)}ᶜᶜ, x i = y i
  --> ⊢ { toFun := fun x => randint x j n, measurableSet_fiber' := ⋯, finite_range' := ⋯ } x = { toFun := fun x => randint x j n, measurableSet_fiber' := ⋯, finite_range' := ⋯ } y
  · simp [randint, uniform, e ([], j)]
  --> x✝ : Draw;  x y : (i : List ℕ × ℕ) → (fun i => ↑unitInterval) i;  e : ∀ i ∈ {([], j)}ᶜ, x i = y i
  --> ⊢ part x = part y
  · exact funext₂ fun i c => e _ (by simp)
  --> x✝ : Draw;  x y : (i : List ℕ × ℕ) → (fun i => ↑unitInterval) i;  e : ∀ i ∈ {([], j)}ᶜ, x i = y i
  --> i : ℕ;  hi : i ≠ j  ⊢ uniform x i = uniform y i ∧ randint x i = randint y i
  · unfold randint uniform; simp [e ([], i), hi]

/-- A node of a sampling tree: it reads its own words, and its children read its parts. -/
theorem Ev.bindBits (k : ℕ) [NeZero k] (F : (ℕ → Bool) → (ℕ → Draw) → ℝ) (v : (ℕ → Bool) → ℝ)
    (h : ∀ ω, Ev (fun d => F ω (part d)) (v ω)) (hF : Loc F := by fun_prop)
    (hv : Loc v := by fun_prop) : Ev (fun d => F (bits k d) (part d)) (Ex v) := by
  have l := hF.prodMk hv
  --> l : Loc fun ω => (F ω, v ω)
  refine Ev.bind (SimpleFunc.comp ⟨_, fun c => measurableSet_setOfPred.2 (l.comp (· = c)).measurable,
    l.finite_range⟩ _ (law_bits k).measurable) {c | c.1 ≠ []} (fun x y e => ?_)
    (fun c d => c.1 (part d)) (·.2) (fun d x y e => congrArg (F _) (funext₂ fun i c => e _ (by simp)))
    (fun d => h _) (.ofBits k v)
  --> x y : (i : List ℕ × ℕ) → (fun a => ↑unitInterval) i;  e : ∀ i ∈ {c | c.1 ≠ []}ᶜ, x i = y i
  --> ⊢ ({ toFun := fun x => (F x, v x), measurableSet_fiber' := ⋯, finite_range' := ⋯ }.comp (bits k) ⋯) x = ({ toFun := fun x => (F x, v x), measurableSet_fiber' := ⋯, finite_range' := ⋯ }.comp (bits k) ⋯) y
  have : bits k x = bits k y := by ext i; /-> i : ℕ  ⊢ bits k x i = bits k y i -/ simp [bits, randint, uniform, e ([], _)]
  simp [this]

/-- Markov. -/
theorem Ev.final (h : Ev f a) (pos : ∀ d, 0 ≤ f d) {P : Draw → Prop} {C : ℝ} (hC : 0 < C)
    (hP : ∀ d, P d → C ≤ f d) (facts : (1 : ℝ) / 10 ^ 9 < law.real {d | P d}) : C / 10 ^ 9 < a := by
  obtain ⟨g, m, i, l, e⟩ := h
  --> g : Draw → ℝ;  m : Measurable g;  i : Integrable g law;  l : ∀ (d : Draw), f d ≤ g d
  --> e : ∫ (d : Draw), g d ∂law ≤ a
  have := mul_meas_ge_le_integral_of_nonneg (.of_forall fun d => (pos d).trans (l d)) i C
  --> this : C * law.real {x | C ≤ g x} ≤ ∫ (x : Draw), g x ∂law
  have : law.real {d | P d} ≤ law.real {d | C ≤ g d} :=
    measureReal_mono fun d hd => (hP d hd).trans (l d)
  nlinarith

/-! ### Exponential moments -/

/-- `S` overestimates `V` only on the scale `s`. -/
def Est (s : ℝ) (S : Draw → ℝ) (V : ℝ) : Prop := Ev (fun d => Real.exp ((S d - V) / s)) 1

variable {s s' V V' : ℝ} {S S' X : Draw → ℝ}

theorem log_billion : Real.log (10 ^ 9) < 20.7233 := by
  have h : Real.log (10 ^ 9) = 30 * Real.log 2 - 3 * Real.log (1 + 0.024) := by
    rw [show (10 : ℝ) ^ 9 = 2 ^ 30 / (1 + 0.024) ^ 3 by norm_num,
      Real.log_div (by norm_num) (by norm_num), Real.log_pow, Real.log_pow]; /-> ⊢ ↑30 * Real.log 2 - ↑3 * Real.log (1 + 24e-3) = 30 * Real.log 2 - 3 * Real.log (1 + 24e-3) -/ rfl
  have := Real.le_log_one_add_of_nonneg (x := 0.024) (by norm_num)
  --> this : 2 * 24e-3 / (24e-3 + 2) ≤ Real.log (1 + 24e-3)
  linarith [Real.log_two_lt_d9]

/-- What `Facts` gives: a passed test `C ≤ S` proves `C - 20.7233 s < V`. -/
theorem Est.final (h : Est s S V) (hs : 0 < s) {P : Draw → Prop} {C : ℝ} (hP : ∀ d, P d → C ≤ S d)
    (facts : (1 : ℝ) / 10 ^ 9 < law.real {d | P d}) : C - 20.7233 * s < V := by
  have := Ev.final h (fun _ => Real.exp_nonneg _) (Real.exp_pos ((C - V) / s))
    (fun d hd => by gcongr; exact hP d hd) facts
  --> this : Real.exp ((C - V) / s) / 10 ^ 9 < 1
  rw [div_lt_one (by norm_num), ← Real.lt_log_iff_exp_lt (by norm_num)] at this
  --> this : (C - V) / s < Real.log (10 ^ 9)
  linarith [(div_lt_iff₀ hs).1 (this.trans log_billion)]

theorem Est.of_div_le (h : Est s S V) (le : ∀ d, (S' d - V') / s' ≤ (S d - V) / s) : Est s' S' V' :=
  Ev.mono h (fun d => Real.exp_le_exp.2 (le d)) le_rfl

theorem Est.mono (h : Est s S V) (hs : 0 ≤ s) (le : ∀ d, S' d - V' ≤ S d - V) : Est s S' V' :=
  h.of_div_le fun d => div_le_div_of_nonneg_right (le d) hs

theorem Est.const (s V : ℝ) : Est s (fun _ => V) V := by simpa [Est] using Ev.const 1

theorem Est.const_mul (h : Est s S V) {c : ℝ} (hc : c ≠ 0) :
    Est (c * s) (fun d => c * S d) (c * V) :=
  h.of_div_le fun d => by rw [← mul_sub, mul_div_mul_left _ _ hc]

/-- Independent terms: the scale stays the same. -/
theorem Est.sum {t : Finset ℕ} {S : ℕ → Draw → ℝ} {V : ℕ → ℝ} (h : ∀ i ∈ t, Est s (S i) (V i)) :
    Est s (fun d => ∑ i ∈ t, S i (part d i)) (∑ i ∈ t, V i) :=
  (Ev.prod h fun _ _ _ => Real.exp_nonneg _).mono
    (fun d => by rw [← Real.exp_sum, ← Finset.sum_div, Finset.sum_sub_distrib]) (by simp)

theorem Est.mean {n : ℕ} (hn : n ≠ 0) {S : ℕ → Draw → ℝ} (h : ∀ i < n, Est s (S i) V) :
    Est (s / n) (fun d => (∑ i ∈ Finset.range n, S i (part d i)) / n) V :=
  (Est.sum (t := .range n) fun i hi => h i (Finset.mem_range.1 hi)).of_div_le fun d =>
    le_of_eq (by simp; /-> ⊢ ((∑ i ∈ Finset.range n, S i (part d i)) / ↑n - V) / (s / ↑n) = (∑ i ∈ Finset.range n, S i (part d i) - ↑n * V) / s -/ field_simp)

/-- Dependent terms: the scales add. -/
theorem Est.add (h : Est s S V) (h' : Est s' S' V') (hs : 0 < s) (hs' : 0 < s') :
    Est (s + s') (fun d => S d + S' d) (V + V') := by
  have p : 0 ≤ s / (s + s') := by positivity
  have q : 0 ≤ s' / (s + s') := by positivity
  refine ((Ev.const_mul h p).add (Ev.const_mul h' q)).mono (fun d => ?_) (le_of_eq (by field_simp))
  --> d : Draw
  --> ⊢ Real.exp (((fun d => S d + S' d) d - (V + V')) / (s + s')) ≤ s / (s + s') * Real.exp ((S d - V) / s) + s' / (s + s') * Real.exp ((S' d - V') / s')
  refine le_of_eq_of_le (congrArg _ ?_) (convexOn_exp.2 trivial trivial p q (by field_simp))
  --> ⊢ … / (s + s') = (s / (s + s')) • ((S d - V) / s) + (s' / (s + s')) • ((S' d - V') / s')
  simp only [smul_eq_mul]; field_simp; /-> ⊢ S d + S' d - (V + V') = S d - V + (S' d - V') -/ ring

theorem Est.weaken (h : Est s S V) (hs : 0 < s) (le : s ≤ s') : Est s' S V := by
  obtain rfl | lt := le.eq_or_lt
  --> le : s ≤ s  ⊢ Est s S V
  · exact h
  --> lt : s < s'
  · simpa using h.add (.const _ 0) hs (sub_pos.2 lt)

/-- From a mean to an exponential moment; `m` is any guess of `V`. This forces `m - s < X`. -/
theorem Ev.toEst (h : Ev X V) (hs : 0 < s) (m : ℝ)
    (le : ∀ d, Real.exp ((S d - m) / s) ≤ 1 + (X d - m) / s) : Est s S V := by
  refine (((h.add (.const (s - m))).const_mul (inv_pos.2 hs).le).const_mul
    (Real.exp_nonneg (-((V - m) / s)))).mono (fun d => ?_) ?_
  --> d : Draw  ⊢ Real.exp ((S d - V) / s) ≤ Real.exp (-((V - m) / s)) * (s⁻¹ * (X d + (s - m)))
  · rw [show (S d - V) / s = -((V - m) / s) + (S d - m) / s by ring, Real.exp_add]
    --> ⊢ Real.exp (-((V - m) / s)) * Real.exp ((S d - m) / s) ≤ Real.exp (-((V - m) / s)) * (s⁻¹ * (X d + (s - m)))
    gcongr
    --> ⊢ Real.exp ((S d - m) / s) ≤ s⁻¹ * (X d + (s - m))
    exact (le d).trans_eq (by field_simp; /-> ⊢ s + (X d - m) = X d + (s - m) -/ ring)
  --> ⊢ Real.exp (-((V - m) / s)) * (s⁻¹ * (V + (s - m))) ≤ 1
  · rw [Real.exp_neg, inv_mul_le_one₀ (Real.exp_pos _)]
    --> ⊢ s⁻¹ * (V + (s - m)) ≤ Real.exp ((V - m) / s)
    exact le_of_eq_of_le (by field_simp; ring) (Real.add_one_le_exp _)

/-- Clipping at `lo - s`: the identity above `lo`. -/
def softClip (s lo x : ℝ) : ℝ := if lo ≤ x then x else lo + s * (Real.exp ((x - lo) / s) - 1)

theorem softClip_le (hs : 0 < s) {lo : ℝ} (h : lo ≤ V) (x : ℝ) :
    softClip s lo x ≤ V + s * (Real.exp ((x - V) / s) - 1) := by
  have k (y : ℝ) : y + s ≤ s * Real.exp (y / s) :=
    le_of_eq_of_le (by field_simp) (mul_le_mul_of_nonneg_left (Real.add_one_le_exp _) hs.le)
  unfold softClip
  --> ⊢ (if lo ≤ x then x else lo + s * (Real.exp ((x - lo) / s) - 1)) ≤ V + s * (Real.exp ((x - V) / s) - 1)
  split_ifs with c
  --> c : lo ≤ x  ⊢ x ≤ V + s * (Real.exp ((x - V) / s) - 1)
  · linarith [k (x - V)]
  --> c : ¬lo ≤ x  ⊢ lo + s * (Real.exp ((x - lo) / s) - 1) ≤ V + s * (Real.exp ((x - V) / s) - 1)
  · have : Real.exp ((x - lo) / s) ≤ 1 :=
      Real.exp_le_one_iff.2 (div_nonpos_of_nonpos_of_nonneg (by linarith) hs.le)
    rw [show (x - V) / s = (x - lo) / s + (lo - V) / s by ring, Real.exp_add]
    --> ⊢ lo + s * (Real.exp ((x - lo) / s) - 1) ≤ V + s * (Real.exp ((x - lo) / s) * Real.exp ((lo - V) / s) - 1)
    nlinarith [k (lo - V), Real.exp_pos ((x - lo) / s)]

theorem le_softClip (hs : 0 < s) (lo x : ℝ) : max x (lo - s) ≤ softClip s lo x := by
  have := softClip_le hs (min_le_right x lo) x
  --> this : softClip s (min x lo) x ≤ lo + s * (Real.exp ((x - lo) / s) - 1)
  simp only [softClip, min_le_left, if_true] at this ⊢
  --> this : x ≤ lo + s * (Real.exp ((x - lo) / s) - 1)
  --> ⊢ max x (lo - s) ≤ if lo ≤ x then x else lo + s * (Real.exp ((x - lo) / s) - 1)
  split_ifs
  --> h✝ : lo ≤ x  ⊢ max x (lo - s) ≤ x
  · exact max_le le_rfl (by linarith)
  --> h✝ : ¬lo ≤ x  ⊢ max x (lo - s) ≤ lo + s * (Real.exp ((x - lo) / s) - 1)
  · exact max_le this (by nlinarith [Real.exp_pos ((x - lo) / s)])

/-- From an exponential moment back to a mean, with a range that only knows `lo ≤ V`. -/
theorem Est.toEv (h : Est s S V) (hs : 0 < s) {lo : ℝ} (hlo : lo ≤ V) :
    Ev (fun d => softClip s lo (S d)) V :=
  ((Ev.const V).add ((Ev.add h (.const (-1))).const_mul hs.le)).mono
    (fun _ => softClip_le hs hlo _) (by simp)

theorem Est.toEv_max (h : Est s S V) (hs : 0 < s) {lo : ℝ} (hlo : lo ≤ V) :
    Ev (fun d => max (S d) (lo - s)) V := (h.toEv hs hlo).mono (fun _ => le_softClip hs ..) le_rfl

/-! ### Lower bounds on `log (1 + x)` -/

theorem hasSum_log_two {u : ℝ} (h : |u| < 1) :
    HasSum (fun n : ℕ => u ^ 2 * (u ^ n / (n + 2))) (-Real.log (1 - u) - u) := by
  have := (hasSum_nat_add_iff' 1).2 (Real.hasSum_pow_div_log_of_abs_lt_one h)
  --> this : HasSum (fun n => u ^ (n + 1 + 1) / (↑(n + 1) + 1)) (-Real.log (1 - u) - ∑ i ∈ Finset.range 1, u ^ (i + 1) / (↑i + 1))
  simp at this
  --> this : HasSum (fun n => u ^ (n + 1 + 1) / (↑n + 1 + 1)) (-Real.log (1 - u) - u)
  exact this.congr_fun fun n => by ring

/-- Fan's inequality, with the best constant: it suffices to check the end point. -/
theorem exp_quad_le {b ψ x : ℝ} (hb : 0 < b) (hψ : Real.exp (-b - ψ * b ^ 2) ≤ 1 - b)
    (hx : -b ≤ x) : Real.exp (x - ψ * x ^ 2) ≤ 1 + x := by
  have b1 := (Real.exp_pos _).trans_le hψ
  --> b1 : 0 < 1 - b
  rw [← Real.le_log_iff_exp_le (by linarith)] at hψ ⊢
  --> hψ : -b - ψ * b ^ 2 ≤ Real.log (1 - b)  ⊢ x - ψ * x ^ 2 ≤ Real.log (1 + x)
  have sb := (hasSum_log_two (u := b) (by grind)).div_const (b ^ 2)
  --> sb : HasSum (fun i => b ^ 2 * (b ^ i / (↑i + 2)) / b ^ 2) ((-Real.log (1 - b) - b) / b ^ 2)
  simp only [mul_div_cancel_left₀ _ (pow_pos hb 2).ne'] at sb
  --> sb : HasSum (fun i => b ^ i / (↑i + 2)) ((-Real.log (1 - b) - b) / b ^ 2)
  have le : (-Real.log (1 - b) - b) / b ^ 2 ≤ ψ := by rw [div_le_iff₀ (by positivity)]; /-> ⊢ -Real.log (1 - b) - b ≤ ψ * b ^ 2 -/ linarith
  obtain p | p := le_total 0 x
  --> p : 0 ≤ x
  · have := (le_hasSum sb 0 fun _ _ => by positivity).trans le
    --> this : b ^ 0 / (↑0 + 2) ≤ ψ
    norm_num at this
    --> this : 1 / 2 ≤ ψ
    refine le_trans (b := x - 1 / 2 * x ^ 2) (by gcongr) (le_trans ?_ (Real.le_log_one_add_of_nonneg p))
    --> ⊢ x - 1 / 2 * x ^ 2 ≤ 2 * x / (x + 2)
    rw [le_div_iff₀ (by positivity)]
    --> ⊢ (x - 1 / 2 * x ^ 2) * (x + 2) ≤ 2 * x
    nlinarith [pow_nonneg p 3]
  --> p : x ≤ 0
  · have := hasSum_le (fun n => by gcongr <;> linarith) (hasSum_log_two (u := -x) (by grind))
      (sb.mul_left ((-x) ^ 2))
    --> this : -Real.log (1 - -x) - -x ≤ (-x) ^ 2 * ((-Real.log (1 - b) - b) / b ^ 2)
    rw [sub_neg_eq_add 1] at this
    --> this : -Real.log (1 + x) - -x ≤ (-x) ^ 2 * ((-Real.log (1 - b) - b) / b ^ 2)
    nlinarith [sq_nonneg x]

/-- A rational sufficient condition for the end point. -/
theorem exp_quad_endpoint {b ψ : ℝ} (hb : 0 ≤ b) (b1 : b < 1) (hψ : 1 / 2 + b / (3 * (1 - b)) ≤ ψ) :
    Real.exp (-b - ψ * b ^ 2) ≤ 1 - b := by
  rw [← Real.le_log_iff_exp_le (by linarith)]
  --> ⊢ -b - ψ * b ^ 2 ≤ Real.log (1 - b)
  have := hasSum_le (fun n => by rw [pow_succ' b n]; gcongr; norm_cast; /-> n : ℕ  ⊢ 3 ≤ n + 1 + 2 -/ omega)
    ((hasSum_nat_add_iff' 1).2 (hasSum_log_two (u := b) (by grind)))
    ((((hasSum_geometric_of_lt_one hb b1).mul_left b).div_const 3).mul_left (b ^ 2))
  --> this : -Real.log (1 - b) - b - ∑ i ∈ Finset.range 1, b ^ 2 * (b ^ i / (↑i + 2)) ≤ b ^ 2 * (b * (1 - b)⁻¹ / 3)
  rw [← div_eq_mul_inv, div_div, mul_comm _ (3 : ℝ)] at this
  --> this : -Real.log (1 - b) - b - ∑ i ∈ Finset.range 1, b ^ 2 * (b ^ i / (↑i + 2)) ≤ b ^ 2 * (b / (3 * (1 - b)))
  norm_num at this
  --> this : -Real.log (1 - b) ≤ b ^ 2 * (b / (3 * (1 - b))) + b ^ 2 * (1 / 2) + b
  nlinarith [sq_nonneg b]

theorem Ev.toEst_quad (h : Ev X V) (hs : 0 < s) (m : ℝ) {b ψ : ℝ} (hb : 0 < b)
    (hψ : Real.exp (-b - ψ * b ^ 2) ≤ 1 - b) (lo : ∀ d, m - b * s ≤ X d) :
    Est s (fun d => X d - ψ * (X d - m) ^ 2 / s) V :=
  h.toEst hs m fun d => le_of_eq_of_le (congrArg _ (by ring))
    (exp_quad_le hb hψ (by rw [le_div_iff₀ hs]; /-> ⊢ -b * s ≤ X d - m -/ linarith [lo d]))

/-- The empirical Bernstein test, for independent terms with different laws and ranges. -/
theorem bernstein_test {n : ℕ} {X : ℕ → Draw → ℝ} {V m b ψ : ℕ → ℝ} {C : ℝ} {P : Draw → Prop}
    (facts : (1 : ℝ) / 10 ^ 9 < law.real {d | P d}) (hs : 0 < s)
    (hP : ∀ d, P d →
      C ≤ ∑ i ∈ Finset.range n, (X i (part d i) - ψ i * (X i (part d i) - m i) ^ 2 / s))
    (mean : ∀ i < n, Ev (X i) (V i)) (lo : ∀ i < n, ∀ d, m i - b i * s ≤ X i d)
    (hψ : ∀ i < n, 0 < b i ∧ Real.exp (-b i - ψ i * b i ^ 2) ≤ 1 - b i) :
    C - 20.7233 * s < ∑ i ∈ Finset.range n, V i := by
  simp only [← Finset.mem_range] at mean lo hψ
  --> mean : ∀ i ∈ Finset.range n, Ev (X i) (V i)
  --> lo : ∀ i ∈ Finset.range n, ∀ (d : Draw), m i - b i * s ≤ X i d
  --> hψ : ∀ i ∈ Finset.range n, 0 < b i ∧ Real.exp (-b i - ψ i * b i ^ 2) ≤ 1 - b i
  exact (Est.sum fun i hi => (mean i hi).toEst_quad hs _ (hψ i hi).1 (hψ i hi).2 (lo i hi)).final
    hs hP facts

end
end SG
end

section -- Base.Farkas
/-! pack/Omega.lean translates the proofs of `omega` into these rules, which are far cheaper to check: a linear form is a number in base `B`. -/

namespace Farkas

def B : ℕ := nat_lit 1208925819614629174706176

/-- The form `p - m`, whose digits are at most `b` in size. -/
structure N where (p m b : ℕ)

local elab:max s:term:max "↓" i:num : term => return .proj ``N i.getNat (← Lean.Elab.Term.elabTerm s none)

def N.num (k : ℕ) : N := ⟨k, nat_lit 0, k⟩
def N.var (w : ℕ) : N := ⟨w, nat_lit 0, nat_lit 1⟩
def N.add (s t : N) : N := ⟨.add s↓0 t↓0, .add s↓1 t↓1, .add s↓2 t↓2⟩
def N.sub (s t : N) : N := ⟨.add s↓0 t↓1, .add s↓1 t↓0, .add s↓2 t↓2⟩
def N.neg (s : N) : N := ⟨s↓1, s↓0, s↓2⟩
def N.mul (k : ℕ) (s : N) : N := ⟨.mul k s↓0, .mul k s↓1, .mul k s↓2⟩
def N.null (s : N) : Bool := Nat.beq (.add (.xor s↓0 s↓1) (.div s↓2 B)) (nat_lit 0)

def Rep : List ℤ → ℤ → ℤ → ℤ → Prop
  | [], e, x, _ => e = 0 ∧ x = 0
  | a :: v, e, x, b => ∃ c y, |c| ≤ b ∧ x = c + B * y ∧ Rep v (e - c * a) y b

theorem Rep.congr {v e x b f y c} (h : Rep v e x b) (p : e = f := by ring) (q : x = y := by ring) (r : b = c := by ring) : Rep v f y c := p ▸ q ▸ r ▸ h

theorem Rep.zero {b} (h : 0 ≤ b) : ∀ v, Rep v 0 0 b
  | [] => ⟨rfl, rfl⟩
  | _ :: v => ⟨0, 0, h, rfl, (zero h v).congr⟩

theorem Rep.head (a v c) : Rep (a :: v) (c * a) c |c| := ⟨c, 0, le_rfl, by ring, (zero (abs_nonneg c) v).congr⟩

theorem Rep.lin (k l : ℤ) {b c} : ∀ {v e x f y}, Rep v e x b → Rep v f y c → Rep v (k * e + l * f) (k * x + l * y) (|k| * b + |l| * c)
  | [], _, _, _, _, ⟨rfl, rfl⟩, ⟨rfl, rfl⟩ => by simp [Rep]
  | _ :: _, _, _, _, _, ⟨i, x, p, rfl, u⟩, ⟨j, y, q, rfl, w⟩ =>
    ⟨k * i + l * j, k * x + l * y, by grw [abs_add_le, abs_mul, abs_mul, p, q], by ring, (lin k l u w).congr⟩

theorem Rep.null {b : ℤ} (h : b < B) : ∀ {v e}, Rep v e 0 b → e = 0
  | [], _, u => u.1
  | _ :: _, _, ⟨i, x, p, q, u⟩ => by
    --> ⊢ x✝ = 0
    obtain rfl : i = 0 := Int.eq_zero_of_abs_lt_dvd ⟨-x, by linear_combination -q⟩ (p.trans_lt h)
    obtain rfl : x = 0 := by simpa [show B ≠ 0 by decide] using q
    simpa using null h u

def R (v : List ℤ) (e : ℤ) (s : N) := Rep (1 :: v) e (s.p - s.m) s.b
/-- `l` is the end of `v`, from the digit of weight `w` on. -/
def A (v l : List ℤ) (w : ℕ) := ∀ e x, Rep l e x 1 → Rep (1 :: v) e (w * x) 1
def G (v : List ℤ) (s : N) := ∃ e, 0 ≤ e ∧ R v e s

variable (v : List ℤ)

theorem A.nil : A v v B := fun _ x h => ⟨0, x, zero_le_one, by ring, h.congr⟩
theorem A.tail (w a l) (h : A v (a :: l) w) : A v l (.mul w B) := fun e x u =>
  (h e (B * x) ⟨0, x, zero_le_one, by ring, u.congr⟩).congr rfl (by simp [mul_assoc])
theorem A.head (w a l) (h : A v (a :: l) w) : R v a (.var w) := (h _ _ (.head a l 1)).congr (one_mul a) (by simp [N.var]) rfl

local macro "via" h:term : term => `(Rep.congr $h (by ring) (by simp [N.add, N.sub, N.neg, N.mul] <;> ring) (by simp [N.add, N.sub, N.neg, N.mul]))

theorem R.rw (s a b) (h : R v b s) (e : a = b) : R v a s := e ▸ h
theorem R.num (k) : R v (OfNat.ofNat k) (.num k) := (Rep.head 1 v k).congr (mul_one _) rfl (Nat.abs_cast k)
theorem R.add (s a) (p : R v a s) (t b) (q : R v b t) : R v (a + b) (s.add t) := via Rep.lin 1 1 p q
theorem R.sub (s a) (p : R v a s) (t b) (q : R v b t) : R v (a - b) (s.sub t) := via Rep.lin 1 (-1) p q
theorem R.neg (s a) (p : R v a s) : R v (-a) s.neg := via Rep.lin 0 (-1) p p
theorem R.mul (k s a) (p : R v a s) : R v (OfNat.ofNat k * a) (.mul k s) := show R v (k * a) _ from via Rep.lin 0 k p p
theorem R.nmul (k s a) (p : R v a s) : R v (-OfNat.ofNat k * a) (.neg (.mul k s)) := ((p.mul v k).neg v).rw v _ _ _ (Int.neg_mul ..)

theorem R.null {v a s} (p : R v a s) (h : s.null = true) : a = 0 := by
  obtain ⟨e, l⟩ := Nat.add_eq_zero_iff.1 (Nat.eq_of_beq_eq_true h)
  --> e : s.1.xor s.2 = 0;  l : s.3.div B = 0
  exact (Rep.congr p rfl (sub_eq_zero.2 (congrArg _ (Nat.xor_eq_zero_iff.1 e))) rfl).null (Int.ofNat_lt.2 (Nat.lt_of_div_eq_zero (by decide) l))

theorem G.le (s a) (p : R v a s) (h : 0 ≤ a) : G v s := ⟨a, h, p⟩
theorem G.eq (s a) (p : R v a s) (h : a = 0) : G v s := ⟨a, h.ge, p⟩
theorem G.neg (s a) (p : R v a s) (h : a = 0) : G v s.neg := ⟨-a, by simp [h], p.neg⟩
theorem G.add (s) : G v s → ∀ t, G v t → G v (s.add t) | ⟨_, h, p⟩, _, ⟨_, k, q⟩ => ⟨_, add_nonneg h k, p.add _ _ _ _ _ q⟩
theorem G.mul (k s) : G v s → G v (.mul k s) | ⟨_, h, p⟩ => ⟨_, mul_nonneg (Int.natCast_nonneg k) h, p.mul v k⟩

theorem G.cut (g r s a) (p : R v a s) (t) : G v t → Nat.ble (.succ r) g = true → (t.sub (.add (.num r) (.mul g s))).null = true → G v s
  | ⟨e, h, q⟩, l, z => by
    --> ⊢ G v s
    have : e - (r + g * a) = 0 := (q.sub _ _ _ _ _ ((R.num v r).add _ _ _ _ _ (p.mul v g))).null z
    have := Int.ofNat_lt.2 (Nat.le_of_ble_eq_true l)
    --> this : ↑r < ↑g
    exact ⟨a, Int.le_of_lt_add_one (pos_of_mul_pos_right (by linarith) (Int.natCast_nonneg g)), p⟩

theorem G.absurd (r t) : G v t → (N.add (.num (.succ r)) t).null = true → False
  | ⟨_, h, q⟩, z => (Int.add_pos_of_pos_of_nonneg (Int.natCast_succ_pos r) h).ne' (((R.num v r.succ).add _ _ _ _ _ q).null z)

theorem pos (k) (h : Nat.ble (nat_lit 1) k = true) : (0 : ℤ) < OfNat.ofNat k := Int.ofNat_lt.2 (Nat.le_of_ble_eq_true h)
theorem ne (k) (h : Nat.ble (nat_lit 1) k = true) : (OfNat.ofNat k : ℤ) ≠ 0 := (pos k h).ne'

end Farkas
end

section -- Base.Lite
/-! pack/Pack.lean uses `Lite.x` in place of `x`. These proofs avoid Mathlib's calculus, which takes a minute to replay. -/

namespace Lite
open Finset Filter Topology

/-- Carathéodory's definition of `f' x = a`. -/
def Slope (f : ℝ → ℝ) (a x : ℝ) : Prop := ∃ g : ℝ → ℝ, Tendsto g (𝓝 x) (𝓝 a) ∧ ∀ y, f y = f x + g y * (y - x)

namespace Slope
variable {f g f' g' : ℝ → ℝ} {a b x : ℝ}

theorem continuousAt : Slope f a x → ContinuousAt f x
  | ⟨_, u, e⟩ => by simpa [← e, ContinuousAt] using (u.mul (tendsto_id.sub_const x)).const_add (f x)

theorem congr (h : Slope f a x) (e : a = b) : Slope f b x := e ▸ h

theorem linear (a : ℝ) (h : ∀ y, f y = f x + a * (y - x) := by intro; ring) : Slope f a x := ⟨_, tendsto_const_nhds, h⟩

theorem add : Slope f a x → Slope g b x → Slope (fun t => f t + g t) (a + b) x
  | ⟨_, u, e⟩, ⟨_, v, k⟩ => ⟨_, u.add v, fun y => by linear_combination e y + k y⟩

theorem comp : Slope f a x → Slope g b (f x) → Slope (fun t => g (f t)) (b * a) x
  | h@⟨_, u, e⟩, ⟨s, v, k⟩ => ⟨_, (v.comp h.continuousAt).mul u, fun y => by dsimp; /-> ⊢ g (f y) = g (f x) + s (f y) * w✝ y * (y - x) -/ linear_combination s (f y) * e y + k (f y)⟩

theorem pow (k : ℕ) : Slope (fun t => t ^ (k + 1) / (k + 1)) (x ^ k) x := by
  refine ⟨fun y => (∑ i ∈ range (k + 1), y ^ i * x ^ (k + 1 - 1 - i)) / (k + 1), Continuous.tendsto' (by fun_prop) _ _ ?_, fun y => ?_⟩
  --> ⊢ (∑ i ∈ range (k + 1), x ^ i * x ^ (k + 1 - 1 - i)) / (↑k + 1) = x ^ k
  · rw [geom_sum₂_self]; push_cast; /-> ⊢ (↑k + 1) * x ^ k / (↑k + 1) = x ^ k -/ field_simp
  --> y : ℝ
  --> ⊢ (fun t => t ^ (k + 1) / (↑k + 1)) y = (fun t => t ^ (k + 1) / (↑k + 1)) x + (fun y => (∑ i ∈ range (k + 1), y ^ i * x ^ (k + 1 - 1 - i)) / (↑k + 1)) y * (y - x)
  · linear_combination -geom_sum₂_mul y x (k + 1) / (k + 1)

theorem log (h : 0 < x) : Slope Real.log x⁻¹ x := by
  have lim := tendsto_inv₀ h.ne'
  --> lim : Tendsto Inv.inv (𝓝 x) (𝓝 x⁻¹)
  have key {u v : ℝ} (hu : 0 < u) (l : u < v) : v⁻¹ ≤ (v.log - u.log) / (v - u) ∧ (v.log - u.log) / (v - u) ≤ u⁻¹ := by
    have hv := hu.trans l
    --> hv : 0 < v
    have p := Real.log_le_sub_one_of_pos (div_pos hu hv)
    --> p : Real.log (u / v) ≤ u / v - 1
    have q := Real.log_le_sub_one_of_pos (div_pos hv hu)
    --> q : Real.log (v / u) ≤ v / u - 1
    rw [Real.log_div (by positivity) (by positivity)] at p q
    --> p : Real.log u - Real.log v ≤ u / v - 1;  q : Real.log v - Real.log u ≤ v / u - 1
    rw [le_div_iff₀ (sub_pos.2 l), div_le_iff₀ (sub_pos.2 l)]
    --> ⊢ v⁻¹ * (v - u) ≤ Real.log v - Real.log u ∧ Real.log v - Real.log u ≤ u⁻¹ * (v - u)
    exact ⟨by linear_combination p + inv_mul_cancel₀ hv.ne', by linear_combination q + inv_mul_cancel₀ hu.ne'⟩
  let g (y : ℝ) := if y = x then x⁻¹ else (y.log - x.log) / (y - x)
  have near : ∀ᶠ y in 𝓝 x, min y⁻¹ x⁻¹ ≤ g y ∧ g y ≤ max y⁻¹ x⁻¹ := (lt_mem_nhds h).mono fun y hy => by
    --> y : ℝ;  hy : 0 < y  ⊢ min y⁻¹ x⁻¹ ≤ g y ∧ g y ≤ max y⁻¹ x⁻¹
    obtain l | rfl | l := lt_trichotomy y x
    --> l : y < x
    · have := key hy l
      --> this : x⁻¹ ≤ (Real.log x - Real.log y) / (x - y) ∧ (Real.log x - Real.log y) / (x - y) ≤ y⁻¹
      rw [← neg_div_neg_eq, neg_sub, neg_sub] at this
      --> this : x⁻¹ ≤ (Real.log y - Real.log x) / (y - x) ∧ (Real.log y - Real.log x) / (y - x) ≤ y⁻¹
      simp [g, l.ne, this]
    --> h : 0 < y;  lim : Tendsto Inv.inv (𝓝 y) (𝓝 y⁻¹)  ⊢ min y⁻¹ y⁻¹ ≤ g y ∧ g y ≤ max y⁻¹ y⁻¹
    · simp [g]
    --> l : x < y
    · simp [g, l.ne', key h l]
  refine ⟨g, .squeeze' ?_ ?_ (near.mono fun _ => And.left) (near.mono fun _ => And.right), fun y => ?_⟩
  --> ⊢ Tendsto (fun x_1 => min x_1⁻¹ x⁻¹) (𝓝 x) (𝓝 x⁻¹)
  · simpa using lim.min (tendsto_const_nhds (x := x⁻¹))
  --> ⊢ Tendsto (fun x_1 => max x_1⁻¹ x⁻¹) (𝓝 x) (𝓝 x⁻¹)
  · simpa using lim.max (tendsto_const_nhds (x := x⁻¹))
  --> y : ℝ  ⊢ Real.log y = Real.log x + g y * (y - x)
  · by_cases e : y = x <;> simp [g, e, sub_eq_zero]

theorem fermat (m : IsLocalExtr f x) : Slope f a x → a = 0 := fun ⟨g, u, e⟩ => by_contra fun ne => by
  --> ⊢ False
  have lim (s : ℝ) : Tendsto (x + s * ·) (𝓝[>] 0) (𝓝 x) := (Continuous.tendsto' (by fun_prop) 0 x (by simp)).mono_left nhdsWithin_le_nhds
  have pos := ((u.comp (lim 1)).mul (u.comp (lim (-1)))).eventually (lt_mem_nhds (mul_self_pos.2 ne))
  --> pos : ∀ᶠ (x_1 : ℝ) in 𝓝[>] 0, 0 < (g ∘ fun x_2 => x + 1 * x_2) x_1 * (g ∘ fun x_2 => x + -1 * x_2) x_1
  have same : ∀ᶠ t in 𝓝[>] 0, 0 ≤ (f (x + 1 * t) - f x) * (f (x + -1 * t) - f x) := by
    obtain m | m := m <;> filter_upwards [(lim 1).eventually m, (lim (-1)).eventually m] with t p q <;> nlinarith
  obtain ⟨t, p, q, (r : 0 < t)⟩ := (pos.and (same.and self_mem_nhdsWithin)).exists
  --> t : ℝ;  p : 0 < (g ∘ fun x_1 => x + 1 * x_1) t * (g ∘ fun x_1 => x + -1 * x_1) t
  --> q : 0 ≤ (f (x + 1 * t) - f x) * (f (x + -1 * t) - f x);  r : 0 < t
  rw [e (x + _), e (x + _)] at q
  --> q : 0 ≤ (f x + g (x + 1 * t) * (x + 1 * t - x) - f x) * (f x + g (x + -1 * t) * (x + -1 * t - x) - f x)
  dsimp at p
  --> p : 0 < g (x + 1 * t) * g (x + -1 * t)
  linarith [mul_pos p (mul_pos r r)]

theorem cauchy (l : a < b) (F : ∀ t ∈ Set.Icc a b, Slope f (f' t) t) (G : ∀ t, Slope g (g' t) t) : ∃ t ∈ Set.Ioo a b, (g b - g a) * f' t = (f b - f a) * g' t := by
  have H (t h) := ((F t h).comp (linear (f := ((g b - g a) * ·)) (g b - g a))).add ((G t).comp (linear (f := ((f a - f b) * ·)) (f a - f b)))
  --> H : ∀ t ∈ Set.Icc a b, Slope (fun t => (g b - g a) * f t + (f a - f b) * g t) ((g b - g a) * f' t + (f a - f b) * g' t) t
  obtain ⟨t, h, m⟩ := exists_isLocalExtr_Ioo l (fun t h => (H t h).continuousAt.continuousWithinAt) (by ring)
  --> t : ℝ;  h : t ∈ Set.Ioo a b;  m : IsLocalExtr (fun t => (g b - g a) * f t + (f a - f b) * g t) t
  exact ⟨t, h, by linear_combination fermat m (H t (Set.Ioo_subset_Icc_self h))⟩

end Slope

theorem Real.one_le_cosh (x : ℝ) : 1 ≤ x.cosh := by
  linarith [x.cosh_eq, x.add_one_le_exp, (-x).add_one_le_exp]

theorem Real.log_two_lt_d9 : Real.log 2 < 0.6931471808 := by
  refine (Real.log_lt_iff_lt_exp two_pos).2 (lt_of_lt_of_le ?_ (Real.sum_le_exp_of_nonneg (by norm_num) 13))
  norm_num [sum_range_succ, Nat.factorial]

theorem SG.Val.log_taylor {y z : ℝ} (hy : 0 < y) (hz : 0 < z) (N : ℕ) : ∃ t ∈ Set.Icc (min y z) (max y z), Real.log z = Real.log y -
    ∑ k ∈ range N, (y - z) ^ (k + 1) / (k + 1) / y ^ (k + 1) - (y - z) ^ (N + 1) / (N + 1) / (y ^ N * t) := by
  obtain rfl | ne := eq_or_ne y z
  --> hz : 0 < y
  --> ⊢ ∃ t ∈ Set.Icc (min y y) (max y y), Real.log y = Real.log y - ∑ k ∈ range N, (y - y) ^ (k + 1) / (↑k + 1) / y ^ (k + 1) - (y - y) ^ (N + 1) / (↑N + 1) / (y ^ N * t)
  · simp
  --> ne : y ≠ z
  have G (k : ℕ) (t : ℝ) := (Slope.linear (f := (y - ·)) (x := t) (-1)).comp (.pow k)
  --> G : ∀ (k : ℕ) (t : ℝ), Slope (fun t => (y - t) ^ (k + 1) / (↑k + 1)) ((y - t) ^ k * -1) t
  have F (t : ℝ) (h : t ∈ Set.Icc (min y z) (max y z)) : Slope
      (fun t => Real.log t + ∑ k ∈ range N, (y - t) ^ (k + 1) / (k + 1) / y ^ (k + 1)) ((y - t) ^ N / (y ^ N * t)) t := by
    have := (lt_min hy hz).trans_le h.1
    --> this : 0 < t
    induction N with
    --> ⊢ Slope (fun t => Real.log t + ∑ k ∈ range 0, …) ((y - t) ^ 0 / (y ^ 0 * t)) t
    | zero => simpa using Slope.log this
    | succ N ih =>
      --> ih : Slope (fun t => Real.log t + ∑ k ∈ range N, (y - t) ^ (k + 1) / (↑k + 1) / y ^ (k + 1)) ((y - t) ^ N / (y ^ N * t)) t
      --> ⊢ Slope (fun t => Real.log t + ∑ k ∈ range (N + 1), …) ((y - t) ^ (N + 1) / (y ^ (N + 1) * t)) t
      simp only [sum_range_succ, ← add_assoc]
      --> ⊢ Slope (fun t => Real.log t + ∑ k ∈ range N, … + (y - t) ^ (N + 1) / (↑N + 1) / y ^ (N + 1)) … t
      refine (ih.add ((G N t).comp (.linear (f := (· / y ^ (N + 1))) (y ^ (N + 1))⁻¹))).congr ?_
      --> ⊢ (y - t) ^ N / (y ^ N * t) + (y ^ (N + 1))⁻¹ * ((y - t) ^ N * -1) = (y - t) ^ (N + 1) / (y ^ (N + 1) * t)
      field_simp; /-> ⊢ (y - t) ^ N * (y ^ (N + 1) + -(t * y ^ N)) = y ^ N * (y - t) ^ (N + 1) -/ ring
  obtain ⟨t, h, e⟩ := Slope.cauchy (min_lt_max.2 ne) F (G N)
  --> t : ℝ;  h : t ∈ Set.Ioo (min y z) (max y z)
  --> e : ((y - max y z) ^ (N + 1) / (↑N + 1) - (y - min y z) ^ (N + 1) / (↑N + 1)) * ((y - t) ^ N / (y ^ N * t)) = (Real.log (max y z) + ∑ k ∈ range N, (y - max y z) ^ (k + 1) / (↑k + 1) / y ^ (k + 1) - (Real.log (min y z) + ∑ k ∈ range N, (y - min y z) ^ (k + 1) / (↑k + 1) / y ^ (k + 1))) * ((y - t) ^ N * -1)
  refine ⟨t, Set.Ioo_subset_Icc_self h, mul_left_cancel₀ (pow_ne_zero N (show y - t ≠ 0 by grind)) ?_⟩
  --> ⊢ (y - t) ^ N * Real.log z = (y - t) ^ N * (… - …)
  obtain l | l := le_total y z <;> simp [l] at e <;> linear_combination e

theorem SG.Bound.log_series {q : ℝ} (h0 : 0 ≤ q) (h1 : q < 1) (θ : ℝ) :
    HasSum (fun m : ℕ => q ^ m / m * Real.cos (m * θ)) (-Real.log (1 + q ^ 2 - 2 * q * Real.cos θ) / 2) := by
  rw [← hasSum_nat_add_iff' 1]
  --> ⊢ HasSum (fun n => q ^ (n + 1) / ↑(n + 1) * Real.cos (↑(n + 1) * θ)) (… / 2 - ∑ i ∈ range 1, q ^ i / ↑i * Real.cos (↑i * θ))
  obtain rfl | l := h0.eq_or_lt
  --> h0 : 0 ≤ 0;  h1 : 0 < 1
  --> ⊢ HasSum (fun n => 0 ^ (n + 1) / ↑(n + 1) * Real.cos (↑(n + 1) * θ)) (-Real.log (1 + 0 ^ 2 - 2 * 0 * Real.cos θ) / 2 - ∑ i ∈ range 1, 0 ^ i / ↑i * Real.cos (↑i * θ))
  · simp
  --> l : 0 < q
  let D (t : ℝ) := 1 + t ^ 2 - 2 * t * θ.cos
  have gap := pow_pos (sub_pos.2 h1) 2
  --> gap : 0 < (1 - q) ^ 2
  have pos {t} (h : t ∈ Set.Icc 0 q) : (1 - q) ^ 2 ≤ D t := by dsimp [D]; /-> ⊢ (1 - q) ^ 2 ≤ 1 + t ^ 2 - 2 * t * Real.cos θ -/ nlinarith [h.1, h.2, θ.cos_le_one]
  have F (N : ℕ) (t) (h : t ∈ Set.Icc 0 q) : Slope (fun t => (D t).log / 2 + ∑ k ∈ range N, t ^ (k + 1) / (k + 1) * ((k + 1) * θ).cos)
      (t ^ N * (t * (N * θ).cos - ((N + 1) * θ).cos) / D t) t := by
    have := gap.trans_le (pos h)
    --> this : 0 < D t
    induction N with
    | zero =>
      --> ⊢ Slope (fun t => Real.log (D t) / 2 + ∑ k ∈ range 0, …) (t ^ 0 * (t * Real.cos (↑0 * θ) - Real.cos ((↑0 + 1) * θ)) / D t) t
      have d : Slope D (t + (t - 2 * θ.cos)) t := ⟨_, tendsto_id.add_const _, fun y => by dsimp [D]; /-> y : ℝ  ⊢ 1 + y ^ 2 - 2 * y * Real.cos θ = 1 + t ^ 2 - 2 * t * Real.cos θ + (y + (t - 2 * Real.cos θ)) * (y - t) -/ ring⟩
      simpa using ((d.comp (.log this)).comp (.linear (f := (· / 2)) 2⁻¹)).congr (b := (t - θ.cos) / D t) (by ring)
    | succ N ih =>
      --> ih : Slope (fun t => Real.log (D t) / 2 + ∑ k ∈ range N, t ^ (k + 1) / (↑k + 1) * Real.cos ((↑k + 1) * θ)) (t ^ N * (t * Real.cos (↑N * θ) - Real.cos ((↑N + 1) * θ)) / D t) t
      --> ⊢ Slope (fun t => Real.log (D t) / 2 + ∑ k ∈ range (N + 1), …) (t ^ (N + 1) * (t * Real.cos (↑(N + 1) * θ) - Real.cos ((↑(N + 1) + 1) * θ)) / D t) t
      simp only [sum_range_succ, ← add_assoc]
      --> ⊢ Slope (fun t => Real.log (D t) / 2 + ∑ k ∈ range N, … + t ^ (N + 1) / (↑N + 1) * Real.cos ((↑N + 1) * θ)) … t
      refine (ih.add ((Slope.pow N).comp (.linear (f := (· * ((N + 1) * θ).cos)) ((N + 1) * θ).cos))).congr ?_
      --> ⊢ t ^ N * (t * Real.cos (↑N * θ) - Real.cos ((↑N + 1) * θ)) / D t + Real.cos ((↑N + 1) * θ) * t ^ N = … / D t
      rw [Nat.cast_succ, add_one_mul (N + 1 : ℝ), show N * θ = (N + 1) * θ - θ by ring, Real.cos_add, Real.cos_sub]
      --> ⊢ t ^ N * (t * (Real.cos ((↑N + 1) * θ) * Real.cos θ + Real.sin ((↑N + 1) * θ) * Real.sin θ) - Real.cos ((↑N + 1) * θ)) / D t + Real.cos ((↑N + 1) * θ) * t ^ N = t ^ (N + 1) * (t * Real.cos ((↑N + 1) * θ) - (Real.cos ((↑N + 1) * θ) * Real.cos θ - Real.sin ((↑N + 1) * θ) * Real.sin θ)) / D t
      generalize (N + 1) * θ = a
      --> a : ℝ
      --> ⊢ t ^ N * (t * (Real.cos a * Real.cos θ + Real.sin a * Real.sin θ) - Real.cos a) / D t + Real.cos a * t ^ N = t ^ (N + 1) * (t * Real.cos a - (Real.cos a * Real.cos θ - Real.sin a * Real.sin θ)) / D t
      field_simp; dsimp [D]; /-> ⊢ t ^ N * (… - Real.cos a + Real.cos a * (1 + t ^ 2 - 2 * t * Real.cos θ)) = … -/ ring
  refine (Summable.hasSum_iff_tendsto_nat (.of_norm_bounded ((summable_geometric_of_lt_one h0 h1).mul_right q) fun k => ?_)).2 ?_
  --> k : ℕ  ⊢ ‖q ^ (k + 1) / ↑(k + 1) * Real.cos (↑(k + 1) * θ)‖ ≤ q ^ k * q
  · grw [norm_mul, Real.norm_of_nonneg (by positivity), Real.norm_eq_abs, Real.abs_cos_le_one, mul_one, ← pow_succ]
    --> ⊢ q ^ (k + 1) / ↑(k + 1) ≤ q ^ (k + 1)
    exact div_le_self (by positivity) (by simp)
  --> ⊢ Tendsto (fun n => ∑ i ∈ range n, q ^ (i + 1) / ↑(i + 1) * Real.cos (↑(i + 1) * θ)) atTop (𝓝 …)
  refine tendsto_sub_nhds_zero_iff.1 (squeeze_zero_norm (a := fun N => q * (q ^ N * (q * 1 + 1) / (1 - q) ^ 2)) (fun N => ?_) ?_)
  --> N : ℕ  ⊢ ‖∑ i ∈ range N, … - …‖ ≤ q * (q ^ N * (q * 1 + 1) / (1 - q) ^ 2)
  · obtain ⟨t, h, e⟩ := Slope.cauchy l (F N) fun _ => .linear (f := fun t => t) 1
    --> t : ℝ;  h : t ∈ Set.Ioo 0 q
    --> e : (q - 0) * (t ^ N * (t * Real.cos (↑N * θ) - Real.cos ((↑N + 1) * θ)) / D t) = (Real.log (D q) / 2 + ∑ k ∈ range N, q ^ (k + 1) / (↑k + 1) * Real.cos ((↑k + 1) * θ) - (Real.log (D 0) / 2 + ∑ k ∈ range N, 0 ^ (k + 1) / (↑k + 1) * Real.cos ((↑k + 1) * θ))) * 1
    have p := pos (Set.Ioo_subset_Icc_self h)
    --> p : (1 - q) ^ 2 ≤ D t
    have := gap.trans_le p
    --> this : 0 < D t
    obtain ⟨t0, t1⟩ := h
    --> t0 : 0 < t;  t1 : t < q
    calc _ = |q * (t ^ N * (t * (N * θ).cos - ((N + 1) * θ).cos) / D t)| := congrArg abs (by simp [D] at e ⊢; /-> e : q * (… / (1 + t ^ 2 - 2 * t * Real.cos θ)) = Real.log (1 + q ^ 2 - 2 * q * Real.cos θ) / 2 + …  ⊢ ∑ x ∈ range N, q ^ (x + 1) / (↑x + 1) * Real.cos ((↑x + 1) * θ) - … = q * (t ^ N * (t * Real.cos (↑N * θ) - Real.cos ((↑N + 1) * θ)) / (1 + t ^ 2 - 2 * t * Real.cos θ)) -/ linear_combination -e)
      _ ≤ _ := by
        grw [abs_mul, abs_div, abs_mul, abs_sub, abs_mul, Real.abs_cos_le_one, Real.abs_cos_le_one, abs_pow, abs_of_pos l, abs_of_pos t0, abs_of_pos this]
        --> ⊢ q * (t ^ N * (t * 1 + 1) / D t) ≤ q * (q ^ N * (q * 1 + 1) / (1 - q) ^ 2)
        gcongr
  --> ⊢ Tendsto (fun N => q * (q ^ N * (q * 1 + 1) / (1 - q) ^ 2)) atTop (𝓝 0)
  · simpa using (((tendsto_pow_atTop_nhds_zero_of_lt_one h0 h1).mul_const (q + 1)).div_const ((1 - q) ^ 2)).const_mul q

end Lite
end

section -- Block.Transfer
/-! The baseline: Monte Carlo over `h + 1` by `n` blocks with free or fixed boundary spins. -/

namespace SG.Block
open Function Problem Finset Chance
set_option maxHeartbeats 100000
set_option autoImplicit false
noncomputable section

open Classical in
theorem Zw_sign {S : Set Pt} {B : Finset Bond} {w : Bond → ℝ} {v : Pt} (av : Avoids B {v})
    (F : ℝ → ℕ → ℝ) {c : (Pt → Bool) → ℕ} (hc : Loc c) (dep : ∀ σ b, c (update σ v b) = c σ)
    (aff : ∀ s, (F (-1) s + F 1 s) / 2 = F 0 s) :
    Zw S B w (fun σ => F (sign (σ v)) (c σ)) (fun _ => false) =
      Zw S B w (fun σ => F (if v ∈ S then 0 else -1) (c σ)) fun _ => false := by
  by_cases h : v ∈ S
  --> h : v ∈ S
  · have := Zw_union (S := S) (w := w) (disjoint_empty_right B) av fun σ => F (sign (σ v)) (c σ)
    --> this : (Zw (S ∪ {v}) (B ∪ ∅) w fun σ => F (sign (σ v)) (c σ)) = Zw S B w (Zw {v} ∅ w fun σ => F (sign (σ v)) (c σ))
    rw [Set.union_singleton, Set.insert_eq_of_mem h, union_empty] at this
    --> this : (Zw S B w fun σ => F (sign (σ v)) (c σ)) = Zw S B w (Zw {v} ∅ w fun σ => F (sign (σ v)) (c σ))
    rw [this]; congr! 2
    --> x✝ : Pt → Bool  ⊢ Zw {v} ∅ w (fun σ => F (sign (σ v)) (c σ)) x✝ = F (if v ∈ S then 0 else -1) (c x✝)
    simp [Zw, avg_singleton, dep, aff, h]
  --> h : v ∉ S
  · exact Ex_congr fun τ => by simp [h]

variable (h n free : ℕ)

def pt (k : ℤ) : Pt := (k % (h + 1), k / (h + 1))
def idx (p : Pt) : ℤ := p.1 + (h + 1) * p.2
def done (k : ℕ) : Finset Pt := (range k).image fun i : ℕ => pt h i
def code (k : ℕ) (σ : Pt → Bool) : ℕ := enc (h + 1) fun i => σ (pt h (k - (h + 1) + i))
def sites : Set Pt := {p | free = 1 ∨ p ∈ rect (h + 1) n}
def sg (b : ℕ) : ℝ := 2 * b - 1
def left (k s : ℕ) : ℝ := if k % (h + 1) = 0 then (if free = 1 then 0 else -1) else sg (s / 2 ^ h)
def W (u : Bool → ℝ) (x : ℝ) (s b : ℕ) : ℝ :=
  (1 + u false * x * sg b) * (1 + u true * sg (s % 2) * sg b) / 2

def T (u : ℕ → Bool → ℝ) : ℕ → ℕ → ℝ
  | 0, s => if free = 1 then 1 / 2 ^ (h + 1) else if s = 0 then 1 else 0
  | k + 1, s =>
    let f a := T u k a * W (u k) (left h free k a) a (s / 2 ^ h)
    f (2 * (s % 2 ^ h)) + f (2 * (s % 2 ^ h) + 1)

def sample (u : ℕ → Bool → ℝ) : ℝ :=
  let z k := ∑ s ∈ range (2 ^ (h + 1)), T h free u k s
  ∑ k ∈ range ((h + 1) * n), Real.log (1 - (z (k + 1) / z k - 1) ^ 2) / 2

@[simp] theorem idx_pt (k : ℤ) : idx h (pt h k) = k := Int.emod_add_mul_ediv ..

@[simp] theorem pt_inj {j k : ℤ} : pt h j = pt h k ↔ j = k :=
  (LeftInverse.injective (idx_pt h)).eq_iff

theorem fresh (k : ℕ) : Fresh (done h k) (pt h k) := by
  have lt : ∀ p ∈ done h k, idx h p < idx h (pt h k) := by simp [done, -Prod.forall]
  exact ⟨fun e => (lt _ e).false, fun b e => by
    --> b : Bool;  e : pt h ↑k + dir b ∈ done h k  ⊢ False
    have := lt _ e; cases b <;> simp [idx, mul_add] at this; /-> e : pt h ↑k + dir true ∈ done h k;  this : ↑h + 1 < 0 -/ omega⟩

theorem done_succ (k : ℕ) : done h (k + 1) = insert (pt h k) (done h k) := by
  simp [done, range_add_one]

theorem pt_mem {k : ℕ} (hk : k < (h + 1) * n) : pt h k ∈ rect (h + 1) n := by
  simp only [mem_rect, pt]; norm_cast; /-> ⊢ (0 ≤ k % (h + 1) ∧ k % (h + 1) < h + 1) ∧ 0 ≤ k / (h + 1) ∧ k / (h + 1) < n -/ simp [Nat.div_lt_of_lt_mul hk, Nat.mod_lt, -Order.lt_add_one_iff]

theorem done_all : done h ((h + 1) * n) = rect (h + 1) n :=
  eq_of_subset_of_card_le (image_subset_iff.2 fun _ hk => pt_mem h n (mem_range.1 hk))
    (by rw [done, card_image_of_injective _ fun _ _ => by simp]; /-> ⊢ #(rect (h + 1) n) ≤ #(range ((h + 1) * n)) -/ simp)

theorem step (w : Bond → ℝ) (G : ℕ → ℝ) {k : ℕ} (hk : k < (h + 1) * n) :
    let F x s := W (fun b => w (pt h k, b)) x s 0 * G (s / 2) +
      W (fun b => w (pt h k, b)) x s 1 * G (2 ^ h + s / 2)
    Zw (sites h n free) (into (done h (k + 1))) w (fun σ => G (code h (k + 1) σ)) (fun _ => false) =
      Zw (sites h n free) (into (done h k)) w (fun σ => F (left h free k (code h k σ)) (code h k σ))
        fun _ => false := by
  intro F
  --> F : ℝ → ℕ → ℝ
  --> ⊢ (Zw (sites h n free) (into (done h (k + 1))) w (fun σ => G (code h (k + 1) σ)) fun x => false) = Zw (sites h n free) (into (done h k)) w (fun σ => F (left h free k (code h k σ)) (code h k σ)) fun x => false
  have e : siteOp w (pt h k) (fun σ => G (code h (k + 1) σ)) =
      fun σ => F (sign (σ (pt h k - (1, 0)))) (code h k σ) := by
    ext σ
    --> σ : Pt → Bool
    --> ⊢ siteOp w (pt h ↑k) (fun σ => G (code h (k + 1) σ)) σ = F (sign (σ (pt h ↑k - (1, 0)))) (code h k σ)
    have a (b) : code h (k + 1) (update σ (pt h k) b) = 2 ^ h * b.toNat + code h k σ / 2 ^ 1 := by
      rw [code, code, enc_div, enc_succ, add_comm]
      --> ⊢ (2 ^ h * (update σ (pt h ↑k) b (pt h (↑(k + 1) - (↑h + 1) + ↑h))).toNat + enc h fun i => update σ (pt h ↑k) b (pt h (↑(k + 1) - (↑h + 1) + ↑i))) = 2 ^ h * b.toNat + enc (h + 1 - 1) fun i => σ (pt h (↑k - (↑h + 1) + ↑(i + 1)))
      refine congrArg₂ _ (by simp) (enc_congr fun i hi => ?_)
      --> i : ℕ;  hi : i < h
      --> ⊢ update σ (pt h ↑k) b (pt h (↑(k + 1) - (↑h + 1) + ↑i)) = σ (pt h (↑k - (↑h + 1) + ↑(i + 1)))
      rw [update_of_ne (by simp; omega)]; congr 2; /-> ⊢ ↑(k + 1) - (↑h + 1) + ↑i = ↑k - (↑h + 1) + ↑(i + 1) -/ omega
    have b : code h k σ / 2 ^ 0 % 2 = (σ (pt h k - (0, 1))).toNat := by
      rw [code, enc_bit h.succ_pos]
      --> ⊢ (σ (pt h (↑k - (↑h + 1) + ↑0))).toNat = (σ (pt h ↑k - (0, 1))).toNat
      simp [pt, Int.sub_ediv_of_dvd, Int.ediv_self (show (h + 1 : ℤ) ≠ 0 by omega)]
    simp at b
    --> b : code h k σ % 2 = (σ (pt h ↑k - (0, 1))).toNat
    simp [siteOp, a, b, F, W, sg, sign_eq_toNat]; ring
  have loc (k) : Loc (code h k) := by unfold code; /-> ⊢ Loc fun σ => enc (h + 1) fun i => σ (pt h (↑k - (↑h + 1) + ↑i)) -/ fun_prop
  rw [done_succ, Zw_site_of_mem (fresh h k) (by exact .inr (pt_mem h n hk)) _, e]
  --> ⊢ (Zw (sites h n free) (into (done h k)) w (fun σ => F (sign (σ (pt h ↑k - (1, 0)))) (code h k σ)) fun x => false) = …
  have z : k % (h + 1) = 0 ↔ (pt h k).1 = 0 := by simp only [pt]; /-> ⊢ k % (h + 1) = 0 ↔ ↑k % (↑h + 1) = 0 -/ norm_cast
  have rng (j) : 0 ≤ (pt h j).1 ∧ (pt h j).1 < h + 1 :=
    ⟨Int.emod_nonneg _ (by omega), Int.emod_lt_of_pos _ (by omega)⟩
  by_cases c : (pt h k).1 = 0
  --> c : (pt h ↑k).1 = 0
  · have ne (j) : (pt h j).1 ≠ -1 := by linarith [rng j]
    rw [Zw_sign _ F (loc k) (fun σ b => enc_congr fun i _ => by simp [Prod.ext_iff, c, ne])
      fun s => by simp only [F, W]; /-> s : ℕ  ⊢ (long) -/ ring]
    --> ⊢ (Zw (sites h n free) (into (done h k)) w (fun σ => F (if pt h ↑k - (1, 0) ∈ sites h n free then 0 else -1) (code h k σ)) fun x => false) = …
    · simp [left, z, c, sites]
    --> ⊢ Avoids (into (done h k)) {pt h ↑k - (1, 0)}
    · rintro ⟨p, b⟩ hp
      --> p : Pt;  b : Bool;  hp : (p, b) ∈ into (done h k)
      --> ⊢ src (p, b) ∉ {pt h ↑k - (1, 0)} ∧ dst (p, b) ∉ {pt h ↑k - (1, 0)}
      obtain ⟨j, hj, rfl⟩ := mem_image.1 (mem_into.1 hp)
      --> j : ℕ;  hj : j ∈ range k;  hp : (pt h ↑j, b) ∈ into (done h k)
      --> ⊢ src (pt h ↑j, b) ∉ {pt h ↑k - (1, 0)} ∧ dst (pt h ↑j, b) ∉ {pt h ↑k - (1, 0)}
      refine ⟨?_, by simp [Prod.ext_iff, c, ne]⟩
      --> ⊢ src (pt h ↑j, b) ∉ {pt h ↑k - (1, 0)}
      cases b
      --> hp : (pt h ↑j, false) ∈ into (done h k)  ⊢ src (pt h ↑j, false) ∉ {pt h ↑k - (1, 0)}
      · simpa using (mem_range.1 hj).ne
      --> hp : (pt h ↑j, true) ∈ into (done h k)  ⊢ src (pt h ↑j, true) ∉ {pt h ↑k - (1, 0)}
      · simp [Prod.ext_iff, c, ne]
  --> c : ¬(pt h ↑k).1 = 0
  · have a : pt h (k - (h + 1) + h) = pt h k - (1, 0) := by
      have := rng k
      --> this : 0 ≤ (pt h ↑k).1 ∧ (pt h ↑k).1 < ↑h + 1
      have e := idx_pt h k
      --> e : idx h (pt h ↑k) = ↑k
      rw [pt, Prod.ext_iff, and_comm, Int.ediv_emod_unique (by omega)]
      --> ⊢ (pt h ↑k - (1, 0)).1 + (↑h + 1) * (pt h ↑k - (1, 0)).2 = ↑k - (↑h + 1) + ↑h ∧ 0 ≤ (pt h ↑k - (1, 0)).1 ∧ (pt h ↑k - (1, 0)).1 < ↑h + 1
      simp [idx] at e ⊢; /-> e : (pt h ↑k).1 + (↑h + 1) * (pt h ↑k).2 = ↑k  ⊢ (pt h ↑k).1 - 1 + (↑h + 1) * (pt h ↑k).2 = ↑k - (↑h + 1) + ↑h ∧ 1 ≤ (pt h ↑k).1 ∧ (pt h ↑k).1 ≤ ↑h + 1 -/ omega
    have b (σ) : code h k σ / 2 ^ h = (σ (pt h k - (1, 0))).toNat := by
      rw [code, enc_div]; /-> ⊢ (enc (h + 1 - h) fun i => σ (pt h (↑k - (↑h + 1) + ↑(i + h)))) = (σ (pt h ↑k - (1, 0))).toNat -/ simp [enc, a]
    simp [left, z, c, b, sg, sign_eq_toNat]

theorem sum_even_odd (f : ℕ → ℝ) (H : ℕ) :
    ∑ s ∈ range (H + H), f s = ∑ r ∈ range H, (f (2 * r) + f (2 * r + 1)) := by
  rw [← two_mul]
  --> ⊢ ∑ s ∈ range (2 * H), f s = ∑ r ∈ range H, (f (2 * r) + f (2 * r + 1))
  induction H with
  --> ⊢ ∑ s ∈ range (2 * 0), f s = ∑ r ∈ range 0, (f (2 * r) + f (2 * r + 1))
  | zero => rfl
  --> ih : ∑ s ∈ range (2 * H), f s = ∑ r ∈ range H, (f (2 * r) + f (2 * r + 1))
  --> ⊢ ∑ s ∈ range (2 * (H + 1)), f s = ∑ r ∈ range (H + 1), (f (2 * r) + f (2 * r + 1))
  | succ H ih => rw [show 2 * (H + 1) = 2 * H + 1 + 1 by ring, sum_range_succ, sum_range_succ, sum_range_succ, ih, add_assoc]

theorem T_spec (w : Bond → ℝ) (G : ℕ → ℝ) {k : ℕ} (hk : k ≤ (h + 1) * n) :
    ∑ s ∈ range (2 ^ (h + 1)), T h free (fun k b => w (pt h k, b)) k s * G s =
      Zw (sites h n free) (into (done h k)) w (fun σ => G (code h k σ)) fun _ => false := by
  induction k generalizing G with
  | zero =>
    --> hk : 0 ≤ (h + 1) * n
    --> ⊢ ∑ s ∈ range (2 ^ (h + 1)), T h free (fun k b => w (pt h ↑k, b)) 0 s * G s = Zw (sites h n free) (into (done h 0)) w (fun σ => G (code h 0 σ)) fun x => false
    simp only [T, Zw, avg, done, range_zero, image_empty, into_empty, wt_empty, one_mul, code]
    --> ⊢ ∑ s ∈ range (2 ^ (h + 1)), (if free = 1 then 1 / 2 ^ (h + 1) else if s = 0 then 1 else 0) * G s = Ex fun τ => G (enc (h + 1) fun i => mix (sites h n free) τ (fun x => false) (pt h (↑0 - (↑h + 1) + ↑i)))
    by_cases f : free = 1
    --> f : free = 1
    · simp only [mix, sites, f, true_or, Set.mem_ofPred, if_true]
      --> ⊢ ∑ x ∈ range (2 ^ (h + 1)), 1 / 2 ^ (h + 1) * G x = Ex fun τ => G (enc (h + 1) fun i => τ (pt h (↑0 - (↑h + 1) + ↑i)))
      rw [Ex_comp (fun ω => G (enc (h + 1) ω)) fun _ _ => by simp, Ex_enc, ← mul_sum]; /-> ⊢ 1 / 2 ^ (h + 1) * ∑ i ∈ range (2 ^ (h + 1)), G i = (∑ k ∈ range (2 ^ (h + 1)), G k) / 2 ^ (h + 1) -/ ring
    --> f : ¬free = 1
    · have e (τ) : (enc (h + 1) fun i => mix (sites h n free) τ (fun _ => false)
          (pt h ((0 : ℕ) - (h + 1) + i))) = enc (h + 1) fun _ => false := enc_congr fun i hi => by
        --> τ : Pt → Bool;  i : ℕ;  hi : i < h + 1
        --> ⊢ mix (sites h n free) τ (fun x => false) (pt h (↑0 - (↑h + 1) + ↑i)) = false
        have : (pt h ((0 : ℕ) - (h + 1) + i)).2 < 0 := Int.ediv_neg_of_neg_of_pos (by omega) (by omega)
        simp only [mix, sites, f, Set.mem_ofPred, mem_rect, this.not_ge]; /-> ⊢ (if False ∨ (0 ≤ (pt h (↑0 - (↑h + 1) + ↑i)).1 ∧ (pt h (↑0 - (↑h + 1) + ↑i)).1 < ↑(h + 1)) ∧ False ∧ (pt h (↑0 - (↑h + 1) + ↑i)).2 < ↑n then τ (pt h (↑0 - (↑h + 1) + ↑i)) else false) = false -/ simp
      --> e : ∀ (τ : Pt → Bool), (enc (h + 1) fun i => mix (sites h n free) τ (fun x => false) (pt h (↑0 - (↑h + 1) + ↑i))) = enc (h + 1) fun x => false
      simp only [e]; /-> ⊢ … = Ex fun τ => G (enc (h + 1) fun x => false) -/ simp [f, enc]
  | succ k ih =>
    --> ih : ∀ (G : ℕ → ℝ), k ≤ (h + 1) * n → ∑ s ∈ range (2 ^ (h + 1)), T h free (fun k b => w (pt h ↑k, b)) k s * G s = Zw (sites h n free) (into (done h k)) w (fun σ => G (code h k σ)) fun x => false
    --> hk : k + 1 ≤ (h + 1) * n
    --> ⊢ ∑ s ∈ range (2 ^ (h + 1)), T h free (fun k b => w (pt h ↑k, b)) (k + 1) s * G s = Zw (sites h n free) (into (done h (k + 1))) w (fun σ => G (code h (k + 1) σ)) fun x => false
    rw [step h n free w G hk, ← ih (fun s => W _ (left h free k s) s 0 * G (s / 2) +
      W _ (left h free k s) s 1 * G (2 ^ h + s / 2)) (by omega), Nat.two_pow_succ, sum_range_add,
      sum_even_odd, ← sum_add_distrib]
    refine sum_congr rfl fun r hr => ?_
    --> r : ℕ;  hr : r ∈ range (2 ^ h)  ⊢ (long)
    rw [mem_range] at hr
    --> hr : r < 2 ^ h  ⊢ (long)
    simp [T, Nat.mod_eq_of_lt hr, Nat.div_eq_of_lt hr, Nat.mul_add_div]; ring

theorem sample_eq (J : Bond → Bool) : sample h n free (fun k b => cw J (pt h k, b)) =
    ∑ k ∈ range ((h + 1) * n), gain (kinkW (sites h n free) (done h k) (cw J) (pt h k)) := by
  refine sum_congr rfl fun k hk => ?_
  --> k : ℕ;  hk : k ∈ range ((h + 1) * n)
  --> ⊢ Real.log (1 - ((fun k => ∑ s ∈ range (2 ^ (h + 1)), T h free (fun k b => cw J (pt h ↑k, b)) k s) (k + 1) / (fun k => ∑ s ∈ range (2 ^ (h + 1)), T h free (fun k b => cw J (pt h ↑k, b)) k s) k - 1) ^ 2) / 2 = …
  rw [mem_range] at hk
  --> hk : k < (h + 1) * n
  have := @T_spec h n free (cw J) fun _ => 1
  --> this : ∀ {k : ℕ}, k ≤ (h + 1) * n → ∑ s ∈ range (2 ^ (h + 1)), T h free (fun k b => cw J (pt h ↑k, b)) k s * 1 = Zw (sites h n free) (into (done h k)) (cw J) (fun σ => 1) fun x => false
  simp only [mul_one] at this ⊢
  --> this : ∀ {k : ℕ}, k ≤ (h + 1) * n → ∑ x ∈ range (2 ^ (h + 1)), T h free (fun k b => cw J (pt h ↑k, b)) k x = …
  --> ⊢ Real.log (1 - ((∑ s ∈ range (2 ^ (h + 1)), T h free (fun k b => cw J (pt h ↑k, b)) (k + 1) s) / … - 1) ^ 2) / 2 = …
  rw [this hk, this hk.le, done_succ, Zw_one_site (soft_cw J) (fresh h k) (by exact .inr (pt_mem h n hk)),
    mul_div_cancel_left₀ _ (Zw_pos (soft_cw J) ..).ne', gain]
  --> ⊢ Real.log (1 - (1 + cw J (pt h ↑k, false) * cw J (pt h ↑k, true) * kinkW (sites h n free) (done h k) (cw J) (pt h ↑k) - 1) ^ 2) / 2 = Real.log (1 - th ^ 4 * kinkW (sites h n free) (done h k) (cw J) (pt h ↑k) ^ 2) / 2
  congr 3
  --> ⊢ (1 + cw J (pt h ↑k, false) * cw J (pt h ↑k, true) * kinkW (sites h n free) (done h k) (cw J) (pt h ↑k) - 1) ^ 2 = th ^ 4 * kinkW (sites h n free) (done h k) (cw J) (pt h ↑k) ^ 2
  simp only [add_sub_cancel_left, mul_pow, cw, sign_sq]; /-> ⊢ th ^ 2 * 1 * (th ^ 2 * 1) * … = th ^ 4 * kinkW (sites h n free) (done h k) (cw J) (pt h ↑k) ^ 2 -/ ring

def drawn (d : Draw) (k : ℕ) (b : Bool) : ℝ := th * sg (randint d (2 * k + b.toNat) 2)

def num (e : Bond) : ℕ := 2 * (idx h e.1).toNat + e.2.toNat

theorem drawn_eq (d : Draw) : drawn d = fun (k : ℕ) b => cw (fun e => bits 1 d (num h e)) (pt h k, b) := by
  ext k b
  --> k : ℕ;  b : Bool  ⊢ drawn d k b = cw (fun e => bits 1 d (num h e)) (pt h ↑k, b)
  have := randint_eq_enc 1 d
  --> this : ∀ (j : ℕ), randint d j (2 ^ 1) = enc 1 fun i => bits 1 d (1 * j + i)
  simp [enc] at this
  --> this : ∀ (j : ℕ), randint d j 2 = (bits 1 d j).toNat
  simp [drawn, this, cw, num, sg, sign_eq_toNat]

theorem sample_mem (d : Draw) : sample h n free (drawn d) ∈ Set.Icc ((h + 1) * n * gain 1) 0 := by
  rw [drawn_eq h, sample_eq]
  --> ⊢ ∑ k ∈ range ((h + 1) * n), gain (kinkW (sites h n free) (done h k) (cw fun e => bits 1 d (num h e)) (pt h ↑k)) ∈ Set.Icc ((↑h + 1) * ↑n * gain 1) 0
  have m (S P J p) := gain_mem (c := kinkW S P (cw J) p) (abs_fixed_le (soft_cw J) (by simp) _)
  --> m : ∀ (S : Set Pt) (P : Finset Pt) (J : Bond → Bool) (p : Pt), gain (kinkW S P (cw J) p) ∈ Set.Icc (gain 1) 0
  exact ⟨le_of_eq_of_le (by simp) (sum_le_sum fun _ _ => (m _ _ _ _).1), sum_nonpos fun _ _ => (m _ _ _ _).2⟩

theorem sample_ev (l : ℝ) : Ev (fun d => l * sample h n free (drawn d))
    (l * FW (sites h n free) (into (rect (h + 1) n))) := by
  have loc (P p) : Loc fun J => gain (kinkW (sites h n free) P (cw J) p) := by unfold kinkW; /-> ⊢ Loc fun J => gain (fixed (sites h n free) (into P) (cw J) (fun σ => sign (σ (p - (1, 0))) * sign (σ (p - (0, 1)))) fun x => false) -/ fun_prop
  have e (K) (hK : K ≤ (h + 1) * n) : FW (sites h n free) (into (done h K)) =
      ∑ k ∈ range K, Ex fun J => gain (kinkW (sites h n free) (done h k) (cw J) (pt h k)) := by
    induction K with
    --> hK : 0 ≤ (h + 1) * n  ⊢ FW (sites h n free) (into (done h 0)) = ∑ k ∈ range 0, …
    | zero => simp [FW, Zw, avg, done]
    | succ K ih =>
      --> ih : K ≤ (h + 1) * n → FW (sites h n free) (into (done h K)) = ∑ k ∈ range K, Ex fun J => gain (kinkW (sites h n free) (done h k) (cw J) (pt h ↑k))
      --> hK : K + 1 ≤ (h + 1) * n  ⊢ FW (sites h n free) (into (done h (K + 1))) = ∑ k ∈ range (K + 1), …
      rw [done_succ, FW_site (fresh h K) (by exact .inr (pt_mem h n hK)), ih (by omega), sum_range_succ]
  simp only [← done_all, e _ le_rfl, drawn_eq h, sample_eq, mul_sum]
  --> ⊢ Ev (fun d => ∑ i ∈ range ((h + 1) * n), l * gain (kinkW (sites h n free) (done h i) (cw fun e => bits 1 d (num h e)) (pt h ↑i))) (∑ i ∈ range ((h + 1) * n), l * Ex fun J => gain (kinkW (sites h n free) (done h i) (cw J) (pt h ↑i)))
  refine Ev.sum fun k _ => ?_
  --> k : ℕ;  x✝ : k ∈ range ((h + 1) * n)
  --> ⊢ Ev (fun d => l * gain (kinkW (sites h n free) (done h k) (cw fun e => bits 1 d (num h e)) (pt h ↑k))) (l * Ex fun J => gain (kinkW (sites h n free) (done h k) (cw J) (pt h ↑k)))
  rw [← Ex_comp_of_injOn (S := into (done h k)) (g := num h) _ _ (loc ..), ← Ex_const_mul]
  --> ⊢ Ev … (Ex fun ω => l * gain (kinkW (sites h n free) (done h k) (cw fun i => ω (num h i)) (pt h ↑k)))
  · exact Ev.ofBits 1 _ (((loc ..).subst fun ω e => ω (num h e)).comp (l * ·))
  --> ⊢ DependsOn (fun J => gain (kinkW (sites h n free) (done h k) (cw J) (pt h ↑k))) ↑(into (done h k))
  · exact fun x y e => congrArg gain (kinkW_congr fun b hb => by simp [cw, e b hb])
  --> ⊢ Set.InjOn (num h) ↑(into (done h k))
  · rintro ⟨p, a⟩ hp ⟨q, b⟩ hq
    --> p : Pt;  a : Bool;  hp : (p, a) ∈ ↑(into (done h k));  q : Pt;  b : Bool
    --> hq : (q, b) ∈ ↑(into (done h k))  ⊢ num h (p, a) = num h (q, b) → (p, a) = (q, b)
    obtain ⟨i, -, rfl⟩ := mem_image.1 (mem_into.1 hp)
    --> i : ℕ;  hp : (pt h ↑i, a) ∈ ↑(into (done h k))
    --> ⊢ num h (pt h ↑i, a) = num h (q, b) → (pt h ↑i, a) = (q, b)
    obtain ⟨j, -, rfl⟩ := mem_image.1 (mem_into.1 hq)
    --> j : ℕ;  hq : (pt h ↑j, b) ∈ ↑(into (done h k))
    --> ⊢ num h (pt h ↑i, a) = num h (pt h ↑j, b) → (pt h ↑i, a) = (pt h ↑j, b)
    cases a <;> cases b <;> simp [num] <;> omega

/-- `l = 1` with free boundary spins, or `l = -1` with fixed ones. -/
theorem bound {l s m b ψ C : ℝ} {N : ℕ} {P : Draw → Prop}
    (facts : (1 : ℝ) / 10 ^ 9 < law.real {d | P d})
    (hP : ∀ d, P d → C ≤ (∑ i ∈ range N, (fun x => x - ψ * (x - m) ^ 2 / s)
      (-l * sample h n free (drawn (part d i)))) / N)
    (side : free = 1 ∧ l = 1 ∧ m - b * s ≤ 0 ∨ free = 0 ∧ l = -1 ∧ m - b * s ≤ (h + 1) * n * gain 1)
    (pos : 0 < n ∧ N ≠ 0 ∧ 0 < s ∧ 0 < b) (hψ : Real.exp (-b - ψ * b ^ 2) ≤ 1 - b) :
    l * excess ≤ (20.7233 * (s / N) - C) / ((h + 1) * n) := by
  obtain ⟨hn, hN, hs, hb⟩ := pos
  --> hn : 0 < n;  hN : N ≠ 0;  hs : 0 < s;  hb : 0 < b
  have := (Est.mean hN fun _ _ => (sample_ev h n free (-l)).toEst_quad hs m hb hψ fun d => by
    --> x✝ : x✝¹ < N;  d : Draw  ⊢ m - b * s ≤ -l * sample h n free (drawn d)
    have := sample_mem h n free d
    --> this : sample h n free (drawn d) ∈ Set.Icc ((↑h + 1) * ↑n * gain 1) 0
    obtain ⟨-, rfl, _⟩ | ⟨-, rfl, _⟩ := side <;> linarith [this.1, this.2]).final (by positivity) hP facts
  --> this : C - 20.7233 * (s / ↑N) < -l * FW (sites h n free) (into (rect (h + 1) n))
  obtain ⟨lo, hi⟩ := excess_mem_block h.succ_pos hn
  --> lo : FW (↑(rect h.succ n)) (into (rect h.succ n)) / (↑h.succ * ↑n) ≤ excess
  --> hi : excess ≤ FE (into (rect h.succ n)) / (↑h.succ * ↑n)
  rw [le_div_iff₀ (by positivity)] at hi ⊢
  --> hi : excess * (↑h.succ * ↑n) ≤ FE (into (rect h.succ n))
  --> ⊢ l * excess * ((↑h + 1) * ↑n) ≤ 20.7233 * (s / ↑N) - C
  rw [div_le_iff₀ (by positivity)] at lo
  --> lo : FW (↑(rect h.succ n)) (into (rect h.succ n)) ≤ excess * (↑h.succ * ↑n)
  push_cast at lo hi
  --> lo : FW (↑(rect h.succ n)) (into (rect h.succ n)) ≤ excess * ((↑h + 1) * ↑n)
  --> hi : excess * ((↑h + 1) * ↑n) ≤ FE (into (rect h.succ n))
  obtain ⟨rfl, rfl, -⟩ | ⟨rfl, rfl, -⟩ := side <;> simp [sites, FW_univ, -mem_rect] at this <;> linarith

end
end SG.Block
end

section -- Block.Lo
open SG SG.Block
set_option maxHeartbeats 100000

theorem num_t : Numerics.t = th := th_eq.symm

theorem num_T (d : Chance.Draw) (k s : ℕ) :
    Numerics.sample.T (fun i => Chance.randint d i 2) k s = T 10 0 (drawn d) k s := by
  induction k generalizing s with
  --> ⊢ Numerics.sample.T (fun i => Chance.randint d i 2) 0 s = T 10 0 (drawn d) 0 s
  | zero => rw [Numerics.sample.T, T]; norm_num
  --> ih : ∀ (s : ℕ), Numerics.sample.T (fun i => Chance.randint d i 2) k s = T 10 0 (drawn d) k s
  --> ⊢ Numerics.sample.T (fun i => Chance.randint d i 2) (k + 1) s = T 10 0 (drawn d) (k + 1) s
  | succ k ih => rw [Numerics.sample.T, T]; simp [ih, Numerics.W, W, left, drawn, num_t, Numerics.sg, sg]

theorem num_sample (d : Chance.Draw) : Numerics.sample d = sample 10 60 0 (drawn d) := by
  simp only [Numerics.sample, sample, num_T, Nat.reduceAdd, Nat.reducePow, Nat.reduceMul]
end

section -- Block.Up
open SG SG.Block
set_option maxHeartbeats 100000

theorem num_t : Numerics.t = th := th_eq.symm

theorem num_T (d : Chance.Draw) (k s : ℕ) :
    Numerics.sample.T (fun i => Chance.randint d i 2) k s = T 10 1 (drawn d) k s := …  -- left out, as it's much like another proof

theorem num_sample (d : Chance.Draw) : Numerics.sample d = sample 10 60 1 (drawn d) := by
  simp only [Numerics.sample, sample, num_T, Nat.reduceAdd, Nat.reducePow, Nat.reduceMul]
end

section -- Gen.Prelude
-- Left out here: the definitions of erf, boys and psd.
end

section -- Spec.Mean
/-! The disorder: fair bits and two Markov chains of letters, which run from high variable numbers to low ones. -/

namespace SG
open Numerics Finset
set_option maxHeartbeats 100000
set_option autoImplicit false
noncomputable section

abbrev dsize (x : ℕ) : ℕ := m_size (m_kind x)

theorem m_size_pos (k : ℕ) : 0 < m_size k := by unfold m_size; /-> ⊢ 0 < if k = 0 then 2 else 2 * max m_nL 1 -/ split_ifs <;> omega

theorem m_size_even (k : ℕ) : m_size k % 2 = 0 := by unfold m_size; /-> ⊢ (if k = 0 then 2 else 2 * max m_nL 1) % 2 = 0 -/ split_ifs <;> omega

theorem m_prob_nonneg (k h a : ℕ) : 0 ≤ m_prob k h a := by unfold m_prob; /-> ⊢ 0 ≤ ↑(m_weight k h a) / 2 ^ m_width k -/ positivity

@[ext] structure Dis where
  val : ℕ → ℕ
  lt : ∀ x, val x < dsize x

instance Dis.coeFun : CoeFun Dis fun _ => ℕ → ℕ := ⟨Dis.val⟩

instance Dis.inhabited : Inhabited Dis := ⟨fun _ => 0, fun _ => m_size_pos _⟩

/-- Gives the variables of `S` the values `v`. -/
def Dis.over (D : Dis) (S : Finset ℕ) (v : ℕ → ℕ) : Dis :=
  ⟨fun x => if x ∈ S then v x % dsize x else D x, fun x => by
    --> ⊢ (if x ∈ S then v x % dsize x else D.val x) < dsize x
    split_ifs; /-> h✝ : x ∈ S  ⊢ v x % dsize x < dsize x -/ exacts [Nat.mod_lt _ (m_size_pos _), D.lt x]⟩

def Dis.set (D : Dis) (x a : ℕ) : Dis := D.over {x} fun _ => a

/-- Equal outside `S`. -/
def Dis.Agree (S : Finset ℕ) (D D' : Dis) : Prop := ∀ x ∉ S, D x = D' x

/-- Flips the bit or the letter's sign where `v` is odd. -/
def Dis.flip (D : Dis) (v : ℕ → ℕ) : Dis :=
  ⟨fun x => D x / 2 * 2 + (D x + v x) % 2, fun x => by have := D.lt x; have : dsize x % 2 = 0 := m_size_even _; /-> ⊢ D.val x / 2 * 2 + (D.val x + v x) % 2 < dsize x -/ omega⟩

/-- The label that the variables from `n` on hand inwards, on the side `k` (1 left, 2 right). -/
def Dis.label (D : Dis) (k n : ℕ) : ℕ :=
  if n < m_nX then if m_kind n = k then m_near (D n) else D.label k (n + 1) else 0

def Dis.pair (D : Dis) (n : ℕ) : ℕ := D.label 1 n * m_K + D.label 2 n

/-- The letters of `S` fit their labels. -/
def Dis.Valid (S : Finset ℕ) (D : Dis) : Prop := ∀ x ∈ S, m_kind x ≠ 0 → m_far (D x) = D.label (m_kind x) (x + 1)

def Dis.pack (D : Dis) (lo hi : ℕ) : ℕ := ∑ x ∈ Ico lo hi, m_span lo x * D x

def Dis.word (D : Dis) (i : ℕ) : ℕ := D.pack (m_start i) (m_start (i + 1))

def dprob (D : Dis) (x a : ℕ) : ℝ := m_prob (m_kind x) (D.label (m_kind x) (x + 1)) a

/-- The law of `x` depends on `y`. -/
def Needs (x y : ℕ) : Prop := x < y ∧ m_kind x ≠ 0 ∧ m_kind y = m_kind x

def Inward (S : Finset ℕ) : Prop := ∀ x, ∀ y ∈ S, Needs x y → x ∈ S

def mean1 (x : ℕ) (f : Dis → ℝ) (D : Dis) : ℝ := ∑ a ∈ range (dsize x), dprob D x a * f (D.set x a)

/-- The mean over the variables of `S`, the others being those of `D`. -/
@[irreducible] def mean (S : Finset ℕ) (f : Dis → ℝ) : Dis → ℝ := (S.sort (· ≥ ·)).foldr mean1 f

/-- For every value of the variables outside `S`, the mean of `f` over those in `S` is at least `c`. -/
def Low (f : Dis → ℝ) (S : Finset ℕ) (c : ℝ) : Prop := ∀ D, c ≤ mean S f D

variable {ι : Type*} {S T : Finset ℕ} {D D' D'' : Dis} {f g : Dis → ℝ} {x y a b k n lo hi : ℕ} {c : ℝ} {v : ℕ → ℕ}

@[simp] theorem Dis.over_val : D.over S v x = if x ∈ S then v x % dsize x else D x := rfl

@[simp] theorem Dis.set_val : D.set x a y = if y = x then a % dsize x else D y := by
  simp +contextual [Dis.set]

@[simp] theorem Dis.mod_val : D x % dsize x = D x := Nat.mod_eq_of_lt (D.lt x)

@[simp] theorem Dis.over_empty : D.over ∅ v = D := rfl

@[simp] theorem Dis.set_set : (D.set x a).set x b = D.set x b := by ext; /-> ⊢ ((D.set x a).set x b).val x✝ = (D.set x b).val x✝ -/ simp +contextual

theorem Dis.set_comm (h : x ≠ y) (a b : ℕ) : (D.set x a).set y b = (D.set y b).set x a := by
  ext; simp; /-> ⊢ (if x✝ = y then b % dsize y else if x✝ = x then a % dsize x else D.val x✝) = if x✝ = x then a % dsize x else if x✝ = y then b % dsize y else D.val x✝ -/ grind

theorem Dis.over_insert : D.over (insert x S) v = (D.set x (v x)).over S v := by ext; simp; /-> ⊢ (if x✝ = x ∨ x✝ ∈ S then v x✝ % dsize x✝ else D.val x✝) = if x✝ ∈ S then v x✝ % dsize x✝ else if x✝ = x then v x % dsize x else D.val x✝ -/ grind

theorem Dis.Agree.rfl : D.Agree S D := fun _ _ => Eq.refl _
theorem Dis.Agree.symm (h : D.Agree S D') : D'.Agree S D := fun x hx => (h x hx).symm
theorem Dis.Agree.trans (h : D.Agree S D') (k : D'.Agree S D'') : D.Agree S D'' :=
  fun x hx => (h x hx).trans (k x hx)
theorem Dis.Agree.mono (h : D.Agree S D') (k : S ⊆ T) : D.Agree T D' := fun x hx => h x fun e => hx (k e)
theorem Dis.agree_over : (D.over S v).Agree S D := fun _ hx => if_neg hx
theorem Dis.agree_set (h : x ∈ S) : (D.set x a).Agree S D := Dis.agree_over.mono (by simpa)

theorem Dis.Agree.eq (h : D.Agree (range n) D') (hx : n ≤ x) : D x = D' x := h x (by simpa)

@[simp] theorem Dis.flip_val : D.flip v x = D x / 2 * 2 + (D x + v x) % 2 := rfl

/-! ### Words -/

theorem m_span_eq (lo hi : ℕ) : m_span lo hi = ∏ x ∈ Ico lo hi, dsize x := by
  fun_induction m_span with
  --> h : x✝ < hi;  ih : m_span (x✝ + 1) hi = ∏ x ∈ Ico (x✝ + 1) hi, dsize x
  --> ⊢ m_size (m_kind x✝) * m_span (x✝ + 1) hi = ∏ x ∈ Ico x✝ hi, dsize x
  | case1 _ h ih => rw [ih, prod_eq_prod_Ico_succ_bot h]
  --> h : ¬x✝ < hi  ⊢ 1 = ∏ x ∈ Ico x✝ hi, dsize x
  | case2 _ h => simp [Ico_eq_empty h]

theorem m_span_pos (lo hi : ℕ) : 0 < m_span lo hi := by simp [m_span_eq, m_size_pos]

@[simp] theorem m_span_self : m_span n n = 1 := by simp [m_span_eq]
@[simp] theorem m_span_one : m_span n (n + 1) = dsize n := by simp [m_span_eq]

theorem m_span_mul (h : lo ≤ n) (k : n ≤ hi) : m_span lo n * m_span n hi = m_span lo hi := by
  simp only [m_span_eq, prod_Ico_consecutive _ h k]

@[simp] theorem Dis.pack_self : D.pack n n = 0 := by simp [pack]
@[simp] theorem Dis.pack_one : D.pack n (n + 1) = D n := by simp [pack]

theorem Dis.pack_split (h : lo ≤ n) (k : n ≤ hi) : D.pack lo hi = D.pack lo n + m_span lo n * D.pack n hi := by
  rw [pack, pack, pack, ← sum_Ico_consecutive _ h k, mul_sum, add_right_inj]
  --> ⊢ ∑ i ∈ Ico n hi, m_span lo i * D.val i = ∑ i ∈ Ico n hi, m_span lo n * (m_span n i * D.val i)
  exact sum_congr rfl fun x hx => by rw [← mul_assoc, m_span_mul h (mem_Ico.1 hx).1]

theorem Dis.pack_lt (D : Dis) (lo hi : ℕ) : D.pack lo hi < m_span lo hi := by
  fun_induction m_span with
  --> n : ℕ;  h : n < hi;  ih : D.pack (n + 1) hi < m_span (n + 1) hi
  --> ⊢ D.pack n hi < m_size (m_kind n) * m_span (n + 1) hi
  | case1 n h ih => rw [pack_split n.le_succ h, pack_one, m_span_one]; /-> ⊢ D.val n + dsize n * D.pack n.succ hi < m_size (m_kind n) * m_span (n + 1) hi -/ nlinarith [D.lt n]
  --> h : ¬x✝ < hi  ⊢ D.pack x✝ hi < 1
  | case2 _ h => simp [pack, Ico_eq_empty h]

theorem Dis.pack_div (h : lo ≤ n) (k : n ≤ hi) : D.pack lo hi / m_span lo n = D.pack n hi := by
  rw [pack_split h k, Nat.add_mul_div_left _ _ (m_span_pos ..), Nat.div_eq_of_lt (pack_lt ..), zero_add]

theorem Dis.pack_mod (h : lo ≤ n) (k : n ≤ hi) : D.pack lo hi % m_span lo n = D.pack lo n := by
  rw [pack_split h k, Nat.add_mul_mod_self_left, Nat.mod_eq_of_lt (pack_lt ..)]

theorem Dis.pack_digit (h : lo ≤ x) (k : x < hi) : D.pack lo hi / m_span lo x % dsize x = D x := by
  rw [pack_div h k.le, ← m_span_one, pack_mod x.le_succ k, pack_one]

theorem Dis.pack_congr (h : ∀ x, lo ≤ x → x < hi → D x = D' x) : D.pack lo hi = D'.pack lo hi :=
  sum_congr rfl fun x hx => by rw [(mem_Ico.1 hx).elim (h x)]

/-! ### Labels -/

theorem Dis.label_congr (h : ∀ x, n ≤ x → m_kind x = k → D x / 2 = D' x / 2) : D.label k n = D'.label k n := by
  fun_induction D.label k n <;> rw [label.eq_def D'] <;> grind [m_near]

theorem Dis.label_set (h : x < n ∨ m_kind x ≠ k) : (D.set x a).label k n = D.label k n :=
  label_congr fun y _ _ => by rw [set_val, if_neg (by grind)]

@[simp] theorem Dis.label_flip : (D.flip v).label k n = D.label k n := label_congr fun _ _ _ => by simp; /-> ⊢ (D.val x✝² / 2 * 2 + (D.val x✝² + v x✝²) % 2) / 2 = D.val x✝² / 2 -/ omega

@[simp] theorem Dis.pair_flip : (D.flip v).pair n = D.pair n := by simp [pair]

theorem Dis.Agree.label (h : D.Agree (range n) D') (k : ℕ) : D.label k n = D'.label k n :=
  label_congr fun _ hx _ => by rw [h.eq hx]

theorem Dis.Agree.pair (h : D.Agree (range n) D') : D.pair n = D'.pair n := by simp only [Dis.pair, h.label]

theorem dprob_nonneg (D : Dis) (x a : ℕ) : 0 ≤ dprob D x a := m_prob_nonneg ..

theorem dprob_bit (h : m_kind x = 0) : dprob D x a = 1 / 2 := by simp [dprob, m_prob, m_weight, m_width, h]

theorem dprob_set (h : ¬Needs x y) : dprob (D.set y b) x a = dprob D x a := by
  by_cases k : m_kind x = 0
  --> k : m_kind x = 0
  · simp only [dprob_bit k]
  --> k : ¬m_kind x = 0
  · rw [dprob, Dis.label_set (by unfold Needs at h; omega), dprob]

theorem inward_range (n : ℕ) : Inward (range n) := fun _ _ h k => mem_range.2 (k.1.trans (mem_range.1 h))

/-! ### Means -/

@[simp] theorem mean_empty : mean ∅ f = f := by simp [mean]

theorem mean_insert_max (h : ∀ y ∈ S, y < x) (f : Dis → ℝ) (D : Dis) :
    mean (insert x S) f D = ∑ a ∈ range (dsize x), dprob D x a * mean S f (D.set x a) := by
  unfold mean; rw [sort_insert _ (fun y hy => (h y hy).le) fun k => (h x k).false]; /-> ⊢ List.foldr mean1 f (x :: S.sort fun x1 x2 => x1 ≥ x2) D = ∑ a ∈ range (dsize x), dprob D x a * List.foldr mean1 f (S.sort fun x1 x2 => x1 ≥ x2) (D.set x a) -/ rfl

theorem mean_singleton (x : ℕ) (f : Dis → ℝ) (D : Dis) :
    mean {x} f D = ∑ a ∈ range (dsize x), dprob D x a * f (D.set x a) := by
  simpa using mean_insert_max (S := ∅) (x := x) (by simp) f D

theorem mean_range_succ (n : ℕ) (f : Dis → ℝ) (D : Dis) :
    mean (range (n + 1)) f D = ∑ a ∈ range (dsize n), dprob D n a * mean (range n) f (D.set n a) := by
  rw [range_add_one, mean_insert_max (by simp)]

theorem mean_insert (h : x ∉ S) (k : ∀ y ∈ S, ¬Needs x y) (f : Dis → ℝ) (D : Dis) :
    mean (insert x S) f D = ∑ a ∈ range (dsize x), dprob D x a * mean S f (D.set x a) := by
  induction S using induction_on_max generalizing D with
  --> h : x ∉ ∅;  k : ∀ y ∈ ∅, ¬Needs x y
  --> ⊢ mean (insert x ∅) f D = ∑ a ∈ range (dsize x), dprob D x a * mean ∅ f (D.set x a)
  | empty => exact mean_insert_max (by simp) f D
  | insert y S hy ih =>
    --> y : ℕ;  hy : ∀ x ∈ S, x < y
    --> ih : x ∉ S → (∀ y ∈ S, ¬Needs x y) → ∀ (D : Dis), mean (insert x S) f D = ∑ a ∈ range (dsize x), dprob D x a * mean S f (D.set x a)
    --> h : x ∉ insert y S;  k : ∀ y_1 ∈ insert y S, ¬Needs x y_1
    --> ⊢ mean (insert x (insert y S)) f D = ∑ a ∈ range (dsize x), dprob D x a * mean (insert y S) f (D.set x a)
    obtain lt | lt : y < x ∨ x < y := by grind
    · exact mean_insert_max (by grind) f D
    rw [insert_comm, mean_insert_max (by grind)]
    --> ⊢ ∑ a ∈ range (dsize y), dprob D y a * mean (insert x S) f (D.set y a) = …
    simp only [ih (by grind) (by grind), mean_insert_max hy, mul_sum, dprob_set (k y (mem_insert_self ..)),
      dprob_set fun h => lt.not_gt h.1, Dis.set_comm lt.ne, mul_left_comm (dprob D x _)]
    --> ⊢ ∑ x_1 ∈ range (dsize y), ∑ i ∈ range (dsize x), dprob D y x_1 * (dprob D x i * mean S f ((D.set y x_1).set x i)) = ∑ x_1 ∈ range (dsize x), ∑ x_2 ∈ range (dsize y), dprob D y x_2 * (dprob D x x_1 * mean S f ((D.set y x_2).set x x_1))
    exact sum_comm

theorem mean_union (h : Disjoint S T) (k : ∀ x ∈ S, ∀ y ∈ T, ¬Needs x y) (f : Dis → ℝ) :
    mean (S ∪ T) f = mean S (mean T f) := by
  induction S using induction_on_max with
  --> h : Disjoint ∅ T;  k : ∀ x ∈ ∅, ∀ y ∈ T, ¬Needs x y  ⊢ mean (∅ ∪ T) f = mean ∅ (mean T f)
  | empty => simp
  | insert x S hx ih =>
    --> x : ℕ;  hx : ∀ x_1 ∈ S, x_1 < x
    --> ih : Disjoint S T → (∀ x ∈ S, ∀ y ∈ T, ¬Needs x y) → mean (S ∪ T) f = mean S (mean T f)
    --> h : Disjoint (insert x S) T;  k : ∀ x_1 ∈ insert x S, ∀ y ∈ T, ¬Needs x_1 y
    --> ⊢ mean (insert x S ∪ T) f = mean (insert x S) (mean T f)
    rw [disjoint_insert_left] at h
    --> h : x ∉ T ∧ Disjoint S T
    ext D; /-> D : Dis  ⊢ mean (insert x S ∪ T) f D = mean (insert x S) (mean T f) D -/ rw [insert_union, mean_insert (by grind) (by grind [Needs]), mean_insert_max hx, ih h.2 (by grind)]

theorem mean_sdiff (i : Inward S) (h : S ⊆ T) (f : Dis → ℝ) : mean T f = mean (T \ S) (mean S f) := by
  rw [← mean_union sdiff_disjoint fun x hx y hy k => (mem_sdiff.1 hx).2 (i x y hy k), sdiff_union_of_subset h]

theorem mean_range (h : lo ≤ hi) (f : Dis → ℝ) : mean (range hi) f = mean (Ico lo hi) (mean (range lo) f) := by
  rw [mean_sdiff (inward_range _) (range_mono h)]; congr; ext; /-> ⊢ a✝ ∈ range hi \ range lo ↔ a✝ ∈ Ico lo hi -/ simp [and_comm]

theorem mean_sum (S : Finset ℕ) (s : Finset ι) (f : ι → Dis → ℝ) (D : Dis) :
    mean S (fun D => ∑ i ∈ s, f i D) D = ∑ i ∈ s, mean S (f i) D := by
  induction S using induction_on_max generalizing D with
  --> ⊢ mean ∅ (fun D => ∑ i ∈ s, f i D) D = ∑ i ∈ s, mean ∅ (f i) D
  | empty => simp
  --> x : ℕ;  hx : ∀ x_1 ∈ S, x_1 < x
  --> ih : ∀ (D : Dis), mean S (fun D => ∑ i ∈ s, f i D) D = ∑ i ∈ s, mean S (f i) D
  --> ⊢ mean (insert x S) (fun D => ∑ i ∈ s, f i D) D = ∑ i ∈ s, mean (insert x S) (f i) D
  | insert x S hx ih => simp only [mean_insert_max hx, ih, mul_sum]; /-> ⊢ ∑ x_1 ∈ range (dsize x), ∑ i ∈ s, dprob D x x_1 * mean S (f i) (D.set x x_1) = ∑ x_1 ∈ s, ∑ a ∈ range (dsize x), dprob D x a * mean S (f x_1) (D.set x a) -/ exact sum_comm

theorem mean_add (S : Finset ℕ) (f g : Dis → ℝ) (D : Dis) :
    mean S (fun D => f D + g D) D = mean S f D + mean S g D := by
  simpa using mean_sum S univ ![f, g] D

/-- A factor that does not depend on the variables of `S`. -/
theorem mean_mul (h : ∀ D', D'.Agree S D → g D' = g D) (f : Dis → ℝ) :
    mean S (fun D => g D * f D) D = g D * mean S f D := by
  generalize g D = c at h
  --> c : ℝ;  h : ∀ (D' : Dis), Dis.Agree S D' D → g D' = c
  --> ⊢ mean S (fun D => g D * f D) D = c * mean S f D
  induction S using induction_on_max generalizing D with
  --> h : ∀ (D' : Dis), Dis.Agree ∅ D' D → g D' = c  ⊢ mean ∅ (fun D => g D * f D) D = c * mean ∅ f D
  | empty => simp [h D .rfl]
  | insert x S hx ih =>
    --> x : ℕ;  hx : ∀ x_1 ∈ S, x_1 < x
    --> ih : ∀ {D : Dis}, (∀ (D' : Dis), Dis.Agree S D' D → g D' = c) → mean S (fun D => g D * f D) D = c * mean S f D
    --> h : ∀ (D' : Dis), Dis.Agree (insert x S) D' D → g D' = c
    --> ⊢ mean (insert x S) (fun D => g D * f D) D = c * mean (insert x S) f D
    simp only [mean_insert_max hx, mul_sum, mul_left_comm c,
      ih fun D' e => h D' ((e.mono (subset_insert ..)).trans (Dis.agree_set (mem_insert_self ..)))]

theorem mean_const_mul (S : Finset ℕ) (c : ℝ) (f : Dis → ℝ) (D : Dis) :
    mean S (fun D => c * f D) D = c * mean S f D := mean_mul (g := fun _ => c) (fun _ _ => rfl) f

theorem mean_mul_const (S : Finset ℕ) (c : ℝ) (f : Dis → ℝ) (D : Dis) :
    mean S (fun D => f D * c) D = mean S f D * c := by simp only [mul_comm _ c, mean_const_mul]

theorem mean_div (S : Finset ℕ) (c : ℝ) (f : Dis → ℝ) (D : Dis) :
    mean S (fun D => f D / c) D = mean S f D / c := mean_mul_const S c⁻¹ f D

theorem mean_neg (S : Finset ℕ) (f : Dis → ℝ) (D : Dis) : mean S (fun D => -f D) D = -mean S f D := by
  simpa using mean_const_mul S (-1) f D

theorem mean_sub (S : Finset ℕ) (f g : Dis → ℝ) (D : Dis) :
    mean S (fun D => f D - g D) D = mean S f D - mean S g D := by
  simp only [sub_eq_add_neg, mean_add, mean_neg]

theorem mean_mono_valid (h : ∀ D', D'.Agree S D → D'.Valid S → f D' ≤ g D') : mean S f D ≤ mean S g D := by
  induction S using induction_on_max generalizing D with
  --> h : ∀ (D' : Dis), Dis.Agree ∅ D' D → Dis.Valid ∅ D' → f D' ≤ g D'  ⊢ mean ∅ f D ≤ mean ∅ g D
  | empty => simp [h D .rfl nofun]
  | insert x S hx ih =>
    --> x : ℕ;  hx : ∀ x_1 ∈ S, x_1 < x
    --> ih : ∀ {D : Dis}, (∀ (D' : Dis), Dis.Agree S D' D → Dis.Valid S D' → f D' ≤ g D') → mean S f D ≤ mean S g D
    --> h : ∀ (D' : Dis), Dis.Agree (insert x S) D' D → Dis.Valid (insert x S) D' → f D' ≤ g D'
    --> ⊢ mean (insert x S) f D ≤ mean (insert x S) g D
    simp only [mean_insert_max hx]
    --> ⊢ ∑ a ∈ range (dsize x), dprob D x a * mean S f (D.set x a) ≤ ∑ a ∈ range (dsize x), dprob D x a * mean S g (D.set x a)
    refine sum_le_sum fun a ha => ?_
    --> a : ℕ;  ha : a ∈ range (dsize x)
    --> ⊢ dprob D x a * mean S f (D.set x a) ≤ dprob D x a * mean S g (D.set x a)
    by_cases z : dprob D x a = 0
    --> z : dprob D x a = 0
    · simp [z]
    --> z : ¬dprob D x a = 0
    refine mul_le_mul_of_nonneg_left (ih fun D' e ok => ?_) (dprob_nonneg ..)
    --> D' : Dis;  e : Dis.Agree S D' (D.set x a);  ok : Dis.Valid S D'  ⊢ f D' ≤ g D'
    have e' := (e.mono (subset_insert ..)).trans (Dis.agree_set (mem_insert_self ..))
    --> e' : Dis.Agree (insert x S) D' D
    refine h D' e' (forall_mem_insert .. |>.2 ⟨fun k => by_contra fun ne => z ?_, ok⟩)
    --> k : m_kind x ≠ 0;  ne : ¬m_far (D'.val x) = D'.label (m_kind x) (x + 1)  ⊢ dprob D x a = 0
    rw [(e'.mono (T := range (x + 1)) (by grind)).label, e x fun k => (hx x k).false] at ne
    --> ne : ¬m_far ((D.set x a).val x) = D.label (m_kind x) (x + 1)
    simp [Nat.mod_eq_of_lt (mem_range.1 ha)] at ne
    --> ne : ¬m_far a = D.label (m_kind x) (x + 1)
    simp [dprob, m_prob, m_weight, k, ne]

theorem mean_mono (h : ∀ D', D'.Agree S D → f D' ≤ g D') : mean S f D ≤ mean S g D :=
  mean_mono_valid fun _ e _ => h _ e

theorem mean_congr (h : ∀ D', D'.Agree S D → f D' = g D') : mean S f D = mean S g D :=
  (mean_mono fun _ e => (h _ e).le).antisymm (mean_mono fun _ e => (h _ e).ge)

theorem mean_flip (S : Finset ℕ) (v : ℕ → ℕ) (f : Dis → ℝ) (D : Dis) :
    mean S (fun D => f (D.flip v)) D = mean S f (D.flip v) := by
  induction S using induction_on_max generalizing D with
  --> ⊢ mean ∅ (fun D => f (D.flip v)) D = mean ∅ f (D.flip v)
  | empty => simp
  | insert x S hx ih =>
    --> x : ℕ;  hx : ∀ x_1 ∈ S, x_1 < x
    --> ih : ∀ (D : Dis), mean S (fun D => f (D.flip v)) D = mean S f (D.flip v)
    --> ⊢ mean (insert x S) (fun D => f (D.flip v)) D = mean (insert x S) f (D.flip v)
    simp only [mean_insert_max hx, ih]
    --> ⊢ ∑ x_1 ∈ range (dsize x), dprob D x x_1 * mean S f ((D.set x x_1).flip v) = ∑ a ∈ range (dsize x), dprob (D.flip v) x a * mean S f ((D.flip v).set x a)
    have : dsize x % 2 = 0 := m_size_even _
    have lt : ∀ a ∈ range (dsize x), a / 2 * 2 + (a + v x) % 2 ∈ range (dsize x) := by simp; /-> ⊢ ∀ a < dsize x, a / 2 * 2 + (a + v x) % 2 < dsize x -/ omega
    refine sum_nbij' _ _ lt lt (by omega) (by omega) fun a ha => congrArg₂ _ ?_ (congrArg _ ?_)
    --> a : ℕ;  ha : a ∈ range (dsize x)  ⊢ dprob D x a = dprob (D.flip v) x (a / 2 * 2 + (a + v x) % 2)
    · unfold dprob m_prob m_weight m_far
      --> ⊢ ↑(if m_kind x = 0 then 1 else if m_in (a / 2) = D.label (m_kind x) (x + 1) then m_w (a / 2) else 0) / 2 ^ m_width (m_kind x) = ↑(if m_kind x = 0 then 1 else if m_in ((a / 2 * 2 + (a + v x) % 2) / 2) = (D.flip v).label (m_kind x) (x + 1) then m_w ((a / 2 * 2 + (a + v x) % 2) / 2) else 0) / 2 ^ m_width (m_kind x)
      rw [Dis.label_flip, show (a / 2 * 2 + (a + v x) % 2) / 2 = a / 2 by omega]
    --> a : ℕ;  ha : a ∈ range (dsize x)  ⊢ (D.set x a).flip v = (D.flip v).set x (a / 2 * 2 + (a + v x) % 2)
    · ext y
      --> y : ℕ  ⊢ ((D.set x a).flip v).val y = ((D.flip v).set x (a / 2 * 2 + (a + v x) % 2)).val y
      by_cases h : y = x <;> simp [h, Nat.mod_eq_of_lt, mem_range.1 ha, mem_range.1 (lt a ha)]

variable [ModelFacts]

theorem m_K_pos : 0 < m_K := ModelFacts.sizes.1

theorem m_size_letter (h : k ≠ 0) : m_size k = 2 * m_nL := by
  rw [m_size, if_neg h, max_eq_left ModelFacts.sizes.2.1]

theorem half_lt_nL (h : a < m_size k) : a / 2 < m_nL := by
  have := ModelFacts.sizes; unfold m_size at h; /-> h : a < if k = 0 then 2 else 2 * max m_nL 1;  this : 0 < m_K ∧ 0 < m_nL ∧ 0 < m_nE ∧ m_typ 0 = 0 ∧ m_start 0 = 0 ∧ m_start m_nW = m_nX -/ split_ifs at h <;> omega

theorem m_near_lt (h : a < m_size k) : m_near a < m_K := (ModelFacts.letter _ (half_lt_nL h)).2.1

theorem Dis.label_lt (D : Dis) (k n : ℕ) : D.label k n < m_K := by
  fun_induction label
  --> h✝¹ : x✝ < m_nX;  h✝ : m_kind x✝ = k  ⊢ m_near (D.val x✝) < m_K
  exacts [m_near_lt (D.lt _), ‹_›, m_K_pos]

@[simp] theorem Dis.pair_div : D.pair n / m_K = D.label 1 n := by
  rw [pair, mul_comm, Nat.mul_add_div m_K_pos, Nat.div_eq_of_lt (label_lt ..)]; /-> ⊢ D.label 1 n + 0 = D.label 1 n -/ rfl

@[simp] theorem Dis.pair_mod : D.pair n % m_K = D.label 2 n := Nat.mul_add_mod_of_lt (label_lt ..)

theorem Dis.pair_lt (D : Dis) (n : ℕ) : D.pair n < m_K * m_K :=
  (Nat.div_lt_iff_lt_mul m_K_pos).1 (pair_div.trans_lt (label_lt ..))

theorem Dis.pair_step (h : n < m_nX) : D.pair n = m_step (m_kind n) (D n) (D.pair (n + 1)) := by
  rw [m_step, pair_div, pair_mod, pair, label.eq_def D 1 n, label.eq_def D 2 n, pair]; /-> ⊢ ((if n < m_nX then if m_kind n = 1 then m_near (D.val n) else D.label 1 (n + 1) else 0) * m_K + if n < m_nX then if m_kind n = 2 then m_near (D.val n) else D.label 2 (n + 1) else 0) = if m_kind n = 1 then m_near (D.val n) * m_K + D.label 2 (n + 1) else if m_kind n = 2 then D.label 1 (n + 1) * m_K + m_near (D.val n) else D.label 1 (n + 1) * m_K + D.label 2 (n + 1) -/ grind

theorem dprob_eq (h : x < m_nX) : dprob D x a = m_prob (m_kind x) (m_side (m_kind x) (D.pair (x + 1))) a := by
  have := (ModelFacts.gad x h).2.2.2
  --> this : m_kind x < 3
  rw [dprob, m_side]
  --> ⊢ m_prob (m_kind x) (D.label (m_kind x) (x + 1)) a = m_prob (m_kind x) (if m_kind x = 1 then D.pair (x + 1) / m_K else D.pair (x + 1) % m_K) a
  interval_cases m_kind x <;> simp [m_prob, m_weight]

theorem m_start_mono (h : lo ≤ hi) (k : hi ≤ m_nW) : m_start lo ≤ m_start hi := by
  induction hi, h using Nat.le_induction with
  --> k : lo ≤ m_nW  ⊢ m_start lo ≤ m_start lo
  | base => rfl
  --> n : ℕ;  hmn✝ : lo ≤ n;  ih : n ≤ m_nW → m_start lo ≤ m_start n;  k : n + 1 ≤ m_nW
  --> ⊢ m_start lo ≤ m_start (n + 1)
  | succ n _ ih => exact (ih (by omega)).trans (ModelFacts.start n k).le

theorem m_start_le (h : n ≤ m_nW) : m_start n ≤ m_nX := (m_start_mono h le_rfl).trans_eq ModelFacts.sizes.2.2.2.2.2

theorem sum_m_prob (k : ℕ) (h : b < m_K) : ∑ a ∈ range (m_size k), m_prob k b a = 1 := by
  simp only [m_prob, ← sum_div]
  --> ⊢ (∑ i ∈ range (m_size k), ↑(m_weight k b i)) / 2 ^ m_width k = 1
  rw [div_eq_one_iff_eq (by positivity)]
  --> ⊢ ∑ i ∈ range (m_size k), ↑(m_weight k b i) = 2 ^ m_width k
  norm_cast
  --> ⊢ ∑ x ∈ range (m_size k), m_weight k b x = 2 ^ m_width k
  have := ModelFacts.total b h
  --> this : ∑ a ∈ range (m_size 1), m_weight 1 b a = 2 ^ m_width 1
  by_cases k = 0 <;> simp_all [m_size, m_weight, m_width]

@[simp] theorem sum_dprob (D : Dis) (x : ℕ) : ∑ a ∈ range (dsize x), dprob D x a = 1 := sum_m_prob _ (D.label_lt ..)

@[simp] theorem mean_const (S : Finset ℕ) (c : ℝ) (D : Dis) : mean S (fun _ => c) D = c := by
  induction S using induction_on_max generalizing D with
  --> ⊢ mean ∅ (fun x => c) D = c
  | empty => simp
  --> x : ℕ;  hx : ∀ x_1 ∈ S, x_1 < x;  ih : ∀ (D : Dis), mean S (fun x => c) D = c
  --> ⊢ mean (insert x S) (fun x => c) D = c
  | insert x S hx ih => simp [mean_insert_max hx, ih, ← sum_mul]

theorem le_mean (h : ∀ D', D'.Agree S D → c ≤ f D') : c ≤ mean S f D :=
  (mean_const S c D).ge.trans (mean_mono h)

theorem mean_le (h : ∀ D', D'.Agree S D → f D' ≤ c) : mean S f D ≤ c :=
  (mean_mono h).trans_eq (mean_const S c D)

theorem Low.mono (h : Low f S c) (i : Inward S) (k : S ⊆ T) : Low f T c := fun D => by
  --> ⊢ c ≤ mean T f D
  rw [mean_sdiff i k]; /-> ⊢ c ≤ mean (T \ S) (mean S f) D -/ exact le_mean fun _ _ => h _

/-- The law of the variables below `n` depends only on the label pair. -/
theorem mean_range_mono (hn : n ≤ m_nX) (e : D.pair n = D'.pair n)
    (h : ∀ E E' : Dis, E.Agree (range n) D → E'.Agree (range n) D' →
      (∀ x < n, E x = E' x ∧ E.pair x = E'.pair x) → f E ≤ g E') : mean (range n) f D ≤ mean (range n) g D' := by
  induction n generalizing D D' with
  --> hn : 0 ≤ m_nX;  e : D.pair 0 = D'.pair 0
  --> h : ∀ (E E' : Dis), Dis.Agree (range 0) E D → Dis.Agree (range 0) E' D' → (∀ x < 0, …) → f E ≤ g E'
  --> ⊢ mean (range 0) f D ≤ mean (range 0) g D'
  | zero => simpa using h D D' .rfl .rfl
  | succ n ih =>
    --> ih : ∀ {D D' : Dis}, n ≤ m_nX → D.pair n = D'.pair n → (∀ (E E' : Dis), Dis.Agree (range n) E D → Dis.Agree (range n) E' D' → (∀ x < n, E.val x = E'.val x ∧ E.pair x = E'.pair x) → f E ≤ g E') → mean (range n) f D ≤ mean (range n) g D'
    --> hn : n + 1 ≤ m_nX;  e : D.pair (n + 1) = D'.pair (n + 1)
    --> h : ∀ (E E' : Dis), Dis.Agree (range (n + 1)) E D → Dis.Agree (range (n + 1)) E' D' → (∀ x < n + 1, …) → f E ≤ g E'
    --> ⊢ mean (range (n + 1)) f D ≤ mean (range (n + 1)) g D'
    simp only [mean_range_succ, dprob_eq hn, e]
    --> ⊢ ∑ x ∈ range (dsize n), m_prob (m_kind n) (m_side (m_kind n) (D'.pair (n + 1))) x * mean (range n) f (D.set n x) ≤ ∑ x ∈ range (dsize n), m_prob (m_kind n) (m_side (m_kind n) (D'.pair (n + 1))) x * mean (range n) g (D'.set n x)
    refine sum_le_sum fun a _ => mul_le_mul_of_nonneg_left ?_ (m_prob_nonneg ..)
    --> a : ℕ;  x✝ : a ∈ range (dsize n)  ⊢ mean (range n) f (D.set n a) ≤ mean (range n) g (D'.set n a)
    have s {D : Dis} : (D.set n a).Agree (range (n + 1)) D := Dis.agree_set (by simp)
    have e : (D.set n a).pair n = (D'.set n a).pair n := by simp [Dis.pair_step hn, s.pair, e]
    refine ih (by omega) e fun E E' k k' eq => h E E' ((k.mono (by simp)).trans s) ((k'.mono (by simp)).trans s) ?_
    --> E E' : Dis;  k : Dis.Agree (range n) E (D.set n a);  k' : Dis.Agree (range n) E' (D'.set n a)
    --> eq : ∀ x < n, E.val x = E'.val x ∧ E.pair x = E'.pair x
    --> ⊢ ∀ x < n + 1, E.val x = E'.val x ∧ E.pair x = E'.pair x
    exact Nat.forall_lt_succ_right.2 ⟨eq, by simp [k n, k' n, k.pair, k'.pair, e]⟩

theorem mean_agree (hn : n ≤ m_nX) (h : D.Agree (range n) D') (f : Dis → ℝ) :
    mean (range n) f D = mean (range n) f D' := by
  have {D D' : Dis} (h : D.Agree (range n) D') := mean_range_mono (f := f) hn h.pair fun E E' k k' e =>
    (congrArg f (Dis.ext (funext fun x => (x.lt_or_ge n).elim (e x · |>.1) ((k.trans h).trans k'.symm).eq))).le
  --> this : ∀ {D D' : Dis}, Dis.Agree (range n) D D' → mean (range n) f D ≤ mean (range n) f D'
  exact (this h).antisymm (this h.symm)

end
end SG
end

section -- Spec.Model
/-! The spin system. Gadget `e` has the sites `m_site e i`. Gadget 0 is the end: its sites are the legs, and its weight is 1. -/

namespace SG
open Numerics Finset Problem
set_option maxHeartbeats 100000
set_option autoImplicit false
noncomputable section

/-- `x i j` is the correlation of the spins `i < j`. -/
abbrev Mat := ℕ → ℕ → ℝ

/-- Bit `j` is 1 if the legs `j` and `j + 1` differ. -/
def legBits (σ : ℕ → Bool) : ℕ := enc 3 fun j => xor (σ (m_site 0 j)) (σ (m_site 0 (j + 1)))

def pfaff (x : Mat) : ℝ := x 0 1 * x 2 3 - x 0 2 * x 1 3 + x 0 3 * x 1 2

/-- The law of `legBits`. -/
def lawOf (x : Mat) (s : ℕ) : ℝ :=
  let a := m_sign s; let b := m_sign (s / 2); let c := m_sign (s / 4)
  (1 + a * x 0 1 + b * x 1 2 + a * b * x 0 2 + c * x 2 3 + a * c * pfaff x + b * c * x 1 3 + a * b * c * x 0 3) / 8

structure Phys (x : Mat) : Prop where
  anti : ∀ i j, x j i = -x i j
  pos : ∀ s < 8, 0 < lawOf x s

/-- The weight of a gadget with at most three sites. -/
def ten (n : ℕ) (M : Mat) (s : ℕ → Bool) : ℝ := 1 + ∑ j ∈ range n, ∑ i ∈ range j, M i j * sign (s i) * sign (s j)

abbrev gdeg (e : ℕ) : ℕ := m_deg (m_typ e)

abbrev gmat (D : Dis) (e : ℕ) : Mat := m_mat (m_typ e) (D (m_var e))

def fac (D : Dis) (e : ℕ) (σ : ℕ → Bool) : ℝ := ten (gdeg e) (gmat D e) fun i => σ (m_site e i)

def weight (G : Finset ℕ) (D : Dis) (σ : ℕ → Bool) : ℝ := ∏ e ∈ G, fac D e σ

@[simp] theorem m_sign_zero : m_sign 0 = 1 := rfl
@[simp] theorem m_sign_one : m_sign 1 = -1 := rfl
@[simp] theorem abs_m_sign (a : ℕ) : |m_sign a| = 1 := by unfold m_sign; /-> ⊢ |if a % 2 = 0 then 1 else -1| = 1 -/ split_ifs <;> simp
theorem m_sign_add (a b : ℕ) : m_sign (a + b) = m_sign a * m_sign b := by unfold m_sign; /-> ⊢ (if (a + b) % 2 = 0 then 1 else -1) = (if a % 2 = 0 then 1 else -1) * if b % 2 = 0 then 1 else -1 -/ grind
theorem m_sign_eq (a : ℕ) : m_sign a = (-1) ^ a := by induction a <;> simp [m_sign_add, pow_succ, *]
theorem m_sign_toNat (b : Bool) : m_sign b.toNat = -sign b := by cases b <;> simp

theorem m_t_eq : m_t = th := th_eq.symm

theorem bond_pos (a : ℕ) : 0 < 1 + m_t * m_sign a := by
  rw [m_t_eq, m_sign]; /-> ⊢ 0 < 1 + th * if a % 2 = 0 then 1 else -1 -/ split_ifs <;> linarith [th_pos, th_lt_one]

theorem sum_lawOf (x : Mat) : ∑ s ∈ range 8, lawOf x s = 1 := by simp [sum_range_succ, lawOf, m_sign]; ring

theorem Phys.abs_lt {x : Mat} (h : Phys x) {i j : ℕ} (hi : i < 4) (hj : j < 4) : |x i j| < 1 := by
  wlog le : i ≤ j
  --> this : ∀ {x : Mat}, Phys x → ∀ {i j : ℕ}, i < 4 → j < 4 → i ≤ j → |x i j| < 1;  le : ¬i ≤ j
  · rw [h.anti, abs_neg]; /-> ⊢ |x j i| < 1 -/ exact this h hj hi (by omega)
  --> le : i ≤ j
  have p := h.pos
  --> p : ∀ s < 8, 0 < lawOf x s
  have := h.anti i i
  --> this : x i i = -x i i
  simp only [Nat.forall_lt_succ_right] at p
  --> p : ((((((((∀ m < 0, 0 < lawOf x m) ∧ 0 < lawOf x 0) ∧ 0 < lawOf x 1) ∧ 0 < lawOf x 2) ∧ 0 < lawOf x 3) ∧ 0 < lawOf x 4) ∧ 0 < lawOf x 5) ∧ 0 < lawOf x 6) ∧ 0 < lawOf x 7
  simp [lawOf, m_sign] at p
  casesm* _ ∧ _
  --> right✝⁶ : x 0 3 < 1 + -x 0 1 + -x 1 2 + x 0 2 + -x 2 3 + pfaff x + x 1 3
  --> right✝⁵ : 0 < 1 + x 0 1 + -x 1 2 + -x 0 2 + -x 2 3 + -pfaff x + x 1 3 + x 0 3
  --> right✝⁴ : 0 < 1 + -x 0 1 + x 1 2 + -x 0 2 + -x 2 3 + pfaff x + -x 1 3 + x 0 3
  --> right✝³ : x 0 3 + x 1 3 + pfaff x + x 2 3 < 1 + x 0 1 + x 1 2 + x 0 2
  --> right✝² : 0 < 1 + -x 0 1 + -x 1 2 + x 0 2 + x 2 3 + -pfaff x + -x 1 3 + x 0 3
  --> right✝¹ : x 0 3 + x 1 3 < 1 + x 0 1 + -x 1 2 + -x 0 2 + x 2 3 + pfaff x
  --> left✝ : 0 < 1 + x 0 1 + x 1 2 + x 0 2 + x 2 3 + pfaff x + x 1 3 + x 0 3
  --> right✝ : x 0 3 < 1 + -x 0 1 + x 1 2 + -x 0 2 + x 2 3 + -pfaff x + x 1 3
  interval_cases j <;> interval_cases i <;> refine _root_.abs_lt.2 ⟨?_, ?_⟩ <;> linarith

theorem ten_congr {n : ℕ} {M : Mat} {s t : ℕ → Bool} (h : ∀ i < n, s i = t i) : ten n M s = ten n M t := by
  unfold ten; congr! 3; /-> a✝¹ : x✝¹ ∈ range n;  a✝ : x✝ ∈ range x✝¹  ⊢ M x✝ x✝¹ * sign (s x✝) * sign (s x✝¹) = M x✝ x✝¹ * sign (t x✝) * sign (t x✝¹) -/ grind

theorem ten_not (n : ℕ) (M : Mat) (s : ℕ → Bool) : ten n M (fun i => !s i) = ten n M s := by simp [ten]

theorem m_mat_anti (t a i j : ℕ) : m_mat t a j i = -m_mat t a i j := by unfold m_mat; /-> ⊢ (if j < i then m_corr t a j i else if i < j then -m_corr t a i j else 0) = -if i < j then m_corr t a i j else if j < i then -m_corr t a j i else 0 -/ grind

/-- A gadget's weight, given the parities `u` and `v` of its first and second gap. -/
def gapWt (t a u v : ℕ) : ℝ :=
  if t = 0 then 1 else if t = 1 then 1 + m_t * m_sign u else if t = 2 then 1 + m_t * m_sign (a + u) else
  if t = 3 then m_tri (a / 2) (a + u) (a + v) else m_tri (a / 2) (a + v) (a + u)

theorem ten_eq (t a : ℕ) (s : ℕ → Bool) :
    ten (m_deg t) (m_mat t a) s = gapWt t a ((s 0).toNat + (s 1).toNat) ((s 1).toNat + (s 2).toNat) := by
  have := sign_sq (s 1)
  --> this : sign (s 1) ^ 2 = 1
  have : m_sign a ^ 2 = 1 := by rw [← sq_abs]; /-> ⊢ |m_sign a| ^ 2 = 1 -/ simp
  obtain _ | _ | _ | _ | t := t <;>
    simp [ten, gapWt, m_deg, add_assoc, show ∀ t, ¬t + 4 < 3 by omega, m_mat, m_corr, sum_range_succ, m_tri, m_sign_add, m_sign_toNat] <;> grind

theorem fac_eq (D : Dis) (e : ℕ) (σ : ℕ → Bool) : fac D e σ = gapWt (m_typ e) (D (m_var e))
    ((σ (m_site e 0)).toNat + (σ (m_site e 1)).toNat) ((σ (m_site e 1)).toNat + (σ (m_site e 2)).toNat) := ten_eq ..

section
variable {ι : Type*} {T : (ι → Bool) → ℕ → Bool} (hT : ∀ v, Loc fun ω => T ω v)
include hT

@[fun_prop] theorem loc_legBits : Loc fun ω => legBits (T ω) := by unfold legBits; /-> ⊢ Loc fun ω => enc 3 fun j => T ω (m_site 0 j) ^^ T ω (m_site 0 (j + 1)) -/ fun_prop

@[fun_prop] theorem loc_ten (n : ℕ) (M : Mat) : Loc fun ω => ten n M (T ω) := by unfold ten; /-> ⊢ Loc fun ω => 1 + ∑ j ∈ range n, ∑ i ∈ range j, M i j * sign (T ω i) * sign (T ω j) -/ fun_prop

@[fun_prop] theorem loc_fac (D : Dis) (e : ℕ) : Loc fun ω => fac D e (T ω) := by unfold fac; /-> ⊢ Loc fun ω => ten (gdeg e) (gmat D e) fun i => T ω (m_site e i) -/ fun_prop

@[fun_prop] theorem loc_weight (G : Finset ℕ) (D : Dis) : Loc fun ω => weight G D (T ω) := by
  unfold weight; /-> ⊢ Loc fun ω => ∏ e ∈ G, fac D e (T ω) -/ fun_prop

end

theorem weight_not (G : Finset ℕ) (D : Dis) (σ : ℕ → Bool) : weight G D (fun v => !σ v) = weight G D σ :=
  prod_congr rfl fun _ _ => ten_not ..

variable [ModelFacts]

@[simp] theorem gdeg_zero : gdeg 0 = 4 := by simp [gdeg, m_deg, ModelFacts.sizes]

@[simp] theorem fac_zero (D : Dis) (σ : ℕ → Bool) : fac D 0 σ = 1 := by simp [fac_eq, gapWt, ModelFacts.sizes]

theorem m_tri_pos {l : ℕ} (h : l < m_nL) (u v : ℕ) : 0 < m_tri l u v := by
  rw [show m_tri l u v = m_tri l (u % 2) (v % 2) by simp [m_tri, m_sign]]
  --> ⊢ 0 < m_tri l (u % 2) (v % 2)
  cases u.mod_two_eq_zero_or_one <;> cases v.mod_two_eq_zero_or_one <;> simp only [*, ModelFacts.letter l h]

theorem gapWt_pos {a : ℕ} (h : a / 2 < m_nL) (t u v : ℕ) : 0 < gapWt t a u v := by
  unfold gapWt; /-> ⊢ 0 < if t = 0 then 1 else if t = 1 then 1 + m_t * m_sign u else if t = 2 then 1 + m_t * m_sign (a + u) else if t = 3 then m_tri (a / 2) (a + u) (a + v) else m_tri (a / 2) (a + v) (a + u) -/ split_ifs <;> simp only [one_pos, bond_pos, m_tri_pos h]

theorem fac_pos (D : Dis) (e : ℕ) (σ : ℕ → Bool) : 0 < fac D e σ := by
  rw [fac_eq]; /-> ⊢ 0 < gapWt (m_typ e) (D.val (m_var e)) ((σ (m_site e 0)).toNat + (σ (m_site e 1)).toNat) ((σ (m_site e 1)).toNat + (σ (m_site e 2)).toNat) -/ apply gapWt_pos (half_lt_nL (D.lt _))

theorem weight_pos (G : Finset ℕ) (D : Dis) (σ : ℕ → Bool) : 0 < weight G D σ := prod_pos fun _ _ => fac_pos ..

end
end SG
end

section -- Spec.End
/-! The reward of one move. Its mean is `m_sgn * (excess - guess)`. -/

namespace SG
open Numerics Finset
set_option maxHeartbeats 100000
set_option autoImplicit false
noncomputable section

/-- `p` is the law of `legBits`, times any positive number, and `q` is the label pair. -/
def rEnd (q : ℕ) (p : ℕ → ℝ) : ℝ := ∑ i ∈ range (m_nA q),
  m_coef q i * ((∑ g ∈ range 8, Real.log (∑ s ∈ range 8, m_atom q i (s ^^^ g) * p s)) / 8) - m_const q

/-- `x D` is the state of the legs, for some fixed outside of the whole model. -/
def reward (x : Dis → Mat) (D : Dis) : ℝ := rEnd (D.pair 0) (lawOf (x D))

variable {q u l : ℕ} {p p' : ℕ → ℝ}

theorem sum_range_xor {α : Type*} [AddCommMonoid α] (n : ℕ) (hu : u < 2 ^ n) (F : ℕ → α) :
    ∑ s ∈ range (2 ^ n), F (s ^^^ u) = ∑ s ∈ range (2 ^ n), F s := by
  have h : ∀ s ∈ range (2 ^ n), s ^^^ u ∈ range (2 ^ n) := by simp +contextual [Nat.xor_lt_two_pow, hu]
  exact sum_nbij' _ _ h h (by simp) (by simp) (by simp)

theorem sum_range_divMod {α : Type*} [AddCommMonoid α] (m n : ℕ) (F : ℕ → ℕ → α) :
    ∑ c ∈ range (m * n), F (c / n) (c % n) = ∑ i ∈ range m, ∑ j ∈ range n, F i j := by
  simp only [sum_range, ← Fintype.sum_prod_type']
  exact Fintype.sum_equiv finProdFinEquiv.symm _ _ fun _ => rfl

theorem rEnd_congr (h : ∀ s < 8, p s = p' s) : rEnd q p = rEnd q p' := by
  unfold rEnd; congr! 8; /-> a✝² : x✝² ∈ range (m_nA q);  a✝¹ : x✝¹ ∈ range 8;  a✝ : x✝ ∈ range 8  ⊢ p x✝ = p' x✝ -/ grind

theorem rEnd_xor (hu : u < 8) (p : ℕ → ℝ) : rEnd q (fun s => p (s ^^^ u)) = rEnd q p := by
  unfold rEnd
  --> ⊢ ∑ i ∈ range (m_nA q), m_coef q i * ((∑ g ∈ range 8, Real.log (∑ s ∈ range 8, m_atom q i (s ^^^ g) * (fun s => p (s ^^^ u)) s)) / 8) - m_const q = ∑ i ∈ range (m_nA q), m_coef q i * ((∑ g ∈ range 8, Real.log (∑ s ∈ range 8, m_atom q i (s ^^^ g) * p s)) / 8) - m_const q
  congr! 4
  --> a✝ : x✝ ∈ range (m_nA q)
  --> ⊢ ∑ g ∈ range 8, Real.log (∑ s ∈ range 8, m_atom q x✝ (s ^^^ g) * (fun s => p (s ^^^ u)) s) = ∑ g ∈ range 8, Real.log (∑ s ∈ range 8, m_atom q x✝ (s ^^^ g) * p s)
  refine (sum_range_xor 3 hu _).symm.trans ?_
  --> ⊢ ∑ s ∈ range (2 ^ 3), Real.log (∑ s_1 ∈ range 8, m_atom q x✝ (s_1 ^^^ (s ^^^ u)) * (fun s => p (s ^^^ u)) s_1) = …
  refine sum_congr rfl fun g _ => congrArg _ ((sum_range_xor 3 hu _).symm.trans (sum_congr rfl fun s _ => ?_))
  --> a✝ : x✝² ∈ range (m_nA q);  g : ℕ;  x✝¹ : g ∈ range 8;  s : ℕ;  x✝ : s ∈ range 8
  --> ⊢ m_atom q x✝² (s ^^^ u ^^^ (g ^^^ u)) * (fun s => p (s ^^^ u)) (s ^^^ u) = m_atom q x✝² (s ^^^ g) * p s
  simp [Nat.xor_assoc, Nat.xor_comm g]

variable [EndFacts]

theorem m_side_lt (hq : q < m_K * m_K) (k : ℕ) : m_side k q < m_K := by
  unfold m_side; split_ifs; /-> h✝ : k = 1  ⊢ q / m_K < m_K -/ exacts [Nat.div_lt_of_lt_mul hq, Nat.mod_lt _ m_K_pos]

theorem m_step_lt (hq : q < m_K * m_K) (hl : l / 2 < m_nL) (k : ℕ) : m_step k l q < m_K * m_K := by
  have := (ModelFacts.letter _ hl).2.1
  --> this : m_out (l / 2) < m_K
  have := Nat.div_lt_of_lt_mul hq
  --> this : q / m_K < m_K
  have := Nat.mod_lt q m_K_pos
  --> this : q % m_K < m_K
  unfold m_step m_near; /-> ⊢ (if k = 1 then m_out (l / 2) * m_K + q % m_K else if k = 2 then q / m_K * m_K + m_out (l / 2) else q) < m_K * m_K -/ split_ifs <;> nlinarith

theorem m_code_bij (hq : q < m_K * m_K) : Set.BijOn (m_code q) (range (m_nA q))
    ({c ∈ range (m_nL * 3 * m_J) | m_mass q (c / m_J / 3) (c / m_J % 3) (c % m_J) ≠ 0} : Finset ℕ) := by
  obtain ⟨-, -, -, e, h⟩ := EndFacts.zip q hq
  --> e : m_rank q (m_nL * 3 * m_J) = m_nA q
  --> h : ∀ c < m_nL * 3 * m_J, m_rank q (c + 1) = m_rank q c ∨ m_code q (m_rank q c) = c
  rw [← e]
  --> ⊢ Set.BijOn (m_code q) ↑(range (m_rank q (m_nL * 3 * m_J))) …
  generalize m_nL * 3 * m_J = n at h
  --> n : ℕ;  h : ∀ c < n, m_rank q (c + 1) = m_rank q c ∨ m_code q (m_rank q c) = c
  --> ⊢ Set.BijOn (m_code q) ↑(range (m_rank q n)) ↑({c ∈ range n | …})
  induction n with
  --> h : ∀ c < 0, m_rank q (c + 1) = m_rank q c ∨ m_code q (m_rank q c) = c
  --> ⊢ Set.BijOn (m_code q) ↑(range (m_rank q 0)) ↑({c ∈ range 0 | …})
  | zero => rw [m_rank]; /-> ⊢ Set.BijOn (m_code q) ↑(range (if 0 = 0 then 0 else m_rank q (0 - 1) + min 1 (m_mass q ((0 - 1) / m_J / 3) ((0 - 1) / m_J % 3) ((0 - 1) % m_J)))) … -/ simp
  | succ n ih =>
    --> ih : (∀ c < n, m_rank q (c + 1) = m_rank q c ∨ m_code q (m_rank q c) = c) → Set.BijOn (m_code q) ↑(range (m_rank q n)) ↑({c ∈ range n | m_mass q (c / m_J / 3) (c / m_J % 3) (c % m_J) ≠ 0})
    --> h : ∀ c < n + 1, m_rank q (c + 1) = m_rank q c ∨ m_code q (m_rank q c) = c
    --> ⊢ Set.BijOn (m_code q) ↑(range (m_rank q (n + 1))) ↑({c ∈ range (n + 1) | …})
    rw [Nat.forall_lt_succ_right, m_rank.eq_def q (n + 1)] at h
    --> h : (∀ m < n, m_rank q (m + 1) = m_rank q m ∨ m_code q (m_rank q m) = m) ∧ ((if n + 1 = 0 then 0 else m_rank q (n + 1 - 1) + min 1 (m_mass q ((n + 1 - 1) / m_J / 3) ((n + 1 - 1) / m_J % 3) ((n + 1 - 1) % m_J))) = m_rank q n ∨ m_code q (m_rank q n) = n)
    rw [m_rank, range_add_one, filter_insert]
    --> ⊢ Set.BijOn (m_code q) ↑(range (if n + 1 = 0 then 0 else m_rank q (n + 1 - 1) + min 1 (m_mass q ((n + 1 - 1) / m_J / 3) ((n + 1 - 1) / m_J % 3) ((n + 1 - 1) % m_J)))) ↑(if m_mass q (n / m_J / 3) (n / m_J % 3) (n % m_J) ≠ 0 then insert n ({c ∈ range n | …}) else {c ∈ range n | m_mass q (c / m_J / 3) (c / m_J % 3) (c % m_J) ≠ 0})
    by_cases z : m_mass q (n / m_J / 3) (n / m_J % 3) (n % m_J) = 0
    --> z : m_mass q (n / m_J / 3) (n / m_J % 3) (n % m_J) = 0
    · simpa [z] using ih h.1
    --> z : ¬m_mass q (n / m_J / 3) (n / m_J % 3) (n % m_J) = 0
    have z' := Nat.one_le_iff_ne_zero.2 z
    --> z' : 1 ≤ m_mass q (n / m_J / 3) (n / m_J % 3) (n % m_J)
    have e : m_code q (m_rank q n) = n := by simpa [z] using h.2
    simpa [z, z', range_add_one, e] using (ih h.1).insert (a := m_rank q n) (by simp [e])

/-- A sum over the atoms is a sum over letters, types and zippers. -/
theorem sum_atoms (hq : q < m_K * m_K) (F : (ℕ → ℝ) → ℝ) : ∑ i ∈ range (m_nA q), m_coef q i * F (m_atom q i) =
    ∑ u ∈ range 3, m_sgn * (if u = 2 then -2 else 1) * ∑ l ∈ range m_nL, m_prob 1 (m_side (m_hand u) q) (2 * l) *
      ∑ j ∈ range (m_nZ (m_pair q l u)), m_z (m_pair q l u) j * F fun s => m_phi (m_pair q l u) l u j s (s / 2) (s / 4) := by
  let G (l u j : ℕ) := m_sgn * (if u = 2 then -2 else 1) * m_z (m_pair q l u) j * m_mass q l u j / 2 ^ m_width 1 *
    F fun s => m_phi (m_pair q l u) l u j s (s / 2) (s / 4)
  have b := m_code_bij hq
  --> b : Set.BijOn (m_code q) ↑(range (m_nA q)) ↑({c ∈ range (m_nL * 3 * m_J) | m_mass q (c / m_J / 3) (c / m_J % 3) (c % m_J) ≠ 0})
  rw [sum_nbij (g := fun c => G (c / m_J / 3) (c / m_J % 3) (c % m_J)) _ b.1 b.2.1 b.2.2
    fun i hi => by unfold m_atom; simp only [mem_range.1 hi]; /-> i : ℕ;  hi : i ∈ range (m_nA q)  ⊢ (m_coef q i * F fun s => if True then m_phi (m_pair q (m_code q i / m_J / 3) (m_code q i / m_J % 3)) (m_code q i / m_J / 3) (m_code q i / m_J % 3) (m_code q i % m_J) s (s / 2) (s / 4) else 1) = G (m_code q i / m_J / 3) (m_code q i / m_J % 3) (m_code q i % m_J) -/ rfl,
    sum_filter_of_ne fun c _ => mt fun z => by simp [G, z],
    sum_range_divMod _ _ fun c => G (c / 3) (c % 3), sum_range_divMod _ _ fun l u => ∑ j ∈ _, G l u j, sum_comm]
  --> ⊢ ∑ y ∈ range 3, ∑ x ∈ range m_nL, ∑ j ∈ range m_J, G x y j = …
  simp only [mul_sum]
  --> ⊢ … = ∑ x ∈ range 3, ∑ x_1 ∈ range m_nL, ∑ i ∈ range (m_nZ (m_pair q x_1 x)), (m_sgn * if x = 2 then -2 else 1) * (m_prob 1 (m_side (m_hand x) q) (2 * x_1) * (m_z (m_pair q x_1 x) i * F fun s => m_phi (m_pair q x_1 x) x_1 x i s (s / 2) (s / 4)))
  refine sum_congr rfl fun u _ => sum_congr rfl fun l hl => .symm ?_
  --> u : ℕ;  x✝ : u ∈ range 3;  l : ℕ;  hl : l ∈ range m_nL
  --> ⊢ ∑ i ∈ range (m_nZ (m_pair q l u)), (m_sgn * if u = 2 then -2 else 1) * (m_prob 1 (m_side (m_hand u) q) (2 * l) * (m_z (m_pair q l u) i * F fun s => m_phi (m_pair q l u) l u i s (s / 2) (s / 4))) = ∑ j ∈ range m_J, G l u j
  refine sum_subset_zero_on_sdiff (range_mono (EndFacts.zip _ (m_step_lt hq (by simpa using hl) _)).1)
    (fun j hj => ?_) fun j hj => ?_
  --> j : ℕ;  hj : j ∈ range m_J \ range (m_nZ (m_pair q l u))  ⊢ G l u j = 0
  · simp only [G, m_mass, if_neg (mt mem_range.2 (mem_sdiff.1 hj).2)]; /-> ⊢ ((m_sgn * if u = 2 then -2 else 1) * m_z (m_pair q l u) j * ↑0 / 2 ^ m_width 1 * F fun s => m_phi (m_pair q l u) l u j s (s / 2) (s / 4)) = 0 -/ simp
  --> j : ℕ;  hj : j ∈ range (m_nZ (m_pair q l u))
  --> ⊢ (m_sgn * if u = 2 then -2 else 1) * (… * (m_z (m_pair q l u) j * F fun s => m_phi (m_pair q l u) l u j s (s / 2) (s / 4))) = G l u j
  · simp only [G, m_mass, m_prob, if_pos (mem_range.1 hj)]; /-> ⊢ (m_sgn * if u = 2 then -2 else 1) * (↑(m_weight 1 (m_side (m_hand u) q) (2 * l)) / 2 ^ m_width 1 * …) = (m_sgn * if u = 2 then -2 else 1) * m_z (m_pair q l u) j * ↑(m_weight 1 (m_side (m_hand u) q) (2 * l)) / 2 ^ m_width 1 * F fun s => m_phi (m_pair q l u) l u j s (s / 2) (s / 4) -/ ring

theorem sum_m_prob_half (h : u < m_K) : ∑ l ∈ range m_nL, m_prob 1 u (2 * l) = 1 / 2 := by
  have (a : ℕ) : m_prob 1 u a = m_prob 1 u (2 * (a / 2)) := by unfold m_prob m_weight m_far; /-> ⊢ ↑(if 1 = 0 then 1 else if m_in (a / 2) = u then m_w (a / 2) else 0) / 2 ^ m_width 1 = ↑(if 1 = 0 then 1 else if m_in (2 * (a / 2) / 2) = u then m_w (2 * (a / 2) / 2) else 0) / 2 ^ m_width 1 -/ simp
  rw [← sum_m_prob 1 h, m_size_letter one_ne_zero, mul_comm, sum_congr rfl fun a _ => this a,
    sum_range_divMod _ _ fun l _ => m_prob 1 u (2 * l)]
  --> ⊢ ∑ l ∈ range m_nL, m_prob 1 u (2 * l) = (∑ i ∈ range m_nL, ∑ j ∈ range 2, m_prob 1 u (2 * i)) / 2
  simp [sum_div]

theorem sum_m_coef (hq : q < m_K * m_K) : ∑ i ∈ range (m_nA q), m_coef q i = 0 := by
  have z (u l : ℕ) (hl : l ∈ range m_nL) := (EndFacts.zip (m_pair q l u) (m_step_lt hq (by simpa using hl) _)).2.1
  --> z : ∀ (u l : ℕ), l ∈ range m_nL → ∑ j ∈ range (m_nZ (m_pair q l u)), m_z (m_pair q l u) j = 1
  have := sum_atoms hq fun _ => 1
  --> this : ∑ i ∈ range (m_nA q), m_coef q i * 1 = ∑ u ∈ range 3, (m_sgn * if u = 2 then -2 else 1) * ∑ l ∈ range m_nL, m_prob 1 (m_side (m_hand u) q) (2 * l) * ∑ j ∈ range (m_nZ (m_pair q l u)), m_z (m_pair q l u) j * 1
  simp +contextual only [mul_one, z, sum_m_prob_half (m_side_lt hq _)] at this
  --> this : ∑ x ∈ range (m_nA q), m_coef q x = ∑ x ∈ range 3, (m_sgn * if x = 2 then -2 else 1) * (1 / 2)
  simp [this, sum_range_succ]; /-> ⊢ m_sgn * 2⁻¹ + m_sgn * 2⁻¹ + -m_sgn = 0 -/ ring

theorem m_zip_pos (hq : q < m_K * m_K) {j : ℕ} (h : j < m_J) (u v : ℕ) : 0 < m_zip q j u v := by
  rw [show m_zip q j u v = m_zip q j (u % 2) (v % 2) by simp [m_zip, m_sign]]
  --> ⊢ 0 < m_zip q j (u % 2) (v % 2)
  cases u.mod_two_eq_zero_or_one <;> cases v.mod_two_eq_zero_or_one <;> simp only [*, (EndFacts.zip q hq).2.2.1 j h]

theorem m_atom_pos (hq : q < m_K * m_K) (i s : ℕ) : 0 < m_atom q i s := by
  unfold m_atom
  --> ⊢ 0 < have l := m_code q i / m_J / 3; have u := m_code q i / m_J % 3; if i < m_nA q then m_phi (m_pair q l u) l u (m_code q i % m_J) s (s / 2) (s / 4) else 1
  extract_lets l u
  --> l u : ℕ
  --> ⊢ 0 < if i < m_nA q then m_phi (m_pair q l u) l u (m_code q i % m_J) s (s / 2) (s / 4) else 1
  split_ifs with hi
  swap; /-> hi : ¬i < m_nA q  ⊢ 0 < 1 -/ exact one_pos
  --> hi : i < m_nA q  ⊢ 0 < m_phi (m_pair q l u) l u (m_code q i % m_J) s (s / 2) (s / 4)
  have lt := mem_range.1 (mem_filter.1 ((m_code_bij hq).1 (mem_range.2 hi))).1
  --> lt : m_code q i < m_nL * 3 * m_J
  have J : 0 < m_J := Nat.pos_of_lt_mul_left lt
  have hl : l < m_nL := (Nat.div_lt_iff_lt_mul three_pos).2 ((Nat.div_lt_iff_lt_mul J).2 lt)
  have z := m_zip_pos (q := m_pair q l u) (m_step_lt hq (by simpa) _) (Nat.mod_lt (m_code q i) J)
  --> z : ∀ (u_1 v : ℕ), 0 < m_zip (m_pair q l u) (m_code q i % m_J) u_1 v
  simp only [m_phi]
  split_ifs <;> refine div_pos ?_ (by norm_num) <;>
    repeat' with_reducible first | apply bond_pos | apply m_tri_pos hl | apply z | apply add_pos | apply mul_pos

theorem atom_dot_pos (hq : q < m_K * m_K) (h0 : ∀ s < 8, 0 ≤ p s) (h1 : 0 < ∑ s ∈ range 8, p s) (i g : ℕ) :
    0 < ∑ s ∈ range 8, m_atom q i (s ^^^ g) * p s := by
  obtain ⟨s, hs, h⟩ := exists_lt_of_sum_lt (sum_const_zero.trans_lt h1)
  --> s : ℕ;  hs : s ∈ range 8;  h : 0 < p s
  exact sum_pos' (fun s hs => mul_nonneg (m_atom_pos hq ..).le (h0 s (mem_range.1 hs))) ⟨s, hs, mul_pos (m_atom_pos hq ..) h⟩

theorem rEnd_smul (hq : q < m_K * m_K) (h0 : ∀ s < 8, 0 ≤ p s) (h1 : 0 < ∑ s ∈ range 8, p s) {c : ℝ} (hc : 0 < c) :
    rEnd q (fun s => c * p s) = rEnd q p := by
  simp [rEnd, mul_left_comm _ c, ← mul_sum, Real.log_mul hc.ne' (atom_dot_pos hq h0 h1 _ _).ne', sum_add_distrib,
    add_div, mul_add, ← sum_mul, sum_m_coef hq]

end
end SG
end

section -- Bound.Index
/-! Polynomials in seven variables, stored by degree. -/

namespace SG.Bound
open Numerics Finset
set_option maxHeartbeats 200000
set_option maxRecDepth 10000
set_option autoImplicit false
noncomputable section

def dig (e : ℕ) (d : Fin 7) : ℕ := e_dig e d
def rk (α : Fin 7 → ℕ) : ℕ := e_rank (α 0) (α 1) (α 2) (α 3) (α 4) (α 5) (α 6)
def poly (n : ℕ) (T : ℕ → ℝ) (b : Fin 7 → ℕ → ℝ) : ℝ := ∑ e ∈ range (e_N n), T e * ∏ d, b d (dig e d)
def sg (T : ℕ → ℕ) (e : ℕ) : ℝ := T (2 * e) - T (2 * e + 1)
def ch (y : ℝ) (m : ℕ) : ℝ := ∑ k ∈ range 16, e_cheb m k * y ^ k

theorem every {P : ℕ → Prop} (n : ℕ) (h : (List.range n).Forall P) : ∀ i < n, P i := by
  simpa [List.forall_iff_forall_mem] using h

theorem mono_upto {α : Type*} [Preorder α] {f : ℕ → α} {a b n : ℕ} (h : ∀ i < n, f i ≤ f (i + 1)) (ha : a ≤ b) (hb : b ≤ n) : f a ≤ f b := by
  induction ha with
  --> hb : a ≤ n  ⊢ f a ≤ f a
  | refl => rfl
  --> a✝ : a.le m✝;  ih : m✝ ≤ n → f a ≤ f m✝;  hb : m✝.succ ≤ n  ⊢ f a ≤ f m✝.succ
  | step _ ih => exact (ih (by omega)).trans (h _ hb)

theorem sum_mul_range {α : Type*} [AddCommMonoid α] (m n : ℕ) (F : ℕ → α) :
    ∑ c ∈ range (m * n), F c = ∑ i ∈ range m, ∑ j ∈ range n, F (i * n + j) := by
  simp [← sum_range_divMod, Nat.div_add_mod']

theorem div_near (a : ℕ) {b : ℕ} (h : 0 < b) : (a / b : ℕ) * (b : ℝ) ≤ a ∧ (a : ℝ) ≤ (a / b : ℕ) * b + b :=
  mod_cast ⟨a.div_mul_le_self b, (Nat.lt_div_mul_add h).le⟩

theorem late_zero : (∀ (p q : Prop) (i x), @ite ℕ (p ∧ q ∧ f_z / 256 = 1) i x 0 = 0) ∧ ∀ (p q r s : Prop) (i x), @ite ℕ (p ∧ q ∧ r ∧ s ∧ f_z / 256 = 1) i x 0 = 0 := by
  simp [f_z]

variable [BoundFacts] {n e m : ℕ} {α : Fin 7 → ℕ} {y : Fin 7 → ℝ} {b : Fin 7 → ℕ → ℝ}

theorem N_mono (h : m ≤ n) (hn : n ≤ 16) : e_N m ≤ e_N n := mono_upto (fun i hi => (BoundFacts.small.1 i hi).1) h hn

theorem rk_dig (hn : n ≤ 16) (h : e < e_N n) : ∑ d, dig e d < n ∧ rk (dig e) = e ∧ e_deg e = ∑ d, dig e d := by
  obtain ⟨a, (b : _ = ∑ d, dig e d), c, d, -⟩ := BoundFacts.code e (h.trans_le (N_mono hn le_rfl))
  --> a : e_rank (e_dig e 0) (e_dig e 1) (e_dig e 2) (e_dig e 3) (e_dig e 4) (e_dig e 5) (e_dig e 6) = e
  --> b : e_deg e = ∑ d, dig e d;  c : e_deg e < 16;  d : e_N (e_deg e) ≤ e
  exact ⟨b ▸ lt_of_not_ge fun k => by have := N_mono k c.le; omega, a, b⟩

theorem dig_rk (hn : n ≤ 16) (h : ∑ d, α d < n) : rk α < e_N n ∧ dig (rk α) = α := by
  have := Fin.sum_univ_seven α
  --> this : ∑ i, α i = α 0 + α 1 + α 2 + α 3 + α 4 + α 5 + α 6
  have k (j : ℕ) (d) : (j * 16 + α d) / 16 = j ∧ (j * 16 + α d) % 16 = α d :=
    (Nat.div_mod_unique (by decide)).2 ⟨by ring, (single_le_sum_of_canonicallyOrdered (mem_univ d)).trans_lt (h.trans_le hn)⟩
  have r (a b) := BoundFacts.rank ((α 2 * 16 + α 1) * 16 + α 0) a (α 3) b (α 5 * 16 + α 4) (by omega) (α 6)
  simp only [← Nat.div_div_eq_div_mul _ 16 16, k] at r
  --> r : (α 2 * 16 + α 1) * 16 + α 0 < 4096 → α 3 < 16 - α 0 - α 1 - α 2 → α 6 < 16 - α 0 - α 1 - α 2 - α 3 - α 4 - α 5 → e_ranked (α 0) (α 1) (α 2) (α 3) (α 4) (α 5) (α 6) = 1
  obtain ⟨a, b⟩ := one_ne_zero.ite_eq_left_iff.1 (r (by omega) (by omega) (by omega))
  --> a : e_rank (α 0) (α 1) (α 2) (α 3) (α 4) (α 5) (α 6) < e_N 16
  have e : dig (rk α) = α := funext fun d =>
    List.forall_iff_forall_mem (p := fun d => dig (rk α) d = α d) (l := [0, 1, 2, 3, 4, 5, 6]).1 b d (List.mem_finRange d)
  exact ⟨(BoundFacts.code (rk α) a).2.2.2.2.1.trans_le (N_mono (by rwa [(rk_dig (e := rk α) le_rfl a).2.2, e]) hn), e⟩

@[irreducible] def cube : Finset (Fin 7 → ℕ) := Fintype.piFinset fun _ => range 16

theorem mem_cube (hn : n ≤ 16) (h : ∑ d, α d < n) : α ∈ cube := by
  rw [cube, Fintype.mem_piFinset]
  --> ⊢ ∀ (a : Fin 7), α a ∈ range 16
  exact fun d => mem_range.2 ((single_le_sum_of_canonicallyOrdered (mem_univ d)).trans_lt (h.trans_le hn))

theorem sum_N (hn : n ≤ 16) {F : ℕ → ℝ} {G : (Fin 7 → ℕ) → ℝ} (h : ∀ e < e_N n, F e = G (dig e)) (z : ∀ α, n ≤ ∑ d, α d → G α = 0) :
    ∑ e ∈ range (e_N n), F e = ∑ α ∈ cube, G α := by
  have k (e : ℕ) (he : e ∈ range (e_N n)) := rk_dig hn (mem_range.1 he)
  --> k : ∀ e ∈ range (e_N n), ∑ d, dig e d < n ∧ rk (dig e) = e ∧ e_deg e = ∑ d, dig e d
  refine sum_of_injOn dig (Set.LeftInvOn.injOn fun e he => (k e he).2.1) (fun e he => mem_cube hn (k e he).1)
    (fun α _ k => z α (not_lt.1 fun l => k ⟨rk α, by simpa using dig_rk hn l⟩)) fun e he => h e (mem_range.1 he)

theorem cheb_zero (m k : ℕ) : m < k → e_cheb m k = 0 := by
  induction m using Nat.strong_induction_on generalizing k
  --> a✝ : ∀ m < n✝, ∀ (k : ℕ), m < k → e_cheb m k = 0  ⊢ n✝ < k → e_cheb n✝ k = 0
  rw [e_cheb]; push_cast; /-> ⊢ n✝ < k → (if n✝ < 2 then if k = n✝ then 1 else 0 else (if k = 0 then 0 else 2 * e_cheb (n✝ - 1) (k - 1)) - e_cheb (n✝ - 2) k) = 0 -/ grind

theorem ch_cos (θ : ℝ) (h : m < 16) : ch (Real.cos θ) m = Real.cos (m * θ) := by
  induction m using Nat.twoStepInduction with
  | zero | one => unfold ch e_cheb; simp
  | more m a b =>
    --> a : m < 16 → ch (Real.cos θ) m = Real.cos (↑m * θ)
    --> b : m + 1 < 16 → ch (Real.cos θ) (m + 1) = Real.cos (↑(m + 1) * θ);  h : m + 2 < 16
    --> ⊢ ch (Real.cos θ) (m + 2) = Real.cos (↑(m + 2) * θ)
    have e := Real.cos_add_cos ((m + 1 : ℕ) * θ + θ) (m * θ)
    --> e : Real.cos (↑(m + 1) * θ + θ) + Real.cos (↑m * θ) = 2 * Real.cos ((↑(m + 1) * θ + θ + ↑m * θ) / 2) * Real.cos ((↑(m + 1) * θ + θ - ↑m * θ) / 2)
    rw [show ((m + 1 : ℕ) * θ + θ + m * θ) / 2 = (m + 1 : ℕ) * θ by grind, ← a (by omega), ← b (by omega),
      show ((m + 1 : ℕ) * θ + θ - m * θ) / 2 = θ by grind, ← eq_sub_iff_add_eq] at e
    --> e : Real.cos (↑(m + 1) * θ + θ) = 2 * ch (Real.cos θ) (m + 1) * Real.cos θ - ch (Real.cos θ) m
    rw [Nat.cast_succ, add_one_mul, e]
    --> ⊢ ch (Real.cos θ) (m + 2) = 2 * ch (Real.cos θ) (m + 1) * Real.cos θ - ch (Real.cos θ) m
    simp [ch, e_cheb.eq_def (m + 2), sum_range_succ, cheb_zero (m + 1) 15 (by omega)]; ring

theorem abs_ch {y : ℝ} (hy : |y| ≤ 1) (h : m < 16) : |ch y m| ≤ 1 := by
  rw [← Real.cos_arccos (abs_le.1 hy).1 (abs_le.1 hy).2, ch_cos _ h]; /-> ⊢ |Real.cos (↑m * Real.arccos y)| ≤ 1 -/ exact Real.abs_cos_le_one _

theorem dig_lt (e : ℕ) (d : Fin 7) : dig e d < 16 := Nat.mod_lt _ (by omega)

theorem poly_div (T : ℕ → ℕ) (hm : 0 < m) (h : ∀ d, ∀ k < 16, |b d k| ≤ 1) :
    (poly n (sg (T · / m)) b - e_N n) * m ≤ poly n (sg T) b := by
  rw [← card_range (e_N n), cast_card, poly, ← sum_sub_distrib, sum_mul]
  --> ⊢ ∑ i ∈ range (e_N n), (sg (fun x => T x / m) i * ∏ d, b d (dig i d) - 1) * ↑m ≤ poly n (sg T) b
  refine sum_le_sum fun e _ => ?_
  --> e : ℕ;  x✝ : e ∈ range (e_N n)
  --> ⊢ (sg (fun x => T x / m) e * ∏ d, b d (dig e d) - 1) * ↑m ≤ sg T e * ∏ d, b d (dig e d)
  have a : |∏ d, b d (dig e d)| ≤ 1 := by rw [abs_prod]; /-> ⊢ ∏ x, |b x (dig e x)| ≤ 1 -/ exact prod_le_one (by simp) fun d _ => h _ _ (dig_lt ..)
  have c : |sg (T · / m) e * m - sg T e| ≤ m := by
    have := div_near (T (2 * e)) hm; have := div_near (T (2 * e + 1)) hm
    --> this✝ : ↑(T (2 * e) / m) * ↑m ≤ ↑(T (2 * e)) ∧ ↑(T (2 * e)) ≤ ↑(T (2 * e) / m) * ↑m + ↑m
    --> this : ↑(T (2 * e + 1) / m) * ↑m ≤ ↑(T (2 * e + 1)) ∧ ↑(T (2 * e + 1)) ≤ ↑(T (2 * e + 1) / m) * ↑m + ↑m
    simp only [sg, abs_le, sub_mul]; /-> ⊢ -↑m ≤ ↑(T (2 * e) / m) * ↑m - ↑(T (2 * e + 1) / m) * ↑m - (↑(T (2 * e)) - ↑(T (2 * e + 1))) ∧ ↑(T (2 * e) / m) * ↑m - ↑(T (2 * e + 1) / m) * ↑m - (↑(T (2 * e)) - ↑(T (2 * e + 1))) ≤ ↑m -/ grind only
  have := mul_le_mul c a (by simp) (by simp)
  --> this : |sg (fun x => T x / m) e * ↑m - sg T e| * |∏ d, b d (dig e d)| ≤ ↑m * 1
  rw [← abs_mul] at this
  --> this : |(sg (fun x => T x / m) e * ↑m - sg T e) * ∏ d, b d (dig e d)| ≤ ↑m * 1
  linarith [le_of_abs_le this]

theorem pow_eq_ch (y : ℝ) (h : m < 16) :
    y ^ m = ∑ b ∈ range 16, ∑ g ∈ range 16, if b + 2 * g = m then e_walk (b * 8 + g) / 2 ^ (b + 2 * g) * ch y b else 0 := by
  have := sum_congr rfl fun k hk => congrArg (· * (y ^ k / 2 ^ m)) (BoundFacts.cheb m h k (mem_range.1 hk)).2
  --> this : ∑ k ∈ range 16, (∑ b ∈ range 16, ∑ g ∈ range 16, if b + 2 * g = m then ↑(e_walk (b * 8 + g)) * e_cheb b k else 0) * (y ^ k / 2 ^ m) = ∑ k ∈ range 16, (if k = m then 2 ^ m else 0) * (y ^ k / 2 ^ m)
  simp only [ite_mul, zero_mul, sum_ite_eq', mem_range, h, if_true, sum_mul] at this
  --> this : (∑ x ∈ range 16, ∑ x_1 ∈ range 16, ∑ x_2 ∈ range 16, if x_1 + 2 * x_2 = m then ↑(e_walk (x_1 * 8 + x_2)) * e_cheb x_1 x * (y ^ x / 2 ^ m) else 0) = 2 ^ m * (y ^ m / 2 ^ m)
  rw [mul_div_cancel₀ _ (by simp), sum_comm] at this
  --> this : (∑ y_1 ∈ range 16, ∑ x ∈ range 16, ∑ x_1 ∈ range 16, if y_1 + 2 * x_1 = m then ↑(e_walk (y_1 * 8 + x_1)) * e_cheb y_1 x * (y ^ x / 2 ^ m) else 0) = y ^ m
  refine this.symm.trans (sum_congr rfl fun b _ => sum_comm.trans (sum_congr rfl fun g _ => ?_))
  --> b : ℕ;  x✝¹ : b ∈ range 16;  g : ℕ;  x✝ : g ∈ range 16
  --> ⊢ (∑ x ∈ range 16, if b + 2 * g = m then ↑(e_walk (b * 8 + g)) * e_cheb b x * (y ^ x / 2 ^ m) else 0) = …
  split_ifs with e
  --> e : b + 2 * g = m  ⊢ ∑ x ∈ range 16, … = …
  · rw [e, ch, mul_sum]; congr! 1; /-> a✝ : x✝ ∈ range 16  ⊢ ↑(e_walk (b * 8 + g)) * e_cheb b x✝ * (y ^ x✝ / 2 ^ m) = ↑(e_walk (b * 8 + g)) / 2 ^ m * (e_cheb b x✝ * y ^ x✝) -/ ring
  --> e : ¬b + 2 * g = m  ⊢ ∑ x ∈ range 16, 0 = 0
  · simp

omit [BoundFacts] in
theorem toCheb_eq (P : ℕ → ℕ) (j : ℕ) : e_toCheb n P j = ∑ g ∈ range (e_terms n (j / 2)), e_mat (e_row (j / 2) + g) / 4294967296 * P (2 * (e_mat (e_row (j / 2) + g) % 4294967296) + j % 2) := by
  have (c) (F w : ℕ → ℕ) (z : F 0 = 0) : (if c = 1 then F (w 0) else ∑ g ∈ range ((c + 3) / 4), ∑ k ∈ range 4, F (if g * 4 + k < c then w (g * 4 + k) else 0)) = ∑ g ∈ range c, F (w g) := by
    split_ifs with h
    --> h : c = 1  ⊢ F (w 0) = ∑ g ∈ range c, F (w g)
    · rw [h, sum_range_one]
    --> h : ¬c = 1  ⊢ … = ∑ g ∈ range c, F (w g)
    rw [← sum_mul_range _ _ fun g => F (if g < c then w g else 0)]
    --> ⊢ ∑ c_1 ∈ range ((c + 3) / 4 * 4), F (if c_1 < c then w c_1 else 0) = ∑ g ∈ range c, F (w g)
    simp only [apply_ite F, z, ← sum_filter]
    --> ⊢ ∑ a ∈ range ((c + 3) / 4 * 4) with a < c, F (w a) = ∑ a ∈ range c, F (w a)
    congr 1; ext; simp; /-> ⊢ a✝ < c → a✝ < (c + 3) / 4 * 4 -/ omega
  simp only [e_toCheb, e_matAt, late_zero, Nat.sub_zero]
  exact this _ (fun w => w / 4294967296 * P (2 * (w % 4294967296) + j % 2)) (e_mat <| _ + ·) (zero_mul _)

theorem poly_toCheb (hm : n < 16) (P : ℕ → ℕ) : poly n (sg (e_toCheb n P)) (ch <| y ·) = 32768 * poly n (sg P) (y · ^ ·) := by
  have hn := hm.le
  --> hn : n ≤ 16
  let c (α : Fin 7 → ℕ) := if ∑ d, α d < n then 32768 * sg P (rk α) else 0
  trans ∑ β ∈ cube, ∑ γ ∈ cube, c (fun d => β d + 2 * γ d) * ∏ d, e_walk (β d * 8 + γ d) / 2 ^ (β d + 2 * γ d) * ch (y d) (β d)
  --> ⊢ … = ∑ β ∈ cube, ∑ γ ∈ cube, (c fun d => β d + 2 * γ d) * ∏ d, ↑(e_walk (β d * 8 + γ d)) / 2 ^ (β d + 2 * γ d) * ch (y d) (β d)
  · simp only [c, sum_add_distrib, ← mul_sum]
    --> ⊢ … = ∑ x ∈ cube, ∑ x_1 ∈ cube, (if ∑ x_2, x x_2 + 2 * ∑ i, x_1 i < n then 32768 * sg P (rk fun d => x d + 2 * x_1 d) else 0) * ∏ d, ↑(e_walk (x d * 8 + x_1 d)) / 2 ^ (x d + 2 * x_1 d) * ch (y d) (x d)
    refine sum_N hn (fun e he => ?_) fun β h => sum_eq_zero fun γ _ => by rw [if_neg (by omega), zero_mul]
    --> e : ℕ;  he : e < e_N n
    --> ⊢ sg (e_toCheb n P) e * ∏ d, (fun x => ch (y x)) d (dig e d) = ∑ x ∈ cube, (if ∑ x, dig e x + 2 * ∑ i, x i < n then 32768 * sg P (rk fun d => dig e d + 2 * x d) else 0) * ∏ d, ↑(e_walk (dig e d * 8 + x d)) / 2 ^ (dig e d + 2 * x d) * ch (y d) (dig e d)
    obtain ⟨a, -, b⟩ := rk_dig hn he
    --> a : ∑ d, dig e d < n;  b : e_deg e = ∑ d, dig e d
    simp only [sg, toCheb_eq, show 2 * e / 2 = e by omega,
      show (2 * e + 1) / 2 = e by omega, Nat.cast_sum, ← sum_sub_distrib, sum_mul]
    --> ⊢ ∑ i ∈ range (e_terms n e), (↑(e_mat (e_row e + i) / 4294967296 * P (2 * (e_mat (e_row e + i) % 4294967296) + 2 * e % 2)) - ↑(e_mat (e_row e + i) / 4294967296 * P (2 * (e_mat (e_row e + i) % 4294967296) + (2 * e + 1) % 2))) * ∏ x, ch (y x) (dig e x) = ∑ x ∈ cube, (if ∑ x, dig e x + 2 * ∑ i, x i < n then 32768 * (↑(P (2 * rk fun d => dig e d + 2 * x d)) - ↑(P ((2 * rk fun d => dig e d + 2 * x d) + 1))) else 0) * …
    refine sum_N (by omega) (fun g hg => ?_) fun γ h => by rw [if_neg (by omega), zero_mul]
    --> g : ℕ;  hg : g < e_N ((n + 1 - e_deg e) / 2)  ⊢ (long)
    obtain ⟨a', -, b'⟩ := rk_dig (by omega) hg
    --> a' : ∑ d, dig g d < (n + 1 - e_deg e) / 2;  b' : e_deg g = ∑ d, dig g d  ⊢ (long)
    have r := (BoundFacts.code e (he.trans_le (N_mono hn le_rfl))).2.2.2.2.2.1 g (hg.trans_le (N_mono (by omega) (by omega)))
    --> r : e_rowOf (e_row e + g) = e  ⊢ (long)
    have l := (dig_rk (α := fun d => dig e d + 2 * dig g d) le_rfl (by rw [sum_add_distrib, ← mul_sum]; omega)).1.trans BoundFacts.small.2.1
    --> l : (rk fun d => dig e d + 2 * dig g d) < 4294967296  ⊢ (long)
    have : e_mat (e_row e + g) = rk (fun d => dig e d + 2 * dig g d) +
        (∏ d, e_walk (dig e d * 8 + dig g d)) * 2 ^ (15 - (e_deg e + 2 * e_deg g)) * 4294967296 := by
      simp only [e_mat, r, Nat.add_sub_cancel_left]; rfl
    rw [this, Nat.add_mul_div_right _ _ (by omega), Nat.add_mul_mod_self_right, Nat.div_eq_of_lt l, Nat.mod_eq_of_lt l,
      if_pos (by omega), prod_mul_distrib, prod_div_distrib, prod_pow_eq_pow_sum, sum_add_distrib, ← mul_sum, ← b, ← b']
    simp [pow_sub₀ (2 : ℝ) two_ne_zero (show e_deg e + 2 * e_deg g ≤ 15 by omega)]; ring
  --> ⊢ ∑ β ∈ cube, ∑ γ ∈ cube, (c fun d => β d + 2 * γ d) * ∏ d, ↑(e_walk (β d * 8 + γ d)) / 2 ^ (β d + 2 * γ d) * ch (y d) (β d) = …
  rw [poly, mul_sum, sum_N hn (G := fun α => c α * ∏ d, y d ^ α d) (fun e he => by simp [c, rk_dig hn he, mul_assoc]) fun α h => by simp [c, h.not_gt]]
  --> ⊢ … = ∑ α ∈ cube, c α * ∏ d, y d ^ α d
  have (α) (h : α ∈ cube) := prod_congr rfl fun d (_ : d ∈ univ) => pow_eq_ch (y d) (m := α d) (by rw [cube, Fintype.mem_piFinset] at h; /-> α : Fin 7 → ℕ;  h : ∀ (a : Fin 7), α a ∈ range 16;  d : Fin 7;  x✝ : d ∈ univ  ⊢ α d < 16 -/ exact mem_range.1 (h d))
  --> this : ∀ α ∈ cube, ∏ d, y d ^ α d = ∏ d, ∑ b ∈ range 16, ∑ g ∈ range 16, if b + 2 * g = α d then ↑(e_walk (b * 8 + g)) / 2 ^ (b + 2 * g) * ch (y d) b else 0
  simp +contextual only [show ∀ α ∈ cube, ∏ d, y d ^ α d = _ from this]
  --> ⊢ … = ∑ x ∈ cube, c x * ∏ x_1, ∑ x_2 ∈ range 16, ∑ x_3 ∈ range 16, if x_2 + 2 * x_3 = x x_1 then ↑(e_walk (x_2 * 8 + x_3)) / 2 ^ x x_1 * ch (y x_1) x_2 else 0
  simp only [prod_univ_sum, ← cube.eq_1, Fintype.prod_ite_zero, ← funext_iff, mul_sum, mul_ite, mul_zero]
  --> ⊢ … = ∑ x ∈ cube, ∑ x_1 ∈ cube, ∑ x_2 ∈ cube, if (fun x => x_1 x + 2 * x_2 x) = x then c x * ∏ i, ↑(e_walk (x_1 i * 8 + x_2 i)) / 2 ^ x i * ch (y i) (x_1 i) else 0
  refine (sum_congr rfl fun β _ => (sum_congr rfl fun γ _ => ?_).trans sum_comm).trans sum_comm
  --> β : Fin 7 → ℕ;  x✝¹ : β ∈ cube;  γ : Fin 7 → ℕ;  x✝ : γ ∈ cube
  --> ⊢ … = ∑ y_1 ∈ cube, if (fun x => β x + 2 * γ x) = y_1 then c y_1 * ∏ i, ↑(e_walk (β i * 8 + γ i)) / 2 ^ y_1 i * ch (y i) (β i) else 0
  rw [sum_ite_eq]
  --> ⊢ … = if (fun x => β x + 2 * γ x) ∈ cube then (c fun x => β x + 2 * γ x) * ∏ i, ↑(e_walk (β i * 8 + γ i)) / 2 ^ (fun x => β x + 2 * γ x) i * ch (y i) (β i) else 0
  split_ifs with h
  --> h : (fun x => β x + 2 * γ x) ∈ cube  ⊢ … = (c fun d => β d + 2 * γ d) * …
  exacts [rfl, mul_eq_zero_of_left (if_neg (mt (mem_cube hn) h)) _]

theorem poly_const (hn : n ∈ Set.Ico 2 16) (a b : ℕ) : poly n (sg fun j => if j = 0 then a else if j = 1 then b else 0) (y · ^ ·) = a - b := by
  have := (rk_dig (by decide) BoundFacts.small.2.2).1
  --> this : ∑ d, dig 0 d < 1
  rw [Nat.lt_one_iff, sum_eq_zero_iff] at this
  --> this : ∀ i ∈ univ, dig 0 i = 0
  rw [poly, sum_eq_single_of_mem 0 (mem_range.2 (BoundFacts.small.2.2.trans_le (N_mono (one_le_two.trans hn.1) hn.2.le))) fun e _ h => by simp [sg, h]]
  --> ⊢ sg (fun j => if j = 0 then a else if j = 1 then b else 0) 0 * ∏ d, y d ^ dig 0 d = ↑a - ↑b
  simp [this, sg]

theorem poly_add (P Q : ℕ → ℕ) : poly n (sg fun j => P j + Q j) b = poly n (sg P) b + poly n (sg Q) b := by
  simp only [poly, sg, ← sum_add_distrib, ← add_mul, Nat.cast_add, add_sub_add_comm]

def pmf {k : ℕ} (x : Fin k → ℝ) (α : Fin k → ℕ) : ℝ := (∑ d, α d).factorial * ∏ d, x d ^ α d / (α d).factorial

theorem poly_pmf (hn : n ≤ 16) (x y : Fin 7 → ℝ) (g : ℕ → ℝ) :
    poly n (fun e => g (e_deg e) * pmf x (dig e)) (y · ^ ·) = ∑ k ∈ range n, g k * (∑ d, x d * y d) ^ k := by
  simp only [sum_pow_eq_sum_piAntidiag, mul_sum, sum_sigma']
  --> ⊢ … = ∑ x_1 ∈ (range n).sigma univ.piAntidiag, g x_1.fst * (↑(Nat.multinomial univ x_1.snd) * ∏ i, (x i * y i) ^ x_1.snd i)
  have k (e) (he : e ∈ range (e_N n)) := rk_dig hn (mem_range.1 he)
  --> k : ∀ e ∈ range (e_N n), ∑ d, dig e d < n ∧ rk (dig e) = e ∧ e_deg e = ∑ d, dig e d
  refine sum_nbij' (fun e => ⟨e_deg e, dig e⟩) (rk ·.2) (fun e he => by simp [k e he]) ?_ (fun e he => (k e he).2.1) ?_ fun e he => ?_
  --> ⊢ ∀ a ∈ (range n).sigma univ.piAntidiag, rk a.snd ∈ range (e_N n)
  iterate 2 rintro ⟨k, α⟩ h; simp at h; obtain ⟨h, rfl⟩ := h; simp [dig_rk hn h, rk_dig hn (dig_rk hn h).1]
  --> e : ℕ;  he : e ∈ range (e_N n)
  --> ⊢ … e * ∏ d, (fun x1 x2 => y x1 ^ x2) d (dig e d) = g ⟨e_deg e, dig e⟩.fst * (↑(Nat.multinomial univ ⟨e_deg e, dig e⟩.snd) * ∏ i, (x i * y i) ^ ⟨e_deg e, dig e⟩.snd i)
  simp only [pmf, ← Nat.multinomial_spec, prod_div_distrib, mul_pow, prod_mul_distrib]
  --> ⊢ g (e_deg e) * (↑((∏ i, (dig e i).factorial) * Nat.multinomial univ (dig e)) * ((∏ x_1, x x_1 ^ dig e x_1) / ∏ x, ↑(dig e x).factorial)) * ∏ x, y x ^ dig e x = g (e_deg e) * (↑(Nat.multinomial univ (dig e)) * ((∏ x_1, x x_1 ^ dig e x_1) * ∏ x, y x ^ dig e x))
  push_cast; /-> ⊢ g (e_deg e) * ((∏ i, ↑(dig e i).factorial) * ↑(Nat.multinomial univ (dig e)) * …) * ∏ x, y x ^ dig e x = … -/ field_simp

end
end SG.Bound
end

section -- Bound.Atom
/-! Each atom is bounded below by a Chebyshev series with nonnegative terms. -/

namespace SG.Bound
open Numerics Finset
set_option maxHeartbeats 200000
set_option maxRecDepth 10000
set_option autoImplicit false
noncomputable section

structure Chart (lo wd : ℕ → ℕ) (x : ℕ → ℝ) (y : Fin 7 → ℝ) : Prop where
  zero : lo 0 = 2097152 ∧ wd 0 = 0 ∧ x 0 = 1
  abs : ∀ d, |y d| ≤ 1
  eq : ∀ d : Fin 7, x (d + 1) = (2 * lo (d + 1) + wd (d + 1) - wd (d + 1) * y d) / 4194304

variable {lo wd : ℕ → ℕ} {x : ℕ → ℝ} {y : Fin 7 → ℝ} {n : ℕ} {t : ℝ}

theorem Chart.nonneg (h : Chart lo wd x y) : ∀ s < 8, 0 ≤ x s
  | 0, _ => by simp [h.zero]
  | d + 1, l => by
    --> ⊢ 0 ≤ x (d + 1)
    have := mul_le_of_le_one_right (wd (d + 1)).cast_nonneg (le_of_abs_le (h.abs ⟨d, by omega⟩))
    --> this : ↑(wd (d + 1)) * y ⟨d, ⋯⟩ ≤ ↑(wd (d + 1))
    linarith [h.eq ⟨d, by omega⟩, (lo (d + 1)).cast_nonneg (α := ℝ)]

theorem Chart.pos (h : Chart lo wd x y) : 0 < ∑ s ∈ range 8, x s :=
  sum_pos' (by simpa using h.nonneg) ⟨0, by simp [h.zero]⟩

theorem Chart.sum (h : Chart lo wd x y) (φ : ℕ → ℝ) :
    4194304 * ∑ s ∈ range 8, φ s * x s = ∑ s ∈ range 8, φ s * (2 * lo s + wd s) - ∑ d : Fin 7, φ (d + 1) * wd (d + 1) * y d := by
  simp only [sum_range_succ' _ 7, sum_range (n := 7), h.eq, h.zero, Fin.sum_univ_seven]; push_cast; ring

theorem Chart.affine (h : Chart lo wd x y) (φ : ℕ → ℕ) {c D B : ℕ} {X : Fin 7 → ℕ}
    (hD : D = (∑ d : Fin 7, φ (d + 1) * wd (d + 1)) / 2147483648 + 1) (hX : ∀ d, X d = φ (d + 1) * wd (d + 1) / D)
    (hB : B = ∑ s ∈ range 8, φ s * (2 * lo s + wd s) + c % 2 * 14 * D - 7 * D) (l : 0 < B) :
    ∑ d, X d ≤ 2147483648 ∧ 0 ≤ m_sign c * (4194304 * ∑ s ∈ range 8, φ s * x s - (B - D * ∑ d, X d * y d)) := by
  have p : 0 < D := by omega
  constructor
  --> ⊢ ∑ d, X d ≤ 2147483648
  · have := sum_le_sum fun d (_ : d ∈ univ) => hX d ▸ Nat.div_mul_le_self _ D
    --> this : ∑ i, X i * D ≤ ∑ i, φ (↑i + 1) * wd (↑i + 1)
    exact Nat.le_of_mul_le_mul_right (by rw [sum_mul]; omega) p
  --> ⊢ 0 ≤ m_sign c * (4194304 * ∑ s ∈ range 8, ↑(φ s) * x s - (↑B - ↑D * ∑ d, ↑(X d) * y d))
  have : |∑ d : Fin 7, (φ (d + 1) * wd (d + 1) - D * X d) * y d| ≤ ∑ d : Fin 7, (D : ℝ) * 1 :=
    (abs_sum_le_sum_abs ..).trans (sum_le_sum fun d _ => by
      --> d : Fin 7;  x✝ : d ∈ univ  ⊢ |(↑(φ (↑d + 1)) * ↑(wd (↑d + 1)) - ↑D * ↑(X d)) * y d| ≤ ↑D * 1
      have := hX d ▸ div_near _ p
      --> this : ↑(X d) * ↑D ≤ ↑(φ (↑d + 1) * wd (↑d + 1)) ∧ ↑(φ (↑d + 1) * wd (↑d + 1)) ≤ ↑(X d) * ↑D + ↑D
      push_cast at this
      --> this : ↑(X d) * ↑D ≤ ↑(φ (↑d + 1)) * ↑(wd (↑d + 1)) ∧ ↑(φ (↑d + 1)) * ↑(wd (↑d + 1)) ≤ ↑(X d) * ↑D + ↑D
      rw [abs_mul]; /-> ⊢ |↑(φ (↑d + 1)) * ↑(wd (↑d + 1)) - ↑D * ↑(X d)| * |y d| ≤ ↑D * 1 -/ exact mul_le_mul (abs_le.2 ⟨by linarith, by linarith⟩) (h.abs d) (by simp) (by simp))
  have e := congrArg (Nat.cast (R := ℝ)) (show B + 7 * D = ∑ s ∈ range 8, φ s * (2 * lo s + wd s) + c % 2 * 14 * D by omega)
  --> e : ↑(B + 7 * D) = ↑(∑ s ∈ range 8, φ s * (2 * lo s + wd s) + c % 2 * 14 * D)
  simp [sub_mul, mul_assoc (D : ℝ), ← mul_sum, abs_le] at this
  --> this : ↑D * ∑ i, ↑(X i) * y i ≤ ∑ x, ↑(φ (↑x + 1)) * ↑(wd (↑x + 1)) * y x + 7 * ↑D ∧ ∑ x, ↑(φ (↑x + 1)) * ↑(wd (↑x + 1)) * y x ≤ 7 * ↑D + ↑D * ∑ i, ↑(X i) * y i
  rw [h.sum, m_sign]
  --> ⊢ 0 ≤ (if c % 2 = 0 then 1 else -1) * (∑ s ∈ range 8, ↑(φ s) * (2 * ↑(lo s) + ↑(wd s)) - ∑ d, ↑(φ (↑d + 1)) * ↑(wd (↑d + 1)) * y d - (↑B - ↑D * ∑ d, ↑(X d) * y d))
  rcases c.mod_two_eq_zero_or_one with k | k <;> simp [k] at e ⊢ <;> linarith

theorem series_le (o m tol : ℕ) (Q : ℕ → ℕ) (i : ℕ) {k : ℕ} (hk : k < 16) :
    e_series o m tol Q (i * 16 + k) ≤ (e_c (o + i / 8) / 2 : ℕ) * ((Q i / 2147483648 : ℝ) ^ k / k) := by
  have up (a b : ℕ) : (if a = 0 then 0 else e_above (e_mul a (Q i) / b) (tol * e_price b) : ℕ) ≤ a * (Q i / 2147483648 : ℝ) / b := by
    have : e_mul a (Q i) = a * Q i / 2147483648 := by
      conv_rhs => rw [← Nat.div_add_mod a 2147483648, add_mul, mul_assoc]
      --> ⊢ e_mul a (Q i) = (2147483648 * (a / 2147483648 * Q i) + a % 2147483648 * Q i) / 2147483648
      unfold e_mul; /-> ⊢ a / 2147483648 * Q i + a % 2147483648 * Q i / 2147483648 = … -/ omega
    refine (Nat.cast_le (n := e_mul a (Q i) / b).2 (by unfold e_above; split_ifs <;> simp)).trans ?_
    --> ⊢ ↑(e_mul a (Q i) / b) ≤ ↑a * (↑(Q i) / 2147483648) / ↑b
    grw [this, Nat.cast_div_le, Nat.cast_div_le]; /-> ⊢ ↑(a * Q i) / ↑2147483648 / ↑b ≤ ↑a * (↑(Q i) / 2147483648) / ↑b -/ simp [mul_div]
  change (e_series.T o tol Q _ : ℝ) ≤ _
  --> ⊢ ↑(e_series.T o tol Q (i * 16 + k)) ≤ ↑(e_c (o + i / 8) / 2) * ((↑(Q i) / 2147483648) ^ k / ↑k)
  induction k with
  --> hk : 0 < 16
  --> ⊢ ↑(e_series.T o tol Q (i * 16 + 0)) ≤ ↑(e_c (o + i / 8) / 2) * ((↑(Q i) / 2147483648) ^ 0 / ↑0)
  | zero => rw [e_series.T]; simp
  | succ k ih =>
    --> ih : k < 16 → ↑(e_series.T o tol Q (i * 16 + k)) ≤ ↑(e_c (o + i / 8) / 2) * ((↑(Q i) / 2147483648) ^ k / ↑k)
    --> hk : k + 1 < 16
    --> ⊢ ↑(e_series.T o tol Q (i * 16 + (k + 1))) ≤ ↑(e_c (o + i / 8) / 2) * ((↑(Q i) / 2147483648) ^ (k + 1) / ↑(k + 1))
    rw [e_series.T, show (i * 16 + (k + 1)) % 16 = k + 1 by omega, show (i * 16 + (k + 1)) / 16 = i by omega]
    --> ⊢ ↑(if (if k + 1 = 0 then 0 else if k + 1 = 1 then e_c (o + i / 8) / 2 else e_series.T o tol Q (i * 16 + (k + 1) - 1) * (k + 1 - 1)) = 0 then 0 else e_above (e_mul (if k + 1 = 0 then 0 else if k + 1 = 1 then e_c (o + i / 8) / 2 else e_series.T o tol Q (i * 16 + (k + 1) - 1) * (k + 1 - 1)) (Q i) / (k + 1)) (tol * e_price (k + 1))) ≤ …
    refine (up ..).trans ?_
    --> ⊢ ↑… * (↑(Q i) / 2147483648) / ↑(k + 1) ≤ …
    rw [mul_div _ (_ ^ _), pow_succ, ← mul_assoc]
    --> ⊢ … ≤ ↑(e_c (o + i / 8) / 2) * (↑(Q i) / 2147483648) ^ k * (↑(Q i) / 2147483648) / ↑(k + 1)
    gcongr
    --> ⊢ ↑(if k + 1 = 0 then 0 else if k + 1 = 1 then e_c (o + i / 8) / 2 else e_series.T o tol Q (i * 16 + (k + 1) - 1) * (k + 1 - 1)) ≤ ↑(e_c (o + i / 8) / 2) * (↑(Q i) / 2147483648) ^ k
    rcases k.eq_zero_or_pos with rfl | p
    --> ih : 0 < 16 → ↑(e_series.T o tol Q (i * 16 + 0)) ≤ ↑(e_c (o + i / 8) / 2) * ((↑(Q i) / 2147483648) ^ 0 / ↑0)
    --> hk : 0 + 1 < 16
    --> ⊢ ↑(if 0 + 1 = 0 then 0 else if 0 + 1 = 1 then e_c (o + i / 8) / 2 else e_series.T o tol Q (i * 16 + (0 + 1) - 1) * (0 + 1 - 1)) ≤ ↑(e_c (o + i / 8) / 2) * (↑(Q i) / 2147483648) ^ 0
    · simp
    --> p : k > 0
    simpa [p.ne', mul_div, le_div_iff₀, p] using ih (by omega)

theorem log_series {q : ℝ} (h0 : 0 ≤ q) (h1 : q < 1) (θ : ℝ) :
    HasSum (fun m : ℕ => q ^ m / m * Real.cos (m * θ)) (-Real.log (1 + q ^ 2 - 2 * q * Real.cos θ) / 2) := …  -- left out, as it's proved elsewhere

theorem degree_range (tol : ℕ) (T : ℕ → ℕ) : e_degree tol T ∈ Set.Ico 2 16 := by
  unfold e_degree
  repeat refine ite_mem.2 ⟨fun _ => by decide, fun _ => ?_⟩
  --> x✝¹² : ¬(T 2 ≤ tol * e_price (16 + 2) ∨ e_price (32 + 2) < T 2)
  --> x✝¹¹ : ¬(T 3 ≤ tol * e_price (16 + 3) ∨ e_price (32 + 3) < T 3)
  --> x✝¹⁰ : ¬(T 4 ≤ tol * e_price (16 + 4) ∨ e_price (32 + 4) < T 4)
  --> x✝⁹ : ¬(T 5 ≤ tol * e_price (16 + 5) ∨ e_price (32 + 5) < T 5)
  --> x✝⁸ : ¬(T 6 ≤ tol * e_price (16 + 6) ∨ e_price (32 + 6) < T 6)
  --> x✝⁷ : ¬(T 7 ≤ tol * e_price (16 + 7) ∨ e_price (32 + 7) < T 7)
  --> x✝⁶ : ¬(T 8 ≤ tol * e_price (16 + 8) ∨ e_price (32 + 8) < T 8)
  --> x✝⁵ : ¬(T 9 ≤ tol * e_price (16 + 9) ∨ e_price (32 + 9) < T 9)
  --> x✝⁴ : ¬(T 10 ≤ tol * e_price (16 + 10) ∨ e_price (32 + 10) < T 10)
  --> x✝³ : ¬(T 11 ≤ tol * e_price (16 + 11) ∨ e_price (32 + 11) < T 11)
  --> x✝² : ¬(T 12 ≤ tol * e_price (16 + 12) ∨ e_price (32 + 12) < T 12)
  --> x✝¹ : ¬(T 13 ≤ tol * e_price (16 + 13) ∨ e_price (32 + 13) < T 13)
  --> x✝ : ¬(T 14 ≤ tol * e_price (16 + 14) ∨ e_price (32 + 14) < T 14)  ⊢ 15 ∈ Set.Ico 2 16
  decide

variable [BoundFacts]

theorem kappa_le {c a w Q : ℕ} {u : ℝ} (hn : n ≤ 16) (hw : w < a) (hQ : Q < 2147483648) (ht : |t| ≤ 1) (hu : 0 < u)
    (h : 0 ≤ m_sign c * (u - (a - w * t))) : 0 < e_kappa c a w Q ∧
    Real.log (e_kappa c a w Q) + 2 * ∑ m ∈ range n, (Q / 2147483648 : ℝ) ^ m / m * (1 - m_sign c * ch t m) ≤ m_sign c * Real.log u := by
  set q : ℝ := Q / 2147483648 with hq
  --> ⊢ 0 < e_kappa c a w Q ∧ Real.log (e_kappa c a w Q) + 2 * ∑ m ∈ range n, q ^ m / ↑m * (1 - m_sign c * ch t m) ≤ m_sign c * Real.log u
  have q0 : 0 ≤ q := by positivity
  have q1 : q < 1 := by rify at hQ; /-> hQ : ↑Q < 2147483648 -/ linarith
  have q2 := sub_pos.2 q1
  --> q2 : 0 < 1 - q
  obtain ⟨t0, t1⟩ := abs_le.1 ht
  --> t0 : -1 ≤ t;  t1 : t ≤ 1
  have e := Real.cos_arccos t0 t1
  --> e : Real.cos (Real.arccos t) = t
  have s := (log_series q0 q1 0).sub ((log_series q0 q1 t.arccos).mul_left (m_sign c))
  --> s : HasSum (fun b => q ^ b / ↑b * Real.cos (↑b * 0) - m_sign c * (q ^ b / ↑b * Real.cos (↑b * Real.arccos t))) (-Real.log (1 + q ^ 2 - 2 * q * Real.cos 0) / 2 - m_sign c * (-Real.log (1 + q ^ 2 - 2 * q * Real.cos (Real.arccos t)) / 2))
  simp only [mul_zero, Real.cos_zero, mul_left_comm (m_sign c), ← mul_sub, e] at s
  --> s : HasSum (fun b => q ^ b / ↑b * (1 - m_sign c * Real.cos (↑b * Real.arccos t))) (-Real.log (1 + q ^ 2 - 2 * q * 1) / 2 - m_sign c * (-Real.log (1 + q ^ 2 - 2 * q * t) / 2))
  replace s := sum_le_hasSum (range n) (fun m _ => mul_nonneg (by positivity) (sub_nonneg.2 (le_of_abs_le (by simp [Real.abs_cos_le_one])))) s
  --> s : ∑ i ∈ range n, q ^ i / ↑i * (1 - m_sign c * Real.cos (↑i * Real.arccos t)) ≤ … - …
  rw [sum_congr rfl fun m hm => by rw [← ch_cos _ ((mem_range.1 hm).trans_le hn), e], show 1 + q ^ 2 - 2 * q * 1 = (1 - q) ^ 2 by ring] at s
  --> s : ∑ m ∈ range n, q ^ m / ↑m * (1 - m_sign c * ch t m) ≤ -Real.log ((1 - q) ^ 2) / 2 - …
  have v : 0 < 1 + q ^ 2 - 2 * q * t := by nlinarith only [q0, q2, t1]
  have L : (0 : ℝ) < a - w := by simpa
  unfold e_kappa
  extract_lets U
  --> U : ℝ
  --> ⊢ (0 < if c % 2 = 0 then min (↑(a - w)) U else (1 - ↑Q / 2147483648) ^ 4 / max (↑(a - w)) U) ∧ Real.log (if c % 2 = 0 then min (↑(a - w)) U else (1 - ↑Q / 2147483648) ^ 4 / max (↑(a - w)) U) + … ≤ m_sign c * Real.log u
  have eU : U = (a + w) * (1 - q) ^ 2 / (1 + q) ^ 2 := by simp only [U, q]; push_cast [hQ.le]; /-> ⊢ (↑a + ↑w) * ((2147483648 - ↑Q) * (2147483648 - ↑Q) / ((2147483648 + ↑Q) * (2147483648 + ↑Q))) = (↑a + ↑w) * (1 - ↑Q / 2147483648) ^ 2 / (1 + ↑Q / 2147483648) ^ 2 -/ field_simp
  have pU : 0 < U := by have := hw.pos; rw [eU]; /-> this : 0 < a  ⊢ 0 < (↑a + ↑w) * (1 - q) ^ 2 / (1 + q) ^ 2 -/ positivity
  rw [eq_div_iff (by positivity)] at eU
  --> eU : U * (1 + q) ^ 2 = (↑a + ↑w) * (1 - q) ^ 2
  have k (κ : ℝ) : κ * (1 + q ^ 2 - 2 * q * t) = (a - w * t) * (1 - q) ^ 2 + ((κ - (a - w)) * ((1 - q) ^ 2 * (1 + t)) + (κ - U) * ((1 + q) ^ 2 * (1 - t))) / 2 := by
    linear_combination (1 - t) / 2 * eU
  have A : 0 ≤ (1 - q) ^ 2 * (1 + t) := mul_nonneg (sq_nonneg _) (by linarith only [t0])
  have B : 0 ≤ (1 + q) ^ 2 * (1 - t) := mul_nonneg (sq_nonneg _) (sub_nonneg.2 t1)
  rw [Nat.cast_sub hw.le, ← hq]
  --> ⊢ (0 < if c % 2 = 0 then min (↑a - ↑w) U else (1 - q) ^ 4 / max (↑a - ↑w) U) ∧ Real.log (if c % 2 = 0 then min (↑a - ↑w) U else (1 - q) ^ 4 / max (↑a - ↑w) U) + … ≤ m_sign c * Real.log u
  clear_value U q
  unfold m_sign at h s ⊢
  --> h : 0 ≤ (if c % 2 = 0 then 1 else -1) * (u - (↑a - ↑w * t))
  --> s : ∑ m ∈ range n, q ^ m / ↑m * (1 - (if c % 2 = 0 then 1 else -1) * ch t m) ≤ -Real.log ((1 - q) ^ 2) / 2 - (if c % 2 = 0 then 1 else -1) * …
  --> ⊢ … ∧ … + 2 * ∑ m ∈ range n, q ^ m / ↑m * (1 - (if c % 2 = 0 then 1 else -1) * ch t m) ≤ (if c % 2 = 0 then 1 else -1) * Real.log u
  split_ifs at h s ⊢ <;> refine ⟨by positivity, ?_⟩
  --> h✝ : c % 2 = 0;  h : 0 ≤ 1 * (u - (↑a - ↑w * t))
  --> s : ∑ x ∈ range n, q ^ x / ↑x * (1 - 1 * ch t x) ≤ -Real.log ((1 - q) ^ 2) / 2 - 1 * …
  --> ⊢ Real.log (min (↑a - ↑w) U) + 2 * ∑ x ∈ range n, q ^ x / ↑x * (1 - 1 * ch t x) ≤ 1 * Real.log u
  · have : min (a - w : ℝ) U * (1 + q ^ 2 - 2 * q * t) ≤ u * (1 - q) ^ 2 := by
      rw [k]; /-> ⊢ (↑a - ↑w * t) * (1 - q) ^ 2 + ((min (↑a - ↑w) U - (↑a - ↑w)) * ((1 - q) ^ 2 * (1 + t)) + (min (↑a - ↑w) U - U) * ((1 + q) ^ 2 * (1 - t))) / 2 ≤ u * (1 - q) ^ 2 -/ nlinarith only [A, B, h, sq_nonneg (1 - q), min_le_left (a - w : ℝ) U, min_le_right (a - w : ℝ) U]
    replace := Real.log_le_log (by positivity) this
    --> this : Real.log (min (↑a - ↑w) U * (1 + q ^ 2 - 2 * q * t)) ≤ Real.log (u * (1 - q) ^ 2)
    simp (disch := positivity) only [Real.log_mul] at this
    --> this : Real.log (min (↑a - ↑w) U) + Real.log (1 + q ^ 2 - 2 * q * t) ≤ Real.log u + Real.log ((1 - q) ^ 2)
    linarith only [this, s]
  --> h✝ : ¬c % 2 = 0;  h : 0 ≤ -1 * (u - (↑a - ↑w * t))
  --> s : ∑ x ∈ range n, q ^ x / ↑x * (1 - -1 * ch t x) ≤ -Real.log ((1 - q) ^ 2) / 2 - -1 * …
  --> ⊢ Real.log ((1 - q) ^ 4 / max (↑a - ↑w) U) + 2 * ∑ x ∈ range n, q ^ x / ↑x * (1 - -1 * ch t x) ≤ -1 * Real.log u
  · have : u * (1 - q) ^ 2 ≤ max (a - w : ℝ) U * (1 + q ^ 2 - 2 * q * t) := by
      rw [k]; /-> ⊢ u * (1 - q) ^ 2 ≤ (↑a - ↑w * t) * (1 - q) ^ 2 + ((max (↑a - ↑w) U - (↑a - ↑w)) * ((1 - q) ^ 2 * (1 + t)) + (max (↑a - ↑w) U - U) * ((1 + q) ^ 2 * (1 - t))) / 2 -/ nlinarith only [A, B, h, sq_nonneg (1 - q), le_max_left (a - w : ℝ) U, le_max_right (a - w : ℝ) U]
    replace := Real.log_le_log (by positivity) this
    --> this : Real.log (u * (1 - q) ^ 2) ≤ Real.log (max (↑a - ↑w) U * (1 + q ^ 2 - 2 * q * t))
    simp (disch := positivity) only [Real.log_mul, Real.log_div, Real.log_pow, Nat.cast_ofNat] at this s ⊢
    --> this : Real.log u + 2 * Real.log (1 - q) ≤ Real.log (max (↑a - ↑w) U) + Real.log (1 + q ^ 2 - 2 * q * t)
    --> s : … ≤ -(2 * Real.log (1 - q)) / 2 - …
    --> ⊢ 4 * Real.log (1 - q) - Real.log (max (↑a - ↑w) U) + … ≤ -1 * Real.log u
    linarith only [this, s]

/-- The nonnegative terms of one atom, whose signed coefficients are `G`. -/
def terms (n : ℕ) (G : ℕ → ℕ) (t : ℝ) : ℝ := ∑ k ∈ range n, ∑ s ∈ range 2, e_half (G k) s * (1 + m_sign s * t ^ k)

theorem powers_eq (hn : n ≤ 16) {o m : ℕ} {F G : ℕ → ℕ} (hG : G = e_powers o m n F) (i : ℕ) (t : ℝ) :
    ∑ k ∈ range n, (F (i * 16 + k) - (G (i * 16 + k) / 2 : ℕ) : ℝ) + terms n (fun k => G (i * 16 + k)) t =
      ∑ k ∈ range n, F (i * 16 + k) * (1 - m_sign (e_c (o + i / 8)) * ch t k) := by
  let f (k g : ℕ) := if k + 2 * g < n then e_lucas (k * 8 + g) * F (i * 16 + k + 2 * g) else 0
  have a (k) (hk : k ∈ range n) : G (i * 16 + k) =
      e_sm (∑ g ∈ range 4, f k (2 * g + (1 - e_c (o + i / 8) % 2))) (∑ g ∈ range 4, f k (2 * g + e_c (o + i / 8) % 2)) := by
    rw [mem_range] at hk
    --> hk : k < n
    simp -dsimp only [hG, e_powers, e_tab, show (i * 16 + k) % 16 = k by omega, show (i * 16 + k) / 16 = i by omega, if_pos hk]; rfl
  have b (p q : ℕ) (z : ℝ) : ∑ s ∈ range 2, e_half (e_sm p q) s * (1 + m_sign s * z) = (e_sm p q / 2 : ℕ) + (p - q) * z := by
    unfold e_sm; split_ifs with h
    --> h : q ≤ p
    --> ⊢ ∑ x ∈ range 2, ↑(e_half (2 * (p - q)) x) * (1 + m_sign x * z) = ↑(2 * (p - q) / 2) + (↑p - ↑q) * z
    · simp [e_half, h]; /-> ⊢ (↑p - ↑q) * (1 + z) = ↑p - ↑q + (↑p - ↑q) * z -/ ring
    --> h : ¬q ≤ p
    --> ⊢ ∑ x ∈ range 2, ↑(e_half (2 * (q - p) + 1) x) * (1 + m_sign x * z) = ↑((2 * (q - p) + 1) / 2) + (↑p - ↑q) * z
    · simp [e_half, Nat.mul_add_div, le_of_not_ge h]; /-> ⊢ (↑q - ↑p) * (1 + -z) = ↑q - ↑p + (↑p - ↑q) * z -/ ring
  have c : ∑ k ∈ range n, F (i * 16 + k) * ch t k = ∑ k ∈ range n, (∑ g ∈ range 8, m_sign g * f k g) * t ^ k := by
    symm
    --> ⊢ ∑ k ∈ range n, (∑ g ∈ range 8, m_sign g * ↑(f k g)) * t ^ k = ∑ k ∈ range n, ↑(F (i * 16 + k)) * ch t k
    rw [sum_subset (range_mono hn) fun k _ h => by simp [show ∀ g, f k g = 0 from fun g => if_neg (by simp at h; /-> k : ℕ;  x✝ : k ∈ range 16;  g : ℕ;  h : n ≤ k  ⊢ ¬k + 2 * g < n -/ omega)]]
    --> ⊢ ∑ x ∈ range 16, (∑ g ∈ range 8, m_sign g * ↑(f x g)) * t ^ x = ∑ k ∈ range n, ↑(F (i * 16 + k)) * ch t k
    simp only [ch, mul_sum, sum_comm (s := range n)]
    --> ⊢ … = ∑ y ∈ range 16, ∑ x ∈ range n, ↑(F (i * 16 + x)) * (e_cheb x y * t ^ y)
    refine sum_congr rfl fun k hk => .symm ?_
    --> k : ℕ;  hk : k ∈ range 16
    --> ⊢ ∑ x ∈ range n, ↑(F (i * 16 + x)) * (e_cheb x k * t ^ k) = (∑ g ∈ range 8, m_sign g * ↑(f k g)) * t ^ k
    rw [sum_congr rfl fun m hm => by rw [(BoundFacts.cheb m ((mem_range.1 hm).trans_le hn) k (mem_range.1 hk)).1]]
    --> ⊢ ∑ m ∈ range n, ↑(F (i * 16 + m)) * ((∑ g ∈ range 8, if k + 2 * g = m then m_sign g * ↑(e_lucas (k * 8 + g)) else 0) * t ^ k) = …
    simp only [sum_mul, mul_sum, sum_comm (s := range n)]
    --> ⊢ ∑ y ∈ range 8, ∑ x ∈ range n, ↑(F (i * 16 + x)) * ((if k + 2 * y = x then m_sign y * ↑(e_lucas (k * 8 + y)) else 0) * t ^ k) = ∑ i ∈ range 8, m_sign i * ↑(f k i) * t ^ k
    congr! 1; simp [f]; /-> a✝ : x✝ ∈ range 8  ⊢ (if k + 2 * x✝ < n then ↑(F (i * 16 + (k + 2 * x✝))) * (m_sign x✝ * ↑(e_lucas (k * 8 + x✝)) * t ^ k) else 0) = if k + 2 * x✝ < n then m_sign x✝ * (↑(e_lucas (k * 8 + x✝)) * ↑(F (i * 16 + k + 2 * x✝))) * t ^ k else 0 -/ ring_nf
  simp only [mul_sub, mul_left_comm _ (m_sign _), sum_sub_distrib, ← mul_sum, c]
  --> ⊢ ∑ x ∈ range n, ↑(F (i * 16 + x)) - ∑ x ∈ range n, ↑(G (i * 16 + x) / 2) + terms n (fun k => G (i * 16 + k)) t = ∑ x ∈ range n, ↑(F (i * 16 + x)) * 1 - m_sign (e_c (o + i / 8)) * ∑ k ∈ range n, (∑ g ∈ range 8, m_sign g * ↑(f k g)) * t ^ k
  simp only [terms, mul_sum, ← sum_sub_distrib, ← sum_add_distrib]
  --> ⊢ ∑ x ∈ range n, (↑(F (i * 16 + x)) - ↑(G (i * 16 + x) / 2) + ∑ x_1 ∈ range 2, ↑(e_half (G (i * 16 + x)) x_1) * (1 + m_sign x_1 * t ^ x)) = ∑ x ∈ range n, (↑(F (i * 16 + x)) * 1 - m_sign (e_c (o + i / 8)) * ((∑ g ∈ range 8, m_sign g * ↑(f x g)) * t ^ x))
  refine sum_congr rfl fun k hk => ?_
  --> k : ℕ;  hk : k ∈ range n
  --> ⊢ ↑(F (i * 16 + k)) - ↑(G (i * 16 + k) / 2) + ∑ x ∈ range 2, ↑(e_half (G (i * 16 + k)) x) * (1 + m_sign x * t ^ k) = ↑(F (i * 16 + k)) * 1 - m_sign (e_c (o + i / 8)) * ((∑ g ∈ range 8, m_sign g * ↑(f k g)) * t ^ k)
  rw [a k hk, b]
  --> ⊢ ↑(F (i * 16 + k)) - ↑(e_sm (∑ g ∈ range 4, f k (2 * g + (1 - e_c (o + i / 8) % 2))) (∑ g ∈ range 4, f k (2 * g + e_c (o + i / 8) % 2)) / 2) + (↑(e_sm (∑ g ∈ range 4, f k (2 * g + (1 - e_c (o + i / 8) % 2))) (∑ g ∈ range 4, f k (2 * g + e_c (o + i / 8) % 2)) / 2) + (↑(∑ g ∈ range 4, f k (2 * g + (1 - e_c (o + i / 8) % 2))) - ↑(∑ g ∈ range 4, f k (2 * g + e_c (o + i / 8) % 2))) * t ^ k) = …
  rcases (e_c (o + i / 8)).mod_two_eq_zero_or_one with h | h <;> simp [h, m_sign, sum_range_succ] <;> ring

omit [BoundFacts] in
theorem xor_eq : ∀ s < 8, ∀ g < 8, e_xor s g = s ^^^ g ∧ s ^^^ g < 8 := by decide

theorem Chart.atoms (h : Chart lo wd x y) (hn : n ≤ 16) {q tol o m : ℕ} (hq : q < m_K * m_K) {D X B Q F G : ℕ → ℕ} {φ : ℕ → ℕ → ℕ}
    (ho : o = q * m_maxA) (hm : m = m_nA q * 8) (hφ : φ = fun i s => e_phi ((o * 8 + i) * 8 + s))
    (hD : D = fun i => (∑ d : Fin 7, φ i (d + 1) * wd (d + 1)) / 2147483648 + 1) (hX : X = fun j => φ (j / 7) (j % 7 + 1) * wd (j % 7 + 1) / D (j / 7))
    (hB : B = fun i => ∑ s ∈ range 8, φ i s * (2 * lo s + wd s) + e_c (o + i / 8) % 2 * 14 * D i - 7 * D i)
    (hF : F = e_series o m tol Q) (hG : G = e_powers o m n F) (hQ : ∀ i, Q i < 2147483648) (l : ∀ i < m, D i * 2147483648 < B i) :
    (∀ i < m, ∑ d : Fin 7, X (i * 7 + d) / (2147483648 : ℝ) ≤ 1) ∧
    ((∑ i ∈ range (m_nA q), |m_coef q i| * Real.log (∏ g ∈ range 8, e_kappa (e_c (o + i)) (B (i * 8 + g)) (D (i * 8 + g) * 2147483648) (Q (i * 8 + g)))) / 8 - m_const q) * 2 ^ 48 +
      ∑ i ∈ range m, (∑ k ∈ range n, (F (i * 16 + k) - (G (i * 16 + k) / 2 : ℕ) : ℝ) + terms n (fun k => G (i * 16 + k)) (∑ d : Fin 7, X (i * 7 + d) / 2147483648 * y d)) ≤ 2 ^ 48 * rEnd q x := by
  have A (i) (hi : i < m) := h.affine (φ i) (X := fun d => X (i * 7 + d)) (congrFun hD i)
    (fun d => by simp only [hX, show (i * 7 + d) / 7 = i by omega, show (i * 7 + d) % 7 = d by omega]) (congrFun hB i) (l i hi).pos
  --> A : ∀ i < m, ∑ d, X (i * 7 + ↑d) ≤ 2147483648 ∧ 0 ≤ m_sign (e_c (o + i / 8)) * (4194304 * ∑ s ∈ range 8, ↑(φ i s) * x s - (↑(B i) - ↑(D i) * ∑ d, ↑(X (i * 7 + ↑d)) * y d))
  have S (i) (hi : i < m) : ∑ d : Fin 7, X (i * 7 + d) / (2147483648 : ℝ) ≤ 1 := by
    rw [← sum_div, div_le_one (by simp)]; /-> ⊢ ∑ i_1, ↑(X (i * 7 + ↑i_1)) ≤ 2147483648 -/ exact mod_cast (A i hi).1
  have T (i) (hi : i < m) : |∑ d : Fin 7, X (i * 7 + d) / 2147483648 * y d| ≤ 1 :=
    (abs_sum_le_sum_abs ..).trans (.trans (sum_le_sum fun d _ => by grw [abs_mul, h.abs]; simp [abs_div]) (S i hi))
  refine ⟨S, ?_⟩
  --> ⊢ ((∑ i ∈ range (m_nA q), |m_coef q i| * Real.log (∏ g ∈ range 8, e_kappa (e_c (o + i)) (B (i * 8 + g)) (D (i * 8 + g) * 2147483648) (Q (i * 8 + g)))) / 8 - m_const q) * 2 ^ 48 + ∑ i ∈ range m, (∑ k ∈ range n, (↑(F (i * 16 + k)) - ↑(G (i * 16 + k) / 2)) + terms n (fun k => G (i * 16 + k)) (∑ d, ↑(X (i * 7 + ↑d)) / 2147483648 * y d)) ≤ 2 ^ 48 * rEnd q x
  rw [← rEnd_smul hq h.nonneg h.pos (c := 2 ^ 58) (by simp), rEnd, sub_mul, mul_sub, sub_add_eq_add_sub, mul_comm (m_const q), sub_le_sub_iff_right,
    hm, sum_mul_range, sum_div, sum_mul, mul_sum, ← sum_add_distrib]
  refine sum_le_sum fun i hi => ?_
  --> i : ℕ;  hi : i ∈ range (m_nA q)
  --> ⊢ … / 8 * 2 ^ 48 + ∑ j ∈ range 8, (∑ k ∈ range n, (↑(F ((i * 8 + j) * 16 + k)) - ↑(G ((i * 8 + j) * 16 + k) / 2)) + terms n (fun k => G ((i * 8 + j) * 16 + k)) (∑ d, ↑(X ((i * 8 + j) * 7 + ↑d)) / 2147483648 * y d)) ≤ 2 ^ 48 * (m_coef q i * ((∑ g ∈ range 8, Real.log (∑ s ∈ range 8, m_atom q i (s ^^^ g) * (2 ^ 58 * x s))) / 8))
  rw [mem_range] at hi
  --> hi : i < m_nA q
  obtain ⟨c, a⟩ := ho ▸ BoundFacts.atom q hq i hi
  --> c : m_coef q i = m_sign (e_c (o + i)) * ↑(e_c (o + i) / 2) / 70368744177664
  --> a : ∀ s < 8, 0 ≤ m_sign (e_c (o + i)) * (m_atom q i s * 68719476736 - ↑(e_atom (o + i) s))
  have K (g) (hg : g ∈ range 8) := have hg := mem_range.1 hg; have p : i * 8 + g < m := by omega
    kappa_le (c := e_c (o + i)) hn (l _ p) (hQ (i * 8 + g)) (T _ p)
      (mul_pos (a := 2 ^ 58) (by simp) (atom_dot_pos hq h.nonneg h.pos i g)) (by
        --> g : ℕ;  hg✝ : g ∈ range 8;  hg : g < 8;  p : i * 8 + g < m
        --> ⊢ 0 ≤ m_sign (e_c (o + i)) * (2 ^ 58 * ∑ s ∈ range 8, m_atom q i (s ^^^ g) * x s - (↑(B (i * 8 + g)) - ↑(D (i * 8 + g) * 2147483648) * ∑ d, ↑(X ((i * 8 + g) * 7 + ↑d)) / 2147483648 * y d))
        have u := (A _ p).2
        --> u : 0 ≤ m_sign (e_c (o + (i * 8 + g) / 8)) * (4194304 * ∑ s ∈ range 8, ↑(φ (i * 8 + g) s) * x s - (↑(B (i * 8 + g)) - ↑(D (i * 8 + g)) * ∑ d, ↑(X ((i * 8 + g) * 7 + ↑d)) * y d))
        have v := sum_nonneg fun s hs => mul_nonneg (a _ (xor_eq s (mem_range.1 hs) g hg).2) (h.nonneg s (mem_range.1 hs))
        --> v : 0 ≤ ∑ i_1 ∈ range 8, m_sign (e_c (o + i)) * (m_atom q i (i_1 ^^^ g) * 68719476736 - ↑(e_atom (o + i) (i_1 ^^^ g))) * x i_1
        rw [show (i * 8 + g) / 8 = i by omega, sum_congr rfl (g := fun s => e_atom (o + i) (s ^^^ g) * x s) fun s hs => by
          --> u : 0 ≤ m_sign (e_c (o + i)) * …;  s : ℕ;  hs : s ∈ range 8
          --> ⊢ ↑(φ (i * 8 + g) s) * x s = ↑(e_atom (o + i) (s ^^^ g)) * x s
          rw [mem_range] at hs; simp only [hφ, e_phi, ← (xor_eq s hs g hg).1]; congr 4 <;> omega] at u
        --> u : 0 ≤ m_sign (e_c (o + i)) * (4194304 * ∑ s ∈ range 8, ↑(e_atom (o + i) (s ^^^ g)) * x s - …)
        simp only [mul_assoc (m_sign _), ← mul_sum, sub_mul, sum_sub_distrib, mul_right_comm _ (68719476736 : ℝ), ← sum_mul] at v
        --> v : 0 ≤ m_sign (e_c (o + i)) * ((∑ i_1 ∈ range 8, m_atom q i (i_1 ^^^ g) * x i_1) * 68719476736 - ∑ x_1 ∈ range 8, ↑(e_atom (o + i) (x_1 ^^^ g)) * x x_1)
        simp only [div_mul_eq_mul_div, ← sum_div]
        --> ⊢ 0 ≤ m_sign (e_c (o + i)) * (… - (↑(B (i * 8 + g)) - ↑(D (i * 8 + g) * 2147483648) * ((∑ i_1, ↑(X ((i * 8 + g) * 7 + ↑i_1)) * y i_1) / 2147483648)))
        push_cast; /-> ⊢ 0 ≤ m_sign (e_c (o + i)) * (… - (↑(B (i * 8 + g)) - ↑(D (i * 8 + g)) * 2147483648 * …)) -/ linarith only [u, v])
  rw [Real.log_prod fun g hg => (K g hg).1.ne', c]
  --> ⊢ (|m_sign (e_c (o + i)) * ↑(e_c (o + i) / 2) / 70368744177664| * ∑ i_1 ∈ range 8, Real.log (e_kappa (e_c (o + i)) (B (i * 8 + i_1)) (D (i * 8 + i_1) * 2147483648) (Q (i * 8 + i_1)))) / 8 * 2 ^ 48 + … ≤ 2 ^ 48 * (m_sign (e_c (o + i)) * ↑(e_c (o + i) / 2) / 70368744177664 * …)
  simp only [powers_eq hn hG, sum_div, mul_sum (range 8) (fun g => Real.log _), mul_sum (range 8) (fun g => _ / _), sum_mul, ← sum_add_distrib]
  --> ⊢ ∑ x ∈ range 8, (… * Real.log (e_kappa (e_c (o + i)) (B (i * 8 + x)) (D (i * 8 + x) * 2147483648) (Q (i * 8 + x))) / 8 * 2 ^ 48 + ∑ k ∈ range n, ↑(F ((i * 8 + x) * 16 + k)) * (1 - m_sign (e_c (o + (i * 8 + x) / 8)) * ch (∑ d, ↑(X ((i * 8 + x) * 7 + ↑d)) / 2147483648 * y d) k)) ≤ 2 ^ 48 * ∑ i_1 ∈ range 8, … * (Real.log (∑ s ∈ range 8, m_atom q i (s ^^^ i_1) * (2 ^ 58 * x s)) / 8)
  rw [mul_sum]
  --> ⊢ … ≤ ∑ i_1 ∈ range 8, 2 ^ 48 * (… * …)
  refine sum_le_sum fun g hg => ?_
  --> g : ℕ;  hg : g ∈ range 8
  --> ⊢ … * Real.log (e_kappa (e_c (o + i)) (B (i * 8 + g)) (D (i * 8 + g) * 2147483648) (Q (i * 8 + g))) / 8 * 2 ^ 48 + ∑ k ∈ range n, ↑(F ((i * 8 + g) * 16 + k)) * (1 - m_sign (e_c (o + (i * 8 + g) / 8)) * ch (∑ d, ↑(X ((i * 8 + g) * 7 + ↑d)) / 2147483648 * y d) k) ≤ 2 ^ 48 * (… * (Real.log (∑ s ∈ range 8, m_atom q i (s ^^^ g) * (2 ^ 58 * x s)) / 8))
  have e : (i * 8 + g) / 8 = i := by simp at hg; /-> hg : g < 8 -/ omega
  have k := mul_le_mul_of_nonneg_left (K g hg).2 (e_c (o + i) / 2).cast_nonneg
  --> k : ↑(e_c (o + i) / 2) * (Real.log (e_kappa (e_c (o + i)) (B (i * 8 + g)) (D (i * 8 + g) * 2147483648) (Q (i * 8 + g))) + 2 * ∑ m ∈ range n, (↑(Q (i * 8 + g)) / 2147483648) ^ m / ↑m * (1 - m_sign (e_c (o + i)) * ch (∑ d, ↑(X ((i * 8 + g) * 7 + ↑d)) / 2147483648 * y d) m)) ≤ ↑(e_c (o + i) / 2) * (m_sign (e_c (o + i)) * Real.log (2 ^ 58 * ∑ s ∈ range 8, m_atom q i (s ^^^ g) * x s))
  have s := sum_le_sum fun k hk => have hk := (mem_range.1 hk).trans_le hn
    mul_le_mul_of_nonneg_right (series_le o m tol Q (i * 8 + g) hk) (sub_nonneg.2 (le_of_abs_le
      ((abs_mul ..).trans_le (mul_le_one₀ (abs_m_sign (e_c (o + i))).le (abs_nonneg _) (abs_ch (T (i * 8 + g) (by omega)) hk)))))
  --> s : ∑ i_1 ∈ range n, ↑(e_series o m tol Q ((i * 8 + g) * 16 + i_1)) * (1 - m_sign (e_c (o + i)) * ch (∑ d, ↑(X ((i * 8 + g) * 7 + ↑d)) / 2147483648 * y d) i_1) ≤ ∑ i_1 ∈ range n, ↑(e_c (o + (i * 8 + g) / 8) / 2) * ((↑(Q (i * 8 + g)) / 2147483648) ^ i_1 / ↑i_1) * (1 - m_sign (e_c (o + i)) * ch (∑ d, ↑(X ((i * 8 + g) * 7 + ↑d)) / 2147483648 * y d) i_1)
  simp only [e, ← hF, mul_assoc, ← mul_sum] at s
  --> s : ∑ x ∈ range n, ↑(F ((i * 8 + g) * 16 + x)) * (1 - m_sign (e_c (o + i)) * ch … x) ≤ ↑(e_c (o + i) / 2) * ∑ i_1 ∈ range n, … / ↑i_1 * …
  simp only [e, mul_left_comm _ (2 ^ 58 : ℝ), ← mul_sum, abs_div, abs_mul, abs_m_sign, Nat.abs_cast, Nat.abs_ofNat]
  --> ⊢ 1 * ↑(e_c (o + i) / 2) / 70368744177664 * … / 8 * 2 ^ 48 + ∑ x ∈ range n, ↑(F ((i * 8 + g) * 16 + x)) * (1 - m_sign (e_c (o + i)) * ch … x) ≤ 2 ^ 48 * (… * (Real.log (2 ^ 58 * ∑ i_1 ∈ range 8, m_atom q i (i_1 ^^^ g) * x i_1) / 8))
  linarith only [k, s]

end
end SG.Bound
end

section -- Bound.Rule
/-! What the two passes in one variable compute. -/

namespace SG.Bound
open Numerics Finset
set_option maxHeartbeats 200000
set_option maxRecDepth 10000
set_option autoImplicit false
noncomputable section

def upto (a : ℕ) (f : ℕ → ℕ) : ℕ := (if 4 < a then (if a ≤ 6 then 0 else f 7 + f 6) + f 5 + f 4 else 0) + f 3 + f 2 + f 1 + f 0

def linOut (z j : ℕ) (x : ℕ → ℕ) : ℕ := e_guard ((upto (e_size z) (fun k => e_word z j (k + 1) % 4294967296 * x k) + e_word z j 0 -
  (upto (e_size z) x * 134217728 + 1152921504606846976)) / 524288)

def mixOut (z j : ℕ) (x : ℕ → ℕ) : ℕ :=
  let row (u) := e_min (upto (e_size z) fun k => e_word z j (u * 8 + k) % 281474976710656 * (x k % 4294967296 / 65536))
  2 * min (if e_desc (z * 8 + j) / 4294967296 < 3 then 2147483647 else row 2) (min (row 1) (row 0))

theorem upto_eq {a : ℕ} (h : a ≤ 8) : ∃ b, a ≤ b ∧ b ≤ 8 ∧ ∀ f, upto a f = ∑ k ∈ range b, f k := by
  use if 4 < a then if a ≤ 6 then 6 else 8 else 4
  --> ⊢ (a ≤ if 4 < a then if a ≤ 6 then 6 else 8 else 4) ∧ (if 4 < a then if a ≤ 6 then 6 else 8 else 4) ≤ 8 ∧ ∀ (f : ℕ → ℕ), upto a f = ∑ k ∈ range (if 4 < a then if a ≤ 6 then 6 else 8 else 4), f k
  unfold upto; /-> ⊢ … ∧ … ∧ ∀ (f : ℕ → ℕ), (if 4 < a then (if a ≤ 6 then 0 else f 7 + f 6) + f 5 + f 4 else 0) + f 3 + f 2 + f 1 + f 0 = … -/ split_ifs <;> exact ⟨by omega, by omega, fun f => by simp [sum_range_succ]; ring⟩

theorem sum_trim {α : Type*} [AddCommMonoid α] {a b : ℕ} {f : ℕ → α} (h : a ≤ b) (z : ∀ k < b, ¬k < a → f k = 0) :
    ∑ k ∈ range b, f k = ∑ k ∈ range a, f k := (sum_subset (range_mono h) (by simpa only [mem_range])).symm

theorem shift_eq {k : ℕ} (h : k < 8) (a b t : ℝ) : ∑ i ∈ range 8, e_shift a b k i * t ^ i = (b * t + a) ^ k := by
  rw [add_pow, sum_trim h fun i _ l => by simp [e_shift, Nat.choose_eq_zero_of_lt (not_lt.1 l)]]
  --> ⊢ ∑ k_1 ∈ range k.succ, e_shift a b k k_1 * t ^ k_1 = ∑ m ∈ range (k + 1), (b * t) ^ m * a ^ (k - m) * ↑(k.choose m)
  congr! 1; unfold e_shift; /-> a✝ : x✝ ∈ range (k + 1)  ⊢ ↑(k.choose x✝) * a ^ (k - x✝) * b ^ x✝ * t ^ x✝ = (b * t) ^ x✝ * a ^ (k - x✝) * ↑(k.choose x✝) -/ ring

theorem bernstein_eq {p v : ℕ} (hp : p < 6) (hv : v ≤ p) (t : ℝ) :
    ∑ i ∈ range 8, p.choose i * e_shift (-1) 1 i v * t ^ i = t ^ v * (1 - t) ^ (p - v) * p.choose v := by
  rw [sum_trim (a := p + 1) (by omega) fun i _ l => by simp [Nat.choose_eq_zero_of_lt (not_lt.1 l)], show p + 1 = v + (p - v + 1) by omega, sum_range_add,
    sum_eq_zero fun i l => by simp [e_shift, Nat.choose_eq_zero_of_lt (mem_range.1 l)], zero_add, sub_eq_neg_add, add_pow, mul_sum, sum_mul]
  --> ⊢ ∑ x ∈ range (p - v + 1), ↑(p.choose (v + x)) * e_shift (-1) 1 (v + x) v * t ^ (v + x) = ∑ i ∈ range (p - v + 1), t ^ v * ((-t) ^ i * 1 ^ (p - v - i) * ↑((p - v).choose i)) * ↑(p.choose v)
  refine sum_congr rfl fun i _ => ?_
  --> i : ℕ;  x✝ : i ∈ range (p - v + 1)
  --> ⊢ ↑(p.choose (v + i)) * e_shift (-1) 1 (v + i) v * t ^ (v + i) = …
  have := congrArg (Nat.cast (R := ℝ)) (Nat.choose_mul (n := p) (v.le_add_right i))
  --> this : ↑(p.choose (v + i) * (v + i).choose v) = ↑(p.choose v * (p - v).choose (v + i - v))
  simp [e_shift] at this ⊢; rw [neg_pow t]; /-> this : ↑(p.choose (v + i)) * ↑((v + i).choose v) = ↑(p.choose v) * ↑((p - v).choose i)  ⊢ ↑(p.choose (v + i)) * (↑((v + i).choose v) * (-1) ^ i) * t ^ (v + i) = t ^ v * ((-1) ^ i * t ^ i * ↑((p - v).choose i)) * ↑(p.choose v) -/ linear_combination (-1) ^ i * t ^ (v + i) * this

/-- `u` stands in for the Chebyshev polynomials at `y`, and `w` are the weights of the controls. -/
structure Rule (r j : ℕ) (y : ℝ) (u w : ℕ → ℝ) : Prop where
  near : ∀ k < e_size (3 * r), |ch y k - u k| ≤ e_eps (r * 16 + k) / 524288
  nonneg : ∀ c, 0 ≤ w c
  total : ∑ c ∈ range (e_size (3 * r + 1)), w c = 1
  lin : ∀ k, u k = ∑ c ∈ range (e_size (3 * r + 1)), w c * e_lin r c k
  mix : ∀ x, mixOut (3 * r + 1) j x ≤ ∑ c ∈ range (e_size (3 * r + 1)), w c * x c

variable [BoundFacts] {r j : ℕ}

theorem size_le (hr : r < e_nR) (k : ℕ) (h : k < 3 := by omega) : 0 < e_size (3 * r + k) ∧ e_size (3 * r + k) ≤ 8 := BoundFacts.size.1 _ (by omega)

theorem linOut_near (hr : r < e_nR) (hj : j < e_size (3 * r + 1)) {x : ℕ → ℕ} (h : linOut (3 * r) j x ≠ 0) :
    |linOut (3 * r) j x - 2147483648 - ∑ k ∈ range (e_size (3 * r)), e_lin r j k * (x k - 2147483648)| ≤ 1 := by
  obtain ⟨b, l, u, e⟩ := upto_eq (a := e_size (3 * r)) (size_le hr 0).2
  --> b : ℕ;  l : e_size (3 * r) ≤ b;  u : b ≤ 8
  --> e : ∀ (f : ℕ → ℕ), upto (e_size (3 * r)) f = ∑ k ∈ range b, f k
  obtain ⟨c, z⟩ := BoundFacts.lin r hr j hj
  --> c : ↑(e_word (3 * r) j 0) = (1025 - (e_lin r j 0 + (e_lin r j 1 + (e_lin r j 2 + (e_lin r j 3 + (e_lin r j 4 + (e_lin r j 5 + (e_lin r j 6 + (e_lin r j 7 + 0))))))))) * 1125899906842624
  --> z : (0 < e_size (3 * r) ∨ e_lin r j 0 = 0) ∧ (1 < e_size (3 * r) ∨ e_lin r j 1 = 0) ∧ (2 < e_size (3 * r) ∨ e_lin r j 2 = 0) ∧ (3 < e_size (3 * r) ∨ e_lin r j 3 = 0) ∧ (4 < e_size (3 * r) ∨ e_lin r j 4 = 0) ∧ (5 < e_size (3 * r) ∨ e_lin r j 5 = 0) ∧ (6 < e_size (3 * r) ∨ e_lin r j 6 = 0) ∧ (7 < e_size (3 * r) ∨ e_lin r j 7 = 0)
  replace z : ∀ k < 8, k < e_size (3 * r) ∨ e_lin r j k = 0 := every 8 z
  change _ = (1025 - ∑ k ∈ range 8, e_lin r j k) * _ at c
  --> c : ↑(e_word (3 * r) j 0) = (1025 - ∑ k ∈ range 8, e_lin r j k) * 1125899906842624
  rw [sum_trim u fun k h _ => (z k h).resolve_left (by omega)] at c
  --> c : ↑(e_word (3 * r) j 0) = (1025 - ∑ k ∈ range b, e_lin r j k) * 1125899906842624
  rw [← sum_trim l fun k h l => by simp [(z k (by omega)).resolve_left l]]
  --> ⊢ |↑(linOut (3 * r) j x) - 2147483648 - ∑ k ∈ range b, e_lin r j k * (↑(x k) - 2147483648)| ≤ 1
  have s : ∑ k ∈ range b, e_lin r j k * x k = upto (e_size (3 * r)) (fun k => e_word (3 * r) j (k + 1) % 4294967296 * x k) / 524288 - 256 * upto (e_size (3 * r)) x := by
    simp [e, e_lin, sub_mul, mul_sum, sum_div, div_mul_eq_mul_div]
  simp only [mul_sub, sum_sub_distrib, s, ← sum_mul]
  --> ⊢ |↑(linOut (3 * r) j x) - 2147483648 - (↑(upto (e_size (3 * r)) fun k => e_word (3 * r) j (k + 1) % 4294967296 * x k) / 524288 - 256 * ↑(upto (e_size (3 * r)) x) - (∑ i ∈ range b, e_lin r j i) * 2147483648)| ≤ 1
  have k (A B v : ℕ) (e : v = e_guard ((A - B) / 524288)) (h : v ≠ 0) : v * 524288 + B ≤ A ∧ A ≤ v * 524288 + 524288 + B := by
    clear * - e h; unfold e_guard at e; /-> e : v = if (A - B) / 524288 < 4294967296 then (A - B) / 524288 else 0 -/ split_ifs at e <;> omega
  have := k _ _ _ (linOut.eq_1 ..) h
  --> this : linOut (3 * r) j x * 524288 + (upto (e_size (3 * r)) x * 134217728 + 1152921504606846976) ≤ (upto (e_size (3 * r)) fun k => e_word (3 * r) j (k + 1) % 4294967296 * x k) + e_word (3 * r) j 0 ∧ (upto (e_size (3 * r)) fun k => e_word (3 * r) j (k + 1) % 4294967296 * x k) + e_word (3 * r) j 0 ≤ linOut (3 * r) j x * 524288 + 524288 + (upto (e_size (3 * r)) x * 134217728 + 1152921504606846976)
  rify at this
  --> this : ↑(linOut (3 * r) j x) * 524288 + (↑(upto (e_size (3 * r)) x) * 134217728 + 1152921504606846976) ≤ ↑… + ↑(e_word (3 * r) j 0) ∧ ↑… + ↑(e_word (3 * r) j 0) ≤ ↑(linOut (3 * r) j x) * 524288 + 524288 + (↑(upto (e_size (3 * r)) x) * 134217728 + 1152921504606846976)
  exact abs_le.2 ⟨by linarith only [this.2, c], by linarith only [this.1, c]⟩

theorem mixOut_le (hr : r < e_nR) (hj : j < e_size (3 * r + 2)) {v : ℕ} (hv : v < e_hulls r j) :
    ∑ c ∈ range (e_size (3 * r + 1)), e_mix r j v c = 32768 ∧ ∀ x, mixOut (3 * r + 1) j x * 32768 ≤ ∑ c ∈ range (e_size (3 * r + 1)), e_mix r j v c * x c := by
  obtain ⟨b, l, u, e⟩ := upto_eq (size_le hr 1).2
  --> b : ℕ;  l : e_size (3 * r + 1) ≤ b;  u : b ≤ 8
  --> e : ∀ (f : ℕ → ℕ), upto (e_size (3 * r + 1)) f = ∑ k ∈ range b, f k
  obtain ⟨-, z, s⟩ := BoundFacts.mix r hr j hj v hv
  --> z : (0 < e_size (3 * r + 1) ∨ e_mix r j v 0 = 0) ∧ (1 < e_size (3 * r + 1) ∨ e_mix r j v 1 = 0) ∧ (2 < e_size (3 * r + 1) ∨ e_mix r j v 2 = 0) ∧ (3 < e_size (3 * r + 1) ∨ e_mix r j v 3 = 0) ∧ (4 < e_size (3 * r + 1) ∨ e_mix r j v 4 = 0) ∧ (5 < e_size (3 * r + 1) ∨ e_mix r j v 5 = 0) ∧ (6 < e_size (3 * r + 1) ∨ e_mix r j v 6 = 0) ∧ (7 < e_size (3 * r + 1) ∨ e_mix r j v 7 = 0)
  --> s : e_mix r j v 0 + (e_mix r j v 1 + (e_mix r j v 2 + (e_mix r j v 3 + (e_mix r j v 4 + (e_mix r j v 5 + (e_mix r j v 6 + (e_mix r j v 7 + 0))))))) = 32768
  replace z : ∀ k < 8, k < e_size (3 * r + 1) ∨ e_mix r j v k = 0 := every 8 z
  refine ⟨(sum_trim (l.trans u) fun k h => (z k h).resolve_left).symm.trans s, fun x => ?_⟩
  --> x : ℕ → ℕ
  rw [← sum_trim l fun k h l => by simp [(z k (h.trans_le u)).resolve_left l]]
  --> ⊢ mixOut (3 * r + 1) j x * 32768 ≤ ∑ k ∈ range b, e_mix r j v k * x k
  obtain ⟨A, hA⟩ : ∃ A : ℕ → ℕ, ∀ v, A v = ∑ k ∈ range b, e_mix r j v k * (x k % 4294967296 / 65536) := ⟨_, fun _ => rfl⟩
  have (u : ℕ) : upto (e_size (3 * r + 1)) (fun k => e_word (3 * r + 1) j (u * 8 + k) % 281474976710656 * (x k % 4294967296 / 65536)) = A (2 * u) + 4294967296 * A (2 * u + 1) := by
    simp only [e, hA, mul_sum, ← sum_add_distrib, ← mul_assoc, ← add_mul]
    --> ⊢ ∑ k ∈ range b, … = ∑ x_1 ∈ range b, (e_mix r j (2 * u) x_1 + 4294967296 * e_mix r j (2 * u + 1) x_1) * (x x_1 % 4294967296 / 65536)
    clear * -; congr! 2; simp [e_mix, Nat.mul_add_div]; /-> a✝ : x✝ ∈ range b  ⊢ e_word (3 * r + 1) j (u * 8 + x✝) % 281474976710656 = e_word (3 * r + 1) j (u * 8 + x✝) % 4294967296 + 4294967296 * (e_word (3 * r + 1) j (u * 8 + x✝) % 281474976710656 / 4294967296 % 4294967296) -/ omega
  have M (a b : ℕ) (h : a ≤ 32768 * 65536) : e_min (a + 4294967296 * b) = min a b := by clear * - h; unfold e_min; /-> ⊢ min ((a + 4294967296 * b) % 4294967296) ((a + 4294967296 * b) / 4294967296) = min a b -/ congr 1 <;> omega
  refine .trans (b := 2 * A v * 32768) (Nat.mul_le_mul_right _ ?_) ?_
  --> ⊢ mixOut (3 * r + 1) j x ≤ 2 * A v
  · simp only [mixOut, this]
    --> ⊢ 2 * min (if e_desc ((3 * r + 1) * 8 + j) / 4294967296 < 3 then 2147483647 else e_min (A (2 * 2) + 4294967296 * A (2 * 2 + 1))) (min (e_min (A (2 * 1) + 4294967296 * A (2 * 1 + 1))) (e_min (A (2 * 0) + 4294967296 * A (2 * 0 + 1)))) ≤ 2 * A v
    apply Nat.mul_le_mul_left
    --> ⊢ min (if e_desc ((3 * r + 1) * 8 + j) / 4294967296 < 3 then 2147483647 else e_min (A (2 * 2) + 4294967296 * A (2 * 2 + 1))) (min (e_min (A (2 * 1) + 4294967296 * A (2 * 1 + 1))) (e_min (A (2 * 0) + 4294967296 * A (2 * 0 + 1)))) ≤ A v
    have k (v) (h : v < e_hulls r j) : A v ≤ 32768 * 65536 := by
      grw [hA, ← show ∑ k ∈ range 8, e_mix r j v k = _ from (BoundFacts.mix r hr j hj v h).2.2, sum_mul, range_mono u]
      --> ⊢ ∑ k ∈ range 8, e_mix r j v k * (x k % 4294967296 / 65536) ≤ ∑ i ∈ range 8, e_mix r j v i * 65536
      clear * -; gcongr; /-> k : ℕ;  a✝ : k ∈ range 8  ⊢ x k % 4294967296 / 65536 ≤ 65536 -/ omega
    have := M _ (A (2 * (v / 2) + 1)) (k _ ((v.mul_div_le 2).trans_lt hv))
    --> this : e_min (A (2 * (v / 2)) + 4294967296 * A (2 * (v / 2) + 1)) = min (A (2 * (v / 2))) (A (2 * (v / 2) + 1))
    clear * - this hv
    unfold e_hulls at hv; split_ifs at hv ⊢ <;> interval_cases v <;> simp only [Nat.reduceDiv, Nat.reduceMul, Nat.reduceAdd] at this ⊢ <;>
      simp only [this, min_le_iff, le_rfl, true_or, or_true]
  --> ⊢ 2 * A v * 32768 ≤ ∑ k ∈ range b, e_mix r j v k * x k
  rw [show 2 * A v * 32768 = A v * 65536 by ring, hA, sum_mul]; gcongr 1; /-> i : ℕ;  a✝ : i ∈ range b  ⊢ e_mix r j v i * (x i % 4294967296 / 65536) * 65536 ≤ e_mix r j v i * x i -/ grw [mul_assoc, Nat.div_mul_le_self, Nat.mod_le]

theorem exists_rule (hr : r < e_nR) (hj : j < e_size (3 * r + 2)) {t : ℝ} (t0 : 0 ≤ t) (t1 : t ≤ 1) :
    ∃ u w, Rule r j ((e_edge r j - e_edge r (j + 1)) / 32 * t + (1 - e_edge r j / 32)) u w := by
  have V : 0 < e_hulls r j ∧ e_hulls r j ≤ 6 := by unfold e_hulls; /-> ⊢ (0 < if e_desc ((3 * r + 1) * 8 + j) / 4294967296 < 3 then 4 else 6) ∧ (if e_desc ((3 * r + 1) * 8 + j) / 4294967296 < 3 then 4 else 6) ≤ 6 -/ split_ifs <;> omega
  have p := (BoundFacts.mix r hr j hj 0 V.1).1
  --> p : e_order r < e_hulls r j
  have M (v) (hv : v ∈ range (e_order r + 1)) := mixOut_le hr hj ((mem_range.1 hv).trans_le p)
  --> M : ∀ v ∈ range (e_order r + 1), ∑ c ∈ range (e_size (3 * r + 1)), e_mix r j v c = 32768 ∧ ∀ (x : ℕ → ℕ), mixOut (3 * r + 1) j x * 32768 ≤ ∑ c ∈ range (e_size (3 * r + 1)), e_mix r j v c * x c
  obtain ⟨B, hB⟩ : ∃ B : ℕ → ℝ, ∀ v, B v = t ^ v * (1 - t) ^ (e_order r - v) * (e_order r).choose v := ⟨_, fun _ => rfl⟩
  have B0 (v) : 0 ≤ B v := by have := sub_nonneg.2 t1; rw [hB]; /-> this : 0 ≤ 1 - t  ⊢ 0 ≤ t ^ v * (1 - t) ^ (e_order r - v) * ↑((e_order r).choose v) -/ positivity
  have B1 : ∑ v ∈ range (e_order r + 1), B v = 1 := by simp [hB, ← add_pow]
  refine ⟨fun k => ∑ v ∈ range (e_order r + 1), B v * e_point r j v k, fun c => ∑ v ∈ range (e_order r + 1), B v * (e_mix r j v c / 32768),
    fun k hk => ?_, fun c => sum_nonneg fun v _ => mul_nonneg (B0 v) (by positivity), ?_, fun k => ?_, fun x => ?_⟩
  rotate_left
  --> ⊢ ∑ c ∈ range (e_size (3 * r + 1)), ∑ v ∈ range (e_order r + 1), B v * (↑(e_mix r j v c) / 32768) = 1
  · rw [sum_comm, ← B1]; /-> ⊢ ∑ y ∈ range (e_order r + 1), ∑ x ∈ range (e_size (3 * r + 1)), B y * (↑(e_mix r j y x) / 32768) = ∑ v ∈ range (e_order r + 1), B v -/ exact sum_congr rfl fun v hv => by simp [← mul_sum, ← sum_div, ← Nat.cast_sum, (M v hv).1]
  --> k : ℕ
  --> ⊢ ∑ v ∈ range (e_order r + 1), B v * e_point r j v k = ∑ c ∈ range (e_size (3 * r + 1)), (∑ v ∈ range (e_order r + 1), B v * (↑(e_mix r j v c) / 32768)) * e_lin r c k
  · simp only [e_point, sum_mul, mul_sum, mul_assoc]; /-> ⊢ ∑ v ∈ range (e_order r + 1), ∑ i ∈ range (e_size (3 * r + 1)), B v * (↑(e_mix r j v i) / 32768 * e_lin r i k) = ∑ x ∈ range (e_size (3 * r + 1)), ∑ x_1 ∈ range (e_order r + 1), B x_1 * (↑(e_mix r j x_1 x) / 32768 * e_lin r x k) -/ exact sum_comm
  --> x : ℕ → ℕ
  --> ⊢ ↑(mixOut (3 * r + 1) j x) ≤ ∑ c ∈ range (e_size (3 * r + 1)), (∑ v ∈ range (e_order r + 1), B v * (↑(e_mix r j v c) / 32768)) * ↑(x c)
  · rw [← one_mul (Nat.cast _), ← B1]
    --> ⊢ (∑ v ∈ range (e_order r + 1), B v) * ↑(mixOut (3 * r + 1) j x) ≤ …
    simp only [sum_mul, mul_assoc]; rw [sum_comm]
    --> ⊢ ∑ i ∈ range (e_order r + 1), B i * ↑(mixOut (3 * r + 1) j x) ≤ ∑ y ∈ range (e_order r + 1), ∑ x_1 ∈ range (e_size (3 * r + 1)), B y * (↑(e_mix r j y x_1) / 32768 * ↑(x x_1))
    refine sum_le_sum fun v hv => ?_
    --> v : ℕ;  hv : v ∈ range (e_order r + 1)
    --> ⊢ B v * ↑(mixOut (3 * r + 1) j x) ≤ ∑ x_1 ∈ range (e_size (3 * r + 1)), B v * (↑(e_mix r j v x_1) / 32768 * ↑(x x_1))
    simp only [← mul_sum, div_mul_eq_mul_div, ← sum_div]
    --> ⊢ B v * ↑(mixOut (3 * r + 1) j x) ≤ B v * ((∑ i ∈ range (e_size (3 * r + 1)), ↑(e_mix r j v i) * ↑(x i)) / 32768)
    exact mul_le_mul_of_nonneg_left ((le_div_iff₀ (by simp)).2 (mod_cast (M v hv).2 x)) (B0 v)
  --> k : ℕ;  hk : k < e_size (3 * r)
  --> ⊢ |ch … k - ∑ v ∈ range (e_order r + 1), B v * e_point r j v k| ≤ ↑(e_eps (r * 16 + k)) / 524288
  have k8 : k < 8 := hk.trans_le (size_le hr 0).2
  obtain ⟨s, hs, z⟩ : ∃ s : ℕ, s < 16 ∧ |32 * t - 2 * s - 1| ≤ 1 := by
    rcases t1.eq_or_lt with rfl | l
    --> t0 : 0 ≤ 1;  t1 : 1 ≤ 1
    --> hB : ∀ (v : ℕ), B v = 1 ^ v * (1 - 1) ^ (e_order r - v) * ↑((e_order r).choose v)
    --> ⊢ ∃ s < 16, |32 * 1 - 2 * ↑s - 1| ≤ 1
    · use 15; /-> ⊢ 15 < 16 ∧ |32 * 1 - 2 * ↑15 - 1| ≤ 1 -/ norm_num
    --> l : t < 1
    exact ⟨⌊16 * t⌋₊, (Nat.floor_lt' (by simp)).2 (by simpa), abs_le.2 ⟨by linarith only [Nat.floor_le (a := 16 * t) (by positivity)], by linarith only [Nat.lt_floor_add_one (16 * t)]⟩⟩
  have f := (BoundFacts.rule r hr).2.2 k (by omega)
  --> f : if k < e_size (3 * r) then e_eps (r * 16 + k) ≤ 524288 ∧ ∀ s < e_size (3 * r + 2) * 16, ∑ i ∈ range 8, |∑ v ∈ range 8, e_res r (s / 16) k v * e_piece (s % 16) v i| ≤ ↑(e_eps (r * 16 + k)) / 524288 else 3670016 < e_eps (r * 16 + k)
  rw [if_pos hk] at f
  --> f : e_eps (r * 16 + k) ≤ 524288 ∧ ∀ s < e_size (3 * r + 2) * 16, ∑ i ∈ range 8, |∑ v ∈ range 8, e_res r (s / 16) k v * e_piece (s % 16) v i| ≤ ↑(e_eps (r * 16 + k)) / 524288
  refine .trans ?_ (f.2 (j * 16 + s) (by omega))
  --> ⊢ … ≤ ∑ i ∈ range 8, |∑ v ∈ range 8, e_res r ((j * 16 + s) / 16) k v * e_piece ((j * 16 + s) % 16) v i|
  rw [show (j * 16 + s) / 16 = j by omega, show (j * 16 + s) % 16 = s by omega]
  --> ⊢ … ≤ ∑ i ∈ range 8, |∑ v ∈ range 8, e_res r j k v * e_piece s v i|
  refine .trans ?_ (sum_le_sum fun i _ => (abs_mul ..).trans_le (mul_le_of_le_one_right (abs_nonneg _) ((abs_pow _ i).trans_le (pow_le_one₀ (abs_nonneg _) z))))
  --> ⊢ … ≤ ∑ i ∈ range 8, |(∑ v ∈ range 8, e_res r j k v * e_piece s v i) * (32 * t - 2 * ↑s - 1) ^ i|
  refine .trans (congrArg abs ?_).ge (abs_sum_le_sum_abs ..)
  --> ⊢ ∑ i ∈ range 8, … = ch ((↑(e_edge r j) - ↑(e_edge r (j + 1))) / 32 * t + (1 - ↑(e_edge r j) / 32)) k - ∑ v ∈ range (e_order r + 1), B v * e_point r j v k
  simp only [sum_mul, mul_assoc, e_piece]
  --> ⊢ ∑ i ∈ range 8, ∑ x ∈ range 8, e_res r j k x * (e_shift (↑s / 16 + 1 / 32) (1 / 32) x i * (32 * t - 2 * ↑s - 1) ^ i) = …
  rw [sum_comm, sum_congr rfl fun v hv => by rw [← mul_sum, shift_eq (mem_range.1 hv)], show 1 / 32 * (32 * t - 2 * s - 1) + (s / 16 + 1 / 32) = t by ring]
  --> ⊢ ∑ v ∈ range 8, e_res r j k v * t ^ v = …
  simp only [e_res, hj, hk, and_self, if_true, sum_mul]
  --> ⊢ ∑ x ∈ range 8, ∑ i ∈ range 8, (e_cheb k i * e_shift (1 - ↑(e_edge r j) / 32) (… / 32) i x - if i ≤ e_order r then ↑((e_order r).choose x) * e_shift (-1) 1 x i * e_point r j i k else 0) * t ^ x = ch ((↑(e_edge r j) - ↑(e_edge r (j + 1))) / 32 * t + (1 - ↑(e_edge r j) / 32)) k - …
  rw [sum_comm, ch, sum_trim (a := 8) (b := 16) (by omega) fun v _ l => by rw [cheb_zero _ _ (by omega), zero_mul]]
  --> ⊢ ∑ y ∈ range 8, ∑ x ∈ range 8, (e_cheb k y * e_shift (1 - ↑(e_edge r j) / 32) … y x - if y ≤ e_order r then ↑((e_order r).choose x) * e_shift (-1) 1 x y * e_point r j y k else 0) * t ^ x = ∑ k_1 ∈ range 8, e_cheb k k_1 * … ^ k_1 - …
  simp only [sub_mul, sum_sub_distrib]
  --> ⊢ ∑ x ∈ range 8, ∑ x_1 ∈ range 8, e_cheb k x * e_shift (1 - ↑(e_edge r j) / 32) … x x_1 * t ^ x_1 - ∑ x ∈ range 8, ∑ x_1 ∈ range 8, (if x ≤ e_order r then ↑((e_order r).choose x_1) * e_shift (-1) 1 x_1 x * e_point r j x k else 0) * t ^ x_1 = …
  congr 1
  --> ⊢ ∑ x ∈ range 8, ∑ x_1 ∈ range 8, e_cheb k x * e_shift (1 - ↑(e_edge r j) / 32) ((↑(e_edge r j) - ↑(e_edge r (j + 1))) / 32) x x_1 * t ^ x_1 = ∑ k_1 ∈ range 8, e_cheb k k_1 * ((↑(e_edge r j) - ↑(e_edge r (j + 1))) / 32 * t + (1 - ↑(e_edge r j) / 32)) ^ k_1
  · exact sum_congr rfl fun v hv => by simp only [mul_assoc, ← mul_sum, shift_eq (mem_range.1 hv)]
  --> ⊢ ∑ x ∈ range 8, ∑ x_1 ∈ range 8, (if x ≤ e_order r then ↑((e_order r).choose x_1) * e_shift (-1) 1 x_1 x * e_point r j x k else 0) * t ^ x_1 = ∑ v ∈ range (e_order r + 1), B v * e_point r j v k
  rw [sum_trim (a := e_order r + 1) (by omega) fun v _ l => by simp [show ¬v ≤ e_order r by omega]]
  --> ⊢ ∑ k_1 ∈ range (e_order r + 1), ∑ x ∈ range 8, (if k_1 ≤ e_order r then ↑((e_order r).choose x) * e_shift (-1) 1 x k_1 * e_point r j k_1 k else 0) * t ^ x = …
  refine sum_congr rfl fun v hv => ?_
  --> v : ℕ;  hv : v ∈ range (e_order r + 1)
  --> ⊢ ∑ x ∈ range 8, (if v ≤ e_order r then ↑((e_order r).choose x) * e_shift (-1) 1 x v * e_point r j v k else 0) * t ^ x = B v * e_point r j v k
  rw [mem_range_succ_iff] at hv
  --> hv : v ≤ e_order r
  rw [hB, ← bernstein_eq (by omega) hv, sum_mul]
  --> ⊢ … = ∑ i ∈ range 8, ↑((e_order r).choose i) * e_shift (-1) 1 i v * t ^ i * e_point r j v k
  simp only [if_pos hv, mul_right_comm _ (e_point ..)]

end
end SG.Bound
end

section -- Bound.Moment
/-! The monomial coefficients of the sum over atoms. Everything is nonnegative and rounded down. -/

namespace SG.Bound
open Numerics Finset
set_option maxHeartbeats 200000
set_option maxRecDepth 10000
set_option autoImplicit false
noncomputable section

def tri (x : ℕ → ℝ) (h : ℕ) : ℝ := (e_deg3 h).factorial * ∏ d ∈ range 3, x d ^ e_tri h d / (e_tri h d).factorial

theorem tri_nonneg {x : ℕ → ℝ} (p : ∀ d, 0 ≤ x d) (h : ℕ) : 0 ≤ tri x h :=
  mul_nonneg (by simp) (prod_nonneg fun d _ => by have := p d; /-> this : 0 ≤ x d  ⊢ 0 ≤ x d ^ e_tri h d / ↑(e_tri h d).factorial -/ positivity)

theorem starts_eq (n : ℕ) (L : ℕ → ℕ) (t : ℕ) : e_starts n L t = ∑ i ∈ range t, L i := by
  change e_starts.T L t = _
  --> ⊢ e_starts.T L t = ∑ i ∈ range t, L i
  induction t <;> rw [e_starts.T] <;> simp [sum_range_succ, *]

theorem owners_eq {L : ℕ → ℕ} (p : ∀ i, 0 < L i) (m n : ℕ) {t b : ℕ} (h : b < L t) : e_owners m (e_starts n L) (e_starts n L t + b) = t := by
  change e_owners.T _ _ = t
  --> ⊢ e_owners.T (e_starts n L) (e_starts n L t + b) = t
  have e (t) : e_starts n L (t + 1) = e_starts n L t + L t := by simp [starts_eq, sum_range_succ]
  have z : e_starts n L 0 = 0 := starts_eq ..
  generalize e_starts n L = S at *
  --> S : ℕ → ℕ;  e : ∀ (t : ℕ), S (t + 1) = S t + L t;  z : S 0 = 0  ⊢ e_owners.T S (S t + b) = t
  induction t using Nat.strong_induction_on generalizing b with | _ t ih
  --> ih : ∀ m < t, ∀ {b : ℕ}, b < L m → e_owners.T S (S m + b) = m
  induction b with
  --> k : b < L t → e_owners.T S (S t + b) = t;  h : b + 1 < L t  ⊢ e_owners.T S (S t + (b + 1)) = t
  | succ b k => rw [e_owners.T, if_neg (by omega), ← add_assoc, Nat.add_sub_cancel, k (by omega), e]; /-> ⊢ t + (S t + b + 1 + 1 - (S t + L t)) = t -/ omega
  | zero =>
    --> h : 0 < L t  ⊢ e_owners.T S (S t + 0) = t
    rw [e_owners.T]
    --> ⊢ (if S t + 0 = 0 then 0 else e_owners.T S (S t + 0 - 1) + (S t + 0 + 1 - S (e_owners.T S (S t + 0 - 1) + 1))) = t
    rcases t with - | t
    --> ih : ∀ m < 0, ∀ {b : ℕ}, b < L m → e_owners.T S (S m + b) = m;  h : 0 < L 0
    --> ⊢ (if S 0 + 0 = 0 then 0 else e_owners.T S (S 0 + 0 - 1) + (S 0 + 0 + 1 - S (e_owners.T S (S 0 + 0 - 1) + 1))) = 0
    · simp [z]
    --> ih : ∀ m < t + 1, ∀ {b : ℕ}, b < L m → e_owners.T S (S m + b) = m;  h : 0 < L (t + 1)
    --> ⊢ (if S (t + 1) + 0 = 0 then 0 else e_owners.T S (S (t + 1) + 0 - 1) + (S (t + 1) + 0 + 1 - S (e_owners.T S (S (t + 1) + 0 - 1) + 1))) = t + 1
    have := p t
    --> this : 0 < L t
    rw [e, if_neg (by omega), add_zero, Nat.add_sub_assoc this, ih t (by omega) (by omega), e]; /-> ⊢ t + (S t + L t + 1 - (S t + L t)) = t + 1 -/ omega

variable [BoundFacts] {n m : ℕ} {off own Y : ℕ → ℕ}

theorem grow_le {h w X : ℕ} {x : ℕ → ℝ} (p : ∀ d, 0 ≤ x d) (l : h < e_N3 16)
    (k : h ≠ 0 → w ≤ 2147483648 * tri x (e_link h % 65536) ∧ X ≤ 2147483648 * x (e_link h / 65536 % 256)) :
    (if h = 0 then 2147483648 else w * X / 2147483648 % 4294967296 * (e_link h / 4294967296) / 1073741824 % 4294967296 : ℕ) ≤ 2147483648 * tri x h := by
  have f := (BoundFacts.link h l).2.2.2
  by_cases z : h = 0 <;> first | rw [if_pos z] at f ⊢ | rw [if_neg z] at f ⊢
  --> f : e_deg3 h = 0;  z : h = 0  ⊢ ↑2147483648 ≤ 2147483648 * tri x h
  · simp only [e_deg3, add_eq_zero] at f; /-> f : (e_tri h 0 = 0 ∧ e_tri h 1 = 0) ∧ e_tri h 2 = 0 -/ simp [tri, e_deg3, prod_range_succ, f]
  --> f : e_link h % 65536 < h ∧ e_link h / 65536 % 256 < 3 ∧ e_link h / 4294967296 * e_tri h (e_link h / 65536 % 256) ≤ e_deg3 h * 1073741824 ∧ (e_tri h 0 = e_tri (e_link h % 65536) 0 + if 0 = e_link h / 65536 % 256 then 1 else 0) ∧ (e_tri h 1 = e_tri (e_link h % 65536) 1 + if 1 = e_link h / 65536 % 256 then 1 else 0) ∧ e_tri h 2 = e_tri (e_link h % 65536) 2 + if 2 = e_link h / 65536 % 256 then 1 else 0
  --> z : ¬h = 0
  --> ⊢ ↑(w * X / 2147483648 % 4294967296 * (e_link h / 4294967296) / 1073741824 % 4294967296) ≤ 2147483648 * tri x h
  obtain ⟨-, hd, r, e⟩ := f
  --> hd : e_link h / 65536 % 256 < 3
  --> r : e_link h / 4294967296 * e_tri h (e_link h / 65536 % 256) ≤ e_deg3 h * 1073741824
  --> e : (e_tri h 0 = e_tri (e_link h % 65536) 0 + if 0 = e_link h / 65536 % 256 then 1 else 0) ∧ (e_tri h 1 = e_tri (e_link h % 65536) 1 + if 1 = e_link h / 65536 % 256 then 1 else 0) ∧ e_tri h 2 = e_tri (e_link h % 65536) 2 + if 2 = e_link h / 65536 % 256 then 1 else 0
  obtain ⟨a, b⟩ := k z
  --> a : ↑w ≤ 2147483648 * tri x (e_link h % 65536);  b : ↑X ≤ 2147483648 * x (e_link h / 65536 % 256)
  generalize e_link h % 65536 = g, e_link h / 65536 % 256 = d, e_link h / 4294967296 = c at *
  --> g d c : ℕ;  k : h ≠ 0 → ↑w ≤ 2147483648 * tri x g ∧ ↑X ≤ 2147483648 * x d;  hd : d < 3
  --> r : c * e_tri h d ≤ e_deg3 h * 1073741824
  --> e : (e_tri h 0 = e_tri g 0 + if 0 = d then 1 else 0) ∧ (e_tri h 1 = e_tri g 1 + if 1 = d then 1 else 0) ∧ e_tri h 2 = e_tri g 2 + if 2 = d then 1 else 0
  --> a : ↑w ≤ 2147483648 * tri x g;  b : ↑X ≤ 2147483648 * x d
  --> ⊢ ↑(w * X / 2147483648 % 4294967296 * c / 1073741824 % 4294967296) ≤ 2147483648 * tri x h
  replace e : ∀ i < 3, e_tri h i = e_tri g i + if i = d then 1 else 0 := every 3 e
  replace r : (c : ℝ) ≤ e_deg3 h * 1073741824 / e_tri h d := (le_div_iff₀ (mod_cast by simp [e d hd])).2 (mod_cast r)
  have s : e_deg3 h = e_deg3 g + 1 := by interval_cases d <;> simp [e_deg3, e] <;> omega
  have := tri_nonneg p g
  --> this : 0 ≤ tri x g
  have := p d
  --> this : 0 ≤ x d
  grw [Nat.mod_le, Nat.cast_div_le, Nat.mod_le, Nat.cast_mul, Nat.cast_div_le, Nat.cast_mul, a, b, r]
  --> ⊢ 2147483648 * tri x g * (2147483648 * x d) / ↑2147483648 * (↑(e_deg3 h) * 1073741824 / ↑(e_tri h d)) / ↑1073741824 ≤ 2147483648 * tri x h
  apply le_of_eq
  --> ⊢ … = 2147483648 * tri x h
  interval_cases d <;> simp [tri, s, prod_range_succ, e, Nat.factorial_succ, pow_succ] <;> field_simp

theorem features_le {u j : ℕ} {x z : ℕ → ℝ} (hu : u < 4) (px : ∀ d, 0 ≤ x d) (pz : ∀ d, 0 ≤ z d)
    (hx : ∀ d < 3, (Y ((d * 4 + u) * m + j) % 4294967296 : ℕ) ≤ 2147483648 * x d)
    (hz : u / 2 = 0 → ∀ d < 3, (Y ((d * 4 + u) * m + j) / 4294967296 : ℕ) ≤ 2147483648 * z d) {h w : ℕ} (l : h < e_N3 16)
    (o : ∀ g, e_deg3 g ≤ e_deg3 h → own (off (g * 4 + u) + j / 16) = g * 4 + u) (e : e_features n m off own Y (off (h * 4 + u) * 16 + j) = w) :
    (w % 4294967296 : ℕ) ≤ 2147483648 * tri x h ∧
      (w / 4294967296 : ℕ) ≤ if u / 2 = 0 then 2147483648 * tri z h else tri x h * Y ((12 + (2 * e_deg3 h + u % 2)) * m + j) := by
  induction h using Nat.strong_induction_on generalizing w with | _ h ih
  --> ih : ∀ m_1 < h, ∀ {w : ℕ}, m_1 < e_N3 16 → (∀ (g : ℕ), e_deg3 g ≤ e_deg3 m_1 → own (off (g * 4 + u) + j / 16) = g * 4 + u) → e_features n m off own Y (off (m_1 * 4 + u) * 16 + j) = w → ↑(w % 4294967296) ≤ 2147483648 * tri x m_1 ∧ ↑(w / 4294967296) ≤ if u / 2 = 0 then 2147483648 * tri z m_1 else tri x m_1 * ↑(Y ((12 + (2 * e_deg3 m_1 + u % 2)) * m + j))
  obtain ⟨-, -, deg, f⟩ := BoundFacts.link h l
  --> deg : e_link h / 16777216 % 256 = e_deg3 h
  simp only [e_features, late_zero, Nat.sub_zero] at e ih
  generalize hI : e_tab (n * 5) _ = I at e ih
  --> I : ℕ → ℕ
  --> hI : (e_tab (n * 5) fun q => if q % 5 = 4 then e_link (q / 5 / 4) else if q % 5 = 3 then off (q / 5) * 16 else if q % 5 = 2 then off (e_link (q / 5 / 4) % 65536 * 4 + q / 5 % 4) * 16 else if q % 5 = 1 then (e_link (q / 5 / 4) / 65536 % 256 * 4 + q / 5 % 4) * m else (12 + (2 * (e_link (q / 5 / 4) / 16777216 % 256) + q / 5 % 2)) * m) = I
  have q (r k : ℕ) (l : k < 5) : (r * 5 + 4 - f_z - k) / 5 = r ∧ (r * 5 + 4 - f_z - k) % 5 = 4 - k := by clear * - l; unfold f_z; /-> ⊢ (r * 5 + 4 - 0 - k) / 5 = r ∧ (r * 5 + 4 - 0 - k) % 5 = 4 - k -/ omega
  have P (k : ℕ) (l : k < 5) := (congrFun hI ((h * 4 + u) * 5 + 4 - f_z - k)).symm
  --> P : ∀ k < 5, I ((h * 4 + u) * 5 + 4 - f_z - k) = e_tab (n * 5) (fun q => if q % 5 = 4 then e_link (q / 5 / 4) else if q % 5 = 3 then off (q / 5) * 16 else if q % 5 = 2 then off (e_link (q / 5 / 4) % 65536 * 4 + q / 5 % 4) * 16 else if q % 5 = 1 then (e_link (q / 5 / 4) / 65536 % 256 * 4 + q / 5 % 4) * m else (12 + (2 * (e_link (q / 5 / 4) / 16777216 % 256) + q / 5 % 2)) * m) ((h * 4 + u) * 5 + 4 - f_z - k)
  simp +contextual only [e_tab, q] at P
  --> P : ∀ k < 5, I ((h * 4 + u) * 5 + 4 - f_z - k) = if 4 - k = 4 then e_link ((h * 4 + u) / 4) else if 4 - k = 3 then off (h * 4 + u) * 16 else if 4 - k = 2 then off (e_link ((h * 4 + u) / 4) % 65536 * 4 + (h * 4 + u) % 4) * 16 else if 4 - k = 1 then (e_link ((h * 4 + u) / 4) / 65536 % 256 * 4 + (h * 4 + u) % 4) * m else (12 + (2 * (e_link ((h * 4 + u) / 4) / 16777216 % 256) + (h * 4 + u) % 2)) * m
  rw [e_features.T] at e
  clear hI
  simp only [Nat.forall_lt_succ_right] at P
  simp only [late_zero, Nat.sub_zero, show ∀ a, (a * 16 + j) / 16 = a + j / 16 by omega, o h le_rfl] at e P
  simp only [P.2, P.1.2, P.1.1.2, P.1.1.1.2, P.1.1.1.1.2] at e
  simp only [Nat.reduceSub, Nat.reduceEqDiff, if_true, if_false, deg, Nat.add_sub_cancel_left,
    show (h * 4 + u) / 4 = h ∧ (h * 4 + u) % 4 = u ∧ (h * 4 + u) / 2 % 2 = u / 2 ∧ (h * 4 + u) % 2 = u % 2 by clear * - hu; omega] at e
  generalize hv : @ite ℕ (_ ∨ _) (_) _ 0 = v at e
  --> v : ℕ
  have k (p : h ≠ 0) : e_link h / 65536 % 256 < 3 ∧ (v % 4294967296 : ℕ) ≤ 2147483648 * tri x (e_link h % 65536) ∧
      (u / 2 = 0 → (v / 4294967296 : ℕ) ≤ 2147483648 * tri z (e_link h % 65536)) := by
    rw [if_neg p] at f
    --> f : e_link h % 65536 < h ∧ e_link h / 65536 % 256 < 3 ∧ e_link h / 4294967296 * e_tri h (e_link h / 65536 % 256) ≤ e_deg3 h * 1073741824 ∧ (e_tri h 0 = e_tri (e_link h % 65536) 0 + if 0 = e_link h / 65536 % 256 then 1 else 0) ∧ (e_tri h 1 = e_tri (e_link h % 65536) 1 + if 1 = e_link h / 65536 % 256 then 1 else 0) ∧ e_tri h 2 = e_tri (e_link h % 65536) 2 + if 2 = e_link h / 65536 % 256 then 1 else 0
    obtain ⟨a, b, -, c⟩ := f
    --> a : e_link h % 65536 < h;  b : e_link h / 65536 % 256 < 3
    --> c : (e_tri h 0 = e_tri (e_link h % 65536) 0 + if 0 = e_link h / 65536 % 256 then 1 else 0) ∧ (e_tri h 1 = e_tri (e_link h % 65536) 1 + if 1 = e_link h / 65536 % 256 then 1 else 0) ∧ e_tri h 2 = e_tri (e_link h % 65536) 2 + if 2 = e_link h / 65536 % 256 then 1 else 0
    obtain ⟨-, hv⟩ | ⟨-, rfl⟩ := ite_eq_iff.1 hv
    swap; /-> ⊢ e_link h / 65536 % 256 < 3 ∧ ↑(0 % 4294967296) ≤ … ∧ (u / 2 = 0 → ↑(0 / 4294967296) ≤ …) -/ simp [b, tri_nonneg, px, pz]
    have := ih _ a (a.trans l) (fun g hg => o g (hg.trans (by clear * - c; unfold e_deg3; omega))) hv
    --> this : ↑(v % 4294967296) ≤ 2147483648 * tri x (e_link h % 65536) ∧ ↑(v / 4294967296) ≤ if u / 2 = 0 then 2147483648 * tri z (e_link h % 65536) else tri x (e_link h % 65536) * ↑(Y ((12 + (2 * e_deg3 (e_link h % 65536) + u % 2)) * m + j))
    exact ⟨b, this.1, fun p => this.2.trans_eq (if_pos p)⟩
  have a := grow_le px l fun p => ⟨(k p).2.1, hx _ (k p).1⟩
  --> a : ↑(if h = 0 then 2147483648 else v % 4294967296 * (Y ((e_link h / 65536 % 256 * 4 + u) * m + j) % 4294967296) / 2147483648 % 4294967296 * (e_link h / 4294967296) / 1073741824 % 4294967296) ≤ 2147483648 * tri x h
  have b (t) := grow_le pz l fun p => ⟨(k p).2.2 t, hz t _ (k p).1⟩
  --> b : u / 2 = 0 → ↑(if h = 0 then 2147483648 else v / 4294967296 * (Y ((e_link h / 65536 % 256 * 4 + u) * m + j) / 4294967296) / 2147483648 % 4294967296 * (e_link h / 4294967296) / 1073741824 % 4294967296) ≤ 2147483648 * tri z h
  clear * - a b e
  generalize ha : ite (h = 0) _ (v % _ * _ / _ % _ * _ / _ % _) = A at a e
  --> A : ℕ
  --> ha : (if h = 0 then 2147483648 else v % 4294967296 * (Y ((e_link h / 65536 % 256 * 4 + u) * m + j) % 4294967296) / 2147483648 % 4294967296 * (e_link h / 4294967296) / 1073741824 % 4294967296) = A
  --> a : ↑A ≤ 2147483648 * tri x h
  --> e : A + (if u / 2 = 0 then if h = 0 then 2147483648 else v / 4294967296 * (Y ((e_link h / 65536 % 256 * 4 + u) * m + j) / 4294967296) / 2147483648 % 4294967296 * (e_link h / 4294967296) / 1073741824 % 4294967296 else (A * if u / 2 = 0 then 0 else Y ((12 + (2 * e_deg3 h + u % 2)) * m + j)) / 2147483648) * 4294967296 = w
  generalize ite (h = 0) 2147483648 _ = B at b e
  --> B : ℕ;  b : u / 2 = 0 → ↑B ≤ 2147483648 * tri z h
  --> e : A + (if u / 2 = 0 then B else …) * 4294967296 = w
  have : A < 4294967296 := by split_ifs at ha <;> omega
  rw [← e, Nat.add_mul_div_right _ _ (by omega), Nat.add_mul_mod_self_right, Nat.div_eq_of_lt this, Nat.mod_eq_of_lt this, zero_add]
  --> ⊢ ↑A ≤ 2147483648 * tri x h ∧ ↑(if u / 2 = 0 then B else (A * if u / 2 = 0 then 0 else Y …) / 2147483648) ≤ if u / 2 = 0 then 2147483648 * tri z h else tri x h * ↑(Y ((12 + (2 * e_deg3 h + u % 2)) * m + j))
  refine ⟨a, ?_⟩
  --> ⊢ ↑(if u / 2 = 0 then B else (A * if u / 2 = 0 then 0 else Y ((12 + (2 * e_deg3 h + u % 2)) * m + j)) / 2147483648) ≤ if u / 2 = 0 then 2147483648 * tri z h else tri x h * ↑(Y ((12 + (2 * e_deg3 h + u % 2)) * m + j))
  split_ifs with t
  --> t : u / 2 = 0  ⊢ ↑B ≤ 2147483648 * tri z h
  · exact b t
  --> t : ¬u / 2 = 0  ⊢ ↑(A * … / 2147483648) ≤ …
  grw [Nat.cast_div_le, Nat.cast_mul, a]; /-> ⊢ 2147483648 * tri x h * … / ↑2147483648 ≤ tri x h * ↑(Y ((12 + (2 * e_deg3 h + u % 2)) * m + j)) -/ simp [mul_assoc]

theorem tri_mul {e : ℕ} (he : e < e_N 16) (x : ℕ → ℝ) (S : ℕ → ℝ) (h : ∀ d < 3, x d / S 0 * S 0 = x d ∧ x (3 + d) / S 1 * S 1 = x (3 + d)) (h2 : S 2 = x 6) :
    tri (x · / S 0) (e_part (e_code e) 0) * tri (fun d => x (3 + d) / S 1) (e_part (e_code e) 1) * tri S (e_part (e_code e) 2) = pmf (x ·) (dig e) := by
  have f := (BoundFacts.code e he).2.2.2.2.2.2
  simp only [Nat.reduceAdd, Nat.reduceLT, if_true, if_false] at f
  have k {x : ℕ → ℝ} {S : ℝ} (h : ∀ d < 3, x d / S * S = x d) (g : ℕ) :
      tri (x · / S) g * (S ^ e_deg3 g / (e_deg3 g).factorial) = ∏ d ∈ range 3, x d ^ e_tri g d / (e_tri g d).factorial := by
    rw [tri, mul_right_comm, mul_div_cancel₀ _ (by positivity), show e_deg3 g = ∑ d ∈ range 3, e_tri g d by simp [sum_range_succ, e_deg3], ← prod_pow_eq_pow_sum, ← prod_mul_distrib]
    --> ⊢ ∏ x_1 ∈ range 3, S ^ e_tri g x_1 * ((x x_1 / S) ^ e_tri g x_1 / ↑(e_tri g x_1).factorial) = …
    exact prod_congr rfl fun d hd => by rw [mul_div, ← mul_pow, mul_comm, h d (mem_range.1 hd)]
  have (a b c d e f : ℝ) : a * b * (c * (d * e * f)) = c * (a * d * (b * e) * f) := by ring
  rw [tri.eq_1 S, prod_range_succ, prod_range_succ, prod_range_one, this, f.1.2.2.2, f.2.1.2.2.2, k fun d hd => (h d hd).1, k fun d hd => (h d hd).2]
  --> ⊢ ↑(e_deg3 (e_part (e_code e) 2)).factorial * (((∏ d ∈ range 3, x d ^ e_tri (e_part (e_code e) 0) d / ↑(e_tri (e_part (e_code e) 0) d).factorial) * ∏ d ∈ range 3, x (3 + d) ^ e_tri (e_part (e_code e) 1) d / ↑(e_tri (e_part (e_code e) 1) d).factorial) * (S 2 ^ e_tri (e_part (e_code e) 2) 2 / ↑(e_tri (e_part (e_code e) 2) 2).factorial)) = pmf (fun x_1 => x ↑x_1) (dig e)
  simp only [pmf, Fin.sum_univ_seven, Fin.prod_univ_seven, dig, Fin.coe_ofNat_eq_mod, Nat.reduceMod, e_deg3, prod_range_succ, prod_range_zero, f, h2, Nat.reduceAdd, add_assoc, mul_assoc, one_mul]

theorem triple_le {e s j i : ℕ} {X T : ℕ → ℕ} (he : e < e_N 16) (hs : s < 2) (hT : e_features n m off own Y = T)
    (hY : ∀ t < 2, ∀ d < 3, Y ((d * 4 + (t * 2 + s)) * m + j) = e_odds i t d X ∨ Y ((d * 4 + (t * 2 + s)) * m + j) = 0)
    (o : ∀ r, e_deg3 (r / 4) ≤ e_deg e → r % 2 = s → own (off r + j / 16) = r) :
    let w (g) := T (off (e_part (e_code e) g * 4 + (g / 2 * 2 + s)) * 16 + j)
    (w 0 % 4294967296 * (w 1 / 4294967296) / 34359738368 * (w 2 / 4294967296) : ℕ) ≤
      2 ^ 27 * pmf (fun d => X (i * 7 + d) / 2147483648) (dig e) * Y ((12 + (2 * e_deg e + s)) * m + j) := by
  intro w
  --> w : ℕ → ℕ
  --> ⊢ ↑(w 0 % 4294967296 * (w 1 / 4294967296) / 34359738368 * (w 2 / 4294967296)) ≤ 2 ^ 27 * pmf (fun d => ↑(X (i * 7 + ↑d)) / 2147483648) (dig e) * ↑(Y ((12 + (2 * e_deg e + s)) * m + j))
  have deg : (∀ g < 3, e_part (e_code e) g < e_N3 16 ∧ e_deg3 (e_part (e_code e) g) ≤ e_deg e) ∧ e_deg3 (e_part (e_code e) 2) = e_deg e := by
    obtain ⟨-, d, -, -, -, -, f⟩ := BoundFacts.code e he
    --> d : e_deg e = e_dig e 0 + (e_dig e 1 + (e_dig e 2 + (e_dig e 3 + (e_dig e 4 + (e_dig e 5 + (e_dig e 6 + 0))))))
    simp only [Nat.forall_lt_succ_right, e_deg3, Nat.not_lt_zero, false_implies, implies_true, true_and, Nat.reduceLT, Nat.reduceAdd, if_true, if_false] at f ⊢; clear * - f d; omega
  let x (d) : ℝ := X (i * 7 + d) / 2147483648
  let S (g) : ℝ := e_group i X g / 2147483648
  have r (d g) : (X (i * 7 + d) * 2147483648 / e_group i X g : ℕ) ≤ 2147483648 * (x d / S g) := by
    grw [Nat.cast_div_le, div_div_div_cancel_right₀ (by simp)]; push_cast; /-> ⊢ ↑(X (i * 7 + d)) * 2147483648 / ↑(e_group i X g) ≤ 2147483648 * (↑(X (i * 7 + d)) / ↑(e_group i X g)) -/ exact le_of_eq (by ring)
  have F (g) (hg : g < 3) := features_le (x := fun d => if g / 2 = 0 then x d / S 0 else S d) (z := fun d => x (3 + d) / S 1) (w := w g)
    (u := g / 2 * 2 + s) (by omega) (fun d => by split_ifs <;> positivity) (fun d => by positivity)
    (fun d hd => by
      --> g : ℕ;  hg : g < 3;  d : ℕ;  hd : d < 3
      --> ⊢ ↑(Y ((d * 4 + (g / 2 * 2 + s)) * m + j) % 4294967296) ≤ 2147483648 * if g / 2 = 0 then x d / S 0 else S d
      obtain e | e := hY (g / 2) (by omega) d hd <;> simp only [e, e_odds] <;> split_ifs
      --> he : e✝ < e_N 16;  o : ∀ (r : ℕ), e_deg3 (r / 4) ≤ e_deg e✝ → r % 2 = s → own (off r + j / 16) = r
      --> deg : (∀ g < 3, e_part (e_code e✝) g < e_N3 16 ∧ e_deg3 (e_part (e_code e✝) g) ≤ e_deg e✝) ∧ e_deg3 (e_part (e_code e✝) 2) = e_deg e✝
      --> e : Y ((d * 4 + (g / 2 * 2 + s)) * m + j) = e_odds i (g / 2) d X;  h✝ : g / 2 = 0
      --> ⊢ ↑((X (i * 7 + d) * 2147483648 / e_group i X 0 % 4294967296 + X (i * 7 + (3 + d)) * 2147483648 / e_group i X 1 * 4294967296) % 4294967296) ≤ 2147483648 * (x d / S 0)
      exacts [.trans (Nat.cast_le.2 (by simp [Nat.mod_le])) (r ..), by simp [S, mul_div_cancel₀, Nat.mod_le], by push_cast; positivity, by push_cast; /-> e : Y ((d * 4 + (g / 2 * 2 + s)) * m + j) = 0;  h✝ : ¬g / 2 = 0  ⊢ 0 ≤ 2147483648 * S d -/ positivity])
    (fun t d hd => by
      --> g : ℕ;  hg : g < 3;  t : (g / 2 * 2 + s) / 2 = 0;  d : ℕ;  hd : d < 3
      --> ⊢ ↑(Y ((d * 4 + (g / 2 * 2 + s)) * m + j) / 4294967296) ≤ 2147483648 * (x (3 + d) / S 1)
      obtain e | e := hY (g / 2) (by omega) d hd <;> simp only [e, e_odds, if_pos (show g / 2 = 0 by omega)]
      --> he : e✝ < e_N 16;  o : ∀ (r : ℕ), e_deg3 (r / 4) ≤ e_deg e✝ → r % 2 = s → own (off r + j / 16) = r
      --> deg : (∀ g < 3, e_part (e_code e✝) g < e_N3 16 ∧ e_deg3 (e_part (e_code e✝) g) ≤ e_deg e✝) ∧ e_deg3 (e_part (e_code e✝) 2) = e_deg e✝
      --> e : Y ((d * 4 + (g / 2 * 2 + s)) * m + j) = e_odds i (g / 2) d X
      --> ⊢ ↑((X (i * 7 + d) * 2147483648 / e_group i X 0 % 4294967296 + X (i * 7 + (3 + d)) * 2147483648 / e_group i X 1 * 4294967296) / 4294967296) ≤ 2147483648 * (x (3 + d) / S 1)
      exacts [.trans (Nat.cast_le.2 (by simp [Nat.add_mul_div_right])) (r ..), by push_cast; /-> e : Y ((d * 4 + (g / 2 * 2 + s)) * m + j) = 0  ⊢ 0 ≤ 2147483648 * (x (3 + d) / S 1) -/ positivity])
    (deg.1 g hg).1 (fun h l => o _ (by rw [show (h * 4 + (g / 2 * 2 + s)) / 4 = h by omega]; exact l.trans (deg.1 g hg).2) (by omega)) (congrFun hT _)
  --> F : ∀ g < 3, ↑(w g % 4294967296) ≤ 2147483648 * tri (fun d => if g / 2 = 0 then x d / S 0 else S d) (e_part (e_code e) g) ∧ ↑(w g / 4294967296) ≤ if (g / 2 * 2 + s) / 2 = 0 then 2147483648 * tri (fun d => x (3 + d) / S 1) (e_part (e_code e) g) else tri (fun d => if g / 2 = 0 then x d / S 0 else S d) (e_part (e_code e) g) * ↑(Y ((12 + (2 * e_deg3 (e_part (e_code e) g) + (g / 2 * 2 + s) % 2)) * m + j))
  have a : _ ≤ _ * tri (x · / S 0) _ := (F 0 (by omega)).1
  --> a : ↑(w 0 % 4294967296) ≤ 2147483648 * tri (fun x_1 => x x_1 / S 0) (e_part (e_code e) 0)
  have b := (F 1 (by omega)).2.trans_eq (if_pos (by omega))
  --> b : ↑(w 1 / 4294967296) ≤ 2147483648 * tri (fun d => x (3 + d) / S 1) (e_part (e_code e) 1)
  have c : _ ≤ tri S _ * _ := (F 2 (by omega)).2.trans_eq (if_neg (by omega))
  --> c : ↑(w 2 / 4294967296) ≤ tri S (e_part (e_code e) 2) * ↑(Y ((12 + (2 * e_deg3 (e_part (e_code e) 2) + (2 / 2 * 2 + s) % 2)) * m + j))
  rw [deg.2, show (2 / 2 * 2 + s) % 2 = s by omega] at c
  --> c : ↑(w 2 / 4294967296) ≤ tri S (e_part (e_code e) 2) * ↑(Y ((12 + (2 * e_deg e + s)) * m + j))
  have ab := mul_le_mul_of_nonneg' a b (Nat.cast_nonneg _) ((Nat.cast_nonneg _).trans a)
  --> ab : ↑(w 0 % 4294967296) * ↑(w 1 / 4294967296) ≤ 2147483648 * tri (fun x_1 => x x_1 / S 0) (e_part (e_code e) 0) * (2147483648 * tri (fun d => x (3 + d) / S 1) (e_part (e_code e) 1))
  have := mul_le_mul_of_nonneg' ab c (Nat.cast_nonneg _) (.trans (by positivity) ab)
  --> this : ↑(w 0 % 4294967296) * ↑(w 1 / 4294967296) * ↑(w 2 / 4294967296) ≤ 2147483648 * tri (fun x_1 => x x_1 / S 0) (e_part (e_code e) 0) * (2147483648 * tri (fun d => x (3 + d) / S 1) (e_part (e_code e) 1)) * (tri S (e_part (e_code e) 2) * ↑(Y ((12 + (2 * e_deg e + s)) * m + j)))
  rw [← tri_mul he x S (fun d hd => by
    --> d : ℕ;  hd : d < 3  ⊢ x d / S 0 * S 0 = x d ∧ x (3 + d) / S 1 * S 1 = x (3 + d)
    clear * - hd
    constructor <;> apply div_mul_cancel_of_imp <;> interval_cases d <;> simp +contextual [x, S, e_group, -Nat.cast_add]) rfl]
  --> ⊢ … ≤ 2 ^ 27 * (tri (fun x_1 => x x_1 / S 0) (e_part (e_code e) 0) * tri (fun d => x (3 + d) / S 1) (e_part (e_code e) 1) * tri S (e_part (e_code e) 2)) * …
  grw [Nat.cast_mul, Nat.cast_div_le (n := 34359738368)]
  --> ⊢ ↑(w 0 % 4294967296 * (w 1 / 4294967296)) / ↑34359738368 * ↑(w 2 / 4294967296) ≤ …
  push_cast; /-> ⊢ ↑(w 0 % 4294967296) * ↑(w 1 / 4294967296) / 34359738368 * ↑(w 2 / 4294967296) ≤ … -/ linarith only [this]

theorem dots_le {key : ℕ → ℕ → ℕ} {cnt scale X G : ℕ → ℕ} {R e s : ℕ} (he : e < e_N 16) (hs : s < 2) (hm : 8 ≤ m)
    (ok : ∀ i < m, key (s + 2) (key s i % m) = key s i ∧ (i = 0 ∨ key s i < key s (i - 1)))
    (hc : cnt = fun k => max 1 (∑ b ∈ range ((m + 8) / 16), if k % 2 * (n + 1) + k / 2 < key (k % 2) (16 * b) / m then 1 else 0))
    (hY : Y = fun p => let r := p / (m + 8); let j := p % (m + 8); let i := key (r % 2) j % m
      if j < m ∧ j < cnt (if r < 12 then r % 2 else r - 12) * 16 then
        if r < 12 then e_odds i (r / 2 % 2) (r / 4) X else e_half (G (i * 16 + (r - 12) / 2)) (r % 2) / scale (r - 12) else 0)
    (ho : off = e_starts R fun r => cnt (2 * e_deg3 (r / 4) + r % 2)) :
    e_dots n off cnt scale (e_features R (m + 8) off (e_owners R off) Y) (2 * e + s) * 1024 ≤
      ∑ i ∈ range m, e_half (G (i * 16 + e_deg e)) s * pmf (fun d => X (i * 7 + d) / 2147483648) (dig e) := by
  have two (k) : (2 * k + s) % 2 = s ∧ (2 * k + s) / 2 = k := by omega
  let k := 2 * e_deg e + s
  let f (i) := e_half (G (i * 16 + e_deg e)) s * pmf (fun d => X (i * 7 + d) / 2147483648) (dig e)
  have p (i) : 0 ≤ pmf (fun d => X (i * 7 + d) / 2147483648) (dig e) := by unfold pmf; /-> ⊢ 0 ≤ ↑(∑ d, dig e d).factorial * ∏ d, … d ^ dig e d / ↑(dig e d).factorial -/ positivity
  have len : cnt k ≤ (m + 8) / 16 := by rw [hc]; /-> ⊢ (fun k => max 1 (∑ b ∈ range ((m + 8) / 16), if k % 2 * (n + 1) + k / 2 < key (k % 2) (16 * b) / m then 1 else 0)) k ≤ (m + 8) / 16 -/ exact max_le (by omega) (by grw [← card_filter, card_filter_le, card_range])
  generalize hT : e_features _ _ _ _ _ = T
  --> T : ℕ → ℕ;  hT : e_features R (m + 8) off (e_owners R off) Y = T
  --> ⊢ ↑(e_dots n off cnt scale T (2 * e + s)) * 1024 ≤ …
  let w (j g) := T (off (e_part (e_code e) g * 4 + (g / 2 * 2 + s)) * 16 + j)
  let t (j) := w j 0 % 4294967296 * (w j 1 / 4294967296) / 34359738368 * (w j 2 / 4294967296)
  have a : e_dots n off cnt scale T (2 * e + s) = (∑ b ∈ range (cnt k), (∑ j ∈ range 16, t (b * 16 + (16 - 1 - j))) / 16777216) * scale k / 8192 := by
    have (a b c) (h : c ≤ 15) : a + 15 + b - c = a + (b + (16 - 1 - c)) := by omega
    simp (disch := decide) only [e_dots, e_codeAt, late_zero, two, this]; rfl
  have b (j) (hj : j ∈ range (cnt k * 16)) : t j * scale k / 2 ^ 27 ≤ if j < m then f (key s j % m) else 0 := by
    rw [mem_range] at hj
    --> hj : j < cnt k * 16
    have D (r) : (r * (m + 8) + j) / (m + 8) = r ∧ (r * (m + 8) + j) % (m + 8) = j := (Nat.div_mod_unique (by omega)).2 ⟨by ring, by omega⟩
    have : (t j : ℝ) ≤ _ := triple_le (i := key s j % m) (X := X) he hs hT (fun t ht d hd => by
      --> a : … = (∑ b ∈ range (cnt k), (∑ j ∈ range 16, t✝ (b * 16 + (16 - 1 - j))) / 16777216) * scale k / 8192
      --> t : ℕ;  ht : t < 2;  d : ℕ;  hd : d < 3
      --> ⊢ Y ((d * 4 + (t * 2 + s)) * (m + 8) + j) = e_odds (key s j % m) t d X ∨ Y ((d * 4 + (t * 2 + s)) * (m + 8) + j) = 0
      simp only [hY, D]
      generalize e : d * 4 + (t * 2 + s) = r
      --> he : e✝ < e_N 16;  p : ∀ (i : ℕ), 0 ≤ pmf (fun d => ↑(X (i * 7 + ↑d)) / 2147483648) (dig e✝)
      --> a : e_dots n off cnt scale T (2 * e✝ + s) = …;  r : ℕ;  e : d * 4 + (t * 2 + s) = r  ⊢ (long)
      simp only [show r < 12 ∧ r % 2 = s ∧ r / 2 % 2 = t ∧ r / 4 = d by omega, if_true, ite_eq_or_eq])
      fun r l e => ho ▸ owners_eq (by simp [hc]) _ _ (lt_of_lt_of_le (b := cnt k) (by omega) (by
        --> he : e✝ < e_N 16;  p : ∀ (i : ℕ), 0 ≤ pmf (fun d => ↑(X (i * 7 + ↑d)) / 2147483648) (dig e✝)
        --> a : e_dots n off cnt scale T (2 * e✝ + s) = …;  r : ℕ;  l : e_deg3 (r / 4) ≤ e_deg e✝;  e : r % 2 = s
        --> ⊢ cnt k ≤ cnt (2 * e_deg3 (r / 4) + r % 2)
        simp only [hc, k, e, two]; gcongr; /-> x : ℕ;  a✝ : x ∈ range ((m + 8) / 16)  ⊢ (if s * (n + 1) + e_deg e✝ < key s (16 * x) / m then 1 else 0) ≤ if s * (n + 1) + e_deg3 (r / 4) < key s (16 * x) / m then 1 else 0 -/ split_ifs <;> omega))
    --> this : ↑(t j) ≤ 2 ^ 27 * pmf (fun d => ↑(X (key s j % m * 7 + ↑d)) / 2147483648) (dig e) * ↑(Y ((12 + (2 * e_deg e + s)) * (m + 8) + j))
    grw [this]
    --> ⊢ 2 ^ 27 * pmf (fun d => ↑(X (key s j % m * 7 + ↑d)) / 2147483648) (dig e) * ↑(Y ((12 + (2 * e_deg e + s)) * (m + 8) + j)) * ↑(scale k) / 2 ^ 27 ≤ …
    simp only [hY, D, show ∀ k, ¬12 + k < 12 ∧ (12 + k) % 2 = k % 2 by omega, if_false, two, Nat.add_sub_cancel_left]
    --> ⊢ … * ↑(if j < m ∧ j < cnt (2 * e_deg e + s) * 16 then e_half (G (key s j % m * 16 + e_deg e)) s / scale (2 * e_deg e + s) else 0) * ↑(scale k) / 2 ^ 27 ≤ …
    have := p (key s j % m)
    --> this : 0 ≤ pmf (fun d => ↑(X (key s j % m * 7 + ↑d)) / 2147483648) (dig e)
    split_ifs with u v
    --> u : j < m ∧ j < cnt (2 * e_deg e + s) * 16;  v : j < m
    --> ⊢ … * ↑(… / scale (2 * e_deg e + s)) * ↑(scale k) / 2 ^ 27 ≤ f (key s j % m)
    · have l := (Nat.cast_le (α := ℝ)).2 ((e_half (G (key s j % m * 16 + e_deg e)) s).div_mul_le_self (scale k))
      --> l : ↑(e_half (G (key s j % m * 16 + e_deg e)) s / scale k * scale k) ≤ ↑(e_half (G (key s j % m * 16 + e_deg e)) s)
      push_cast at l; unfold f; /-> l : ↑(… / scale k) * ↑(scale k) ≤ …  ⊢ … ≤ ↑(e_half (G (key s j % m * 16 + e_deg e)) s) * pmf (fun d => ↑(X (key s j % m * 7 + ↑d)) / 2147483648) (dig e) -/ nlinarith only [l, this]
    --> u : j < m ∧ j < cnt (2 * e_deg e + s) * 16;  v : ¬j < m
    --> ⊢ … * ↑(… / scale (2 * e_deg e + s)) * ↑(scale k) / 2 ^ 27 ≤ 0
    · exact (v u.1).elim
    --> u : ¬(j < m ∧ j < cnt (2 * e_deg e + s) * 16);  h✝ : j < m
    --> ⊢ … * ↑0 * ↑(scale k) / 2 ^ 27 ≤ f (key s j % m)
    all_goals simp only [Nat.cast_zero, mul_zero, zero_mul, zero_div]; positivity
  have inj : Set.InjOn (key s · % m) (range m) := fun i hi j hj e => by
    --> he : e✝ < e_N 16;  p : ∀ (i : ℕ), 0 ≤ pmf (fun d => ↑(X (i * 7 + ↑d)) / 2147483648) (dig e✝)
    --> a : e_dots n off cnt scale T (2 * e✝ + s) = …;  i : ℕ;  hi : i ∈ ↑(range m);  j : ℕ
    --> hj : j ∈ ↑(range m);  e : (fun x => key s x % m) i = (fun x => key s x % m) j  ⊢ i = j
    wlog l : i < j generalizing i j
    --> this : ∀ i ∈ ↑(range m), ∀ j ∈ ↑(range m), (fun x => key s x % m) i = (fun x => key s x % m) j → i < j → i = j
    --> l : ¬i < j
    · grind only
    --> l : i < j
    simp only [coe_range, Set.mem_Iio] at hi hj e
    --> e : key s i % m = key s j % m;  hi : i < m;  hj : j < m
    have := mono_upto (f := fun i => -(key s i + i : ℤ)) (fun i h => by have := (ok (i + 1) (by omega)).2; simp at this; omega) l.le le_rfl
    --> this : -(↑(key s i) + ↑i) ≤ -(↑(key s j) + ↑j)
    have := (ok i hi).1.symm.trans (e ▸ (ok j hj).1)
    --> this : key s i = key s j
    omega
  have c := sum_le_sum b
  --> c : ∑ i ∈ range (cnt k * 16), ↑(t i) * ↑(scale k) / 2 ^ 27 ≤ ∑ i ∈ range (cnt k * 16), if i < m then f (key s i % m) else 0
  rw [← sum_filter, ← sum_image (f := f) (inj.mono (by intro; simp)), ← sum_div, ← sum_mul, sum_mul_range] at c
  --> c : (∑ i ∈ range (cnt k), ∑ j ∈ range 16, ↑(t (i * 16 + j))) * ↑(scale k) / 2 ^ 27 ≤ ∑ x ∈ image (fun x => key s x % m) ({a ∈ range (cnt k * 16) | a < m}), f x
  refine .trans ?_ (c.trans (sum_le_sum_of_subset_of_nonneg (image_subset_iff.2 fun _ _ => mem_range.2 (Nat.mod_lt _ (by omega))) fun i _ _ => mul_nonneg (by simp) (p i)))
  --> ⊢ … ≤ (∑ i ∈ range (cnt k), ∑ j ∈ range 16, ↑(t (i * 16 + j))) * ↑(scale k) / 2 ^ 27
  simp only [a, fun b => sum_range_reflect (fun j => t (b * 16 + j)) 16]
  --> ⊢ ↑((∑ x ∈ range (cnt k), (∑ j ∈ range 16, t (x * 16 + j)) / 16777216) * scale k / 8192) * 1024 ≤ …
  grw [Nat.cast_div_le, Nat.cast_mul, Nat.cast_sum, sum_le_sum fun _ _ => Nat.cast_div_le, ← sum_div]
  --> ⊢ (∑ i ∈ range (cnt k), ↑(∑ j ∈ range 16, t (i * 16 + j))) / ↑16777216 * ↑(scale k) / ↑8192 * 1024 ≤ …
  push_cast; /-> ⊢ (∑ x ∈ range (cnt k), ∑ x_1 ∈ range 16, ↑(t (x * 16 + x_1))) / 16777216 * ↑(scale k) / 8192 * 1024 ≤ … -/ linarith only

theorem moments_le (hn : n ≤ 16) {M G : ℕ → ℕ} {x : ℕ → Fin 7 → ℝ} {y : Fin 7 → ℝ} (hy : ∀ d, |y d| ≤ 1) (x0 : ∀ i, 0 ≤ ∑ d, x i d) (x1 : ∀ i < m, ∑ d, x i d ≤ 1)
    (h : ∀ e < e_N 16, ∀ s < 2, M (2 * e + s) * 1024 ≤ ∑ i ∈ range m, e_half (G (i * 16 + e_deg e)) s * pmf (x i) (dig e)) :
    (∑ j ∈ range (2 * e_N n), (M j : ℝ) + poly n (sg M) (y · ^ ·)) * 1024 ≤ ∑ i ∈ range m, terms n (fun k => G (i * 16 + k)) (∑ d, x i d * y d) := by
  let P (s i) (y : Fin 7 → ℝ) := poly n (fun e => e_half (G (i * 16 + e_deg e)) s * pmf (x i) (dig e)) (y · ^ ·)
  calc _ = ∑ s ∈ range 2, ∑ e ∈ range (e_N n), M (2 * e + s) * 1024 * (1 + m_sign s * ∏ d, y d ^ dig e d) := by
        rw [sum_comm, mul_comm 2, sum_mul_range, poly, ← sum_add_distrib, sum_mul]
        --> ⊢ ∑ i ∈ range (e_N n), (∑ j ∈ range 2, ↑(M (i * 2 + j)) + sg M i * ∏ d, y d ^ dig i d) * 1024 = ∑ y_1 ∈ range (e_N n), ∑ x ∈ range 2, ↑(M (2 * y_1 + x)) * 1024 * (1 + m_sign x * ∏ d, y d ^ dig y_1 d)
        congr! 1; simp [sum_range_succ, sg]; /-> a✝ : x✝ ∈ range (e_N n)  ⊢ (↑(M (x✝ * 2)) + ↑(M (x✝ * 2 + 1)) + (↑(M (2 * x✝)) - ↑(M (2 * x✝ + 1))) * ∏ d, y d ^ dig x✝ d) * 1024 = ↑(M (2 * x✝)) * 1024 * (1 + ∏ d, y d ^ dig x✝ d) + ↑(M (2 * x✝ + 1)) * 1024 * (1 + -∏ d, y d ^ dig x✝ d) -/ ring_nf
    _ ≤ _ := sum_le_sum fun s hs => sum_le_sum fun e he => mul_le_mul_of_nonneg_right (h e ((mem_range.1 he).trans_le (N_mono hn le_rfl)) s (mem_range.1 hs))
        (neg_le_iff_add_nonneg'.1 (neg_le_of_abs_le (by simpa [abs_prod] using prod_le_one (by simp) fun d _ => pow_le_one₀ (abs_nonneg _) (hy d))))
    _ = ∑ i ∈ range m, ∑ s ∈ range 2, (P s i 1 + m_sign s * P s i y) := by
        simp only [P, poly, sum_mul, mul_sum, ← sum_add_distrib, sum_comm (s := range m)]
        --> ⊢ ∑ x_1 ∈ range 2, ∑ x_2 ∈ range (e_N n), ∑ i ∈ range m, ↑(e_half (G (i * 16 + e_deg x_2)) x_1) * pmf (x i) (dig x_2) * (1 + m_sign x_1 * ∏ d, y d ^ dig x_2 d) = ∑ x_1 ∈ range 2, ∑ y_1 ∈ range (e_N n), ∑ x_2 ∈ range m, (↑(e_half (G (x_2 * 16 + e_deg y_1)) x_1) * pmf (x x_2) (dig y_1) * ∏ x, 1 x ^ dig y_1 x + m_sign x_1 * (↑(e_half (G (x_2 * 16 + e_deg y_1)) x_1) * pmf (x x_2) (dig y_1) * ∏ x, y x ^ dig y_1 x))
        congr! 3; simp; /-> a✝² : x✝² ∈ range 2;  a✝¹ : x✝¹ ∈ range (e_N n);  a✝ : x✝ ∈ range m  ⊢ ↑(e_half (G (x✝ * 16 + e_deg x✝¹)) x✝²) * pmf (x x✝) (dig x✝¹) * (1 + m_sign x✝² * ∏ d, y d ^ dig x✝¹ d) = ↑(e_half (G (x✝ * 16 + e_deg x✝¹)) x✝²) * pmf (x x✝) (dig x✝¹) + m_sign x✝² * (↑(e_half (G (x✝ * 16 + e_deg x✝¹)) x✝²) * pmf (x x✝) (dig x✝¹) * ∏ d, y d ^ dig x✝¹ d) -/ ring
    _ ≤ _ := sum_le_sum fun i hi => by
        --> i : ℕ;  hi : i ∈ range m
        --> ⊢ ∑ s ∈ range 2, (P s i 1 + m_sign s * P s i y) ≤ terms n (fun k => G (i * 16 + k)) (∑ d, x i d * y d)
        simp only [P, fun s y => poly_pmf hn (x i) y fun k => e_half (G (i * 16 + k)) s, mul_sum, ← sum_add_distrib]
        --> ⊢ ∑ x_1 ∈ range 2, ∑ x_2 ∈ range n, (↑(e_half (G (i * 16 + x_2)) x_1) * (∑ d, x i d * 1 d) ^ x_2 + m_sign x_1 * (↑(e_half (G (i * 16 + x_2)) x_1) * (∑ d, x i d * y d) ^ x_2)) ≤ …
        rw [sum_comm, terms]
        --> ⊢ ∑ y_1 ∈ range n, ∑ x_1 ∈ range 2, (↑(e_half (G (i * 16 + y_1)) x_1) * (∑ d, x i d * 1 d) ^ y_1 + m_sign x_1 * (↑(e_half (G (i * 16 + y_1)) x_1) * (∑ d, x i d * y d) ^ y_1)) ≤ ∑ k ∈ range n, ∑ s ∈ range 2, ↑(e_half (G (i * 16 + k)) s) * (1 + m_sign s * (∑ d, x i d * y d) ^ k)
        gcongr 2
        --> hy : ∀ (d : Fin 7), |y✝ d| ≤ 1;  x0 : ∀ (i : ℕ), 0 ≤ ∑ d, x✝ i d;  x1 : ∀ i < m, ∑ d, x✝ i d ≤ 1
        --> h : ∀ e < e_N 16, ∀ s < 2, ↑(M (2 * e + s)) * 1024 ≤ ∑ i ∈ range m, ↑(e_half (G (i * 16 + e_deg e)) s) * pmf (x✝ i) (dig e)
        --> y : ℕ;  a✝¹ : y ∈ range n;  x : ℕ;  a✝ : x ∈ range 2
        --> ⊢ ↑(e_half (G (i * 16 + y)) x) * (∑ d, x✝ i d * 1 d) ^ y + m_sign x * (↑(e_half (G (i * 16 + y)) x) * (∑ d, x✝ i d * y✝ d) ^ y) ≤ ↑(e_half (G (i * 16 + y)) x) * (1 + m_sign x * (∑ d, x✝ i d * y✝ d) ^ y)
        simp only [Pi.one_apply, mul_one]
        --> ⊢ ↑(e_half (G (i * 16 + y)) x) * (∑ x, x✝ i x) ^ y + … ≤ …
        grw [pow_le_one₀ (x0 i) (x1 i (mem_range.1 hi))]; /-> ⊢ ↑(e_half (G (i * 16 + y)) x) * 1 + … ≤ … -/ linarith only

end
end SG.Bound
end

section -- Bound.Tape
/-! The fourteen dense passes. Each one consumes the lowest digit of the index and produces the highest. -/

namespace SG.Bound
open Numerics Finset
set_option maxHeartbeats 200000
set_option maxRecDepth 10000
set_option autoImplicit false
noncomputable section

section
variable (z : ℕ → ℕ) (u : ℕ → ℕ → ℝ) (t : ℕ)
def span (k : ℕ) : ℕ := ∏ d ∈ range k, z (t + d)
def digit (i d : ℕ) : ℕ := i / span z t d % z (t + d)
def index (J : ℕ → ℕ) (k : ℕ) : ℕ := ∑ d ∈ range k, J d * span z t d
def kron (k i : ℕ) : ℝ := ∏ d ∈ range k, u (t + d) (digit z t i d)
def val (T : ℕ → ℝ) : ℝ := ∑ i ∈ range (span z t 7), kron z u t 7 i * T i
end

variable {z J R Z C : ℕ → ℕ} {u : ℕ → ℕ → ℝ} {t k i j d n : ℕ}

theorem span_add : span z t (k + d) = span z t k * span z (t + k) d := by simp only [span, prod_range_add, add_assoc]
theorem span_succ : span z t (k + 1) = span z t k * z (t + k) := prod_range_succ ..
theorem span_seven : span z t 7 = span z (t + 1) 6 * z t := by rw [span_add (k := 1) (d := 6), mul_comm]; /-> ⊢ span z (t + 1) 6 * span z t 1 = span z (t + 1) 6 * z t -/ simp [span]

theorem digit_shift : digit z t i (k + d) = digit z (t + k) (i / span z t k) d := by
  simp only [digit, span_add, Nat.div_div_eq_div_mul, add_assoc]

theorem digit_mod (h : d < k) : digit z t (i % span z t k) d = digit z t i d := by
  obtain ⟨c, rfl⟩ := Nat.exists_eq_add_of_le h
  --> c : ℕ;  h : d < d.succ + c  ⊢ digit z t (i % span z t (d.succ + c)) d = digit z t i d
  simp only [digit, ← Nat.mod_mul_right_div_self, ← span_succ, span_add (d := c), Nat.mod_mul_right_mod]

theorem divMod (j : ℕ) (h : i < n) : (j * n + i) / n = j ∧ (j * n + i) % n = i := (Nat.div_mod_unique h.pos).2 ⟨by ring, h⟩

theorem digit_high (hi : i < span z t k) (hj : j < z (t + k)) :
    (∀ d < k, digit z t (j * span z t k + i) d = digit z t i d) ∧ digit z t (j * span z t k + i) k = j :=
  ⟨fun d h => by rw [← digit_mod h, (divMod j hi).2], by rw [digit, (divMod j hi).1, Nat.mod_eq_of_lt hj]⟩

theorem digit_index (h : ∀ d < k, J d < z (t + d)) : index z t J k < span z t k ∧ ∀ d < k, digit z t (index z t J k) d = J d := by
  induction k with
  --> h : ∀ d < 0, J d < z (t + d)
  --> ⊢ index z t J 0 < span z t 0 ∧ ∀ d < 0, digit z t (index z t J 0) d = J d
  | zero => simp [index, span]
  | succ k ih =>
    --> ih : (∀ d < k, J d < z (t + d)) → index z t J k < span z t k ∧ ∀ d < k, digit z t (index z t J k) d = J d
    --> h : ∀ d < k + 1, J d < z (t + d)
    --> ⊢ index z t J (k + 1) < span z t (k + 1) ∧ ∀ d < k + 1, digit z t (index z t J (k + 1)) d = J d
    rw [Nat.forall_lt_succ_right] at h ⊢
    --> h : (∀ m < k, J m < z (t + m)) ∧ J k < z (t + k)
    --> ⊢ … ∧ (∀ m < k, digit z t (index z t J (k + 1)) m = J m) ∧ digit z t (index z t J (k + 1)) k = J k
    obtain ⟨a, b⟩ := ih h.1
    --> a : index z t J k < span z t k;  b : ∀ d < k, digit z t (index z t J k) d = J d
    rw [index, sum_range_succ_comm, ← index, span_succ]
    --> ⊢ J k * span z t k + index z t J k < span z t k * z (t + k) ∧ (∀ m < k, digit z t (J k * span z t k + index z t J k) m = J m) ∧ digit z t (J k * span z t k + index z t J k) k = J k
    exact ⟨by nlinarith only [a, h.2], (digit_high a h.2).imp_left fun e d l => (e d l).trans (b d l)⟩

theorem index_digit (h : ∀ d < k, digit z t i d = J d) : index z t J k = i % span z t k := by
  induction k with
  --> h : ∀ d < 0, digit z t i d = J d  ⊢ index z t J 0 = i % span z t 0
  | zero => simp [index, span, Nat.mod_one]
  --> ih : (∀ d < k, digit z t i d = J d) → index z t J k = i % span z t k
  --> h : ∀ d < k + 1, digit z t i d = J d  ⊢ index z t J (k + 1) = i % span z t (k + 1)
  | succ k ih => rw [Nat.forall_lt_succ_right] at h; /-> h : (∀ m < k, digit z t i m = J m) ∧ digit z t i k = J k -/ rw [index, sum_range_succ, ← index, span_succ, Nat.mod_mul, ih h.1, ← h.2, mul_comm, digit]

theorem sum_high (T : ℕ → ℝ) : ∑ i ∈ range (span z t (k + 1)), kron z u t (k + 1) i * T i =
    ∑ i ∈ range (span z t k), kron z u t k i * ∑ j ∈ range (z (t + k)), u (t + k) j * T (j * span z t k + i) := by
  rw [span_succ, mul_comm, sum_mul_range, sum_comm]
  --> ⊢ ∑ y ∈ range (span z t k), ∑ x ∈ range (z (t + k)), kron z u t (k + 1) (x * span z t k + y) * T (x * span z t k + y) = …
  simp only [mul_sum, kron, prod_range_succ, mul_assoc]
  --> ⊢ ∑ x ∈ range (span z t k), ∑ x_1 ∈ range (z (t + k)), (∏ d ∈ range k, u (t + d) (digit z t (x_1 * span z t k + x) d)) * (u (t + k) (digit z t (x_1 * span z t k + x) k) * T (x_1 * span z t k + x)) = ∑ i ∈ range (span z t k), ∑ i_1 ∈ range (z (t + k)), (∏ d ∈ range k, u (t + d) (digit z t i d)) * (u (t + k) i_1 * T (i_1 * span z t k + i))
  refine sum_congr rfl fun i hi => sum_congr rfl fun j hj => ?_
  --> i : ℕ;  hi : i ∈ range (span z t k);  j : ℕ;  hj : j ∈ range (z (t + k))
  --> ⊢ (∏ d ∈ range k, u (t + d) (digit z t (j * span z t k + i) d)) * (u (t + k) (digit z t (j * span z t k + i) k) * T (j * span z t k + i)) = … * (u (t + k) j * T (j * span z t k + i))
  simp +contextual [digit_high (mem_range.1 hi) (mem_range.1 hj), -mul_eq_mul_right_iff, prod_range]

theorem sum_kron : ∑ i ∈ range (span z t k), kron z u t k i = ∏ d ∈ range k, ∑ j ∈ range (z (t + d)), u (t + d) j := by
  induction k with
  --> ⊢ ∑ i ∈ range (span z t 0), kron z u t 0 i = ∏ d ∈ range 0, ∑ j ∈ range (z (t + d)), u (t + d) j
  | zero => simp [span, kron]
  --> ih : ∑ i ∈ range (span z t k), kron z u t k i = ∏ d ∈ range k, ∑ j ∈ range (z (t + d)), u (t + d) j
  --> ⊢ ∑ i ∈ range (span z t (k + 1)), kron z u t (k + 1) i = ∏ d ∈ range (k + 1), …
  | succ k ih => simpa [prod_range_succ, ← ih, sum_mul] using sum_high (z := z) (u := u) (t := t) (k := k) 1

theorem val_step (T U : ℕ → ℝ) : val z u (t + 1) U - val z u t T = ∑ i ∈ range (span z (t + 1) 6), kron z u (t + 1) 6 i *
    (∑ j ∈ range (z (t + 7)), u (t + 7) j * U (j * span z (t + 1) 6 + i) - ∑ a ∈ range (z t), u t a * T (i * z t + a)) := by
  rw [val, sum_high, val, span_seven, sum_mul_range, ← sum_sub_distrib]
  --> ⊢ ∑ x ∈ range (span z (t + 1) 6), (kron z u (t + 1) 6 x * ∑ j ∈ range (z (t + 1 + 6)), u (t + 1 + 6) j * U (j * span z (t + 1) 6 + x) - ∑ j ∈ range (z t), kron z u t 7 (x * z t + j) * T (x * z t + j)) = …
  simp only [mul_sub, mul_sum (range (z t)), ← mul_assoc]
  --> ⊢ … = ∑ x ∈ range (span z (t + 1) 6), (kron z u (t + 1) 6 x * ∑ j ∈ range (z (t + 7)), u (t + 7) j * U (j * span z (t + 1) 6 + x) - ∑ x_1 ∈ range (z t), kron z u (t + 1) 6 x * u t x_1 * T (x * z t + x_1))
  congr! 4 with i - a h
  --> i a : ℕ;  h : a ∈ range (z t)  ⊢ kron z u t 7 (i * z t + a) = kron z u (t + 1) 6 i * u t a
  rw [mem_range] at h
  --> h : a < z t
  rw [kron, prod_range_add _ 1 6, mul_comm]
  --> ⊢ (∏ x ∈ range 6, u (t + (1 + x)) (digit z t (i * z t + a) (1 + x))) * ∏ x ∈ range 1, u (t + x) (digit z t (i * z t + a) x) = kron z u (t + 1) 6 i * u t a
  simp only [digit_shift, ← add_assoc, show span z t 1 = z t from prod_range_one _, divMod i h]
  --> ⊢ (∏ x ∈ range 6, u (t + 1 + x) (digit z (t + 1) i x)) * … = kron z u (t + 1) 6 i * u t a
  congr; /-> ⊢ ∏ x ∈ range 1, u (t + x) (digit z t (i * z t + a) x) = u t a -/ simp [digit, span, Nat.mod_eq_of_lt h]

theorem carry (p n : ℕ) (F : ℕ → ℕ) : let o := p / 512 * 512; let i := o % n
    (∀ a, (a * 512 + p) % 512 = p % 512) ∧ (if i + p % 512 < n then i + p % 512 else (i + p % 512) % n) = p % n ∧ (if i + p % 512 < n then F (o / n) else F (o / n + (i + p % 512) / n)) = F (p / n) := by
  intro o i
  --> o i : ℕ
  --> ⊢ (∀ (a : ℕ), (a * 512 + p) % 512 = p % 512) ∧ (if i + p % 512 < n then i + p % 512 else (i + p % 512) % n) = p % n ∧ (if i + p % 512 < n then F (o / n) else F (o / n + (i + p % 512) / n)) = F (p / n)
  have e : n * (o / n) + (i + p % 512) = p := by rw [← add_assoc, Nat.div_add_mod, Nat.div_add_mod']
  refine ⟨fun _ => Nat.mul_add_mod' .., (ite_eq_right_iff.2 fun h => (Nat.mod_eq_of_lt h).symm).trans ?_, (ite_eq_right_iff.2 fun h => by rw [Nat.div_eq_of_lt h, add_zero]).trans ?_⟩
  --> ⊢ (i + p % 512) % n = p % n
  · rw [← Nat.mul_add_mod, e]
  --> ⊢ F (o / n + (i + p % 512) / n) = F (p / n)
  obtain rfl | h := n.eq_zero_or_pos
  --> e : 0 * (o / 0) + (i + p % 512) = p  ⊢ F (o / 0 + (i + p % 512) / 0) = F (p / 0)
  exacts [by simp only [Nat.div_zero], by rw [← Nat.mul_add_div h, e]]

theorem tape_eq {A T f : ℕ → ℕ} (hz : z = fun t => e_size (Z t)) (hA : A = e_starts 15 fun t => (span z t 7 + 8) / 512 + 1)
    (hT : T = e_tape n k (e_plan Z (span z) A) f) : (∀ i < min k (span z 0 7), T (A 0 * 512 + i) = f i) ∧
    ∀ t, ∀ i < span z (t + 1) 6, ∀ j < z (t + 7), j < 8 → T (A (t + 1) * 512 + (j * span z (t + 1) 6 + i)) =
      if t + 1 < 8 then linOut (Z t) j fun a => T (A t * 512 + (i * z t + a)) % 4294967296 else mixOut (Z t) j fun a => T (A t * 512 + (i * z t + a)) := by
  have P {t i : ℕ} (h : i < span z t 7) (c : ℕ) (hc : c < 8) : e_plan Z (span z) A ((A t * 512 + i) / 512 * 8 + c) =
      if c = 7 then t else if c = 6 then span z t 6 else if c = 5 then z (t - 1) else if c = 4 then e_desc (Z (t - 1) * 8 + i / 512 * 512 / span z t 6 % 8) else if c = 3 then i / 512 * 512 % span z t 6 else
      if c = 2 then A (t - 1) * 512 + 7 else if c = 1 then Z (t - 1) * 8 else i / 512 * 512 / span z t 6 := by
    have : e_owners 15 A (A t + i / 512) = t := hA ▸ owners_eq (by simp) _ _ (by omega)
    simp only [e_plan, e_tab, divMod _ hc, show (A t * 512 + i) / 512 = A t + i / 512 by omega, this, hz, Nat.add_sub_cancel_left]
  have a0 : A 0 = 0 := hA ▸ starts_eq ..
  have a1 (t) : A (t + 1) = A t + ((span z t 7 + 8) / 512 + 1) := by simp only [hA, starts_eq, sum_range_succ]
  generalize e_plan Z _ A = I at P hT
  --> I : ℕ → ℕ;  P : ∀ {t i : ℕ}, i < span z t 7 → ∀ c < 8, I ((A t * 512 + i) / 512 * 8 + c) = …
  --> hT : T = e_tape n k I f
  simp only [e_tape, late_zero, Nat.sub_zero] at hT
  have ez (a : ℕ) : a - f_z = a := rfl
  refine ⟨fun i hi => ?_, fun t i hi j hj j8 => ?_⟩ <;> conv_lhs => rw [hT, e_tape.T, ← hT]
  --> i : ℕ;  hi : i < min k (span z 0 7)  ⊢ (long)
  · rw [lt_min_iff] at hi
    --> hi : i < k ∧ i < span z 0 7  ⊢ (long)
    refine (if_pos (P hi.2 7 (by omega))).trans ?_
    --> ⊢ (if A 0 * 512 + i < k then f (A 0 * 512 + i) else 2147483648) = f i
    simp [a0, hi]
  --> t i : ℕ;  hi : i < span z (t + 1) 6;  j : ℕ;  hj : j < z (t + 7);  j8 : j < 8  ⊢ (long)
  have l : j * span z (t + 1) 6 + i < span z (t + 1) 7 := by rw [span_succ (k := 6)]; /-> ⊢ j * span z (t + 1) 6 + i < span z (t + 1) 6 * z (t + 1 + 6) -/ nlinarith only [hi, hj]
  have m : i * z t ≤ span z t 7 := by grw [span_seven, hi]
  have u : A t * 512 + i * z t + 7 < A (t + 1) * 512 + (j * span z (t + 1) 6 + i) := by rw [a1]; /-> ⊢ A t * 512 + i * z t + 7 < (A t + ((span z t 7 + 8) / 512 + 1)) * 512 + (j * span z (t + 1) 6 + i) -/ omega
  clear hT
  simp only [e_wAt, e_descAt, late_zero, Nat.sub_zero, ez]
  replace P (c : ℕ) (h : c ≤ 7) := (congrArg I (Nat.add_sub_assoc h _)).trans (P l (7 - c) (Nat.sub_lt_succ ..))
  rw [P 1 (by decide), P 2 (by decide), P 3 (by decide), P 4 (by decide), P 5 (by decide), P 6 (by decide), P 7 (by decide), show I (_ / 512 * 8 + 7) = _ from P 0 (by decide)]
  simp only [Nat.reduceSub, Nat.sub_zero]
  simp only [Nat.reduceEqDiff, if_true, if_false, Nat.add_one_ne_zero]
  have c := carry (j * span z (t + 1) 6 + i) (span z (t + 1) 6) fun j => e_desc (Z t * 8 + j % 8)
  dsimp only at c
  simp only [c, Nat.add_sub_cancel t 1, divMod j hi, add_right_comm (A t * 512) 7]
  simp only [u, true_or, if_true, Nat.mod_eq_of_lt j8]
  simp only [add_assoc (A t * 512)]
  subst hz; rfl

variable [BoundFacts]

theorem spread_eq (hz : z = fun t => e_size (Z t)) (h : ∀ t < 7, 0 < z t ∧ z t ≤ 8) (p : e_spread n Z (span z) C i ≠ 0) :
    (e_spread n Z (span z) C i - 2147483648 : ℝ) = if ∑ d : Fin 7, digit z 0 i d < n then sg C (rk (digit z 0 i ·)) else 0 := by
  have a : i % span z 0 3 < span z 0 3 := Nat.mod_lt _ (prod_pos fun d l => (h _ (by simp at l; omega)).1)
  have b (t i d) : i / span z t d % e_size (Z (t + d)) = digit z t i d := by rw [digit, hz]
  have c (d) (l : d < 7) : digit z 0 i d < 8 := have := h (0 + d) (by omega); (Nat.mod_lt _ this.1).trans_le this.2
  revert p
  --> ⊢ e_spread n Z (span z) C i ≠ 0 → …
  simp only [e_spread, e_tab, if_pos a, if_neg (Nat.le_add_right ..).not_gt, Nat.add_sub_cancel_left]
  rw [b 0 _ 0, b 0 _ 1, b 0 _ 2, b 3 _ 0, b 3 _ 1, b 3 _ 2, b 3 _ 3]
  simp (disch := decide) only [digit_mod, ← show ∀ d, digit z 0 i (3 + d) = digit z 3 _ d from fun _ => digit_shift, Nat.reduceAdd]
  generalize digit z 0 i = α at c
  --> α : ℕ → ℕ;  c : ∀ d < 7, α d < 8  ⊢ (long)
  generalize e : α 0 * _ + _ + _ = w
  --> w : ℕ
  --> e : α 0 * 268435457 + (α 1 * 268435472 + (α 2 * 268435712 + 0)) + (α 3 * 268439552 + (α 4 * 268500992 + (α 5 * 269484032 + (α 6 * 285212672 + 0)))) = w
  --> ⊢ (if w / 268435456 < n then e_guard (2147483648 + C (2 * e_find w) - C (2 * e_find w + 1)) else 2147483648) ≠ 0 → ↑(if w / 268435456 < n then e_guard (2147483648 + C (2 * e_find w) - C (2 * e_find w + 1)) else 2147483648) - 2147483648 = if ∑ d, α ↑d < n then sg C (rk fun x => α ↑x) else 0
  simp only [Nat.forall_lt_succ_right] at c
  --> c : (((((((∀ m < 0, α m < 8) ∧ α 0 < 8) ∧ α 1 < 8) ∧ α 2 < 8) ∧ α 3 < 8) ∧ α 4 < 8) ∧ α 5 < 8) ∧ α 6 < 8
  have : w / 268435456 = ∑ d : Fin 7, α d ∧ e_find w = rk (α ·) := by
    clear * - e c
    simp only [Fin.sum_univ_seven, rk, e_find, Fin.coe_ofNat_eq_mod, Nat.reduceMod]
    --> ⊢ w / 268435456 = α 0 + α 1 + α 2 + α 3 + α 4 + α 5 + α 6 ∧ e_rank (w / 1 % 16) (w / 16 % 16) (w / 256 % 16) (w / 4096 % 16) (w / 65536 % 16) (w / 1048576 % 16) (w / 16777216 % 16) = e_rank (α 0) (α 1) (α 2) (α 3) (α 4) (α 5) (α 6)
    have k (a b c m : ℕ) (h : w = (c * 16 + b) * m + a ∧ a < m ∧ b < 16) : w / m % 16 = b := by rw [h.1, (divMod _ h.2.1).1, (divMod _ h.2.2).2]
    replace k (d : ℕ) := k (∑ i ∈ range d, α i * 16 ^ i) (α d) (∑ i ∈ range (6 - d), α (d + 1 + i) * 16 ^ i + (∑ i ∈ range 7, α i) * 16 ^ (6 - d)) (16 ^ d)
    --> k : ∀ (d : ℕ), w = ((∑ i ∈ range (6 - d), α (d + 1 + i) * 16 ^ i + (∑ i ∈ range 7, α i) * 16 ^ (6 - d)) * 16 + α d) * 16 ^ d + ∑ i ∈ range d, α i * 16 ^ i ∧ ∑ i ∈ range d, α i * 16 ^ i < 16 ^ d ∧ α d < 16 → w / 16 ^ d % 16 = α d
    refine ⟨by omega, ?_⟩
    --> ⊢ e_rank (w / 1 % 16) (w / 16 % 16) (w / 256 % 16) (w / 4096 % 16) (w / 65536 % 16) (w / 1048576 % 16) (w / 16777216 % 16) = e_rank (α 0) (α 1) (α 2) (α 3) (α 4) (α 5) (α 6)
    rw [← k 0, ← k 1, ← k 2, ← k 3, ← k 4, ← k 5, ← k 6]; /-> ⊢ … = e_rank (w / 16 ^ 0 % 16) (w / 16 ^ 1 % 16) (w / 16 ^ 2 % 16) (w / 16 ^ 3 % 16) (w / 16 ^ 4 % 16) (w / 16 ^ 5 % 16) (w / 16 ^ 6 % 16) -/ rfl
    --> ⊢ w = ((∑ i ∈ range (6 - 6), α (6 + 1 + i) * 16 ^ i + (∑ i ∈ range 7, α i) * 16 ^ (6 - 6)) * 16 + α 6) * 16 ^ 6 + ∑ i ∈ range 6, α i * 16 ^ i ∧ ∑ i ∈ range 6, α i * 16 ^ i < 16 ^ 6 ∧ α 6 < 16
    all_goals simp only [Nat.reduceSub, sum_range_succ, sum_range_zero, Nat.reduceAdd] <;> omega
  rw [this.1, this.2, e_guard, sg]
  split_ifs <;> intro p
  --> h✝¹ : ∑ d, α ↑d < n
  --> h✝ : 2147483648 + C (2 * rk fun x => α ↑x) - C ((2 * rk fun x => α ↑x) + 1) < 4294967296
  --> p : 2147483648 + C (2 * rk fun x => α ↑x) - C ((2 * rk fun x => α ↑x) + 1) ≠ 0
  --> ⊢ ↑(2147483648 + C (2 * rk fun x => α ↑x) - C ((2 * rk fun x => α ↑x) + 1)) - 2147483648 = ↑(C (2 * rk fun x => α ↑x)) - ↑(C ((2 * rk fun x => α ↑x) + 1))
  exacts [by rw [Nat.cast_sub (Nat.lt_of_sub_ne_zero p).le]; push_cast; ring, (p rfl).elim, by simp]

theorem val_zero (hn : n ≤ 16) (h : ∀ t < 7, 0 < z t) (C : ℕ → ℝ) : val z u 0 (fun i => if ∑ d : Fin 7, digit z 0 i d < n then C (rk (digit z 0 i ·)) else 0) =
    poly n C fun d k => if k < z d then u d k else 0 := by
  simp only [val, poly, Fintype.prod_ite_zero, mul_ite, mul_zero, ← sum_filter]
  --> ⊢ ∑ a ∈ range (span z 0 7) with ∑ d, digit z 0 a ↑d < n, kron z u 0 7 a * C (rk fun d => digit z 0 a ↑d) = ∑ a ∈ range (e_N n) with ∀ (i : Fin 7), dig a i < z ↑i, C a * ∏ i, u (↑i) (dig a i)
  refine sum_nbij' (fun i => rk (digit z 0 i ·)) (fun e => index z 0 (e_dig e) 7) ?_ ?_ ?_ ?_ ?_ <;> simp only [mem_filter, mem_range] <;> intro i ⟨a, b⟩
  any_goals
    obtain ⟨c, e⟩ := digit_index (z := z) (t := 0) (J := e_dig i) fun d l => (zero_add d).symm ▸ b ⟨d, l⟩
    simp only [c, e _ (Fin.is_lt _), ← dig.eq_1, rk_dig hn a, and_self]
  --> i : ℕ;  a : i < span z 0 7;  b : ∑ d, digit z 0 i ↑d < n
  --> ⊢ (rk fun d => digit z 0 i ↑d) < e_N n ∧ ∀ (i_1 : Fin 7), dig (rk fun d => digit z 0 i ↑d) i_1 < z ↑i_1
  all_goals obtain ⟨c, e⟩ := dig_rk hn b
  --> c : (rk fun d => digit z 0 i ↑d) < e_N n
  --> e : dig (rk fun d => digit z 0 i ↑d) = fun d => digit z 0 i ↑d
  · exact ⟨c, fun d => by simpa only [e, digit, zero_add] using (congrFun e d).trans_lt (Nat.mod_lt _ (h _ (by omega)))⟩
  --> c : (rk fun d => digit z 0 i ↑d) < e_N n
  --> e : dig (rk fun d => digit z 0 i ↑d) = fun d => digit z 0 i ↑d
  --> ⊢ index z 0 (e_dig (rk fun d => digit z 0 i ↑d)) 7 = i
  · rw [index_digit fun d l => (congrFun e ⟨d, l⟩).symm, Nat.mod_eq_of_lt a]
  --> c : (rk fun d => digit z 0 i ↑d) < e_N n
  --> e : dig (rk fun d => digit z 0 i ↑d) = fun d => digit z 0 i ↑d
  --> ⊢ kron z u 0 7 i * C (rk fun d => digit z 0 i ↑d) = C (rk fun d => digit z 0 i ↑d) * ∏ i_1, u (↑i_1) (dig (rk fun d => digit z 0 i ↑d) i_1)
  · simp [e, kron, prod_range, mul_comm]

theorem prod_near {ι : Type} (s : Finset ι) {a b ε : ι → ℝ} (ha : ∀ d, |a d| ≤ 1) (h : ∀ d, |a d - b d| ≤ ε d) :
    |∏ d ∈ s, a d| ≤ 1 ∧ |∏ d ∈ s, a d - ∏ d ∈ s, b d| + 1 ≤ Real.exp (∑ d ∈ s, ε d) := by
  induction s using cons_induction with
  --> ⊢ |∏ d ∈ ∅, a d| ≤ 1 ∧ |∏ d ∈ ∅, a d - ∏ d ∈ ∅, b d| + 1 ≤ Real.exp (∑ d ∈ ∅, ε d)
  | empty => simp
  | cons d s _ ih =>
    --> d : ι;  h✝ : d ∉ s
    --> ih : |∏ d ∈ s, a d| ≤ 1 ∧ |∏ d ∈ s, a d - ∏ d ∈ s, b d| + 1 ≤ Real.exp (∑ d ∈ s, ε d)
    --> ⊢ |∏ d ∈ cons d s h✝, a d| ≤ 1 ∧ |∏ d ∈ cons d s h✝, a d - ∏ d ∈ cons d s h✝, b d| + 1 ≤ Real.exp (∑ d ∈ cons d s h✝, ε d)
    simp only [prod_cons, sum_cons, Real.exp_add]
    --> ⊢ |a d * ∏ d ∈ s, a d| ≤ 1 ∧ |a d * ∏ d ∈ s, a d - b d * ∏ d ∈ s, b d| + 1 ≤ Real.exp (ε d) * Real.exp (∑ d ∈ s, ε d)
    generalize ∏ d ∈ s, a d = A, ∏ d ∈ s, b d = B at ih
    --> A B : ℝ;  ih : |A| ≤ 1 ∧ |A - B| + 1 ≤ Real.exp (∑ d ∈ s, ε d)
    --> ⊢ |a d * A| ≤ 1 ∧ |a d * A - b d * B| + 1 ≤ Real.exp (ε d) * Real.exp (∑ d ∈ s, ε d)
    refine ⟨by grw [abs_mul, ha, ih.1, mul_one], ?_⟩
    --> ⊢ |a d * A - b d * B| + 1 ≤ Real.exp (ε d) * Real.exp (∑ d ∈ s, ε d)
    grw [← ih.2, ← Real.add_one_le_exp, ← h, show a d * A - b d * B = a d * (A - B) + (a d - b d) * (A - (A - B)) by ring, abs_add_le, abs_mul, abs_mul, ha, abs_sub A (A - B), ih.1]
    --> ⊢ 1 * |A - B| + |a d - b d| * (1 + |A - B|) + 1 ≤ (|a d - b d| + 1) * (|A - B| + 1)
    linarith only

theorem error_le {y : Fin 7 → ℝ} (hy : ∀ d, |y d| ≤ 1) (hR : ∀ d, R d < e_nR)
    (h : ∀ d : Fin 7, ∀ k < e_size (3 * R d), |ch (y d) k - u d k| ≤ e_eps (R d * 16 + k) / 524288) :
    poly n (sg C) (fun d k => if k < e_size (3 * R d) then u d k else 0) - poly n (sg C) (ch <| y ·) ≤ e_error n R C := by
  have := (div_near (∑ e ∈ range (e_N n), e_dist (C (2 * e)) (C (2 * e + 1)) * e_weight (∑ d : Fin 7, e_eps (R d * 16 + e_nib (e_code e) d))) (b := 524288) (by omega)).2
  --> this : ↑(∑ e ∈ range (e_N n), e_dist (C (2 * e)) (C (2 * e + 1)) * e_weight (∑ d, e_eps (R ↑d * 16 + e_nib (e_code e) ↑d))) ≤ ↑((∑ e ∈ range (e_N n), e_dist (C (2 * e)) (C (2 * e + 1)) * e_weight (∑ d, e_eps (R ↑d * 16 + e_nib (e_code e) ↑d))) / 524288) * ↑524288 + ↑524288
  rw [← add_one_mul, ← Nat.cast_add_one] at this
  --> this : … ≤ ↑(… / 524288 + 1) * ↑524288
  refine le_of_mul_le_mul_right (.trans ?_ this) (by simp)
  --> ⊢ … * ↑524288 ≤ ↑(∑ e ∈ range (e_N n), e_dist (C (2 * e)) (C (2 * e + 1)) * e_weight (∑ d, e_eps (R ↑d * 16 + e_nib (e_code e) ↑d)))
  rw [poly, poly, ← sum_sub_distrib, sum_mul, Nat.cast_sum]
  --> ⊢ ∑ i ∈ range (e_N n), ((sg C i * ∏ d, if dig i d < e_size (3 * R ↑d) then u (↑d) (dig i d) else 0) - sg C i * ∏ d, ch (y d) (dig i d)) * ↑524288 ≤ ∑ x ∈ range (e_N n), ↑(e_dist (C (2 * x)) (C (2 * x + 1)) * e_weight (∑ d, e_eps (R ↑d * 16 + e_nib (e_code x) ↑d)))
  refine sum_le_sum fun e _ => le_of_abs_le ?_
  --> e : ℕ;  x✝ : e ∈ range (e_N n)
  --> ⊢ |((sg C e * ∏ d, if dig e d < e_size (3 * R ↑d) then u (↑d) (dig e d) else 0) - sg C e * ∏ d, ch (y d) (dig e d)) * ↑524288| ≤ ↑(e_dist (C (2 * e)) (C (2 * e + 1)) * e_weight (∑ d, e_eps (R ↑d * 16 + e_nib (e_code e) ↑d)))
  have D (d : Fin 7) : e_nib (e_code e) d = dig e d := by simp only [dig, e_dig, e_digs, divMod e (show d.val < 8 by omega)]
  simp only [D, ← mul_sub, abs_mul, Nat.cast_mul, mul_assoc, Nat.abs_cast]
  --> ⊢ |sg C e| * (|(∏ d, …) - ∏ d, ch (y d) (dig e d)| * ↑524288) ≤ ↑(e_dist (C (2 * e)) (C (2 * e + 1))) * ↑(e_weight (∑ x, e_eps (R ↑x * 16 + dig e x)))
  refine mul_le_mul ?_ ?_ (by positivity) (by simp)
  --> ⊢ |sg C e| ≤ ↑(e_dist (C (2 * e)) (C (2 * e + 1)))
  · rcases le_total (C (2 * e)) (C (2 * e + 1)) with l | l <;> simp [sg, e_dist, l, abs_of_nonneg, abs_of_nonpos]
  --> ⊢ … * ↑524288 ≤ …
  have f (d : Fin 7) := (BoundFacts.rule _ (hR d)).2.2 _ (dig_lt e d)
  --> f : ∀ (d : Fin 7), if dig e d < e_size (3 * R ↑d) then e_eps (R ↑d * 16 + dig e d) ≤ 524288 ∧ ∀ s < e_size (3 * R ↑d + 2) * 16, ∑ i ∈ range 8, |∑ v ∈ range 8, e_res (R ↑d) (s / 16) (dig e d) v * e_piece (s % 16) v i| ≤ ↑(e_eps (R ↑d * 16 + dig e d)) / 524288 else 3670016 < e_eps (R ↑d * 16 + dig e d)
  have a (d) := abs_ch (hy d) (dig_lt e d)
  --> a : ∀ (d : Fin 7), |ch (y d) (dig e d)| ≤ 1
  rw [abs_sub_comm, Fintype.prod_ite_zero]
  --> ⊢ |∏ d, ch (y d) (dig e d) - if ∀ (i : Fin 7), dig e i < e_size (3 * R ↑i) then ∏ i, u (↑i) (dig e i) else 0| * ↑524288 ≤ …
  generalize hs : ∑ d : Fin 7, e_eps _ = s
  --> s : ℕ;  hs : ∑ d, e_eps (R ↑d * 16 + dig e d) = s  ⊢ … ≤ ↑(e_weight s)
  split_ifs with l
  --> l : ∀ (i : Fin 7), dig e i < e_size (3 * R ↑i)
  --> ⊢ |∏ d, ch (y d) (dig e d) - ∏ i, u (↑i) (dig e i)| * ↑524288 ≤ ↑(e_weight s)
  · have b := (prod_near univ a fun d => h d _ (l d)).2
    --> b : |∏ d, ch (y d) (dig e d) - ∏ d, u (↑d) (dig e d)| + 1 ≤ Real.exp (∑ d, ↑(e_eps (R ↑d * 16 + dig e d)) / 524288)
    have c := sum_le_card_nsmul univ _ _ fun d _ => ((if_pos (l d)).mp (f d)).1
    --> c : ∑ d, e_eps (R ↑d * 16 + dig e d) ≤ #univ • 524288
    rw [← sum_div, ← Nat.cast_sum, hs] at b
    --> b : |∏ d, ch (y d) (dig e d) - ∏ d, u (↑d) (dig e d)| + 1 ≤ Real.exp (↑s / 524288)
    replace c : s ≤ 3670016 := hs ▸ c
    clear * - b c
    rw [e_weight, if_pos c]
    --> ⊢ … ≤ ↑(if s ≤ 524288 then s + s * s / 524288 + 1 else 1048576000)
    split_ifs with m <;> rify at m c ⊢
    --> m : ↑s ≤ 524288;  c : ↑s ≤ 3670016
    --> ⊢ |∏ d, ch (y d) (dig e d) - ∏ i, u (↑i) (dig e i)| * 524288 ≤ ↑s + ↑(s * s / 524288) + 1
    · have := le_of_abs_le (Real.abs_exp_sub_one_sub_id_le (x := s / 524288) (by rw [abs_of_nonneg (by positivity)]; /-> ⊢ ↑s / 524288 ≤ 1 -/ linarith))
      --> this : Real.exp (↑s / 524288) - 1 - ↑s / 524288 ≤ (↑s / 524288) ^ 2
      have v := (div_near (s * s) (b := 524288) (by omega)).2
      --> v : ↑(s * s) ≤ ↑(s * s / 524288) * ↑524288 + ↑524288
      push_cast at v; /-> v : ↑s * ↑s ≤ ↑(s * s / 524288) * 524288 + 524288 -/ linarith
    --> m : ¬↑s ≤ 524288;  c : ↑s ≤ 3670016
    --> ⊢ |∏ d, ch (y d) (dig e d) - ∏ i, u (↑i) (dig e i)| * 524288 ≤ 1048576000
    have : Real.exp (s / 524288) ≤ 2.7182818286 ^ 7 := by grw [← Real.exp_one_lt_d9, c]; /-> ⊢ Real.exp (3670016 / 524288) ≤ Real.exp 1 ^ 7 -/ norm_num
    linarith
  --> l : ¬∀ (i : Fin 7), dig e i < e_size (3 * R ↑i)
  --> ⊢ |∏ d, ch (y d) (dig e d) - 0| * ↑524288 ≤ ↑(e_weight s)
  obtain ⟨d, l⟩ := not_forall.1 l
  --> d : Fin 7;  l : ¬dig e d < e_size (3 * R ↑d)
  have c : 3670016 < s := hs ▸ ((if_neg l).mp (f d)).trans_le (single_le_sum_of_canonicallyOrdered (f := fun d : Fin 7 => e_eps (R d * 16 + dig e d)) (mem_univ d))
  rw [e_weight, if_neg (by omega), if_neg (by omega)]
  --> ⊢ |∏ d, ch (y d) (dig e d) - 0| * ↑524288 ≤ ↑524288
  simpa using (prod_near univ (b := 0) a fun _ => le_rfl).1

omit [BoundFacts] in
theorem guard_lt (v : ℕ) : e_guard v < 4294967296 := by unfold e_guard; /-> ⊢ (if v < 4294967296 then v else 0) < 4294967296 -/ split_ifs <;> omega

theorem tape_le {A T : ℕ → ℕ} {y : Fin 7 → ℝ} (hn : n ≤ 16) (hy : ∀ d, |y d| ≤ 1) (hR : ∀ d, R d < e_nR) (hZ : Z = e_slots R) (hz : z = fun t => e_size (Z t))
    (hA : A = e_starts 15 fun t => (span z t 7 + 8) / 512 + 1) (hT : T = e_tape k (span z 0 7) (e_plan Z (span z) A) (e_spread n Z (span z) C))
    (ok : ∀ p < A 8 * 512, T p ≠ 0) (hJ : ∀ d < 7, J d < e_size (3 * R d + 2)) (h : ∀ d : Fin 7, ∃ u w, Rule (R d) (J d) (y d) u w) :
    T (A 14 * 512 + index z 14 J 7) ≤ poly n (sg C) (ch <| y ·) + (2147483648 + e_error n R C + 7 * ((∏ d ∈ range 6, e_norm (R (d + 1))) / 1073741824 + 1) : ℕ) := by
  choose! U W h using fun d (l : d < 7) => h ⟨d, l⟩
  --> U W : ℕ → ℕ → ℝ;  h : ∀ (d : ℕ) (l : d < 7), Rule (R ↑⟨d, l⟩) (J ↑⟨d, l⟩) (y ⟨d, l⟩) (U d) (W d)
  dsimp only at h
  --> h : ∀ (d : ℕ) (l : d < 7), Rule (R d) (J d) (y ⟨d, l⟩) (U d) (W d)
  obtain ⟨u, hu⟩ : ∃ u : ℕ → ℕ → ℝ, ∀ d < 7, u d = U d ∧ u (d + 7) = W d ∧ u (d + 7 + 7) = fun j => if j = J d then 1 else 0 :=
    ⟨fun t => if t < 7 then U t else if t < 14 then W (t - 7) else fun j => if j = J (t - 14) then 1 else 0, fun d l => by simp [l, add_assoc, show d + 7 < 14 by omega]⟩
  have Zs (d) (l : d < 7) : Z d = 3 * R d ∧ Z (d + 7) = 3 * R d + 1 ∧ Z (d + 7 + 7) = 3 * R d + 2 := by
    simp [hZ, e_slots, e_tab, Nat.mod_eq_of_lt l, Nat.div_eq_of_lt l]
  have zs (d) (l : d < 7) : z d = e_size (3 * R d) ∧ z (d + 7) = e_size (3 * R d + 1) ∧ z (d + 7 + 7) = e_size (3 * R d + 2) := by simp [hz, Zs d l]
  have z8 (t) (l : t < 21) : 0 < z t ∧ z t ≤ 8 := by subst hz hZ; exact size_le (hR _) _
  obtain ⟨T0, T1⟩ := tape_eq hz hA hT
  --> T0 : ∀ i < min (span z 0 7) (span z 0 7), T (A 0 * 512 + i) = e_spread n Z (span z) C i
  --> T1 : ∀ (t i : ℕ), i < span z (t + 1) 6 → ∀ j < z (t + 7), j < 8 → T (A (t + 1) * 512 + (j * span z (t + 1) 6 + i)) = if t + 1 < 8 then linOut (Z t) j fun a => T (A t * 512 + (i * z t + a)) % 4294967296 else mixOut (Z t) j fun a => T (A t * 512 + (i * z t + a))
  rw [min_self] at T0
  --> T0 : ∀ i < span z 0 7, T (A 0 * 512 + i) = e_spread n Z (span z) C i
  replace ok {t i : ℕ} (l : t < 8) (hi : i < span z t 7) : T (A t * 512 + i) ≠ 0 := ok _ (by
    --> t i : ℕ;  l : t < 8;  hi : i < span z t 7  ⊢ A t * 512 + i < A 8 * 512
    simp only [hA, starts_eq]; grw [← range_mono l, sum_range_succ]; /-> ⊢ (∑ t ∈ range t, ((span z t 7 + 8) / 512 + 1)) * 512 + i < (∑ x ∈ range t, ((span z x 7 + 8) / 512 + 1) + ((span z t 7 + 8) / 512 + 1)) * 512 -/ omega)
  have lt {t i : ℕ} (l : t < 8) (hi : i < span z t 7) : T (A t * 512 + i) < 4294967296 := by
    rcases t with - | t
    --> l : 0 < 8;  hi : i < span z 0 7  ⊢ T (A 0 * 512 + i) < 4294967296
    · rw [T0 i hi]; rw [e_spread]; beta_reduce; generalize e_tab .. + _ = c; split_ifs; /-> c : ℕ;  h✝ : c / 268435456 < n  ⊢ e_guard (2147483648 + C (2 * e_find c) - C (2 * e_find c + 1)) < 4294967296 -/ exacts [guard_lt _, by decide]
    --> l : t + 1 < 8;  hi : i < span z (t + 1) 7  ⊢ T (A (t + 1) * 512 + i) < 4294967296
    rw [span_succ] at hi
    --> hi : i < span z (t + 1) 6 * z (t + 1 + 6)
    have j := Nat.div_lt_of_lt_mul hi
    --> j : i / span z (t + 1) 6 < z (t + 1 + 6)
    rw [← i.div_add_mod', T1 t _ (Nat.mod_lt _ (Nat.pos_of_lt_mul_right hi)) _ j (j.trans_le (z8 _ (by omega)).2), if_pos l]
    --> ⊢ (linOut (Z t) (i / span z (t + 1) 6) fun a => T (A t * 512 + (i % span z (t + 1) 6 * z t + a)) % 4294967296) < 4294967296
    exact guard_lt _
  have law (t) (a : 7 ≤ t) (b : t < 21) : (∀ j, 0 ≤ u t j) ∧ ∑ j ∈ range (z t), u t j = 1 := by
    obtain ⟨d, l, rfl | rfl⟩ : ∃ d < 7, t = d + 7 ∨ t = d + 7 + 7 := ⟨t % 7, by omega⟩
    --> ⊢ (∀ (j : ℕ), 0 ≤ u (d + 7) j) ∧ ∑ j ∈ range (z (d + 7)), u (d + 7) j = 1
    all_goals simp [hu d l, zs d l, (h d l).nonneg, (h d l).total, hJ d l, ite_nonneg]
  let μ (t : ℕ) : ℝ := if t < 7 then e_norm (R t) / 32 else 1
  have norm (t) (b : t < 21) : 1 ≤ μ t ∧ ∑ j ∈ range (z t), |u t j| ≤ μ t := by
    unfold μ; split_ifs with l
    swap; /-> l : ¬t < 7  ⊢ 1 ≤ 1 ∧ ∑ j ∈ range (z t), |u t j| ≤ 1 -/ simp [law t (not_lt.1 l) b, abs_of_nonneg]
    --> l : t < 7  ⊢ 1 ≤ ↑(e_norm (R t)) / 32 ∧ ∑ j ∈ range (z t), |u t j| ≤ ↑(e_norm (R t)) / 32
    have : ∑ k ∈ range (z t), (1 + e_eps (R t * 16 + k) / 524288 : ℝ) ≤ e_norm (R t) / 32 := by
      have := (div_near (∑ k ∈ range (e_size (3 * R t)), (524288 + e_eps (R t * 16 + k))) (b := 16384) (by omega)).2
      --> this : ↑(∑ k ∈ range (e_size (3 * R t)), (524288 + e_eps (R t * 16 + k))) ≤ ↑((∑ k ∈ range (e_size (3 * R t)), (524288 + e_eps (R t * 16 + k))) / 16384) * ↑16384 + ↑16384
      simp [e_norm, zs t l, sum_add_distrib, ← sum_div] at this ⊢; /-> this : ↑(e_size (3 * R t)) * 524288 + ∑ x ∈ range (e_size (3 * R t)), ↑(e_eps (R t * 16 + x)) ≤ ↑((e_size (3 * R t) * 524288 + ∑ x ∈ range (e_size (3 * R t)), e_eps (R t * 16 + x)) / 16384) * 16384 + 16384  ⊢ ↑(e_size (3 * R t)) + (∑ i ∈ range (e_size (3 * R t)), ↑(e_eps (R t * 16 + i))) / 524288 ≤ (↑((e_size (3 * R t) * 524288 + ∑ x ∈ range (e_size (3 * R t)), e_eps (R t * 16 + x)) / 16384) + 1) / 32 -/ linarith only [this]
    refine ⟨.trans (.trans ?_ (single_le_sum (fun _ _ => by positivity) (mem_range.2 (z8 t b).1))) this, .trans (sum_le_sum fun k hk => ?_) this⟩
    --> ⊢ 1 ≤ 1 + ↑(e_eps (R t * 16 + 0)) / 524288
    · simp; /-> ⊢ 0 ≤ ↑(e_eps (R t * 16)) / 524288 -/ positivity
    --> hT : T = e_tape k✝ (span z 0 7) (e_plan Z (span z) A) (e_spread n Z (span z) C);  hk : k ∈ range (z t)
    --> ⊢ |u t k| ≤ 1 + ↑(e_eps (R t * 16 + k)) / 524288
    rw [mem_range] at hk
    --> hk : k < z t
    have a := abs_le.1 ((h t l).near k ((zs t l).1 ▸ hk))
    --> a : -(↑(e_eps (R t * 16 + k)) / 524288) ≤ ch (y ⟨t, l⟩) k - U t k ∧ ch (y ⟨t, l⟩) k - U t k ≤ ↑(e_eps (R t * 16 + k)) / 524288
    have c := abs_le.1 (abs_ch (hy ⟨t, l⟩) (m := k) (by have := z8 t b; /-> this : 0 < z t ∧ z t ≤ 8  ⊢ k < 16 -/ omega))
    --> c : -1 ≤ ch (y ⟨t, l⟩) k ∧ ch (y ⟨t, l⟩) k ≤ 1
    rw [(hu t l).1]; /-> ⊢ |U t k| ≤ 1 + ↑(e_eps (R t * 16 + k)) / 524288 -/ exact abs_le.2 ⟨by linarith only [a.2, c.1], by linarith only [a.1, c.2]⟩
  let V (t) := val z u t fun i => T (A t * 512 + i) - 2147483648
  generalize hE : (∏ d ∈ range 6, e_norm (R (d + 1))) / 1073741824 = E
  --> E : ℕ;  hE : (∏ d ∈ range 6, e_norm (R (d + 1))) / 1073741824 = E
  --> ⊢ ↑(T (A 14 * 512 + index z 14 J 7)) ≤ (poly n (sg C) fun x => ch (y x)) + ↑(2147483648 + e_error n R C + 7 * (E + 1))
  have lin (t) (l : t < 7) : V (t + 1) - V t ≤ E + 1 := calc
    _ ≤ ∑ i ∈ range (span z (t + 1) 6), kron z (|u · ·|) (t + 1) 6 i := by
      refine (val_step ..).trans_le (sum_le_sum fun i hi => le_of_abs_le ?_)
      --> i : ℕ;  hi : i ∈ range (span z (t + 1) 6)
      --> ⊢ |kron z u (t + 1) 6 i * (∑ j ∈ range (z (t + 7)), u (t + 7) j * (↑(T (A (t + 1) * 512 + (j * span z (t + 1) 6 + i))) - 2147483648) - ∑ a ∈ range (z t), u t a * (↑(T (A t * 512 + (i * z t + a))) - 2147483648))| ≤ …
      rw [abs_mul, kron, abs_prod]
      --> ⊢ (∏ x ∈ range 6, |u (t + 1 + x) (digit z (t + 1) i x)|) * |… - …| ≤ …
      refine mul_le_of_le_one_right (by positivity) ?_
      --> ⊢ |∑ j ∈ range (z (t + 7)), u (t + 7) j * (↑(T (A (t + 1) * 512 + (j * span z (t + 1) 6 + i))) - 2147483648) - ∑ a ∈ range (z t), u t a * (↑(T (A t * 512 + (i * z t + a))) - 2147483648)| ≤ 1
      simp only [hu t l, zs t l, (h t l).lin, sum_mul, mul_assoc]
      --> ⊢ |∑ x ∈ range (e_size (3 * R t + 1)), W t x * (↑(T (A (t + 1) * 512 + (x * span z (t + 1) 6 + i))) - 2147483648) - ∑ x ∈ range (e_size (3 * R t)), ∑ x_1 ∈ range (e_size (3 * R t + 1)), W t x_1 * (e_lin (R t) x_1 x * (↑(T (A t * 512 + (i * e_size (3 * R t) + x))) - 2147483648))| ≤ 1
      grw [sum_comm, ← sum_sub_distrib, abs_sum_le_sum_abs, ← (h t l).total]
      --> ⊢ ∑ i_1 ∈ range (e_size (3 * R t + 1)), |W t i_1 * (↑(T (A (t + 1) * 512 + (i_1 * span z (t + 1) 6 + i))) - 2147483648) - ∑ x ∈ range (e_size (3 * R t)), W t i_1 * (e_lin (R t) i_1 x * …)| ≤ ∑ c ∈ range (e_size (3 * R t + 1)), W t c
      refine sum_le_sum fun j hj => ?_
      --> j : ℕ;  hj : j ∈ range (e_size (3 * R t + 1))
      --> ⊢ |W t j * (↑(T (A (t + 1) * 512 + (j * span z (t + 1) 6 + i))) - 2147483648) - ∑ x ∈ range (e_size (3 * R t)), W t j * (e_lin (R t) j x * …)| ≤ W t j
      rw [mem_range] at hi hj
      --> hi : i < span z (t + 1) 6;  hj : j < e_size (3 * R t + 1)
      have j' := (zs t l).2.1 ▸ hj
      --> j' : j < z (t + 7)
      have p := ok (t := t + 1) (i := j * span z (t + 1) 6 + i) (by omega) (by rw [span_succ (k := 6)]; nlinarith only [hi, j'])
      --> p : T (A (t + 1) * 512 + (j * span z (t + 1) 6 + i)) ≠ 0
      rw [T1 t i hi j j' (hj.trans_le (size_le (hR t) 1).2), if_pos (Nat.succ_lt_succ l), (Zs t l).1, (zs t l).1] at p ⊢
      --> p : (linOut (3 * R t) j fun a => T (A t * 512 + (i * e_size (3 * R t) + a)) % 4294967296) ≠ 0
      --> ⊢ |W t j * (↑(linOut (3 * R t) j fun a => T (A t * 512 + (i * e_size (3 * R t) + a)) % 4294967296) - 2147483648) - …| ≤ W t j
      rw [← mul_sum, ← mul_sub, abs_mul, abs_of_nonneg ((h t l).nonneg j)]
      --> ⊢ W t j * |… - 2147483648 - ∑ i_1 ∈ range (e_size (3 * R t)), e_lin (R t) j i_1 * (↑(T (A t * 512 + (i * e_size (3 * R t) + i_1))) - 2147483648)| ≤ W t j
      refine mul_le_of_le_one_right ((h t l).nonneg j) ?_
      --> ⊢ |↑(linOut (3 * R t) j fun a => T (A t * 512 + (i * e_size (3 * R t) + a)) % 4294967296) - 2147483648 - ∑ i_1 ∈ range (e_size (3 * R t)), e_lin (R t) j i_1 * (↑(T (A t * 512 + (i * e_size (3 * R t) + i_1))) - 2147483648)| ≤ 1
      refine (congrArg (|_ - ·|) (sum_congr rfl fun a ha => ?_)).trans_le (linOut_near (hR t) hj p)
      --> a : ℕ;  ha : a ∈ range (e_size (3 * R t))
      --> ⊢ e_lin (R t) j a * (↑(T …) - 2147483648) = e_lin (R t) j a * (↑(T (A t * 512 + (i * e_size (3 * R t) + a)) % 4294967296) - 2147483648)
      rw [Nat.mod_eq_of_lt (lt (t := t) (by omega) (by rw [span_seven, (zs t l).1]; /-> ⊢ i * e_size (3 * R t) + a < span z (t + 1) 6 * e_size (3 * R t) -/ nlinarith only [hi, mem_range.1 ha]))]
    _ ≤ ∏ d ∈ range 6, μ (t + 1 + d) := sum_kron.trans_le (prod_le_prod (fun _ _ => by positivity) fun d m => (norm _ (by simp at m; omega)).2)
    _ ≤ ∏ d ∈ range (t + 6), μ (d + 1) := by
      simp only [prod_range_add _ t, add_right_comm t 1]
      --> ⊢ ∏ x ∈ range 6, μ (t + x + 1) ≤ (∏ d ∈ range t, μ (d + 1)) * ∏ x ∈ range 6, μ (t + x + 1)
      exact le_mul_of_one_le_left (by positivity) (one_le_prod fun d m => (norm _ (by simp at m; omega)).1)
    _ ≤ _ := by
      rw [add_comm, prod_range_add, prod_eq_one (s := range t) fun _ _ => if_neg (by omega), prod_congr rfl fun d m => if_pos (Nat.succ_lt_succ (mem_range.1 m)), prod_div_distrib]
      --> ⊢ ((∏ x ∈ range 6, ↑(e_norm (R (x + 1)))) / ∏ x ∈ range 6, 32) * 1 ≤ ↑E + 1
      have := hE ▸ (div_near _ (by omega)).2
      --> this : ↑(∏ d ∈ range 6, e_norm (R (d + 1))) ≤ ↑E * ↑1073741824 + ↑1073741824
      simp at this ⊢; /-> this : ∏ i ∈ range 6, ↑(e_norm (R (i + 1))) ≤ ↑E * 1073741824 + 1073741824  ⊢ (∏ x ∈ range 6, ↑(e_norm (R (x + 1)))) / 32 ^ 6 ≤ ↑E + 1 -/ linarith only [this]
  have mix (t) (l : t < 7) : V (t + 7 + 1) - V (t + 7) ≤ 0 := by
    refine (val_step ..).trans_le (sum_nonpos fun i hi => mul_nonpos_of_nonneg_of_nonpos (prod_nonneg fun d m => (law _ (by omega) (by simp at m; omega)).1 _) ?_)
    --> i : ℕ;  hi : i ∈ range (span z (t + 7 + 1) 6)
    --> ⊢ ∑ j ∈ range (z (t + 7 + 7)), u (t + 7 + 7) j * (↑(T (A (t + 7 + 1) * 512 + (j * span z (t + 7 + 1) 6 + i))) - 2147483648) - ∑ a ∈ range (z (t + 7)), u (t + 7) a * (↑(T (A (t + 7) * 512 + (i * z (t + 7) + a))) - 2147483648) ≤ 0
    simpa [show ¬t + 7 + 1 < 8 by omega, hu t l, zs t l, Zs t l, hJ t l, mul_sub, ← sum_mul, (h t l).total,
      T1 _ i (mem_range.1 hi) (J t) ((zs t l).2.2 ▸ hJ t l) ((hJ t l).trans_le (size_le (hR t) 2).2)] using (h t l).mix _
  have first : V 0 = poly n (sg C) fun d k => if k < e_size (3 * R d) then u d k else 0 := by
    simp only [← (zs _ (Fin.is_lt _)).1, ← val_zero hn fun t l => (z8 t (by omega)).1]
    --> ⊢ V 0 = val z u 0 fun i => if ∑ d, digit z 0 i ↑d < n then sg C (rk fun x => digit z 0 i ↑x) else 0
    refine sum_congr rfl fun i hi => ?_
    --> i : ℕ;  hi : i ∈ range (span z 0 7)
    --> ⊢ kron z u 0 7 i * (fun i => ↑(T (A 0 * 512 + i)) - 2147483648) i = kron z u 0 7 i * (fun i => …) i
    rw [mem_range] at hi
    --> hi : i < span z 0 7
    simp only [T0 i hi, spread_eq hz (fun t l => z8 t (by omega)) (T0 i hi ▸ ok (by omega) hi)]
  have last : V 14 = T (A 14 * 512 + index z 14 J 7) - 2147483648 := by
    have e (d) : 14 + d = d + 7 + 7 := by omega
    obtain ⟨a, b⟩ := digit_index (z := z) (t := 14) (J := J) fun d l => by rw [e, (zs d l).2.2]; /-> d : ℕ;  l : d < 7  ⊢ J d < e_size (3 * R d + 2) -/ exact hJ d l
    --> a : index z 14 J 7 < span z 14 7;  b : ∀ d < 7, digit z 14 (index z 14 J 7) d = J d
    have (i : ℕ) : kron z u 14 7 i = if i < span z 14 7 then if i = index z 14 J 7 then 1 else 0 else kron z u 14 7 i := by
      refine (ite_eq_right_iff.2 fun l => ?_).symm
      --> l : i < span z 14 7  ⊢ (if i = index z 14 J 7 then 1 else 0) = kron z u 14 7 i
      rw [kron, prod_congr rfl fun d m => by rw [e, (hu d (mem_range.1 m)).2.2], prod_boole]
      --> ⊢ (if i = index z 14 J 7 then 1 else 0) = if ∀ i_1 ∈ range 7, digit z 14 i i_1 = J i_1 then 1 else 0
      simp only [mem_range]
      --> ⊢ (if i = index z 14 J 7 then 1 else 0) = if ∀ i_1 < 7, digit z 14 i i_1 = J i_1 then 1 else 0
      exact if_congr ⟨fun e => e ▸ b, fun e => by rw [index_digit e, Nat.mod_eq_of_lt l]⟩ rfl rfl
    refine (sum_congr rfl fun i hi => by rw [this, if_pos (mem_range.1 hi)]).trans ?_
    --> ⊢ ∑ i ∈ range (span z 14 7), (if i = index z 14 J 7 then 1 else 0) * (fun i => ↑(T (A 14 * 512 + i)) - 2147483648) i = …
    simp [a]
  have err := error_le (n := n) (C := C) (u := u) hy hR fun d => (hu d d.2).1 ▸ (h d d.2).near
  --> err : ((poly n (sg C) fun d k => if k < e_size (3 * R ↑d) then u (↑d) k else 0) - poly n (sg C) fun x => ch (y x)) ≤ ↑(e_error n R C)
  have a := sum_le_sum fun t l => add_le_add (lin t (mem_range.1 l)) (mix t (mem_range.1 l))
  --> a : ∑ i ∈ range 7, (V (i + 1) - V i + (V (i + 7 + 1) - V (i + 7))) ≤ ∑ i ∈ range 7, (↑E + 1 + 0)
  simp only [sum_range_succ, sum_range_zero, Nat.reduceAdd] at a
  --> a : 0 + (V 1 - V 0 + (V 8 - V 7)) + (V 2 - V 1 + (V 9 - V 8)) + (V 3 - V 2 + (V 10 - V 9)) + (V 4 - V 3 + (V 11 - V 10)) + (V 5 - V 4 + (V 12 - V 11)) + (V 6 - V 5 + (V 13 - V 12)) + (V 7 - V 6 + (V 14 - V 13)) ≤ 0 + (↑E + 1 + 0) + (↑E + 1 + 0) + (↑E + 1 + 0) + (↑E + 1 + 0) + (↑E + 1 + 0) + (↑E + 1 + 0) + (↑E + 1 + 0)
  push_cast; /-> ⊢ ↑(T (A 14 * 512 + index z 14 J 7)) ≤ (poly n (sg C) fun x => ch (y x)) + (2147483648 + ↑(e_error n R C) + 7 * (↑E + 1)) -/ linarith only [a, err, first, last]

end
end SG.Bound
end

section -- Bound.Cells
/-! The bounds on the cells of a box. -/

namespace SG.Bound
open Numerics Finset
set_option maxHeartbeats 200000
set_option maxRecDepth 10000
set_option autoImplicit false
noncomputable section

def Under (n : ℕ) (r : ℝ) : Prop := 0 < n → n / 2 ^ 38 - 1 / 128 ≤ r

theorem Under.mono {m n : ℕ} {r : ℝ} (h : Under n r) (l : m ≤ n) : Under m r := fun p => by grw [l, h (by omega)]

theorem sub_sub_cast (a b : ℕ) : ((a - b : ℕ) - (b - a : ℕ) : ℝ) = a - b := by rcases le_total a b with l | l <;> simp [l]

theorem exists_cell (E : ℕ → ℝ) {c : ℕ} {τ : ℝ} (p : 0 < c) (a : E 0 ≤ τ) (b : τ ≤ E c) : ∃ j < c, (E j ≤ τ ∧ τ ≤ E (j + 1)) ∧ ∃ t ∈ Set.Icc (0 : ℝ) 1, E j + (E (j + 1) - E j) * t = τ := by
  induction c with
  --> p : 0 < 0;  b : τ ≤ E 0
  --> ⊢ ∃ j < 0, (E j ≤ τ ∧ τ ≤ E (j + 1)) ∧ ∃ t ∈ Set.Icc 0 1, E j + (E (j + 1) - E j) * t = τ
  | zero => omega
  | succ c ih =>
    --> ih : 0 < c → τ ≤ E c → ∃ j < c, (E j ≤ τ ∧ τ ≤ E (j + 1)) ∧ ∃ t ∈ Set.Icc 0 1, E j + (E (j + 1) - E j) * t = τ
    --> p : 0 < c + 1;  b : τ ≤ E (c + 1)
    --> ⊢ ∃ j < c + 1, (E j ≤ τ ∧ τ ≤ E (j + 1)) ∧ ∃ t ∈ Set.Icc 0 1, E j + (E (j + 1) - E j) * t = τ
    by_cases h : E c ≤ τ
    --> h : E c ≤ τ
    · exact ⟨c, by omega, ⟨h, b⟩, intermediate_value_Icc (by simp) (by fun_prop) (by simp [h, b])⟩
    --> h : ¬E c ≤ τ
    exact (ih (by grind only) (le_of_not_ge h)).imp fun _ => .imp_left (by omega)

theorem pair {i j m n : ℕ} (a : i < n) (b : j < m) : j * n + i < m * n ∧ (j * n + i) / n = j ∧ (j * n + i) % n = i := ⟨by grw [← Nat.succ_le_of_lt b, Nat.succ_mul]; omega, divMod j a⟩

theorem eight (T : ℕ → ℕ) (a : ℕ) (h : ∀ p < a * 64, (List.range 8).Forall fun k => 0 < T (p * 8 + 7 - k)) (p : ℕ) (l : p < a * 512) : T p ≠ 0 :=
  ((every 8 (h (p / 8) (by omega)) (7 - p % 8) (Nat.sub_lt_succ ..)).trans_eq (congrArg T (by omega))).ne'

variable [AtlasFacts] {x : ℕ → ℝ} {n q tol rules box : ℕ}

def Inside (n : ℕ) (x : ℕ → ℝ) : Prop := ∀ s < 8, e_lo n s ≤ 32768 * x s ∧ 32768 * x s ≤ e_hi n s

theorem cells_leaf (hq : q < m_K * m_K) (e : e_cells q tol rules box ≠ 0) (h0 : e_boxes box 0 = 4096) (h1 : e_boxes box 8 = 0) (h : Inside n x) (quad : x 0 * x 7 + x 2 * x 5 = x 1 * x 6 + x 3 * x 4)
    (l : e_first box ≤ n) (u : n < e_first (box + 1)) (hn : e_node n % 8 = 0) : Under (e_least (e_node n)) (rEnd q x) := by
  rw [e_cells.eq] at e
  --> e : e_cells' q tol rules box ≠ 0
  unfold e_cells' at e
  extract_lets lo wd o m φ D X B Q F total k G key cnt scale odds item slot Y rows len off own M const z C R unit Z S At T last cell TAt calm zeros cut err ok grid leaf at e
  --> lo wd : ℕ → ℕ;  o m : ℕ;  φ : ℕ → ℕ → ℕ;  D X B Q F total : ℕ → ℕ;  k : ℕ;  G : ℕ → ℕ
  --> key : ℕ → ℕ → ℕ;  cnt scale : ℕ → ℕ;  odds item slot : ℕ → ℕ → ℕ;  Y : ℕ → ℕ;  rows : ℕ
  --> len off own M : ℕ → ℕ;  const : ℝ;  z : ℕ;  C R : ℕ → ℕ;  unit : ℕ;  Z : ℕ → ℕ;  S : ℕ → ℕ → ℕ
  --> At T : ℕ → ℕ;  last : ℕ;  cell : ℕ → ℕ;  calm : ℕ;  zeros : ℕ → ℕ;  cut err ok : ℕ;  grid : ℕ → ℕ → ℕ
  --> leaf : ℕ → ℕ
  --> e : (if ok = 0 ∨ const < ↑z then 0 else 1 - ∑ i ∈ range (e_first (box + 1) - e_first box), if e_node (e_first box + i) % 8 = 0 then leaf (e_first box + i) else 0) ≠ 0
  obtain ⟨g, e⟩ := ite_ne_left_iff.1 e
  --> g : ¬(ok = 0 ∨ const < ↑z)
  --> e : 0 ≠ 1 - ∑ i ∈ range (e_first (box + 1) - e_first box), if e_node (e_first box + i) % 8 = 0 then leaf (e_first box + i) else 0
  rw [ne_comm, Nat.sub_ne_zero_iff_lt, Nat.lt_one_iff, sum_eq_zero_iff] at e
  --> e : ∀ i ∈ …, (if e_node (e_first box + i) % 8 = 0 then leaf (e_first box + i) else 0) = 0
  specialize e (n - e_first box) (mem_range.2 (Nat.sub_lt_sub_right l u))
  --> e : (if e_node (e_first box + (n - e_first box)) % 8 = 0 then leaf (e_first box + (n - e_first box)) else 0) = 0
  rw [Nat.add_sub_cancel' l, if_pos hn] at e
  --> e : leaf n = 0
  unfold leaf e_leaf at e
  extract_lets a c a0 a1 a2 a3 a4 a5 a6 c0 c1 c2 c3 c4 c5 c6 s0 s1 s2 s3 s4 s5 s6 least two away row at e
  --> a c : ℕ → ℕ;  a0 a1 a2 a3 a4 a5 a6 c0 c1 c2 c3 c4 c5 c6 s0 s1 s2 s3 s4 s5 s6 least : ℕ
  --> two : ℕ → ℕ → ℕ → ℕ → ℕ;  away : ℕ → ℕ → ℕ → ℕ → ℕ → ℕ → ℕ → ℕ;  row : ℕ → ℕ
  --> e : (if (∀ d < 7, 0 < c d ∧ a d + c d ≤ e_size (3 * R d + 2) ∧ e_edge (R d) (a d) ≤ e_edge (R d) (a d + c d) ∧ e_edge (R d) (a d + c d) ≤ 64 ∧ grid d (a d) ≤ 4096 * e_lo n (d + 1) ∧ 4096 * e_hi n (d + 1) ≤ grid d (a d + c d)) ∧ ∑ i ∈ range (c6 * c5 * c4 * c3), row i = 0 then 0 else 1) = 0
  obtain ⟨cover, low⟩ := (zero_ne_one.ite_eq_left_iff).1 e
  --> cover : ∀ d < 7, 0 < c d ∧ a d + c d ≤ e_size (3 * R d + 2) ∧ e_edge (R d) (a d) ≤ e_edge (R d) (a d + c d) ∧ e_edge (R d) (a d + c d) ≤ 64 ∧ grid d (a d) ≤ 4096 * e_lo n (d + 1) ∧ 4096 * e_hi n (d + 1) ≤ grid d (a d + c d)
  --> low : ∑ i ∈ range (c6 * c5 * c4 * c3), row i = 0
  have hR (d) : R d < e_nR := Nat.mod_lt _ BoundFacts.size.2
  have (d) (l : d < 7) : ∃ j < c d, (grid d (a d + j + 0) ≤ 2 ^ 27 * x (d + 1) ∧ 2 ^ 27 * x (d + 1) ≤ grid d (a d + j + 1)) ∧ ∃ y, |y| ≤ 1 ∧ x (d + 1) = (2 * lo (d + 1) + wd (d + 1) - wd (d + 1) * y) / 4194304 ∧ a d + j < e_size (3 * R d + 2) ∧ ∃ u w, Rule (R d) (a d + j) y u w := by
    obtain ⟨p, k, i, j, s⟩ := cover d l
    --> p : 0 < c d;  k : a d + c d ≤ e_size (3 * R d + 2);  i : e_edge (R d) (a d) ≤ e_edge (R d) (a d + c d)
    --> j : e_edge (R d) (a d + c d) ≤ 64
    --> s : grid d (a d) ≤ 4096 * e_lo n (d + 1) ∧ 4096 * e_hi n (d + 1) ≤ grid d (a d + c d)
    specialize h (d + 1) (Nat.succ_lt_succ l)
    --> h : ↑(e_lo n (d + 1)) ≤ 32768 * x (d + 1) ∧ 32768 * x (d + 1) ≤ ↑(e_hi n (d + 1))
    have G (j) : grid d j = 64 * lo (d + 1) + wd (d + 1) * e_edge (R d) j := rfl
    rify [G] at s
    --> s : 64 * ↑(lo (d + 1)) + ↑(wd (d + 1)) * ↑(e_edge (R d) (a d)) ≤ 4096 * ↑(e_lo n (d + 1)) ∧ 4096 * ↑(e_hi n (d + 1)) ≤ 64 * ↑(lo (d + 1)) + ↑(wd (d + 1)) * ↑(e_edge (R d) (a d + c d))
    obtain ⟨τ, ⟨u, v⟩, e⟩ := intermediate_value_Icc (f := fun τ : ℝ => 64 * lo (d + 1) + wd (d + 1) * τ) (Nat.cast_le.2 i) (by fun_prop)
      (show 2 ^ 27 * x (d + 1) ∈ _ from ⟨by linarith only [s.1, h.1], by linarith only [s.2, h.2]⟩)
    --> τ : ℝ;  e : (fun τ => 64 * ↑(lo (d + 1)) + ↑(wd (d + 1)) * τ) τ = 2 ^ 27 * x (d + 1)
    --> u : ↑(e_edge (R d) (a d)) ≤ τ;  v : τ ≤ ↑(e_edge (R d) (a d + c d))
    obtain ⟨J, hJ, b, t, ht, f⟩ := exists_cell (fun j => e_edge (R d) (a d + j)) p u v
    --> J : ℕ;  hJ : J < c d;  b : ↑(e_edge (R d) (a d + J)) ≤ τ ∧ τ ≤ ↑(e_edge (R d) (a d + (J + 1)));  t : ℝ
    --> ht : t ∈ Set.Icc 0 1
    --> f : ↑(e_edge (R d) (a d + J)) + (↑(e_edge (R d) (a d + (J + 1))) - ↑(e_edge (R d) (a d + J))) * t = τ
    have k := (Nat.add_lt_add_left hJ _).trans_le k
    --> k : a d + J < e_size (3 * R d + 2)
    rify at j
    --> j : ↑(e_edge (R d) (a d + c d)) ≤ 64
    refine ⟨J, hJ, ?_, _, ?_, ?_, k, exists_rule (hR d) k ht.1 ht.2⟩ <;> rw [add_assoc _ _ 1]
    --> ⊢ ↑(grid d (a d + J + 0)) ≤ 2 ^ 27 * x (d + 1) ∧ 2 ^ 27 * x (d + 1) ≤ ↑(grid d (a d + (J + 1)))
    · simp only [← e, G, Nat.cast_add, Nat.cast_mul, Nat.cast_ofNat, add_le_add_iff_left]
      --> ⊢ ↑(wd (d + 1)) * ↑(e_edge (R d) (a d + J + 0)) ≤ ↑(wd (d + 1)) * τ ∧ ↑(wd (d + 1)) * τ ≤ ↑(wd (d + 1)) * ↑(e_edge (R d) (a d + (J + 1)))
      exact b.imp (mul_le_mul_of_nonneg_left · (Nat.cast_nonneg _)) (mul_le_mul_of_nonneg_left · (Nat.cast_nonneg _))
    --> ⊢ |(↑(e_edge (R d) (a d + J)) - ↑(e_edge (R d) (a d + (J + 1)))) / 32 * t + (1 - ↑(e_edge (R d) (a d + J)) / 32)| ≤ 1
    · exact abs_le.2 ⟨by linarith only [f, v, j], by linarith only [f, (Nat.cast_nonneg _).trans u]⟩
    --> ⊢ x (d + 1) = (2 * ↑(lo (d + 1)) + ↑(wd (d + 1)) - ↑(wd (d + 1)) * ((↑(e_edge (R d) (a d + J)) - ↑(e_edge (R d) (a d + (J + 1)))) / 32 * t + (1 - ↑(e_edge (R d) (a d + J)) / 32))) / 4194304
    · linear_combination (-e - wd (d + 1) * f) / 2 ^ 27
  choose! J hJ b y hy hx hK rule using this
  --> J : ℕ → ℕ;  hJ : ∀ d < 7, J d < c d
  --> b : ∀ d < 7, ↑(grid d (a d + J d + 0)) ≤ 2 ^ 27 * x (d + 1) ∧ 2 ^ 27 * x (d + 1) ≤ ↑(grid d (a d + J d + 1))
  --> y : ℕ → ℝ;  hy : ∀ d < 7, |y d| ≤ 1
  --> hx : ∀ d < 7, x (d + 1) = (2 * ↑(lo (d + 1)) + ↑(wd (d + 1)) - ↑(wd (d + 1)) * y d) / 4194304
  --> hK : ∀ d < 7, a d + J d < e_size (3 * R d + 2)
  --> rule : ∀ d < 7, ∃ u w, Rule (R d) (a d + J d) (y d) u w
  have P (d e : ℕ) (l : d < 7 ∧ e < 7 := by decide) := And.intro
    (mul_le_mul_of_nonneg (b d l.1).1 (b e l.2).1 (Nat.cast_nonneg _) ((Nat.cast_nonneg _).trans (b e l.2).1))
    (mul_le_mul_of_nonneg (b d l.1).2 (b e l.2).2 ((Nat.cast_nonneg _).trans (b d l.1).1) (Nat.cast_nonneg _))
  --> P : ∀ (d e : ℕ), autoParam (d < 7 ∧ e < 7) cells_leaf._auto_1_2 → ↑(grid d (a d + J d + 0)) * ↑(grid e (a e + J e + 0)) ≤ 2 ^ 27 * x (d + 1) * (2 ^ 27 * x (e + 1)) ∧ 2 ^ 27 * x (d + 1) * (2 ^ 27 * x (e + 1)) ≤ ↑(grid d (a d + J d + 1)) * ↑(grid e (a e + J e + 1))
  have H : Chart lo wd x (y ·) := ⟨⟨congrArg (512 * ·) h0, congrArg (512 * ·) h1, by simpa [e_lo, e_hi, le_antisymm_iff, and_comm] using h 0⟩, fun d => hy d d.2, fun d => hx d d.2⟩
  replace P : away (a0 + J 0) (a1 + J 1) (a2 + J 2) (a3 + J 3) (a4 + J 4) (a5 + J 5) (a6 + J 6) ≠ 0 := by
    rw [H.1.2.2] at quad
    --> quad : 1 * x 7 + x 2 * x 5 = x 1 * x 6 + x 3 * x 4
    refine (if_neg (not_or_intro ?_ ?_)).trans_ne one_ne_zero <;> refine ((Nat.cast_le (α := ℝ)).1 ?_).not_gt <;> simp only [two, Nat.reduceSub, Nat.cast_add, Nat.cast_mul, Nat.cast_ofNat]
    --> ⊢ ↑(grid 6 (a6 + J 6 + 0)) * 134217728 + ↑(grid 1 (a1 + J 1 + 0)) * ↑(grid 4 (a4 + J 4 + 0)) ≤ ↑(grid 0 (a0 + J 0 + 1)) * ↑(grid 5 (a5 + J 5 + 1)) + ↑(grid 2 (a2 + J 2 + 1)) * ↑(grid 3 (a3 + J 3 + 1))
    exacts [by linarith only [quad, (b 6 (by decide)).1, (P 1 4).1, (P 0 5).2, (P 2 3).2], by linarith only [quad, (b 6 (by decide)).2, (P 1 4).2, (P 0 5).1, (P 2 3).1]]
  clear b quad
  rw [not_or, not_lt] at g
  --> g : ¬ok = 0 ∧ ↑z ≤ const
  obtain ⟨⟨all, m8⟩, clean⟩ := ite_ne_right_iff.1 g.1
  --> clean : 1 - ∑ p ∈ range (At 8 * 64), zeros (p * 8 + 7) ≠ 0
  --> all : ∀ i < m, D i * 2147483648 < B i ∧ (key (0 + 2) (key 0 i % m) = key 0 i ∧ (i = 0 ∨ key 0 i < key 0 (i - 1))) ∧ key (1 + 2) (key 1 i % m) = key 1 i ∧ (i = 0 ∨ key 1 i < key 1 (i - 1))
  --> m8 : 8 ≤ m
  have hk : k ∈ Set.Ico 2 16 := degree_range ..
  obtain ⟨X1, atoms⟩ := H.atoms hk.2.le hq (o := o) (m := m) (φ := φ) (D := D) (X := X) (B := B) (Q := Q) (F := F) (G := G) (tol := tol)
    rfl rfl rfl rfl rfl rfl rfl rfl (fun _ => Nat.mod_lt _ (by decide)) fun i l => (all i l).1
  --> X1 : ∀ i < m, ∑ d, ↑(X (i * 7 + ↑d)) / 2147483648 ≤ 1
  --> atoms : ((∑ i ∈ range (m_nA q), |m_coef q i| * Real.log (∏ g ∈ range 8, e_kappa (e_c (o + i)) (B (i * 8 + g)) (D (i * 8 + g) * 2147483648) (Q (i * 8 + g)))) / 8 - m_const q) * 2 ^ 48 + ∑ i ∈ range m, (∑ k ∈ range k, (↑(F (i * 16 + k)) - ↑(G (i * 16 + k) / 2)) + terms k (fun k => G (i * 16 + k)) (∑ d, ↑(X (i * 7 + ↑d)) / 2147483648 * y ↑d)) ≤ 2 ^ 48 * rEnd q x
  have moments := moments_le hk.2.le (M := M) (G := G) H.abs (fun _ => by positivity) X1 fun e he s hs =>
    dots_le (key := key) (cnt := cnt) (Y := Y) (off := off) he hs m8 (fun i l => by revert s; exact every 2 (all i l).2) rfl rfl rfl
  --> moments : (∑ j ∈ range (2 * e_N k), ↑(M j) + poly k (sg M) fun x1 x2 => y ↑x1 ^ x2) * 1024 ≤ ∑ i ∈ range m, terms k (fun k => G (i * 16 + k)) (∑ d, ↑(X (i * 7 + ↑d)) / 2147483648 * y ↑d)
  let δ (j) := if j = 0 then z - 1152921504606846976 else if j = 1 then 1152921504606846976 - z else 0
  have shift : poly k (sg δ) (y · ^ ·) = z - 2 ^ 60 := by
    rw [poly_const hk]; /-> ⊢ ↑(z - 1152921504606846976) - ↑(1152921504606846976 - z) = ↑z - 2 ^ 60 -/ linear_combination sub_sub_cast z 1152921504606846976
  have cheb : poly _ (sg C) _ = 32768 * poly _ (sg fun j => M j + δ j) _ := poly_toCheb (y := (y ·)) hk.2 _
  --> cheb : (poly k (sg C) fun x => ch (y ↑x)) = 32768 * poly k (sg fun j => M j + δ j) fun x1 x2 => y ↑x1 ^ x2
  replace g := g.2
  --> g : ↑z ≤ const
  simp only [const, total, e_tab, Nat.cast_sum, ← sum_sub_distrib] at g
  --> g : ↑z ≤ ((∑ i ∈ range (m_nA q), |m_coef q i| * Real.log (∏ g ∈ range 8, e_kappa (e_c (o + i)) (B (i * 8 + g)) (D (i * 8 + g) * 2147483648) (Q (i * 8 + g)))) / 8 - m_const q) * 274877906944 + ((∑ x ∈ range k, ∑ x_1 ∈ range m, (↑(F (x_1 * 16 + x)) - ↑(G (x_1 * 16 + x) / 2))) / 1024 + ∑ x ∈ range (2 * e_N k), ↑(M x)) + 1152921504606846976
  rw [sum_add_distrib, sum_comm] at atoms
  --> atoms : … + (∑ y ∈ range k, ∑ x ∈ range m, (↑(F (x * 16 + y)) - ↑(G (x * 16 + y) / 2)) + ∑ x ∈ range m, terms k (fun k => G (x * 16 + k)) (∑ d, ↑(X (x * 7 + ↑d)) / 2147483648 * y ↑d)) ≤ 2 ^ 48 * rEnd q x
  rw [poly_add, shift] at cheb
  --> cheb : (poly k (sg C) fun x => ch (y ↑x)) = 32768 * ((poly k (sg M) fun x1 x2 => y ↑x1 ^ x2) + (↑z - 2 ^ 60))
  have div := poly_div (n := k) (m := unit) C (Nat.succ_pos _) fun d _ => abs_ch (H.abs d)
  --> div : ((poly k (sg fun x => C x / unit) fun d x => ch (y ↑d) x) - ↑(e_N k)) * ↑unit ≤ poly k (sg C) fun d x => ch (y ↑d) x
  have tape := tape_le (J := a + J) (Z := Z) (A := At) (T := T) (C := (C · / unit)) (k := At 15 * 512) hk.2.le H.abs hR rfl rfl rfl rfl
    (eight _ _ (by simpa only [zeros, TAt, late_zero, Nat.sub_ne_zero_iff_lt, Nat.lt_one_iff, sum_eq_zero_iff, mem_range, zero_ne_one.ite_eq_left_iff, Nat.sub_zero (T _), List.range, List.range.loop, List.Forall] using clean)) hK fun d => rule d d.2
  --> tape : ↑(T (At 14 * 512 + index (fun t => e_size (Z t)) 14 (a + J) 7)) ≤ (poly k (sg fun x => C x / unit) fun x => ch (y ↑x)) + ↑((2147483648 + e_error k R fun x => C x / unit) + 7 * ((∏ d ∈ range 6, e_norm (R (d + 1))) / 1073741824 + 1))
  have val (a b N : ℕ) (h : 0 < (a - b) / 32768 - N) : ((a - b) / 32768 - N + N) * 32768 + b ≤ a := by clear * - h; omega
  simp only [row, sum_eq_zero_iff, mem_range, ite_eq_left_iff, ← or_iff_not_imp_left] at low
  have l1 := pair (hJ 1 (by decide)) (hJ 2 (by decide))
  --> l1 : J 2 * c 1 + J 1 < c 2 * c 1 ∧ (J 2 * c 1 + J 1) / c 1 = J 2 ∧ (J 2 * c 1 + J 1) % c 1 = J 1
  have l0 := pair (hJ 0 (by decide)) l1.1
  --> l0 : (J 2 * c 1 + J 1) * c 0 + J 0 < c 2 * c 1 * c 0 ∧ ((J 2 * c 1 + J 1) * c 0 + J 0) / c 0 = J 2 * c 1 + J 1 ∧ ((J 2 * c 1 + J 1) * c 0 + J 0) % c 0 = J 0
  have l5 := pair (hJ 5 (by decide)) (hJ 6 (by decide))
  --> l5 : J 6 * c 5 + J 5 < c 6 * c 5 ∧ (J 6 * c 5 + J 5) / c 5 = J 6 ∧ (J 6 * c 5 + J 5) % c 5 = J 5
  have l4 := pair (hJ 4 (by decide)) l5.1
  --> l4 : (J 6 * c 5 + J 5) * c 4 + J 4 < c 6 * c 5 * c 4 ∧ ((J 6 * c 5 + J 5) * c 4 + J 4) / c 4 = J 6 * c 5 + J 5 ∧ ((J 6 * c 5 + J 5) * c 4 + J 4) % c 4 = J 4
  have l3 := pair (hJ 3 (by decide)) l4.1
  --> l3 : ((J 6 * c 5 + J 5) * c 4 + J 4) * c 3 + J 3 < c 6 * c 5 * c 4 * c 3 ∧ (((J 6 * c 5 + J 5) * c 4 + J 4) * c 3 + J 3) / c 3 = (J 6 * c 5 + J 5) * c 4 + J 4 ∧ (((J 6 * c 5 + J 5) * c 4 + J 4) * c 3 + J 3) % c 3 = J 3
  replace low := low _ l3.1 _ l0.1
  simp only [c0, c1, c3, c4, c5, l0.2, l1.2, l3.2, l4.2, l5.2] at low
  --> low : least ≤ e_value (cell ((a0 + J 0) * s0 + ((a1 + J 1) * s1 + ((a2 + J 2) * s2 + ((a3 + J 3) * s3 + ((a4 + J 4) * s4 + ((a5 + J 5) * s5 + ((a6 + J 6) * s6 + 0)))))))) unit err (e_N k) ∨ away (a0 + J 0) (a1 + J 1) (a2 + J 2) (a3 + J 3) (a4 + J 4) (a5 + J 5) (a6 + J 6) = 0
  refine .mono (n := e_value (cell (index (fun t => e_size (Z t)) 14 (a + J) 7)) unit err (e_N k)) ?_ (low.resolve_right P)
  --> ⊢ Under (e_value (cell (index (fun t => e_size (Z t)) 14 (a + J) 7)) unit err (e_N k)) (rEnd q x)
  intro p
  --> p : 0 < e_value (cell (index (fun t => e_size (Z t)) 14 (a + J) 7)) unit err (e_N k)
  --> ⊢ ↑(e_value (cell (index (fun t => e_size (Z t)) 14 (a + J) 7)) unit err (e_N k)) / 2 ^ 38 - 1 / 128 ≤ rEnd q x
  replace p : (e_value _ _ err _ + _) * _ + (_ + err) * _ ≤ _ := val _ _ _ p
  --> p : (… + e_N k) * 32768 + (2147483648 + err) * unit ≤ 70368744177664 + cell (index (fun t => e_size (Z t)) 14 (a + J) 7) * unit
  have E : err = cut + e_N k + 7 * ((∏ d ∈ range 6, e_norm (R (d + 1))) / 1073741824 + 1) := rfl
  clear_value err
  generalize _ / 1073741824 = w at E tape
  --> w : ℕ;  E : err = cut + e_N k + 7 * (w + 1);  tape : … ≤ … + ↑(… + 7 * (w + 1))
  rify at p E
  --> p : (↑(e_value … unit err (e_N k)) + ↑(e_N k)) * 32768 + (2147483648 + ↑err) * ↑unit ≤ 70368744177664 + ↑(cell …) * ↑unit
  --> E : ↑err = ↑cut + ↑(e_N k) + 7 * (↑w + 1)
  rw [E] at p
  --> p : … + (2147483648 + (↑cut + ↑(e_N k) + 7 * (↑w + 1))) * ↑unit ≤ …
  push_cast at tape
  --> tape : … ≤ … + (2147483648 + ↑(e_error k R fun x => C x / unit) + 7 * (↑w + 1))
  change (cell _ : ℝ) ≤ _ + (_ + (cut : ℝ) + _) at tape
  --> tape : ↑(cell (index (fun t => e_size (Z t)) 14 (a + J) 7)) ≤ … + (2147483648 + ↑cut + 7 * (↑w + 1))
  linarith only [p, mul_le_mul_of_nonneg_right tape unit.cast_nonneg, div, cheb, atoms, moments, g]

end
end SG.Bound
end

section -- Kern.Defs
/-! What the kernels' inputs and outputs mean (helper2). -/

namespace SG.Kern
open Finset
set_option maxHeartbeats 100000
set_option autoImplicit false
noncomputable section

/-- Fixed point with `s` fractional bits. -/
def num (s k : ℕ) : ℝ := k / 2 ^ s - 3 / 2

/-- The same for the entries of a state. -/
def ent (s k : ℕ) : ℝ := k / 2 ^ s - 128

def bil (n : ℕ) (A : ℕ → ℕ → ℝ) (x y : ℕ → ℝ) : ℝ := ∑ i ∈ range n, ∑ j ∈ range n, x i * A i j * y j

/-- `h = A x`, up to the symmetric part of `A`. -/
def Ball (n : ℕ) (μ : ℝ) (A : ℕ → ℕ → ℝ) (x h : ℕ → ℝ) : Prop :=
  ∀ y, 2 * μ * (bil n A y x - ∑ i ∈ range n, y i * h i) ≤ bil n A y y + bil n A x x

/-- A state with `n` variables: `S i j` is the matrix, and `S n 0` is `μ`. -/
def Holds (s n : ℕ) (S : ℕ → ℕ → ℕ) (x h : ℕ → ℝ) : Prop :=
  0 < S n 0 → Ball n (S n 0 / 2 ^ s) (fun i j => ent s (S i j)) x h

/-- `2 a (x - C) b ≤ a W a + b W b`, where `L` has `C` above the diagonal, and `W` on and below it. -/
def Near (s : ℕ) (L : ℕ → ℕ → ℕ) (x : ℕ → ℕ → ℝ) : Prop := ∀ a b : ℕ → ℝ,
  2 * ∑ j ∈ range 4, ∑ i ∈ range j, (x i j - num s (L i j)) * (a i * b j - a j * b i) ≤
    ∑ i ∈ range 4, ∑ j ∈ range 4, num s (L (max i j) (min i j)) * (a i * a j + b i * b j)

theorem Near.box {s i j : ℕ} {L : ℕ → ℕ → ℕ} {x : ℕ → ℕ → ℝ} (h : Near s L x) (hi : i < j) (hj : j < 4) :
    |x i j - num s (L i j)| ≤ (num s (L i i) + num s (L j j)) / 2 := by
  have k (t : ℝ) := h (fun k => if k = i then 1 else 0) fun k => if k = j then t else 0
  --> k : ∀ (t : ℝ), 2 * ∑ j_1 ∈ range 4, ∑ i_1 ∈ range j_1, (x i_1 j_1 - num s (L i_1 j_1)) * (((if i_1 = i then 1 else 0) * if j_1 = j then t else 0) - (if j_1 = i then 1 else 0) * if i_1 = j then t else 0) ≤ ∑ i_1 ∈ range 4, ∑ j_1 ∈ range 4, num s (L (max i_1 j_1) (min i_1 j_1)) * (((if i_1 = i then 1 else 0) * if j_1 = i then 1 else 0) + (if i_1 = j then t else 0) * if j_1 = j then t else 0)
  have p := k 1
  --> p : 2 * ∑ j_1 ∈ range 4, ∑ i_1 ∈ range j_1, (x i_1 j_1 - num s (L i_1 j_1)) * (((if i_1 = i then 1 else 0) * if j_1 = j then 1 else 0) - (if j_1 = i then 1 else 0) * if i_1 = j then 1 else 0) ≤ ∑ i_1 ∈ range 4, ∑ j_1 ∈ range 4, num s (L (max i_1 j_1) (min i_1 j_1)) * (((if i_1 = i then 1 else 0) * if j_1 = i then 1 else 0) + (if i_1 = j then 1 else 0) * if j_1 = j then 1 else 0)
  have q := k (-1)
  --> q : 2 * ∑ j_1 ∈ range 4, ∑ i_1 ∈ range j_1, (x i_1 j_1 - num s (L i_1 j_1)) * (((if i_1 = i then 1 else 0) * if j_1 = j then -1 else 0) - (if j_1 = i then 1 else 0) * if i_1 = j then -1 else 0) ≤ ∑ i_1 ∈ range 4, ∑ j_1 ∈ range 4, num s (L (max i_1 j_1) (min i_1 j_1)) * (((if i_1 = i then 1 else 0) * if j_1 = i then 1 else 0) + (if i_1 = j then -1 else 0) * if j_1 = j then -1 else 0)
  simp only [mul_sub, mul_add, sum_sub_distrib, sum_add_distrib] at p q
  simp [hi, hj, hi.trans hj] at p q
  --> p : 2 * (x i j - num s (L i j)) ≤ num s (L i i) + num s (L j j) + 2 * ∑ x_1 ∈ range 4, if j < x_1 then if x_1 = i then x j x_1 - num s (L j x_1) else 0 else 0
  --> q : 2 * (num s (L i j) - x i j) ≤ num s (L i i) + num s (L j j) + 2 * ∑ x_1 ∈ range 4, if j < x_1 then -if x_1 = i then x j x_1 - num s (L j x_1) else 0 else 0
  rw [sum_eq_zero (by grind)] at p q
  --> p : 2 * (x i j - num s (L i j)) ≤ num s (L i i) + num s (L j j) + 2 * 0
  --> q : 2 * (num s (L i j) - x i j) ≤ num s (L i i) + num s (L j j) + 2 * 0
  exact abs_le.2 ⟨by linarith, by linarith⟩

end
end SG.Kern
end

section -- Bound.Main
/-! Lower bounds of `rEnd`: `top_le`, `rlo_le` and `hull_le`. -/

namespace SG.Bound
open Numerics Finset
set_option maxHeartbeats 200000
set_option maxRecDepth 10000
set_option autoImplicit false
noncomputable section

def Quadric (p : ℕ → ℝ) : Prop := (∀ s < 8, 0 < p s) ∧ p 0 * p 7 + p 2 * p 5 = p 1 * p 6 + p 3 * p 4

def At (q n : ℕ) (x : ℕ → ℝ) : Prop := n < e_nN ∧ e_pair n = q ∧ Inside n x ∧ Quadric x

/-- As `Under`, but 0 is a bound too. -/
abbrev Floor (n : ℕ) (r : ℝ) : Prop := n / 2 ^ 38 - 1 / 128 ≤ r

theorem Floor.mono {m n : ℕ} {r : ℝ} (h : Floor n r) (l : m ≤ n) : Floor m r := .trans (by gcongr) h

variable [AtlasFacts] {q n g : ℕ} {x p : ℕ → ℝ}

theorem Quadric.law {x : Mat} (h : Phys x) : Quadric (lawOf x) := ⟨h.pos, by simp [lawOf, pfaff, m_sign]; ring⟩

theorem Quadric.xor (h : Quadric p) (hg : g < 8) : Quadric fun s => p (s ^^^ g) :=
  ⟨fun s hs => h.1 _ (xor_eq s hs g hg).2, by
    --> ⊢ (fun s => p (s ^^^ g)) 0 * (fun s => p (s ^^^ g)) 7 + (fun s => p (s ^^^ g)) 2 * (fun s => p (s ^^^ g)) 5 = (fun s => p (s ^^^ g)) 1 * (fun s => p (s ^^^ g)) 6 + (fun s => p (s ^^^ g)) 3 * (fun s => p (s ^^^ g)) 4
    interval_cases g <;> simp only [Nat.reduceXor] <;> first | linear_combination h.2 | linear_combination -h.2⟩

theorem Quadric.smul (h : Quadric p) {Z : ℝ} (hZ : 0 < Z) (e : ∀ s < 8, x s = Z * p s) : Quadric x :=
  ⟨fun s hs => e s hs ▸ mul_pos hZ (h.1 s hs), by simp +decide only [e]; /-> ⊢ Z * p 0 * (Z * p 7) + Z * p 2 * (Z * p 5) = Z * p 1 * (Z * p 6) + Z * p 3 * (Z * p 4) -/ linear_combination Z ^ 2 * h.2⟩

theorem At.split (h : At q n x) (i : e_node n % 8 ≠ 0) : (32768 * x (e_node n % 8) ≤ e_cut (e_node n) → At q (n + 1) x) ∧
    (e_cut (e_node n) ≤ 32768 * x (e_node n % 8) → At q (e_right (e_node n)) x) := by
  obtain ⟨a, b, c, d, e⟩ := (if_neg i).mp (AtlasFacts.node n h.1).2.2
  --> a : n < e_right (e_node n);  b : e_right (e_node n) < e_nN
  --> c : e_pair (n + 1) = e_pair n ∧ e_least (e_node n) ≤ e_least (e_node (n + 1))
  --> d : e_pair (e_right (e_node n)) = e_pair n ∧ e_least (e_node n) ≤ e_least (e_node (e_right (e_node n)))
  --> e : ∀ s < 8, e_lo (n + 1) s = e_lo n s ∧ e_hi (e_right (e_node n)) s = e_hi n s ∧ (e_hi (n + 1) s = if s = e_node n % 8 then e_cut (e_node n) else e_hi n s) ∧ e_lo (e_right (e_node n)) s = if s = e_node n % 8 then e_cut (e_node n) else e_lo n s
  refine ⟨fun l => ⟨lt_of_le_of_lt a b, c.1.trans h.2.1, ?_, h.2.2.2⟩, fun l => ⟨b, d.1.trans h.2.1, ?_, h.2.2.2⟩⟩ <;>
    intro s hs <;> simp only [e s hs] <;> split_ifs with k <;> simp only [h.2.2.1 s hs, true_and, and_true] <;> rwa [k]

theorem At.floor (h : At q n x) : Floor (e_least (e_node n)) (rEnd q x) := by
  induction k : e_nN - n using Nat.strong_induction_on generalizing n with | _ _ ih
  --> ih : ∀ m < n✝, ∀ {n : ℕ}, At q n x → e_nN - n = m → Floor (e_least (e_node n)) (rEnd q x)
  --> k : e_nN - n = n✝
  obtain ⟨hq, p, f⟩ := AtlasFacts.node n h.1
  --> hq : e_pair n < m_K * m_K;  p : 0 < e_least (e_node n)
  by_cases i : e_node n % 8 = 0
  --> i : e_node n % 8 = 0
  · obtain ⟨b, l, u, e⟩ := (if_pos i).mp f
    --> b : e_count n % 4294967296 < e_nB;  l : e_first (e_count n % 4294967296) ≤ n
    --> u : n < e_first (e_count n % 4294967296 + 1)
    --> e : e_pair (e_first (e_count n % 4294967296)) = e_pair n
    obtain ⟨a, b, c⟩ := AtlasFacts.boxes _ b
    --> a : e_boxes (e_count n % 4294967296) 0 = 4096;  b : e_boxes (e_count n % 4294967296) 8 = 0
    --> c : e_cells (e_pair (e_first (e_count n % 4294967296))) (e_boxes (e_count n % 4294967296) 16) (e_boxes (e_count n % 4294967296) 17) (e_count n % 4294967296) ≠ 0
    rw [e] at c
    --> c : e_cells (e_pair n) … … (e_count n % 4294967296) ≠ 0
    exact h.2.1 ▸ cells_leaf hq c a b h.2.2.1 h.2.2.2.2 l u i p
  --> i : ¬e_node n % 8 = 0
  obtain ⟨a, -, c, d, -⟩ := (if_neg i).mp f
  --> a : n < e_right (e_node n)
  --> c : e_pair (n + 1) = e_pair n ∧ e_least (e_node n) ≤ e_least (e_node (n + 1))
  --> d : e_pair (e_right (e_node n)) = e_pair n ∧ e_least (e_node n) ≤ e_least (e_node (e_right (e_node n)))
  rcases le_total (32768 * x (e_node n % 8)) (e_cut (e_node n)) with l | l
  --> l : 32768 * x (e_node n % 8) ≤ ↑(e_cut (e_node n))
  exacts [(ih _ (k ▸ Nat.sub_lt_sub_left h.1 n.lt_succ_self) ((h.split i).1 l) rfl).mono c.2, (ih _ (k ▸ Nat.sub_lt_sub_left h.1 a) ((h.split i).2 l) rfl).mono d.2]

theorem at_root (hq : q < m_K * m_K) (hp : Quadric p) (hg : g < 8) (h : ∀ s < 8, p s ≤ p g) :
    At q (e_root q) (fun s => p (s ^^^ g) / p g) ∧ rEnd q (fun s => p (s ^^^ g) / p g) = rEnd q p := by
  obtain ⟨a, b, -, c⟩ := AtlasFacts.root q hq
  --> a : e_root q < e_nN;  b : e_pair (e_root q) = q
  replace c : ∀ s < 7, e_lo (e_root q) (s + 1) = 0 ∧ e_hi (e_root q) (s + 1) = 32768 := every 7 c
  have k := hp.1 g hg
  --> k : 0 < p g
  refine ⟨⟨a, b, fun s hs => ?_, (hp.xor hg).smul (inv_pos.2 k) fun _ _ => div_eq_inv_mul ..⟩, (rEnd_xor hg (p · / p g)).trans ?_⟩
  --> s : ℕ;  hs : s < 8
  --> ⊢ ↑(e_lo (e_root q) s) ≤ 32768 * (fun s => p (s ^^^ g) / p g) s ∧ 32768 * (fun s => p (s ^^^ g) / p g) s ≤ ↑(e_hi (e_root q) s)
  · have l := (xor_eq s hs g hg).2
    --> l : s ^^^ g < 8
    rcases s with - | s
    --> hs : 0 < 8;  l : 0 ^^^ g < 8
    --> ⊢ ↑(e_lo (e_root q) 0) ≤ 32768 * (fun s => p (s ^^^ g) / p g) 0 ∧ 32768 * (fun s => p (s ^^^ g) / p g) 0 ≤ ↑(e_hi (e_root q) 0)
    · simp [e_lo, e_hi, k.ne']
    --> hs : s + 1 < 8;  l : s + 1 ^^^ g < 8
    --> ⊢ ↑(e_lo (e_root q) (s + 1)) ≤ 32768 * (fun s => p (s ^^^ g) / p g) (s + 1) ∧ 32768 * (fun s => p (s ^^^ g) / p g) (s + 1) ≤ ↑(e_hi (e_root q) (s + 1))
    simp [c s (by omega), div_le_one k, h _ l, (div_pos (hp.1 _ l) k).le]
  --> ⊢ (rEnd q fun x => p x / p g) = rEnd q p
  simp only [div_eq_inv_mul]
  --> ⊢ (rEnd q fun x => (p g)⁻¹ * p x) = rEnd q p
  exact rEnd_smul hq (fun s l => (hp.1 s l).le) (sum_pos (by simpa using hp.1) (by simp)) (inv_pos.2 k)

theorem top_pos (hq : q < m_K * m_K) : 0 < e_top q := (AtlasFacts.root q hq).2.2.1

theorem top_le (hq : q < m_K * m_K) (hp : Quadric p) : e_top q / 2 ^ 38 - 1 / 128 ≤ rEnd q p := by
  obtain ⟨g, hg, h⟩ := exists_max_image (range 8) p (by simp)
  --> g : ℕ;  hg : g ∈ range 8;  h : ∀ x' ∈ range 8, p x' ≤ p g
  obtain ⟨a, e⟩ := at_root hq hp (mem_range.1 hg) (by simpa using h)
  --> a : At q (e_root q) fun s => p (s ^^^ g) / p g;  e : (rEnd q fun s => p (s ^^^ g) / p g) = rEnd q p
  exact e ▸ a.floor

abbrev caps {α : Type} (f : ℕ → ℕ → ℕ → ℕ → ℕ → ℕ → ℕ → ℕ → ℕ → ℕ → ℕ → ℕ → ℕ → ℕ → ℕ → ℕ → ℕ → ℕ → ℕ → ℕ → ℕ → ℕ → ℕ → ℕ → ℕ → ℕ → ℕ → ℕ → ℕ → ℕ → ℕ → ℕ → ℕ → ℕ → ℕ → ℕ → ℕ → ℕ → ℕ → ℕ → ℕ → ℕ → ℕ → ℕ → ℕ → ℕ → ℕ → ℕ → ℕ → ℕ → ℕ → ℕ → ℕ → ℕ → ℕ → ℕ → α) (c : ℕ → ℕ → ℕ) : α := f (c 0 1) (c 0 2) (c 0 3) (c 0 4) (c 0 5) (c 0 6) (c 0 7) (c 1 0) (c 1 2) (c 1 3) (c 1 4) (c 1 5) (c 1 6) (c 1 7) (c 2 0) (c 2 1) (c 2 3) (c 2 4) (c 2 5) (c 2 6) (c 2 7) (c 3 0) (c 3 1) (c 3 2) (c 3 4) (c 3 5) (c 3 6) (c 3 7) (c 4 0) (c 4 1) (c 4 2) (c 4 3) (c 4 5) (c 4 6) (c 4 7) (c 5 0) (c 5 1) (c 5 2) (c 5 3) (c 5 4) (c 5 6) (c 5 7) (c 6 0) (c 6 1) (c 6 2) (c 6 3) (c 6 4) (c 6 5) (c 6 7) (c 7 0) (c 7 1) (c 7 2) (c 7 3) (c 7 4) (c 7 5) (c 7 6)

def Fits (c : ℕ → ℕ → ℕ) (x : ℕ → ℝ) : Prop := Quadric x ∧ ∀ s < 8, ∀ t < 8, ∃ k, c s t = e_pack k ∧ 65536 * x s ≤ k * x t

theorem meets (c : ℕ → ℕ → ℕ) (h : Fits c x) (i : Inside n x) : caps e_meets c n = 1 := by
  let U (s u : ℕ) := 2 ^ 31 * x s ≤ u
  let V (s v : ℕ) := v ≤ 2 ^ 27 * x s
  have A (s t : ℕ) (l : s < 8 ∧ t < 8) : U s (c s t / 16777216 * e_hi n t) ∧ V t (c s t % 16777216 * e_lo n s) := by
    obtain ⟨k, e, r⟩ := h.2 s l.1 t l.2
    --> k : ℕ;  e : c s t = e_pack k;  r : 65536 * x s ≤ ↑k * x t
    have p := h.1.1 s l.1
    --> p : 0 < x s
    simp only [U, V, e, e_pack, divMod k (min_lt_of_right_lt (show 16777215 < 16777216 by decide)), Nat.cast_mul]
    --> ⊢ 2 ^ 31 * x s ≤ ↑k * ↑(e_hi n t) ∧ ↑(min (268435456 / (k + 1)) 16777215) * ↑(e_lo n s) ≤ 2 ^ 27 * x t
    grw [← (i t l.2).2, (i s l.1).1, min_le_left, Nat.cast_div_le, div_mul_eq_mul_div, div_le_iff₀ (Nat.cast_pos.2 k.succ_pos)]
    --> ⊢ 2 ^ 31 * x s ≤ ↑k * (32768 * x t) ∧ ↑268435456 * (32768 * x s) ≤ 2 ^ 27 * x t * ↑(k + 1)
    push_cast; /-> ⊢ 2 ^ 31 * x s ≤ ↑k * (32768 * x t) ∧ 268435456 * (32768 * x s) ≤ 2 ^ 27 * x t * (↑k + 1) -/ constructor <;> linarith only [r, h.1.1 t l.2]
  have B (s) (l : s < 8) : U s (e_hi n s * 65536) ∧ V s (e_lo n s * 4096) ∧ ∀ u, U s u → e_lo n s * 65536 ≤ u := by
    refine ⟨?_, ?_, fun u (k : _ ≤ _) => by rify; linarith only [(i s l).1, k]⟩ <;> simp only [U, V] <;> push_cast <;> linarith only [i s l]
  have C {s t a b : ℕ} (l : s < 8 ∧ t < 8) : (U s a → U t b → 2 ^ 62 * (x s * x t) ≤ a * b) ∧ (V s a → V t b → a * b * 256 ≤ 2 ^ 62 * (x s * x t)) := by
    have := h.1.1 s l.1; have := h.1.1 t l.2
    --> this✝ : 0 < x s;  this : 0 < x t
    constructor <;> intro (u : _ ≤ _) (v : _ ≤ _) <;> linarith only [mul_le_mul u v (by positivity) (by positivity)]
  have D {a b c d e f g k : ℕ} {X Y Z W : ℝ} (h : X + Y = Z + W) (p : a * b * 256 ≤ 2 ^ 62 * X ∧ c * d * 256 ≤ 2 ^ 62 * Y ∧ 2 ^ 62 * Z ≤ e * f ∧ 2 ^ 62 * W ≤ g * k) :
      (a * b + c * d) * 256 ≤ e * f + g * k := by rify; /-> ⊢ (↑a * ↑b + ↑c * ↑d) * 256 ≤ ↑e * ↑f + ↑g * ↑k -/ linarith only [h, p]
  have E (s) : e_side (n * 8 + s) % 65536 = e_lo n (s + 1) ∧ e_side (n * 8 + s) / 4294967296 % 65536 = e_hi n (s + 1) := ⟨rfl, rfl⟩
  clear_value U V
  simp only [caps, e_meets, e_sideAt, late_zero, Nat.sub_zero, E, Nat.reduceAdd]
  refine if_pos ⟨?_, ?_, ?_, ?_, ?_, ?_, ?_, ?_, D h.1.2 ?_, D h.1.2.symm ?_⟩
  --> ⊢ e_lo n 0 * 65536 ≤ min (c 0 1 / 16777216 * e_hi n 1) (min (c 0 2 / 16777216 * e_hi n 2) (min (c 0 3 / 16777216 * e_hi n 3) (min (c 0 4 / 16777216 * e_hi n 4) (min (c 0 5 / 16777216 * e_hi n 5) (min (c 0 6 / 16777216 * e_hi n 6) (min (c 0 7 / 16777216 * e_hi n 7) (e_hi n 0 * 65536)))))))
  iterate 8 apply (B _ (by decide)).2.2; rotate_left
  iterate 2 refine ⟨(C (by decide)).2 ?_ ?_, (C (by decide)).2 ?_ ?_, (C (by decide)).1 ?_ ?_, (C (by decide)).1 ?_ ?_⟩; rotate_left 8
  --> ⊢ U 0 (min (c 0 1 / 16777216 * e_hi n 1) …)
  all_goals first
    | (iterate 7 refine min_rec' (U _) (A _ _ (by decide)).1 ?_); exact (B _ (by decide)).1
    | (iterate 7 refine max_rec' (V _) (A _ _ (by decide)).2 ?_); exact (B _ (by decide)).2.1

theorem search_le (c : ℕ → ℕ → ℕ) (k n b : ℕ) : caps e_search c k n b ≤ b ∧ (Fits c x → At q n x → Floor (caps e_search c k n b) (rEnd q x)) := by
  induction k using Nat.strong_induction_on generalizing n b with | _ k ih
  --> ih : ∀ m < k, ∀ (n b : ℕ), caps e_search c m n b ≤ b ∧ (Fits c x → At q n x → Floor (caps e_search c m n b) (rEnd q x))
  let w := e_node n
  let a := if w % 8 = 0 ∨ e_least (e_node (n + 1)) = e_least w then n + 1 else e_right w
  have ha : a = n + 1 ∨ a = e_right w := ite_eq_or_eq ..
  rw [show caps e_search c k n b = if b ≤ e_least w ∨ caps e_meets c n = 0 then b else if k = 0 then e_least w else if w % 8 = 0 then e_least w
    else caps e_search c (k - 1) (n + 1 + e_right w - a) (caps e_search c (k - 1) a b) from e_search.eq_def ..]
  clear_value a
  split_ifs with u v i
  --> u : b ≤ e_least w ∨ caps e_meets c n = 0  ⊢ b ≤ b ∧ (Fits c x → At q n x → Floor b (rEnd q x))
  · exact ⟨le_rfl, fun h i => i.floor.mono (u.resolve_right (by simp [meets c h i.2.2.1]))⟩
  --> u : ¬(b ≤ e_least w ∨ caps e_meets c n = 0);  v : k = 0
  --> ⊢ e_least w ≤ b ∧ (Fits c x → At q n x → Floor (e_least w) (rEnd q x))
  iterate 2 exact ⟨le_of_not_ge (u ∘ .inl), fun _ i => i.floor⟩
  --> u : ¬(b ≤ e_least w ∨ caps e_meets c n = 0);  v : ¬k = 0;  i : ¬w % 8 = 0
  --> ⊢ caps e_search c (k - 1) (n + 1 + e_right w - a) (caps e_search c (k - 1) a b) ≤ b ∧ (Fits c x → At q n x → Floor (caps e_search c (k - 1) (n + 1 + e_right w - a) (caps e_search c (k - 1) a b)) (rEnd q x))
  replace ih := ih (k - 1) (Nat.pred_lt v)
  --> ih : ∀ (n b : ℕ), caps e_search c (k - 1) n b ≤ b ∧ (Fits c x → At q n x → Floor (caps e_search c (k - 1) n b) (rEnd q x))
  refine ⟨(ih ..).1.trans (ih ..).1, fun h j => ?_⟩
  --> h : Fits c x;  j : At q n x
  --> ⊢ Floor (caps e_search c (k - 1) (n + 1 + e_right w - a) (caps e_search c (k - 1) a b)) (rEnd q x)
  obtain l | l : At q a x ∨ At q (n + 1 + e_right w - a) x := by
    have := (le_total ..).imp (j.split i).1 (j.split i).2
    --> this : At q (n + 1) x ∨ At q (e_right (e_node n)) x
    rcases ha with rfl | rfl <;> simpa [or_comm] using this
  exacts [((ih ..).2 h l).mono (ih ..).1, (ih ..).2 h l]

theorem nested {r : ℝ} (f : ℕ → ℕ → ℕ) (b : ℕ) (hg : g < 8) (l : ∀ u b, f u b ≤ b) (k : ∀ b, Floor (f g b) r) :
    f 0 (f 1 (f 2 (f 3 (f 4 (f 5 (f 6 (f 7 b))))))) / 2 ^ 38 - 1 / 128 ≤ r := by
  have (L : List ℕ) (h : g ∈ L) : Floor (L.foldr f b) r := by
    induction h; /-> ⊢ Floor (List.foldr f b (g :: as✝)) r -/ exacts [k _, Floor.mono ‹_› (l ..)]
  exact this [0, 1, 2, 3, 4, 5, 6, 7] (List.mem_range.2 hg)

theorem hull_le (hq : q < m_K * m_K) (hp : Quadric p) {cap : ℕ → ℕ → ℕ} (h : ∀ s < 8, ∀ t < 8, 65536 * p s ≤ cap s t * p t) :
    e_hull q cap / 2 ^ 38 - 1 / 128 ≤ rEnd q p := by
  obtain ⟨g, hg, m⟩ := exists_max_image (range 8) p (by simp)
  --> g : ℕ;  hg : g ∈ range 8;  m : ∀ x' ∈ range 8, p x' ≤ p g
  rw [mem_range] at hg
  --> hg : g < 8
  obtain ⟨a, e⟩ := at_root hq hp hg (by simpa using m)
  --> a : At q (e_root q) fun s => p (s ^^^ g) / p g;  e : (rEnd q fun s => p (s ^^^ g) / p g) = rEnd q p
  unfold e_hull
  extract_lets C go
  --> C : ℕ → ℕ;  go : ℕ → ℕ → ℕ
  --> ⊢ ↑(go 0 (go 1 (go 2 (go 3 (go 4 (go 5 (go 6 (go 7 4294967296)))))))) / 2 ^ 38 - 1 / 128 ≤ rEnd q p
  have k (u b : ℕ) := search_le (q := q) (x := fun s => p (s ^^^ g) / p g) (fun s t => C (e_xor s u * 8 + e_xor t u)) 99 (e_root q) b
  --> k : ∀ (u b : ℕ), caps e_search (fun s t => C (e_xor s u * 8 + e_xor t u)) 99 (e_root q) b ≤ b ∧ ((Fits (fun s t => C (e_xor s u * 8 + e_xor t u)) fun s => p (s ^^^ g) / p g) → (At q (e_root q) fun s => p (s ^^^ g) / p g) → Floor (caps e_search (fun s t => C (e_xor s u * 8 + e_xor t u)) 99 (e_root q) b) (rEnd q fun s => p (s ^^^ g) / p g))
  have l (u b : ℕ) : go u b ≤ b := (k u b).1
  replace k (b : ℕ) : Floor (go g b) (rEnd q p) := e ▸ (k g b).2 ⟨a.2.2.2, fun s hs t ht => by
    --> b s : ℕ;  hs : s < 8;  t : ℕ;  ht : t < 8
    --> ⊢ ∃ k, (fun s t => C (e_xor s g * 8 + e_xor t g)) s t = e_pack k ∧ 65536 * (fun s => p (s ^^^ g) / p g) s ≤ ↑k * (fun s => p (s ^^^ g) / p g) t
    simp only [C, e_tab, xor_eq s hs g hg, xor_eq t ht g hg, divMod, mul_div]
    --> ⊢ ∃ k, e_pack (cap (s ^^^ g) (t ^^^ g)) = e_pack k ∧ 65536 * p (s ^^^ g) / p g ≤ ↑k * p (t ^^^ g) / p g
    exact ⟨_, rfl, div_le_div_of_nonneg_right (h _ (xor_eq s hs g hg).2 _ (xor_eq t ht g hg).2) (hp.1 g hg).le⟩⟩ a
  exact nested go _ hg l k

theorem At.step {a b e : ℕ} (h : ∀ s < 8, e_lane s g a b ≤ 65536 * x s ∧ 65536 * x s ≤ e_lane s g a b + e) (i : At q n x) : At q (e_step g a b e n) x := by
  unfold e_step; simp only [e_nodeAt, late_zero, Nat.sub_zero]
  --> ⊢ At q (if e_node n % 8 = 0 ∨ (e_cut (e_node n) * 2 + 131071 - e_lane (e_node n % 8) g a b) % 131072 < e then n else max (n + 1) ((e_lane (e_node n % 8) g a b + 65536 - e_cut (e_node n) * 2) / 65536 * e_right (e_node n))) x
  split_ifs with u
  --> u : e_node n % 8 = 0 ∨ (e_cut (e_node n) * 2 + 131071 - e_lane (e_node n % 8) g a b) % 131072 < e
  --> ⊢ At q n x
  · exact i
  --> u : ¬(e_node n % 8 = 0 ∨ (e_cut (e_node n) * 2 + 131071 - e_lane (e_node n % 8) g a b) % 131072 < e)
  --> ⊢ At q (max (n + 1) …) x
  have j := u ∘ .inl
  --> j : e_node n % 8 = 0 → False
  obtain ⟨l, r⟩ := i.split j
  --> l : 32768 * x (e_node n % 8) ≤ ↑(e_cut (e_node n)) → At q (n + 1) x
  --> r : ↑(e_cut (e_node n)) ≤ 32768 * x (e_node n % 8) → At q (e_right (e_node n)) x
  specialize h _ (Nat.mod_lt (e_node n) (by decide))
  --> h : ↑(e_lane (e_node n % 8) g a b) ≤ 65536 * x (e_node n % 8) ∧ 65536 * x (e_node n % 8) ≤ ↑(e_lane (e_node n % 8) g a b) + ↑e
  have A : e_lane (e_node n % 8) g a b < 65536 := Nat.mod_lt _ (by decide)
  have B : e_cut (e_node n) < 32768 := Nat.mod_lt _ (by decide)
  have C := ((if_neg j).mp (AtlasFacts.node n i.1).2.2).1
  --> C : n < e_right (e_node n)
  generalize e_lane .. = X, e_cut _ = v at h A B u l r ⊢
  --> X v : ℕ;  h : ↑X ≤ 65536 * x (e_node n % 8) ∧ 65536 * x (e_node n % 8) ≤ ↑X + ↑e;  A : X < 65536
  --> B : v < 32768;  u : ¬(e_node n % 8 = 0 ∨ (v * 2 + 131071 - X) % 131072 < e)
  --> l : 32768 * x (e_node n % 8) ≤ ↑v → At q (n + 1) x
  --> r : ↑v ≤ 32768 * x (e_node n % 8) → At q (e_right (e_node n)) x
  --> ⊢ At q (max (n + 1) ((X + 65536 - v * 2) / 65536 * e_right (e_node n))) x
  obtain ⟨e, w⟩ | ⟨e, w⟩ : (X + 65536 - v * 2) / 65536 = 0 ∧ X + e ≤ v * 2 ∨ (X + 65536 - v * 2) / 65536 = 1 ∧ v * 2 ≤ X := by clear * - A B u; omega
  all_goals rw [e]; rify at w
  --> w : ↑X + ↑e✝ ≤ ↑v * 2  ⊢ At q (max (n + 1) (0 * e_right (e_node n))) x
  · simpa using l (by linarith only [h.2, w])
  --> e : (X + 65536 - v * 2) / 65536 = 1;  w : ↑v * 2 ≤ ↑X
  --> ⊢ At q (max (n + 1) (1 * e_right (e_node n))) x
  · simpa [C] using r (by linarith only [h.1, w])

theorem locate_le {a b e : ℕ} (h : ∀ {n}, At q n x → At q (e_step g a b e n) x) (k : ℕ) (i : At q n x) : Floor (e_locate g a b e k n) (rEnd q x) := by
  induction k using Nat.strong_induction_on generalizing n with | _ k ih
  --> ih : ∀ m < k, ∀ {n : ℕ}, At q n x → Floor (e_locate g a b e m n) (rEnd q x)
  replace i := h (h (h (h (h (h (h (h i)))))))
  --> i : At q (e_step g a b e (e_step g a b e (e_step g a b e (e_step g a b e (e_step g a b e (e_step g a b e (e_step g a b e (e_step g a b e n)))))))) x
  obtain ⟨j, hj, i⟩ := (exists_eq_left' (p := (At q · x))).2 i
  --> j : ℕ
  --> hj : e_step g a b e (e_step g a b e (e_step g a b e (e_step g a b e (e_step g a b e (e_step g a b e (e_step g a b e (e_step g a b e n))))))) = j
  --> i : At q j x
  rw [e_locate.eq_def]; simp only [hj]
  --> ⊢ Floor (if k = 0 then e_least (e_node j) else if e_node j % 8 = 0 then e_least (e_node j) else if e_step g a b e (e_step g a b e (e_step g a b e (e_step g a b e (e_step g a b e (e_step g a b e (e_step g a b e n)))))) < j then e_locate g a b e (k - 1) j else min (e_locate g a b e (k - 64) (j + 1)) (e_locate g a b e (k - 64) (e_right (e_node j)))) (rEnd q x)
  split_ifs with z u
  --> z : k = 0  ⊢ Floor (e_least (e_node j)) (rEnd q x)
  iterate 2 exact i.floor
  --> z : ¬k = 0;  u : ¬e_node j % 8 = 0
  --> h✝ : e_step g a b e (e_step g a b e (e_step g a b e (e_step g a b e (e_step g a b e (e_step g a b e (e_step g a b e n)))))) < j
  --> ⊢ Floor (e_locate g a b e (k - 1) j) (rEnd q x)
  · exact ih _ (Nat.sub_one_lt z) i
  --> z : ¬k = 0;  u : ¬e_node j % 8 = 0
  --> h✝ : ¬e_step g a b e (e_step g a b e (e_step g a b e (e_step g a b e (e_step g a b e (e_step g a b e (e_step g a b e n)))))) < j
  --> ⊢ Floor (min (e_locate g a b e (k - 64) (j + 1)) (e_locate g a b e (k - 64) (e_right (e_node j)))) (rEnd q x)
  replace ih := @ih (k - 64) (Nat.sub_lt (Nat.pos_of_ne_zero z) (by decide))
  --> ih : ∀ {n : ℕ}, At q n x → Floor (e_locate g a b e (k - 64) n) (rEnd q x)
  exact (le_total ..).elim (fun h => (ih ((i.split u).1 h)).mono (min_le_left ..)) fun h => (ih ((i.split u).2 h)).mono (min_le_right ..)

theorem lane_eq {X : ℕ → ℕ} (h : ∀ s < 8, X s < 65536) {s : ℕ} (hs : s < 8) (hg : g < 8) :
    e_lane s g (X 0 * 1 + (X 1 * 65536 + (X 2 * 4294967296 + (X 3 * 281474976710656 + 0)))) (X 4 * 1 + (X 5 * 65536 + (X 6 * 4294967296 + (X 7 * 281474976710656 + 0)))) = X (s ^^^ g) := by
  rw [← (xor_eq s hs g hg).1, e_xor, e_lane, show (s % 8 + g % 8) % 2 = (s + g) % 2 by omega]
  have (a b c d : ℕ) : a * 1 + (b * 65536 + (c * 4294967296 + (d * 281474976710656 + 0))) = ((d * 65536 + c) * 65536 + b) * 65536 + a := by ring
  rw [this, this, show 4294967296 = 65536 * 65536 from rfl]
  generalize 65536 = W at h ⊢
  --> W : ℕ;  h : ∀ s < 8, X s < W  ⊢ (long)
  cases (s + g).mod_two_eq_zero_or_one <;> cases (s / 2 + g / 2).mod_two_eq_zero_or_one <;> cases (s / 4 + g / 4).mod_two_eq_zero_or_one <;>
    simp +decide only [*, ↓reduceIte, Nat.sub_zero, Nat.sub_self, mul_zero, mul_one, add_zero, zero_add, ← Nat.div_div_eq_div_mul, divMod, fun s l => Nat.mod_eq_of_lt (h s l)]

theorem charts_le {a b e : ℕ} (hg : g < 8) (i : At q (e_root q) x) (h : ∀ s < 8, e_lane s g a b ≤ 65536 * x s ∧ 65536 * x s ≤ e_lane s g a b + e) :
    Floor (e_charts q a b e) (rEnd q x) := by
  unfold e_charts
  --> ⊢ Floor (have go := fun g best => if e_lane 0 g a b + e < 65536 then best else min best (e_locate g a b e 383 (e_root q)); go 0 (go 1 (go 2 (go 3 (go 4 (go 5 (go 6 (go 7 4294967296)))))))) (rEnd q x)
  extract_lets go
  --> go : ℕ → ℕ → ℕ  ⊢ Floor (go 0 (go 1 (go 2 (go 3 (go 4 (go 5 (go 6 (go 7 4294967296)))))))) (rEnd q x)
  refine nested go _ hg (fun _ _ => (ite_le_sup ..).trans (sup_le le_rfl (min_le_left ..))) fun _ => (locate_le (·.step h) 383 i).mono ((if_neg ?_).trans_le (min_le_right ..))
  --> ⊢ ¬e_lane 0 g a b + e < 65536
  have := (i.2.2.1 0 (by decide)).1
  --> this : ↑(e_lo (e_root q) 0) ≤ 32768 * x 0
  rw [e_lo, if_pos rfl, Nat.cast_ofNat] at this
  --> this : 32768 ≤ 32768 * x 0
  rify; /-> ⊢ ¬↑(e_lane 0 g a b) + ↑e < 65536 -/ linarith only [this, h 0 (by decide)]

theorem point8_le (hq : q < m_K * m_K) (hp : Quadric p) (h1 : ∑ s ∈ range 8, p s = 1) {e : ℕ} (he : 0 < e) (P : ℕ → ℕ)
    (h : ∀ s < 8, P s ≤ 2 ^ 31 * p s ∧ 2 ^ 31 * p s ≤ P s + e) : Floor (e_point8 q e (P 0) (P 1) (P 2) (P 3) (P 4) (P 5) (P 6) (P 7)) (rEnd q p) := by
  unfold e_point8
  obtain ⟨m, hm⟩ : ∃ m, max (P 0) (max (P 1) (max (P 2) (max (P 3) (max (P 4) (max (P 5) (max (P 6) (max (P 7) 0))))))) = m := ⟨_, rfl⟩
  obtain ⟨v, hv⟩ : ∃ v, 140737488355328 / (m + e) = v := ⟨_, rfl⟩
  obtain ⟨X, hX⟩ : ∃ X : ℕ → ℕ, ∀ a, a * v / 2147483648 = X a := ⟨_, fun _ => rfl⟩
  simp only [hm, hv, hX]
  --> ⊢ Floor (if e < 268435456 then e_charts q (X (P 0) * 1 + (X (P 1) * 65536 + (X (P 2) * 4294967296 + (X (P 3) * 281474976710656 + 0)))) (X (P 4) * 1 + (X (P 5) * 65536 + (X (P 6) * 4294967296 + (X (P 7) * 281474976710656 + 0)))) (X (2 * e) + 4) else e_top q) (rEnd q p)
  split_ifs with c
  swap; /-> c : ¬e < 268435456  ⊢ Floor (e_top q) (rEnd q p) -/ exact top_le hq hp
  --> c : e < 268435456  ⊢ Floor (e_charts q … … (X (2 * e) + 4)) (rEnd q p)
  change (range 8).sup P = m at hm
  obtain ⟨g, hg, top⟩ := exists_max_image (range 8) p (by simp)
  --> g : ℕ;  hg : g ∈ range 8;  top : ∀ x' ∈ range 8, p x' ≤ p g
  obtain ⟨u, hu, e⟩ := exists_mem_eq_sup (range 8) (by simp) P
  --> he : 0 < e✝;  h : ∀ s < 8, ↑(P s) ≤ 2 ^ 31 * p s ∧ 2 ^ 31 * p s ≤ ↑(P s) + ↑e✝
  --> hv : 140737488355328 / (m + e✝) = v;  c : e✝ < 268435456;  u : ℕ;  hu : u ∈ range 8
  --> e : (range 8).sup P = P u  ⊢ Floor (e_charts q … … (X (2 * e✝) + 4)) (rEnd q p)
  simp only [mem_range] at hg top hu
  --> hg : g < 8;  top : ∀ x' < 8, p x' ≤ p g;  hu : u < 8
  have le (s) (hs : s < 8) : P s ≤ m := hm ▸ le_sup (mem_range.2 hs)
  have G : m ≤ 2 ^ 31 * p g := by grw [← hm, e, (h u hu).1, top u hu]
  clear e
  --> e : ℕ;  he : 0 < e;  h : ∀ s < 8, ↑(P s) ≤ 2 ^ 31 * p s ∧ 2 ^ 31 * p s ≤ ↑(P s) + ↑e
  --> hv : 140737488355328 / (m + e) = v;  c : e < 268435456
  --> ⊢ Floor (e_charts q … … (X (2 * e) + 4)) (rEnd q p)
  rename_i e
  obtain ⟨a, r⟩ := at_root hq hp hg top
  --> a : At q (e_root q) fun s => p (s ^^^ g) / p g;  r : (rEnd q fun s => p (s ^^^ g) / p g) = rEnd q p
  have M : (0 : ℝ) < m + e := by positivity
  have V := hv ▸ div_near _ (Nat.add_pos_right m he)
  --> V : ↑v * ↑(m + e) ≤ ↑140737488355328 ∧ ↑140737488355328 ≤ ↑v * ↑(m + e) + ↑(m + e)
  replace hX (a : ℕ) := hX a ▸ div_near _ (by decide)
  --> hX : ∀ (a : ℕ), ↑(X a) * ↑2147483648 ≤ ↑(a * v) ∧ ↑(a * v) ≤ ↑(X a) * ↑2147483648 + ↑2147483648
  push_cast at V hX
  --> V : ↑v * (↑m + ↑e) ≤ 140737488355328 ∧ 140737488355328 ≤ ↑v * (↑m + ↑e) + (↑m + ↑e)
  --> hX : ∀ (a : ℕ), ↑(X a) * 2147483648 ≤ ↑a * ↑v ∧ ↑a * ↑v ≤ ↑(X a) * 2147483648 + 2147483648
  have lo (a : ℕ) : X a * (m + e : ℝ) ≤ 65536 * a := by
    linarith only [mul_le_mul_of_nonneg_right (hX a).1 M.le, mul_le_mul_of_nonneg_left V.1 a.cast_nonneg]
  refine r ▸ charts_le hg a fun s hs => ?_
  --> s : ℕ;  hs : s < 8
  --> ⊢ ↑(e_lane s g … …) ≤ 65536 * (p (s ^^^ g) / p g) ∧ 65536 * (p (s ^^^ g) / p g) ≤ ↑(e_lane s g (X (P 0) * 1 + (X (P 1) * 65536 + (X (P 2) * 4294967296 + (X (P 3) * 281474976710656 + 0)))) (X (P 4) * 1 + (X (P 5) * 65536 + (X (P 6) * 4294967296 + (X (P 7) * 281474976710656 + 0))))) + ↑(X (2 * e) + 4)
  rw [lane_eq (X := fun s => X (P s)) (fun s hs => Nat.lt_of_mul_lt_mul_right
    (lt_of_le_of_lt (a := _ * (m + e)) (b := 65536 * P s) (mod_cast lo _) (Nat.mul_lt_mul_of_pos_left (lt_add_of_le_of_pos (le s hs) he) (by decide)))) hs hg]
  --> ⊢ ↑(X (P (s ^^^ g))) ≤ 65536 * (p (s ^^^ g) / p g) ∧ 65536 * (p (s ^^^ g) / p g) ≤ ↑(X (P (s ^^^ g))) + ↑(X (2 * e) + 4)
  replace hs := (xor_eq s hs g hg).2
  --> hs : s ^^^ g < 8
  generalize s ^^^ g = s at hs
  --> hs : s < 8  ⊢ ↑(X (P s)) ≤ 65536 * (p s / p g) ∧ 65536 * (p s / p g) ≤ ↑(X (P s)) + ↑(X (2 * e) + 4)
  have x0 := (div_pos (hp.1 s hs) (hp.1 g hg)).le
  --> x0 : 0 ≤ p s / p g
  have x1 := div_le_one_of_le₀ (top s hs) (hp.1 g hg).le
  --> x1 : p s / p g ≤ 1
  have T : 2 ^ 31 * p g ≤ m + e := by grw [(h g hg).2, le g hg]
  specialize h s hs
  --> h : ↑(P s) ≤ 2 ^ 31 * p s ∧ 2 ^ 31 * p s ≤ ↑(P s) + ↑e
  rw [← div_mul_cancel₀ (p s) (hp.1 g hg).ne'] at h
  --> h : ↑(P s) ≤ 2 ^ 31 * (p s / p g * p g) ∧ 2 ^ 31 * (p s / p g * p g) ≤ ↑(P s) + ↑e
  have E := (hX (2 * e)).2
  --> E : ↑(2 * e) * ↑v ≤ ↑(X (2 * e)) * 2147483648 + 2147483648
  have U : p g ≤ 1 := h1 ▸ single_le_sum (fun s l => (hp.1 s (mem_range.1 l)).le) (mem_range.2 hg)
  rify at c E ⊢
  --> c : ↑e < 268435456;  E : 2 * ↑e * ↑v ≤ ↑(X (2 * e)) * 2147483648 + 2147483648
  --> ⊢ ↑(X (P s)) ≤ 65536 * (p s / p g) ∧ 65536 * (p s / p g) ≤ ↑(X (P s)) + (↑(X (2 * e)) + 4)
  generalize p s / p g = x at x0 x1 h
  --> x : ℝ;  x0 : 0 ≤ x;  x1 : x ≤ 1;  h : ↑(P s) ≤ 2 ^ 31 * (x * p g) ∧ 2 ^ 31 * (x * p g) ≤ ↑(P s) + ↑e
  --> ⊢ ↑(X (P s)) ≤ 65536 * x ∧ 65536 * x ≤ ↑(X (P s)) + (↑(X (2 * e)) + 4)
  have A : x * (m + e) ≤ P s + 2 * e := by linarith only [h.2, mul_le_mul_of_nonneg_left G x0, mul_le_mul_of_nonneg_left x1 e.cast_nonneg]
  exact ⟨le_of_mul_le_mul_right (by linarith only [lo (P s), h.1, mul_le_mul_of_nonneg_left T x0]) M,
    by linarith only [(hX (P s)).2, E, mul_le_mul_of_nonneg_left A v.cast_nonneg, mul_le_mul_of_nonneg_left V.2 x0, mul_le_mul_of_nonneg_left x1 M.le, G, U, c]⟩

theorem rlo_le {x : Mat} {L : ℕ → ℕ → ℕ} (hq : q < m_K * m_K) (hx : Phys x) (h : Kern.Near 28 L x) : e_rlo q L / 2 ^ 38 - 1 / 128 ≤ rEnd q (lawOf x) := by
  let N (c : ℕ) (y b : ℝ) := c ≤ 536870912 ∧ |y| ≤ 1 ∧ |c - 2 ^ 28 * (1 + y)| ≤ b
  have clip {c : ℕ} {y b : ℝ} (hy : |y| ≤ 1) (hb : 0 ≤ b) (u : c ≠ 0 → c ≤ 2 ^ 28 * (1 + y) + b) (l : 2 ^ 28 * (1 + y) ≤ c + b) : N (min c 536870912) y b := by
    refine ⟨min_le_right .., hy, ?_⟩
    --> ⊢ |↑(min c 536870912) - 2 ^ 28 * (1 + y)| ≤ b
    clear * - hy hb u l
    rify at u; push_cast; /-> u : ↑c ≠ 0 → ↑c ≤ 2 ^ 28 * (1 + y) + b  ⊢ |min (↑c) 536870912 - 2 ^ 28 * (1 + y)| ≤ b -/ grind only [abs_le, abs, min_def, max_def]
  obtain ⟨b, hb⟩ : ∃ b, L 0 0 - 402653184 + (L 1 1 - 402653184) + (L 2 2 - 402653184) + (L 3 3 - 402653184) = b := ⟨_, rfl⟩
  simp only [e_rlo, hb]
  --> ⊢ ↑(e_point6 q b (min (L 0 1 - 134217728) 536870912) (min (L 0 2 - 134217728) 536870912) (min (L 0 3 - 134217728) 536870912) (min (L 1 2 - 134217728) 536870912) (min (L 1 3 - 134217728) 536870912) (min (L 2 3 - 134217728) 536870912)) / 2 ^ 38 - 1 / 128 ≤ rEnd q (lawOf x)
  obtain ⟨w, hw⟩ : ∃ w : ℕ → ℕ, ∀ i, L i i - 402653184 = w i := ⟨_, fun _ => rfl⟩
  simp only [hw] at hb
  --> hb : w 0 + w 1 + w 2 + w 3 = b
  rify at hb
  --> hb : ↑(w 0) + ↑(w 1) + ↑(w 2) + ↑(w 3) = ↑b
  have d (i) (h : i < 4) : (L i i : ℝ) ≤ w i + 402653184 := mod_cast Nat.le_add_of_sub_le (hw i).le
  let c (i j) := min (L i j - 134217728) 536870912
  have k (i j : ℕ) (l : i < j ∧ j < 4 := by decide) : N (c i j) (x i j) ((w i + w j) / 2) := by
    have := abs_le.1 (h.box l.1 l.2)
    --> this : -((Kern.num 28 (L i i) + Kern.num 28 (L j j)) / 2) ≤ x i j - Kern.num 28 (L i j) ∧ x i j - Kern.num 28 (L i j) ≤ (Kern.num 28 (L i i) + Kern.num 28 (L j j)) / 2
    unfold Kern.num at this
    --> this : -((↑(L i i) / 2 ^ 28 - 3 / 2 + (↑(L j j) / 2 ^ 28 - 3 / 2)) / 2) ≤ x i j - (↑(L i j) / 2 ^ 28 - 3 / 2) ∧ x i j - (↑(L i j) / 2 ^ 28 - 3 / 2) ≤ (↑(L i i) / 2 ^ 28 - 3 / 2 + (↑(L j j) / 2 ^ 28 - 3 / 2)) / 2
    refine clip (hx.abs_lt (l.1.trans l.2) l.2).le (by clear * -; positivity) (fun p => ?_) ?_
    --> p : L i j - 134217728 ≠ 0  ⊢ ↑(L i j - 134217728) ≤ 2 ^ 28 * (1 + x i j) + (↑(w i) + ↑(w j)) / 2
    · rw [Nat.cast_sub (Nat.lt_of_sub_ne_zero p).le]; push_cast; /-> ⊢ ↑(L i j) - 134217728 ≤ 2 ^ 28 * (1 + x i j) + (↑(w i) + ↑(w j)) / 2 -/ linarith only [this.1, d i (l.1.trans l.2), d j l.2]
    --> ⊢ 2 ^ 28 * (1 + x i j) ≤ ↑(L i j - 134217728) + (↑(w i) + ↑(w j)) / 2
    · have s := sub_sub_cast (L i j) 134217728
      --> s : ↑(L i j - 134217728) - ↑(134217728 - L i j) = ↑(L i j) - ↑134217728
      push_cast at s; /-> s : ↑(L i j - 134217728) - ↑(134217728 - L i j) = ↑(L i j) - 134217728 -/ linarith only [this.2, d i (l.1.trans l.2), d j l.2, s, (134217728 - L i j).cast_nonneg (α := ℝ)]
  change Floor (e_point6 q b (c 0 1) (c 0 2) (c 0 3) (c 1 2) (c 1 3) (c 2 3)) _
  --> ⊢ Floor (e_point6 q b (c 0 1) (c 0 2) (c 0 3) (c 1 2) (c 1 3) (c 2 3)) (rEnd q (lawOf x))
  clear_value c
  have same {u v : ℕ} {y z a b : ℝ} (h : N u y a) (k : N v z b) : |(e_same u v : ℝ) - 2 ^ 57 * (1 + y * z)| ≤ 2 ^ 29 * (a + b) := by
    have : |(u - 2 ^ 28 : ℝ)| ≤ 2 ^ 28 := abs_le.2 ⟨by simp, by grw [h.1]; /-> ⊢ ↑536870912 - 2 ^ 28 ≤ 2 ^ 28 -/ norm_num⟩
    rw [show e_same u v - 2 ^ 57 * (1 + y * z) = 2 * (u - 2 ^ 28) * (v - 2 ^ 28 * (1 + z)) + 2 ^ 29 * z * (u - 2 ^ 28 * (1 + y)) by
      rw [e_same]; push_cast [Nat.cast_sub h.1, Nat.cast_sub k.1]; /-> ⊢ ↑u * ↑v + (536870912 - ↑u) * (536870912 - ↑v) - 2 ^ 57 * (1 + y * z) = … -/ ring]
    --> ⊢ |2 * (↑u - 2 ^ 28) * (↑v - 2 ^ 28 * (1 + z)) + 2 ^ 29 * z * (↑u - 2 ^ 28 * (1 + y))| ≤ 2 ^ 29 * (a + b)
    have p := (abs_nonneg _).trans h.2.2
    --> p : 0 ≤ a
    grw [abs_add_le, abs_mul, abs_mul, abs_mul, abs_mul, this, h.2.2, k.2.2, k.2.1]; norm_num; /-> ⊢ 536870912 * b + 536870912 * a ≤ 536870912 * (a + b) -/ linarith only
  unfold e_point6
  extract_lets f e
  --> f e : ℕ  ⊢ (long)
  have pf : N f (pfaff x) (3 / 2 * b + 1) := by
    have A := abs_le.1 (same (k 0 1) (k 2 3)); have B := abs_le.1 (same (k 0 3) (k 1 2)); have C := abs_le.1 (same (k 0 2) (k 1 3))
    --> A : -(2 ^ 29 * ((↑(w 0) + ↑(w 1)) / 2 + (↑(w 2) + ↑(w 3)) / 2)) ≤ ↑(e_same (c 0 1) (c 2 3)) - 2 ^ 57 * (1 + x 0 1 * x 2 3) ∧ ↑(e_same (c 0 1) (c 2 3)) - 2 ^ 57 * (1 + x 0 1 * x 2 3) ≤ 2 ^ 29 * ((↑(w 0) + ↑(w 1)) / 2 + (↑(w 2) + ↑(w 3)) / 2)
    --> B : -(2 ^ 29 * ((↑(w 0) + ↑(w 3)) / 2 + (↑(w 1) + ↑(w 2)) / 2)) ≤ ↑(e_same (c 0 3) (c 1 2)) - 2 ^ 57 * (1 + x 0 3 * x 1 2) ∧ ↑(e_same (c 0 3) (c 1 2)) - 2 ^ 57 * (1 + x 0 3 * x 1 2) ≤ 2 ^ 29 * ((↑(w 0) + ↑(w 3)) / 2 + (↑(w 1) + ↑(w 2)) / 2)
    --> C : -(2 ^ 29 * ((↑(w 0) + ↑(w 2)) / 2 + (↑(w 1) + ↑(w 3)) / 2)) ≤ ↑(e_same (c 0 2) (c 1 3)) - 2 ^ 57 * (1 + x 0 2 * x 1 3) ∧ ↑(e_same (c 0 2) (c 1 3)) - 2 ^ 57 * (1 + x 0 2 * x 1 3) ≤ 2 ^ 29 * ((↑(w 0) + ↑(w 2)) / 2 + (↑(w 1) + ↑(w 3)) / 2)
    have D (u v : ℕ) : ((u - v) / 536870912 ≠ 0 → ((u - v) / 536870912 : ℕ) * 536870912 + v ≤ (u : ℝ)) ∧ (u : ℝ) ≤ ((u - v) / 536870912 : ℕ) * 536870912 + v + 536870912 := by
      clear * -; norm_cast; /-> ⊢ (¬(u - v) / 536870912 = 0 → (u - v) / 536870912 * 536870912 + v ≤ u) ∧ u ≤ (u - v) / 536870912 * 536870912 + v + 536870912 -/ omega
    specialize D (e_same (c 0 1) (c 2 3) + e_same (c 0 3) (c 1 2)) (e_same (c 0 2) (c 1 3))
    rw [Nat.cast_add] at D
    refine clip ?_ (by positivity) (fun p => by linarith only [hb, D.1 p, A.2, B.2, C.1, pfaff.eq_1 x]) (by linarith only [hb, D.2, A.1, B.1, C.2, pfaff.eq_1 x])
    --> ⊢ |pfaff x| ≤ 1
    have := hx.pos
    --> this : ∀ s < 8, 0 < lawOf x s
    simp only [Nat.forall_lt_succ_right] at this
    --> this : ((((((((∀ m < 0, 0 < lawOf x m) ∧ 0 < lawOf x 0) ∧ 0 < lawOf x 1) ∧ 0 < lawOf x 2) ∧ 0 < lawOf x 3) ∧ 0 < lawOf x 4) ∧ 0 < lawOf x 5) ∧ 0 < lawOf x 6) ∧ 0 < lawOf x 7
    clear * - this; simp [lawOf, m_sign] at this; exact abs_le.2 ⟨by linarith, by linarith⟩
  clear_value f
  let t (s c : ℕ) := if s % 2 = 0 then c else 536870912 - c
  have T (s : ℕ) {c : ℕ} {y b : ℝ} (h : N c y b) : -b ≤ t s c - 2 ^ 28 * (1 + m_sign s * y) ∧ t s c - 2 ^ 28 * (1 + m_sign s * y) ≤ b := by
    obtain ⟨l, u⟩ := abs_le.1 h.2.2
    --> l : -b ≤ ↑c - 2 ^ 28 * (1 + y);  u : ↑c - 2 ^ 28 * (1 + y) ≤ b
    unfold t m_sign; /-> ⊢ -b ≤ ↑(if s % 2 = 0 then c else 536870912 - c) - 2 ^ 28 * (1 + (if s % 2 = 0 then 1 else -1) * y) ∧ ↑(if s % 2 = 0 then c else 536870912 - c) - 2 ^ 28 * (1 + (if s % 2 = 0 then 1 else -1) * y) ≤ b -/ split_ifs <;> push_cast [Nat.cast_sub h.1] <;> constructor <;> linarith only [l, u]
  have := point8_le (e := 2 * e) hq (.law hx) (sum_lawOf x) (Nat.mul_pos two_pos (Nat.succ_pos _)) (fun s => t s (c 0 1) + t (s + s / 2) (c 0 2) + t (s + s / 2 + s / 4) (c 0 3) +
    t (s / 2) (c 1 2) + t (s / 2 + s / 4) (c 1 3) + t (s / 4) (c 2 3) + t (s + s / 4) f - (1610612736 + e)) fun s hs => ?_
  · simpa -dsimp only [t, Nat.reduceDiv, Nat.reduceAdd, Nat.reduceMod, if_true, one_ne_zero, if_false] using this
  --> s : ℕ;  hs : s < 8
  --> ⊢ ↑(t s (c 0 1) + t (s + s / 2) (c 0 2) + t (s + s / 2 + s / 4) (c 0 3) + t (s / 2) (c 1 2) + t (s / 2 + s / 4) (c 1 3) + t (s / 4) (c 2 3) + t (s + s / 4) f - (1610612736 + e)) ≤ 2 ^ 31 * lawOf x s ∧ 2 ^ 31 * lawOf x s ≤ ↑(t s (c 0 1) + t (s + s / 2) (c 0 2) + t (s + s / 2 + s / 4) (c 0 3) + t (s / 2) (c 1 2) + t (s / 2 + s / 4) (c 1 3) + t (s / 4) (c 2 3) + t (s + s / 4) f - (1610612736 + e)) + ↑(2 * e)
  have := And.intro (T s (k 0 1)) <| And.intro (T (s + s / 2) (k 0 2)) <| And.intro (T (s + s / 2 + s / 4) (k 0 3)) <|
    And.intro (T (s / 2) (k 1 2)) <| And.intro (T (s / 2 + s / 4) (k 1 3)) <| And.intro (T (s / 4) (k 2 3)) (T (s + s / 4) pf)
  have sub {u v : ℕ} {y e : ℝ} (h : 0 < y) (a : u - v ≤ y) (b : y ≤ u - v + e) : (u - v : ℕ) ≤ y ∧ y ≤ (u - v : ℕ) + e := by
    rcases le_total u v with l | l <;> simp only [Nat.sub_eq_zero_of_le, Nat.cast_sub, l, Nat.cast_zero, a, b, h.le, true_and]
    --> l : u ≤ v  ⊢ y ≤ 0 + e
    rify at l; /-> l : ↑u ≤ ↑v -/ linarith only [l, b]
  simp only [m_sign_add] at this
  apply sub (mul_pos (by simp) (hx.pos s hs)) <;> simp only [lawOf, e] <;> push_cast <;> linarith only [this, hb]

end
end SG.Bound
end

section -- Kern.Ball
/-! Balls survive sums, substitutions, rounding and elimination (helper2). -/

namespace SG.Kern
open Finset
set_option maxHeartbeats 100000
set_option autoImplicit false
noncomputable section

def dot (n : ℕ) (x y : ℕ → ℝ) : ℝ := ∑ i ∈ range n, x i * y i

variable {n m a b : ℕ} {μ ν κ t : ℝ} {A A' : ℕ → ℕ → ℝ} {x x' y z h h' : ℕ → ℝ}

@[simp] theorem dot_add : dot n (x + y) z = dot n x z + dot n y z := by simp [dot, add_mul, sum_add_distrib]
@[simp] theorem dot_smul : dot n (t • x) z = t * dot n x z := by simp [dot, mul_sum, mul_assoc]
theorem dot_single (ha : a < n) : dot n (Pi.single a t) z = t * z a := by simp [dot, Pi.single_apply, ha]
theorem bil_left : bil n A x y = dot n x fun i => dot n y (A i) := by
  simp only [bil, dot, mul_sum]; congr! 2; /-> a✝¹ : x✝¹ ∈ range n;  a✝ : x✝ ∈ range n  ⊢ x x✝¹ * A x✝¹ x✝ * y x✝ = x x✝¹ * (y x✝ * A x✝¹ x✝) -/ ring
theorem bil_right : bil n A x y = dot n y fun j => dot n x (A · j) := by
  simp only [bil, dot, mul_sum]; rw [sum_comm]; congr! 2; /-> a✝¹ : x✝¹ ∈ range n;  a✝ : x✝ ∈ range n  ⊢ x x✝ * A x✝ x✝¹ * y x✝¹ = y x✝¹ * (x x✝ * A x✝ x✝¹) -/ ring
@[simp] theorem bil_add_left : bil n A (x + y) z = bil n A x z + bil n A y z := by simp [bil_left]
@[simp] theorem bil_add_right : bil n A z (x + y) = bil n A z x + bil n A z y := by simp [bil_right]
@[simp] theorem bil_smul_left : bil n A (t • x) z = t * bil n A x z := by simp [bil_left]
@[simp] theorem bil_smul_right : bil n A z (t • x) = t * bil n A z x := by simp [bil_right]
theorem bil_single (ha : a < n) (hb : b < n) : bil n A (Pi.single a t) (Pi.single b κ) = t * κ * A a b := by
  simp [bil_left, dot_single, ha, hb, mul_assoc]
theorem bil_add : bil n (A + A') x y = bil n A x y + bil n A' x y := by simp [bil, mul_add, add_mul, sum_add_distrib]

theorem Ball.test (B : Ball n μ A x h) (t : ℝ) (y : ℕ → ℝ) :
    2 * μ * t * (bil n A y x - dot n y h) ≤ t ^ 2 * bil n A y y + bil n A x x := by
  have : _ * (_ - dot n _ h) ≤ _ := B (t • y)
  --> this : 2 * μ * (bil n A (t • y) x - dot n (t • y) h) ≤ bil n A (t • y) (t • y) + bil n A x x
  simp at this; /-> this : 2 * μ * (t * bil n A y x - t * dot n y h) ≤ t * (t * bil n A y y) + bil n A x x -/ linarith

theorem Ball.nonneg (B : Ball n μ A x h) (y : ℕ → ℝ) : 0 ≤ bil n A y y := by
  have k (t : ℝ) : 0 ≤ t ^ 2 * bil n A y y + bil n A x x := by linarith [B.test t y, B.test (-t) y]
  by_contra! c
  --> c : bil n A y y < 0  ⊢ False
  have := k √((bil n A x x + 1) / -bil n A y y)
  --> this : 0 ≤ √((bil n A x x + 1) / -bil n A y y) ^ 2 * bil n A y y + bil n A x x
  rw [Real.sq_sqrt (div_nonneg (by linarith [k 0]) (by linarith)), div_neg, neg_mul, div_mul_cancel₀ _ c.ne] at this
  --> this : 0 ≤ -(bil n A x x + 1) + bil n A x x
  linarith

theorem Ball.mono (B : Ball n μ A x h) (h0 : 0 < ν) (le : ν ≤ μ) : Ball n ν A x h := fun y => by
  --> ⊢ 2 * ν * (bil n A y x - ∑ i ∈ range n, y i * h i) ≤ bil n A y y + bil n A x x
  have k := B.test (ν / μ) y
  --> k : 2 * μ * (ν / μ) * (bil n A y x - dot n y h) ≤ (ν / μ) ^ 2 * bil n A y y + bil n A x x
  have : 0 < μ := h0.trans_le le
  rw [mul_assoc 2, mul_div_cancel₀ _ this.ne'] at k
  --> k : 2 * ν * (bil n A y x - dot n y h) ≤ (ν / μ) ^ 2 * bil n A y y + bil n A x x
  exact k.trans (by gcongr; /-> ⊢ (ν / μ) ^ 2 * bil n A y y ≤ bil n A y y -/ exact mul_le_of_le_one_left (B.nonneg y) (by bound))

theorem Ball.lift (B : Ball n μ A x h) (h0 : 0 ≤ μ) (k : ℕ) :
    Ball n ((2 * k + 1) * μ / (2 * k * μ + 1)) (fun i j => A i j + k * (A i j + A j i)) x h := fun y => by
  --> ⊢ 2 * ((2 * ↑k + 1) * μ / (2 * ↑k * μ + 1)) * (bil n (fun i j => A i j + ↑k * (A i j + A j i)) y x - ∑ i ∈ range n, y i * h i) ≤ bil n (fun i j => A i j + ↑k * (A i j + A j i)) y y + bil n (fun i j => A i j + ↑k * (A i j + A j i)) x x
  have e (x y : ℕ → ℝ) : bil n (fun i j => A i j + k * (A i j + A j i)) x y = (k + 1) * bil n A x y + k * bil n A y x := by
    unfold bil; nth_rw 3 [sum_comm]; simp only [mul_sum, ← sum_add_distrib]; congr! 2; /-> B : Ball n μ A x✝² h;  a✝¹ : x✝¹ ∈ range n;  a✝ : x✝ ∈ range n  ⊢ x x✝¹ * (A x✝¹ x✝ + ↑k * (A x✝¹ x✝ + A x✝ x✝¹)) * y x✝ = (↑k + 1) * (x x✝¹ * A x✝¹ x✝ * y x✝) + ↑k * (y x✝ * A x✝ x✝¹ * x x✝¹) -/ ring
  have p := B.nonneg (y + (-1 : ℝ) • x)
  --> p : 0 ≤ bil n A (y + -1 • x) (y + -1 • x)
  simp only [e, bil_add_left, bil_add_right, bil_smul_left, bil_smul_right] at p ⊢
  --> p : 0 ≤ bil n A y y + -1 * bil n A x y + -1 * (bil n A y x + -1 * bil n A x x)
  --> ⊢ … * ((↑k + 1) * bil n A y x + ↑k * bil n A x y - ∑ i ∈ range n, y i * h i) ≤ (↑k + 1) * bil n A y y + ↑k * bil n A y y + ((↑k + 1) * bil n A x x + ↑k * bil n A x x)
  rw [← mul_div_assoc, div_mul_eq_mul_div, div_le_iff₀ (by positivity)]
  --> ⊢ 2 * ((2 * ↑k + 1) * μ) * … ≤ (… + …) * (2 * ↑k * μ + 1)
  linear_combination (2 * (k : ℝ) + 1) * (B y + 2 * k * μ * p)

theorem Ball.congr (B : Ball n μ A x h) (hA : ∀ i < n, ∀ j < n, A i j = A' i j) (hx : ∀ i < n, x i = x' i)
    (hh : ∀ i < n, h i = h' i) : Ball n μ A' x' h' := fun y => by
  --> ⊢ 2 * μ * (bil n A' y x' - ∑ i ∈ range n, y i * h' i) ≤ bil n A' y y + bil n A' x' x'
  have := B y
  --> this : 2 * μ * (bil n A y x - ∑ i ∈ range n, y i * h i) ≤ bil n A y y + bil n A x x
  unfold bil at *
  --> this : 2 * μ * (∑ i ∈ range n, ∑ j ∈ range n, y i * A i j * x j - ∑ i ∈ range n, y i * h i) ≤ ∑ i ∈ range n, ∑ j ∈ range n, y i * A i j * y j + ∑ i ∈ range n, ∑ j ∈ range n, x i * A i j * x j
  --> ⊢ 2 * μ * (∑ i ∈ range n, ∑ j ∈ range n, y i * A' i j * x' j - ∑ i ∈ range n, y i * h' i) ≤ ∑ i ∈ range n, ∑ j ∈ range n, y i * A' i j * y j + ∑ i ∈ range n, ∑ j ∈ range n, x' i * A' i j * x' j
  simpa +contextual only [sum_range, Fin.is_lt, hA, hx, hh] using this

theorem Ball.add (B : Ball n μ A x h) (B' : Ball n μ A' x h') : Ball n μ (A + A') x (h + h') := fun y => by
  --> ⊢ 2 * μ * (bil n (A + A') y x - ∑ i ∈ range n, y i * (h + h') i) ≤ bil n (A + A') y y + bil n (A + A') x x
  simp only [bil_add, Pi.add_apply, mul_add, sum_add_distrib]; /-> ⊢ 2 * μ * (bil n A y x + bil n A' y x - (∑ x ∈ range n, y x * h x + ∑ x ∈ range n, y x * h' x)) ≤ bil n A y y + bil n A' y y + (bil n A x x + bil n A' x x) -/ linarith [B y, B' y]

theorem Ball.sum {A : ℕ → ℕ → ℕ → ℝ} {h : ℕ → ℕ → ℝ} (B : ∀ b < m, Ball n μ (A b) x (h b)) :
    Ball n μ (∑ b ∈ range m, A b) x (∑ b ∈ range m, h b) := by
  induction m with
  --> B : ∀ b < 0, Ball n μ (A b) x (h b)  ⊢ Ball n μ (∑ b ∈ range 0, A b) x (∑ b ∈ range 0, h b)
  | zero => simp [Ball, bil]
  --> ih : (∀ b < m, Ball n μ (A b) x (h b)) → Ball n μ (∑ b ∈ range m, A b) x (∑ b ∈ range m, h b)
  --> B : ∀ b < m + 1, Ball n μ (A b) x (h b)
  --> ⊢ Ball n μ (∑ b ∈ range (m + 1), A b) x (∑ b ∈ range (m + 1), h b)
  | succ m ih => simp only [sum_range_succ]; /-> ⊢ Ball n μ (∑ b ∈ range m, A b + A m) x (∑ b ∈ range m, h b + h m) -/ exact (ih fun b _ => B b (by omega)).add (B m (by omega))

theorem Ball.exact (hA : ∀ i < n, ∀ j < n, A j i = -A i j) : Ball n μ A x fun i => dot n x (A i) := fun y => by
  --> ⊢ 2 * μ * (bil n A y x - ∑ i ∈ range n, y i * (fun i => dot n x (A i)) i) ≤ bil n A y y + bil n A x x
  have k (y : ℕ → ℝ) : bil n A y y = -bil n A y y := by
    simp only [bil, ← sum_neg_distrib]; rw [sum_comm]; congr! 2 with i hi j hj
    --> i : ℕ;  hi : i ∈ range n;  j : ℕ;  hj : j ∈ range n  ⊢ y j * A j i * y i = -(y i * A i j * y j)
    rw [hA i (by simpa using hi) j (by simpa using hj)]; /-> ⊢ y j * -A i j * y i = -(y i * A i j * y j) -/ ring
  rw [bil_left, dot]; /-> ⊢ 2 * μ * (∑ i ∈ range n, y i * dot n x (A i) - …) ≤ bil n A y y + bil n A x x -/ linarith [k x, k y]

theorem Ball.comp (B : Ball m μ A x' h) (P : ℕ → ℕ → ℝ) (hx : ∀ i < m, x' i = dot n x (P · i)) :
    Ball n μ (fun v w => bil m A (P v) (P w)) x fun v => dot m (P v) h := fun y => by
  --> ⊢ 2 * μ * (bil n (fun v w => bil m A (P v) (P w)) y x - ∑ i ∈ range n, y i * (fun v => dot m (P v) h) i) ≤ bil n (fun v w => bil m A (P v) (P w)) y y + bil n (fun v w => bil m A (P v) (P w)) x x
  have d (y h : ℕ → ℝ) : dot n y (fun v => dot m (P v) h) = dot m (fun i => dot n y (P · i)) h := by
    simp only [dot, sum_mul, mul_sum, mul_assoc]; /-> ⊢ ∑ i ∈ range n, ∑ i_1 ∈ range m, y i * (P i i_1 * h i_1) = ∑ x ∈ range m, ∑ x_1 ∈ range n, y x_1 * (P x_1 x * h x) -/ exact sum_comm
  have k (y z : ℕ → ℝ) : bil n (fun v w => bil m A (P v) (P w)) y z =
      bil m A (fun i => dot n y (P · i)) fun i => dot n z (P · i) := by
    rw [bil_left]; simp only [bil_right (x := P _), d]; simp only [← bil_right]; /-> ⊢ (dot n y fun i => bil m A (P i) fun i => dot n z fun x => P x i) = … -/ simp only [bil_left, d]
  rw [k, k, k, ← dot, d]
  --> ⊢ 2 * μ * ((bil m A (fun i => dot n y fun x => P x i) fun i => dot n x fun x => P x i) - dot m (fun i => dot n y fun x => P x i) h) ≤ (bil m A (fun i => dot n y fun x => P x i) fun i => dot n y fun x => P x i) + bil m A (fun i => dot n x fun x => P x i) fun i => dot n x fun x => P x i
  exact B.congr (by simp) hx (by simp) _

/-- `ε` on the diagonal absorbs errors up to `δ`. -/
def Absorbs (n : ℕ) (ε : ℕ → ℝ) (δ : ℕ → ℕ → ℝ) : Prop :=
  ∀ i < n, ∑ j ∈ range n, δ i j ≤ ε i / 2 ∧ ∑ j ∈ range n, δ j i ≤ ε i / 2

theorem Ball.round {ε : ℕ → ℝ} {δ : ℕ → ℕ → ℝ} (B : Ball n μ A x h) (h0 : 0 ≤ μ) (h1 : μ ≤ 19 / 22) (hε : Absorbs n ε δ)
    (hδ : ∀ i < n, ∀ j < n, |A' i j - (A i j + if i = j then ε i else 0)| ≤ δ i j) : Ball n μ A' x h := fun y => by
  --> ⊢ 2 * μ * (bil n A' y x - ∑ i ∈ range n, y i * h i) ≤ bil n A' y y + bil n A' x x
  let E (i j : ℕ) := if i = j then ε i else 0
  have dg (x y : ℕ → ℝ) : bil n E x y = ∑ i ∈ range n, x i * ε i * y i := sum_congr rfl fun i hi => by simp [E, hi]
  have key (x y : ℕ → ℝ) : |bil n A' x y - bil n (A + E) x y| ≤ bil n E x x / 4 + bil n E y y / 4 := calc
    _ ≤ ∑ i ∈ range n, ∑ j ∈ range n, (δ i j * (x i ^ 2 / 2) + δ i j * (y j ^ 2 / 2)) := by
      simp only [bil, ← sum_sub_distrib, ← sub_mul, ← mul_sub]
      --> ⊢ |∑ x_1 ∈ range n, ∑ x_2 ∈ range n, x x_1 * (A' x_1 x_2 - (A + E) x_1 x_2) * y x_2| ≤ …
      grw [abs_sum_le_sum_abs]; gcongr with i hi
      --> i : ℕ;  hi : i ∈ range n  ⊢ |∑ x_1 ∈ range n, x i * (A' i x_1 - (A + E) i x_1) * y x_1| ≤ …
      grw [abs_sum_le_sum_abs]; gcongr with j hj
      --> j : ℕ;  hj : j ∈ range n
      --> ⊢ |x i * (A' i j - (A + E) i j) * y j| ≤ δ i j * (x i ^ 2 / 2) + δ i j * (y j ^ 2 / 2)
      grw [← hδ i (by simpa using hi) j (by simpa using hj)]
      --> ⊢ … ≤ |A' i j - (A i j + if i = j then ε i else 0)| * (x i ^ 2 / 2) + |A' i j - (A i j + if i = j then ε i else 0)| * (y j ^ 2 / 2)
      rw [abs_mul, abs_mul, ← sq_abs (x i), ← sq_abs (y j)]
      --> ⊢ |x i| * |A' i j - (A + E) i j| * |y j| ≤ … * (|x i| ^ 2 / 2) + … * (|y j| ^ 2 / 2)
      have := mul_nonneg (abs_nonneg (A' i j - (A + E) i j)) (sq_nonneg (|x i| - |y j|))
      --> this : 0 ≤ |A' i j - (A + E) i j| * (|x i| - |y j|) ^ 2
      dsimp [E] at this ⊢; /-> this : 0 ≤ |A' i j - (A i j + if i = j then ε i else 0)| * (|x i| - |y j|) ^ 2  ⊢ |x i| * … * |y j| ≤ … * (|x i| ^ 2 / 2) + |A' i j - (A i j + if i = j then ε i else 0)| * (|y j| ^ 2 / 2) -/ linarith
    _ ≤ _ := by
      simp only [sum_add_distrib]; nth_rw 2 [sum_comm]; simp only [← sum_mul, dg, sum_div]
      --> ⊢ ∑ x_1 ∈ range n, (∑ i ∈ range n, δ x_1 i) * (x x_1 ^ 2 / 2) + ∑ x ∈ range n, (∑ i ∈ range n, δ i x) * (y x ^ 2 / 2) ≤ ∑ i ∈ range n, x i * ε i * x i / 4 + ∑ i ∈ range n, y i * ε i * y i / 4
      gcongr with i hi i hi
      --> i : ℕ;  hi : i ∈ range n  ⊢ (∑ i_1 ∈ range n, δ i i_1) * (x i ^ 2 / 2) ≤ x i * ε i * x i / 4
      · grw [(hε i (by simpa using hi)).1]; /-> ⊢ ε i / 2 * (x i ^ 2 / 2) ≤ x i * ε i * x i / 4 -/ linarith
      --> i : ℕ;  hi : i ∈ range n  ⊢ (∑ i_1 ∈ range n, δ i_1 i) * (y i ^ 2 / 2) ≤ y i * ε i * y i / 4
      · grw [(hε i (by simpa using hi)).2]; /-> ⊢ ε i / 2 * (y i ^ 2 / 2) ≤ y i * ε i * y i / 4 -/ linarith
  have pos (z : ℕ → ℝ) : 0 ≤ bil n E z z := by linarith [(abs_nonneg _).trans (key z z)]
  have p (a : ℝ) := pos (y + a • x)
  --> p : ∀ (a : ℝ), 0 ≤ bil n E (y + a • x) (y + a • x)
  have k (a b c d : ℝ) := (abs_le.1 (key (a • y + b • x) (c • y + d • x))).1
  --> k : ∀ (a b c d : ℝ), -(bil n E (a • y + b • x) (a • y + b • x) / 4 + bil n E (c • y + d • x) (c • y + d • x) / 4) ≤ bil n A' (a • y + b • x) (c • y + d • x) - bil n (A + E) (a • y + b • x) (c • y + d • x)
  have : bil n E x y = bil n E y x := by rw [dg, dg]; congr! 1; /-> a✝ : x✝ ∈ range n  ⊢ x x✝ * ε x✝ * y x✝ = y x✝ * ε x✝ * x x✝ -/ ring
  simp only [bil_add, bil_add_left, bil_add_right, bil_smul_left, bil_smul_right, this] at k p
  --> p : ∀ (a : ℝ), 0 ≤ bil n E y y + a * bil n E y x + a * (bil n E y x + a * bil n E x x)
  have q (z : ℕ → ℝ) : bil n A z z ≤ bil n A' z z := by linarith only [(abs_le.1 (key z z)).1, pos z, @bil_add n A E z z]
  have r : 19 / 11 * (bil n A' y x - bil n A y x) ≤ bil n A' y y - bil n A y y + bil n A' x x - bil n A x x := by
    linarith only [k 1 (-19 / 22) (1 / 2) (-19 / 22), k 0 (1 / 2) (19 / 22) (-119 / 242), p (-19 / 22), p (-41 / 22), pos x]
  have : 0 ≤ 1 - 22 / 19 * μ := by linarith only [h1]
  linear_combination B y + 22 / 19 * μ * r + mul_le_mul_of_nonneg_left (add_le_add (q x) (q y)) this

/-- The pivot block `[[a, b], [c, d]]` is antisymmetric up to `κ`. -/
def Small (κ a b c d : ℝ) : Prop := 0 < κ ∧ 0 < b - c ∧ 4 * a * d - (b + c) ^ 2 ≤ (κ * (b - c)) ^ 2

theorem kill_two (ha : a < n) (hb : b < n) (hd : y a * z b - y b * z a ≠ 0) (x : ℕ → ℝ) :
    ∃ s t, dot n (x + (Pi.single a s + Pi.single b t)) y = 0 ∧ dot n (x + (Pi.single a s + Pi.single b t)) z = 0 := by
  use (y b * dot n x z - z b * dot n x y) / (y a * z b - y b * z a), (z a * dot n x y - y a * dot n x z) / (y a * z b - y b * z a)
  --> ⊢ dot n (x + (Pi.single a ((y b * dot n x z - z b * dot n x y) / (y a * z b - y b * z a)) + Pi.single b ((z a * dot n x y - y a * dot n x z) / (y a * z b - y b * z a)))) y = 0 ∧ dot n (x + (Pi.single a ((y b * dot n x z - z b * dot n x y) / (y a * z b - y b * z a)) + Pi.single b ((z a * dot n x y - y a * dot n x z) / (y a * z b - y b * z a)))) z = 0
  simp only [dot_add, dot_single, ha, hb]; /-> ⊢ dot n x y + ((y b * dot n x z - z b * dot n x y) / (y a * z b - y b * z a) * y a + (z a * dot n x y - y a * dot n x z) / (y a * z b - y b * z a) * y b) = 0 ∧ dot n x z + ((y b * dot n x z - z b * dot n x y) / (y a * z b - y b * z a) * z a + (z a * dot n x y - y a * dot n x z) / (y a * z b - y b * z a) * z b) = 0 -/ grind

theorem Ball.pivot (B : Ball n μ A x h) (ha : a < n) (hb : b < n) (l₀ u₀ l₁ u₁ : ℕ → ℝ)
    (hA : ∀ v w, A v w = l₀ v * u₀ w + l₁ v * u₁ w + A' v w)
    (z : ∀ v, A' a v = 0 ∧ A' b v = 0 ∧ A' v a = 0 ∧ A' v b = 0) (za : h a = 0) (zb : h b = 0)
    (S : Small κ (A a a) (A a b) (A b a) (A b b)) (lt : κ < μ) : Ball n (μ - κ) A' x h := fun y => by
  --> ⊢ 2 * (μ - κ) * (bil n A' y x - ∑ i ∈ range n, y i * h i) ≤ bil n A' y y + bil n A' x x
  obtain ⟨κ0, k0, S⟩ := S
  --> κ0 : 0 < κ;  k0 : 0 < A a b - A b a
  --> S : 4 * A a a * A b b - (A a b + A b a) ^ 2 ≤ (κ * (A a b - A b a)) ^ 2
  have split (y x : ℕ → ℝ) : bil n A y x = dot n y l₀ * dot n x u₀ + dot n y l₁ * dot n x u₁ + bil n A' y x := by
    simp only [bil, dot, sum_mul_sum, ← sum_add_distrib, hA]; congr! 2; /-> B : Ball n μ A x✝² h;  a✝¹ : x✝¹ ∈ range n;  a✝ : x✝ ∈ range n  ⊢ y x✝¹ * (l₀ x✝¹ * u₀ x✝ + l₁ x✝¹ * u₁ x✝ + A' x✝¹ x✝) * x x✝ = y x✝¹ * l₀ x✝¹ * (x x✝ * u₀ x✝) + y x✝¹ * l₁ x✝¹ * (x x✝ * u₁ x✝) + y x✝¹ * A' x✝¹ x✝ * x x✝ -/ ring
  have zero (s t : ℝ) (x y : ℕ → ℝ) : bil n A' (y + (Pi.single a s + Pi.single b t)) x = bil n A' y x ∧
      bil n A' x (y + (Pi.single a s + Pi.single b t)) = bil n A' x y := by
    simp only [bil_left, dot_add, dot_single, ha, hb]; /-> ⊢ ((dot n y fun i => dot n x (A' i)) + (s * dot n x (A' a) + t * dot n x (A' b)) = dot n y fun i => dot n x (A' i)) ∧ (dot n x fun i => dot n y (A' i) + (s * A' i a + t * A' i b)) = dot n x fun i => dot n y (A' i) -/ simp [dot, z]
  have det : (l₀ a * l₁ b - l₀ b * l₁ a) * (u₀ a * u₁ b - u₀ b * u₁ a) ≠ 0 := fun e => by
    --> e : (l₀ a * l₁ b - l₀ b * l₁ a) * (u₀ a * u₁ b - u₀ b * u₁ a) = 0  ⊢ False
    have := discrim_le_zero (a := A a a) (b := A a b + A b a) (c := A b b) fun t => by
      --> t : ℝ  ⊢ 0 ≤ A a a * (t * t) + (A a b + A b a) * t + A b b
      have := B.nonneg (Pi.single a t + Pi.single b 1)
      --> this : 0 ≤ bil n A (Pi.single a t + Pi.single b 1) (Pi.single a t + Pi.single b 1)
      simp [bil_single, ha, hb] at this; /-> this : 0 ≤ t * t * A a a + t * A b a + (t * A a b + A b b) -/ linarith
    --> this : discrim (A a a) (A a b + A b a) (A b b) ≤ 0
    have k := pow_pos k0 2
    --> k : 0 < (A a b - A b a) ^ 2
    simp only [discrim, hA, z] at this k; /-> this : (l₀ a * u₀ b + l₁ a * u₁ b + 0 + (l₀ b * u₀ a + l₁ b * u₁ a + 0)) ^ 2 - 4 * (l₀ a * u₀ a + l₁ a * u₁ a + 0) * (l₀ b * u₀ b + l₁ b * u₁ b + 0) ≤ 0;  k : 0 < (l₀ a * u₀ b + l₁ a * u₁ b + 0 - (l₀ b * u₀ a + l₁ b * u₁ a + 0)) ^ 2 -/ linarith
  obtain ⟨s', t', y0, y1⟩ := kill_two ha hb (left_ne_zero_of_mul det) y
  --> s' t' : ℝ;  y0 : dot n (y + (Pi.single a s' + Pi.single b t')) l₀ = 0
  --> y1 : dot n (y + (Pi.single a s' + Pi.single b t')) l₁ = 0
  obtain ⟨s, t, x0, x1⟩ := kill_two ha hb (right_ne_zero_of_mul det) x
  --> s t : ℝ;  x0 : dot n (x + (Pi.single a s + Pi.single b t)) u₀ = 0
  --> x1 : dot n (x + (Pi.single a s + Pi.single b t)) u₁ = 0
  have ty := B.test (μ / (μ - κ)) (y + (Pi.single a s' + Pi.single b t'))
  --> ty : 2 * μ * (μ / (μ - κ)) * (bil n A (y + (Pi.single a s' + Pi.single b t')) x - dot n (y + (Pi.single a s' + Pi.single b t')) h) ≤ (μ / (μ - κ)) ^ 2 * bil n A (y + (Pi.single a s' + Pi.single b t')) (y + (Pi.single a s' + Pi.single b t')) + bil n A x x
  have X := split (x + (Pi.single a s + Pi.single b t)) (x + (Pi.single a s + Pi.single b t))
  --> X : bil n A (x + (Pi.single a s + Pi.single b t)) (x + (Pi.single a s + Pi.single b t)) = dot n (x + (Pi.single a s + Pi.single b t)) l₀ * dot n (x + (Pi.single a s + Pi.single b t)) u₀ + dot n (x + (Pi.single a s + Pi.single b t)) l₁ * dot n (x + (Pi.single a s + Pi.single b t)) u₁ + bil n A' (x + (Pi.single a s + Pi.single b t)) (x + (Pi.single a s + Pi.single b t))
  simp only [split (y + _), y0, y1, zero] at ty
  --> ty : 2 * μ * (μ / (μ - κ)) * (0 * dot n x u₀ + 0 * dot n x u₁ + bil n A' y x - …) ≤ (μ / (μ - κ)) ^ 2 * (0 * dot n … u₀ + 0 * dot n … u₁ + bil n A' y y) + bil n A x x
  simp only [x0, x1, zero] at X
  --> X : … = … * 0 + … * 0 + bil n A' x x
  simp only [dot_add, dot_single, ha, hb, za, zb, mul_zero, zero_mul, add_zero, zero_add] at ty x0 x1
  --> ty : 2 * μ * (μ / (μ - κ)) * (bil n A' y x - dot n y h) ≤ (μ / (μ - κ)) ^ 2 * bil n A' y y + bil n A x x
  --> x0 : dot n x u₀ + (s * u₀ a + t * u₀ b) = 0;  x1 : dot n x u₁ + (s * u₁ a + t * u₁ b) = 0
  have row (v : ℕ) (hv : v < n) (z : ∀ w, A' v w = 0) (c : ℝ) : bil n A (Pi.single v c) x = -c * (A v a * s + A v b * t) := by
    rw [split, bil_left, eq_neg_of_add_eq_zero_left x0, eq_neg_of_add_eq_zero_left x1]
    --> ⊢ (dot n (Pi.single v c) l₀ * -(s * u₀ a + t * u₀ b) + dot n (Pi.single v c) l₁ * -(s * u₁ a + t * u₁ b) + dot n (Pi.single v c) fun i => dot n x (A' i)) = -c * (A v a * s + A v b * t)
    simp only [dot_single hv, hA]; simp [dot, z]; /-> ⊢ c * l₀ v * (-(t * u₀ b) + -(s * u₀ a)) + c * l₁ v * (-(t * u₁ b) + -(s * u₁ a)) = -(c * ((l₀ v * u₀ a + l₁ v * u₁ a) * s + (l₀ v * u₀ b + l₁ v * u₁ b) * t)) -/ ring
  generalize e : (Pi.single a s + Pi.single b t : ℕ → ℝ) = q at X
  --> q : ℕ → ℝ;  e : Pi.single a s + Pi.single b t = q
  --> X : bil n A (x + q) (x + q) = dot n (x + q) l₀ * 0 + dot n (x + q) l₁ * 0 + bil n A' x x
  have hq : μ ^ 2 * bil n A q q ≤ κ ^ 2 * bil n A x x := by
    have tz := B.test (μ / κ ^ 2 / (A a b - A b a))
      (Pi.single a (-(2 * A b b * t + (A a b + A b a) * s)) + Pi.single b (2 * A a a * s + (A a b + A b a) * t))
    have k := mul_le_mul_of_nonneg_left S (B.nonneg q)
    --> k : bil n A q q * (4 * A a a * A b b - (A a b + A b a) ^ 2) ≤ bil n A q q * (κ * (A a b - A b a)) ^ 2
    simp only [← e, bil_add_left, bil_add_right, bil_single, dot_add, dot_single, ha, hb, za, zb, row, z, implies_true] at tz k ⊢
    --> k : (s * s * A a a + t * s * A b a + (s * t * A a b + t * t * A b b)) * … ≤ (s * s * A a a + t * s * A b a + (s * t * A a b + t * t * A b b)) * (κ * (A a b - A b a)) ^ 2
    --> ⊢ μ ^ 2 * (s * s * A a a + t * s * A b a + (s * t * A a b + t * t * A b b)) ≤ κ ^ 2 * bil n A x x
    obtain ⟨w, e⟩ : ∃ w, A a b = w + A b a := ⟨_, (sub_add_cancel ..).symm⟩
    simp only [e, add_sub_cancel_right] at tz k k0 ⊢
    --> k : (s * s * A a a + t * s * A b a + (s * t * (w + A b a) + t * t * A b b)) * (4 * A a a * A b b - (w + A b a + A b a) ^ 2) ≤ (s * s * A a a + t * s * A b a + (s * t * (w + A b a) + t * t * A b b)) * (κ * w) ^ 2
    --> k0 : 0 < w
    --> ⊢ μ ^ 2 * (s * s * A a a + t * s * A b a + (s * t * (w + A b a) + t * t * A b b)) ≤ κ ^ 2 * bil n A x x
    linear_combination (norm := skip) κ ^ 2 * tz + (μ / κ / w) ^ 2 * k
    apply le_of_eq; simp only [div_pow]; field_simp; ring
  have p := B.nonneg (κ • x + μ • q)
  --> p : 0 ≤ bil n A (κ • x + μ • q) (κ • x + μ • q)
  have d := sub_pos.2 lt
  --> d : 0 < μ - κ
  have μ0 := κ0.trans lt
  --> μ0 : 0 < μ
  simp only [bil_add_left, bil_add_right, bil_smul_left, bil_smul_right] at X p
  --> X : bil n A x x + bil n A q x + (bil n A x q + bil n A q q) = …
  --> p : 0 ≤ κ * (κ * bil n A x x + μ * bil n A q x) + μ * (κ * bil n A x q + μ * bil n A q q)
  rw [← dot]
  --> ⊢ 2 * (μ - κ) * (bil n A' y x - dot n y h) ≤ bil n A' y y + bil n A' x x
  linear_combination (norm := skip)
    ((μ - κ) / μ) ^ 2 * ty + X + 1 / κ / μ * p + (μ - κ) / κ / μ ^ 2 * hq
  apply le_of_eq; simp only [div_pow]; field_simp; ring

theorem Ball.shift (B : Ball (m + n) μ (fun v w => if m ≤ v ∧ m ≤ w then A (v - m) (w - m) else 0) x h) :
    Ball n μ A (fun i => x (m + i)) fun i => h (m + i) := fun y => by
  --> ⊢ 2 * μ * ((bil n A y fun i => x (m + i)) - ∑ i ∈ range n, y i * (fun i => h (m + i)) i) ≤ bil n A y y + bil n A (fun i => x (m + i)) fun i => x (m + i)
  simpa [bil, sum_range_add, sum_range (n := m), fun i : Fin m => i.2.not_ge] using B fun v => if m ≤ v then y (v - m) else 0

/-- `R` is `A` with its first `n` pairs of variables eliminated, at the cost `κ`. -/
def Elim (N n : ℕ) (κ : ℝ) (A R : ℕ → ℕ → ℝ) : Prop := ∀ μ x h, κ < μ → μ ≤ 19 / 22 → Ball N μ A x h → (∀ v < 2 * n, h v = 0) →
  Ball (N - 2 * n) (μ - κ) R (fun i => x (2 * n + i)) fun i => h (2 * n + i)

theorem elim_of_lu {N : ℕ} {ε κ : ℕ → ℝ} {δ R : ℕ → ℕ → ℝ} (t l u : ℕ → ℕ → ℕ → ℝ) (le : 2 * n ≤ N) (hε : Absorbs N ε δ)
    (ht : ∀ K v w, t K v w = l K 0 v * u K 0 w + l K 1 v * u K 1 w)
    (hδ : ∀ v < N, ∀ w < N, |∑ K ∈ range (min (min v w / 2) n), t K v w +
      (if n ≤ min v w / 2 then R (v - 2 * n) (w - 2 * n) else t (min v w / 2) v w) - (A v w + if v = w then ε v else 0)| ≤ δ v w)
    (S : ∀ K < n, Small (κ K) (t K (2 * K) (2 * K)) (t K (2 * K) (2 * K + 1)) (t K (2 * K + 1) (2 * K)) (t K (2 * K + 1) (2 * K + 1))) :
    Elim N n (∑ K ∈ range n, κ K) A R := fun μ x h lt h1 B h0 => by
  --> ⊢ Ball (N - 2 * n) (μ - ∑ K ∈ range n, κ K) R (fun i => x (2 * n + i)) fun i => h (2 * n + i)
  let F (J v w : ℕ) := (∑ K ∈ Ico J n, if 2 * K ≤ v ∧ 2 * K ≤ w then t K v w else 0) +
    if 2 * n ≤ v ∧ 2 * n ≤ w then R (v - 2 * n) (w - 2 * n) else 0
  have less (J : ℕ) (hJ : J ≤ n) : ∑ K ∈ range J, κ K < μ :=
    (sum_le_sum_of_subset_of_nonneg (range_mono hJ) fun K hK _ => (S K (by simpa using hK)).1.le).trans_lt lt
  have zero (J v w : ℕ) (c : min v w < 2 * J ∧ J ≤ n) : F J v w = 0 := by
    simp only [F]; rw [if_neg (by omega), add_zero]; /-> ⊢ (∑ K ∈ Ico J n, if 2 * K ≤ v ∧ 2 * K ≤ w then t K v w else 0) = 0 -/ exact sum_eq_zero fun K hK => if_neg (by simp at hK; /-> K : ℕ;  hK : J ≤ K ∧ K < n  ⊢ ¬(2 * K ≤ v ∧ 2 * K ≤ w) -/ omega)
  have succ (J : ℕ) (hJ : J < n) (v w : ℕ) : F J v w = (if 2 * J ≤ v ∧ 2 * J ≤ w then t J v w else 0) + F (J + 1) v w := by
    simp only [F, sum_eq_sum_Ico_succ_bot hJ, add_assoc]
  suffices ∀ J ≤ n, Ball N (μ - ∑ K ∈ range J, κ K) (F J) x h from .shift (by simpa [F, le] using this n le_rfl)
  intro J hJ
  --> J : ℕ;  hJ : J ≤ n
  induction J with
  | zero =>
    --> hJ : 0 ≤ n  ⊢ Ball N (μ - ∑ K ∈ range 0, κ K) (F 0) x h
    rw [sum_range_zero, sub_zero]
    --> ⊢ Ball N μ (F 0) x h
    refine B.round (less 0 hJ).le h1 hε fun v hv w hw => le_of_eq_of_le ?_ (hδ v hv w hw)
    --> v : ℕ;  hv : v < N;  w : ℕ;  hw : w < N
    --> ⊢ |F 0 v w - (A v w + if v = w then ε v else 0)| = |(∑ K ∈ range (min (min v w / 2) n), t K v w + if n ≤ min v w / 2 then R (v - 2 * n) (w - 2 * n) else t (min v w / 2) v w) - (A v w + if v = w then ε v else 0)|
    have k (J : ℕ) (hJ : J ≤ min (min v w / 2) n) : F 0 v w = ∑ K ∈ range J, t K v w + F J v w := by
      induction J with
      --> hJ : 0 ≤ min (min v w / 2) n  ⊢ F 0 v w = ∑ K ∈ range 0, t K v w + F 0 v w
      | zero => simp
      --> ih : J ≤ min (min v w / 2) n → F 0 v w = ∑ K ∈ range J, t K v w + F J v w
      --> hJ : J + 1 ≤ min (min v w / 2) n  ⊢ F 0 v w = ∑ K ∈ range (J + 1), t K v w + F (J + 1) v w
      | succ J ih => rw [ih (by omega), succ J (by omega), if_pos (by omega), sum_range_succ, add_assoc]
    rw [k _ le_rfl]; congr 3
    --> ⊢ F (min (min v w / 2) n) v w = if n ≤ min v w / 2 then R (v - 2 * n) (w - 2 * n) else t (min v w / 2) v w
    split_ifs with c
    --> c : n ≤ min v w / 2  ⊢ F (min (min v w / 2) n) v w = R (v - 2 * n) (w - 2 * n)
    · simp only [min_eq_right c, F, Ico_self, sum_empty, zero_add]; /-> ⊢ (if 2 * n ≤ v ∧ 2 * n ≤ w then R (v - 2 * n) (w - 2 * n) else 0) = R (v - 2 * n) (w - 2 * n) -/ exact if_pos (by omega)
    --> c : ¬n ≤ min v w / 2  ⊢ F (min (min v w / 2) n) v w = t (min v w / 2) v w
    · rw [min_eq_left (by omega), succ _ (by omega), if_pos (by omega), zero _ _ _ (by omega), add_zero]
  | succ J ih =>
    --> ih : J ≤ n → Ball N (μ - ∑ K ∈ range J, κ K) (F J) x h;  hJ : J + 1 ≤ n
    --> ⊢ Ball N (μ - ∑ K ∈ range (J + 1), κ K) (F (J + 1)) x h
    rw [sum_range_succ, ← sub_sub]
    --> ⊢ Ball N (μ - ∑ x ∈ range J, κ x - κ J) (F (J + 1)) x h
    let cut (f : ℕ → ℝ) (v : ℕ) := if 2 * J ≤ v then f v else 0
    refine (ih (by omega)).pivot (a := 2 * J) (b := 2 * J + 1) (by omega) (by omega) (cut (l J 0)) (cut (u J 0)) (cut (l J 1)) (cut (u J 1))
      (fun v w => ?_) (fun v => ?_) (h0 _ (by omega)) (h0 _ (by omega)) ?_ (by linarith [sum_range_succ κ J, less _ hJ])
    --> v w : ℕ  ⊢ F J v w = cut (l J 0) v * cut (u J 0) w + cut (l J 1) v * cut (u J 1) w + F (J + 1) v w
    · by_cases c : 2 * J ≤ v <;> by_cases d : 2 * J ≤ w <;> simp [succ J hJ, cut, c, d, ht]
    --> v : ℕ
    --> ⊢ F (J + 1) (2 * J) v = 0 ∧ F (J + 1) (2 * J + 1) v = 0 ∧ F (J + 1) v (2 * J) = 0 ∧ F (J + 1) v (2 * J + 1) = 0
    · and_intros <;> exact zero _ _ _ (by omega)
    --> ⊢ Small (κ J) (F J (2 * J) (2 * J)) (F J (2 * J) (2 * J + 1)) (F J (2 * J + 1) (2 * J)) (F J (2 * J + 1) (2 * J + 1))
    · simpa (disch := omega) only [succ J hJ, zero (J + 1), if_pos, add_zero] using S J hJ

end
end SG.Kern
end

section -- Cert.Basic
/-! Checked tables, Frobenius norms and the enumeration of hard links (helper3). -/

namespace SG.Cert
open Numerics Finset Kern
set_option maxHeartbeats 100000
set_option autoImplicit false
noncomputable section

variable {n m k i j a b d top : ℕ} {f T : ℕ → ℕ → ℕ} {v x y : ℕ → ℝ} {Z : ℕ → ℕ → ℝ}

def ssq (n : ℕ) (x : ℕ → ℝ) : ℝ := ∑ i ∈ range n, x i ^ 2

theorem ssq_nonneg (n : ℕ) (x : ℕ → ℝ) : 0 ≤ ssq n x := by unfold ssq; positivity

theorem ssq_add : ssq (n + m) x = ssq n x + ssq m fun i => x (n + i) := sum_range_add ..

theorem le_ssq (h : i < n) (x : ℕ → ℝ) : x i ^ 2 ≤ ssq n x :=
  single_le_sum (fun i _ => sq_nonneg (x i)) (mem_range.2 h)

theorem dot_sq : dot n x y ^ 2 ≤ ssq n x * ssq n y := sum_mul_sq_le_sq_mul_sq ..

theorem dot_near {e : ℝ} (h : ∀ j < m, |x j - y j| ≤ e) (v : ℕ → ℝ) :
    (dot m v x - dot m v y) ^ 2 ≤ ssq m v * (m * e ^ 2) := by
  have k : ssq m (x - y) ≤ ssq m fun _ => e :=
    sum_le_sum fun j hj => sq_le_sq.2 ((h j (mem_range.1 hj)).trans (le_abs_self e))
  --> k : ssq m (x - y) ≤ ssq m fun x => e
  simpa [dot, ssq, mul_sub] using dot_sq.trans (mul_le_mul_of_nonneg_left k (ssq_nonneg m v))

theorem quot_mem (a : ℕ) (h : 0 < d) : d * (a / d : ℕ) ≤ (a : ℝ) ∧ (a : ℝ) < d * ((a / d : ℕ) + 1) :=
  ⟨mod_cast a.mul_div_le d, mod_cast Nat.lt_mul_div_succ a h⟩

theorem diff_eq (h : 0 < a - b) : ((a - b : ℕ) : ℝ) = a - b := Nat.cast_sub (by omega)

theorem round_mem (h : 0 < k) (e : k = (a - b) / d) : d * k ≤ (a - b : ℝ) ∧ (a - b : ℝ) < d * (k + 1) := by
  have p := Nat.div_pos_iff.1 (e ▸ h)
  --> p : 0 < d ∧ d ≤ a - b
  rw [e, ← diff_eq (p.1.trans_le p.2)]; /-> ⊢ ↑d * ↑((a - b) / d) ≤ ↑(a - b) ∧ ↑(a - b) < ↑d * (↑((a - b) / d) + 1) -/ exact quot_mem _ p.1

theorem index_eq (hi : i < n) (hj : j < m) : (i * m + j) / m = i ∧ (i * m + j) % m = j ∧ i * m + j < n * m :=
  ⟨Nat.div_eq_of_lt_le (by omega) (by rw [add_mul]; omega), Nat.mul_add_mod_of_lt hj,
    lt_of_lt_of_le (by rw [Nat.succ_mul]; omega) (Nat.mul_le_mul_right m hi)⟩

theorem all_pos {X : ℕ → ℕ} (h : 0 < 1 - ∑ p ∈ range n, (1 - X p)) (hi : i < n) : 0 < X i := by
  have := single_le_sum_of_canonicallyOrdered (f := fun p => 1 - X p) (mem_range.2 hi); /-> this : 1 - X i ≤ ∑ j ∈ range n, (1 - X j) -/ omega

theorem ite_pos_eq {c : Prop} [Decidable c] (h : 0 < if c then a else 0) : c ∧ (if c then a else 0) = a :=
  have k := (ite_ne_right_iff.1 h.ne').1; ⟨k, if_pos k⟩

theorem grid_spec (h : 0 < c_grid n m top f n 0) (hi : i < n) (hj : j < m) :
    c_grid n m top f i j = f i j ∧ 0 < c_grid n m top f i j := by
  have e := index_eq hi hj
  --> e : (i * m + j) / m = i ∧ (i * m + j) % m = j ∧ i * m + j < n * m
  have k := all_pos (h.trans_eq (if_neg n.lt_irrefl)) e.2.2
  --> k : 0 < c_clip (f ((i * m + j) / m) ((i * m + j) % m)) top
  simp only [c_grid, hi, e, if_true] at k ⊢
  --> k : 0 < c_clip (f i j) top  ⊢ c_clip (f i j) top = f i j ∧ 0 < c_clip (f i j) top
  exact ⟨(ite_pos_eq k).2, k⟩

theorem norm_pos {mid u : ℕ} : 0 < c_norm n mid u f := by simp only [c_norm]; split_ifs <;> omega

theorem norm_spec {mid u r : ℕ} (e : c_norm n mid u f = r) (h : r < 4194304) (hu : 0 < u) (hm : 4194304 ≤ mid / u)
    (sym : ∀ i j, Z i j = Z j i) (hZ : ∀ i j, j ≤ i → 0 < f i j → Z i j = f i j - mid) (v : ℕ → ℝ) :
    |bil n Z v v| ≤ r * u * ssq n v := by
  let g (i j : ℕ) := min (c_dist (f i j) mid / u + 1) 4194304
  have le : 2 * ∑ i ∈ range n, ∑ j ∈ range (i + 1), g i j * g i j ≤ r * r := by
    simp only [c_norm] at e; split_ifs at e with k
    --> k : 2 * ∑ i ∈ range n, ∑ j ∈ range (i + 1), c_sq (min (c_dist (f i j) mid / u + 1) 4194304) ≤ (c_sqrt (2 * ∑ i ∈ range n, ∑ j ∈ range (i + 1), c_sq (min (c_dist (f i j) mid / u + 1) 4194304)) + 1) * (c_sqrt (2 * ∑ i ∈ range n, ∑ j ∈ range (i + 1), c_sq (min (c_dist (f i j) mid / u + 1) 4194304)) + 1)
    --> e : c_sqrt (2 * ∑ i ∈ range n, ∑ j ∈ range (i + 1), c_sq (min (c_dist (f i j) mid / u + 1) 4194304)) + 1 = r
    exacts [e ▸ k, by omega]
  have one (i j : ℕ) (hi : i < n) (hj : j < i + 1) : Z i j ^ 2 ≤ u ^ 2 * (g i j * g i j) := by
    have p := single_le_sum_of_canonicallyOrdered (f := fun i => ∑ j ∈ range (i + 1), g i j * g i j) (mem_range.2 hi)
    --> p : ∑ j ∈ range (i + 1), g i j * g i j ≤ ∑ j ∈ range n, ∑ j_1 ∈ range (j + 1), g j j_1 * g j j_1
    have q := single_le_sum_of_canonicallyOrdered (f := fun j => g i j * g i j) (mem_range.2 hj)
    --> q : g i j * g i j ≤ ∑ j ∈ range (i + 1), g i j * g i j
    have : g i j ≤ r := Nat.mul_self_le_mul_self_iff.1 (le_trans (by linarith [Nat.zero_le (g i j * g i j)]) le)
    have e : g i j = c_dist (f i j) mid / u + 1 := min_eq_left ((min_lt_iff.1 (this.trans_lt h)).resolve_right (lt_irrefl _)).le
    clear_value g
    have k : |Z i j| = c_dist (f i j) mid := by
      rw [hZ i j (by omega) (Nat.pos_of_ne_zero fun z => by simp [z, c_dist] at e; /-> z : f i j = 0;  e : g i j = mid / u + 1  ⊢ False -/ omega)]
      --> ⊢ |↑(f i j) - ↑mid| = ↑(c_dist (f i j) mid)
      obtain k | k := le_total (f i j) mid <;> simp [c_dist, k, abs_of_nonpos]
    rw [← sq_abs, k, e, ← sq, ← mul_pow]; gcongr; /-> ⊢ ↑(c_dist (f i j) mid) ≤ ↑u * ↑(c_dist (f i j) mid / u + 1) -/ exact_mod_cast (quot_mem _ hu).2.le
  have all (m : ℕ) (hm : m ≤ n) :
      ∑ i ∈ range m, ssq m (Z i) ≤ 2 * ∑ i ∈ range m, ∑ j ∈ range (i + 1), (u ^ 2 * (g i j * g i j) : ℝ) := by
    induction m with
    --> hm : 0 ≤ n
    --> ⊢ ∑ i ∈ range 0, ssq 0 (Z i) ≤ 2 * ∑ i ∈ range 0, ∑ j ∈ range (i + 1), ↑u ^ 2 * (↑(g i j) * ↑(g i j))
    | zero => simp
    | succ m ih =>
      --> ih : m ≤ n → ∑ i ∈ range m, ssq m (Z i) ≤ 2 * ∑ i ∈ range m, ∑ j ∈ range (i + 1), ↑u ^ 2 * (↑(g i j) * ↑(g i j))
      --> hm : m + 1 ≤ n  ⊢ ∑ i ∈ range (m + 1), ssq (m + 1) (Z i) ≤ 2 * ∑ i ∈ range (m + 1), …
      have := sum_le_sum (s := range m) fun j hj => one m j hm (by grind)
      --> this : ∑ i ∈ range m, Z m i ^ 2 ≤ ∑ i ∈ range m, ↑u ^ 2 * (↑(g m i) * ↑(g m i))
      simp only [ssq, sum_range_succ _ m, sum_add_distrib, sym _ m] at *
      --> ih : m ≤ n → ∑ i ∈ range m, ∑ i_1 ∈ range m, Z i i_1 ^ 2 ≤ …
      --> ⊢ ∑ x ∈ range m, ∑ i ∈ range m, Z x i ^ 2 + ∑ x ∈ range m, Z m x ^ 2 + (∑ x ∈ range m, Z m x ^ 2 + Z m m ^ 2) ≤ 2 * (∑ i ∈ range m, … + (∑ j ∈ range m, ↑u ^ 2 * (↑(g m j) * ↑(g m j)) + ↑u ^ 2 * (↑(g m m) * ↑(g m m))))
      linarith [ih (by omega), one m m hm (by omega), sq_nonneg (Z m m)]
  have p := ssq_nonneg n v
  --> p : 0 ≤ ssq n v
  apply abs_le_of_sq_le_sq _ (by positivity)
  --> ⊢ bil n Z v v ^ 2 ≤ (↑r * ↑u * ssq n v) ^ 2
  rify at le
  --> le : 2 * ∑ x ∈ range n, ∑ x_1 ∈ range (x + 1), ↑(g x x_1) * ↑(g x x_1) ≤ ↑r * ↑r
  grw [bil_left, dot_sq, ssq.eq_1 n fun _ => dot .., sum_le_sum fun _ _ => dot_sq, ← mul_sum, all n le_rfl]
  --> ⊢ ssq n v * (ssq n v * (2 * ∑ i ∈ range n, ∑ j ∈ range (i + 1), ↑u ^ 2 * (↑(g i j) * ↑(g i j)))) ≤ (↑r * ↑u * ssq n v) ^ 2
  simp only [← mul_sum]
  --> ⊢ ssq n v * (ssq n v * (2 * (↑u ^ 2 * ∑ i ∈ range n, ∑ i_1 ∈ range (i + 1), ↑(g i i_1) * ↑(g i i_1)))) ≤ (↑r * ↑u * ssq n v) ^ 2
  grw [mul_left_comm 2, le]; /-> ⊢ ssq n v * (ssq n v * (↑u ^ 2 * (↑r * ↑r))) ≤ (↑r * ↑u * ssq n v) ^ 2 -/ linarith

/-- One of the two variables of each link vanishes. -/
def Pat (v : ℕ → ℝ) : Prop := ∀ i j, j < i → i / 2 = j / 2 → v i * v j = 0

def full (T : ℕ → ℕ → ℕ) (i j : ℕ) : ℝ := T (max i j) (min i j) - 2 ^ 29

theorem full_symm (i j : ℕ) : full T i j = full T j i := by rw [full, full, max_comm, min_comm]

theorem full_eq (h : j ≤ i) : full T i j = T i j - 2 ^ 29 := by simp [full, h]

def Copos (k : ℕ) (T : ℕ → ℕ → ℕ) : Prop := ∀ v, Pat v → 0 ≤ bil (2 * k) (full T) v v

theorem schur_spec {t p : ℕ} (h : 0 < c_schur t a b p) : c_schur t a b p ≤ (t - (a - 2 ^ 29) * (b - 2 ^ 29) / p : ℝ) ∧
    (c_schur t a b p < 2 ^ 30 → (t - (a - 2 ^ 29) * (b - 2 ^ 29) / p : ℝ) ≤ c_schur t a b p + 1) := by
  unfold c_schur at *
  --> h : 0 < min ((t * p + (a + b) * 536870912 - (a * b + 288230376151711744)) / p) 1073741824
  --> ⊢ ↑(min ((t * p + (a + b) * 536870912 - (a * b + 288230376151711744)) / p) 1073741824) ≤ … ∧ (min ((t * p + (a + b) * 536870912 - (a * b + 288230376151711744)) / p) 1073741824 < 2 ^ 30 → … ≤ ↑(min ((t * p + (a + b) * 536870912 - (a * b + 288230376151711744)) / p) 1073741824) + 1)
  generalize e : _ / p = q at *
  --> q : ℕ;  e : (t * p + (a + b) * 536870912 - (a * b + 288230376151711744)) / p = q
  --> h : 0 < min q 1073741824
  --> ⊢ ↑(min q 1073741824) ≤ … ∧ (min q 1073741824 < 2 ^ 30 → … ≤ ↑(min q 1073741824) + 1)
  have ⟨lo, hi⟩ := round_mem (by omega) e.symm
  --> lo : ↑p * ↑q ≤ ↑(t * p + (a + b) * 536870912) - ↑(a * b + 288230376151711744)
  --> hi : ↑(t * p + (a + b) * 536870912) - ↑(a * b + 288230376151711744) < ↑p * (↑q + 1)
  have hp : (0 : ℝ) < p := mod_cast (Nat.div_pos_iff.1 ((lt_min_iff.1 h).1.trans_eq e.symm)).1
  push_cast at lo hi
  --> lo : ↑p * ↑q ≤ ↑t * ↑p + (↑a + ↑b) * 536870912 - (↑a * ↑b + 288230376151711744)
  --> hi : ↑t * ↑p + (↑a + ↑b) * 536870912 - (↑a * ↑b + 288230376151711744) < ↑p * (↑q + 1)
  refine ⟨?_, fun k => ?_⟩
  --> ⊢ ↑(min q 1073741824) ≤ ↑t - (↑a - 2 ^ 29) * (↑b - 2 ^ 29) / ↑p
  · grw [min_le_left, le_sub_comm, div_le_iff₀ hp]; /-> ⊢ (↑a - 2 ^ 29) * (↑b - 2 ^ 29) ≤ (↑t - ↑q) * ↑p -/ linarith
  --> k : min q 1073741824 < 2 ^ 30  ⊢ ↑t - (↑a - 2 ^ 29) * (↑b - 2 ^ 29) / ↑p ≤ ↑(min q 1073741824) + 1
  · rw [min_eq_left (by omega), sub_le_comm, le_div_iff₀ hp]; /-> ⊢ (↑t - (↑q + 1)) * ↑p ≤ (↑a - 2 ^ 29) * (↑b - 2 ^ 29) -/ linarith

def Border (k e : ℕ) (T : ℕ → ℕ → ℕ) : Prop := ∀ v, Pat v → ∀ t : ℝ, 0 ≤ bil (2 * k) (full T) v v + 2 * t * dot (2 * k) v (full T e) + t ^ 2 * full T e e

theorem elim_spec {e : ℕ} {U : ℕ → ℕ → ℕ} (H : Copos k U) (hk : 0 < 2 * k) (he : 2 * k ≤ e)
    (hU : ∀ i < 2 * k, ∀ j ≤ i, 0 < U i j → U i j = c_schur (T i j) (T e i) (T e j) (T e e - 536870912) - c_eq i j (2 * k)) : Border k e T := by
  intro v hv t
  --> v : ℕ → ℝ;  hv : Pat v;  t : ℝ
  --> ⊢ 0 ≤ bil (2 * k) (full T) v v + 2 * t * dot (2 * k) v (full T e) + t ^ 2 * full T e e
  generalize ep : T e e - 536870912 = p at hU
  --> p : ℕ;  ep : T e e - 536870912 = p
  --> hU : ∀ i < 2 * k, ∀ j ≤ i, 0 < U i j → U i j = c_schur (T i j) (T e i) (T e j) p - c_eq i j (2 * k)
  have top (i : ℕ) (hi : i < 2 * k) : (U i i : ℝ) < 2 ^ 30 := by
    obtain z | z := (U i i).eq_zero_or_pos
    --> z : U i i = 0
    · simp [z]
    --> z : U i i > 0
    rw [hU i hi i le_rfl z, c_schur, c_eq, if_pos rfl]
    --> ⊢ ↑(min ((T i i * p + (T e i + T e i) * 536870912 - (T e i * T e i + 288230376151711744)) / p) 1073741824 - 2 * k) < 2 ^ 30
    exact (Nat.cast_lt.2 ((Nat.sub_le_sub_right (min_le_right ..) _).trans_lt (Nat.sub_lt (by decide) hk))).trans_eq (by norm_num)
  have : 0 < p := by
    have h := H (Pi.single 0 1) fun i _ h _ => by simp [h.ne_zero]
    --> h : 0 ≤ bil (2 * k) (full U) (Pi.single 0 1) (Pi.single 0 1)
    simp only [bil_single, hk, full_eq le_rfl] at h
    --> h : 0 ≤ 1 * 1 * (↑(U 0 0) - 2 ^ 29)
    replace h : 0 < U 0 0 := by rify; /-> ⊢ 0 < ↑(U 0 0) -/ linarith only [h]
    rw [hU 0 hk 0 le_rfl h, c_schur] at h
    --> h : 0 < min ((T 0 0 * p + (T e 0 + T e 0) * 536870912 - (T e 0 * T e 0 + 288230376151711744)) / p) 1073741824 - c_eq 0 0 (2 * k)
    exact (Nat.div_pos_iff.1 (lt_min_iff.1 (h.trans_le (Nat.sub_le ..))).1).1
  replace ep : T e e = p + 536870912 := by omega
  have one (i j : ℕ) (hi : i < 2 * k) (hj : j < 2 * k) : v i * full U i j * v j + (if i = j then 2 * k * v i ^ 2 else 0) +
      v i * full T e i * (v j * full T e j) / p ≤ v i * full T i j * v j + (v i ^ 2 + v j ^ 2) / 2 := by
    wlog le : j ≤ i generalizing i j
    --> this : ∀ (i j : ℕ), i < 2 * k → j < 2 * k → j ≤ i → (v i * full U i j * v j + if i = j then 2 * ↑k * v i ^ 2 else 0) + v i * full T e i * (v j * full T e j) / ↑p ≤ v i * full T i j * v j + (v i ^ 2 + v j ^ 2) / 2
    --> le : ¬j ≤ i
    · have := this j i hj hi (by omega)
      --> this : (v j * full U j i * v i + if j = i then 2 * ↑k * v j ^ 2 else 0) + v j * full T e j * (v i * full T e i) / ↑p ≤ v j * full T j i * v i + (v j ^ 2 + v i ^ 2) / 2
      rw [if_neg (by omega)] at this ⊢; simp only [full_symm i j]; /-> this : v j * full U j i * v i + 0 + … ≤ …  ⊢ v i * full U j i * v j + 0 + … ≤ v i * full T j i * v j + (v i ^ 2 + v j ^ 2) / 2 -/ linear_combination this
    --> le : j ≤ i
    by_cases c : j < i ∧ i / 2 = j / 2
    --> c : j < i ∧ i / 2 = j / 2
    · rw [if_neg c.1.ne']
      --> ⊢ v i * full U i j * v j + 0 + … ≤ …
      linear_combination (full U i j - full T i j + full T e i * full T e j / p) * hv i j c.1 c.2 + (sq_nonneg (v i) + sq_nonneg (v j)) / 2
    --> c : ¬(j < i ∧ i / 2 = j / 2)
    have test (t : ℝ) := H (Pi.single i 1 + Pi.single j t) fun a b _ _ => by
      --> a b : ℕ;  x✝¹ : b < a;  x✝ : a / 2 = b / 2
      --> ⊢ (Pi.single i 1 + Pi.single j t) a * (Pi.single i 1 + Pi.single j t) b = 0
      simp only [Pi.add_apply, Pi.single_apply]; /-> ⊢ ((if a = i then 1 else 0) + if a = j then t else 0) * ((if b = i then 1 else 0) + if b = j then t else 0) = 0 -/ split_ifs <;> first | omega | simp
    --> test : ∀ (t : ℝ), 0 ≤ bil (2 * k) (full U) (Pi.single i 1 + Pi.single j t) (Pi.single i 1 + Pi.single j t)
    simp only [bil_add_left, bil_add_right, bil_single, hi, hj, full_symm j i, full_eq, le, le_refl] at test
    --> test : ∀ (t : ℝ), 0 ≤ 1 * 1 * (↑(U i i) - 2 ^ 29) + t * 1 * (↑(U i j) - 2 ^ 29) + (1 * t * (↑(U i j) - 2 ^ 29) + t * t * (↑(U j j) - 2 ^ 29))
    have p0 : 0 < U i j := by rify; /-> ⊢ 0 < ↑(U i j) -/ linarith [test 1, top i hi, top j hj]
    have p1 : U i j < 2 ^ 30 := by rify; /-> ⊢ ↑(U i j) < 2 ^ 30 -/ linarith [test (-1), top i hi, top j hj]
    simp only [full_eq, le, hi.le.trans he, hj.le.trans he]
    --> ⊢ (v i * (↑(U i j) - 2 ^ 29) * v j + …) + v i * (↑(T e i) - 2 ^ 29) * (v j * (↑(T e j) - 2 ^ 29)) / ↑p ≤ v i * (↑(T i j) - 2 ^ 29) * v j + (v i ^ 2 + v j ^ 2) / 2
    have eq := hU i hi j le p0
    --> eq : U i j = c_schur (T i j) (T e i) (T e j) p - c_eq i j (2 * k)
    rw [eq] at p0 p1 ⊢
    --> p0 : 0 < c_schur (T i j) (T e i) (T e j) p - c_eq i j (2 * k)
    --> p1 : c_schur (T i j) (T e i) (T e j) p - c_eq i j (2 * k) < 2 ^ 30
    --> ⊢ (v i * (↑(c_schur (T i j) (T e i) (T e j) p - c_eq i j (2 * k)) - 2 ^ 29) * v j + …) + … ≤ …
    have ⟨lo, hi⟩ := schur_spec (p0.trans_le (Nat.sub_le ..))
    --> lo : ↑(c_schur (T i j) (T e i) (T e j) p) ≤ ↑(T i j) - (↑(T e i) - 2 ^ 29) * (↑(T e j) - 2 ^ 29) / ↑p
    --> hi : c_schur (T i j) (T e i) (T e j) p < 2 ^ 30 → ↑(T i j) - (↑(T e i) - 2 ^ 29) * (↑(T e j) - 2 ^ 29) / ↑p ≤ ↑(c_schur (T i j) (T e i) (T e j) p) + 1
    rw [diff_eq p0]; unfold c_eq at p1 ⊢; split_ifs at p1 ⊢ with c
    --> c : i = j;  p1 : c_schur (T i j) (T e i) (T e j) p - 2 * k < 2 ^ 30
    --> ⊢ v i * (↑(c_schur (T i j) (T e i) (T e j) p) - ↑(2 * k) - 2 ^ 29) * v j + 2 * ↑k * v i ^ 2 + … ≤ …
    · subst c; push_cast; linear_combination v i ^ 2 * lo + sq_nonneg (v i)
    --> c : ¬i = j;  p1 : c_schur (T i j) (T e i) (T e j) p - 0 < 2 ^ 30
    --> ⊢ v i * (↑(c_schur (T i j) (T e i) (T e j) p) - ↑0 - 2 ^ 29) * v j + 0 + … ≤ …
    · linear_combination (v i + v j) ^ 2 / 4 * lo + (v i - v j) ^ 2 / 4 * hi p1 + sq_nonneg (v i + v j) / 4
  have s := sum_le_sum fun i hi => sum_le_sum fun j hj => one i j (mem_range.1 hi) (mem_range.1 hj)
  --> s : ∑ i ∈ range (2 * k), ∑ i_1 ∈ range (2 * k), ((v i * full U i i_1 * v i_1 + if i = i_1 then 2 * ↑k * v i ^ 2 else 0) + v i * full T e i * (v i_1 * full T e i_1) / ↑p) ≤ ∑ i ∈ range (2 * k), ∑ i_1 ∈ range (2 * k), (v i * full T i i_1 * v i_1 + (v i ^ 2 + v i_1 ^ 2) / 2)
  simp +contextual only [sum_add_distrib, sum_ite_eq, if_true, ← sum_div, ← mul_sum, ← sum_mul, sum_const, card_range, nsmul_eq_mul] at s
  --> s : ∑ x ∈ range (2 * k), ∑ x_1 ∈ range (2 * k), v x * full U x x_1 * v x_1 + 2 * ↑k * ∑ i ∈ range (2 * k), v i ^ 2 + ((∑ i ∈ range (2 * k), v i * full T e i) * ∑ i ∈ range (2 * k), v i * full T e i) / ↑p ≤ ∑ x ∈ range (2 * k), ∑ x_1 ∈ range (2 * k), v x * full T x x_1 * v x_1 + (↑(2 * k) * ∑ i ∈ range (2 * k), v i ^ 2 + ↑(2 * k) * ∑ i ∈ range (2 * k), v i ^ 2) / 2
  have q := H v hv
  --> q : 0 ≤ bil (2 * k) (full U) v v
  have r : 0 ≤ (dot (2 * k) v (full T e) + t * p) ^ 2 / p := div_nonneg (sq_nonneg _) p.cast_nonneg
  rw [show full T e e = p by rw [full_eq le_rfl, ep]; /-> ⊢ ↑(p + 536870912) - 2 ^ 29 = ↑p -/ norm_num]
  --> ⊢ 0 ≤ bil (2 * k) (full T) v v + 2 * t * dot (2 * k) v (full T e) + t ^ 2 * ↑p
  rw [show ∀ d : ℝ, (d + t * p) ^ 2 / p = d * d / p + 2 * t * d + t ^ 2 * p by intro; field] at r
  --> r : 0 ≤ dot (2 * k) v (full T e) * dot (2 * k) v (full T e) / ↑p + 2 * t * dot (2 * k) v (full T e) + t ^ 2 * ↑p
  unfold bil dot at *; push_cast at s; linarith

theorem Copos.step (H : ∀ e < 2, Border k (2 * k + e) T) : Copos (k + 1) T := fun v hv => by
  --> ⊢ 0 ≤ bil (2 * (k + 1)) (full T) v v
  have s (n : ℕ) : bil (n + 1) (full T) v v = bil n (full T) v v + 2 * v n * dot n v (full T n) + v n ^ 2 * full T n n := by
    simp only [bil, dot, sum_range_succ, sum_add_distrib, full_symm _ n, mul_right_comm _ (full T n _), mul_comm (v _) (v n), mul_assoc (v n), ← mul_sum]; /-> ⊢ ∑ x ∈ range n, ∑ j ∈ range n, v x * full T x j * v j + v n * ∑ i ∈ range n, v i * full T n i + v n * (∑ i ∈ range n, v i * full T n i + v n * full T n n) = ∑ x ∈ range n, ∑ j ∈ range n, v x * full T x j * v j + 2 * v n * ∑ i ∈ range n, v i * full T n i + v n ^ 2 * full T n n -/ ring
  have z := hv (2 * k + 1) (2 * k) (by omega) (by omega)
  --> z : v (2 * k + 1) * v (2 * k) = 0
  rw [show 2 * (k + 1) = 2 * k + 1 + 1 by ring, s, s, dot.eq_1 (_ + 1), sum_range_succ, ← dot]
  --> ⊢ 0 ≤ bil (2 * k) (full T) v v + 2 * v (2 * k) * dot (2 * k) v (full T (2 * k)) + v (2 * k) ^ 2 * full T (2 * k) (2 * k) + 2 * v (2 * k + 1) * (dot (2 * k) v (full T (2 * k + 1)) + v (2 * k) * full T (2 * k + 1) (2 * k)) + v (2 * k + 1) ^ 2 * full T (2 * k + 1) (2 * k + 1)
  obtain z | z := mul_eq_zero.1 z
  --> z : v (2 * k + 1) = 0
  · simpa [z] using H 0 two_pos v hv (v (2 * k))
  --> z : v (2 * k) = 0
  · simpa [z] using H 1 one_lt_two v hv (v (2 * k + 1))

theorem sq_le_pow (n : ℕ) : 8 * n ^ 2 ≤ 9 * 2 ^ n := by
  obtain h | h := lt_or_ge n 3
  --> h : n < 3
  · revert n; /-> ⊢ ∀ n < 3, 8 * n ^ 2 ≤ 9 * 2 ^ n -/ decide
  --> h : 3 ≤ n
  induction n, h using Nat.le_induction with
  --> ⊢ 8 * 3 ^ 2 ≤ 9 * 2 ^ 3
  | base => decide
  --> ih : 8 * n ^ 2 ≤ 9 * 2 ^ n  ⊢ 8 * (n + 1) ^ 2 ≤ 9 * 2 ^ (n + 1)
  | succ n h ih => linear_combination 2 * ih + 8 * (n + 1) * h

/-- The matrix of node `t` at depth `d`, where `n` links are left. -/
def node (k S : ℕ) (T : ℕ → ℕ → ℕ) (n d t i j : ℕ) : ℕ := c_tree.U k T S (d * S + c_slot (2 * n) t i j)

theorem slot_lt (h : n + d = k) (ha : a < 2 ^ d) (hi : i < 2 * n) (hj : j < 2 * n) : c_slot (2 * n) a i j < 9 * 2 ^ k / 2 :=
  (index_eq (index_eq ha hi).2.2 hj).2.2.trans_le ((Nat.le_div_iff_mul_le two_pos).2 (by subst h; /-> ⊢ 2 ^ d * (2 * n) * (2 * n) * 2 ≤ 9 * 2 ^ (n + d) -/ linear_combination 2 ^ d * sq_le_pow n))

theorem node_eq {S : ℕ} (hS : 9 * 2 ^ k / 2 = S) (h : n + d = k) (ha : a < 2 ^ d) (hi : i < 2 * n) (hj : j < 2 * n) :
    letI x := node k S T n d a i j; letI P := node k S T (n + 1) (d - 1) (a / 2); letI e := 2 * n + a % 2
    (d = 0 → x = T i j) ∧ (d ≠ 0 → 0 < x → x = c_schur (P i j) (P e i) (P e j) (P e e - 536870912) - c_eq i j (2 * n)) := by
  have r := index_eq d.lt_succ_self (hS ▸ slot_lt h ha hi hj)
  --> r : (d * S + c_slot (2 * n) a i j) / S = d ∧ (d * S + c_slot (2 * n) a i j) % S = c_slot (2 * n) a i j ∧ d * S + c_slot (2 * n) a i j < d.succ * S
  have s := index_eq ha hi
  --> s : (a * (2 * n) + i) / (2 * n) = a ∧ (a * (2 * n) + i) % (2 * n) = i ∧ a * (2 * n) + i < 2 ^ d * (2 * n)
  have t := index_eq s.2.2 hj
  --> t : ((a * (2 * n) + i) * (2 * n) + j) / (2 * n) = a * (2 * n) + i ∧ ((a * (2 * n) + i) * (2 * n) + j) % (2 * n) = j ∧ (a * (2 * n) + i) * (2 * n) + j < 2 ^ d * (2 * n) * (2 * n)
  rw [← c_slot] at t
  --> t : c_slot (2 * n) a i j / (2 * n) = a * (2 * n) + i ∧ c_slot (2 * n) a i j % (2 * n) = j ∧ c_slot (2 * n) a i j < 2 ^ d * (2 * n) * (2 * n)
  rw [node, c_tree.U]; simp only [r.1, r.2.1, Nat.sub_eq_of_eq_add h.symm, t.1, t.2.1, s.1, s.2.1]
  refine ⟨by rintro rfl; rw [if_pos rfl, if_pos (Nat.lt_one_iff.1 ha)], fun z p => ?_⟩
  --> z : d ≠ 0  ⊢ (long)
  rw [if_neg z] at p ⊢
  obtain ⟨d, rfl⟩ := Nat.exists_eq_add_one_of_ne_zero z
  --> h : n + (d + 1) = k;  ha : a < 2 ^ (d + 1)
  --> r : ((d + 1) * S + c_slot (2 * n) a i j) / S = d + 1 ∧ ((d + 1) * S + c_slot (2 * n) a i j) % S = c_slot (2 * n) a i j ∧ (d + 1) * S + c_slot (2 * n) a i j < (d + 1).succ * S
  --> s : (a * (2 * n) + i) / (2 * n) = a ∧ (a * (2 * n) + i) % (2 * n) = i ∧ a * (2 * n) + i < 2 ^ (d + 1) * (2 * n)
  --> t : … ∧ c_slot (2 * n) a i j % (2 * n) = j ∧ c_slot (2 * n) a i j < 2 ^ (d + 1) * (2 * n) * (2 * n)
  --> z : d + 1 ≠ 0  ⊢ (long)
  have lt {i j : ℕ} (hi : i < 2 * n + 2) (hj : j < 2 * n + 2) (r : ℕ) : d * S + c_slot (2 * n + 2) (a / 2) i j < (d + 1) * S + r := by
    rw [d.succ_mul]
    --> ⊢ d * S + c_slot (2 * n + 2) (a / 2) i j < d * S + S + r
    exact Nat.lt_add_right _ (Nat.add_lt_add_left (hS ▸ slot_lt (n := n + 1) ((n.succ_add d).trans h) (Nat.div_lt_of_lt_mul (pow_succ' 2 d ▸ ha)) hi hj) _)
  rw [(ite_pos_eq p).2]
  simp only [node, Nat.mul_succ, Nat.add_sub_cancel, lt, Nat.lt_add_right 2 hi, Nat.lt_add_right 2 hj, Nat.add_lt_add_left (a.mod_lt two_pos), if_true]

theorem tree_sound : 0 < c_tree k T → Copos k T := by
  obtain _ | k := k
  --> ⊢ 0 < c_tree 0 T → Copos 0 T
  · simp [Copos, bil]
  --> ⊢ 0 < c_tree (k + 1) T → Copos (k + 1) T
  simp only [c_tree, if_neg k.succ_ne_zero, Nat.add_sub_cancel]
  --> ⊢ 0 < 1 - ∑ x ∈ range (2 ^ (k + 1)), (1 - (c_tree.U (k + 1) T (9 * 2 ^ (k + 1) / 2) (k * (9 * 2 ^ (k + 1) / 2) + c_slot 2 (x / 2) (x % 2) (x % 2)) - 536870912)) → Copos (k + 1) T
  generalize hS : 9 * 2 ^ (k + 1) / 2 = S
  --> S : ℕ;  hS : 9 * 2 ^ (k + 1) / 2 = S
  --> ⊢ 0 < 1 - ∑ x ∈ range (2 ^ (k + 1)), (1 - (c_tree.U (k + 1) T S (k * S + c_slot 2 (x / 2) (x % 2) (x % 2)) - 536870912)) → Copos (k + 1) T
  intro h
  --> h : 0 < 1 - ∑ x ∈ range (2 ^ (k + 1)), (1 - (c_tree.U (k + 1) T S (k * S + c_slot 2 (x / 2) (x % 2) (x % 2)) - 536870912))
  have (n d a : ℕ) (e : n + 1 + d = k + 1) (ha : a < 2 ^ d) : Copos (n + 1) (node (k + 1) S T (n + 1) d a) := by
    induction n generalizing d a <;> refine .step fun b hb => ?_ <;> have ix := index_eq ha hb
    --> e : 0 + 1 + d = k + 1;  b : ℕ;  hb : b < 2
    --> ix : (a * 2 + b) / 2 = a ∧ (a * 2 + b) % 2 = b ∧ a * 2 + b < 2 ^ d * 2
    --> ⊢ Border 0 (2 * 0 + b) (node (k + 1) S T (0 + 1) d a)
    · obtain rfl : d = k := by clear * - e; omega
      --> ⊢ Border 0 (2 * 0 + b) (node (d + 1) S T (0 + 1) d a)
      have p := Nat.lt_of_sub_pos (all_pos h ix.2.2 :)
      --> p : 536870912 < c_tree.U (d + 1) T S (d * S + c_slot 2 ((a * 2 + b) / 2) ((a * 2 + b) % 2) ((a * 2 + b) % 2))
      rw [ix.1, ix.2.1, ← Nat.cast_lt (α := ℝ)] at p
      --> p : ↑536870912 < ↑(c_tree.U (d + 1) T S (d * S + c_slot 2 a b b))
      intro v _ t
      --> v : ℕ → ℝ;  a✝ : Pat v;  t : ℝ
      --> ⊢ 0 ≤ bil (2 * 0) (full (node (d + 1) S T (0 + 1) d a)) v v + 2 * t * dot (2 * 0) v (full (node (d + 1) S T (0 + 1) d a) (2 * 0 + b)) + t ^ 2 * full (node (d + 1) S T (0 + 1) d a) (2 * 0 + b) (2 * 0 + b)
      simp only [bil, dot, mul_zero, zero_add, sum_range_zero, full_eq le_rfl]
      --> ⊢ 0 ≤ t ^ 2 * (↑(node (d + 1) S T 1 d a b b) - 2 ^ 29)
      exact mul_nonneg (sq_nonneg t) (sub_nonneg.2 (le_of_eq_of_le (by norm_num) p.le))
    --> a✝ : ∀ (d a : ℕ), n✝ + 1 + d = k + 1 → a < 2 ^ d → Copos (n✝ + 1) (node (k + 1) S T (n✝ + 1) d a)
    --> e : n✝ + 1 + 1 + d = k + 1;  b : ℕ;  hb : b < 2
    --> ix : (a * 2 + b) / 2 = a ∧ (a * 2 + b) % 2 = b ∧ a * 2 + b < 2 ^ d * 2
    --> ⊢ Border (n✝ + 1) (2 * (n✝ + 1) + b) (node (k + 1) S T (n✝ + 1 + 1) d a)
    next n ih =>
    --> ih : ∀ (d a : ℕ), n + 1 + d = k + 1 → a < 2 ^ d → Copos (n + 1) (node (k + 1) S T (n + 1) d a)
    --> e : n + 1 + 1 + d = k + 1  ⊢ Border (n + 1) (2 * (n + 1) + b) (node (k + 1) S T (n + 1 + 1) d a)
    refine elim_spec (ih (d + 1) _ (by clear * - e; omega) ix.2.2) (Nat.succ_pos _) le_self_add fun i hi j le p => ?_
    --> i : ℕ;  hi : i < 2 * (n + 1);  j : ℕ;  le : j ≤ i
    --> p : 0 < node (k + 1) S T (n + 1) (d + 1) (a * 2 + b) i j
    --> ⊢ node (k + 1) S T (n + 1) (d + 1) (a * 2 + b) i j = c_schur (node (k + 1) S T (n + 1 + 1) d a i j) (node (k + 1) S T (n + 1 + 1) d a (2 * (n + 1) + b) i) (node (k + 1) S T (n + 1 + 1) d a (2 * (n + 1) + b) j) (node (k + 1) S T (n + 1 + 1) d a (2 * (n + 1) + b) (2 * (n + 1) + b) - 536870912) - c_eq i j (2 * (n + 1))
    rw [(node_eq hS (by clear * - e; omega) ix.2.2 hi (le.trans_lt hi)).2 d.succ_ne_zero p, ix.1, ix.2.1, Nat.succ_sub_one]
  refine fun v hv => (this k 0 0 rfl one_pos v hv).trans_eq (sum_congr rfl fun i hi => sum_congr rfl fun j hj => ?_)
  --> v : ℕ → ℝ;  hv : Pat v;  i : ℕ;  hi : i ∈ range (2 * (k + 1));  j : ℕ;  hj : j ∈ range (2 * (k + 1))
  --> ⊢ v i * full (node (k + 1) S T (k + 1) 0 0) i j * v j = v i * full T i j * v j
  rw [mem_range] at hi hj
  --> hi : i < 2 * (k + 1);  hj : j < 2 * (k + 1)
  rw [full, full, (node_eq (d := 0) hS rfl one_pos (max_lt hi hj) (min_lt_of_left_lt hi)).1 rfl]

theorem cuts_spec {g : ℕ} : 0 < c_cuts g k T → Copos k fun i j => T i j - c_eq i j (c_cuts g k T) := by
  simp only [c_cuts]; generalize 4 = t
  --> t : ℕ
  --> ⊢ 0 < c_cuts.D g (fun d => if 0 < d ∧ 0 < c_tree k fun i j => T i j - c_eq i j d then d else 0) t → Copos k fun i j => T i j - c_eq i j (c_cuts.D g (fun d => if 0 < d ∧ 0 < c_tree k fun i j => T i j - c_eq i j d then d else 0) t)
  induction t with
  --> ⊢ 0 < c_cuts.D g … 0 → Copos k fun i j => T i j - c_eq i j (c_cuts.D g … 0)
  | zero => rw [c_cuts.D]; simp
  | succ t ih =>
    --> ih : 0 < c_cuts.D g (fun d => if 0 < d ∧ 0 < c_tree k fun i j => T i j - c_eq i j d then d else 0) t → Copos k fun i j => T i j - c_eq i j (c_cuts.D g (fun d => if 0 < d ∧ 0 < c_tree k fun i j => T i j - c_eq i j d then d else 0) t)
    --> ⊢ 0 < c_cuts.D g … (t + 1) → Copos k fun i j => T i j - c_eq i j (c_cuts.D g … (t + 1))
    rw [c_cuts.D, if_neg t.succ_ne_zero]
    refine max_rec' (fun d => 0 < d → Copos k fun i j => T i j - c_eq i j d) ih fun h => ?_
    --> ⊢ Copos k fun i j => T i j - c_eq i j (if 0 < c_delta g (t + 1) (c_cuts.D g … (t + 1 - 1)) ∧ 0 < c_tree k fun i j => T i j - c_eq i j (c_delta g (t + 1) (c_cuts.D g … (t + 1 - 1))) then c_delta g (t + 1) (c_cuts.D g (fun d => if 0 < d ∧ 0 < c_tree k fun i j => T i j - c_eq i j d then d else 0) (t + 1 - 1)) else 0)
    rw [(ite_pos_eq h).2]; /-> ⊢ Copos k … -/ exact tree_sound (ite_pos_eq h).1.2

end
end SG.Cert
end

section -- Cert.Dense
/-! Gram matrices by Winograd's trick, and a Cholesky elimination that pays for its own rounding (helper3). -/

namespace SG.Cert
open Numerics Finset Kern
set_option maxHeartbeats 100000
set_option autoImplicit false
noncomputable section

variable {n P i j a b d e : ℕ} {f A : ℕ → ℕ → ℕ} {v c : ℕ → ℝ} {G Z : ℕ → ℕ → ℝ}

theorem sum_split {M : Type} [AddCommMonoid M] (t : ℕ → M) : ∑ s ∈ range (a * n), t s = ∑ s ∈ range n, ∑ r ∈ range a, t (a * s + r) := by
  induction n with
  --> ⊢ ∑ s ∈ range (a * 0), t s = ∑ s ∈ range 0, ∑ r ∈ range a, t (a * s + r)
  | zero => rfl
  --> k : ℕ;  ih : ∑ s ∈ range (a * k), t s = ∑ s ∈ range k, ∑ r ∈ range a, t (a * s + r)
  --> ⊢ ∑ s ∈ range (a * (k + 1)), t s = ∑ s ∈ range (k + 1), ∑ r ∈ range a, t (a * s + r)
  | succ k ih => rw [Nat.mul_succ, sum_range_add, ih, sum_range_succ]

def gram (P : ℕ) (F : ℕ → ℕ → ℝ) (i j : ℕ) : ℝ := ∑ k ∈ range P, F i k * F j k

theorem gram_symm (i j : ℕ) : gram P Z i j = gram P Z j i := by simp only [gram, mul_comm]

theorem bil_gram : bil n (gram P Z) v v = ssq P fun k => dot n v (Z · k) := by
  simp only [bil, gram, ssq, dot, sq, sum_mul, mul_sum]
  --> ⊢ ∑ x ∈ range n, ∑ x_1 ∈ range n, ∑ i ∈ range P, v x * (Z x i * Z x_1 i) * v x_1 = ∑ x ∈ range P, ∑ x_1 ∈ range n, ∑ i ∈ range n, v i * Z i x * (v x_1 * Z x_1 x)
  rw [sum_comm_cycle]; congr! 3; /-> a✝² : x✝² ∈ range P;  a✝¹ : x✝¹ ∈ range n;  a✝ : x✝ ∈ range n  ⊢ v x✝¹ * (Z x✝¹ x✝² * Z x✝ x✝²) * v x✝ = v x✝ * Z x✝ x✝² * (v x✝¹ * Z x✝¹ x✝²) -/ ring

theorem gram_short (le : a ≤ P) (h : ∀ k < P, a ≤ k → Z j k = 0) : gram P Z i j = gram a Z i j :=
  (sum_subset (range_mono le) fun k hk ha => by rw [h k (mem_range.1 hk) (by simpa using ha), mul_zero]).symm

theorem net_eq : c_net a b d = a + b - d := by unfold c_net; /-> ⊢ a - d + (b - (d - a)) = a + b - d -/ omega

def lanes (z : ℕ) : ℕ := z % 4294967296 * (z / 4294967296)

theorem word_eq (h : a < 4294967296) (b : ℕ) : (a + b * 4294967296) % 4294967296 = a ∧ (a + b * 4294967296) / 4294967296 = b := by omega

theorem lanes_eq (h : 0 < c_pack a b) (k : 0 < c_pack d e) : lanes (c_pack a b + c_swap (c_pack d e)) = (a + e) * (b + d) := by
  unfold c_pack at *
  --> h : 0 < if 0 < a ∧ a < 268435456 ∧ 0 < b ∧ b < 268435456 then a + b * 4294967296 else 0
  --> k : 0 < if 0 < d ∧ d < 268435456 ∧ 0 < e ∧ e < 268435456 then d + e * 4294967296 else 0
  --> ⊢ lanes ((if 0 < a ∧ a < 268435456 ∧ 0 < b ∧ b < 268435456 then a + b * 4294967296 else 0) + c_swap (if 0 < d ∧ d < 268435456 ∧ 0 < e ∧ e < 268435456 then d + e * 4294967296 else 0)) = (a + e) * (b + d)
  have ⟨h, x⟩ := ite_pos_eq h
  --> h : 0 < a ∧ a < 268435456 ∧ 0 < b ∧ b < 268435456
  --> x : (if 0 < a ∧ a < 268435456 ∧ 0 < b ∧ b < 268435456 then a + b * 4294967296 else 0) = a + b * 4294967296
  have ⟨k, y⟩ := ite_pos_eq k
  --> k : 0 < d ∧ d < 268435456 ∧ 0 < e ∧ e < 268435456
  --> y : (if 0 < d ∧ d < 268435456 ∧ 0 < e ∧ e < 268435456 then d + e * 4294967296 else 0) = d + e * 4294967296
  simp only [x, y, c_swap, word_eq (a := d) (by omega), add_add_add_comm a, ← add_mul, lanes, word_eq (a := a + e) (by omega)]

local macro "padded% " f:term:max : term => `($f $(Array.replicate 120 (Lean.mkIdent ``f_z))*)

theorem gram_spec (hi : i < n) : 0 < c_gram n P f n 0 0 0 → (∀ k < P, 0 < f i k) ∧
    ∀ j < n, ∀ a b, 0 < c_gram n P f i j a b → c_gram n P f i j a b = 2 ^ 63 + gram P (fun i k => f i k - 2 ^ 27) i j + a - b := by
  generalize e : c_gram n P f = C; revert e
  --> C : ℕ → ℕ → ℕ → ℕ → ℕ
  --> ⊢ c_gram n P f = C → 0 < C n 0 0 0 → (∀ k < P, 0 < f i k) ∧ ∀ j < n, ∀ (a b : ℕ), 0 < C i j a b → ↑(C i j a b) = …
  unfold c_gram; extract_lets len m g X Y ok rd swapped block raw Z alone
  --> len m : ℕ;  g : ℕ → ℕ → ℕ;  X Y : ℕ → ℕ;  ok : ℕ;  block raw : ℕ → ℕ → ℕ;  Z : ℕ → ℕ  ⊢ (long)
  rintro rfl h
  have le : P ≤ 2 * m := by omega
  have hX {i t : ℕ} (hi : i < n + 1) (ht : t < m) : X (i * m + t) = c_pack (g i (2 * t)) (g i (2 * t + 1)) := by simp only [X, index_eq hi ht]
  have pos {i t : ℕ} (hi : i < n + 1) (ht : t < m) := (all_pos (h.trans_eq (if_neg n.lt_irrefl)) (index_eq hi ht).2.2).trans_eq (hX hi ht)
  --> pos : ∀ {i t : ℕ}, i < n + 1 → t < m → 0 < c_pack (g i (2 * t)) (g i (2 * t + 1))  ⊢ (long)
  have hg {i k : ℕ} (hi : i < n) (hk : k < P) : g i k = f i k := if_pos ⟨hi, hk⟩
  have zero {i k : ℕ} (h : P ≤ k) : g i k = 134217728 := if_neg fun c => h.not_gt c.2
  have last (k : ℕ) : g n k = 134217728 := if_neg fun c => n.lt_irrefl c.1
  clear h; clear_value ok X g
  refine ⟨fun k hk => ?_, fun j hj a b => ?_⟩
  --> k : ℕ;  hk : k < P  ⊢ 0 < f i k
  · have p := (ite_pos_eq ((pos (t := k / 2) (Nat.lt_succ_of_lt hi) (by omega)).trans_eq (c_pack.eq_1 ..))).1
    --> p : 0 < g i (2 * (k / 2)) ∧ g i (2 * (k / 2)) < 268435456 ∧ 0 < g i (2 * (k / 2) + 1) ∧ g i (2 * (k / 2) + 1) < 268435456
    rw [← hg hi hk]
    --> ⊢ 0 < g i k
    obtain e | e : 2 * (k / 2) = k ∨ 2 * (k / 2) + 1 = k := by omega
    exacts [e ▸ p.1, e ▸ p.2.2.1]
  --> j : ℕ;  hj : j < n;  a b : ℕ  ⊢ (long)
  have hb (x y : ℕ) : block x y = ∑ k ∈ range 16, lanes (X (x - k) + c_swap (X (y - k))) := by
    simp only [sum_range_succ, sum_range_zero]; rfl
  have ha (i : ℕ) : padded% (alone i) = Z i := rfl
  clear_value alone block; clear rd swapped
  have hr (i j : ℕ) (hi : i < n + 1) (hj : j < n + 1) :
      raw (i * m + 15) (j * m + 15) = ∑ t ∈ range m, (g i (2 * t) + g j (2 * t + 1)) * (g i (2 * t + 1) + g j (2 * t)) := by
    refine (sum_congr rfl fun t ht => ?_).trans (sum_split _).symm
    --> t : ℕ;  ht : t ∈ range len
    --> ⊢ block (i * m + 15 + 16 * t) (j * m + 15 + 16 * t) = ∑ r ∈ range 16, (g i (2 * (16 * t + r)) + g j (2 * (16 * t + r) + 1)) * (g i (2 * (16 * t + r) + 1) + g j (2 * (16 * t + r)))
    rw [hb, ← sum_range_reflect]; refine sum_congr rfl fun k hk => ?_
    --> k : ℕ;  hk : k ∈ range 16
    --> ⊢ lanes (X (i * m + 15 + 16 * t - (16 - 1 - k)) + c_swap (X (j * m + 15 + 16 * t - (16 - 1 - k)))) = (g i (2 * (16 * t + k)) + g j (2 * (16 * t + k) + 1)) * (g i (2 * (16 * t + k) + 1) + g j (2 * (16 * t + k)))
    rw [mem_range] at ht hk
    --> ht : t < len;  hk : k < 16
    have lt : 16 * t + k < m := by omega
    have e (x : ℕ) : x + 15 + 16 * t - (16 - 1 - k) = x + (16 * t + k) := by omega
    rw [e, e, hX hi lt, hX hj lt, lanes_eq (pos hi lt) (pos hj lt)]
  clear hb; clear_value raw
  simp only [hi, if_true, net_eq, ha, Z]
  --> ⊢ 0 < raw (i * m + 15) (j * m + 15) + ((len + 8) * 1152921504606846976 + a) - (raw (i * m + 15) (n * m + 15) + raw (j * m + 15) (n * m + 15) + b) → ↑(raw (i * m + 15) (j * m + 15) + ((len + 8) * 1152921504606846976 + a) - (raw (i * m + 15) (n * m + 15) + raw (j * m + 15) (n * m + 15) + b)) = …
  intro p
  --> p : 0 < raw (i * m + 15) (j * m + 15) + ((len + 8) * 1152921504606846976 + a) - (raw (i * m + 15) (n * m + 15) + raw (j * m + 15) (n * m + 15) + b)
  rw [diff_eq p, show gram P _ i j = gram P (fun i k => g i k - 2 ^ 27) i j from sum_congr rfl fun k hk => by simp only [hg, hi, hj, mem_range.1 hk],
    ← gram_short le fun k _ hk => by rw [zero hk]; norm_num, gram, sum_split]
  --> ⊢ ↑(raw (i * m + 15) (j * m + 15) + …) - ↑… = 2 ^ 63 + ∑ s ∈ range m, ∑ r ∈ range 2, (↑(g i (2 * s + r)) - 2 ^ 27) * (↑(g j (2 * s + r)) - 2 ^ 27) + ↑a - ↑b
  simp only [hr, Nat.lt_succ_of_lt, hi, hj, Nat.lt_succ_self, sum_range_succ, sum_range_zero, add_zero]; push_cast
  rw [← sub_eq_zero]
  have k (x y z w : ℝ) : 0 + (x - 2 ^ 27) * (z - 2 ^ 27) + (y - 2 ^ 27) * (w - 2 ^ 27) =
    (x + w) * (y + z) - (x + 134217728) * (y + 134217728) - (z + 134217728) * (w + 134217728) + 2 ^ 56 := by ring
  simp only [k, last, sum_add_distrib, sum_sub_distrib, sum_const, card_range, nsmul_eq_mul, m]; push_cast; ring

theorem dominant (sym : ∀ i j, Z i j = Z j i) (pos : ∀ i, 0 < c i)
    (h : ∀ i < n, ∀ j ≤ i, if j < i then Z i j ^ 2 ≤ c i * c j else n * c j ≤ Z i j) : 0 ≤ bil n Z v v := by
  have one (i j : ℕ) (hi : i < n) (hj : j < n) : (if i = j then n * (c i * v i ^ 2) else 0) ≤ v i * Z i j * v j + (c i * v i ^ 2 + c j * v j ^ 2) / 2 := by
    wlog le : j ≤ i generalizing i j
    --> this : ∀ (i j : ℕ), i < n → j < n → j ≤ i → (if i = j then ↑n * (c i * v i ^ 2) else 0) ≤ v i * Z i j * v j + (c i * v i ^ 2 + c j * v j ^ 2) / 2
    --> le : ¬j ≤ i
    · have := this j i hj hi (by omega)
      --> this : (if j = i then ↑n * (c j * v j ^ 2) else 0) ≤ v j * Z j i * v i + (c j * v j ^ 2 + c i * v i ^ 2) / 2
      rw [if_neg (by omega)] at this ⊢; rw [sym]; /-> this : 0 ≤ v j * Z j i * v i + (c j * v j ^ 2 + c i * v i ^ 2) / 2  ⊢ 0 ≤ v i * Z j i * v j + (c i * v i ^ 2 + c j * v j ^ 2) / 2 -/ linear_combination this
    --> le : j ≤ i
    specialize h i hi j le
    --> h : if j < i then Z i j ^ 2 ≤ c i * c j else ↑n * c j ≤ Z i j
    obtain rfl | lt := le.eq_or_lt
    --> h : if j < j then Z j j ^ 2 ≤ c j * c j else ↑n * c j ≤ Z j j;  hi : j < n;  le : j ≤ j
    --> ⊢ (if j = j then ↑n * (c j * v j ^ 2) else 0) ≤ v j * Z j j * v j + (c j * v j ^ 2 + c j * v j ^ 2) / 2
    · rw [if_neg j.lt_irrefl] at h; rw [if_pos rfl]; /-> h : ↑n * c j ≤ Z j j  ⊢ ↑n * (c j * v j ^ 2) ≤ v j * Z j j * v j + (c j * v j ^ 2 + c j * v j ^ 2) / 2 -/ linear_combination v j ^ 2 * (h + (pos j).le)
    --> lt : j < i
    · rw [if_pos lt] at h; rw [if_neg lt.ne']
      --> h : Z i j ^ 2 ≤ c i * c j  ⊢ 0 ≤ v i * Z i j * v j + (c i * v i ^ 2 + c j * v j ^ 2) / 2
      exact nonneg_of_mul_nonneg_right (by linear_combination (v j ^ 2 * h + sq_nonneg (c i * v i + Z i j * v j)) / 2) (pos i)
  have s := sum_le_sum fun i hi => sum_le_sum fun j hj => one i j (mem_range.1 hi) (mem_range.1 hj)
  --> s : (∑ i ∈ range n, ∑ i_1 ∈ range n, if i = i_1 then ↑n * (c i * v i ^ 2) else 0) ≤ ∑ i ∈ range n, ∑ i_1 ∈ range n, (v i * Z i i_1 * v i_1 + (c i * v i ^ 2 + c i_1 * v i_1 ^ 2) / 2)
  simp +contextual only [sum_add_distrib, sum_ite_eq, if_true, ← sum_div, ← mul_sum, ↓sum_const, card_range, nsmul_eq_mul] at s
  --> s : ↑n * ∑ i ∈ range n, c i * v i ^ 2 ≤ ∑ x ∈ range n, ∑ x_1 ∈ range n, v x * Z x x_1 * v x_1 + (↑n * ∑ i ∈ range n, c i * v i ^ 2 + ↑n * ∑ i ∈ range n, c i * v i ^ 2) / 2
  unfold bil; linarith

def cell (P n : ℕ) (A : ℕ → ℕ → ℕ) (i j : ℕ) : ℕ := c_chol.T P n A (c_start i + j)

def head (R : ℕ → ℕ) (w : ℕ) : ℕ := if w = 0 then 9223372036854775808 else R (w - 1)

def rest (P n : ℕ) (A R : ℕ → ℕ → ℕ) (i j w : ℕ) : ℕ :=
  A i j + ((head (R i) w / 4294967296 + head (R j) w / 4294967296) * 134217728 + w * 18014398509481984) -
    (∑ k ∈ range w, R i k % 4294967296 * (R j k % 4294967296) + 576460752303423488 + c_eq i j ((P + n) * 4194304))

def Cell (P n : ℕ) (A R : ℕ → ℕ → ℕ) (i j : ℕ) : Prop := letI e := rest P n A R i j (min j P)
  0 < R i (j - 1) ∧ 0 < A i j ∧ 0 < e ∧ R i j = if P ≤ j then e else
    c_word (head (R i) (min j P)) (if j < i then c_off e (R j j % 4294967296 - 134217728) else c_diag (P + n) e)

theorem start_succ (i : ℕ) : c_start (i + 1) = c_start i + (i + 16) := by
  rw [c_start, c_start, ← Nat.add_mul_div_right _ _ two_pos]; congr 1; /-> ⊢ (i + 1) * (i + 1 + 31) = i * (i + 31) + (i + 16) * 2 -/ ring

theorem cell_zero [CertFacts] (hi : i < 512) (h : i < j) (hj : j < i + 16) : cell P n A i j = 0 := by
  rw [cell, c_chol.T.eq_def]; extract_lets i' j' z rd block live
  --> i' j' z : ℕ;  block : ℕ → ℕ → ℕ;  live : ℕ  ⊢ (long)
  have ei : i' = i := by simp only [i', CertFacts.row i hi j hj, Nat.mod_eq_of_lt hi]
  have ej : j' = j := by simp only [j', ei]; /-> ⊢ (c_start i + j - c_start i) % 1024 = j -/ omega
  have k : z = 0 := if_pos (by omega)
  exact if_pos (.inl ((if_pos (.inr k)).trans k))

theorem cell_eq [CertFacts] (hi : i < 512) (le : j ≤ i) (h : 0 < cell P n A i j) : Cell P n A (cell P n A) i j := by
  have eq := c_chol.T.eq_def P n A (c_start i + j)
  rw [← cell] at eq; extract_lets i' j' z rd block live w a b u v e at eq
  --> i' j' z : ℕ;  block : ℕ → ℕ → ℕ;  live w a b u v e : ℕ
  have ei : i' = i := by simp only [i', CertFacts.row i hi j (by omega), Nat.mod_eq_of_lt hi]
  have ej : j' = j := by simp only [j', ei]; omega
  have hr (x : ℕ) (h : x < c_start i + j) (k : ℕ) : padded% (rd x k) = c_chol.T P n A (x - k) := if_pos (.inl h)
  have hb (x y : ℕ) (hx : x < c_start i + j) (hy : y < c_start i + j) :
      block x y = ∑ k ∈ range 16, c_chol.T P n A (x - k) % 4294967296 * (c_chol.T P n A (y - k) % 4294967296) := by
    refine Eq.trans ?_ (sum_congr rfl fun k _ => congrArg₂ (fun a b : ℕ => a % 4294967296 * (b % 4294967296)) (hr x hx k) (hr y hy k))
    simp only [sum_range_succ, sum_range_zero]; rfl
  replace hr (x : ℕ) (h) : _ = c_chol.T P n A x := hr x h 0
  clear_value block rd j' i'; subst i' j'
  have k := (ite_ne_left_iff.1 (eq ▸ h).ne').1
  --> k : ¬(live = 0 ∨ e = 0)
  rw [if_neg k] at eq
  have ez : z = A i j := if_neg le.not_gt
  have pz : z ≠ 0 := fun h => k (.inl ((if_pos (.inr h)).trans h))
  have ew : w = min j P := if_neg (not_or.1 k).1
  have st : StrictMono c_start := strictMono_nat_of_lt_succ fun i => start_succ i ▸ Nat.lt_add_of_pos_right (Nat.succ_pos _)
  have mono := st.monotone le
  --> mono : c_start j ≤ c_start i
  have hd (x : ℕ) (h : c_start x ≤ c_start i) : (if w = 0 then 9223372036854775808 else padded% (rd (c_start x + w - 1) 0)) = head (cell P n A x) w :=
    ite_congr rfl (fun _ => rfl) fun _ => by rw [hr _ (by omega), cell, Nat.add_sub_assoc (by omega)]
  have ea : a = c_start i + w - 1 := by omega
  have eu : u = head (cell P n A i) w := by rw [← hd i le_rfl, ← ea]
  have ev : v = head (cell P n A j) w := hd j mono
  have el (h : j ≠ 0) : live = cell P n A i (j - 1) := (if_neg (not_or.2 ⟨h, pz⟩)).trans (by clear * - h hr; /-> h : j ≠ 0  ⊢ (long) -/ rw [hr _ (by omega), cell, Nat.add_sub_assoc (by omega)])
  clear hd; clear_value (he : e = _) v u (eb : b = _) a w live z
  --> he : e = z + ((u / 4294967296 + v / 4294967296) * 134217728 + w * 18014398509481984) - (∑ t ∈ range ((w + 15) / 16), block (a - 16 * t) (b - 16 * t) + 576460752303423488 + c_eq i j ((P + n) * 4194304))
  --> eb : b = c_start j + w - 1
  rw [ite_congr (c := j < i) rfl (fun h => congrArg (fun x => c_off e (x % 4294967296 - 134217728)) (hr _ (Nat.add_lt_add_right (st h) _))) fun _ => rfl] at eq
  --> eq : cell P n A i j = if P ≤ j then e else c_word u (if j < i then c_off e (c_chol.T P n A (c_start j + j) % 4294967296 - 134217728) else c_diag (P + n) e)
  replace eq := PLift.up eq; clear hr
  --> eq : PLift (cell P n A i j = …)
  have ee : e = rest P n A (cell P n A) i j w := by
    rw [rest, ← eu, ← ev, ← ez, he]
    --> ⊢ z + ((u / 4294967296 + v / 4294967296) * 134217728 + w * 18014398509481984) - (∑ t ∈ range ((w + 15) / 16), block (a - 16 * t) (b - 16 * t) + 576460752303423488 + c_eq i j ((P + n) * 4194304)) = z + ((u / 4294967296 + v / 4294967296) * 134217728 + w * 18014398509481984) - (∑ k ∈ range w, cell P n A i k % 4294967296 * (cell P n A j k % 4294967296) + 576460752303423488 + c_eq i j ((P + n) * 4194304))
    refine congrArg _ (congrArg (· + _) (congrArg (· + _) ?_))
    --> ⊢ ∑ t ∈ range ((w + 15) / 16), block (a - 16 * t) (b - 16 * t) = ∑ k ∈ range w, cell P n A i k % 4294967296 * (cell P n A j k % 4294967296)
    trans ∑ k ∈ range (16 * ((w + 15) / 16)), c_chol.T P n A (a - k) % 4294967296 * (c_chol.T P n A (b - k) % 4294967296)
    --> ⊢ … = ∑ k ∈ range (16 * ((w + 15) / 16)), c_chol.T P n A (a - k) % 4294967296 * (c_chol.T P n A (b - k) % 4294967296)
    · rw [sum_split]; refine sum_congr rfl fun t ht => ?_
      --> t : ℕ;  ht : t ∈ range ((w + 15) / 16)
      --> ⊢ block (a - 16 * t) (b - 16 * t) = ∑ r ∈ range 16, c_chol.T P n A (a - (16 * t + r)) % 4294967296 * (c_chol.T P n A (b - (16 * t + r)) % 4294967296)
      rw [mem_range] at ht; rw [hb _ _ (by omega) (by omega)]; /-> ht : t < (w + 15) / 16  ⊢ ∑ k ∈ range 16, c_chol.T P n A (a - 16 * t - k) % 4294967296 * (c_chol.T P n A (b - 16 * t - k) % 4294967296) = … -/ simp only [Nat.sub_sub]
    --> ⊢ ∑ k ∈ range (16 * ((w + 15) / 16)), c_chol.T P n A (a - k) % 4294967296 * (c_chol.T P n A (b - k) % 4294967296) = …
    rw [← sum_range_reflect _ w]
    --> ⊢ … = ∑ j_1 ∈ range w, cell P n A i (w - 1 - j_1) % 4294967296 * (cell P n A j (w - 1 - j_1) % 4294967296)
    refine (sum_subset_zero_on_sdiff (range_mono (by omega)) (fun k hk => ?_) fun k hk => ?_).symm <;> simp only [mem_sdiff, mem_range] at hk
    --> k : ℕ;  hk : k < 16 * ((w + 15) / 16) ∧ ¬k < w
    --> ⊢ c_chol.T P n A (a - k) % 4294967296 * (c_chol.T P n A (b - k) % 4294967296) = 0
    · have := start_succ (j - 1)
      --> this : c_start (j - 1 + 1) = c_start (j - 1) + (j - 1 + 16)
      rw [Nat.sub_add_cancel (by omega)] at this
      --> this : c_start j = c_start (j - 1) + (j - 1 + 16)
      rw [show b - k = c_start (j - 1) + (j + 14 + w - k) by omega, ← cell, cell_zero (by omega) (by omega) (by omega), Nat.zero_mod, mul_zero]
    --> k : ℕ;  hk : k < w
    --> ⊢ cell P n A i (w - 1 - k) % 4294967296 * (cell P n A j (w - 1 - k) % 4294967296) = …
    · rw [cell, cell, show c_start i + _ = a - k by omega, show c_start j + _ = b - k by omega]
  clear he; rw [Cell, ← ew, ← ee, ← eu]
  --> ⊢ 0 < cell P n A i (j - 1) ∧ 0 < A i j ∧ 0 < e ∧ cell P n A i j = if P ≤ j then e else c_word u (if j < i then c_off e (cell P n A j j % 4294967296 - 134217728) else c_diag (P + n) e)
  refine ⟨?_, by omega, by omega, eq.down⟩
  --> ⊢ 0 < cell P n A i (j - 1)
  obtain rfl | j0 := eq_or_ne j 0
  --> le : 0 ≤ i;  h : 0 < cell P n A i 0;  hb : ∀ (x y : ℕ), x < c_start i + 0 → y < c_start i + 0 → …
  --> ez : z = A i 0;  ew : w = min 0 P;  mono : c_start 0 ≤ c_start i;  ev : v = head (cell P n A 0) w
  --> el : 0 ≠ 0 → live = cell P n A i (0 - 1);  eb : b = c_start 0 + w - 1
  --> eq : PLift (cell P n A i 0 = if P ≤ 0 then e else c_word u (if 0 < i then c_off e (c_chol.T P n A (c_start 0 + 0) % 4294967296 - 134217728) else c_diag (P + n) e))
  --> ee : e = rest P n A (cell P n A) i 0 w  ⊢ 0 < cell P n A i (0 - 1)
  exacts [h, el j0 ▸ Nat.pos_of_ne_zero (not_or.1 k).1]
theorem word_spec (h : 0 < c_word a b) :
    0 < b ∧ c_word a b % 4294967296 = b ∧ (c_word a b / 4294967296 : ℕ) = (a / 4294967296 : ℕ) + (b - 2 ^ 27 : ℝ) := by
  simp only [c_word] at h ⊢
  --> h : 0 < if 0 < b ∧ b < 268435456 ∧ 0 < a / 4294967296 + b - 134217728 ∧ a / 4294967296 + b - 134217728 < 4294967296 then b + (a / 4294967296 + b - 134217728) * 4294967296 else 0
  --> ⊢ (long)
  have ⟨k, e⟩ := ite_pos_eq h
  --> k : 0 < b ∧ b < 268435456 ∧ 0 < a / 4294967296 + b - 134217728 ∧ a / 4294967296 + b - 134217728 < 4294967296
  --> e : (if 0 < b ∧ b < 268435456 ∧ 0 < a / 4294967296 + b - 134217728 ∧ a / 4294967296 + b - 134217728 < 4294967296 then b + (a / 4294967296 + b - 134217728) * 4294967296 else 0) = b + (a / 4294967296 + b - 134217728) * 4294967296
  --> ⊢ (long)
  simp only [e, word_eq (a := b) (by omega), diff_eq k.2.2.1]
  --> ⊢ 0 < b ∧ True ∧ ↑(a / 4294967296 + b) - ↑134217728 = ↑(a / 4294967296) + (↑b - 2 ^ 27)
  exact ⟨k.1, trivial, by push_cast; /-> ⊢ ↑(a / 4294967296) + ↑b - 134217728 = ↑(a / 4294967296) + (↑b - 2 ^ 27) -/ ring⟩

theorem off_spec (h : 0 < c_off e (d - 134217728)) :
    (e - 2 ^ 63 - (c_off e (d - 134217728) - 2 ^ 27) * (d - 2 ^ 27) : ℝ) ^ 2 ≤ ((d - 2 ^ 27) / 2) ^ 2 := by
  rw [show (d - 2 ^ 27 : ℝ) = (d - 134217728 : ℕ) by rw [diff_eq (Nat.div_pos_iff.1 (h.trans_eq (c_off.eq_1 ..))).1]; /-> ⊢ ↑d - 2 ^ 27 = ↑d - ↑134217728 -/ norm_num]
  --> ⊢ (↑e - 2 ^ 63 - (↑(c_off e (d - 134217728)) - 2 ^ 27) * ↑(d - 134217728)) ^ 2 ≤ (↑(d - 134217728) / 2) ^ 2
  generalize d - 134217728 = d at *
  --> h : 0 < c_off e d  ⊢ (↑e - 2 ^ 63 - (↑(c_off e d) - 2 ^ 27) * ↑d) ^ 2 ≤ (↑d / 2) ^ 2
  unfold c_off at *
  --> h : 0 < (e + d * 134217728 + d / 2 - 9223372036854775808) / d
  --> ⊢ (↑e - 2 ^ 63 - (↑((e + d * 134217728 + d / 2 - 9223372036854775808) / d) - 2 ^ 27) * ↑d) ^ 2 ≤ (↑d / 2) ^ 2
  have ⟨p, q⟩ := Nat.div_pos_iff.1 h
  --> p : 0 < d;  q : d ≤ e + d * 134217728 + d / 2 - 9223372036854775808
  generalize k : e + d * 134217728 + d / 2 - 9223372036854775808 = x at *
  --> x : ℕ;  k : e + d * 134217728 + d / 2 - 9223372036854775808 = x;  h : 0 < x / d;  q : d ≤ x
  --> ⊢ (↑e - 2 ^ 63 - (↑(x / d) - 2 ^ 27) * ↑d) ^ 2 ≤ (↑d / 2) ^ 2
  have := x.div_add_mod d; have := x.mod_lt p
  --> this✝ : d * (x / d) + x % d = x;  this : x % d < d
  have ⟨a, b⟩ : 2 * (e + d * 134217728) ≤ 2 ^ 64 + 2 * (d * (x / d)) + d ∧ 2 ^ 64 + 2 * (d * (x / d)) ≤ 2 * (e + d * 134217728) + d := by omega
  generalize x / d = y at *
  --> y : ℕ;  h : 0 < y;  this : d * y + x % d = x;  a : 2 * (e + d * 134217728) ≤ 2 ^ 64 + 2 * (d * y) + d
  --> b : 2 ^ 64 + 2 * (d * y) ≤ 2 * (e + d * 134217728) + d
  --> ⊢ (↑e - 2 ^ 63 - (↑y - 2 ^ 27) * ↑d) ^ 2 ≤ (↑d / 2) ^ 2
  rify at a b; /-> a : 2 * (↑e + ↑d * 134217728) ≤ 2 ^ 64 + 2 * (↑d * ↑y) + ↑d;  b : 2 ^ 64 + 2 * (↑d * ↑y) ≤ 2 * (↑e + ↑d * 134217728) + ↑d -/ apply sq_le_sq' <;> linarith only [a, b]

theorem diag_spec (h : 0 < c_diag n e) : (1 + n / 2 ^ 24) * (c_diag n e - 2 ^ 27 : ℝ) ^ 2 ≤ e - 2 ^ 63 := by
  simp only [c_diag] at h ⊢
  --> h : 0 < if c_guess n (e - 9223372036854775808) * c_guess n (e - 9223372036854775808) + n * (c_guess n (e - 9223372036854775808) * c_guess n (e - 9223372036854775808) / 16777216 + 1) + 9223372036854775808 ≤ e then c_guess n (e - 9223372036854775808) + 134217728 else 0
  --> ⊢ (1 + ↑n / 2 ^ 24) * (↑(if c_guess n (e - 9223372036854775808) * c_guess n (e - 9223372036854775808) + n * (c_guess n (e - 9223372036854775808) * c_guess n (e - 9223372036854775808) / 16777216 + 1) + 9223372036854775808 ≤ e then c_guess n (e - 9223372036854775808) + 134217728 else 0) - 2 ^ 27) ^ 2 ≤ ↑e - 2 ^ 63
  generalize c_guess _ _ = r at *
  --> r : ℕ
  --> h : 0 < if r * r + n * (r * r / 16777216 + 1) + 9223372036854775808 ≤ e then r + 134217728 else 0
  --> ⊢ (1 + ↑n / 2 ^ 24) * (↑(if r * r + n * (r * r / 16777216 + 1) + 9223372036854775808 ≤ e then r + 134217728 else 0) - 2 ^ 27) ^ 2 ≤ ↑e - 2 ^ 63
  have ⟨k, eq⟩ := ite_pos_eq h
  --> k : r * r + n * (r * r / 16777216 + 1) + 9223372036854775808 ≤ e
  --> eq : (if r * r + n * (r * r / 16777216 + 1) + 9223372036854775808 ≤ e then r + 134217728 else 0) = r + 134217728
  have q := (quot_mem (r * r) (d := 16777216) (by simp)).2.le
  --> q : ↑(r * r) ≤ ↑16777216 * (↑(r * r / 16777216) + 1)
  rw [eq]; rw [← Nat.cast_le (α := ℝ)] at k; push_cast at k q ⊢
  --> k : ↑r * ↑r + ↑n * (↑(r * r / 16777216) + 1) + 9223372036854775808 ≤ ↑e
  --> q : ↑r * ↑r ≤ 16777216 * (↑(r * r / 16777216) + 1)
  --> ⊢ (1 + ↑n / 2 ^ 24) * (↑r + 134217728 - 2 ^ 27) ^ 2 ≤ ↑e - 2 ^ 63
  linear_combination k + n / 2 ^ 24 * q

def factor (R : ℕ → ℕ → ℕ) (i k : ℕ) : ℝ := if k ≤ i then (R i k % 4294967296 : ℕ) - 2 ^ 27 else 0

variable {R : ℕ → ℕ → ℕ}

theorem Cell.word (C : Cell P n A R i j) (h : 0 < R i j) (lt : j < P) :
    letI x := if j < i then c_off (rest P n A R i j j) (R j j % 4294967296 - 134217728) else c_diag (P + n) (rest P n A R i j j)
    0 < x ∧ R i j % 4294967296 = x ∧ (R i j / 4294967296 : ℕ) = (head (R i) j / 4294967296 : ℕ) + (x - 2 ^ 27 : ℝ) := by
  have e := C.2.2.2
  --> e : R i j = if P ≤ j then rest P n A R i j (min j P) else c_word (head (R i) (min j P)) (if j < i then c_off (rest P n A R i j (min j P)) (R j j % 4294967296 - 134217728) else c_diag (P + n) (rest P n A R i j (min j P)))
  rw [if_neg lt.not_ge, min_eq_left lt.le] at e
  --> e : R i j = c_word (head (R i) j) (if j < i then c_off (rest P n A R i j j) (R j j % 4294967296 - 134217728) else c_diag (P + n) (rest P n A R i j j))
  have := word_spec (e ▸ h); rwa [← e] at this

theorem head_eq (C : ∀ j ≤ i, Cell P n A R i j ∧ 0 < R i j) (h : a ≤ min i P) :
    (head (R i) a / 4294967296 : ℕ) = 2 ^ 31 + ∑ k ∈ range a, factor R i k := by
  induction a with
  --> h : 0 ≤ min i P  ⊢ ↑(head (R i) 0 / 4294967296) = 2 ^ 31 + ∑ k ∈ range 0, factor R i k
  | zero => norm_num [head]
  | succ k ih =>
    --> k : ℕ;  ih : k ≤ min i P → ↑(head (R i) k / 4294967296) = 2 ^ 31 + ∑ k ∈ range k, factor R i k
    --> h : k + 1 ≤ min i P
    --> ⊢ ↑(head (R i) (k + 1) / 4294967296) = 2 ^ 31 + ∑ k ∈ range (k + 1), factor R i k
    have le : k ≤ i := by omega
    have ⟨_, x, y⟩ := (C k le).1.word (C k le).2 (by omega)
    --> left✝ : 0 < if k < i then c_off (rest P n A R i k k) (R k k % 4294967296 - 134217728) else c_diag (P + n) (rest P n A R i k k)
    --> x : R i k % 4294967296 = if k < i then c_off (rest P n A R i k k) (R k k % 4294967296 - 134217728) else c_diag (P + n) (rest P n A R i k k)
    --> y : ↑(R i k / 4294967296) = ↑(head (R i) k / 4294967296) + (↑(if k < i then c_off (rest P n A R i k k) (R k k % 4294967296 - 134217728) else c_diag (P + n) (rest P n A R i k k)) - 2 ^ 27)
    rw [head, if_neg k.succ_ne_zero, Nat.add_sub_cancel, y, ih (by omega), sum_range_succ, factor, if_pos le, x, add_assoc]

theorem rest_eq (C : ∀ k ≤ i, ∀ j ≤ k, Cell P n A R k j ∧ 0 < R k j) (le : j ≤ i) :
    rest P n A R i j (min j P) = A i j - gram (min j P) (factor R) i j - c_eq i j ((P + n) * 4194304) := by
  have p := (C i le_rfl j le).1.2.2.1
  --> p : 0 < rest P n A R i j (min j P)
  rw [rest] at p ⊢; rw [diff_eq p]; push_cast
  --> p : 0 < A i j + ((head (R i) (min j P) / 4294967296 + head (R j) (min j P) / 4294967296) * 134217728 + min j P * 18014398509481984) - (∑ k ∈ range (min j P), R i k % 4294967296 * (R j k % 4294967296) + 576460752303423488 + c_eq i j ((P + n) * 4194304))
  --> ⊢ ↑(A i j) + ((↑(head (R i) (min j P) / 4294967296) + ↑(head (R j) (min j P) / 4294967296)) * 134217728 + min ↑j ↑P * 18014398509481984) - (∑ x ∈ range (min j P), ↑(R i x % 4294967296) * ↑(R j x % 4294967296) + 576460752303423488 + ↑(c_eq i j ((P + n) * 4194304))) = …
  rw [head_eq (C i le_rfl) (by omega), head_eq (C j le) le_rfl,
    sum_congr (g := fun k => factor R i k * factor R j k + 2 ^ 27 * (factor R i k + factor R j k) + 2 ^ 54) (f := fun _ => _ * _) rfl fun k hk => by
      --> k : ℕ;  hk : k ∈ range (min j P)
      --> ⊢ ↑(R i k % 4294967296) * ↑(R j k % 4294967296) = factor R i k * factor R j k + 2 ^ 27 * (factor R i k + factor R j k) + 2 ^ 54
      rw [mem_range] at hk; rw [factor, factor, if_pos (by omega), if_pos (by omega)]; /-> hk : k < min j P  ⊢ … = (↑(R i k % 4294967296) - 2 ^ 27) * (↑(R j k % 4294967296) - 2 ^ 27) + 2 ^ 27 * (↑(R i k % 4294967296) - 2 ^ 27 + (↑(R j k % 4294967296) - 2 ^ 27)) + 2 ^ 54 -/ ring]
  --> ⊢ ↑(A i j) + ((2 ^ 31 + ∑ k ∈ range (min j P), factor R i k + (2 ^ 31 + ∑ k ∈ range (min j P), factor R j k)) * 134217728 + min ↑j ↑P * 18014398509481984) - (∑ k ∈ range (min j P), (factor R i k * factor R j k + 2 ^ 27 * (factor R i k + factor R j k) + 2 ^ 54) + 576460752303423488 + ↑(c_eq i j ((P + n) * 4194304))) = …
  simp only [sum_add_distrib, ← mul_sum, sum_const, card_range, nsmul_eq_mul, gram]; push_cast; /-> ⊢ … - (∑ x ∈ range (min j P), factor R i x * factor R j x + 2 ^ 27 * (∑ k ∈ range (min j P), factor R i k + ∑ k ∈ range (min j P), factor R j k) + min ↑j ↑P * 2 ^ 54 + 576460752303423488 + ↑(c_eq i j ((P + n) * 4194304))) = ↑(A i j) - ∑ x ∈ range (min j P), factor R i x * factor R j x - ↑(c_eq i j ((P + n) * 4194304)) -/ ring

def wide (R : ℕ → ℕ → ℕ) (i j : ℕ) : ℝ := R (max i j) (min i j) - 2 ^ 63

theorem wide_symm (i j : ℕ) : wide R i j = wide R j i := by rw [wide, wide, max_comm, min_comm]

theorem cells_le (C : ∀ i < P + n, ∀ j ≤ i, Cell P n A R i j ∧ 0 < R i j) (sym : ∀ i j, G i j = G j i)
    (hG : ∀ i < P + n, ∀ j ≤ i, 0 < A i j → G i j = A i j - 2 ^ 63) :
    0 ≤ bil (P + n) (fun i j => G i j - gram P (factor R) i j - if min i j < P then 0 else wide R i j) v v := by
  refine dominant (c := fun j => 2 ^ 22 + if j < P then factor R j j ^ 2 / 2 ^ 24 else 0)
    (fun i j => by rw [sym, gram_symm, wide_symm, min_comm]) (fun _ => by positivity) fun i hi j le => ?_
  --> i : ℕ;  hi : i < P + n;  j : ℕ;  le : j ≤ i
  --> ⊢ if j < i then (G i j - gram P (factor R) i j - …) ^ 2 ≤ (2 ^ 22 + if i < P then factor R i i ^ 2 / 2 ^ 24 else 0) * (2 ^ 22 + if j < P then factor R j j ^ 2 / 2 ^ 24 else 0) else ↑(P + n) * (2 ^ 22 + if j < P then factor R j j ^ 2 / 2 ^ 24 else 0) ≤ G i j - gram P (factor R) i j - if min i j < P then 0 else wide R i j
  have ⟨c, p⟩ := C i hi j le
  --> c : Cell P n A R i j;  p : 0 < R i j
  have e := rest_eq (fun k h => C k (h.trans_lt hi)) le
  --> e : ↑(rest P n A R i j (min j P)) = ↑(A i j) - gram (min j P) (factor R) i j - ↑(c_eq i j ((P + n) * 4194304))
  rw [hG i hi j le c.2.1, min_eq_right le]
  --> ⊢ if j < i then (↑(A i j) - 2 ^ 63 - gram P (factor R) i j - if j < P then 0 else wide R i j) ^ 2 ≤ … else … ≤ ↑(A i j) - 2 ^ 63 - gram P (factor R) i j - if j < P then 0 else wide R i j
  obtain lt | ge := lt_or_ge j P
  --> lt : j < P
  · obtain ⟨q, x, -⟩ := c.word p lt
    --> q : 0 < if j < i then c_off (rest P n A R i j j) (R j j % 4294967296 - 134217728) else c_diag (P + n) (rest P n A R i j j)
    --> x : R i j % 4294967296 = if j < i then c_off (rest P n A R i j j) (R j j % 4294967296 - 134217728) else c_diag (P + n) (rest P n A R i j j)
    rw [gram_short (Z := factor R) lt fun k _ h => if_neg (by omega), gram, sum_range_succ, ← gram]
    --> ⊢ if j < i then (↑(A i j) - 2 ^ 63 - (gram j (factor R) i j + factor R i j * factor R j j) - if j < P then 0 else wide R i j) ^ 2 ≤ … else … ≤ ↑(A i j) - 2 ^ 63 - (gram j (factor R) i j + factor R i j * factor R j j) - if j < P then 0 else wide R i j
    simp only [if_pos lt, factor.eq_1 R _ j, le, le_refl, if_true, x]
    rw [min_eq_left lt.le, c_eq] at e
    --> e : ↑(rest P n A R i j j) = ↑(A i j) - gram j (factor R) i j - ↑(if i = j then (P + n) * 4194304 else 0)
    --> ⊢ (long)
    obtain rfl | k := le.eq_or_lt
    --> hi : j < P + n;  le : j ≤ j;  c : Cell P n A R j j;  p : 0 < R j j
    --> e : ↑(rest P n A R j j j) = ↑(A j j) - gram j (factor R) j j - ↑(if j = j then (P + n) * 4194304 else 0)
    --> q : 0 < if j < j then c_off (rest P n A R j j j) (R j j % 4294967296 - 134217728) else c_diag (P + n) (rest P n A R j j j)
    --> x : R j j % 4294967296 = if j < j then c_off (rest P n A R j j j) (R j j % 4294967296 - 134217728) else c_diag (P + n) (rest P n A R j j j)
    --> ⊢ (long)
    · simp only [lt_irrefl, if_false, if_true] at q e x ⊢
      --> q : 0 < c_diag (P + n) (rest P n A R j j j)
      --> e : ↑(rest P n A R j j j) = ↑(A j j) - gram j (factor R) j j - ↑((P + n) * 4194304)
      --> x : R j j % 4294967296 = c_diag (P + n) (rest P n A R j j j)
      --> ⊢ ↑(P + n) * (2 ^ 22 + (↑(R j j % 4294967296) - 2 ^ 27) ^ 2 / 2 ^ 24) ≤ ↑(A j j) - 2 ^ 63 - (gram j (factor R) j j + (↑(c_diag (P + n) (rest P n A R j j j)) - 2 ^ 27) * (↑(R j j % 4294967296) - 2 ^ 27)) - 0
      have := diag_spec q
      --> this : (1 + ↑(P + n) / 2 ^ 24) * (↑(c_diag (P + n) (rest P n A R j j j)) - 2 ^ 27) ^ 2 ≤ ↑(rest P n A R j j j) - 2 ^ 63
      rw [x]; push_cast at this e ⊢; /-> this : (1 + (↑P + ↑n) / 2 ^ 24) * … ≤ ↑(rest P n A R j j j) - 2 ^ 63;  e : ↑(rest P n A R j j j) = ↑(A j j) - gram j (factor R) j j - (↑P + ↑n) * 4194304  ⊢ (↑P + ↑n) * (2 ^ 22 + … ^ 2 / 2 ^ 24) ≤ ↑(A j j) - 2 ^ 63 - (gram j (factor R) j j + (↑(c_diag (P + n) (rest P n A R j j j)) - 2 ^ 27) * (↑(c_diag (P + n) (rest P n A R j j j)) - 2 ^ 27)) - 0 -/ linear_combination this + e
    --> k : j < i  ⊢ (long)
    · simp only [k, k.ne', if_true, if_false] at q e ⊢
      --> q : 0 < c_off (rest P n A R i j j) (R j j % 4294967296 - 134217728)
      --> e : ↑(rest P n A R i j j) = ↑(A i j) - gram j (factor R) i j - ↑0
      --> ⊢ (↑(A i j) - 2 ^ 63 - (gram j (factor R) i j + (↑(c_off (rest P n A R i j j) (R j j % 4294967296 - 134217728)) - 2 ^ 27) * (↑(R j j % 4294967296) - 2 ^ 27)) - 0) ^ 2 ≤ … * (2 ^ 22 + (↑(R j j % 4294967296) - 2 ^ 27) ^ 2 / 2 ^ 24)
      grw [← show (0 : ℝ) ≤ if i < P then _ else _ by positivity]
      --> ⊢ … ≤ (2 ^ 22 + 0) * …
      have := off_spec q
      --> this : (↑(rest P n A R i j j) - 2 ^ 63 - (↑(c_off (rest P n A R i j j) (R j j % 4294967296 - 134217728)) - 2 ^ 27) * (↑(R j j % 4294967296) - 2 ^ 27)) ^ 2 ≤ ((↑(R j j % 4294967296) - 2 ^ 27) / 2) ^ 2
      rw [e] at this; push_cast at this; /-> this : (↑(A i j) - gram j (factor R) i j - 0 - 2 ^ 63 - …) ^ 2 ≤ … -/ linarith only [this]
  --> ge : P ≤ j
  · rw [← c.2.2.2.trans (if_pos ge), min_eq_right ge, c_eq] at e
    --> e : ↑(R i j) = ↑(A i j) - gram P (factor R) i j - ↑(if i = j then (P + n) * 4194304 else 0)
    simp only [ge.not_gt, if_false, wide, max_eq_left le, min_eq_right le, e]
    --> ⊢ if j < i then (… - (↑(A i j) - gram P (factor R) i j - ↑(if i = j then (P + n) * 4194304 else 0) - 2 ^ 63)) ^ 2 ≤ … * (2 ^ 22 + 0) else ↑(P + n) * (2 ^ 22 + 0) ≤ … - (↑(A i j) - gram P (factor R) i j - ↑(if i = j then (P + n) * 4194304 else 0) - 2 ^ 63)
    obtain rfl | k := le.eq_or_lt
    --> hi : j < P + n;  le : j ≤ j;  c : Cell P n A R j j;  p : 0 < R j j
    --> e : ↑(R j j) = ↑(A j j) - gram P (factor R) j j - ↑(if j = j then (P + n) * 4194304 else 0)
    --> ⊢ if j < j then (↑(A j j) - 2 ^ 63 - gram P (factor R) j j - (↑(A j j) - gram P (factor R) j j - ↑(if j = j then (P + n) * 4194304 else 0) - 2 ^ 63)) ^ 2 ≤ (2 ^ 22 + if j < P then factor R j j ^ 2 / 2 ^ 24 else 0) * (2 ^ 22 + 0) else ↑(P + n) * (2 ^ 22 + 0) ≤ ↑(A j j) - 2 ^ 63 - gram P (factor R) j j - (↑(A j j) - gram P (factor R) j j - ↑(if j = j then (P + n) * 4194304 else 0) - 2 ^ 63)
    · simp only [lt_irrefl, if_false, if_true]; push_cast; /-> ⊢ (↑P + ↑n) * (2 ^ 22 + 0) ≤ … - (↑(A j j) - gram P (factor R) j j - (↑P + ↑n) * 4194304 - 2 ^ 63) -/ linarith only
    --> k : j < i
    · simp only [k, k.ne', if_true, if_false]; /-> ⊢ (… - (↑(A i j) - gram P (factor R) i j - ↑0 - 2 ^ 63)) ^ 2 ≤ … -/ exact le_of_eq_of_le (b := 0) (by push_cast; ring) (by positivity)

def Stores (n : ℕ) (A : ℕ → ℕ → ℕ) (G : ℕ → ℕ → ℝ) : Prop := (∀ i j, G i j = G j i) ∧ ∀ i < n, ∀ j < n, G i j = A i j - 2 ^ 63

theorem chol_spec [CertFacts] (hN : P + n ≤ 512) (h : 0 < c_chol P n A n 0) (sym : ∀ i j, G i j = G j i)
    (hG : ∀ i < P + n, ∀ j ≤ i, 0 < A i j → G i j = A i j - 2 ^ 63) :
    ∃ S, Stores n (c_chol P n A) S ∧ ∀ v, bil n S (fun i => v (P + i)) (fun i => v (P + i)) ≤ bil (P + n) G v v := by
  refine ⟨fun i j => wide (cell P n A) (P + i) (P + j), ⟨fun _ _ => wide_symm .., fun i hi j _ => ?_⟩, fun v => ?_⟩
  --> i : ℕ;  hi : i < n;  j : ℕ;  x✝ : j < n
  --> ⊢ (fun i j => wide (cell P n A) (P + i) (P + j)) i j = ↑(c_chol P n A i j) - 2 ^ 63
  · simp only [wide, cell, c_chol, if_pos hi, Nat.add_max_add_left, Nat.add_min_add_left]
  --> v : ℕ → ℝ
  --> ⊢ (bil n (fun i j => wide (cell P n A) (P + i) (P + j)) (fun i => v (P + i)) fun i => v (P + i)) ≤ bil (P + n) G v v
  have C (i : ℕ) (hi : i < P + n) (j : ℕ) (le : j ≤ i) : Cell P n A (cell P n A) i j ∧ 0 < cell P n A i j := by
    induction le using Nat.decreasingInduction with
    --> ⊢ Cell P n A (cell P n A) i i ∧ 0 < cell P n A i i
    | self => have p := all_pos (h.trans_eq (if_neg n.lt_irrefl)) hi; /-> p : 0 < c_chol.T P n A (c_start i + i) -/ exact ⟨cell_eq (by omega) le_rfl p, p⟩
    --> lt : j < i;  ih : Cell P n A (cell P n A) i (j + 1) ∧ 0 < cell P n A i (j + 1)
    | of_succ j lt ih => exact ⟨cell_eq (by omega) lt.le ih.1.1, ih.1.1⟩
  have k := add_nonneg (cells_le (v := v) C sym hG) ((ssq_nonneg ..).trans_eq (bil_gram (n := P + n) (P := P) (Z := factor (cell P n A)) (v := v)).symm)
  --> k : 0 ≤ bil (P + n) (fun i j => G i j - gram P (factor (cell P n A)) i j - if min i j < P then 0 else wide (cell P n A) i j) v v + bil (P + n) (gram P (factor (cell P n A))) v v
  simp only [bil, mul_sub, sub_mul, sum_sub_distrib] at k ⊢
  --> ⊢ ∑ x ∈ range n, ∑ x_1 ∈ range n, v (P + x) * wide (cell P n A) (P + x) (P + x_1) * v (P + x_1) ≤ ∑ i ∈ range (P + n), ∑ j ∈ range (P + n), v i * G i j * v j
  rw [sub_right_comm, sub_add_cancel, sub_nonneg] at k
  --> k : … ≤ ∑ x ∈ range (P + n), ∑ x_1 ∈ range (P + n), v x * G x x_1 * v x_1
  refine le_of_eq_of_le ?_ k
  --> ⊢ … = ∑ x ∈ range (P + n), ∑ x_1 ∈ range (P + n), (v x * if min x x_1 < P then 0 else wide (cell P n A) x x_1) * v x_1
  simp +contextual [sum_range_add, -mem_range, mem_range.1]

end
end SG.Cert
end

section -- Cert.Form
/-! The quadratic form of the root certificate (helper3). Its variables are, in order: `l` outer sources,
`n` inner sources, a test vector of length `n`, and `K` link values. The sources are `w` and the responses `r`. -/

namespace SG.Cert
open Numerics Finset Kern
set_option maxHeartbeats 100000
set_option autoImplicit false
noncomputable section

variable {K P l n m k i j : ℕ} {f s O pos : ℕ → ℕ} {R M F : ℕ → ℕ → ℕ} {w r : ℕ → ℝ}

def matM (M : ℕ → ℕ → ℕ) (i j : ℕ) : ℝ := M i j / 2 ^ 30 - 2

def matF (F : ℕ → ℕ → ℕ) (k j : ℕ) : ℝ := F j k / 2 ^ 24 - 8

def err (m : ℕ) (M : ℕ → ℕ → ℕ) (w r : ℕ → ℝ) (i : ℕ) : ℝ := dot m w (matM M i) - r i

theorem scale_spec {X H : ℕ → ℝ} (B : Holds 44 m R X H) (hn : 0 < c_noise m R) (hM : 0 < c_scale m f R m 0)
    (hf : ∀ i, f i ≤ 4096) (hX : ∀ i, X i = f i / 4096 * w i) (hr : ∀ i, r i = f i / 4096 * H i) :
    (2 ^ 20 + 4096) * ssq m (err m (c_scale m f R) w r) ≤ (c_noise m R - 4096) / 2 ^ 32 * ssq m w ∧ 4096 ≤ c_noise m R := by
  simp only [c_scale, f_z, Nat.zero_div, zero_ne_one, and_false, if_false, Nat.sub_zero] at hM ⊢
  --> hM : 0 < c_grid m m 4294967296 (fun i j => (R i j / 16384 * (f i * f j) + 36028797018963968 - f i * f j * 137438953472) / 16777216) m 0
  --> ⊢ (2 ^ 20 + 4096) * ssq m (err m (c_grid m m 4294967296 fun i j => (R i j / 16384 * (f i * f j) + 36028797018963968 - f i * f j * 137438953472) / 16777216) w r) ≤ … ∧ 4096 ≤ c_noise m R
  have g (i j : ℕ) := grid_spec (i := i) (j := j) hM
  --> g : ∀ (i j : ℕ), i < m → j < m → c_grid m m 4294967296 (fun i j => (R i j / 16384 * (f i * f j) + 36028797018963968 - f i * f j * 137438953472) / 16777216) i j = (R i j / 16384 * (f i * f j) + 36028797018963968 - f i * f j * 137438953472) / 16777216 ∧ 0 < c_grid m m 4294967296 (fun i j => (R i j / 16384 * (f i * f j) + 36028797018963968 - f i * f j * 137438953472) / 16777216) i j
  generalize c_grid _ _ _ _ = M at g ⊢
  --> M : ℕ → ℕ → ℕ;  g : ∀ (i j : ℕ), i < m → j < m → M i j = … ∧ 0 < M i j
  --> ⊢ (2 ^ 20 + 4096) * ssq m (err m M w r) ≤ (↑(c_noise m R) - 4096) / 2 ^ 32 * ssq m w ∧ 4096 ≤ c_noise m R
  clear hM
  simp only [c_noise] at hn ⊢
  --> hn : 0 < if (c_norm m 4503599627370496 1024 fun i j => R i j + R j i) < 4194304 ∧ 4398046511104 ≤ R m 0 then (((c_norm m 4503599627370496 1024 fun i j => R i j + R j i) * c_norm m 4503599627370496 1024 fun i j => R i j + R j i) + 256 * m * m) / 8000 + 4097 else 0
  --> ⊢ (long)
  generalize e : c_norm .. = ρ at hn ⊢
  --> ρ : ℕ;  e : (c_norm m 4503599627370496 1024 fun i j => R i j + R j i) = ρ
  --> hn : 0 < if ρ < 4194304 ∧ 4398046511104 ≤ R m 0 then (ρ * ρ + 256 * m * m) / 8000 + 4097 else 0
  --> ⊢ … ≤ (↑(if ρ < 4194304 ∧ 4398046511104 ≤ R m 0 then (ρ * ρ + 256 * m * m) / 8000 + 4097 else 0) - 4096) / 2 ^ 32 * ssq m w ∧ 4096 ≤ if ρ < 4194304 ∧ 4398046511104 ≤ R m 0 then (ρ * ρ + 256 * m * m) / 8000 + 4097 else 0
  have c := (ite_ne_right_iff.1 hn.ne').1
  --> c : ρ < 4194304 ∧ 4398046511104 ≤ R m 0
  rw [if_pos c]; refine ⟨?_, by omega⟩
  --> ⊢ (2 ^ 20 + 4096) * ssq m (err m M w r) ≤ (↑((ρ * ρ + 256 * m * m) / 8000 + 4097) - 4096) / 2 ^ 32 * ssq m w
  have : 0 < ρ := e ▸ norm_pos
  let A (i j : ℕ) := ent 44 (R i j)
  let δ (i : ℕ) := dot m X (A i) - H i
  have small (v : ℕ → ℝ) : bil m A v v ≤ ρ / 2 ^ 35 * ssq m v := by
    have k := le_of_abs_le <| norm_spec (Z := fun i j => (A i j + A j i) * 2 ^ 44) e c.1 (by simp) (by simp)
      (fun _ _ => by ring) (fun _ _ _ _ => by simp only [A, ent]; push_cast; ring) v
    --> k : bil m (fun i j => (A i j + A j i) * 2 ^ 44) v v ≤ ↑ρ * ↑1024 * ssq m v
    have t : bil m (fun i j => A j i) v v = bil m A v v := bil_left.trans bil_right.symm
    simp only [bil, ← mul_assoc, mul_right_comm _ (2 ^ 44 : ℝ), ← sum_mul] at k t ⊢
    --> k : (∑ i ∈ range m, ∑ i_1 ∈ range m, v i * (A i i_1 + A i_1 i) * v i_1) * 2 ^ 44 ≤ ↑ρ * ↑1024 * ssq m v
    --> t : ∑ x ∈ range m, ∑ x_1 ∈ range m, v x * A x_1 x * v x_1 = ∑ i ∈ range m, ∑ j ∈ range m, v i * A i j * v j
    --> ⊢ ∑ i ∈ range m, ∑ j ∈ range m, v i * A i j * v j ≤ ↑ρ / 2 ^ 35 * ssq m v
    simp only [mul_add, add_mul, sum_add_distrib] at k; push_cast at k; /-> k : (∑ x ∈ range m, ∑ x_1 ∈ range m, v x * A x x_1 * v x_1) * 2 ^ 44 + (∑ x ∈ range m, ∑ x_1 ∈ range m, v x * A x_1 x * v x_1) * 2 ^ 44 ≤ ↑ρ * 1024 * ssq m v -/ linarith
  have le (i : ℕ) (x : ℝ) : (f i / 4096 * x) ^ 2 ≤ x ^ 2 := by grw [mul_pow, hf]; /-> ⊢ (↑4096 / 4096) ^ 2 * x ^ 2 ≤ x ^ 2 -/ simp
  have hδ : ssq m δ ≤ ρ ^ 2 / 2 ^ 66 * ssq m w := by
    have k := ((B (by omega)).mono (ν := 1 / 4) (by simp) (by grw [← c.2]; norm_num)).test (2 ^ 33 / ρ) δ
    --> k : 2 * (1 / 4) * (2 ^ 33 / ↑ρ) * (bil m (fun i j => ent 44 (R i j)) δ X - dot m δ H) ≤ (2 ^ 33 / ↑ρ) ^ 2 * bil m (fun i j => ent 44 (R i j)) δ δ + bil m (fun i j => ent 44 (R i j)) X X
    have x : ssq m X ≤ ssq m w := sum_le_sum fun i _ => hX i ▸ le ..
    rw [show bil m A δ X - dot m δ H = ssq m δ by rw [bil_left, dot, dot, ← sum_sub_distrib]; simp only [← mul_sub, ssq, sq, δ]] at k
    --> k : 2 * (1 / 4) * (2 ^ 33 / ↑ρ) * ssq m δ ≤ …
    grw [small, small, x] at k
    --> k : 2 * (1 / 4) * (2 ^ 33 / ↑ρ) * ssq m δ ≤ (2 ^ 33 / ↑ρ) ^ 2 * (↑ρ / 2 ^ 35 * ssq m δ) + ↑ρ / 2 ^ 35 * ssq m w
    field_simp at k; /-> k : 2 ^ 69 * ssq m δ ≤ 4 * (2 ^ 66 * ssq m δ + ↑ρ ^ 2 * ssq m w) -/ linarith
  have one (i : ℕ) (hi : i ∈ range m) : err m M w r i ^ 2 ≤ 2 * δ i ^ 2 + m * ssq m w / 2 ^ 57 := by
    have k := dot_near (m := m) (e := 1 / 2 ^ 29) (x := matM M i) (y := fun j => f i / 4096 * (f j / 4096) * A i j) (fun j hj => by
      --> j : ℕ;  hj : j < m  ⊢ |matM M i j - ↑(f i) / 4096 * (↑(f j) / 4096) * A i j| ≤ 1 / 2 ^ 29
      have ⟨e, p⟩ := g i j (mem_range.1 hi) hj
      --> e : M i j = (R i j / 16384 * (f i * f j) + 36028797018963968 - f i * f j * 137438953472) / 16777216
      --> p : 0 < M i j
      have ⟨a, b⟩ := round_mem p e
      --> a : ↑16777216 * ↑(M i j) ≤ ↑(R i j / 16384 * (f i * f j) + 36028797018963968) - ↑(f i * f j * 137438953472)
      --> b : ↑(R i j / 16384 * (f i * f j) + 36028797018963968) - ↑(f i * f j * 137438953472) < ↑16777216 * (↑(M i j) + 1)
      have ⟨c, d⟩ := quot_mem (R i j) (d := 16384) (by simp)
      --> c : ↑16384 * ↑(R i j / 16384) ≤ ↑(R i j);  d : ↑(R i j) < ↑16384 * (↑(R i j / 16384) + 1)
      have g : (f i * f j : ℝ) ≤ 2 ^ 24 := by grw [hf, hf]; /-> ⊢ ↑4096 * ↑4096 ≤ 2 ^ 24 -/ norm_num
      have g0 : (0 : ℝ) ≤ f i * f j := by positivity
      push_cast at a b c d; simp only [matM, A, ent, abs_le]
      --> c : 16384 * ↑(R i j / 16384) ≤ ↑(R i j);  d : ↑(R i j) < 16384 * (↑(R i j / 16384) + 1)
      --> a : 16777216 * ↑(M i j) ≤ ↑(R i j / 16384) * (↑(f i) * ↑(f j)) + 36028797018963968 - ↑(f i) * ↑(f j) * 137438953472
      --> b : ↑(R i j / 16384) * (↑(f i) * ↑(f j)) + 36028797018963968 - ↑(f i) * ↑(f j) * 137438953472 < 16777216 * (↑(M i j) + 1)
      --> ⊢ -(1 / 2 ^ 29) ≤ ↑(M i j) / 2 ^ 30 - 2 - ↑(f i) / 4096 * (↑(f j) / 4096) * (↑(R i j) / 2 ^ 44 - 128) ∧ ↑(M i j) / 2 ^ 30 - 2 - ↑(f i) / 4096 * (↑(f j) / 4096) * (↑(R i j) / 2 ^ 44 - 128) ≤ 1 / 2 ^ 29
      constructor <;> linarith [mul_le_mul_of_nonneg_left c g0, mul_le_mul_of_nonneg_left d.le g0]) w
    --> k : (dot m w (matM M i) - dot m w fun j => ↑(f i) / 4096 * (↑(f j) / 4096) * A i j) ^ 2 ≤ ssq m w * (↑m * (1 / 2 ^ 29) ^ 2)
    rw [show (dot m w fun j => f i / 4096 * (f j / 4096) * A i j) = f i / 4096 * dot m X (A i) by simp only [dot, mul_sum, hX]; congr! 1; ring] at k
    --> k : (dot m w (matM M i) - ↑(f i) / 4096 * dot m X (A i)) ^ 2 ≤ ssq m w * (↑m * (1 / 2 ^ 29) ^ 2)
    rw [err, hr]
    --> ⊢ (dot m w (matM M i) - ↑(f i) / 4096 * H i) ^ 2 ≤ 2 * δ i ^ 2 + ↑m * ssq m w / 2 ^ 57
    linarith [le i (dot m X (A i) - H i), sq_nonneg (dot m w (matM M i) - f i / 4096 * (2 * dot m X (A i) - H i))]
  have k := sum_le_sum one
  --> k : ∑ i ∈ range m, err m M w r i ^ 2 ≤ ∑ i ∈ range m, (2 * δ i ^ 2 + ↑m * ssq m w / 2 ^ 57)
  have q := mul_le_mul_of_nonneg_right (quot_mem (ρ * ρ + 256 * m * m) (d := 8000) (by simp)).2.le (ssq_nonneg m w)
  --> q : ↑(ρ * ρ + 256 * m * m) * ssq m w ≤ ↑8000 * (↑((ρ * ρ + 256 * m * m) / 8000) + 1) * ssq m w
  rw [sum_add_distrib, ← mul_sum, ← ssq, ← ssq, sum_const, card_range, nsmul_eq_mul] at k
  --> k : ssq m (err m M w r) ≤ 2 * ssq m δ + ↑m * (↑m * ssq m w / 2 ^ 57)
  push_cast at q ⊢; /-> q : (↑ρ * ↑ρ + 256 * ↑m * ↑m) * ssq m w ≤ 8000 * (↑((ρ * ρ + 256 * m * m) / 8000) + 1) * ssq m w  ⊢ (2 ^ 20 + 4096) * ssq m (err m M w r) ≤ (↑((ρ * ρ + 256 * m * m) / 8000) + 4097 - 4096) / 2 ^ 32 * ssq m w -/ linarith [ssq_nonneg m (err m M w r)]

theorem entry_spec {s p q : ℕ} (pos : 0 < F j k) (h : F j k = c_entry s p q) {x : ℝ} (e : x = s * (p - q) / 2 ^ 48) :
    |matF F k j - x| ≤ 1 / 2 ^ 24 := by
  have ⟨a, b⟩ := round_mem pos (h.trans (c_entry.eq_1 ..))
  --> a : ↑16777216 * ↑(F j k) ≤ ↑(s * p + 2251799813685248) - ↑(s * q)
  --> b : ↑(s * p + 2251799813685248) - ↑(s * q) < ↑16777216 * (↑(F j k) + 1)
  rw [matF, abs_le]; push_cast at a b; /-> a : 16777216 * ↑(F j k) ≤ ↑s * ↑p + 2251799813685248 - ↑s * ↑q;  b : ↑s * ↑p + 2251799813685248 - ↑s * ↑q < 16777216 * (↑(F j k) + 1)  ⊢ -(1 / 2 ^ 24) ≤ ↑(F j k) / 2 ^ 24 - 8 - x ∧ ↑(F j k) / 2 ^ 24 - 8 - x ≤ 1 / 2 ^ 24 -/ constructor <;> linarith

def link (w r : ℕ → ℝ) (k i : ℕ) : ℝ := w (i + 1) + r (i + 1) + m_sign k * (w i - r i)

structure Rows (K l m : ℕ) (M F : ℕ → ℕ → ℕ) (s pos : ℕ → ℕ) (w : ℕ → ℝ) : Prop where
  link : ∀ k < K, (dot m w (matF F k) - s k / 2 ^ 18 * link w (fun i => dot m w (matM M i)) k (pos (k / 2))) ^ 2 ≤ ssq m w / 2 ^ 40
  site : ∀ i < l, (dot m w (matF F (K + i)) - s (K + i) / 2 ^ 18 * dot m w (matM M i)) ^ 2 ≤ ssq m w / 2 ^ 40

theorem rows_spec (e : F = c_rows K l n M s pos) (h : ∀ j < l + n, ∀ k < K + l, 0 < F j k) (hm : l + n ≤ 256) (hp : ∀ i, pos i + 1 < l + n) :
    Rows K l (l + n) M F s pos w := by
  have near {k : ℕ} {x : ℝ} (y : ℕ → ℝ) (h : ∀ j < l + n, |matF F k j - y j| ≤ 1 / 2 ^ 24) (e : x = dot (l + n) w y) :
      (dot (l + n) w (matF F k) - x) ^ 2 ≤ ssq (l + n) w / 2 ^ 40 := by
    have := ssq_nonneg (l + n) w
    --> this : 0 ≤ ssq (l + n) w
    grw [e, dot_near h, hm]; push_cast; /-> ⊢ ssq (l + n) w * (256 * (1 / 2 ^ 24) ^ 2) ≤ ssq (l + n) w / 2 ^ 40 -/ linarith
  simp only [c_rows, funext_iff] at e
  --> e : ∀ (x x_1 : ℕ), F x x_1 = if x < l + n then if x_1 < K then c_link (s x_1) x_1 (M (pos (x_1 / 2) + 1) x + c_eq (pos (x_1 / 2) + 1) x 1073741824) (M (pos (x_1 / 2)) x) (c_eq (pos (x_1 / 2)) x 1073741824) else c_entry (s x_1) (M (x_1 - K) x) 2147483648 else 134217728 - c_eq x (l + n + n + x_1) 16777216
  refine ⟨fun k hk => near (fun j => s k / 2 ^ 18 * link (fun i => if i = j then 1 else 0) (matM M · j) k (pos (k / 2))) (fun j hj => ?_) ?_,
    fun i hi => near (fun j => s (K + i) / 2 ^ 18 * matM M i j) (fun j hj => ?_) (by simp only [dot, mul_sum, mul_left_comm])⟩
  --> k : ℕ;  hk : k < K;  j : ℕ;  hj : j < l + n
  --> ⊢ |matF F k j - ↑(s k) / 2 ^ 18 * link (fun i => if i = j then 1 else 0) (fun x => matM M x j) k (pos (k / 2))| ≤ 1 / 2 ^ 24
  · specialize e j k
    --> e : F j k = if j < l + n then if k < K then c_link (s k) k (M (pos (k / 2) + 1) j + c_eq (pos (k / 2) + 1) j 1073741824) (M (pos (k / 2)) j) (c_eq (pos (k / 2)) j 1073741824) else c_entry (s k) (M (k - K) j) 2147483648 else 134217728 - c_eq j (l + n + n + k) 16777216
    simp only [hj, hk, if_true, c_link] at e
    --> e : F j k = if k % 2 = 0 then c_entry (s k) (M (pos (k / 2) + 1) j + c_eq (pos (k / 2) + 1) j 1073741824 + c_eq (pos (k / 2)) j 1073741824) (M (pos (k / 2)) j) else c_entry (s k) (M (pos (k / 2) + 1) j + c_eq (pos (k / 2) + 1) j 1073741824 + M (pos (k / 2)) j) (c_eq (pos (k / 2)) j 1073741824 + 4294967296)
    split_ifs at e with c <;> apply entry_spec (h j hj k (by omega)) e <;> simp only [link, m_sign, c, matM, c_eq, if_true, if_false] <;> split_ifs <;> push_cast <;> ring
  --> k : ℕ;  hk : k < K
  --> ⊢ ↑(s k) / 2 ^ 18 * link w (fun i => dot (l + n) w (matM M i)) k (pos (k / 2)) = dot (l + n) w fun j => ↑(s k) / 2 ^ 18 * link (fun i => if i = j then 1 else 0) (fun x => matM M x j) k (pos (k / 2))
  · simp [dot, link, mul_add, mul_sub, sum_add_distrib, mul_left_comm (w _), ← mul_sum, hp, Nat.lt_of_succ_lt (hp _)]; ring
  --> i : ℕ;  hi : i < l;  j : ℕ;  hj : j < l + n
  --> ⊢ |matF F (K + i) j - ↑(s (K + i)) / 2 ^ 18 * matM M i j| ≤ 1 / 2 ^ 24
  · exact entry_spec (h j hj _ (by omega)) (by simpa [hj] using e j (K + i)) (by simp only [matM]; push_cast; /-> ⊢ ↑(s (K + i)) / 2 ^ 18 * (↑(M i j) / 2 ^ 30 - 2) = ↑(s (K + i)) * (↑(M i j) - 2147483648) / 2 ^ 48 -/ ring)

/-- Whatever the signs of the fields, the two corners of a link have equal squares. -/
def Wired (l : ℕ) (w r z : ℕ → ℝ) : Prop := z 0 = 0 ∧ ∀ i < l, (w i + r i) ^ 2 = z i ^ 2 ∧ (w i - r i) ^ 2 = z (i + 1) ^ 2

theorem Wired.pat {z : ℕ → ℝ} (h : Wired l w r z) (hp : ∀ i, pos i + 1 < l) : Pat fun k => s k / 2 ^ 18 * link w r k (pos (k / 2)) := by
  intro i j lt e
  --> i j : ℕ;  lt : j < i;  e : i / 2 = j / 2
  --> ⊢ (fun k => …) i * (fun k => ↑(s k) / 2 ^ 18 * link w r k (pos (k / 2))) j = 0
  simp [link, m_sign, e, show i % 2 = 1 by omega, show j % 2 = 0 by omega, -mul_eq_zero]
  --> ⊢ ↑(s i) / 2 ^ 18 * (w (pos (j / 2) + 1) + r (pos (j / 2) + 1) + (r (pos (j / 2)) - w (pos (j / 2)))) * (↑(s j) / 2 ^ 18 * (w (pos (j / 2) + 1) + r (pos (j / 2) + 1) + (w (pos (j / 2)) - r (pos (j / 2))))) = 0
  linear_combination s i * s j / 2 ^ 36 * ((h.2 _ (hp (j / 2))).1 - (h.2 _ (Nat.lt_of_succ_lt (hp (j / 2)))).2)

def form (K l n : ℕ) (M F : ℕ → ℕ → ℕ) (s O : ℕ → ℕ) (a w b : ℕ → ℝ) : ℝ := ∑ k ∈ range K, (dot (l + n) w (matF F k) - a k) ^ 2 +
  ∑ i ∈ range l, (dot (l + n) w (matF F (K + i)) ^ 2 + (s (K + i) / 2 ^ 18 * w i) ^ 2 + (O i + O (i + 1)) / 2 ^ 17 * w i * dot (l + n) w (matM M i)) +
  2 * dot n b fun j => dot (l + n) w (matM M (l + j))

theorem form_le {z b : ℕ → ℝ} (h : Wired l w r z) (H : Rows K l (l + n) M F s pos w) (hp : ∀ i, pos i + 1 < l + n)
    (hs : ∀ k, s k ≤ 1048576) (hO : c_bad K l s O = 0) (hK : K ≤ 32) (hl : l ≤ 184) :
    form K l n M F s O (fun k => s k / 2 ^ 18 * link w r k (pos (k / 2))) w b ≤
      2 * dot n b (fun j => r (l + j)) + (2 ^ 20 + 4096) * ssq (l + n) (err (l + n) M w r) + (ssq (l + n) w + ssq n b) / 2 ^ 20 := by
  have ⟨H1, H2⟩ := H
  --> H1 : ∀ k < K, (dot (l + n) w (matF F k) - ↑(s k) / 2 ^ 18 * link w (fun i => dot (l + n) w (matM M i)) k (pos (k / 2))) ^ 2 ≤ ssq (l + n) w / 2 ^ 40
  --> H2 : ∀ i < l, (dot (l + n) w (matF F (K + i)) - ↑(s (K + i)) / 2 ^ 18 * dot (l + n) w (matM M i)) ^ 2 ≤ ssq (l + n) w / 2 ^ 40
  have e (i : ℕ) : dot (l + n) w (matM M i) = r i + err (l + n) M w r i := by simp [err]
  generalize err (l + n) M w r = δ at *
  --> δ : ℕ → ℝ;  e : ∀ (i : ℕ), dot (l + n) w (matM M i) = r i + δ i
  --> ⊢ … ≤ (2 * dot n b fun j => r (l + j)) + (2 ^ 20 + 4096) * ssq (l + n) δ + (ssq (l + n) w + ssq n b) / 2 ^ 20
  simp only [form, e] at H1 H2 ⊢
  --> H1 : ∀ k < K, (dot (l + n) w (matF F k) - ↑(s k) / 2 ^ 18 * link w (fun i => r i + δ i) k (pos (k / 2))) ^ 2 ≤ ssq (l + n) w / 2 ^ 40
  --> H2 : ∀ i < l, (dot (l + n) w (matF F (K + i)) - ↑(s (K + i)) / 2 ^ 18 * (r i + δ i)) ^ 2 ≤ ssq (l + n) w / 2 ^ 40
  --> ⊢ (∑ x ∈ range K, (dot (l + n) w (matF F x) - ↑(s x) / 2 ^ 18 * link w r x (pos (x / 2))) ^ 2 + ∑ x ∈ range l, (dot (l + n) w (matF F (K + x)) ^ 2 + (↑(s (K + x)) / 2 ^ 18 * w x) ^ 2 + (↑(O x) + ↑(O (x + 1))) / 2 ^ 17 * w x * (r x + δ x)) + 2 * dot n b fun j => r (l + j) + δ (l + j)) ≤ …
  have le (k : ℕ) (x : ℝ) : (s k / 2 ^ 18 * x) ^ 2 ≤ 16 * x ^ 2 := by grw [mul_pow, hs]; /-> ⊢ (↑1048576 / 2 ^ 18) ^ 2 * x ^ 2 ≤ 16 * x ^ 2 -/ norm_num
  have two (x y : ℝ) : (x + y) ^ 2 ≤ 2 * x ^ 2 + 2 * y ^ 2 := by linarith [sq_nonneg (x - y)]
  have p := ssq_nonneg (l + n) w
  --> p : 0 ≤ ssq (l + n) w
  have q := ssq_nonneg (l + n) δ
  --> q : 0 ≤ ssq (l + n) δ
  calc
    _ ≤ ∑ k ∈ range K, (128 * ssq (l + n) δ + ssq (l + n) w / 2 ^ 39) +
        ∑ i ∈ range l, ((O i * z i ^ 2 - O (i + 1) * z (i + 1) ^ 2) / 2 ^ 18 + 2 ^ 20 * δ i ^ 2 + ssq (l + n) w / 2 ^ 28) +
        2 * ∑ j ∈ range n, (b j * r (l + j) + 2 ^ 19 * δ (l + j) ^ 2 + b j ^ 2 / 2 ^ 21) := by
      rw [dot.eq_1 n]; gcongr ∑ k ∈ _, ?_ + ∑ i ∈ _, ?_ + 2 * ∑ j ∈ _, ?_ with k hk i hi j
      --> k : ℕ;  hk : k ∈ range K
      --> ⊢ (dot (l + n) w (matF F k) - ↑(s k) / 2 ^ 18 * link w r k (pos (k / 2))) ^ 2 ≤ 128 * ssq (l + n) δ + ssq (l + n) w / 2 ^ 39
      · set i := pos (k / 2)
        --> ⊢ (dot (l + n) w (matF F k) - ↑(s k) / 2 ^ 18 * link w r k i) ^ 2 ≤ 128 * ssq (l + n) δ + ssq (l + n) w / 2 ^ 39
        have a := two (dot (l + n) w (matF F k) - s k / 2 ^ 18 * link w (fun i => r i + δ i) k i) (s k / 2 ^ 18 * (δ (i + 1) + m_sign k * -δ i))
        --> a : (dot (l + n) w (matF F k) - ↑(s k) / 2 ^ 18 * link w (fun i => r i + δ i) k i + ↑(s k) / 2 ^ 18 * (δ (i + 1) + m_sign k * -δ i)) ^ 2 ≤ 2 * (dot (l + n) w (matF F k) - ↑(s k) / 2 ^ 18 * link w (fun i => r i + δ i) k i) ^ 2 + 2 * (↑(s k) / 2 ^ 18 * (δ (i + 1) + m_sign k * -δ i)) ^ 2
        grw [H1 k (mem_range.1 hk), le, two (δ _), mul_pow, ← sq_abs (m_sign k), abs_m_sign, neg_sq, le_ssq (hp _) δ, le_ssq (Nat.lt_of_succ_lt (hp _)) δ] at a
        --> a : … ≤ 2 * (ssq (l + n) w / 2 ^ 40) + 2 * (16 * (2 * ssq (l + n) δ + 2 * (1 ^ 2 * ssq (l + n) δ)))
        simp only [link] at a ⊢; /-> a : (dot (l + n) w (matF F k) - ↑(s k) / 2 ^ 18 * (w (i + 1) + (r (i + 1) + δ (i + 1)) + m_sign k * (w i - (r i + δ i))) + …) ^ 2 ≤ …  ⊢ (dot (l + n) w (matF F k) - ↑(s k) / 2 ^ 18 * (w (i + 1) + r (i + 1) + m_sign k * (w i - r i))) ^ 2 ≤ … -/ linear_combination a
      --> i : ℕ;  hi : i ∈ range l
      --> ⊢ dot (l + n) w (matF F (K + i)) ^ 2 + (↑(s (K + i)) / 2 ^ 18 * w i) ^ 2 + (↑(O i) + ↑(O (i + 1))) / 2 ^ 17 * w i * (r i + δ i) ≤ … + ssq (l + n) w / 2 ^ 28
      · have ⟨u, v⟩ := h.2 i (mem_range.1 hi)
        --> u : (w i + r i) ^ 2 = z i ^ 2;  v : (w i - r i) ^ 2 = z (i + 1) ^ 2
        have o := Nat.le_of_sub_eq_zero ((Nat.min_eq_zero_iff.1 (sum_eq_zero_iff.1 hO i hi)).resolve_right one_ne_zero)
        --> o : 524800 * c_sq (s (K + i)) + c_sq (O i + O (i + 1)) + 137438953472 * O (i + 1) ≤ 137438953472 * O i
        simp only [c_sq] at o; rify at o
        --> o : 524800 * (↑(s (K + i)) * ↑(s (K + i))) + (↑(O i) + ↑(O (i + 1))) * (↑(O i) + ↑(O (i + 1))) + 137438953472 * ↑(O (i + 1)) ≤ 137438953472 * ↑(O i)
        have a := two (dot (l + n) w (matF F (K + i)) - s (K + i) / 2 ^ 18 * (r i + δ i)) (s (K + i) / 2 ^ 18 * δ i)
        --> a : (dot (l + n) w (matF F (K + i)) - ↑(s (K + i)) / 2 ^ 18 * (r i + δ i) + ↑(s (K + i)) / 2 ^ 18 * δ i) ^ 2 ≤ 2 * (dot (l + n) w (matF F (K + i)) - ↑(s (K + i)) / 2 ^ 18 * (r i + δ i)) ^ 2 + 2 * (↑(s (K + i)) / 2 ^ 18 * δ i) ^ 2
        grw [H2 i (mem_range.1 hi), le] at a
        --> a : … ≤ 2 * (ssq (l + n) w / 2 ^ 40) + 2 * (16 * δ i ^ 2)
        rw [← u, ← v]
        --> ⊢ … ≤ (↑(O i) * (w i + r i) ^ 2 - ↑(O (i + 1)) * (w i - r i) ^ 2) / 2 ^ 18 + 2 ^ 20 * δ i ^ 2 + ssq (l + n) w / 2 ^ 28
        linarith [mul_le_mul_of_nonneg_right o (by positivity : 0 ≤ w i ^ 2 + r i ^ 2), sq_nonneg (δ i), sq_nonneg (s (K + i) * w i), sq_nonneg ((O i + O (i + 1)) * r i),
          sq_nonneg ((O i + O (i + 1)) * w i - 2 ^ 37 * δ i), sq_nonneg (dot (l + n) w (matF F (K + i)) - 1025 / 2 ^ 28 * s (K + i) * r i)]
      --> j : ℕ;  a✝ : j ∈ range n
      --> ⊢ b j * (r (l + j) + δ (l + j)) ≤ b j * r (l + j) + 2 ^ 19 * δ (l + j) ^ 2 + b j ^ 2 / 2 ^ 21
      · linarith [sq_nonneg (b j - 2 ^ 20 * δ (l + j))]
    _ ≤ _ := by
      simp only [sum_add_distrib, sum_const, card_range, nsmul_eq_mul, ← sum_div, ← mul_sum, sum_range_sub' fun i => O i * z i ^ 2, h.1]
      --> ⊢ ↑K * (128 * ssq (l + n) δ) + ↑K * (ssq (l + n) w / 2 ^ 39) + ((↑(O 0) * 0 ^ 2 - ↑(O l) * z l ^ 2) / 2 ^ 18 + 2 ^ 20 * ∑ i ∈ range l, δ i ^ 2 + ↑l * (ssq (l + n) w / 2 ^ 28)) + 2 * (∑ x ∈ range n, b x * r (l + x) + 2 ^ 19 * ∑ i ∈ range n, δ (l + i) ^ 2 + (∑ i ∈ range n, b i ^ 2) / 2 ^ 21) ≤ …
      grw [show (K : ℝ) ≤ 32 from mod_cast hK, show (l : ℝ) ≤ 184 from mod_cast hl]
      --> ⊢ 32 * (128 * ssq (l + n) δ) + 32 * (ssq (l + n) w / 2 ^ 39) + (… + 184 * (ssq (l + n) w / 2 ^ 28)) + … ≤ …
      simp only [ssq, dot, sum_range_add] at p ⊢
      --> p : 0 ≤ ∑ i ∈ range l, w i ^ 2 + ∑ x ∈ range n, w (l + x) ^ 2  ⊢ (long)
      linarith [show 0 ≤ O l * z l ^ 2 by positivity]

theorem sum_eq_of_lt {g : ℕ → ℝ} (x : ℕ → ℝ) (h : ∀ i < n, g i = x i) : ∑ i ∈ range n, g i = ∑ i ∈ range n, x i :=
  sum_congr rfl fun i hi => h i (mem_range.1 hi)

theorem form_spec {D : ℕ → ℕ → ℕ → ℕ → ℕ} (hF : ∀ j k, F (l + n + j) k = 134217728 - c_eq j (n + k) 16777216)
    (hD : ∀ i < l + n + n + K, ∀ j < l + n + n + K, ∀ a b, 0 < D i j a b → D i j a b = 2 ^ 63 + gram (K + l) (fun i k => F i k - 2 ^ 27) i j + a - b)
    (z : ℕ) (M : ℕ → ℕ → ℕ) (s O : ℕ → ℕ) : ∃ G : ℕ → ℕ → ℝ, (∀ i j, G i j = G j i) ∧
    (∀ i < l + n + n + K, ∀ j ≤ i, 0 < c_form K l n z M s O D i j → G i j = c_form K l n z M s O D i j - 2 ^ 63) ∧ ∀ v, bil (l + n + n + K) G v v =
      2 ^ 48 * form K l n M F s O (fun i => v (l + n + n + i)) v (fun i => v (l + n + i)) - z * 65536 * ssq (l + n + n + K) v := by
  let A (i k : ℕ) : ℝ := F i k - 2 ^ 27
  let o (i : ℕ) := if i < l then O i + O (i + 1) else if l + n ≤ i ∧ i < l + n + n then 262144 else 0
  let row (i : ℕ) := if i < l + n then i else i - n
  let E (i j : ℕ) := (if j < l + n then o i else 0 : ℕ) * (2 ^ 30 * matM M (row i) j)
  let I (i j : ℕ) : ℝ := (if i = j ∧ i < l then 4096 * c_sq (s (K + i)) else 0 : ℕ) - c_eq i j (z * 65536)
  refine ⟨gram (K + l) A + E + (fun i j => E j i) + I, fun i j => ?_, fun i hi j le => ?_, fun v => ?_⟩
  --> i j : ℕ
  --> ⊢ ((gram (K + l) A + E + fun i j => E j i) + I) i j = ((gram (K + l) A + E + fun i j => E j i) + I) j i
  · obtain rfl | c := eq_or_ne i j
    --> ⊢ ((gram (K + l) A + E + fun i j => E j i) + I) i i = ((gram (K + l) A + E + fun i j => E j i) + I) i i
    · rfl
    --> c : i ≠ j
    simp only [Pi.add_apply, gram_symm i j, I, c_eq, c, c.symm, false_and, if_false]; /-> ⊢ gram (K + l) A j i + E i j + E j i + (↑0 - ↑0) = gram (K + l) A j i + E j i + E i j + (↑0 - ↑0) -/ ring
  --> i : ℕ;  hi : i < l + n + n + K;  j : ℕ;  le : j ≤ i
  --> ⊢ 0 < c_form K l n z M s O D i j → ((gram (K + l) A + E + fun i j => E j i) + I) i j = …
  · have k (a b : ℕ) : (if a = 0 then 0 else a * b) = a * b := by simp +contextual
    have e (a b x : ℕ) (e : x = if l + n ≤ i ∧ i < l + n + n then 9223372036854775808 + a - b else D i j a b) (p : 0 < x) : x = 2 ^ 63 + gram (K + l) A i j + a - b := by
      split_ifs at e with c <;> rw [e] at p ⊢
      --> p : 0 < 9223372036854775808 + a - b;  c : l + n ≤ i ∧ i < l + n + n
      --> e : x = 9223372036854775808 + a - b
      --> ⊢ ↑(9223372036854775808 + a - b) = 2 ^ 63 + gram (K + l) A i j + ↑a - ↑b
      · obtain ⟨i, rfl⟩ := Nat.exists_eq_add_of_le c.1
        --> hi : l + n + i < l + n + n + K;  le : j ≤ l + n + i;  c : l + n ≤ l + n + i ∧ l + n + i < l + n + n
        --> ⊢ ↑(9223372036854775808 + a - b) = 2 ^ 63 + gram (K + l) A (l + n + i) j + ↑a - ↑b
        rw [diff_eq p, gram, sum_eq_zero fun k _ => by simp only [A, hF, c_eq]; rw [if_neg (by omega)]; push_cast; ring]; push_cast; /-> ⊢ 9223372036854775808 + ↑a - ↑b = 2 ^ 63 + 0 + ↑a - ↑b -/ ring
      --> p : 0 < D i j a b;  c : ¬(l + n ≤ i ∧ i < l + n + n);  e : x = D i j a b
      --> ⊢ ↑(D i j a b) = 2 ^ 63 + gram (K + l) A i j + ↑a - ↑b
      · exact hD i hi j (le.trans_lt hi) a b p
    simp only [c_form, k, f_z, Nat.zero_div, zero_ne_one, and_false, if_false, Nat.sub_zero]
    intro p; rw [e _ _ _ rfl p]
    simp only [Nat.cast_add, Nat.cast_mul, Pi.add_apply, E, I, o, row, matM, Nat.cast_ofNat]; ring
  --> v : ℕ → ℝ  ⊢ bil (l + n + n + K) ((gram (K + l) A + E + fun i j => E j i) + I) v v = …
  have hE : bil (l + n + n + K) E v v = dot (l + n + n + K) v fun i => o i * 2 ^ 30 * dot (l + n) v (matM M (row i)) := by
    rw [bil_left]; congr! 2
    --> ⊢ dot (l + n + n + K) v (E x✝) = ↑(o x✝) * 2 ^ 30 * dot (l + n) v (matM M (row x✝))
    rw [dot, add_assoc, sum_range_add]
    --> ⊢ ∑ x ∈ range (l + n), v x * E x✝ x + ∑ x ∈ range (n + K), v (l + n + x) * E x✝ (l + n + x) = …
    simp +contextual [E, dot, mul_sum, -mem_range, mem_range.1]; congr! 1; /-> a✝ : x✝ ∈ range (l + n)  ⊢ v x✝ * (↑(o x✝¹) * (2 ^ 30 * matM M (row x✝¹) x✝)) = ↑(o x✝¹) * 2 ^ 30 * (v x✝ * matM M (row x✝¹) x✝) -/ ring
  have hA (k : ℕ) : dot (l + n + n + K) v (A · k) = 2 ^ 24 * (dot (l + n) v (matF F k) - if k < K then v (l + n + n + k) else 0) := by
    rw [dot, add_assoc, sum_range_add, sum_eq_of_lt (fun j => 2 ^ 24 * (v j * matF F k j)) fun j _ => by simp only [A, matF]; /-> j : ℕ;  x✝ : j < l + n  ⊢ v j * (↑(F j k) - 2 ^ 27) = 2 ^ 24 * (v j * (↑(F j k) / 2 ^ 24 - 8)) -/ ring,
      sum_eq_of_lt (n := n + K) (fun i => if i = n + k then -2 ^ 24 * v (l + n + i) else 0) fun i _ => by simp only [A, hF, c_eq]; /-> i : ℕ;  x✝ : i < n + K  ⊢ v (l + n + i) * (↑(134217728 - if i = n + k then 16777216 else 0) - 2 ^ 27) = if i = n + k then -2 ^ 24 * v (l + n + i) else 0 -/ split_ifs <;> push_cast <;> ring]
    --> ⊢ (∑ i ∈ range (l + n), 2 ^ 24 * (v i * matF F k i) + ∑ i ∈ range (n + K), if i = n + k then -2 ^ 24 * v (l + n + i) else 0) = …
    simp only [sum_ite_eq', mem_range, Nat.add_lt_add_iff_left, dot, ← mul_sum, ← add_assoc]; /-> ⊢ (2 ^ 24 * ∑ i ∈ range (l + n), v i * matF F k i + if k < K then -2 ^ 24 * v (l + n + n + k) else 0) = 2 ^ 24 * (∑ i ∈ range (l + n), v i * matF F k i - …) -/ split_ifs <;> ring
  have hI : bil (l + n + n + K) I v v = ∑ i ∈ range (l + n + n + K), ((if i < l then 2 ^ 48 * (s (K + i) / 2 ^ 18 * v i) ^ 2 else 0) - z * 65536 * v i ^ 2) := by
    refine sum_congr rfl fun i hi => (sum_eq_single_of_mem i hi fun j _ c => by simp [I, c_eq, c.symm]).trans ?_
    --> i : ℕ;  hi : i ∈ range (l + n + n + K)
    --> ⊢ v i * I i i * v i = (if i < l then 2 ^ 48 * (↑(s (K + i)) / 2 ^ 18 * v i) ^ 2 else 0) - ↑z * 65536 * v i ^ 2
    simp only [I, c_eq, c_sq, true_and, if_true]; /-> ⊢ v i * (↑(if i < l then 4096 * (s (K + i) * s (K + i)) else 0) - ↑(z * 65536)) * v i = … -/ split_ifs <;> push_cast <;> ring
  have t : bil (l + n + n + K) (fun i j => E j i) v v = _ := bil_left.trans (bil_right.symm.trans hE)
  --> t : bil (l + n + n + K) (fun i j => E j i) v v = dot (l + n + n + K) v fun i => ↑(o i) * 2 ^ 30 * dot (l + n) v (matM M (row i))
  have c (i : ℕ) : ¬l + n + i < l ∧ ¬l + n + n + i < l := by omega
  simp only [bil_add, t, hE, hI, bil_gram, hA, sum_sub_distrib, ← mul_sum]
  rw [← ssq, dot, sum_range_add, sum_range_add, sum_range_add,
    sum_eq_of_lt (n := l) (fun i => 2 ^ 47 * ((O i + O (i + 1)) / 2 ^ 17 * v i * dot (l + n) v (matM M i))) fun i hi => by simp [o, row, hi, Nat.lt_add_right]; /-> i : ℕ;  hi : i < l  ⊢ v i * ((↑(O i) + ↑(O (i + 1))) * 2 ^ 30 * dot (l + n) v (matM M i)) = 2 ^ 47 * ((↑(O i) + ↑(O (i + 1))) / 2 ^ 17 * v i * dot (l + n) v (matM M i)) -/ ring]
  simp +contextual [ssq.eq_1 (K + l), sum_range_add, -mem_range, mem_range.1, Nat.not_le_of_lt, o, row, c, form, dot.eq_1 n, show ∀ i, l + n + i - n = l + i by omega,
    mul_pow (2 ^ 24 : ℝ), mul_left_comm (v _), ← mul_sum, sum_add_distrib]
  ring

end
end SG.Cert
end

section -- Cert.Out
/-! From the quadratic form to the ball (helper3). -/

namespace SG.Cert
open Numerics Finset Kern
set_option maxHeartbeats 100000
set_option autoImplicit false

variable {l n o : ℕ} {R : ℕ → ℕ → ℕ} {G J J' : ℕ → ℕ → ℝ}

theorem sum_symm_le (f : ℕ → ℕ → ℝ) (k : ∑ i ∈ range n, ∑ j ∈ range n, G i j ≤ 0) (c : ℝ) (hc : 0 < c)
    (h : ∀ i j, c * (f i j + f j i) = G i j + G j i) : ∑ i ∈ range n, ∑ j ∈ range n, f i j ≤ 0 := by
  have e := sum_eq_of_lt (n := n) _ fun i _ => sum_eq_of_lt (n := n) _ fun j _ => h i j
  --> e : ∑ i ∈ range n, ∑ i_1 ∈ range n, c * (f i i_1 + f i_1 i) = ∑ i ∈ range n, ∑ i_1 ∈ range n, (G i i_1 + G i_1 i)
  simp only [← mul_sum, sum_add_distrib] at e
  --> e : c * (∑ x ∈ range n, ∑ x_1 ∈ range n, f x x_1 + ∑ x ∈ range n, ∑ x_1 ∈ range n, f x_1 x) = ∑ x ∈ range n, ∑ x_1 ∈ range n, G x x_1 + ∑ x ∈ range n, ∑ x_1 ∈ range n, G x_1 x
  rw [sum_comm (f := fun i j => f j i), sum_comm (f := fun i j => G j i)] at e; /-> e : c * (… + ∑ y ∈ range n, ∑ x ∈ range n, f y x) = … + ∑ y ∈ range n, ∑ x ∈ range n, G y x -/ nlinarith

theorem out_spec (hR : Stores (n + n) R G) (hS : 0 < c_out n R n 0) (anti : ∀ i j, J' i j = (J i j - J j i) / 2)
    (h : ∀ y b : ℕ → ℝ, ∃ v : ℕ → ℝ, (∀ i ∈ range n, v i = y i ∧ v (n + i) = b i) ∧ bil (n + n) G v v ≤ 2 ^ 49 * bil n J b y) (y : ℕ → ℝ) :
    Ball n (12 / 37) (fun i j => ent 24 (c_out n R i j)) y fun i => dot n y (J' i) := by
  have ⟨sym, hG⟩ := hR
  --> sym : ∀ (i j : ℕ), G i j = G j i;  hG : ∀ i < n + n, ∀ j < n + n, G i j = ↑(R i j) - 2 ^ 63
  simp only [c_out] at hS ⊢
  --> hS : 0 < c_grid n n 4294967296 (fun i j => c_mix (R (n + i) j) (R (n + j) i) (R i j) (R (n + i) (n + j)) (c_eq i j (20160 * n))) n 0
  --> ⊢ Ball n (12 / 37) (fun i j => ent 24 (c_grid n n 4294967296 (fun i j => c_mix (R (n + i) j) (R (n + j) i) (R i j) (R (n + i) (n + j)) (c_eq i j (20160 * n))) i j)) y fun i => dot n y (J' i)
  have g (i j : ℕ) := grid_spec (i := i) (j := j) hS
  --> g : ∀ (i j : ℕ), i < n → j < n → c_grid n n 4294967296 (fun i j => c_mix (R (n + i) j) (R (n + j) i) (R i j) (R (n + i) (n + j)) (c_eq i j (20160 * n))) i j = c_mix (R (n + i) j) (R (n + j) i) (R i j) (R (n + i) (n + j)) (c_eq i j (20160 * n)) ∧ 0 < c_grid n n 4294967296 (fun i j => c_mix (R (n + i) j) (R (n + j) i) (R i j) (R (n + i) (n + j)) (c_eq i j (20160 * n))) i j
  generalize c_grid n n _ _ = S at g ⊢
  --> S : ℕ → ℕ → ℕ;  g : ∀ (i j : ℕ), i < n → j < n → S i j = … ∧ 0 < S i j
  --> ⊢ Ball n (12 / 37) (fun i j => ent 24 (S i j)) y fun i => dot n y (J' i)
  clear hS
  have key (y b : ℕ → ℝ) : ∑ i ∈ range n, ∑ j ∈ range n, (y i * G i j * y j + b i * G (n + i) (n + j) * b j +
      b i * G (n + i) j * y j + y i * G i (n + j) * b j - 2 ^ 49 * (b i * J i j * y j)) ≤ 0 := by
    obtain ⟨v, e, le⟩ := h y b
    --> v : ℕ → ℝ;  e : ∀ i ∈ range n, v i = y i ∧ v (n + i) = b i
    --> le : bil (n + n) G v v ≤ 2 ^ 49 * bil n J b y
    simp +contextual only [bil, sum_range_add, sum_add_distrib, sum_sub_distrib, e, ← mul_sum] at le ⊢
    --> le : ∑ x ∈ range n, ∑ x_1 ∈ range n, y x * G x x_1 * y x_1 + ∑ x ∈ range n, ∑ x_1 ∈ range n, b x * G (n + x) x_1 * y x_1 + (∑ x ∈ range n, ∑ x_1 ∈ range n, y x * G x (n + x_1) * b x_1 + ∑ x ∈ range n, ∑ x_1 ∈ range n, b x * G (n + x) (n + x_1) * b x_1) ≤ 2 ^ 49 * ∑ i ∈ range n, ∑ j ∈ range n, b i * J i j * y j
    --> ⊢ ∑ x ∈ range n, ∑ x_1 ∈ range n, y x * G x x_1 * y x_1 + ∑ x ∈ range n, ∑ x_1 ∈ range n, b x * G (n + x) (n + x_1) * b x_1 + ∑ x ∈ range n, ∑ x_1 ∈ range n, b x * G (n + x) x_1 * y x_1 + ∑ x ∈ range n, ∑ x_1 ∈ range n, y x * G x (n + x_1) * b x_1 - 2 ^ 49 * ∑ i ∈ range n, ∑ i_1 ∈ range n, b i * J i i_1 * y i_1 ≤ 0
    linarith only [le]
  let A (i j : ℕ) := (35 * (G (n + i) j - G (n + j) i) - 12 * (G i j + G (n + i) (n + j))) / (70 * 2 ^ 48)
  refine Ball.round (A := A) (ε := fun _ => 9 * n / 2 ^ 27) (δ := fun _ _ => 9 / 2 ^ 28) (fun t => ?_) (by norm_num) (by norm_num)
    (fun _ _ => by simp; linarith) fun i hi j hj => ?_
  --> t : ℕ → ℝ
  --> ⊢ 2 * (12 / 37) * (bil n A t y - ∑ i ∈ range n, t i * dot n y (J' i)) ≤ bil n A t t + bil n A y y
  · have k := add_nonpos (key (fun i => 6 * y i - t i) fun i => 6 * t i - y i) (key (fun i => 6 * t i - y i) fun i => t i - 6 * y i)
    simp only [← sum_add_distrib] at k
    replace k := sum_symm_le (fun i j => 24 * (t i * A i j * y j - t i * (y j * J' i j)) - 37 * (t i * A i j * t j + y i * A i j * y j)) k (35 * 2 ^ 47 / 3) (by norm_num) fun i j => by
      --> i j : ℕ  ⊢ (long)
      simp only [A, anti, sym j i, sym (n + j) (n + i), sym i (n + j), sym j (n + i)]; ring
    --> k : ∑ i ∈ range n, ∑ j ∈ range n, (24 * (t i * A i j * y j - t i * (y j * J' i j)) - 37 * (t i * A i j * t j + y i * A i j * y j)) ≤ 0
    simp only [sum_sub_distrib, ← mul_sum, sum_add_distrib, bil, dot] at k ⊢; linarith
  --> i : ℕ;  hi : i < n;  j : ℕ;  hj : j < n
  --> ⊢ |ent 24 (S i j) - (A i j + if i = j then 9 * ↑n / 2 ^ 27 else 0)| ≤ 9 / 2 ^ 28
  obtain ⟨e, p⟩ := g i j hi hj
  --> e : S i j = c_mix (R (n + i) j) (R (n + j) i) (R i j) (R (n + i) (n + j)) (c_eq i j (20160 * n))
  --> p : 0 < S i j
  have ⟨lo, up⟩ := round_mem p (e.trans (c_mix.eq_1 ..))
  --> lo : ↑17920 * ↑(S i j) ≤ ↑(R (n + i) j / 65536 * 35 + c_eq i j (20160 * n) + 3416182627508992) - ↑(R (n + j) i / 65536 * 35 + R i j / 65536 * 12 + R (n + i) (n + j) / 65536 * 12)
  --> up : ↑(R (n + i) j / 65536 * 35 + c_eq i j (20160 * n) + 3416182627508992) - ↑(R (n + j) i / 65536 * 35 + R i j / 65536 * 12 + R (n + i) (n + j) / 65536 * 12) < ↑17920 * (↑(S i j) + 1)
  have q (a b : ℕ) := quot_mem (R a b) (d := 65536) (by simp)
  --> q : ∀ (a b : ℕ), ↑65536 * ↑(R a b / 65536) ≤ ↑(R a b) ∧ ↑(R a b) < ↑65536 * (↑(R a b / 65536) + 1)
  simp only [A, ent, abs_le, hG, Nat.add_lt_add_iff_left, Nat.lt_add_right, hi, hj]
  --> ⊢ -(9 / 2 ^ 28) ≤ ↑(S i j) / 2 ^ 24 - 128 - ((35 * (↑(R (n + i) j) - 2 ^ 63 - (↑(R (n + j) i) - 2 ^ 63)) - 12 * (↑(R i j) - 2 ^ 63 + (↑(R (n + i) (n + j)) - 2 ^ 63))) / (70 * 2 ^ 48) + …) ∧ ↑(S i j) / 2 ^ 24 - 128 - ((35 * (↑(R (n + i) j) - 2 ^ 63 - (↑(R (n + j) i) - 2 ^ 63)) - 12 * (↑(R i j) - 2 ^ 63 + (↑(R (n + i) (n + j)) - 2 ^ 63))) / (70 * 2 ^ 48) + if i = j then 9 * ↑n / 2 ^ 27 else 0) ≤ 9 / 2 ^ 28
  rw [show (if i = j then 9 * n / 2 ^ 27 else 0 : ℝ) = c_eq i j (20160 * n) / (17920 * 2 ^ 24) by unfold c_eq; /-> ⊢ (if i = j then 9 * ↑n / 2 ^ 27 else 0) = ↑(if i = j then 20160 * n else 0) / (17920 * 2 ^ 24) -/ split_ifs <;> push_cast <;> ring]
  --> ⊢ -(9 / 2 ^ 28) ≤ ↑(S i j) / 2 ^ 24 - 128 - (… + ↑(c_eq i j (20160 * n)) / (17920 * 2 ^ 24)) ∧ ↑(S i j) / 2 ^ 24 - 128 - (… + ↑(c_eq i j (20160 * n)) / (17920 * 2 ^ 24)) ≤ 9 / 2 ^ 28
  push_cast at lo up q
  --> q : ∀ (a b : ℕ), 65536 * ↑(R a b / 65536) ≤ ↑(R a b) ∧ ↑(R a b) < 65536 * (↑(R a b / 65536) + 1)
  --> lo : 17920 * ↑(S i j) ≤ ↑(R (n + i) j / 65536) * 35 + ↑(c_eq i j (20160 * n)) + 3416182627508992 - (↑(R (n + j) i / 65536) * 35 + ↑(R i j / 65536) * 12 + ↑(R (n + i) (n + j) / 65536) * 12)
  --> up : ↑(R (n + i) j / 65536) * 35 + ↑(c_eq i j (20160 * n)) + 3416182627508992 - (↑(R (n + j) i / 65536) * 35 + ↑(R i j / 65536) * 12 + ↑(R (n + i) (n + j) / 65536) * 12) < 17920 * (↑(S i j) + 1)
  constructor <;> linarith only [lo, up, q (n + i) j, q (n + j) i, q i j, q (n + i) (n + j)]

theorem Stores.flip (h : Stores n R G) : Stores n (c_flip n R) fun i j => G (n - 1 - i) (n - 1 - j) :=
  ⟨fun _ _ => h.1 .., fun _ hi _ hj => h.2 _ (Nat.sub_one_sub_lt_of_lt hi) _ (Nat.sub_one_sub_lt_of_lt hj)⟩

theorem bil_flip {v : ℕ → ℝ} (u : ℕ → ℝ) (e : ∀ i < n, v i = u (n - 1 - i)) : bil n (fun i j => G (n - 1 - i) (n - 1 - j)) v v = bil n G u u := by
  rw [bil.eq_1 n G, ← sum_range_reflect]; refine sum_eq_of_lt _ fun i hi => ?_
  --> i : ℕ;  hi : i < n
  --> ⊢ ∑ j ∈ range n, v i * … i j * v j = ∑ j ∈ range n, u (n - 1 - i) * G (n - 1 - i) j * u j
  rw [eq_comm, ← sum_range_reflect]; /-> ⊢ ∑ j ∈ range n, u (n - 1 - i) * G (n - 1 - i) (n - 1 - j) * u (n - 1 - j) = … -/ exact sum_eq_of_lt _ fun j hj => by rw [e i hi, e j hj]
theorem Stores.cut {k th : ℕ} {T : ℕ → ℕ → ℕ} (h : Stores (o + 2 * k) R G) (H : Copos k T) : ∃ C : ℕ → ℕ → ℝ, (∀ i j, C i j = C j i) ∧
    (∀ i < o + 2 * k, ∀ j < o + 2 * k, 0 < c_cut o th T R i j → C i j = c_cut o th T R i j - 2 ^ 63) ∧
    ∀ v : ℕ → ℝ, Pat (fun i => v (o + i)) → bil (o + 2 * k) C v v ≤ bil (o + 2 * k) G v v := by
  refine ⟨fun i j => G i j - if min i j < o then 0 else th * full T (i - o) (j - o), fun i j => by simp only [min_comm, h.1 i j, full_symm (i - o)],
    fun i hi j hj => ?_, fun v hv => ?_⟩
  --> i : ℕ;  hi : i < o + 2 * k;  j : ℕ;  hj : j < o + 2 * k
  --> ⊢ 0 < c_cut o th T R i j → (fun i j => G i j - if min i j < o then 0 else ↑th * full T (i - o) (j - o)) i j = ↑(c_cut o th T R i j) - 2 ^ 63
  · simp only [c_cut, h.2 i hi j hj, full]; split_ifs <;> intro p
    --> h✝ : min i j < o;  p : 0 < R i j  ⊢ ↑(R i j) - 2 ^ 63 - 0 = ↑(R i j) - 2 ^ 63
    · exact sub_zero _
    --> h✝ : ¬min i j < o
    --> p : 0 < R i j + th * 536870912 - th * T (max (i - o) (j - o)) (min (i - o) (j - o))
    --> ⊢ ↑(R i j) - 2 ^ 63 - ↑th * (↑(T (max (i - o) (j - o)) (min (i - o) (j - o))) - 2 ^ 29) = ↑(R i j + th * 536870912 - th * T (max (i - o) (j - o)) (min (i - o) (j - o))) - 2 ^ 63
    · rw [diff_eq p]; push_cast; /-> ⊢ … = ↑(R i j) + ↑th * 536870912 - ↑th * ↑(T (max (i - o) (j - o)) (min (i - o) (j - o))) - 2 ^ 63 -/ ring
  --> v : ℕ → ℝ;  hv : Pat fun i => v (o + i)
  --> ⊢ bil (o + 2 * k) (fun i j => G i j - if min i j < o then 0 else ↑th * full T (i - o) (j - o)) v v ≤ bil (o + 2 * k) G v v
  · simp only [bil, mul_sub, sub_mul, sum_sub_distrib]; apply sub_le_self
    --> ⊢ 0 ≤ ∑ x ∈ range (o + 2 * k), ∑ x_1 ∈ range (o + 2 * k), (v x * if min x x_1 < o then 0 else ↑th * full T (x - o) (x_1 - o)) * v x_1
    simp +contextual [sum_range_add, -mem_range, mem_range.1, mul_left_comm _ (th : ℝ), mul_assoc (th : ℝ), ← mul_sum]
    --> ⊢ 0 ≤ ↑th * ∑ i ∈ range (2 * k), ∑ x ∈ range (2 * k), v (o + i) * full T i x * v (o + x)
    exact mul_nonneg th.cast_nonneg (H _ hv)

theorem cert_holds [CertFacts] {g : ℕ} {f : ℕ → ℕ} (anti : ∀ i j, J' i j = (J i j - J j i) / 2) (hf : ∀ i, f i ≤ 4096)
    (h : ∀ y : ℕ → ℝ, ∃ X H w z : ℕ → ℝ, Holds 44 (l + n) R X H ∧ (∀ i, X i = f i / 4096 * w i) ∧ Wired l w (fun i => f i / 4096 * H i) z ∧
      ∀ i ∈ range n, w (l + i) = y i ∧ f (l + i) / 4096 * H (l + i) = dot n y (J i)) (y : ℕ → ℝ) :
    Holds 24 n (c_cert g l n f R) y fun i => dot n y (J' i) := by
  unfold c_cert
  extract_lets M noise X K P s O D m A T d U th B S bad small ok
  --> M : ℕ → ℕ → ℕ;  noise : ℕ;  X : ℕ → ℕ → ℕ;  K P : ℕ;  s O : ℕ → ℕ;  D : ℕ → ℕ → ℕ → ℕ → ℕ;  m : ℕ
  --> A T : ℕ → ℕ → ℕ;  d : ℕ;  U : ℕ → ℕ → ℕ;  th : ℕ;  B S : ℕ → ℕ → ℕ;  bad small ok : ℕ
  --> ⊢ Holds 24 n (fun i j => if i < n then S i j else ok) y fun i => dot n y (J' i)
  intro pos
  --> pos : 0 < (fun i j => if i < n then S i j else ok) n 0
  --> ⊢ Ball n (↑(… n 0) / 2 ^ 24) (fun i j => ent 24 ((fun i j => if i < n then S i j else ok) i j)) y fun i => dot n y (J' i)
  simp only [lt_irrefl, if_false, ok] at pos ⊢
  --> pos : 0 < if 1 < l ∧ l ≤ 184 ∧ K ≤ 32 ∧ l + n ≤ 256 ∧ n ≤ 200 ∧ th ≤ 1048576 ∧ bad = 0 ∧ 0 < noise ∧ 0 < d ∧ 0 < M (l + n) 0 ∧ 0 < D (l + n + n + K) 0 0 0 ∧ 0 < A (m + K) 0 ∧ 0 < B m 0 ∧ 0 < S n 0 ∧ 0 < small then 5441259 else 0
  --> ⊢ (long)
  have c := (ite_ne_right_iff.1 pos.ne').1
  --> c : 1 < l ∧ l ≤ 184 ∧ K ≤ 32 ∧ l + n ≤ 256 ∧ n ≤ 200 ∧ th ≤ 1048576 ∧ bad = 0 ∧ 0 < noise ∧ 0 < d ∧ 0 < M (l + n) 0 ∧ 0 < D (l + n + n + K) 0 0 0 ∧ 0 < A (m + K) 0 ∧ 0 < B m 0 ∧ 0 < S n 0 ∧ 0 < small
  --> ⊢ (long)
  rw [if_pos c]
  --> ⊢ Ball n (↑5441259 / 2 ^ 24) (fun i j => ent 24 (if i < n then S i j else 5441259)) y fun i => dot n y (J' i)
  obtain ⟨hl, hP, hK, hm, hN, -, hO, hn, hd, hM, hD, hA, hB, hS, -⟩ := c
  --> hl : 1 < l;  hP : l ≤ 184;  hK : K ≤ 32;  hm : l + n ≤ 256;  hN : n ≤ 200;  hO : bad = 0
  --> hn : 0 < noise;  hd : 0 < d;  hM : 0 < M (l + n) 0;  hD : 0 < D (l + n + n + K) 0 0 0
  --> hA : 0 < A (m + K) 0;  hB : 0 < B m 0;  hS : 0 < S n 0
  have gr (i : ℕ) hi := gram_spec (i := i) hi hD
  --> gr : ∀ i < l + n + n + K, (∀ k < P, 0 < c_rows K l n M s (fun i => min (X 2 i) (l - 2)) i k) ∧ ∀ j < l + n + n + K, ∀ (a b : ℕ), 0 < c_gram (l + n + n + K) P (c_rows K l n M s fun i => min (X 2 i) (l - 2)) i j a b → ↑(c_gram (l + n + n + K) P (c_rows K l n M s fun i => min (X 2 i) (l - 2)) i j a b) = 2 ^ 63 + gram P (fun i k => ↑(c_rows K l n M s (fun i => min (X 2 i) (l - 2)) i k) - 2 ^ 27) i j + ↑a - ↑b
  have eN : l + (m + K) = l + n + n + K := by simp only [m, add_assoc]
  have le : l + (m + K) ≤ 512 := by clear * - hm hN hK; clear_value K; omega
  obtain ⟨G, s1, e1, q1⟩ := form_spec (fun j k => by simp [c_rows, c_eq, add_assoc]) (fun i hi => (gr i hi).2) noise M s O
  --> G : ℕ → ℕ → ℝ;  s1 : ∀ (i j : ℕ), G i j = G j i
  --> e1 : ∀ i < l + n + n + K, ∀ j ≤ i, 0 < c_form K l n noise M s O (c_gram (l + n + n + K) P (c_rows K l n M s fun i => min (X 2 i) (l - 2))) i j → G i j = ↑(c_form K l n noise M s O (c_gram (l + n + n + K) P (c_rows K l n M s fun i => min (X 2 i) (l - 2))) i j) - 2 ^ 63
  --> q1 : ∀ (v : ℕ → ℝ), bil (l + n + n + K) G v v = (2 ^ 48 * form K l n M (c_rows K l n M s fun i => min (X 2 i) (l - 2)) s O (fun i => v (l + n + n + i)) v fun i => v (l + n + i)) - ↑noise * 65536 * ssq (l + n + n + K) v
  obtain ⟨GA, eA, qA⟩ := chol_spec le hA s1 fun i hi => e1 i (eN ▸ hi)
  --> GA : ℕ → ℕ → ℝ;  eA : Stores (m + K) (c_chol l (m + K) (c_form K l n noise M s O D)) GA
  --> qA : ∀ (v : ℕ → ℝ), (bil (m + K) GA (fun i => v (l + i)) fun i => v (l + i)) ≤ bil (l + (m + K)) G v v
  obtain ⟨C, s2, e2, q2⟩ := eA.cut (th := th) (cuts_spec hd)
  --> C : ℕ → ℕ → ℝ;  s2 : ∀ (i j : ℕ), C i j = C j i
  --> e2 : ∀ i < m + 2 * X 3 0, ∀ j < m + 2 * X 3 0, 0 < c_cut m th (fun i j => T i j - c_eq i j (c_cuts g (X 3 0) T)) (c_chol l (m + K) (c_form K l n noise M s O D)) i j → C i j = ↑(c_cut m th (fun i j => T i j - c_eq i j (c_cuts g (X 3 0) T)) (c_chol l (m + K) (c_form K l n noise M s O D)) i j) - 2 ^ 63
  --> q2 : ∀ (v : ℕ → ℝ), (Pat fun i => v (m + i)) → bil (m + 2 * X 3 0) C v v ≤ bil (m + 2 * X 3 0) GA v v
  have lt {i : ℕ} (h : i < K + m) := Nat.sub_one_sub_lt_of_lt (h.trans_eq (add_comm ..))
  --> lt : ∀ {i : ℕ}, i < K + m → m + K - 1 - i < m + K
  obtain ⟨GB, eB, qB⟩ := chol_spec (G := fun i j => C (m + K - 1 - i) (m + K - 1 - j)) (add_comm m K ▸ le_of_add_le_right le) hB (fun _ _ => s2 ..)
    fun i hi j le => e2 _ (lt hi) _ (lt (le.trans_lt hi))
  --> GB : ℕ → ℕ → ℝ;  eB : Stores m (c_chol K m (c_flip (m + K) (c_cut m th U A))) GB
  --> qB : ∀ (v : ℕ → ℝ), (bil m GB (fun i => v (K + i)) fun i => v (K + i)) ≤ bil (K + m) (fun i j => C (m + K - 1 - i) (m + K - 1 - j)) v v
  refine ((out_spec eB.flip hS anti (fun y b => ?_) y).mono (by norm_num) (by norm_num)).congr (fun i hi j _ => by rw [if_pos hi]) (fun _ _ => rfl) fun _ _ => rfl
  --> b : ℕ → ℝ
  --> ⊢ ∃ v, (∀ i ∈ range n, v i = y i ∧ v (n + i) = b i) ∧ bil (n + n) (fun i j => GB (m - 1 - i) (m - 1 - j)) v v ≤ 2 ^ 49 * bil n J b y
  obtain ⟨x, r, w, z, B, hX, W, e⟩ := h y
  --> pos : 0 < if 1 < l ∧ l ≤ 184 ∧ K ≤ 32 ∧ l + n ≤ 256 ∧ n ≤ 200 ∧ th ≤ 1048576 ∧ bad = 0 ∧ 0 < noise ∧ 0 < d ∧ 0 < M (l + n) 0 ∧ 0 < D (l + n + n + K) 0 0 0 ∧ 0 < A (m + K) 0 ∧ 0 < B✝ m 0 ∧ 0 < S n 0 ∧ 0 < small then 5441259 else 0
  --> hB : 0 < B✝ m 0;  x r w z : ℕ → ℝ;  B : Holds 44 (l + n) R x r
  --> hX : ∀ (i : ℕ), x i = ↑(f i) / 4096 * w i;  W : Wired l w (fun i => ↑(f i) / 4096 * r i) z
  --> e : ∀ i ∈ range n, w (l + i) = y i ∧ ↑(f (l + i)) / 4096 * r (l + i) = dot n y (J i)
  have hp (i : ℕ) : min (X 2 i) (l - 2) + 1 < l := by omega
  have hq (i : ℕ) := Nat.lt_add_right n (hp i)
  --> hq : ∀ (i : ℕ), min (X 2 i) (l - 2) + 1 < l + n
  have ⟨k1, k2⟩ := scale_spec B hn hM hf hX fun _ => rfl
  --> k1 : (2 ^ 20 + 4096) * ssq (l + n) (err (l + n) (c_scale (l + n) f R) w fun x => ↑(f x) / 4096 * r x) ≤ (↑(c_noise (l + n) R) - 4096) / 2 ^ 32 * ssq (l + n) w
  --> k2 : 4096 ≤ c_noise (l + n) R
  have k3 := form_le (b := b) W (rows_spec rfl (fun j hj => (gr j (Nat.lt_add_right _ (Nat.lt_add_right _ hj))).1) hm hq) hq (fun _ => min_le_right ..) hO hK hP
  --> k3 : form K l n M (c_rows K l n M s fun i => min (X 2 i) (l - 2)) s O (fun k => ↑(s k) / 2 ^ 18 * link w (fun i => ↑(f i) / 4096 * r i) k (min (X 2 (k / 2)) (l - 2))) w b ≤ (2 * dot n b fun j => ↑(f (l + j)) / 4096 * r (l + j)) + (2 ^ 20 + 4096) * ssq (l + n) (err (l + n) M w fun i => ↑(f i) / 4096 * r i) + (ssq (l + n) w + ssq n b) / 2 ^ 20
  have pat := W.pat (s := s) hp
  --> pat : Pat fun k => ↑(s k) / 2 ^ 18 * link w (fun i => ↑(f i) / 4096 * r i) k (min (X 2 (k / 2)) (l - 2))
  generalize (fun k => s k / 2 ^ 18 * link w _ k _ : ℕ → ℝ) = a at k3 pat
  --> a : ℕ → ℝ;  k3 : form K l n M … s O a w b ≤ …;  pat : Pat a
  let v (i : ℕ) := if i < l + n then w i else if i < l + n + n then b (i - (l + n)) else a (i - (l + n + n))
  have v1 : ∀ i ∈ range (l + n), v i = w i := fun i hi => if_pos (mem_range.1 hi)
  have v2 : ∀ i ∈ range n, v (l + n + i) = b i := by simp +contextual [v]
  have v3 (i : ℕ) : v (l + n + n + i) = a i := by simp [v, show ¬l + n + n + i < l + n by clear * -; omega]
  clear_value v
  refine ⟨fun i => v (l + i), fun i hi => ⟨(v1 _ (by simpa using hi)).trans (e i hi).1, by simp only [← add_assoc, v2 i hi]⟩, ?_⟩
  --> ⊢ (bil (n + n) … (fun i => v (l + i)) fun i => v (l + i)) ≤ 2 ^ 49 * bil n J b y
  rw [bil_flip (fun i => v (l + (m + K - 1 - (K + i)))) fun i hi => congrArg v (by clear * - hi; clear_value K; /-> i : ℕ;  hi : i < n + n  ⊢ l + i = l + (m + K - 1 - (K + (n + n - 1 - i))) -/ omega)]
  --> ⊢ (bil (n + n) GB (fun i => v (l + (m + K - 1 - (K + i)))) fun i => v (l + (m + K - 1 - (K + i)))) ≤ 2 ^ 49 * bil n J b y
  refine (qB fun i => v (l + (m + K - 1 - i))).trans ?_
  --> ⊢ (bil (K + m) (fun i j => C (m + K - 1 - i) (m + K - 1 - j)) (fun i => v (l + (m + K - 1 - i))) fun i => v (l + (m + K - 1 - i))) ≤ 2 ^ 49 * bil n J b y
  rw [add_comm K m, bil_flip (fun i => v (l + i)) fun _ _ => rfl]
  --> ⊢ (bil (m + K) C (fun i => v (l + i)) fun i => v (l + i)) ≤ 2 ^ 49 * bil n J b y
  refine (q2 _ (by simpa only [m, ← add_assoc, v3] using pat)).trans <| (qA v).trans ?_
  --> ⊢ bil (l + (m + K)) G v v ≤ 2 ^ 49 * bil n J b y
  have k4 (F) : form K l n M F s O (fun i => v (l + n + n + i)) v (fun i => v (l + n + i)) = form K l n M F s O a w b := by
    simp +contextual only [form, dot, v1, v2, v3, fun i (h : i ∈ range l) => v1 i (range_mono (l.le_add_right n) h)]
  have k5 : ssq (l + n + n + K) v = ssq (l + n) w + ssq n b + ssq K a := by rw [ssq_add, ssq_add]; /-> ⊢ ((ssq (l + n) v + ssq n fun i => v (l + n + i)) + ssq K fun i => v (l + n + n + i)) = ssq (l + n) w + ssq n b + ssq K a -/ simp +contextual only [ssq, v1, v2, v3]
  have k6 : bil n J b y = dot n b fun j => f (l + j) / 4096 * r (l + j) := by rw [bil_left]; /-> ⊢ (dot n b fun i => dot n y (J i)) = dot n b fun j => ↑(f (l + j)) / 4096 * r (l + j) -/ exact sum_congr rfl fun i hi => by simp only [e i hi]
  have k7 := mul_le_mul_of_nonneg_right (show (4096 : ℝ) ≤ noise from mod_cast k2) (ssq_nonneg n b)
  --> k7 : 4096 * ssq n b ≤ ↑noise * ssq n b
  rw [eN, q1, k4, k5, k6]
  --> ⊢ 2 ^ 48 * form K l n M (c_rows K l n M s fun i => min (X 2 i) (l - 2)) s O a w b - ↑noise * 65536 * (ssq (l + n) w + ssq n b + ssq K a) ≤ 2 ^ 49 * dot n b fun j => ↑(f (l + j)) / 4096 * r (l + j)
  linarith only [k1, k3, k7, mul_nonneg noise.cast_nonneg (ssq_nonneg K a)]

end SG.Cert
end

section -- Spec.Cut
/-! The chain of cuts. -/

namespace SG
open Numerics Finset
set_option maxHeartbeats 100000
set_option autoImplicit false

/-- Strengths that cover every outside. `h = m_field c` and `h = 1` will do. -/
def Strong (c : ℕ) (h : ℕ → ℝ) : Prop := ∀ i < m_cn c, m_field c i ≤ h i ∧ h i ≤ 1

theorem m_field_mem (c i : ℕ) : 0 < m_field c i ∧ m_field c i ≤ 1 :=
  ⟨by unfold m_field; positivity, div_le_one_of_le₀ (by norm_cast; omega) (by norm_num)⟩

theorem strong_m_field (c : ℕ) : Strong c (m_field c) := fun i _ => ⟨le_rfl, (m_field_mem c i).2⟩

theorem strong_one (c : ℕ) : Strong c fun _ => 1 := fun i _ => ⟨(m_field_mem c i).2, le_rfl⟩

variable [CutFacts] {c c' e x i : ℕ} {D D' : Dis}

theorem m_nv_eq (hc : c < m_nC) : m_nv c = m_start (m_nw c) := (CutFacts.chain c hc).2.2.2.1

theorem m_nw_le (hc : c < m_nC) : m_nw c ≤ m_nW := (CutFacts.chain c hc).2.2.1

theorem m_nv_le (hc : c < m_nC) : m_nv c ≤ m_nX := (m_nv_eq hc).trans_le (m_start_le (m_nw_le hc))

theorem cut_mono (h : c' ≤ c) (hc : c < m_nC) : m_time c' ≤ m_time c ∧ m_nw c' ≤ m_nw c ∧ m_nv c' ≤ m_nv c := by
  induction c, h using Nat.le_induction with
  --> hc : c' < m_nC  ⊢ m_time c' ≤ m_time c' ∧ m_nw c' ≤ m_nw c' ∧ m_nv c' ≤ m_nv c'
  | base => simp
  | succ c _ ih =>
    --> ih : c < m_nC → m_time c' ≤ m_time c ∧ m_nw c' ≤ m_nw c ∧ m_nv c' ≤ m_nv c;  hc : c + 1 < m_nC
    --> ⊢ m_time c' ≤ m_time (c + 1) ∧ m_nw c' ≤ m_nw (c + 1) ∧ m_nv c' ≤ m_nv (c + 1)
    obtain ⟨-, -, le, _, _ : m_time c ≤ _, w : m_nw c ≤ _, -⟩ := CutFacts.chain _ hc
    --> le : m_nw (c + 1) ≤ m_nW;  left✝¹ : m_nv (c + 1) = m_start (m_nw (c + 1))
    --> left✝ : m_time c ≤ m_time (c + 1);  w : m_nw c ≤ m_nw (c + 1)
    have := m_start_mono w le
    --> this : m_start (m_nw c) ≤ m_start (m_nw (c + 1))
    have := m_nv_eq (c := c) (by omega)
    --> this : m_nv c = m_start (m_nw c)
    omega

theorem m_gad_lt_time (hc : c < m_nC) (hx : x < m_nX) : m_gad x < m_time c ↔ x < m_nv c := by
  have := (CutFacts.chain c hc).2.2.2.2.2.2 x hx
  --> this : if m_gad x < m_time c then x < m_nv c else m_nv c ≤ x
  split_ifs at this <;> omega

theorem m_var_lt_nv (hc : c < m_nC) (he : e < m_nE) (ht : 2 ≤ m_typ e) : m_var e < m_nv c ↔ e < m_time c := by
  obtain ⟨-, -, lt, k⟩ := ModelFacts.typ e he
  --> lt : m_var e < m_nX;  k : m_typ e < 2 ∨ m_gad (m_var e) = e
  rw [← m_gad_lt_time hc lt, k.resolve_left (by omega)]

omit [CutFacts] in
theorem gmat_congr (h : 2 ≤ m_typ e → D (m_var e) = D' (m_var e)) : gmat D e = gmat D' e := by
  unfold gmat
  --> ⊢ m_mat (m_typ e) (D.val (m_var e)) = m_mat (m_typ e) (D'.val (m_var e))
  obtain k | k | k : m_typ e = 0 ∨ m_typ e = 1 ∨ 2 ≤ m_typ e := by omega
  exacts [k ▸ rfl, k ▸ rfl, h k ▸ rfl]

theorem Dis.Agree.gmat (h : D.Agree (range (m_nv c)) D') (hc : c < m_nC) (lo : m_time c ≤ e) (hi : e < m_nE) :
    gmat D e = gmat D' e := gmat_congr fun ht => h _ (by simpa [m_var_lt_nv hc hi ht])

theorem Dis.Agree.word (h : D.Agree (range (m_nv c)) D') (hc : c < m_nC) (lo : m_nw c ≤ i) (hi : i ≤ m_nW) :
    D.word i = D'.word i := pack_congr fun _ hx _ => h.eq ((m_nv_eq hc).trans_le ((m_start_mono lo hi).trans hx))

end SG
end

section -- Spec.Fermion
/-! Solutions `Y` of the linear network. A wire is a pair of signed corners with values `u`, `v`; its source is `x = u + v`
and its response is `h = v - u`. Assume `Fermi D (x D)`; helper1 proves it. -/

namespace SG
open Numerics Finset
set_option maxHeartbeats 100000
set_option autoImplicit false
noncomputable section

/-- The value at a signed corner. -/
def cval (Y : ℕ → ℝ) (k : ℕ) : ℝ := (-1) ^ k * Y (k / 2)

/-- `h = M x` on the wires with the signed corners `k i 0`, `k i 1`. -/
def CorEq (n : ℕ) (M : Mat) (k : ℕ → ℕ → ℕ) (Y : ℕ → ℝ) : Prop :=
  ∀ i < n, cval Y (k i 1) - cval Y (k i 0) = ∑ j ∈ range n, M i j * (cval Y (k j 0) + cval Y (k j 1))

def Sol (D : Dis) (lo hi : ℕ) (Y : ℕ → ℝ) : Prop := ∀ e, lo ≤ e → e < hi → CorEq (gdeg e) (gmat D e) (m_cor e) Y

/-- The wires of a cut belong to its outside. -/
def cutU (c : ℕ) (Y : ℕ → ℝ) (i : ℕ) : ℝ := cval Y (m_ccor c i 0)
def cutV (c : ℕ) (Y : ℕ → ℝ) (i : ℕ) : ℝ := cval Y (m_ccor c i 1)

/-- `x` is a convex combination of matrices, each of which is minus the response of solutions that satisfy `Φ`. -/
def Enc (x : Mat) (Φ : (ℕ → ℝ) → Prop) : Prop :=
  x ∈ convexHull ℝ {x' : Mat | (∀ i j, x' j i = -x' i j ∧ |x' i j| ≤ 1) ∧
    ∀ y : ℕ → ℝ, ∃ Y, Φ Y ∧ CorEq 4 (-x') (m_ccor 0) Y ∧ ∀ i < 4, cutU 0 Y i + cutV 0 Y i = y i}

/-- The annulus between the cuts `c' ≤ c`, with the fields `f` on `c`, has the magnetisations `m` and the
correlations `K` on `c'`. -/
structure Annulus (D : Dis) (c' c : ℕ) (f m : ℕ → ℝ) (K : Mat) : Prop where
  anti : ∀ i j, K j i = -K i j
  abs_m : ∀ i, |m i| ≤ 1
  abs_K : ∀ i j, |K i j| ≤ 1
  sol : ∀ (g : ℝ) (y : ℕ → ℝ), ∃ Y z : ℕ → ℝ, Sol D (m_time c') (m_time c) Y ∧
    (∀ i < m_cn c, z i - z (i + 1) = 2 * f i * (cutU c Y i + cutV c Y i) ∧
      cutV c Y i - cutU c Y i = -f i * (z i + z (i + 1)) / 2) ∧
    z 0 = g + ∑ i ∈ range (m_cn c'), m i * y i ∧ z (m_cn c) = g - ∑ i ∈ range (m_cn c'), m i * y i ∧
    ∀ i < m_cn c', cutU c' Y i + cutV c' Y i = y i ∧
      cutV c' Y i - cutU c' Y i = ∑ j ∈ range (m_cn c'), K i j * y j - g * m i

def Fermi (D : Dis) (x : Mat) : Prop := ∀ c < m_nC, ∀ c' ≤ c, ∀ h, Strong c h → Enc x fun Y => Sol D 1 (m_time c') Y ∧
  ∃ f m K, (∀ i < m_cn c, |f i| = h i) ∧ Annulus D c' c f m K ∧ CorEq (m_cn c') K (m_ccor c') Y

variable {D D' : Dis} {c c' lo hi lo' hi' : ℕ} {Y : ℕ → ℝ} {x : Mat} {Φ Ψ : (ℕ → ℝ) → Prop}

theorem Sol.mono (h : Sol D lo hi Y) (a : lo ≤ lo') (b : hi' ≤ hi) : Sol D lo' hi' Y :=
  fun e _ _ => h e (by omega) (by omega)

theorem Sol.congr [CutFacts] (h : Sol D (m_time c') (m_time c) Y) (k : D.Agree (range (m_nv c')) D')
    (hc' : c' < m_nC) (hc : c < m_nC) : Sol D' (m_time c') (m_time c) Y :=
  fun e lo hi => k.gmat hc' lo (hi.trans_le (CutFacts.chain c hc).2.1) ▸ h e lo hi

theorem Enc.mono (h : Enc x Φ) (k : ∀ Y, Φ Y → Ψ Y) : Enc x Ψ :=
  convexHull_mono (fun _ => And.imp_right fun h y => (h y).imp fun Y => .imp_left (k Y)) h

end
end SG
end

section -- Kern.Prog
/-! A checked program eliminates the pivots of its type, on any machine that rounds well enough (helper2). -/

namespace SG.Kern
open Numerics Finset
set_option maxHeartbeats 200000
set_option autoImplicit false
noncomputable section

variable {t n d x y v w p l r K J : ℕ} {δ : ℝ} {P : ℕ → Mat} {E O D R : Mat} {Y : ℕ → ℝ}

theorem sign_even (h : n % 2 = 0) : m_sign n = 1 := if_pos h
theorem sign_odd (h : n % 2 = 1) : m_sign n = -1 := if_neg (by omega)

theorem cval_code : cval Y (2 * n + r % 2) = m_sign r * Y n := by
  rw [cval, ← m_sign_eq]; congr 1; simp [m_sign]; congr 1; /-> ⊢ (2 * n + r % 2) / 2 = n -/ omega

theorem null_sum {wt code : ℕ → ℕ} (h : k_null n wt code = 0) (Y : ℕ → ℝ) : ∑ i ∈ range n, wt i * cval Y (code i) = 0 := by
  let T (c : ℕ) := ∑ j ∈ range n, if wt j ≠ 0 ∧ code j = c then wt j else 0
  have k (c : ℕ) (ne : T c ≠ 0) : T c = T (k_mate c) := by
    obtain ⟨i, hi, e⟩ := exists_ne_zero_of_sum_ne_zero ne
    --> i : ℕ;  hi : i ∈ range n;  e : (if wt i ≠ 0 ∧ code i = c then wt i else 0) ≠ 0
    obtain ⟨⟨z, rfl⟩, -⟩ := ite_ne_right_iff.1 e
    --> z : wt i ≠ 0;  ne : T (code i) ≠ 0;  e : (if wt i ≠ 0 ∧ code i = code i then wt i else 0) ≠ 0
    --> ⊢ T (code i) = T (k_mate (code i))
    exact (one_ne_zero.symm.ite_eq_left_iff.1 (sum_eq_zero_iff.1 h i hi)).resolve_left z
  rw [← sum_fiberwise_of_maps_to fun _ => mem_image_of_mem (code · / 2)]
  --> ⊢ ∑ j ∈ image (fun x => code x / 2) (range n), ∑ i ∈ range n with code i / 2 = j, ↑(wt i) * cval Y (code i) = 0
  refine sum_eq_zero fun s _ => ?_
  --> s : ℕ;  x✝ : s ∈ image (fun x => code x / 2) (range n)
  --> ⊢ ∑ i ∈ range n with code i / 2 = s, ↑(wt i) * cval Y (code i) = 0
  have e : T (2 * s) = T (2 * s + 1) := by
    have := k (2 * s); have := k (2 * s + 1); simp [k_mate] at *; /-> k : ∀ (c : ℕ), ¬T c = 0 → T c = T (c + 1 - 2 * (c % 2));  x✝ : ∃ a < n, code a / 2 = s;  this✝ : ¬T (2 * s) = 0 → T (2 * s) = T (2 * s + 1);  this : ¬T (2 * s + 1) = 0 → T (2 * s + 1) = T (2 * s) -/ omega
  rw [← zero_mul (Y s), ← sub_eq_zero.2 (congrArg (Nat.cast (R := ℝ)) e)]
  --> ⊢ ∑ i ∈ range n with code i / 2 = s, ↑(wt i) * cval Y (code i) = (↑(T (2 * s)) - ↑(T (2 * s + 1))) * Y s
  simp only [T, Nat.cast_sum, ← sum_sub_distrib, sum_mul, sum_filter, cval, ← m_sign_eq, m_sign]
  --> ⊢ (∑ a ∈ range n, if code a / 2 = s then ↑(wt a) * ((if code a % 2 = 0 then 1 else -1) * Y (code a / 2)) else 0) = ∑ i ∈ range n, (↑(if wt i ≠ 0 ∧ code i = 2 * s then wt i else 0) - ↑(if wt i ≠ 0 ∧ code i = 2 * s + 1 then wt i else 0)) * Y s
  congr! 1 with i
  --> i : ℕ;  a✝ : i ∈ range n
  --> ⊢ (if code i / 2 = s then ↑(wt i) * ((if code i % 2 = 0 then 1 else -1) * Y (code i / 2)) else 0) = …
  by_cases z : wt i = 0
  --> z : wt i = 0
  · simp [z]
  --> z : ¬wt i = 0
  · split_ifs <;> first | omega | simp [*, Nat.mul_add_div]

def pieceAt (P : ℕ → Mat) (a b : ℕ) : ℝ := k_same a b * (m_sign (a / 2 + b / 2) * P (a / 512) (a / 4 % 128) (b / 4 % 128))

/-- The matrix of a type, given the piece `P b` in each slot. -/
def asm (t : ℕ) (P : ℕ → Mat) (v w : ℕ) : ℝ := k_C t v w + ∑ i ∈ range 2, ∑ j ∈ range 2, pieceAt P (k_own t v i) (k_own t w j)

def fetch (δ : ℝ) (A : Mat) (f : ℕ) : ℝ :=
  m_sign (f / 2) * ((if f % 2 = 1 then A (f / 4 % 128) (f / 512 % 128) else (f / 4 % 128 : ℕ) / 4) + (f / 65536 : ℕ) * (8 * δ))
def input (δ : ℝ) (P : ℕ → Mat) (l q : ℕ) : ℝ := fetch δ (P (k_slot q)) (k_lane (k_d q) l)
def prods (O : Mat) (l q r : ℕ) : ℝ := ∑ k ∈ range r, dot 2 (O (k_a q - 2 * k)) (O (k_b q - (2 * k + 1 - l)))
def want (δ : ℝ) (P : ℕ → Mat) (E O : Mat) (l q : ℕ) : ℝ :=
  (if k_c q = 0 then 0 else E (k_c q) l) + input δ P l q - prods O l q (k_len q)

/-- A triangular factor of a pivot block. -/
def corner (O D : Mat) (r l h : ℕ) : ℝ := if l = 0 then if h = 0 then D (r - 2) 0 else 0 else if h = 0 then O r 0 else D r 1
def pivots (O D : Mat) (p i l : ℕ) : ℝ := dot 2 (corner O D (p + 4 + 1) i) (corner O D (p + 4 + 0) l)
def Close (δ : ℝ) (B C : Mat) : Prop := ∀ i < 2, ∀ l < 2, |B i l - C i l| ≤ (if i = l then 37 else 16) * δ

/-- `E`, `O` and `D` read a lane of the tape as an entry, an operand and a divisor. `δ` is an eighth of an ulp. -/
structure Runs (t : ℕ) (δ : ℝ) (P : ℕ → Mat) (E O D R : Mat) : Prop where
  plain : ∀ p < k_size t, ∀ l < 2, k_op (k_pc t + p) = 1 → |E p l - want δ P E O l (k_pc t + p)| ≤ k_tol t l (k_pc t + p) * δ
  tri : ∀ p < k_size t, ∀ l < 2, ∀ K < k_n t, ∀ d < 2, k_op (k_pc t + p) = 2 → k_r (k_pc t + p) = k_pv t K + 4 + d →
    |dot 2 (O p) (corner O D (k_pv t K + 4 + d) l) - want δ P E O l (k_pc t + p)| ≤ (k_tol t l (k_pc t + p) + 16) * δ
  piv : ∀ K < k_n t, Close δ (pivots O D (k_pv t K)) fun i => E (k_pv t K + i)
  copy : ∀ p < k_size t, ∀ l < 2, k_op (k_pc t + p) = 4 → O p l = O (k_r (k_pc t + p)) l
  out : ∀ i < k_N t - 2 * k_n t, ∀ j p, p = k_out t + i * k_wide t + j / 2 → p < k_size t → k_op (k_pc t + p) = 1 →
    R i j = -m_sign j * E p (k_mate j % 2)

def chain (o : ℕ) (F : ℕ → ℝ) (p : ℕ) : ℝ := if p = 0 then 0 else chain o F (min (k_c (o + p)) (p - 1)) + F (o + p)

@[simp] theorem chain_zero : chain n Y 0 = 0 := by simp [chain]
theorem chain_pos (h : p ≠ 0) : chain n Y p = chain n Y (min (k_c (n + p)) (p - 1)) + Y (n + p) := by rw [chain, if_neg h]

theorem cost_eq : k_cost t l p = chain (k_pc t) (k_tol t l ·) p := by
  fun_induction chain <;> rw [k_cost] <;> simp [*]

theorem link_sum (G : Mat) (h : ∀ q r, G q (r + 2) = G q r) :
    ∑ r ∈ range (k_depth n p), G (k_link n p r) r = chain n (fun q => G q 0 + G q 1) p := by
  fun_induction chain with
  --> ⊢ ∑ r ∈ range (k_depth n 0), G (k_link n 0 r) r = 0
  | case1 => simp [k_depth]
  | case2 p hp ih =>
    --> hp : ¬p = 0
    --> ih : ∑ r ∈ range (k_depth n (min (k_c (n + p)) (p - 1))), G (k_link n (min (k_c (n + p)) (p - 1)) r) r = chain n (fun q => G q 0 + G q 1) (min (k_c (n + p)) (p - 1))
    --> ⊢ … = chain n (fun q => G q 0 + G q 1) (min (k_c (n + p)) (p - 1)) + (G (n + p) 0 + G (n + p) 1)
    rw [k_depth, if_neg hp, sum_range_succ', sum_range_succ', ← ih]
    --> ⊢ ∑ k ∈ range (k_depth n (min (k_c (n + p)) (p - 1))), G (k_link n p (k + 1 + 1)) (k + 1 + 1) + G (k_link n p (0 + 1)) (0 + 1) + G (k_link n p 0) 0 = ∑ r ∈ range (k_depth n (min (k_c (n + p)) (p - 1))), G (k_link n (min (k_c (n + p)) (p - 1)) r) r + (G (n + p) 0 + G (n + p) 1)
    simp only [k_link.eq_1 n p, h, show ∀ r, ¬r + 1 + 1 < 2 by omega]; simp; /-> ⊢ ∑ x ∈ …, G (k_link n (min (k_c (n + p)) (p - 1)) x) x + G (n + p) 1 + G (n + p) 0 = ∑ x ∈ …, G (k_link n (min (k_c (n + p)) (p - 1)) x) x + (G (n + p) 0 + G (n + p) 1) -/ ring

theorem exts_eq (h : k_exts t v w l p = 0) :
    asm t P v w + (if v = w then k_eps t v * (8 * δ) else 0) = -m_sign w * chain (k_pc t) (input δ P l) p := by
  obtain ⟨Y, y0, y1, y2⟩ : ∃ Y : ℕ → ℝ, Y 0 = 1 / 4 ∧ Y 1 = 8 * δ ∧ ∀ b i j, Y (k_sym b (i % 128) (j % 128)) = P b (i % 128) (j % 128) :=
    ⟨fun | 0 => 1 / 4 | 1 => 8 * δ | s + 2 => P (s / 128 / 128) (s / 128 % 128) (s % 128), rfl, rfl,
      fun b i j => by simp only [k_sym]; /-> b i j : ℕ  ⊢ P (((b * 128 + i % 128) * 128 + j % 128) / 128 / 128) (((b * 128 + i % 128) * 128 + j % 128) / 128 % 128) (((b * 128 + i % 128) * 128 + j % 128) % 128) = P b (i % 128) (j % 128) -/ congr 1 <;> omega⟩
  rw [k_exts.eq, k_exts'] at h
  have k := null_sum h Y
  have e := link_sum (n := k_pc t) (p := p) (fun q r => k_wt (k_lane (k_d q) l) r * cval Y (k_code (k_slot q) (k_lane (k_d q) l) r w))
    (by simp [k_wt, k_code])
  --> e : ∑ r ∈ range (k_depth (k_pc t) p), ↑(k_wt (k_lane (k_d (k_link (k_pc t) p r)) l) r) * cval Y (k_code (k_slot (k_link (k_pc t) p r)) (k_lane (k_d (k_link (k_pc t) p r)) l) r w) = chain (k_pc t) (fun q => ↑(k_wt (k_lane (k_d q) l) 0) * cval Y (k_code (k_slot q) (k_lane (k_d q) l) 0 w) + ↑(k_wt (k_lane (k_d q) l) 1) * cval Y (k_code (k_slot q) (k_lane (k_d q) l) 1 w)) p
  simp only [sum_range_add _ 5, sum_range_add _ 6, add_lt_iff_neg_left, not_lt_zero, if_false, add_tsub_cancel_left, e] at k
  have two : cval Y 2 = 8 * δ := by simp [cval, y1]
  have sg (r : ℕ) : cval Y (r % 2) = m_sign r / 4 := by simpa [y0, div_eq_mul_inv] using cval_code (Y := Y) (n := 0) (r := r)
  have mul (F G : ℕ → ℝ) (h : ∀ q, F q = m_sign w * G q) (p : ℕ) : chain (k_pc t) F p = m_sign w * chain (k_pc t) G p := by
    fun_induction chain _ G p with
    --> h✝ : (k_null (5 + (6 + k_depth (k_pc t) p)) (fun r => if r < 5 then … else if r - 5 < 6 then … else k_wt (k_lane (k_d (k_link (k_pc t) p (r - 5 - 6))) l) (r - 5 - 6)) fun r => if r < 5 then … else if r - 5 < 6 then k_con t v (r - 5) / 128 % 2 else k_code (k_slot (k_link (k_pc t) p (r - 5 - 6))) (k_lane (k_d (k_link (k_pc t) p (r - 5 - 6))) l) (r - 5 - 6) w) = 0
    --> e : ∑ r ∈ range (k_depth (k_pc t) p), ↑(k_wt (k_lane (k_d (k_link (k_pc t) p r)) l) r) * cval Y (k_code (k_slot (k_link (k_pc t) p r)) (k_lane (k_d (k_link (k_pc t) p r)) l) r w) = chain (k_pc t) … p
    --> ⊢ chain (k_pc t) F 0 = m_sign w * 0
    | case1 => simp
    --> hp : ¬p = 0
    --> ih : chain (k_pc t) F (min (k_c (k_pc t + p)) (p - 1)) = m_sign w * chain (k_pc t) G (min (k_c (k_pc t + p)) (p - 1))
    --> ⊢ chain (k_pc t) F p = m_sign w * (chain (k_pc t) G (min (k_c (k_pc t + p)) (p - 1)) + G (k_pc t + p))
    | case2 p hp ih => rw [chain_pos hp, ih, h, mul_add]
  rw [mul _ (input δ P l) fun q => by simp only [k_code, cval_code, k_wt, input, fetch, m_sign_add]; split_ifs <;> first | contradiction | simp only [y0, y1, y2]; ring] at k
  simp [sum_range_succ, k_piece, cval_code, y2, two, sg, -Nat.add_mod_mod] at k
  simp only [asm, k_C, sum_range_succ, sum_range_zero, pieceAt, mul_div_assoc]
  linarith

def vec (t : ℕ) (O D : Mat) (d x K : ℕ) : ℕ → ℝ :=
  if K < x / 2 then if k_ad t d x K = 0 then 0 else O (k_ad t d x K) else corner O D (k_pv t K + 4 + (1 - d)) (x % 2)
def update (t : ℕ) (O D : Mat) (d x y K : ℕ) : ℝ := dot 2 (vec t O D d x K) (vec t O D (1 - d) y K)

variable [KprogFacts] (ht : t < k_nT)
include ht

theorem instr_ok (hp : p < k_size t) (op : k_op (k_pc t + p) ≠ 0) :
    k_len (k_pc t + p) ≤ 24 ∧ k_pc t + p < 4294967296 ∧ k_rest t 0 < p ∧ 0 < k_b (k_pc t + p) ∧
    k_a (k_pc t + p) < p ∧ k_b (k_pc t + p) < p ∧ k_c (k_pc t + p) < p ∧ k_r (k_pc t + p) < p ∧
    (k_c (k_pc t + p) = 0 ∨ k_op (k_pc t + k_c (k_pc t + p)) = 1) ∧ (k_x (k_pc t + p) = 0 ∨ k_slot (k_pc t + p) ≤ k_nb t) := by
  simpa only [op, false_or] using one_ne_zero.ite_eq_left_iff.1 (KprogFacts.instr t ht p hp)

theorem pivot_ok (hK : K < k_n t) (k : ℕ) (hk : k < 4) : k_pv t K + 2 + k < k_size t ∧ k_op (k_pc t + (k_pv t K + 2 + k)) = 3 ∧
    k_slot (k_pc t + (k_pv t K + 2 + k)) = k ∧ k_a (k_pc t + (k_pv t K + 2 + k)) = k_rest t K ∧ k_b (k_pc t + (k_pv t K + 2 + k)) = k_pv t K + 1 ∧
    k_r (k_pc t + (k_pv t K + 2 + k)) = k_pv t K + min (k + 1) 2 := by
  have := (KprogFacts.tree t ht).1
  --> this : 2 * k_n t ≤ k_N t
  obtain ⟨_, h⟩ := KprogFacts.pivot t ht K hK
  --> left✝ : k_pv t K + 5 < k_size t
  --> h : ∀ i < 4 * ((k_N t + 1) / 2), k_pivot t K (k_pc t + (k_pv t K + 2 + i % 4)) (i % 4) = 1 ∧ k_vector t (i % 2) (i / 2) K (k_ad t (i % 2) (i / 2) K) = 1
  exact ⟨by omega, Nat.mod_eq_of_lt hk ▸ one_ne_zero.ite_eq_left_iff.1 (h k (by omega)).1⟩

theorem vector_ok (hd : d < 2) (hx : x / 2 * 2 < k_N t) (hK : K < k_n t) :
    if k_ad t d x K = 0 then 0 < k_gap t d x K ∧ k_gap t d x K ≤ k_gap t d x (K - 1) + 1 else k_gap t d x K = 0 ∧ k_ad t d x K < k_size t ∧
      k_op (k_pc t + k_ad t d x K) = 2 ∧ k_r (k_pc t + k_ad t d x K) = k_pv t K + 4 + d := by
  have := ((KprogFacts.pivot t ht K hK).2 (2 * x + d) (by omega)).2
  --> this : k_vector t ((2 * x + d) % 2) ((2 * x + d) / 2) K (k_ad t ((2 * x + d) % 2) ((2 * x + d) / 2) K) = 1
  rw [show (2 * x + d) % 2 = d by omega, show (2 * x + d) / 2 = x by omega] at this
  --> this : k_vector t d x K (k_ad t d x K) = 1
  exact one_ne_zero.ite_eq_left_iff.1 this

theorem gap_zero (hd : d < 2) (hx : x / 2 * 2 < k_N t) (le : J ≤ K) (hK : K < k_n t) (h : K < J + k_gap t d x K) : k_ad t d x J = 0 := by
  induction K, le using Nat.le_induction with
  --> hK : J < k_n t;  h : J < J + k_gap t d x J
  | base => have := vector_ok ht hd hx hK; /-> this : if k_ad t d x J = 0 then 0 < k_gap t d x J ∧ k_gap t d x J ≤ k_gap t d x (J - 1) + 1 else k_gap t d x J = 0 ∧ k_ad t d x J < k_size t ∧ k_op (k_pc t + k_ad t d x J) = 2 ∧ k_r (k_pc t + k_ad t d x J) = k_pv t J + 4 + d -/ split_ifs at this <;> omega
  --> ih : K < k_n t → K < J + k_gap t d x K → k_ad t d x J = 0;  hK : K + 1 < k_n t
  --> h : K + 1 < J + k_gap t d x (K + 1)
  | succ K _ ih => have := vector_ok ht hd hx hK; rw [Nat.add_sub_cancel] at this; /-> this : if k_ad t d x (K + 1) = 0 then 0 < k_gap t d x (K + 1) ∧ k_gap t d x (K + 1) ≤ k_gap t d x K + 1 else k_gap t d x (K + 1) = 0 ∧ k_ad t d x (K + 1) < k_size t ∧ k_op (k_pc t + k_ad t d x (K + 1)) = 2 ∧ k_r (k_pc t + k_ad t d x (K + 1)) = k_pv t (K + 1) + 4 + d -/ split_ifs at this <;> omega

theorem Runs.walk (H : Runs t δ P E O D R) (hd : d < 2) (hx : x / 2 * 2 < k_N t) (hy : y / 2 * 2 < k_N t) (h : k_walk t d x y K p r = 0)
    (hK : K ≤ k_n t ∧ K ≤ x / 2 ∧ K ≤ y / 2) (hr : r = 0 ∨ 0 < p ∧ r ≤ k_len (k_pc t + p)) :
    chain (k_pc t) (fun q => prods O (y % 2) q (k_len q)) p = ∑ J ∈ range K, update t O D d x y J + prods O (y % 2) (k_pc t + p) r := by
  fun_induction k_walk with
  | case1 K p r q c ih =>
    --> q : ℕ;  c : 0 < p ∧ k_len q ≤ r
    --> ih : k_walk t d x y K (min (k_c q) (p - 1)) 0 = 0 → K ≤ k_n t ∧ K ≤ x / 2 ∧ K ≤ y / 2 → 0 = 0 ∨ 0 < min (k_c q) (p - 1) ∧ 0 ≤ k_len (k_pc t + min (k_c q) (p - 1)) → chain (k_pc t) (fun q => prods O (y % 2) q (k_len q)) (min (k_c q) (p - 1)) = ∑ J ∈ range K, update t O D d x y J + prods O (y % 2) (k_pc t + min (k_c q) (p - 1)) 0
    --> h : k_walk t d x y K (min (k_c q) (p - 1)) 0 = 0
    rw [chain_pos c.1.ne', ih h hK (.inl rfl), show r = k_len (k_pc t + p) by simp only [q] at c; omega]; /-> ⊢ ∑ J ∈ range K, update t O D d x y J + prods O (y % 2) (k_pc t + min (k_c q) (p - 1)) 0 + prods O (y % 2) (k_pc t + p) (k_len (k_pc t + p)) = ∑ J ∈ range K, update t O D d x y J + prods O (y % 2) (k_pc t + p) (k_len (k_pc t + p)) -/ simp [prods]
  --> h✝ : ¬(0 < p✝ ∧ k_len q✝ ≤ r✝);  h : p✝ = 0;  hK : 0 ≤ k_n t ∧ 0 ≤ x / 2 ∧ 0 ≤ y / 2
  --> hr : r✝ = 0 ∨ 0 < p✝ ∧ r✝ ≤ k_len (k_pc t + p✝)
  --> ⊢ chain (k_pc t) … p✝ = ∑ J ∈ range 0, update t O D d x y J + prods O (y % 2) (k_pc t + p✝) r✝
  | case2 => simp [h, show _ = 0 from hr.resolve_right (by omega), prods]
  | case3 K p r q gap c _ pos ih =>
    --> q gap : ℕ;  c : ¬(0 < p ∧ k_len q ≤ r);  h✝ : ¬K = 0;  pos : 0 < gap
    --> ih : k_walk t d x y (K - 1 - (gap - 1)) p r = 0 → K - 1 - (gap - 1) ≤ k_n t ∧ K - 1 - (gap - 1) ≤ x / 2 ∧ K - 1 - (gap - 1) ≤ y / 2 → r = 0 ∨ 0 < p ∧ r ≤ k_len (k_pc t + p) → chain (k_pc t) (fun q => prods O (y % 2) q (k_len q)) p = ∑ J ∈ range (K - 1 - (gap - 1)), update t O D d x y J + prods O (y % 2) (k_pc t + p) r
    --> h : k_walk t d x y (K - 1 - (gap - 1)) p r = 0
    rw [ih h (by omega) hr, sum_subset (range_mono (by omega : _ ≤ K))]
    --> ⊢ ∀ x_1 ∈ range K, x_1 ∉ range (K - 1 - (gap - 1)) → update t O D d x y x_1 = 0
    intro J lt ge
    --> J : ℕ;  lt : J ∈ range K;  ge : J ∉ range (K - 1 - (gap - 1))  ⊢ update t O D d x y J = 0
    simp only [mem_range, gap] at lt ge pos
    --> pos : 0 < max (k_gap t d x (K - 1)) (k_gap t (1 - d) y (K - 1));  lt : J < K
    --> ge : ¬J < K - 1 - (max (k_gap t d x (K - 1)) (k_gap t (1 - d) y (K - 1)) - 1)
    have a := gap_zero ht hd hx (Nat.le_sub_one_of_lt lt)
    --> a : K - 1 < k_n t → K - 1 < J + k_gap t d x (K - 1) → k_ad t d x J = 0
    have b := gap_zero ht (d := 1 - d) (by omega) hy (Nat.le_sub_one_of_lt lt)
    --> b : K - 1 < k_n t → K - 1 < J + k_gap t (1 - d) y (K - 1) → k_ad t (1 - d) y J = 0
    obtain e | e : k_ad t d x J = 0 ∨ k_ad t (1 - d) y J = 0 := by omega
    all_goals simp [update, vec, dot, e, lt.trans_le, hK]
  | case4 K p r q gap c _ _ e ih =>
    --> q gap : ℕ;  c : ¬(0 < p ∧ k_len q ≤ r);  h✝¹ : ¬K = 0;  h✝ : ¬0 < gap
    --> e : 0 < p ∧ k_a q - 2 * r = k_ad t d x (K - 1) ∧ k_orig t (k_b q - (2 * r + 1 - y % 2)) = k_ad t (1 - d) y (K - 1)
    --> ih : k_walk t d x y (K - 1) p (r + 1) = 0 → K - 1 ≤ k_n t ∧ K - 1 ≤ x / 2 ∧ K - 1 ≤ y / 2 → r + 1 = 0 ∨ 0 < p ∧ r + 1 ≤ k_len (k_pc t + p) → chain (k_pc t) (fun q => prods O (y % 2) q (k_len q)) p = ∑ J ∈ range (K - 1), update t O D d x y J + prods O (y % 2) (k_pc t + p) (r + 1)
    --> h : k_walk t d x y (K - 1) p (r + 1) = 0
    obtain _ | K := K; omega
    --> h✝¹ : ¬K + 1 = 0
    --> e : 0 < p ∧ k_a q - 2 * r = k_ad t d x (K + 1 - 1) ∧ … = k_ad t (1 - d) y (K + 1 - 1)
    --> ih : k_walk t d x y (K + 1 - 1) p (r + 1) = 0 → K + 1 - 1 ≤ k_n t ∧ K + 1 - 1 ≤ x / 2 ∧ K + 1 - 1 ≤ y / 2 → … → … = ∑ J ∈ range (K + 1 - 1), update t O D d x y J + …
    --> h : k_walk t d x y (K + 1 - 1) p (r + 1) = 0;  hK : K + 1 ≤ k_n t ∧ K + 1 ≤ x / 2 ∧ K + 1 ≤ y / 2
    --> ⊢ … = ∑ J ∈ range (K + 1), update t O D d x y J + prods O (y % 2) (k_pc t + p) r
    simp only [q, Nat.add_sub_cancel] at *
    --> c : ¬(0 < p ∧ k_len (k_pc t + p) ≤ r)
    --> e : 0 < p ∧ k_a (k_pc t + p) - 2 * r = k_ad t d x K ∧ k_orig t (k_b (k_pc t + p) - (2 * r + 1 - y % 2)) = k_ad t (1 - d) y K
    --> ih : k_walk t d x y K p (r + 1) = 0 → K ≤ k_n t ∧ K ≤ x / 2 ∧ K ≤ y / 2 → … → … = ∑ x_1 ∈ range K, update t O D d x y x_1 + …
    --> h : k_walk t d x y K p (r + 1) = 0
    rw [ih h (by omega) (by omega)]
    --> ⊢ ∑ x_1 ∈ range K, update t O D d x y x_1 + prods O (y % 2) (k_pc t + p) (r + 1) = …
    have a := vector_ok ht hd hx hK.1
    --> a : if k_ad t d x K = 0 then 0 < k_gap t d x K ∧ k_gap t d x K ≤ k_gap t d x (K - 1) + 1 else k_gap t d x K = 0 ∧ k_ad t d x K < k_size t ∧ k_op (k_pc t + k_ad t d x K) = 2 ∧ k_r (k_pc t + k_ad t d x K) = k_pv t K + 4 + d
    have b := vector_ok ht (d := 1 - d) (by omega) hy hK.1
    --> b : if k_ad t (1 - d) y K = 0 then 0 < k_gap t (1 - d) y K ∧ k_gap t (1 - d) y K ≤ k_gap t (1 - d) y (K - 1) + 1 else k_gap t (1 - d) y K = 0 ∧ k_ad t (1 - d) y K < k_size t ∧ k_op (k_pc t + k_ad t (1 - d) y K) = 2 ∧ k_r (k_pc t + k_ad t (1 - d) y K) = k_pv t K + 4 + (1 - d)
    have o (z : ℕ → ℝ) (p : ℕ) : dot 2 z (O p) = dot 2 z (O (k_orig t p)) := by
      unfold k_orig; split_ifs with c; /-> c : p < k_size t ∧ k_op (k_pc t + p) = 4  ⊢ dot 2 z (O p) = dot 2 z (O (k_r (k_pc t + p))) -/ exacts [sum_congr rfl fun l hl => by rw [H.copy p c.1 l (mem_range.1 hl) c.2], rfl]
    have : gap = max (k_gap t d x K) (k_gap t (1 - d) y K) := rfl
    split_ifs at a b with u v v <;> try omega
    --> u : ¬k_ad t d x K = 0
    --> a : k_gap t d x K = 0 ∧ k_ad t d x K < k_size t ∧ k_op (k_pc t + k_ad t d x K) = 2 ∧ k_r (k_pc t + k_ad t d x K) = k_pv t K + 4 + d
    --> v : ¬k_ad t (1 - d) y K = 0
    --> b : k_gap t (1 - d) y K = 0 ∧ k_ad t (1 - d) y K < k_size t ∧ k_op (k_pc t + k_ad t (1 - d) y K) = 2 ∧ k_r (k_pc t + k_ad t (1 - d) y K) = k_pv t K + 4 + (1 - d)
    simp only [prods, sum_range_succ, update.eq_1 t O D d x y K, vec, if_pos (c := K < _) hK.2.1, if_pos (c := K < _) hK.2.2, if_neg u, if_neg v]
    --> ⊢ … + (∑ k ∈ range r, dot 2 (O (k_a (k_pc t + p) - 2 * k)) (O (k_b (k_pc t + p) - (2 * k + 1 - y % 2))) + dot 2 (O (k_a (k_pc t + p) - 2 * r)) (O (k_b (k_pc t + p) - (2 * r + 1 - y % 2)))) = ∑ x_1 ∈ range K, update t O D d x y x_1 + dot 2 (O (k_ad t d x K)) (O (k_ad t (1 - d) y K)) + ∑ k ∈ range r, dot 2 (O (k_a (k_pc t + p) - 2 * k)) (O (k_b (k_pc t + p) - (2 * k + 1 - y % 2)))
    rw [o, e.2.1, e.2.2]; /-> ⊢ … + (… + …) = ∑ x_1 ∈ range K, update t O D d x y x_1 + dot 2 (O (k_ad t d x K)) (O (k_ad t (1 - d) y K)) + … -/ ring
  --> h✝³ : ¬(0 < p✝ ∧ k_len q✝ ≤ r✝);  h✝² : ¬K✝ = 0;  h✝¹ : ¬0 < gap✝
  --> h✝ : ¬(0 < p✝ ∧ k_a q✝ - 2 * r✝ = k_ad t d x (K✝ - 1) ∧ k_orig t (k_b q✝ - (2 * r✝ + 1 - y % 2)) = k_ad t (1 - d) y (K✝ - 1))
  --> h : 1 = 0;  hK : K✝ ≤ k_n t ∧ K✝ ≤ x / 2 ∧ K✝ ≤ y / 2
  --> hr : r✝ = 0 ∨ 0 < p✝ ∧ r✝ ≤ k_len (k_pc t + p✝)
  --> ⊢ chain (k_pc t) … p✝ = ∑ J ∈ range K✝, update t O D d x y J + prods O (y % 2) (k_pc t + p✝) r✝
  | case5 => omega

theorem Runs.chain (H : Runs t δ P E O D R) (hl : l < 2) (hp : p < k_size t) (op : k_op (k_pc t + p) ≠ 0) {z c : ℝ}
    (h : |z - want δ P E O l (k_pc t + p)| ≤ (k_tol t l (k_pc t + p) + c) * δ) :
    |z + chain (k_pc t) (fun q => prods O l q (k_len q)) p - chain (k_pc t) (input δ P l) p| ≤ (chain (k_pc t) (k_tol t l ·) p + c) * δ := by
  induction p using Nat.strong_induction_on generalizing z c with | _ p ih
  --> ih : ∀ m < p, m < k_size t → k_op (k_pc t + m) ≠ 0 → ∀ {z c : ℝ}, |z - want δ P E O l (k_pc t + m)| ≤ (↑(k_tol t l (k_pc t + m)) + c) * δ → |z + Kern.chain (k_pc t) (fun q => prods O l q (k_len q)) m - Kern.chain (k_pc t) (input δ P l) m| ≤ (Kern.chain (k_pc t) (fun x => ↑(k_tol t l x)) m + c) * δ
  obtain ⟨-, -, -, -, -, -, lt, -, k, -⟩ := instr_ok ht hp op
  --> lt : k_c (k_pc t + p) < p;  k : k_c (k_pc t + p) = 0 ∨ k_op (k_pc t + k_c (k_pc t + p)) = 1
  simp only [chain_pos lt.ne_zero, min_eq_left (Nat.le_sub_one_of_lt lt)]
  --> ⊢ |z + (Kern.chain (k_pc t) (fun q => prods O l q (k_len q)) (k_c (k_pc t + p)) + prods O l (k_pc t + p) (k_len (k_pc t + p))) - (Kern.chain (k_pc t) (input δ P l) (k_c (k_pc t + p)) + input δ P l (k_pc t + p))| ≤ (Kern.chain (k_pc t) (fun x => ↑(k_tol t l x)) (k_c (k_pc t + p)) + ↑(k_tol t l (k_pc t + p)) + c) * δ
  unfold want at h
  --> h : |z - ((if k_c (k_pc t + p) = 0 then 0 else E (k_c (k_pc t + p)) l) + input δ P l (k_pc t + p) - prods O l (k_pc t + p) (k_len (k_pc t + p)))| ≤ (↑(k_tol t l (k_pc t + p)) + c) * δ
  split_ifs at h with e
  --> e : k_c (k_pc t + p) = 0
  --> h : |z - (0 + input δ P l (k_pc t + p) - …)| ≤ (↑(k_tol t l (k_pc t + p)) + c) * δ
  · simp only [e, chain_zero]; /-> ⊢ |z + (0 + …) - (0 + input δ P l (k_pc t + p))| ≤ (0 + ↑(k_tol t l (k_pc t + p)) + c) * δ -/ convert h using 2 <;> ring
  --> e : ¬k_c (k_pc t + p) = 0
  --> h : |z - (E (k_c (k_pc t + p)) l + input δ P l (k_pc t + p) - …)| ≤ (↑(k_tol t l (k_pc t + p)) + c) * δ
  · have := ih _ lt (lt.trans hp) (by omega) (c := 0) (by rw [add_zero]; /-> ⊢ |?m.384 - want δ P E O l (k_pc t + k_c (k_pc t + p))| ≤ ↑(k_tol t l (k_pc t + k_c (k_pc t + p))) * δ -/ exact H.plain _ (lt.trans hp) l hl (by omega))
    --> this : |E (k_c (k_pc t + p)) l + Kern.chain (k_pc t) (fun q => prods O l q (k_len q)) (k_c (k_pc t + p)) - Kern.chain (k_pc t) (input δ P l) (k_c (k_pc t + p))| ≤ (Kern.chain (k_pc t) (fun x => ↑(k_tol t l x)) (k_c (k_pc t + p)) + 0) * δ
    rw [abs_le] at *; constructor <;> linarith

theorem Runs.entry (H : Runs t δ P E O D R) (hx : x / 2 * 2 < k_N t) (hy : y / 2 * 2 < k_N t)
    (c : d < 2 ∧ y / 2 < min (x / 2) (k_n t) ∨ d = 0 ∧ min (x / 2) (k_n t) = min (y / 2) (k_n t))
    (h : k_entry t v w d x y (k_at t d x (y / 2)) = 0) :
    |-m_sign w * (∑ K ∈ range (min (y / 2) (k_n t)), update t O D d x y K + if k_n t ≤ y / 2 then E (k_at t d x (y / 2)) (y % 2) else
      update t O D d x y (y / 2)) - (asm t P v w + if v = w then k_eps t v * (8 * δ) else 0)| ≤ k_loss t d x y * δ := by
  have hd : d < 2 := by omega
  have hl : y % 2 < 2 := by omega
  obtain ⟨ok, h⟩ := (ite_eq_iff.1 h).resolve_right (one_ne_zero ·.2)
  --> ok : y / 2 < min (x / 2) (k_n t) ∨ k_at t d x (y / 2) < k_size t ∧ k_op (k_pc t + k_at t d x (y / 2)) = 1
  --> h : k_walk t d x y (min (y / 2) (k_n t)) (k_at t d x (y / 2)) 0 + k_exts t v w (y % 2) (k_at t d x (y / 2)) = 0
  rw [Nat.add_eq_zero_iff] at h
  --> h : k_walk t d x y (min (y / 2) (k_n t)) (k_at t d x (y / 2)) 0 = 0 ∧ k_exts t v w (y % 2) (k_at t d x (y / 2)) = 0
  have e := (H.walk ht hd hx hy h.1 (by omega) (.inl rfl)).trans (add_zero _)
  --> e : Kern.chain (k_pc t) (fun q => prods O (y % 2) q (k_len q)) (k_at t d x (y / 2)) = ∑ J ∈ range (min (y / 2) (k_n t)), update t O D d x y J
  rw [exts_eq h.2, ← mul_sub, abs_mul, abs_neg, abs_m_sign, one_mul, ← e, add_comm]
  --> ⊢ |(if k_n t ≤ y / 2 then E (k_at t d x (y / 2)) (y % 2) else update t O D d x y (y / 2)) + Kern.chain (k_pc t) (fun q => prods O (y % 2) q (k_len q)) (k_at t d x (y / 2)) - Kern.chain (k_pc t) (input δ P (y % 2)) (k_at t d x (y / 2))| ≤ ↑(k_loss t d x y) * δ
  simp only [k_loss, Nat.cast_add, cost_eq]
  --> ⊢ … ≤ (Kern.chain (k_pc t) (fun x => ↑(k_tol t (y % 2) x)) (k_at t d x (y / 2)) + ↑(if k_at t d x (y / 2) = 0 ∨ k_n t ≤ y / 2 then 0 else if x = y then 37 else 16)) * δ
  clear e h
  --> h : k_entry t v w d x y (k_at t d x (y / 2)) = 0
  by_cases lt : y / 2 < x / 2 ∧ y / 2 < k_n t
  --> lt : y / 2 < x / 2 ∧ y / 2 < k_n t
  · have k := vector_ok ht hd hx lt.2
    --> k : if k_ad t d x (y / 2) = 0 then 0 < k_gap t d x (y / 2) ∧ k_gap t d x (y / 2) ≤ k_gap t d x (y / 2 - 1) + 1 else k_gap t d x (y / 2) = 0 ∧ k_ad t d x (y / 2) < k_size t ∧ k_op (k_pc t + k_ad t d x (y / 2)) = 2 ∧ k_r (k_pc t + k_ad t d x (y / 2)) = k_pv t (y / 2) + 4 + d
    simp only [k_at, update, vec, lt.1, lt.2.not_ge, lt_irrefl, if_true, if_false, or_false, show x ≠ y by omega, show 1 - (1 - d) = d by omega]
    --> ⊢ |dot 2 (if k_ad t d x (y / 2) = 0 then 0 else O (k_ad t d x (y / 2))) (corner O D (k_pv t (y / 2) + 4 + d) (y % 2)) + Kern.chain (k_pc t) … (k_ad t d x (y / 2)) - Kern.chain (k_pc t) (input δ P (y % 2)) (k_ad t d x (y / 2))| ≤ (Kern.chain (k_pc t) (fun x => ↑(k_tol t (y % 2) x)) (k_ad t d x (y / 2)) + ↑(if k_ad t d x (y / 2) = 0 then 0 else 16)) * δ
    split_ifs at k ⊢ with z
    --> z : k_ad t d x (y / 2) = 0
    --> k : 0 < k_gap t d x (y / 2) ∧ k_gap t d x (y / 2) ≤ k_gap t d x (y / 2 - 1) + 1
    --> ⊢ |dot 2 0 … + … - …| ≤ (… + ↑0) * δ
    · simp [z, dot]
    --> z : ¬k_ad t d x (y / 2) = 0
    --> k : k_gap t d x (y / 2) = 0 ∧ k_ad t d x (y / 2) < k_size t ∧ k_op (k_pc t + k_ad t d x (y / 2)) = 2 ∧ k_r (k_pc t + k_ad t d x (y / 2)) = k_pv t (y / 2) + 4 + d
    --> ⊢ |dot 2 (O (k_ad t d x (y / 2))) … + … - …| ≤ (… + ↑16) * δ
    · exact H.chain ht hl k.2.1 (by omega) (H.tri _ k.2.1 _ hl _ lt.2 d hd k.2.2.1 k.2.2.2)
  --> lt : ¬(y / 2 < x / 2 ∧ y / 2 < k_n t)
  obtain ⟨hp, op⟩ := ok.resolve_left (by omega)
  --> hp : k_at t d x (y / 2) < k_size t;  op : k_op (k_pc t + k_at t d x (y / 2)) = 1
  obtain ⟨rfl, c⟩ := c.resolve_left (by omega)
  --> c✝ : min (x / 2) (k_n t) = min (y / 2) (k_n t)
  --> c : 0 < 2 ∧ y / 2 < min (x / 2) (k_n t) ∨ 0 = 0 ∧ min (x / 2) (k_n t) = min (y / 2) (k_n t)
  --> h : k_entry t v w 0 x y (k_at t 0 x (y / 2)) = 0;  hd : 0 < 2
  --> ok : y / 2 < min (x / 2) (k_n t) ∨ k_at t 0 x (y / 2) < k_size t ∧ k_op (k_pc t + k_at t 0 x (y / 2)) = 1
  --> hp : k_at t 0 x (y / 2) < k_size t;  op : k_op (k_pc t + k_at t 0 x (y / 2)) = 1
  --> ⊢ |(if k_n t ≤ y / 2 then E (k_at t 0 x (y / 2)) (y % 2) else update t O D 0 x y (y / 2)) + Kern.chain (k_pc t) … (k_at t 0 x (y / 2)) - Kern.chain (k_pc t) (input δ P (y % 2)) (k_at t 0 x (y / 2))| ≤ (Kern.chain (k_pc t) (fun x => ↑(k_tol t (y % 2) x)) (k_at t 0 x (y / 2)) + ↑(if k_at t 0 x (y / 2) = 0 ∨ k_n t ≤ y / 2 then 0 else if x = y then 37 else 16)) * δ
  refine H.chain ht hl hp (by omega) ?_
  --> ⊢ |… - want δ P E O (y % 2) (k_pc t + k_at t 0 x (y / 2))| ≤ (↑(k_tol t (y % 2) (k_pc t + k_at t 0 x (y / 2))) + …) * δ
  have k := H.plain _ hp _ hl op
  --> k : |E (k_at t 0 x (y / 2)) (y % 2) - want δ P E O (y % 2) (k_pc t + k_at t 0 x (y / 2))| ≤ ↑(k_tol t (y % 2) (k_pc t + k_at t 0 x (y / 2))) * δ
  by_cases o : k_n t ≤ y / 2
  --> o : k_n t ≤ y / 2
  · simpa [o] using k
  --> o : ¬k_n t ≤ y / 2
  have e : x / 2 = y / 2 := by omega
  grw [abs_sub_le _ (E _ _), k, add_mul, add_comm]
  --> ⊢ … * δ + |(if k_n t ≤ y / 2 then E (k_at t 0 x (y / 2)) (y % 2) else update t O D 0 x y (y / 2)) - E (k_at t 0 x (y / 2)) (y % 2)| ≤ ↑(k_tol t (y % 2) (k_pc t + k_at t 0 x (y / 2))) * δ + … * δ
  simp only [o, (instr_ok ht hp (by omega)).2.2.1.ne_zero]
  --> ⊢ … + |(if False then E (k_at t 0 x (y / 2)) (y % 2) else update t O D 0 x y (y / 2)) - E (k_at t 0 x (y / 2)) (y % 2)| ≤ … + ↑(if False ∨ False then 0 else if x = y then 37 else 16) * δ
  simpa [k_at, o, e, update, vec, pivots, show x % 2 = y % 2 ↔ x = y by omega] using H.piv _ (not_le.1 o) (x % 2) (by omega) _ hl

theorem row_ok (h5 : 5 ≤ t) (hv : v < k_N t) : (∀ w < k_N t, k_bad t v w = 0) ∧ ∑ w ∈ range (k_N t), k_err t v w ≤ 4 * k_eps t v ∧
    ∑ w ∈ range (k_N t), k_err t w v ≤ 4 * k_eps t v ∧
    ∀ k < 6, k_con t v k / 256 < k_N t ∧ k_C t v (k_con t v k / 256) + k_C t (k_con t v k / 256) v = 0 := by
  have h := KprogFacts.row v (hv.trans (KprogFacts.tree t ht).2.1) t ht
  --> h : if v < k_N t then t < 5 ∨ ∑ w ∈ range (k_N t), (k_err t v w + k_bad t v w * (4 * k_eps t v + 1)) ≤ 4 * k_eps t v ∧ ∑ w ∈ range (k_N t), k_err t w v ≤ 4 * k_eps t v ∧ ∀ k < 6, k_con t v k / 256 < k_N t ∧ k_C t v (k_con t v k / 256) + k_C t (k_con t v k / 256) v = 0 else 0 = 0
  rw [if_pos hv, or_iff_right h5.not_gt] at h
  --> h : ∑ w ∈ range (k_N t), (k_err t v w + k_bad t v w * (4 * k_eps t v + 1)) ≤ 4 * k_eps t v ∧ ∑ w ∈ range (k_N t), k_err t w v ≤ 4 * k_eps t v ∧ ∀ k < 6, k_con t v k / 256 < k_N t ∧ k_C t v (k_con t v k / 256) + k_C t (k_con t v k / 256) v = 0
  refine ⟨fun w hw => ?_, (sum_le_sum (by simp)).trans h.1, h.2⟩
  --> w : ℕ;  hw : w < k_N t  ⊢ k_bad t v w = 0
  have := (single_le_sum (by simp) (mem_range.2 hw)).trans h.1
  --> this : k_err t v w + k_bad t v w * (4 * k_eps t v + 1) ≤ 4 * k_eps t v
  nlinarith

theorem Runs.elim {κ : ℕ → ℝ} (H : Runs t δ P E O D R) (h5 : 5 ≤ t) (h0 : 0 ≤ δ)
    (S : ∀ K < k_n t, ∀ B, (Close δ B fun i => E (k_pv t K + i)) → Small (κ K) (-B 0 1) (B 0 0) (-B 1 1) (B 1 0)) :
    Elim (k_N t) (k_n t) (∑ K ∈ range (k_n t), κ K) (asm t P) R := by
  have half (w : ℕ) : k_mate w / 2 = w / 2 := by unfold k_mate; /-> ⊢ (w + 1 - 2 * (w % 2)) / 2 = w / 2 -/ omega
  refine elim_of_lu (ε := fun v => k_eps t v * (8 * δ)) (δ := fun v w => k_err t v w * δ) (fun K v w => -m_sign w * update t O D 0 v (k_mate w) K)
    (fun K h v => vec t O D 0 v K h) (fun K h w => -m_sign w * vec t O D 1 (k_mate w) K h) (KprogFacts.tree t ht).1
    (fun v hv => ?_) (fun K v w => ?_) (fun v hv w hw => ?_) fun K hK => ?_
  --> v : ℕ;  hv : v < k_N t
  --> ⊢ ∑ j ∈ range (k_N t), (fun v w => ↑(k_err t v w) * δ) v j ≤ (fun v => ↑(k_eps t v) * (8 * δ)) v / 2 ∧ ∑ j ∈ range (k_N t), (fun v w => ↑(k_err t v w) * δ) j v ≤ (fun v => ↑(k_eps t v) * (8 * δ)) v / 2
  · obtain ⟨-, a, b, -⟩ := row_ok ht h5 hv
    --> a : ∑ w ∈ range (k_N t), k_err t v w ≤ 4 * k_eps t v
    --> b : ∑ w ∈ range (k_N t), k_err t w v ≤ 4 * k_eps t v
    simp only [← sum_mul, ← Nat.cast_sum]; grw [a, b]; push_cast; /-> ⊢ 4 * ↑(k_eps t v) * δ ≤ ↑(k_eps t v) * (8 * δ) / 2 ∧ 4 * ↑(k_eps t v) * δ ≤ ↑(k_eps t v) * (8 * δ) / 2 -/ constructor <;> linarith
  --> K v w : ℕ
  --> ⊢ -m_sign w * update t O D 0 v (k_mate w) K = vec t O D 0 v K 0 * (-m_sign w * vec t O D 1 (k_mate w) K 0) + vec t O D 0 v K 1 * (-m_sign w * vec t O D 1 (k_mate w) K 1)
  · simp [update, dot, sum_range_succ]; /-> ⊢ -(m_sign w * (vec t O D 0 v K 0 * vec t O D 1 (k_mate w) K 0 + vec t O D 0 v K 1 * vec t O D 1 (k_mate w) K 1)) = -(vec t O D 0 v K 0 * (m_sign w * vec t O D 1 (k_mate w) K 0)) + -(vec t O D 0 v K 1 * (m_sign w * vec t O D 1 (k_mate w) K 1)) -/ ring
  --> v : ℕ;  hv : v < k_N t;  w : ℕ;  hw : w < k_N t
  --> ⊢ |(∑ K ∈ range (min (min v w / 2) (k_n t)), -m_sign w * update t O D 0 v (k_mate w) K + if k_n t ≤ min v w / 2 then R (v - 2 * k_n t) (w - 2 * k_n t) else -m_sign w * update t O D 0 v (k_mate w) (min v w / 2)) - (asm t P v w + if v = w then ↑(k_eps t v) * (8 * δ) else 0)| ≤ ↑(k_err t v w) * δ
  · have h := (row_ok ht h5 hv).1 w hw
    --> h : k_bad t v w = 0
    unfold k_bad at h; unfold k_err
    --> h : (if v / 2 < min (w / 2) (k_n t) then k_entry t v w 1 (k_mate w) v (k_at t 1 (k_mate w) (v / 2)) else k_entry t v w 0 v (k_mate w) (k_at t 0 v (w / 2))) = 0
    --> ⊢ … ≤ ↑(if v / 2 < min (w / 2) (k_n t) then k_loss t 1 (k_mate w) v else k_loss t 0 v (k_mate w)) * δ
    split_ifs at h with c
    --> c : v / 2 < min (w / 2) (k_n t);  h : k_entry t v w 1 (k_mate w) v (k_at t 1 (k_mate w) (v / 2)) = 0
    · have k := H.entry ht (by rw [half]; omega) (by omega) (by rw [half]; omega) h
      --> k : |-m_sign w * (∑ K ∈ range (min (v / 2) (k_n t)), update t O D 1 (k_mate w) v K + if k_n t ≤ v / 2 then E (k_at t 1 (k_mate w) (v / 2)) (v % 2) else update t O D 1 (k_mate w) v (v / 2)) - (asm t P v w + if v = w then ↑(k_eps t v) * (8 * δ) else 0)| ≤ ↑(k_loss t 1 (k_mate w) v) * δ
      have e : update t O D 1 (k_mate w) v = update t O D 0 v (k_mate w) := by ext; /-> ⊢ update t O D 1 (k_mate w) v x✝ = update t O D 0 v (k_mate w) x✝ -/ simp [update, dot, mul_comm]
      simpa only [c, e, show min v w = v by omega, show ¬k_n t ≤ v / 2 by omega, if_true, if_false, mul_add, mul_sum] using k
    --> c : ¬v / 2 < min (w / 2) (k_n t);  h : k_entry t v w 0 v (k_mate w) (k_at t 0 v (w / 2)) = 0
    rw [← half w] at h
    --> h : k_entry t v w 0 v (k_mate w) (k_at t 0 v (k_mate w / 2)) = 0
    have k := H.entry ht (by omega) (by rw [half]; omega) (by rw [half]; omega) h
    --> k : |-m_sign w * (∑ K ∈ range (min (k_mate w / 2) (k_n t)), update t O D 0 v (k_mate w) K + if k_n t ≤ k_mate w / 2 then E (k_at t 0 v (k_mate w / 2)) (k_mate w % 2) else update t O D 0 v (k_mate w) (k_mate w / 2)) - (asm t P v w + if v = w then ↑(k_eps t v) * (8 * δ) else 0)| ≤ ↑(k_loss t 0 v (k_mate w)) * δ
    rw [if_neg c, show min (min v w / 2) (k_n t) = min (w / 2) (k_n t) by omega, ← mul_sum]
    --> ⊢ |(-m_sign w * ∑ i ∈ range (min (w / 2) (k_n t)), update t O D 0 v (k_mate w) i + …) - …| ≤ ↑(k_loss t 0 v (k_mate w)) * δ
    rw [half, mul_add] at k
    --> k : |(-m_sign w * ∑ K ∈ range (min (w / 2) (k_n t)), update t O D 0 v (k_mate w) K + -m_sign w * if k_n t ≤ w / 2 then E (k_at t 0 v (w / 2)) (k_mate w % 2) else update t O D 0 v (k_mate w) (w / 2)) - …| ≤ ↑(k_loss t 0 v (k_mate w)) * δ
    by_cases o : k_n t ≤ w / 2
    --> o : k_n t ≤ w / 2
    · have ok := ((ite_eq_iff.1 h).resolve_right (one_ne_zero ·.2)).1
      --> ok : k_mate w / 2 < min (v / 2) (k_n t) ∨ k_at t 0 v (k_mate w / 2) < k_size t ∧ k_op (k_pc t + k_at t 0 v (k_mate w / 2)) = 1
      rw [half, or_iff_right (by omega)] at ok
      --> ok : k_at t 0 v (w / 2) < k_size t ∧ k_op (k_pc t + k_at t 0 v (w / 2)) = 1
      rw [if_pos o] at k
      --> k : |… + -m_sign w * … - …| ≤ ↑(k_loss t 0 v (k_mate w)) * δ
      rwa [if_pos (by omega), H.out _ (by omega) _ _ (by rw [k_at, if_pos o]; omega) ok.1 ok.2,
        show k_mate (w - 2 * k_n t) % 2 = k_mate w % 2 by unfold k_mate; /-> ⊢ (w - 2 * k_n t + 1 - 2 * ((w - 2 * k_n t) % 2)) % 2 = (w + 1 - 2 * (w % 2)) % 2 -/ omega,
        show m_sign (w - 2 * k_n t) = m_sign w from if_congr (by omega) rfl rfl]
    --> o : ¬k_n t ≤ w / 2
    · rw [if_neg o] at k
      --> k : |… + -m_sign w * update t O D 0 v (k_mate w) (w / 2) - …| ≤ ↑(k_loss t 0 v (k_mate w)) * δ
      rwa [show min v w / 2 = w / 2 by omega, if_neg o]
  --> K : ℕ;  hK : K < k_n t
  --> ⊢ Small (κ K) (-m_sign (2 * K) * update t O D 0 (2 * K) (k_mate (2 * K)) K) (-m_sign (2 * K + 1) * update t O D 0 (2 * K) (k_mate (2 * K + 1)) K) (-m_sign (2 * K) * update t O D 0 (2 * K + 1) (k_mate (2 * K)) K) (-m_sign (2 * K + 1) * update t O D 0 (2 * K + 1) (k_mate (2 * K + 1)) K)
  · simpa [update, vec, pivots, k_mate, m_sign, Nat.mul_add_div] using S K hK _ (H.piv K hK)

end
end SG.Kern
end

section -- Kern.Kappa
/-! What a pivot costs, and what a machine must give (helper2). -/

namespace SG.Kern
open Numerics Finset
set_option maxHeartbeats 200000
set_option autoImplicit false
noncomputable section

variable {a b c d m x y z t mu : ℕ}

/-- Supplies `n` dummy arguments. -/
macro:max "pad% " n:num f:ident : term => return Lean.Syntax.mkApp f (.replicate n.getNat (← `(f_z)))

theorem never : f_z / 256 ≠ 1 := by decide

theorem ins_eq : pad% 120 k_ins a b = k_I (a - b) := by simp only [k_ins, never, and_false, if_false, tsub_zero]

def about (m a : ℕ) : ℝ := (a - m) / 2 ^ 24

theorem floor_bounds (a b : ℕ) (h : 0 < b) : (a / b : ℕ) * (b : ℝ) ≤ a ∧ (a : ℝ) + 1 ≤ (a / b : ℕ) * b + b :=
  mod_cast ⟨Nat.div_mul_le_self a b, Nat.lt_div_mul_add h⟩

theorem dist_cast : (k_dist a b : ℝ) = |(a : ℝ) - b| := by
  obtain h | h := le_total a b <;> simp [k_dist, h, abs_of_nonneg, abs_of_nonpos]

theorem dist_zero : k_dist a b = 0 ↔ a = b := by unfold k_dist; /-> ⊢ a - b + (b - a) = 0 ↔ a = b -/ omega

theorem newton_sq (h : 0 < x) : d ≤ k_newton d x ^ 2 := by
  have k := Nat.pow_le_pow_left (show x + (d / x + 1) ≤ 2 * k_newton d x by unfold k_newton; omega) 2
  --> k : (x + (d / x + 1)) ^ 2 ≤ (2 * k_newton d x) ^ 2
  linarith [Nat.lt_div_mul_add (a := d) h, four_mul_le_sq_add x (d / x + 1)]

theorem small_of_root {p q r s : ℝ} (ha : |p - about m a| ≤ 5 / 2 ^ 24) (hb : |q - about m b| ≤ 2 / 2 ^ 24)
    (hc : |r - about m c| ≤ 2 / 2 ^ 24) (hd : |s - about m d| ≤ 5 / 2 ^ 24) (pos : z ≠ 0) (e : a + d - (2 * m + 10) = z)
    (h : (k_dist b m + 2) * (k_dist c m + 2) - (k_dist a d / 2 - 5) * (k_dist a d / 2 - 5) ≤ x ^ 2) :
    Small ((x * 33554432 / z + 1 : ℕ) / 2 ^ 24) (-q) p (-s) r := by
  have k := (floor_bounds (x * 33554432) z (by omega)).2
  --> k : ↑(x * 33554432) + 1 ≤ ↑(x * 33554432 / z) * ↑z + ↑z
  replace e : z + 2 * m + 10 = a + d := by omega
  rify at e k
  --> e : ↑z + 2 * ↑m + 10 = ↑a + ↑d;  k : ↑x * 33554432 + 1 ≤ ↑(x * 33554432 / z) * ↑z + ↑z
  have off (q : ℝ) (b : ℕ) (h : |q - about m b| ≤ 2 / 2 ^ 24) : |q| ≤ (k_dist b m + 2) / 2 ^ 24 := by
    rw [abs_le, dist_cast]; rw [abs_le, about] at h
    --> h : -(2 / 2 ^ 24) ≤ q - (↑b - ↑m) / 2 ^ 24 ∧ q - (↑b - ↑m) / 2 ^ 24 ≤ 2 / 2 ^ 24
    --> ⊢ -((|↑b - ↑m| + 2) / 2 ^ 24) ≤ q ∧ q ≤ (|↑b - ↑m| + 2) / 2 ^ 24
    constructor <;> linarith [le_abs_self (b - m : ℝ), neg_le_abs (b - m : ℝ)]
  have hw : 2 * (k_dist a d / 2 - 5 : ℕ) / 2 ^ 24 ≤ |p - s| := by
    obtain e | e : k_dist a d / 2 - 5 = 0 ∨ 2 * (k_dist a d / 2 - 5) + 10 ≤ k_dist a d := by omega
    · simp [e]
    replace e := (Nat.cast_le (α := ℝ)).2 e
    --> e : ↑(2 * (k_dist a d / 2 - 5) + 10) ≤ ↑(k_dist a d)
    push_cast [dist_cast, abs_le, about] at e ha hd
    --> e : 2 * ↑(k_dist a d / 2 - 5) + 10 ≤ |↑a - ↑d|
    --> ha : -(5 / 2 ^ 24) ≤ p - (↑a - ↑m) / 2 ^ 24 ∧ p - (↑a - ↑m) / 2 ^ 24 ≤ 5 / 2 ^ 24
    --> hd : -(5 / 2 ^ 24) ≤ s - (↑d - ↑m) / 2 ^ 24 ∧ s - (↑d - ↑m) / 2 ^ 24 ≤ 5 / 2 ^ 24
    cases le_abs.1 e <;> linarith [le_abs_self (p - s), neg_le_abs (p - s)]
  have hz : z / 2 ^ 24 ≤ p - -s := by push_cast [abs_le, about] at ha hd; /-> ha : -(5 / 2 ^ 24) ≤ p - (↑a - ↑m) / 2 ^ 24 ∧ p - (↑a - ↑m) / 2 ^ 24 ≤ 5 / 2 ^ 24;  hd : -(5 / 2 ^ 24) ≤ s - (↑d - ↑m) / 2 ^ 24 ∧ s - (↑d - ↑m) / 2 ^ 24 ≤ 5 / 2 ^ 24 -/ linarith
  refine ⟨by positivity, hz.trans_lt' (by positivity), le_trans (b := (2 * x / 2 ^ 24 : ℝ) ^ 2) ?_ ?_⟩
  --> ⊢ 4 * -q * r - (p + -s) ^ 2 ≤ (2 * ↑x / 2 ^ 24) ^ 2
  · replace h := (Nat.cast_le (α := ℝ)).2 (Nat.sub_le_iff_le_add.1 h)
    --> h : ↑((k_dist b m + 2) * (k_dist c m + 2)) ≤ ↑(x ^ 2 + (k_dist a d / 2 - 5) * (k_dist a d / 2 - 5))
    have m := neg_le_abs (q * r)
    --> ha : |p - about m✝ a| ≤ 5 / 2 ^ 24;  hb : |q - about m✝ b| ≤ 2 / 2 ^ 24
    --> hc : |r - about m✝ c| ≤ 2 / 2 ^ 24;  hd : |s - about m✝ d| ≤ 5 / 2 ^ 24
    --> e : ↑z + 2 * ↑m✝ + 10 = ↑a + ↑d
    --> off : ∀ (q : ℝ) (b : ℕ), |q - about m✝ b| ≤ 2 / 2 ^ 24 → |q| ≤ (↑(k_dist b m✝) + 2) / 2 ^ 24
    --> h : ↑((k_dist b m✝ + 2) * (k_dist c m✝ + 2)) ≤ ↑(x ^ 2 + (k_dist a d / 2 - 5) * (k_dist a d / 2 - 5))
    --> m : -(q * r) ≤ |q * r|
    grw [abs_mul, off q b hb, off r c hc] at m
    --> m : -(q * r) ≤ (↑(k_dist b m✝) + 2) / 2 ^ 24 * ((↑(k_dist c m✝) + 2) / 2 ^ 24)
    push_cast at h
    --> h : (↑(k_dist b m✝) + 2) * (↑(k_dist c m✝) + 2) ≤ ↑x ^ 2 + ↑(k_dist a d / 2 - 5) * ↑(k_dist a d / 2 - 5)
    linarith [pow_le_pow_left₀ (by positivity) hw 2, sq_abs (p - s)]
  --> ⊢ (2 * ↑x / 2 ^ 24) ^ 2 ≤ (↑(x * 33554432 / z + 1) / 2 ^ 24 * (p - -s)) ^ 2
  · grw [← hz]; gcongr ?_ ^ 2; push_cast; /-> ⊢ 2 * ↑x / 2 ^ 24 ≤ (↑(x * 33554432 / z) + 1) / 2 ^ 24 * (↑z / 2 ^ 24) -/ linarith

theorem small_of_kappa {p q r s : ℝ} (ha : |p - about m a| ≤ 5 / 2 ^ 24) (hb : |q - about m b| ≤ 2 / 2 ^ 24)
    (hc : |r - about m c| ≤ 2 / 2 ^ 24) (hd : |s - about m d| ≤ 5 / 2 ^ 24) (h : k_kappa m a b c d < 2 ^ 24) :
    Small (k_kappa m a b c d / 2 ^ 24) (-q) p (-s) r := by
  simp only [k_kappa] at h ⊢
  --> h : (if a + d - (2 * m + 10) = 0 ∨ 4294967296 < k_dist b m + 2 + (k_dist c m + 2) + k_dist a d then 16777216 else (if k_dist b m + 2 + (k_dist c m + 2) < 32768 then (k_dist b m + 2 + (k_dist c m + 2)) / 2 + 1 else k_mean (k_dist b m + 2) (k_dist c m + 2) (k_dist a d / 2 - 5)) * 33554432 / (a + d - (2 * m + 10)) + 1) < 2 ^ 24
  --> ⊢ Small (↑(if a + d - (2 * m + 10) = 0 ∨ 4294967296 < k_dist b m + 2 + (k_dist c m + 2) + k_dist a d then 16777216 else (if k_dist b m + 2 + (k_dist c m + 2) < 32768 then (k_dist b m + 2 + (k_dist c m + 2)) / 2 + 1 else k_mean (k_dist b m + 2) (k_dist c m + 2) (k_dist a d / 2 - 5)) * 33554432 / (a + d - (2 * m + 10)) + 1) / 2 ^ 24) (-q) p (-s) r
  split_ifs at h ⊢ with z
  --> z : a + d - (2 * m + 10) = 0 ∨ 4294967296 < k_dist b m + 2 + (k_dist c m + 2) + k_dist a d
  --> h : 16777216 < 2 ^ 24  ⊢ Small (↑16777216 / 2 ^ 24) (-q) p (-s) r
  · omega
  --> z : ¬(a + d - (2 * m + 10) = 0 ∨ 4294967296 < k_dist b m + 2 + (k_dist c m + 2) + k_dist a d)
  --> h✝ : k_dist b m + 2 + (k_dist c m + 2) < 32768
  --> h : ((k_dist b m + 2 + (k_dist c m + 2)) / 2 + 1) * 33554432 / (a + d - (2 * m + 10)) + 1 < 2 ^ 24
  --> ⊢ Small (↑((… + 1) * 33554432 / (a + d - (2 * m + 10)) + 1) / 2 ^ 24) (-q) p (-s) r
  all_goals refine small_of_root ha hb hc hd (not_or.1 z).1 rfl ?_
  --> ⊢ (k_dist b m + 2) * (k_dist c m + 2) - (k_dist a d / 2 - 5) * (k_dist a d / 2 - 5) ≤ … ^ 2
  · generalize k_dist b m + 2 = x, k_dist c m + 2 = y
    --> x y : ℕ  ⊢ x * y - (k_dist a d / 2 - 5) * (k_dist a d / 2 - 5) ≤ ((x + y) / 2 + 1) ^ 2
    grw [Nat.sub_le]
    --> ⊢ x * y ≤ ((x + y) / 2 + 1) ^ 2
    linarith only [four_mul_le_sq_add x y, Nat.pow_le_pow_left (show x + y ≤ 2 * ((x + y) / 2 + 1) by omega) 2]
  --> h✝ : ¬k_dist b m + 2 + (k_dist c m + 2) < 32768
  --> h : k_mean (k_dist b m + 2) (k_dist c m + 2) (k_dist a d / 2 - 5) * 33554432 / (a + d - (2 * m + 10)) + 1 < 2 ^ 24
  --> ⊢ (k_dist b m + 2) * (k_dist c m + 2) - (k_dist a d / 2 - 5) * (k_dist a d / 2 - 5) ≤ k_mean (k_dist b m + 2) (k_dist c m + 2) (k_dist a d / 2 - 5) ^ 2
  · exact newton_sq (Nat.succ_pos _)

abbrev ents (s : ℕ) (S : ℕ → ℕ → ℕ) : Mat := fun i j => ent s (S i j)

/-- `R` is a correct result of the type `t` on the pieces `P`, starting from `mu`. -/
def Gives (s t mu : ℕ) (P : ℕ → Mat) (R : ℕ → ℕ → ℕ) : Prop := 0 < R (k_N t - 2 * k_n t) 0 → mu < 2 ^ 24 →
  ∃ k < mu, (R (k_N t - 2 * k_n t) 0 / 2 ^ s : ℝ) = mu / 2 ^ 24 - k / 2 ^ 24 ∧ Elim (k_N t) (k_n t) (k / 2 ^ 24) (asm t P) (ents s R)

def loss (m t : ℕ) (C : ℕ → ℕ → ℕ) : ℕ :=
  ∑ K ∈ range (k_n t), k_kappa m (C (k_pv t K) 0) (C (k_pv t K) 1) (C (k_pv t K + 1) 0) (C (k_pv t K + 1) 1)

theorem Runs.loss [KprogFacts] {δ : ℝ} {P : ℕ → Mat} {E O D R : Mat} (H : Runs t δ P E O D R) (ht : t < k_nT) (h5 : 5 ≤ t)
    (h0 : 0 ≤ δ) (C : ℕ → ℕ → ℕ) (hC : ∀ p l, |E p l - about m (C p l)| ≤ 3 / 2 ^ 25 - 12 * δ) (lt : loss m t C < 2 ^ 24) :
    Elim (k_N t) (k_n t) (loss m t C / 2 ^ 24) (asm t P) R := by
  have := (abs_nonneg _).trans (hC 0 0)
  --> this : 0 ≤ 3 / 2 ^ 25 - 12 * δ
  rw [Kern.loss, Nat.cast_sum, sum_div]
  --> ⊢ Elim (k_N t) (k_n t) (∑ i ∈ range (k_n t), ↑(k_kappa m (C (k_pv t i) 0) (C (k_pv t i) 1) (C (k_pv t i + 1) 0) (C (k_pv t i + 1) 1)) / 2 ^ 24) (asm t P) R
  refine H.elim ht h5 h0 fun K hK B h => small_of_kappa ?_ ?_ ?_ ?_ (lt.trans_le' (by rw [Kern.loss, ← add_sum_erase _ _ (mem_range.2 hK)]; /-> K : ℕ;  hK : K < k_n t;  B : Mat;  h : Close δ B fun i => E (k_pv t K + i)  ⊢ k_kappa m (C (k_pv t K) 0) (C (k_pv t K) 1) (C (k_pv t K + 1) 0) (C (k_pv t K + 1) 1) ≤ k_kappa m (C (k_pv t K) 0) (C (k_pv t K) 1) (C (k_pv t K + 1) 0) (C (k_pv t K + 1) 1) + ∑ x ∈ (range (k_n t)).erase K, k_kappa m (C (k_pv t x) 0) (C (k_pv t x) 1) (C (k_pv t x + 1) 0) (C (k_pv t x + 1) 1) -/ simp))
  --> K : ℕ;  hK : K < k_n t;  B : Mat;  h : Close δ B fun i => E (k_pv t K + i)
  --> ⊢ |B 0 0 - about m (C (k_pv t K) 0)| ≤ 5 / 2 ^ 24
  all_goals
    refine ((abs_sub_le _ _ _).trans (add_le_add (h _ (by omega) _ (by omega)) (hC _ _))).trans ?_
    norm_num; linarith

end
end SG.Kern
end

section -- Kern.Fine
/-! The fine interpreter runs programs correctly (helper2). -/

namespace SG.Kern
open Numerics Finset
set_option maxHeartbeats 200000
set_option autoImplicit false
noncomputable section

variable {a b c d e m n p l q s t x y mu : ℕ} {P : ℕ → ℕ → ℕ → ℕ} {T : ℕ → ℕ}

def wide (k : ℕ) : ℝ := k / 2 ^ 44 - 32768
def narrow (k : ℕ) : ℝ := ent 44 (k % 4503599627370496)
def unit (t : ℕ) : ℕ := if k_fast t = 0 then 8 else 80
abbrev view (F : ℕ → ℝ) (T : ℕ → ℕ) : Mat := fun p l => F (T (2 * p + l))

theorem term_err (s x y : ℕ) : ∃ z : ℕ, (pad% 90 k_term s x y = s - z ∧ 2 ^ 59 ≤ z + 2 ∧ z ≤ 2 ^ 60) ∧
    |z + 1 - 3 * 2 ^ 58 - 2 ^ 44 * (narrow x * narrow y)| ≤ 1 := by
  simp only [k_term, narrow, Nat.sub_sub]
  have ha := x.mod_lt (y := 4503599627370496) (by omega)
  --> ha : x % 4503599627370496 < 4503599627370496  ⊢ (long)
  have hb := y.mod_lt (y := 4503599627370496) (by omega)
  --> hb : y % 4503599627370496 < 4503599627370496  ⊢ (long)
  generalize x % 4503599627370496 = a, y % 4503599627370496 = b at *
  --> a b : ℕ;  ha : a < 4503599627370496;  hb : b < 4503599627370496
  --> ⊢ ∃ z, (s - (a / 4194304 * (b / 4194304) + (a / 4194304 * (b % 4194304) + a % 4194304 * (b / 4194304)) / 4194304 + (9007199254740992 - (a + b)) * 128) = s - z ∧ 2 ^ 59 ≤ z + 2 ∧ z ≤ 2 ^ 60) ∧ |↑z + 1 - 3 * 2 ^ 58 - 2 ^ 44 * (ent 44 a * ent 44 b)| ≤ 1
  have e : a * b = a / 4194304 * (b / 4194304) * 2 ^ 44 + (a / 4194304 * (b % 4194304) + a % 4194304 * (b / 4194304)) * 2 ^ 22 +
      a % 4194304 * (b % 4194304) := by nth_rw 1 [← a.div_add_mod 4194304, ← b.div_add_mod 4194304]; /-> ⊢ (4194304 * (a / 4194304) + a % 4194304) * (4194304 * (b / 4194304) + b % 4194304) = … -/ ring
  have : a % 4194304 * (b % 4194304) ≤ 4194304 * 4194304 := by gcongr <;> omega
  have : 2 ^ 51 * (a + b) ≤ a * b + 2 ^ 103 := by nlinarith only [ha, hb]
  have : a * b ≤ 2 ^ 51 * (a + b) := by nlinarith only [ha, hb]
  generalize hz : _ + _ * 128 = z
  --> z : ℕ
  --> hz : a / 4194304 * (b / 4194304) + (a / 4194304 * (b % 4194304) + a % 4194304 * (b / 4194304)) / 4194304 + (9007199254740992 - (a + b)) * 128 = z
  --> ⊢ ∃ z_1, (s - z = s - z_1 ∧ 2 ^ 59 ≤ z_1 + 2 ∧ z_1 ≤ 2 ^ 60) ∧ |↑z_1 + 1 - 3 * 2 ^ 58 - 2 ^ 44 * (ent 44 a * ent 44 b)| ≤ 1
  have k : (z + 128 * (a + b)) * 2 ^ 44 ≤ a * b + 2 ^ 104 ∧ a * b + 2 ^ 104 ≤ (z + 2 + 128 * (a + b)) * 2 ^ 44 := by omega
  clear e hz
  refine ⟨z, by omega, ?_⟩
  --> ⊢ |↑z + 1 - 3 * 2 ^ 58 - 2 ^ 44 * (ent 44 a * ent 44 b)| ≤ 1
  rify at k
  --> k : (↑z + 128 * (↑a + ↑b)) * 2 ^ 44 ≤ ↑a * ↑b + 2 ^ 104 ∧ ↑a * ↑b + 2 ^ 104 ≤ (↑z + 2 + 128 * (↑a + ↑b)) * 2 ^ 44
  rw [abs_le, ent, ent]; /-> ⊢ -1 ≤ ↑z + 1 - 3 * 2 ^ 58 - 2 ^ 44 * ((↑a / 2 ^ 44 - 128) * (↑b / 2 ^ 44 - 128)) ∧ ↑z + 1 - 3 * 2 ^ 58 - 2 ^ 44 * ((↑a / 2 ^ 44 - 128) * (↑b / 2 ^ 44 - 128)) ≤ 1 -/ constructor <;> linarith only [k.1, k.2]

theorem div_err (h : y = pad% 96 k_div x d c) (k : y ≠ 0 ∧ 2 ^ 23 ≤ d ∧ d ≤ 2 ^ 34 + 1 ∧ c ≤ 2 ^ 14 ∧ e + c = d * 2 ^ 14) :
    y < 4503599627370496 ∧ y * e ≤ x * 2 ^ 36 + 9 * 2 ^ 44 ∧ x * 2 ^ 36 ≤ y * e + 9 * 2 ^ 44 := by
  unfold k_div at h
  --> h : y = have q := x / d; have r := q * 4194304 + (x % d * 4194304 + q * c * 256 + d / 2) / d; if r < 4503599627370496 then r else 0
  generalize ha : 4194304 = a, hb : 256 = b at h
  --> a b : ℕ;  ha : 4194304 = a;  hb : 256 = b
  --> h : y = have q := x / d; have r := q * a + (x % d * a + q * c * b + d / 2) / d; …
  obtain ⟨lt, hy⟩ := (ite_eq_iff.1 h.symm).resolve_right (k.1 ·.2.symm)
  --> lt : x / d * a + (x % d * a + x / d * c * b + d / 2) / d < 4503599627370496
  --> hy : x / d * a + (x % d * a + x / d * c * b + d / 2) / d = y
  rw [hy] at lt; clear h
  --> lt : y < 4503599627370496
  have u (x : ℕ) : d * (x / d) + x % d = x ∧ x % d < d := ⟨x.div_add_mod d, x.mod_lt (by omega)⟩
  have v := u x
  --> v : d * (x / d) + x % d = x ∧ x % d < d
  generalize x / d = q, x % d = m at hy v
  --> q m : ℕ;  hy : q * a + (m * a + q * c * b + d / 2) / d = y;  v : d * q + m = x ∧ m < d
  replace u := u (m * a + q * c * b + d / 2)
  --> u : d * ((m * a + q * c * b + d / 2) / d) + (m * a + q * c * b + d / 2) % d = m * a + q * c * b + d / 2 ∧ (m * a + q * c * b + d / 2) % d < d
  generalize _ / d = r, _ % d = m' at hy u
  --> r m' : ℕ;  hy : q * a + r = y;  u : d * r + m' = m * a + q * c * b + d / 2 ∧ m' < d
  subst a b
  --> hy : q * 4194304 + r = y;  u : d * r + m' = m * 4194304 + q * c * 256 + d / 2 ∧ m' < d
  have : q * c ≤ 2 ^ 30 * 2 ^ 14 := by gcongr <;> omega
  have hr : r < 2 ^ 30 := Nat.lt_of_mul_lt_mul_left (a := d) (by omega)
  have hc : r * c ≤ r * 2 ^ 14 := Nat.mul_le_mul_left _ (by omega)
  have {a b : ℕ} (h : e + c = d * b) (k : q * a + r = y) : y * e + a * (q * c) + r * c = b * (a * (d * q) + d * r) := by
    rw [← k]; /-> ⊢ (q * a + r) * e + a * (q * c) + r * c = b * (a * (d * q) + d * r) -/ linear_combination (q * a + r) * h
  replace this := this k.2.2.2.2 hy
  --> this : y * e + 4194304 * (q * c) + r * c = 2 ^ 14 * (4194304 * (d * q) + d * r)
  have b : d / 2 ≤ 2 ^ 33 ∧ m' ≤ d / 2 + 2 ^ 33 := by clear this; /-> this : q * c ≤ 2 ^ 30 * 2 ^ 14 -/ omega
  refine ⟨lt, ?_, ?_⟩ <;> linarith only [this, u.1, v.1, b.1, b.2, hr, hc, m'.zero_le, (r * c).zero_le]

theorem quot_err (h : k_quot e d ≠ 0) : e ≠ 0 ∧ |narrow (k_quot e d) * narrow d - wide e| ≤ 9 / 2 ^ 44 := by
  generalize hy : k_quot e d = y at *
  --> y : ℕ;  hy : k_quot e d = y;  h : y ≠ 0  ⊢ e ≠ 0 ∧ |narrow y * narrow d - wide e| ≤ 9 / 2 ^ 44
  simp only [k_quot, narrow] at hy ⊢
  --> ⊢ e ≠ 0 ∧ |ent 44 (y % 4503599627370496) * ent 44 (d % 4503599627370496) - wide e| ≤ 9 / 2 ^ 44
  obtain ⟨c, k⟩ := (ite_eq_iff.1 hy).resolve_right (h ·.2.symm)
  --> c : 0 < e ∧ 0 < e + 128 * (d % 4503599627370496 - 2251799813685248) - 576460752303423488 ∧ e + 128 * (d % 4503599627370496 - 2251799813685248) - 576460752303423488 < 72057594037927936 ∧ 137438953472 ≤ d % 4503599627370496 - 2251799813685248 ∧ d % 4503599627370496 - 2251799813685248 ≤ 281474976710656
  clear hy
  obtain ⟨a, hd⟩ := Nat.exists_eq_add_of_le (Nat.lt_of_sub_pos (c.2.2.2.1.trans_lt' (by decide))).le
  --> a : ℕ;  hd : d % 4503599627370496 = 2251799813685248 + a
  obtain ⟨x, hx⟩ := Nat.exists_eq_add_of_le (Nat.lt_of_sub_pos c.2.1).le
  --> x : ℕ;  hx : e + 128 * (d % 4503599627370496 - 2251799813685248) = 576460752303423488 + x
  simp only [hd, Nat.add_sub_cancel_left] at c k hx ⊢
  --> c : 0 < e ∧ 0 < e + 128 * a - 576460752303423488 ∧ e + 128 * a - 576460752303423488 < 72057594037927936 ∧ 137438953472 ≤ a ∧ a ≤ 281474976710656
  --> hx : e + 128 * a = 576460752303423488 + x
  --> ⊢ e ≠ 0 ∧ |ent 44 (y % 4503599627370496) * ent 44 (2251799813685248 + a) - wide e| ≤ 9 / 2 ^ 44
  simp only [hx, Nat.add_sub_cancel_left] at c k
  --> c : 0 < e ∧ 0 < x ∧ x < 72057594037927936 ∧ 137438953472 ≤ a ∧ a ≤ 281474976710656
  clear hd
  replace k := div_err k.symm (e := a) (by clear k; /-> ⊢ y ≠ 0 ∧ 2 ^ 23 ≤ a / 16384 + 1 ∧ a / 16384 + 1 ≤ 2 ^ 34 + 1 ∧ 16384 - a % 16384 ≤ 2 ^ 14 ∧ a + (16384 - a % 16384) = (a / 16384 + 1) * 2 ^ 14 -/ omega)
  --> k : y < 4503599627370496 ∧ y * a ≤ x * 256 * 2 ^ 36 + 9 * 2 ^ 44 ∧ x * 256 * 2 ^ 36 ≤ y * a + 9 * 2 ^ 44
  rw [Nat.mod_eq_of_lt k.1]
  --> ⊢ e ≠ 0 ∧ |ent 44 y * ent 44 (2251799813685248 + a) - wide e| ≤ 9 / 2 ^ 44
  rify at k hx
  --> k : ↑y < 4503599627370496 ∧ ↑y * ↑a ≤ ↑x * 256 * 2 ^ 36 + 9 * 2 ^ 44 ∧ ↑x * 256 * 2 ^ 36 ≤ ↑y * ↑a + 9 * 2 ^ 44
  --> hx : ↑e + 128 * ↑a = 576460752303423488 + ↑x
  push_cast [abs_le, ent, wide]
  --> ⊢ e ≠ 0 ∧ -(9 / 2 ^ 44) ≤ (↑y / 2 ^ 44 - 128) * ((2251799813685248 + ↑a) / 2 ^ 44 - 128) - (↑e / 2 ^ 44 - 32768) ∧ (↑y / 2 ^ 44 - 128) * ((2251799813685248 + ↑a) / 2 ^ 44 - 128) - (↑e / 2 ^ 44 - 32768) ≤ 9 / 2 ^ 44
  exact ⟨c.1.ne', by linarith only [k.2.2, hx], by linarith only [k.2.1, hx]⟩

theorem less_err (h : k_less e a b ≠ 0) : e ≠ 0 ∧ |wide (k_less e a b) + narrow a * narrow b - wide e| ≤ 1 / 2 ^ 44 := by
  obtain ⟨z, _, k⟩ := term_err 4611686018427387904 a b
  --> z : ℕ;  k : |↑z + 1 - 3 * 2 ^ 58 - 2 ^ 44 * (narrow a * narrow b)| ≤ 1
  obtain ⟨c, u⟩ : e ≠ 0 ∧ k_less e a b + z + 1 = e + 3 * 2 ^ 58 := by unfold k_less at *; split_ifs at h ⊢ <;> omega
  rify at u
  --> u : ↑(k_less e a b) + ↑z + 1 = ↑e + 3 * 2 ^ 58
  simp only [abs_le, wide] at k ⊢
  --> k : -1 ≤ … ∧ ↑z + 1 - 3 * 2 ^ 58 - 2 ^ 44 * (narrow a * narrow b) ≤ 1
  --> ⊢ e ≠ 0 ∧ -(1 / 2 ^ 44) ≤ ↑(k_less e a b) / 2 ^ 44 - 32768 + narrow a * narrow b - (↑e / 2 ^ 44 - 32768) ∧ ↑(k_less e a b) / 2 ^ 44 - 32768 + narrow a * narrow b - (↑e / 2 ^ 44 - 32768) ≤ 1 / 2 ^ 44
  exact ⟨c, by linarith only [u, k.2], by linarith only [u, k.1]⟩

/-- `z` stands for the sum of `n` pairs of products, read downwards from `x` and `y`. -/
def Dots (T : ℕ → ℕ) (x y n z : ℕ) : Prop := |z - n * (2 ^ 59 + 2) - 2 ^ 44 *
  ∑ k ∈ range n, (narrow (T (x - (4 * k + 1))) * narrow (T (y - (4 * k + 1))) + narrow (T (x - 4 * k)) * narrow (T (y - 4 * k)))| ≤ (2 * n : ℝ)

theorem Dots.add (h : Dots T x y n a) (k : Dots T (x - 4 * n) (y - 4 * n) m b) : Dots T x y (n + m) (a + b) := by
  simp only [Dots, sum_range_add, Nat.sub_sub, mul_add, add_assoc, Nat.cast_add, abs_le] at *
  --> h : -(2 * ↑n) ≤ ↑a - (↑n * 2 ^ 59 + ↑n * 2) - 2 ^ 44 * ∑ k ∈ range n, (narrow (T (x - (4 * k + 1))) * narrow (T (y - (4 * k + 1))) + narrow (T (x - 4 * k)) * narrow (T (y - 4 * k))) ∧ ↑a - (↑n * 2 ^ 59 + ↑n * 2) - 2 ^ 44 * ∑ k ∈ range n, (narrow (T (x - (4 * k + 1))) * narrow (T (y - (4 * k + 1))) + narrow (T (x - 4 * k)) * narrow (T (y - 4 * k))) ≤ 2 * ↑n
  --> ⊢ (long)
  constructor <;> linarith

theorem Dots.chunks {C : ℕ → ℕ → ℕ → ℕ} (ch : ∀ x y m, x < p ∧ y < p ∧ 0 < m → Dots T x y (min m 4) (C x y m)) (lt : x < p ∧ y < p ∧ n ≤ 24) :
    letI f (k i z : ℕ) := if n ≤ k then 0 else C (x - i) (y - i) (n - k) + z
    Dots T x y n (if n = 0 then 0 else C x y n + f 4 16 (f 8 32 (f 12 48 (f 16 64 (if n ≤ 20 then 0 else C (x - 80) (y - 80) (n - 20)))))) := by
  have more (k : ℕ) {z : ℕ} (H : ¬n ≤ k + 4 → Dots T (x - 4 * (k + 4)) (y - 4 * (k + 4)) (n - (k + 4)) z) (h : ¬n ≤ k) :
      Dots T (x - 4 * k) (y - 4 * k) (n - k) (C (x - 4 * k) (y - 4 * k) (n - k) + if n ≤ k + 4 then 0 else z) := by
    have := ch (x - 4 * k) (y - 4 * k) (n - k) (by omega)
    --> this : Dots T (x - 4 * k) (y - 4 * k) (min (n - k) 4) (C (x - 4 * k) (y - 4 * k) (n - k))
    split_ifs with c
    --> c : n ≤ k + 4  ⊢ Dots T (x - 4 * k) (y - 4 * k) (n - k) (C (x - 4 * k) (y - 4 * k) (n - k) + 0)
    · rwa [min_eq_left (by omega)] at this
    --> c : ¬n ≤ k + 4  ⊢ Dots T (x - 4 * k) (y - 4 * k) (n - k) (C (x - 4 * k) (y - 4 * k) (n - k) + z)
    rw [min_eq_right (by omega)] at this
    --> this : Dots T (x - 4 * k) (y - 4 * k) 4 (C (x - 4 * k) (y - 4 * k) (n - k))
    convert this.add (by simpa only [Nat.sub_sub, mul_add] using H c) using 1; /-> ⊢ n - k = 4 + (n - (k + 4)) -/ omega
  by_cases z : n = 0
  --> z : n = 0
  · simp [z, Dots]
  --> z : ¬n = 0
  rw [if_neg z]
  --> ⊢ Dots T x y n (C x y n + …)
  refine more 0 (more 4 <| more 8 <| more 12 <| more 16 fun _ => ?_) (by omega)
  --> x✝ : ¬n ≤ 16 + 4
  --> ⊢ Dots T (x - 4 * (16 + 4)) (y - 4 * (16 + 4)) (n - (16 + 4)) (C (x - 80) (y - 80) (n - 20))
  convert ch (x - 80) (y - 80) (n - 20) (by omega) using 1; /-> ⊢ n - (16 + 4) = min (n - 20) 4 -/ omega

def Accum (T : ℕ → ℕ) (x y n s : ℕ) : Prop := ∃ z, s + z + 1152921504606846972 * n = 2 ^ 64 - 1 ∧ z ≤ 2 ^ 61 * n ∧ Dots T x y n z

theorem Accum.dots (h : Accum T x y n s) : Dots T x y n (18446744073709551615 - s - n * 1152921504606846972) := by
  obtain ⟨z, _, -, h⟩ := h
  --> z : ℕ;  left✝ : s + z + 1152921504606846972 * n = 2 ^ 64 - 1;  h : Dots T x y n z
  rwa [show 18446744073709551615 - s - n * 1152921504606846972 = z by omega]

theorem Accum.four (h : Accum T x y n s) (lt : n < 4 := by decide) :
    Accum T x y (n + 1) (pad% 190 k_four s (T (x - 4 * n)) (T (y - 4 * n)) (T (x - (4 * n + 1))) (T (y - (4 * n + 1)))) := by
  obtain ⟨a, ⟨ea, _⟩, ha⟩ := term_err s (T (x - 4 * n)) (T (y - 4 * n))
  --> a : ℕ;  ha : |↑a + 1 - 3 * 2 ^ 58 - 2 ^ 44 * (narrow (T (x - 4 * n)) * narrow (T (y - 4 * n)))| ≤ 1
  --> ea : k_term f_z f_z f_z f_z f_z f_z f_z f_z f_z f_z f_z f_z f_z f_z f_z f_z f_z f_z f_z f_z f_z f_z f_z f_z f_z f_z f_z f_z f_z f_z f_z f_z f_z f_z f_z f_z f_z f_z f_z f_z f_z f_z f_z f_z f_z f_z f_z f_z f_z f_z f_z f_z f_z f_z f_z f_z f_z f_z f_z f_z f_z f_z f_z f_z f_z f_z f_z f_z f_z f_z f_z f_z f_z f_z f_z f_z f_z f_z f_z f_z f_z f_z f_z f_z f_z f_z f_z f_z f_z f_z s (T (x - 4 * n)) (T (y - 4 * n)) = s - a
  --> right✝ : 2 ^ 59 ≤ a + 2 ∧ a ≤ 2 ^ 60
  obtain ⟨b, ⟨eb, _⟩, hb⟩ := term_err (s - a) (T (x - (4 * n + 1))) (T (y - (4 * n + 1)))
  --> b : ℕ
  --> hb : |↑b + 1 - 3 * 2 ^ 58 - 2 ^ 44 * (narrow (T (x - (4 * n + 1))) * narrow (T (y - (4 * n + 1))))| ≤ 1
  --> right✝ : 2 ^ 59 ≤ b + 2 ∧ b ≤ 2 ^ 60
  obtain ⟨w, _, _, h⟩ := h
  --> w : ℕ;  left✝¹ : s + w + 1152921504606846972 * n = 2 ^ 64 - 1;  left✝ : w ≤ 2 ^ 61 * n
  --> h : Dots T x y n w
  obtain ⟨z, e⟩ := Nat.exists_eq_add_of_le (show 2 ^ 60 ≤ a + b + 4 by omega)
  --> z : ℕ;  e : a + b + 4 = 2 ^ 60 + z
  rw [k_four, ea, eb]; clear ea eb
  --> ⊢ Accum T x y (n + 1) (s - a - b)
  refine ⟨w + z, by omega, by omega, h.add ?_⟩
  --> ⊢ Dots T (x - 4 * n) (y - 4 * n) 1 z
  rify at e
  --> e : ↑a + ↑b + 4 = 2 ^ 60 + ↑z
  simp only [Dots, sum_range_one, Nat.sub_sub, mul_zero, zero_add, add_zero, Nat.cast_one, abs_le] at ha hb ⊢
  --> ha : -1 ≤ … ∧ ↑a + 1 - 3 * 2 ^ 58 - 2 ^ 44 * (narrow (T (x - 4 * n)) * narrow (T (y - 4 * n))) ≤ 1
  --> hb : -1 ≤ … ∧ ↑b + 1 - 3 * 2 ^ 58 - 2 ^ 44 * (narrow (T (x - (4 * n + 1))) * narrow (T (y - (4 * n + 1)))) ≤ 1
  --> ⊢ -(2 * 1) ≤ ↑z - 1 * (2 ^ 59 + 2) - 2 ^ 44 * (narrow (T (x - (4 * n + 1))) * narrow (T (y - (4 * n + 1))) + narrow (T (x - 4 * n)) * narrow (T (y - 4 * n))) ∧ ↑z - 1 * (2 ^ 59 + 2) - 2 ^ 44 * (narrow (T (x - (4 * n + 1))) * narrow (T (y - (4 * n + 1))) + narrow (T (x - 4 * n)) * narrow (T (y - 4 * n))) ≤ 2 * 1
  constructor <;> linarith only [ha.1, ha.2, hb.1, hb.2, e]

theorem add_err (hl : l < 2) (hq : k_len q ≤ 24 ∧ 0 < k_b q) (T0 : T 0 = T 1) (ne : e ≠ 0) (h : letI f := k_lane (k_d q) l
    e = pad% 60 k_add (if k_c q = 0 then 576460752303423488 else T (2 * k_c q + l)) (k_len q) f
      ((if f % 2 = 1 then P (k_slot q) (f / 4 % 128) (f / 512 % 128) else 2251799813685248 + f / 4 % 128 * 4398046511104) + f / 65536 * unit t) s)
    (H : Dots T (2 * k_a q + 1) (2 * (k_b q + l) - 1) (k_len q) s) :
    |wide e - want (unit t / 2 ^ 47) (fun b => ents 44 (P b)) (view wide T) (view narrow T) l q| ≤ k_tol t l q * (unit t / 2 ^ 47) := by
  have add {c m f a : ℕ} (h : e = pad% 60 k_add c m f a s) : wide e = wide c + m_sign (f / 2) * ent 44 a - (s - m * (2 ^ 59 + 2)) / 2 ^ 44 := by
    rw [k_add] at h
    --> h : e = (c + m * 576460752303423490 + if f / 2 % 2 = 0 then a else 2251799813685248) - (s + if f / 2 % 2 = 0 then 2251799813685248 else a)
    rw [wide, h, Nat.cast_sub (Nat.lt_of_sub_ne_zero (h ▸ ne)).le, m_sign]
    --> ⊢ (↑(c + m * 576460752303423490 + if f / 2 % 2 = 0 then a else 2251799813685248) - ↑(s + if f / 2 % 2 = 0 then 2251799813685248 else a)) / 2 ^ 44 - 32768 = wide c + (if f / 2 % 2 = 0 then 1 else -1) * ent 44 a - (↑s - ↑m * (2 ^ 59 + 2)) / 2 ^ 44
    split_ifs <;> push_cast [ent, wide] <;> ring
  rw [add h]; clear add h
  --> ⊢ |wide (if k_c q = 0 then 576460752303423488 else T (2 * k_c q + l)) + m_sign (k_lane (k_d q) l / 2) * ent 44 ((if k_lane (k_d q) l % 2 = 1 then P (k_slot q) (k_lane (k_d q) l / 4 % 128) (k_lane (k_d q) l / 512 % 128) else 2251799813685248 + k_lane (k_d q) l / 4 % 128 * 4398046511104) + k_lane (k_d q) l / 65536 * unit t) - (↑s - ↑(k_len q) * (2 ^ 59 + 2)) / 2 ^ 44 - …| ≤ …
  have k (a k : ℕ) : T (2 * a + 1 - (4 * k + 1)) = T (2 * (a - 2 * k)) ∧ T (2 * a + 1 - 4 * k) = T (2 * (a - 2 * k) + 1) := by
    refine ⟨congrArg T (by omega), ?_⟩
    --> ⊢ T (2 * a + 1 - 4 * k) = T (2 * (a - 2 * k) + 1)
    by_cases 2 * k ≤ a; congr 1; omega; /-> h✝ : ¬2 * k ≤ a -/ convert T0 using 2 <;> omega
  rw [show 2 * (k_b q + l) - 1 = 2 * (k_b q - (1 - l)) + 1 by omega] at H
  --> H : Dots T (2 * k_a q + 1) (2 * (k_b q - (1 - l)) + 1) (k_len q) s
  simp only [Dots, k, show ∀ k, k_b q - (1 - l) - 2 * k = k_b q - (2 * k + 1 - l) by omega] at H
  --> H : |↑s - ↑(k_len q) * (2 ^ 59 + 2) - 2 ^ 44 * ∑ x ∈ range (k_len q), (narrow (T (2 * (k_a q - 2 * x))) * narrow (T (2 * (k_b q - (2 * x + 1 - l)))) + narrow (T (2 * (k_a q - 2 * x) + 1)) * narrow (T (2 * (k_b q - (2 * x + 1 - l)) + 1)))| ≤ 2 * ↑(k_len q)
  refine le_trans (le_of_eq_of_le ?_ (div_le_div_of_nonneg_right H (abs_nonneg (-2 ^ 44)))) ?_
  --> ⊢ … = |↑s - ↑(k_len q) * (2 ^ 59 + 2) - 2 ^ 44 * ∑ x ∈ range (k_len q), (narrow (T (2 * (k_a q - 2 * x))) * narrow (T (2 * (k_b q - (2 * x + 1 - l)))) + narrow (T (2 * (k_a q - 2 * x) + 1)) * narrow (T (2 * (k_b q - (2 * x + 1 - l)) + 1)))| / |(-2 ^ 44)|
  · rw [← abs_div]; congr 1
    --> ⊢ … = (↑s - ↑(k_len q) * (2 ^ 59 + 2) - …) / -2 ^ 44
    simp only [want, input, fetch, prods, dot, sum_range_succ, sum_range_zero, zero_add, add_zero, view, ents, ent, wide]
    split_ifs <;> push_cast <;> ring
  --> ⊢ 2 * ↑(k_len q) / |(-2 ^ 44)| ≤ ↑(k_tol t l q) * (↑(unit t) / 2 ^ 47)
  · have := (Nat.cast_le (α := ℝ)).2 hq.1
    --> this : ↑(k_len q) ≤ ↑24
    rw [k_tol, unit, abs_of_neg (by norm_num)]
    --> ⊢ 2 * ↑(k_len q) / - -2 ^ 44 ≤ ↑(if k_fast t = 0 then 2 * k_len q else 5 + 4 * (k_lane (k_d q) l % 2)) * (↑(if k_fast t = 0 then 8 else 80) / 2 ^ 47)
    split <;> push_cast at this ⊢ <;> linarith only [this, (k_lane (k_d q) l % 2).cast_nonneg (α := ℝ)]

theorem clip_eq (h : y = k_clip a b) (ne : y ≠ 0) : k_dist y 576460752303423488 < b ∧ y = a := by
  rw [k_clip] at h; split_ifs at h with c; /-> c : k_dist a 576460752303423488 < b;  h : y = a -/ exacts [⟨h ▸ c, h⟩, absurd h ne]

variable (hT : T = k_halves t mu P)
include hT

theorem half_one (h : p < 14) : T p = 1 := by rw [hT, k_halves, k_halves.T]; exact if_pos h

theorem half_pos (le : p ≤ q) (h : T q ≠ 0) : T p ≠ 0 := by
  by_cases c : p < 14
  --> c : p < 14
  · simp [half_one hT c]
  --> c : ¬p < 14
  induction q, le using Nat.le_induction with
  --> h : T p ≠ 0
  | base => exact h
  | succ q _ ih =>
    --> ih : T q ≠ 0 → T p ≠ 0;  h : T (q + 1) ≠ 0
    refine ih fun e => h ?_
    --> e : T q = 0  ⊢ T (q + 1) = 0
    rw [hT, k_halves] at e ⊢; rw [k_halves.T]
    --> e : k_halves.T P (k_pc t) (k_out t) (if k_fast t = 0 then 8 else 80) q = 0  ⊢ (long)
    exact (if_neg (by omega)).trans (if_pos ((if_pos (.inl (by omega))).trans e))

variable [KprogFacts] (ht : t < k_nT) (ok : T (2 * k_size t - 1) ≠ 0)
include ht ok

theorem half_eq (p l : ℕ) (hp : p < k_size t) (hl : l < 2) (hop : k_op (k_pc t + p) ≠ 0) : letI q := k_pc t + p
    (k_out t ≤ p → k_dist (T (2 * p + l)) 576460752303423488 < 2251799813685248) ∧ ∃ e,
    (e ≠ 0 → |wide e - want (unit t / 2 ^ 47) (fun b => ents 44 (P b)) (view wide T) (view narrow T) l q| ≤ k_tol t l q * (unit t / 2 ^ 47)) ∧
    T (2 * p + l) ≠ 0 ∧ T (2 * p + l) = if k_op q = 1 then e else if k_op q = 2 then
      if l = 0 then k_quot e (T (2 * (k_r q - 2))) else k_quot (k_less e (T (2 * p + l - 1)) (T (2 * k_r q))) (T (2 * k_r q + 1))
    else if k_op q = 3 then k_piv (k_slot q) l (T (2 * (k_b q - 1))) (T (2 * (k_b q - 1) + 1)) (T (2 * (k_b q - 1) + 2)) (T (2 * (k_b q - 1) + 3))
    else T (2 * k_r q + l) := by
  obtain ⟨len, -, lo, b0, _, _, _, _, -⟩ := instr_ok ht hp hop
  --> len : k_len (k_pc t + p) ≤ 24;  lo : k_rest t 0 < p;  b0 : 0 < k_b (k_pc t + p)
  --> left✝³ : k_a (k_pc t + p) < p;  left✝² : k_b (k_pc t + p) < p;  left✝¹ : k_c (k_pc t + p) < p
  --> left✝ : k_r (k_pc t + p) < p
  replace lo : ¬2 * p + l < 14 := by unfold k_rest at lo; /-> lo : (if 0 < 0 then k_pv t (0 - 1) + 3 else if t < k_nB then 6 else 47) < p -/ split_ifs at lo <;> omega
  have ne := half_pos hT (p := 2 * p + l) (by omega) ok
  --> ne : T (2 * p + l) ≠ 0
  have pre := half_pos hT (Nat.sub_le _ 1) ne
  --> pre : T (2 * p + l - 1) ≠ 0
  have T0 : T 0 = T 1 := by simp [half_one hT]
  rw [k_halves, ← unit] at hT
  --> hT : T = k_halves.T P (k_pc t) (k_out t) (unit t)
  have H := congrFun hT (2 * p + l)
  --> H : T (2 * p + l) = k_halves.T P (k_pc t) (k_out t) (unit t) (2 * p + l)
  unfold k_halves.T at H
  rw [← hT, show (2 * p + l) / 2 = p by omega, show (2 * p + l) % 2 = l by omega] at H
  extract_lets +onlyGivenNames old get last chunk at H
  --> old : ℕ → ℕ;  last : ℕ;  chunk : ℕ → ℕ → ℕ → ℕ
  have rd (i k : ℕ) (h : i < 2 * p + l) : pad% 120 get i k = T (i - k) := if_pos (.inl h)
  have ol (i : ℕ) (h : i < 2 * p + l) : old i = T i := if_pos h
  have ch (x y m : ℕ) (h : x < 2 * p + l ∧ y < 2 * p + l ∧ 0 < m) : Dots T x y (min m 4) (chunk x y m) := by
    simp only [chunk, rd _ _ h.1, rd _ _ h.2.1]
    refine Accum.dots ?_
    have z := Accum.four (show Accum T x y 0 18446744073709551615 by simp [Accum, Dots])
    obtain _ | _ | _ | _ | m := m <;> simp
    --> h : x < 2 * p + l ∧ y < 2 * p + l ∧ 0 < 0  ⊢ (long)
    exacts [by omega, z, z.four, z.four.four, z.four.four.four]
  clear_value chunk get old
  simp only [last, ins_eq, k_cold, never, and_false, if_false, tsub_zero, lo, show ∀ q : ℕ, q + q + q = 3 * q by omega,
    ← k_a.eq_1, ← k_b.eq_1, ← k_c.eq_1, ← k_r.eq_1, ← k_op.eq_1, ← k_len.eq_1, ← k_slot.eq_1] at H
  simp +singlePass (disch := omega) only [rd, ol] at H
  simp only [tsub_zero, add_zero, pre, if_false, or_false] at H
  obtain ⟨c, e⟩ := clip_eq H ne
  --> c : k_dist (T (2 * p + l)) 576460752303423488 < if p < k_out t then 576460752303423488 else 2251799813685248
  rw [Nat.mul_sub 2 _ 2]
  --> ⊢ … ∧ ∃ e, … ∧ T (2 * p + l) ≠ 0 ∧ T (2 * p + l) = if k_op (k_pc t + p) = 1 then e else if k_op (k_pc t + p) = 2 then if l = 0 then k_quot e (T (2 * k_r (k_pc t + p) - 2 * 2)) else … else …
  refine ⟨fun h => c.trans_eq (if_neg h.not_gt), _, fun ne => ?_, ne, e⟩
  refine add_err hl ⟨len, b0⟩ T0 ne rfl ?_
  clear H e ne
  exact .chunks ch (by omega)

theorem fine_runs {R : Mat} (hR : ∀ i < k_N t - 2 * k_n t, ∀ j, R i j = ent 44 (k_read j (T (k_place t i j)))) :
    Runs t (unit t / 2 ^ 47) (fun b => ents 44 (P b)) (view wide T) (view narrow T) (view narrow T) R := by
  have eq := half_eq hT ht ok
  have : (8 : ℝ) ≤ unit t := by unfold unit; /-> ⊢ 8 ≤ ↑(if k_fast t = 0 then 8 else 80) -/ split <;> norm_num
  clear hT
  refine ⟨fun p hp l hl op => ?_, fun p hp l hl K _ d _ op hr => ?_, fun K hK => ?_, fun p hp l hl op => ?_, fun i hi j p e hp op => ?_⟩
  --> p : ℕ;  hp : p < k_size t;  l : ℕ;  hl : l < 2;  op : k_op (k_pc t + p) = 1
  --> ⊢ |view wide T p l - want (↑(unit t) / 2 ^ 47) (fun b => ents 44 (P b)) (view wide T) (view narrow T) l (k_pc t + p)| ≤ ↑(k_tol t l (k_pc t + p)) * (↑(unit t) / 2 ^ 47)
  · obtain ⟨-, _, err, z, e⟩ := eq p l hp hl (by omega)
    --> err : w✝ ≠ 0 → |wide w✝ - want (↑(unit t) / 2 ^ 47) (fun b => ents 44 (P b)) (view wide T) (view narrow T) l (k_pc t + p)| ≤ ↑(k_tol t l (k_pc t + p)) * (↑(unit t) / 2 ^ 47)
    --> z : T (2 * p + l) ≠ 0
    rw [if_pos op] at e
    --> e : T (2 * p + l) = w✝
    rw [view, e]; /-> ⊢ |wide w✝ - …| ≤ … -/ exact err (e ▸ z)
  --> p : ℕ;  hp : p < k_size t;  l : ℕ;  hl : l < 2;  K : ℕ;  x✝¹ : K < k_n t;  d : ℕ;  x✝ : d < 2
  --> op : k_op (k_pc t + p) = 2;  hr : k_r (k_pc t + p) = k_pv t K + 4 + d
  --> ⊢ |dot 2 (view narrow T p) (corner (view narrow T) (view narrow T) (k_pv t K + 4 + d) l) - want (↑(unit t) / 2 ^ 47) (fun b => ents 44 (P b)) (view wide T) (view narrow T) l (k_pc t + p)| ≤ (↑(k_tol t l (k_pc t + p)) + 16) * (↑(unit t) / 2 ^ 47)
  · obtain ⟨-, _, err, z, e⟩ := eq p l hp hl (by omega)
    --> err : w✝ ≠ 0 → |wide w✝ - want (↑(unit t) / 2 ^ 47) (fun b => ents 44 (P b)) (view wide T) (view narrow T) l (k_pc t + p)| ≤ ↑(k_tol t l (k_pc t + p)) * (↑(unit t) / 2 ^ 47)
    --> z : T (2 * p + l) ≠ 0
    simp only [← hr, dot, sum_range_succ, corner]
    interval_cases l <;> simp [op] at e z <;> obtain ⟨z, a⟩ := quot_err (e ▸ z)
    on_goal 2 => obtain ⟨z, b⟩ := less_err z; rw [abs_le] at b
    --> hl : 0 < 2
    --> err : w✝ ≠ 0 → |wide w✝ - want (↑(unit t) / 2 ^ 47) (fun b => ents 44 (P b)) (view wide T) (view narrow T) 0 (k_pc t + p)| ≤ ↑(k_tol t 0 (k_pc t + p)) * (↑(unit t) / 2 ^ 47)
    --> e : T (2 * p) = k_quot w✝ (T (2 * (k_r (k_pc t + p) - 2)));  z✝ : ¬T (2 * p) = 0;  z : w✝ ≠ 0
    --> a : |narrow (k_quot w✝ (T (2 * (k_r (k_pc t + p) - 2)))) * narrow (T (2 * (k_r (k_pc t + p) - 2))) - wide w✝| ≤ 9 / 2 ^ 44
    --> ⊢ (long)
    all_goals
      have c := abs_le.1 (err z)
      rw [← e, abs_le] at a
      simp only [abs_le, view, sum_range_zero, one_ne_zero, if_true, if_false, add_zero]; constructor <;> linarith
  --> K : ℕ;  hK : K < k_n t
  --> ⊢ Close (↑(unit t) / 2 ^ 47) (pivots (view narrow T) (view narrow T) (k_pv t K)) fun i => view wide T (k_pv t K + i)
  · have k (k l : ℕ) (h : k < 4 ∧ l < 2) : T (2 * (k_pv t K + (2 + k)) + l) ≠ 0 ∧ T (2 * (k_pv t K + (2 + k)) + l) =
        k_piv k l (T (2 * k_pv t K)) (T (2 * k_pv t K + 1)) (T (2 * (k_pv t K + 1))) (T (2 * (k_pv t K + 1) + 1)) := by
      obtain ⟨hp, e⟩ := pivot_ok ht hK k h.1
      --> hp : k_pv t K + 2 + k < k_size t
      --> e : k_op (k_pc t + (k_pv t K + 2 + k)) = 3 ∧ k_slot (k_pc t + (k_pv t K + 2 + k)) = k ∧ k_a (k_pc t + (k_pv t K + 2 + k)) = k_rest t K ∧ k_b (k_pc t + (k_pv t K + 2 + k)) = k_pv t K + 1 ∧ k_r (k_pc t + (k_pv t K + 2 + k)) = k_pv t K + min (k + 1) 2
      obtain ⟨-, _, -, k⟩ := eq _ l hp h.2 (by omega)
      --> h : k✝ < 4 ∧ l < 2;  hp : k_pv t K + 2 + k✝ < k_size t
      --> e : k_op (k_pc t + (k_pv t K + 2 + k✝)) = 3 ∧ k_slot (k_pc t + (k_pv t K + 2 + k✝)) = k✝ ∧ k_a (k_pc t + (k_pv t K + 2 + k✝)) = k_rest t K ∧ k_b (k_pc t + (k_pv t K + 2 + k✝)) = k_pv t K + 1 ∧ k_r (k_pc t + (k_pv t K + 2 + k✝)) = k_pv t K + min (k✝ + 1) 2
      --> ⊢ T (2 * (k_pv t K + (2 + k✝)) + l) ≠ 0 ∧ T (2 * (k_pv t K + (2 + k✝)) + l) = k_piv k✝ l (T (2 * k_pv t K)) (T (2 * k_pv t K + 1)) (T (2 * (k_pv t K + 1))) (T (2 * (k_pv t K + 1) + 1))
      rw [← add_assoc]; /-> ⊢ T (2 * (k_pv t K + 2 + k✝) + l) ≠ 0 ∧ T (2 * (k_pv t K + 2 + k✝) + l) = … -/ simpa [e] using! k
    have z (a b : ℕ) h := (k a b h).2 ▸ (k a b h).1
    --> z : ∀ (a b : ℕ), a < 4 ∧ b < 2 → k_piv a b (T (2 * k_pv t K)) (T (2 * k_pv t K + 1)) (T (2 * (k_pv t K + 1))) (T (2 * (k_pv t K + 1) + 1)) ≠ 0
    have a := abs_le.1 (quot_err (z 1 0 (by omega))).2
    --> a : -(9 / 2 ^ 44) ≤ narrow (k_quot (T (2 * k_pv t K)) (k_root (T (2 * k_pv t K)))) * narrow (k_root (T (2 * k_pv t K))) - wide (T (2 * k_pv t K)) ∧ narrow (k_quot (T (2 * k_pv t K)) (k_root (T (2 * k_pv t K)))) * narrow (k_root (T (2 * k_pv t K))) - wide (T (2 * k_pv t K)) ≤ 9 / 2 ^ 44
    have b := abs_le.1 (quot_err (z 2 0 (by omega))).2
    have c := abs_le.1 (quot_err (z 3 0 (by omega))).2
    obtain ⟨e, d⟩ := quot_err (z 3 1 (by omega))
    --> e : k_less (T (2 * (k_pv t K + 1) + 1)) (k_quot (T (2 * (k_pv t K + 1))) (k_diag 0 (T (2 * k_pv t K)))) (k_quot (T (2 * k_pv t K + 1)) (k_diag 1 (T (2 * k_pv t K)))) ≠ 0
    replace e := abs_le.1 (less_err e).2
    rw [abs_le] at d
    have v : ∀ a < 4, ∀ b < 2, _ := fun a ha b hb => (k a b ⟨ha, hb⟩).2
    --> v : ∀ a < 4, ∀ b < 2, T (2 * (k_pv t K + (2 + a)) + b) = k_piv a b (T (2 * k_pv t K)) (T (2 * k_pv t K + 1)) (T (2 * (k_pv t K + 1))) (T (2 * (k_pv t K + 1) + 1))
    simp [Nat.forall_lt_succ_right, k_piv, k_diag, -Order.lt_two_iff] at v
    simp only [k_diag, Nat.reduceSub, Nat.reduceEqDiff, if_true, if_false] at b c d e
    --> b : -(9 / 2 ^ 44) ≤ narrow (k_quot (T (2 * k_pv t K + 1)) (k_quot (T (2 * k_pv t K)) (k_root (T (2 * k_pv t K))))) * narrow (k_quot (T (2 * k_pv t K)) (k_root (T (2 * k_pv t K)))) - wide (T (2 * k_pv t K + 1)) ∧ narrow (k_quot (T (2 * k_pv t K + 1)) (k_quot (T (2 * k_pv t K)) (k_root (T (2 * k_pv t K))))) * narrow (k_quot (T (2 * k_pv t K)) (k_root (T (2 * k_pv t K)))) - wide (T (2 * k_pv t K + 1)) ≤ 9 / 2 ^ 44
    --> c : -(9 / 2 ^ 44) ≤ narrow (k_quot (T (2 * (k_pv t K + 1))) (k_root (T (2 * k_pv t K)))) * narrow (k_root (T (2 * k_pv t K))) - wide (T (2 * (k_pv t K + 1))) ∧ narrow (k_quot (T (2 * (k_pv t K + 1))) (k_root (T (2 * k_pv t K)))) * narrow (k_root (T (2 * k_pv t K))) - wide (T (2 * (k_pv t K + 1))) ≤ 9 / 2 ^ 44
    intro i hi l hl
    --> i : ℕ;  hi : i < 2;  l : ℕ;  hl : l < 2
    --> ⊢ |pivots (view narrow T) (view narrow T) (k_pv t K) i l - (fun i => view wide T (k_pv t K + i)) i l| ≤ (if i = l then 37 else 16) * (↑(unit t) / 2 ^ 47)
    interval_cases i <;> interval_cases l <;> simp [pivots, dot, sum_range_succ, corner, view, v, abs_le] <;> constructor <;> linarith
  --> p : ℕ;  hp : p < k_size t;  l : ℕ;  hl : l < 2;  op : k_op (k_pc t + p) = 4
  --> ⊢ view narrow T p l = view narrow T (k_r (k_pc t + p)) l
  · obtain ⟨-, _, -, -, e⟩ := eq p l hp hl (by omega)
    simp [view, e, op]
  --> i : ℕ;  hi : i < k_N t - 2 * k_n t;  j p : ℕ;  e : p = k_out t + i * k_wide t + j / 2
  --> hp : p < k_size t;  op : k_op (k_pc t + p) = 1  ⊢ R i j = -m_sign j * view wide T p (k_mate j % 2)
  · have := (eq p (k_mate j % 2) hp (by omega) (by omega)).1 (by omega)
    --> this : k_dist (T (2 * p + k_mate j % 2)) 576460752303423488 < 2251799813685248
    rw [hR i hi, view, show k_place t i j = 2 * p + k_mate j % 2 by unfold k_place k_mate; omega, k_read, k_twist, m_sign, ent, wide]
    --> ⊢ ↑(if j % 2 = 1 then T (2 * p + k_mate j % 2) - 574208952489738240 else 4503599627370496 - (T (2 * p + k_mate j % 2) - 574208952489738240)) / 2 ^ 44 - 128 = (-if j % 2 = 0 then 1 else -1) * (↑(T (2 * p + k_mate j % 2)) / 2 ^ 44 - 32768)
    generalize T _ = x at this ⊢
    --> x : ℕ;  this : k_dist x 576460752303423488 < 2251799813685248
    --> ⊢ ↑(if j % 2 = 1 then x - 574208952489738240 else 4503599627370496 - (x - 574208952489738240)) / 2 ^ 44 - 128 = (-if j % 2 = 0 then 1 else -1) * (↑x / 2 ^ 44 - 32768)
    rw [k_dist] at this
    --> this : x - 576460752303423488 + (576460752303423488 - x) < 2251799813685248
    split_ifs <;> first | omega | (repeat rw [Nat.cast_sub (by omega)]); ring

omit hT ok in
theorem slow_gives (h5 : 5 ≤ t) : Gives 44 t mu (fun b => ents 44 (P b)) (k_slow t mu P) := fun pos lt => by
  --> ⊢ ∃ k < mu, ↑(k_slow t mu P (k_N t - 2 * k_n t) 0) / 2 ^ 44 = ↑mu / 2 ^ 24 - ↑k / 2 ^ 24 ∧ Elim (k_N t) (k_n t) (↑k / 2 ^ 24) (asm t fun b => ents 44 (P b)) (ents 44 (k_slow t mu P))
  simp +instances only [k_slow] at pos ⊢
  --> pos : 0 < k_result t mu (k_halves t mu P) (k_N t - 2 * k_n t) 0
  --> ⊢ ∃ k < mu, ↑(k_result t mu (k_halves t mu P) (k_N t - 2 * k_n t) 0) / 2 ^ 44 = ↑mu / 2 ^ 24 - ↑k / 2 ^ 24 ∧ Elim (k_N t) (k_n t) (↑k / 2 ^ 24) (asm t fun b => ents 44 (P b)) (ents 44 (k_result t mu (k_halves t mu P)))
  generalize hT : k_halves t mu P = T at *
  --> T : ℕ → ℕ;  hT : k_halves t mu P = T;  pos : 0 < k_result t mu T (k_N t - 2 * k_n t) 0
  --> ⊢ ∃ k < mu, ↑(k_result t mu T (k_N t - 2 * k_n t) 0) / 2 ^ 44 = ↑mu / 2 ^ 24 - ↑k / 2 ^ 24 ∧ Elim (k_N t) (k_n t) (↑k / 2 ^ 24) (asm t fun b => ents 44 (P b)) (ents 44 (k_result t mu T))
  obtain ⟨C, hC⟩ : ∃ C, C = fun p l => T (2 * p + l) / 1048576 := ⟨_, rfl⟩
  obtain ⟨m, hm, e⟩ : ∃ m, m = (if mu = 0 ∨ T (2 * k_size t - 1) = 0 then 0 else mu - loss 549755813888 t C) ∧ ∀ i j, k_result t mu T i j =
    if i < k_N t - 2 * k_n t ∧ 0 < m then k_read j (T (k_place t i j)) else m * 1048576 := ⟨_, rfl, fun _ _ => hC ▸ rfl⟩
  rw [e, if_neg (by omega)] at pos ⊢
  --> pos : 0 < m * 1048576  ⊢ ∃ k < mu, ↑(m * 1048576) / 2 ^ 44 = ↑mu / 2 ^ 24 - ↑k / 2 ^ 24 ∧ …
  split_ifs at hm with c; /-> c : mu = 0 ∨ T (2 * k_size t - 1) = 0;  hm : m = 0 -/ omega
  --> c : ¬(mu = 0 ∨ T (2 * k_size t - 1) = 0);  hm : m = mu - loss 549755813888 t C
  have le : loss 549755813888 t C < mu := by omega
  refine ⟨_, le, by push_cast [hm, le.le]; ring, ?_⟩
  --> ⊢ Elim (k_N t) (k_n t) (↑(loss 549755813888 t C) / 2 ^ 24) (asm t fun b => ents 44 (P b)) (ents 44 (k_result t mu T))
  refine (fine_runs hT.symm ht (by omega) fun i hi j => by rw [ents, e, if_pos (by omega)]).loss ht h5 (by positivity) C (fun p l => ?_) (by omega)
  --> p l : ℕ  ⊢ |view wide T p l - about 549755813888 (C p l)| ≤ 3 / 2 ^ 25 - 12 * (↑(unit t) / 2 ^ 47)
  have := floor_bounds (T (2 * p + l)) 1048576 (by omega)
  --> this : ↑(T (2 * p + l) / 1048576) * ↑1048576 ≤ ↑(T (2 * p + l)) ∧ ↑(T (2 * p + l)) + 1 ≤ ↑(T (2 * p + l) / 1048576) * ↑1048576 + ↑1048576
  push_cast [hC, abs_le, view, wide, about, unit] at this ⊢; split <;> constructor <;> linarith only [this.1, this.2]

end
end SG.Kern
end

section -- Kern.Net
/-! An instance glues its pieces correctly, and its pattern determines theirs (helper2). -/

namespace SG.Kern
open Numerics Finset
set_option maxHeartbeats 200000
set_option autoImplicit false
noncomputable section

def fval (Y : ℕ → ℝ) (f : ℕ) : ℝ := (∑ r ∈ range 4, k_fw f r * cval Y (k_fc f r)) / 2
def fX (f : ℕ) (Y : ℕ → ℝ) (i : ℕ) : ℝ := fval Y (k_fx f i)
def fH (f : ℕ) (Y : ℕ → ℝ) (i : ℕ) : ℝ := fval Y (k_fh f i)
abbrev Encl (f : ℕ) (μ : ℝ) (A : Mat) (Y : ℕ → ℝ) : Prop := Ball (k_fn f) μ A (fX f Y) (fH f Y)
def pat (g : ℕ) (D : Dis) : ℕ := ∑ x ∈ range m_nX, k_coef g x * D x

variable {g t f s a b i v : ℕ} {Y : ℕ → ℝ} {μ κ : ℝ} {P : ℕ → Mat} {R : Mat} {D : Dis}

theorem cval_neg : cval Y (m_neg a s) = m_sign s * cval Y a := by
  rw [m_neg, mul_comm, cval_code, m_sign_add, cval, m_sign_eq]; /-> ⊢ (-1) ^ a * m_sign s * Y (a / 2) = m_sign s * ((-1) ^ a * Y (a / 2)) -/ ring

theorem fval_eq : fval Y = cval fun s => (∑ r ∈ range 4, (k_FORM (r % 4) s % 4 : ℕ) * cval Y (k_FORM (r % 4) s / 4)) / 2 := by
  ext; rw [cval]; /-> x✝ : ℕ  ⊢ fval Y x✝ = (-1) ^ x✝ * ((∑ r ∈ range 4, ↑(k_FORM (r % 4) (x✝ / 2) % 4) * cval Y (k_FORM (r % 4) (x✝ / 2) / 4)) / 2) -/ simp only [fval, k_fw, k_fc, cval_neg, m_sign_eq, ← mul_div_assoc, mul_sum, mul_left_comm]

theorem fval_neg : fval Y (m_neg a s) = m_sign s * fval Y a := by rw [fval_eq, cval_neg]

theorem is_eq (h : k_is f a b = 0) : fval Y f = cval Y a + cval Y b := by
  rw [k_is.eq, k_is'] at h
  --> h : (k_null 6 (fun r => if r < 4 then k_fw f r else 2) fun r => if r < 4 then k_fc f r else m_neg (if r = 4 then a else b) 1) = 0
  have := null_sum h Y
  --> this : ∑ i ∈ range 6, ↑(if i < 4 then k_fw f i else 2) * cval Y (if i < 4 then k_fc f i else m_neg (if i = 4 then a else b) 1) = 0
  simp [sum_range_succ, cval_neg, fval] at this ⊢; /-> this : ↑(k_fw f 0) * cval Y (k_fc f 0) + ↑(k_fw f 1) * cval Y (k_fc f 1) + ↑(k_fw f 2) * cval Y (k_fc f 2) + ↑(k_fw f 3) * cval Y (k_fc f 3) + -(2 * cval Y a) + -(2 * cval Y b) = 0  ⊢ (↑(k_fw f 0) * cval Y (k_fc f 0) + ↑(k_fw f 1) * cval Y (k_fc f 1) + ↑(k_fw f 2) * cval Y (k_fc f 2) + ↑(k_fw f 3) * cval Y (k_fc f 3)) / 2 = cval Y a + cval Y b -/ linarith

theorem wire_eq (h : k_wire f i a b = 0) : fX f Y i = cval Y a + cval Y b ∧ fH f Y i = cval Y b - cval Y a := by
  rw [k_wire, Nat.add_eq_zero_iff] at h
  --> h : k_is (k_fx f i) a b = 0 ∧ k_is (k_fh f i) b (m_neg a 1) = 0
  simp [fX, fH, is_eq h.1, is_eq h.2, cval_neg, sub_eq_add_neg]

theorem sum_digits (F : Mat) (n m : ℕ) : ∑ r ∈ range (n * m), F (r / m) (r % m) = ∑ i ∈ range n, ∑ j ∈ range m, F i j := by
  simp only [sum_range, ← Fintype.sum_prod_type', ← finProdFinEquiv.symm.sum_comp]; /-> ⊢ ∑ i, F (↑i / m) (↑i % m) = ∑ i, F ↑(finProdFinEquiv.symm i).1 ↑(finProdFinEquiv.symm i).2 -/ rfl

def share (a : ℕ) : ℝ := (a % 2 : ℕ) * m_sign (a / 2)
def own (t b v i : ℕ) : ℝ := ∑ k ∈ range 2, if k_own t v k / 512 = b ∧ k_own t v k / 4 % 128 = i then share (k_own t v k) else 0

theorem source_eq (h : k_source g t b i = 0) : fX (k_fmt g b) Y i = dot (k_N t) (fun v => fval Y (k_X g v)) (own t b · i) := by
  rw [k_source.eq, k_source'] at h
  --> h : (k_null (k_N t * 2 + 1) (fun r => if r < k_N t * 2 then if k_own t (r / 2) (r % 2) / 512 = b ∧ k_own t (r / 2) (r % 2) / 4 % 128 = i then k_own t (r / 2) (r % 2) % 2 else 0 else 1) fun r => if r < k_N t * 2 then m_neg (k_X g (r / 2)) (k_own t (r / 2) (r % 2) / 2) else m_neg (k_fx (k_fmt g b) i) 1) = 0
  obtain ⟨Z, e⟩ : ∃ Z, fval Y = cval Z := ⟨_, fval_eq⟩
  have k := null_sum h Z
  --> k : ∑ i_1 ∈ range (k_N t * 2 + 1), ↑(if i_1 < k_N t * 2 then if k_own t (i_1 / 2) (i_1 % 2) / 512 = b ∧ k_own t (i_1 / 2) (i_1 % 2) / 4 % 128 = i then k_own t (i_1 / 2) (i_1 % 2) % 2 else 0 else 1) * cval Z (if i_1 < k_N t * 2 then m_neg (k_X g (i_1 / 2)) (k_own t (i_1 / 2) (i_1 % 2) / 2) else m_neg (k_fx (k_fmt g b) i) 1) = 0
  simp only [sum_range_succ, lt_irrefl, if_false, ← e, fval_neg, m_sign_one, Nat.cast_one, neg_mul, one_mul, add_neg_eq_zero] at k
  --> k : ∑ x ∈ range (k_N t * 2), ↑(if x < k_N t * 2 then if k_own t (x / 2) (x % 2) / 512 = b ∧ k_own t (x / 2) (x % 2) / 4 % 128 = i then k_own t (x / 2) (x % 2) % 2 else 0 else 1) * fval Y (if x < k_N t * 2 then m_neg (k_X g (x / 2)) (k_own t (x / 2) (x % 2) / 2) else m_neg (k_fx (k_fmt g b) i) 1) = fval Y (k_fx (k_fmt g b) i)
  simp only [fX, ← k, dot, own, mul_sum, ← sum_digits]
  refine sum_congr rfl fun r hr => ?_
  --> r : ℕ;  hr : r ∈ range (k_N t * 2)
  --> ⊢ ↑(if r < k_N t * 2 then if k_own t (r / 2) (r % 2) / 512 = b ∧ k_own t (r / 2) (r % 2) / 4 % 128 = i then k_own t (r / 2) (r % 2) % 2 else 0 else 1) * fval Y (if r < k_N t * 2 then m_neg (k_X g (r / 2)) (k_own t (r / 2) (r % 2) / 2) else m_neg (k_fx (k_fmt g b) i) 1) = fval Y (k_X g (r / 2)) * if k_own t (r / 2) (r % 2) / 512 = b ∧ k_own t (r / 2) (r % 2) / 4 % 128 = i then share (k_own t (r / 2) (r % 2)) else 0
  simp only [mem_range.1 hr, if_true, fval_neg, share]; /-> ⊢ ↑(if … then k_own t (r / 2) (r % 2) % 2 else 0) * (m_sign (k_own t (r / 2) (r % 2) / 2) * fval Y (k_X g (r / 2))) = fval Y (k_X g (r / 2)) * if … then ↑(k_own t (r / 2) (r % 2) % 2) * m_sign (k_own t (r / 2) (r % 2) / 2) else 0 -/ split_ifs <;> ring

theorem force_eq (h : k_force g t v = 0) : ∑ k ∈ range 6, (k_con t v k % 128 : ℕ) * m_sign (k_con t v k / 128) / 4 * fval Y (k_X g (k_con t v k / 256)) +
    ∑ k ∈ range 2, share (k_own t v k) * fH (k_fmt g (k_own t v k / 512)) Y (k_own t v k / 4 % 128) =
    if v < 2 * k_n t then 0 else fH (k_dst g) Y (v - 2 * k_n t) := by
  rw [k_force.eq, k_force'] at h
  --> h : (k_null (9 * 4) (fun r => k_hw t v (r / 4) * k_fw (k_hf g t v (r / 4)) (r % 4)) fun r => k_fc (k_hf g t v (r / 4)) (r % 4)) = 0
  have k : ∑ r ∈ range 9, k_hw t v r * fval Y (k_hf g t v r) = 0 := by
    simp only [fval, ← mul_div_assoc, ← sum_div, mul_sum, ← sum_digits]
    --> ⊢ (∑ r ∈ range (9 * 4), ↑(k_hw t v (r / 4)) * (↑(k_fw (k_hf g t v (r / 4)) (r % 4)) * cval Y (k_fc (k_hf g t v (r / 4)) (r % 4)))) / 2 = 0
    simpa [k_fw, k_fc, mul_assoc] using null_sum h Y
  simp [sum_range_succ, k_hw, k_hf, fval_neg, share, fH] at k ⊢
  split_ifs at k ⊢ <;> linarith

theorem encl_empty (h : k_fn f = 0) : Encl f μ R Y := by simp [Ball, bil, h]

theorem digits_eq {w n a : ℕ → ℕ} {m : ℕ} (h0 : w 0 = 1) (h : ∀ b < m, w (b + 1) = w b * n b ∧ a b < n b) :
    ∑ b ∈ range m, w b * a b < w m ∧ ∀ b < m, ∀ c, (∑ b ∈ range m, w b * a b + w m * c) / w b % n b = a b := by
  induction m with
  --> h : ∀ b < 0, w (b + 1) = w b * n b ∧ a b < n b
  --> ⊢ ∑ b ∈ range 0, w b * a b < w 0 ∧ ∀ b < 0, ∀ (c : ℕ), (∑ b ∈ range 0, w b * a b + w 0 * c) / w b % n b = a b
  | zero => simp [h0]
  | succ m ih =>
    --> ih : (∀ b < m, w (b + 1) = w b * n b ∧ a b < n b) → ∑ b ∈ range m, w b * a b < w m ∧ ∀ b < m, ∀ (c : ℕ), (∑ b ∈ range m, w b * a b + w m * c) / w b % n b = a b
    --> h : ∀ b < m + 1, w (b + 1) = w b * n b ∧ a b < n b
    --> ⊢ ∑ b ∈ range (m + 1), w b * a b < w (m + 1) ∧ ∀ b < m + 1, ∀ (c : ℕ), (∑ b ∈ range (m + 1), w b * a b + w (m + 1) * c) / w b % n b = a b
    obtain ⟨lt, k⟩ := ih fun b _ => h b (by omega)
    --> lt : ∑ b ∈ range m, w b * a b < w m
    --> k : ∀ b < m, ∀ (c : ℕ), (∑ b ∈ range m, w b * a b + w m * c) / w b % n b = a b
    obtain ⟨e, ha⟩ := h m (by omega)
    --> e : w (m + 1) = w m * n m;  ha : a m < n m
    simp only [Nat.forall_lt_succ_right, sum_range_succ, e, add_assoc, mul_assoc, ← mul_add]
    --> ⊢ ∑ b ∈ range m, w b * a b + w m * a m < w m * n m ∧ (∀ m_1 < m, ∀ (c : ℕ), (∑ b ∈ range m, w b * a b + w m * (a m + n m * c)) / w m_1 % n m_1 = a m_1) ∧ ∀ (c : ℕ), (∑ b ∈ range m, w b * a b + w m * (a m + n m * c)) / w m % n m = a m
    exact ⟨by nlinarith, fun b hb _ => k b hb _, by simp [Nat.add_mul_div_left _ _ lt.pos, Nat.div_eq_of_lt lt, Nat.mod_eq_of_lt ha]⟩

def digits (w : ℕ → ℕ) (r : ℕ) : ℕ := k_rmul r * (w (k_rword r) / m_span (m_start (k_rword r)) (k_rlo r) % m_span (k_rlo r) (k_rhi r))

theorem record_eq (h : i < 8) : (8 * a + 8 - i - 1) / 8 = a ∧ (8 * a + 8 - i - 1) % 8 = 7 - i := by omega

theorem pats_eq {w : ℕ → ℕ} : k_pats s w b = ∑ r ∈ range (k_r0 (k_kid s b + 1) - k_r0 (k_kid s b)), digits w (k_r0 (k_kid s b) + r) := by
  simp +decide only [k_pats, k_run, k_runs, record_eq, if_true, if_false, digits, tsub_zero (k_rmul _), tsub_zero (k_rword _), tsub_zero (m_span _ _)]

theorem input_eq (h : b ≠ 0) : k_input (k_b0 t + b) = k_block (k_sub t (b - 1)) := by
  have k (a i : ℕ) : pad% 120 k_plug a i = k_plugs (a - i) := by simp only [k_plug, never, and_false, if_false, tsub_zero]
  ext; simp +decide only [k_input, k, k_plugs, record_eq, if_true, if_false, k_block, k_sub, Nat.sub_one_add_one h, k_home, k_place]
  congr 3; /-> ⊢ k_g0 (k_SUB (k_b0 t + b)) + 2 * k_out (k_SUB (k_b0 t + b)) + x✝² * (2 * k_size (k_SUB (k_b0 t + b))) + x✝¹ * (2 * k_wide (k_SUB (k_b0 t + b))) + k_mate x✝ = k_g0 (k_SUB (k_b0 t + b)) + x✝² * (2 * k_size (k_SUB (k_b0 t + b))) + (2 * (k_out (k_SUB (k_b0 t + b)) + x✝¹ * k_wide (k_SUB (k_b0 t + b))) + k_mate x✝) -/ ring

variable [KprogFacts] (hg : g < k_nG)
include hg

theorem kid_ok (h5 : 5 ≤ k_type g) (hb : b < k_nb (k_type g)) :
    k_kid g b < k_nG ∧ k_type (k_kid g b) = k_sub (k_type g) b ∧ k_lo g ≤ k_lo (k_kid g b) ∧ k_hi (k_kid g b) ≤ k_hi g := by
  have h := KprogFacts.net g hg
  rw [if_neg h5.not_gt] at h
  --> h : (∀ v < k_N (k_type g), k_owns g (k_own (k_type g) v 0) = 0 ∧ k_owns g (k_own (k_type g) v 1) = 0 ∧ k_force g (k_type g) v = 0) ∧ ∀ b < k_nb (k_type g) + 1, (∀ i < k_fn (k_fmt g b), k_source g (k_type g) b i = 0) ∧ (b = k_nb (k_type g) ∨ k_kid g b < k_nG ∧ k_type (k_kid g b) = k_sub (k_type g) b ∧ k_lo g ≤ k_lo (k_kid g b) ∧ k_hi (k_kid g b) ≤ k_hi g)
  exact (h.2 b (by omega)).2.resolve_left hb.ne

theorem Elim.encl (E : Elim (k_N (k_type g)) (k_n (k_type g)) κ (asm (k_type g) P) R) (h5 : 5 ≤ k_type g) (lt : κ < μ) (h1 : μ ≤ 19 / 22)
    (B0 : Encl (k_src g) μ (P 0) Y) (B : ∀ b < k_nb (k_type g), Encl (k_dst (k_kid g b)) μ (P (b + 1)) Y) : Encl (k_dst g) (μ - κ) R Y := by
  obtain ⟨ht, hN, -⟩ := KprogFacts.inst g hg
  --> ht : k_type g < k_nT;  hN : 2 * k_n (k_type g) + k_fn (k_dst g) = k_N (k_type g)
  have h := KprogFacts.net g hg
  rw [if_neg h5.not_gt] at h
  --> h : (∀ v < k_N (k_type g), k_owns g (k_own (k_type g) v 0) = 0 ∧ k_owns g (k_own (k_type g) v 1) = 0 ∧ k_force g (k_type g) v = 0) ∧ ∀ b < k_nb (k_type g) + 1, (∀ i < k_fn (k_fmt g b), k_source g (k_type g) b i = 0) ∧ (b = k_nb (k_type g) ∨ k_kid g b < k_nG ∧ k_type (k_kid g b) = k_sub (k_type g) b ∧ k_lo g ≤ k_lo (k_kid g b) ∧ k_hi (k_kid g b) ≤ k_hi g)
  have ok (v : ℕ) (hv : v < k_N (k_type g)) (k : ℕ) (hk : k ∈ range 2) : k_owns g (k_own (k_type g) v k) = 0 := by
    fin_cases hk; /-> ⊢ k_owns g (k_own (k_type g) v 0) = 0 -/ exacts [(h.1 v hv).1, (h.1 v hv).2.1]
  simp only [k_owns, zero_ne_one.ite_eq_left_iff] at ok
  --> ok : ∀ v < k_N (k_type g), ∀ k ∈ range 2, k_own (k_type g) v k % 2 = 0 ∨ k_own (k_type g) v k / 512 ≤ k_nb (k_type g) ∧ k_own (k_type g) v k / 4 % 128 < k_fn (k_fmt g (k_own (k_type g) v k / 512))
  have out (i : ℕ) : k_X g (2 * k_n (k_type g) + i) = k_fx (k_dst g) i := by simp [k_X]
  generalize k_type g = t at *
  --> t : ℕ;  E : Elim (k_N t) (k_n t) κ (asm t P) R;  h5 : 5 ≤ t
  --> B : ∀ b < k_nb t, Encl (k_dst (k_kid g b)) μ (P (b + 1)) Y;  ht : t < k_nT
  --> hN : 2 * k_n t + k_fn (k_dst g) = k_N t
  --> h : (∀ v < k_N t, k_owns g (k_own t v 0) = 0 ∧ k_owns g (k_own t v 1) = 0 ∧ k_force g t v = 0) ∧ ∀ b < k_nb t + 1, (∀ i < k_fn (k_fmt g b), k_source g t b i = 0) ∧ (b = k_nb t ∨ k_kid g b < k_nG ∧ k_type (k_kid g b) = k_sub t b ∧ …)
  --> ok : ∀ v < k_N t, ∀ k ∈ range 2, k_own t v k % 2 = 0 ∨ k_own t v k / 512 ≤ k_nb t ∧ k_own t v k / 4 % 128 < k_fn (k_fmt g (k_own t v k / 512))
  --> out : ∀ (i : ℕ), k_X g (2 * k_n t + i) = k_fx (k_dst g) i
  have con (v : ℕ) (hv : v < k_N t) (k : ℕ) (hk : k ∈ range 6) := (row_ok ht h5 hv).2.2.2 k (mem_range.1 hk)
  --> con : ∀ v < k_N t, ∀ k ∈ range 6, k_con t v k / 256 < k_N t ∧ k_C t v (k_con t v k / 256) + k_C t (k_con t v k / 256) v = 0
  have anti (v : ℕ) (hv : v < k_N t) (w : ℕ) (ne : k_C t v w ≠ 0) : k_C t v w + k_C t w v = 0 := by
    obtain ⟨k, hk, e⟩ := exists_ne_zero_of_sum_ne_zero ne
    --> k : ℕ;  hk : k ∈ range 6
    --> e : (if k_con t v k / 256 = w then ↑(k_con t v k % 128) * m_sign (k_con t v k / 128) / 4 else 0) ≠ 0
    exact (ite_ne_right_iff.1 e).1 ▸ (con v hv k hk).2
  have one (v : ℕ) (hv : v < k_N t) (b : ℕ) (h : ℕ → ℝ) : dot (k_fn (k_fmt g b)) (own t b v) h =
      ∑ k ∈ range 2, if k_own t v k / 512 = b then share (k_own t v k) * h (k_own t v k / 4 % 128) else 0 := by
    simp only [dot, own, sum_mul]; rw [sum_comm]; congr! 1 with k hk
    --> k : ℕ;  hk : k ∈ range 2
    --> ⊢ ∑ x ∈ range (k_fn (k_fmt g b)), (if k_own t v k / 512 = b ∧ k_own t v k / 4 % 128 = x then share (k_own t v k) else 0) * h x = …
    split_ifs with e
    --> e : k_own t v k / 512 = b
    --> ⊢ ∑ x ∈ range (k_fn (k_fmt g b)), (if k_own t v k / 512 = b ∧ k_own t v k / 4 % 128 = x then share (k_own t v k) else 0) * h x = share (k_own t v k) * h (k_own t v k / 4 % 128)
    · subst e; /-> ⊢ ∑ x ∈ range (k_fn (k_fmt g (k_own t v k / 512))), (if k_own t v k / 512 = k_own t v k / 512 ∧ k_own t v k / 4 % 128 = x then share (k_own t v k) else 0) * h x = … -/ obtain z | z := ok v hv k hk <;> simp [share, z]
    --> e : ¬k_own t v k / 512 = b
    --> ⊢ ∑ x ∈ range (k_fn (k_fmt g b)), (if k_own t v k / 512 = b ∧ k_own t v k / 4 % 128 = x then share (k_own t v k) else 0) * h x = 0
    · simp [e]
  have all (v : ℕ) (hv : v < k_N t) (h : Mat) : ∑ b ∈ range (k_nb t + 1), dot (k_fn (k_fmt g b)) (own t b v) (h b) =
      ∑ k ∈ range 2, share (k_own t v k) * h (k_own t v k / 512) (k_own t v k / 4 % 128) := by
    simp only [one v hv]; rw [sum_comm]; congr! 1 with k hk
    --> k : ℕ;  hk : k ∈ range 2
    --> ⊢ (∑ x ∈ range (k_nb t + 1), if k_own t v k / 512 = x then share (k_own t v k) * h x (k_own t v k / 4 % 128) else 0) = …
    obtain z | z := ok v hv k hk <;> simp [share, z]
  replace B : ∀ b < k_nb t + 1, Encl (k_fmt g b) μ (P b) Y := Nat.forall_lt_succ_left.2 ⟨B0, B⟩
  have S := (Ball.exact (A := k_C t) fun v hv w hw => by have := anti v hv w; have k := anti w hw v; clear * - this k; grind).add
    (Ball.sum fun b hb => (B b hb).comp (own t b) fun i hi => source_eq ((h.2 b hb).1 i hi))
  --> S : Ball (k_N t) μ (k_C t + ∑ b ∈ range (k_nb t + 1), fun v w => bil (k_fn (k_fmt g b)) (P b) (own t b v) (own t b w)) (fun v => fval Y (k_X g v)) ((fun i => dot (k_N t) (fun v => fval Y (k_X g v)) (k_C t i)) + ∑ b ∈ range (k_nb t + 1), fun v => dot (k_fn (k_fmt g b)) (own t b v) (fH (k_fmt g b) Y))
  have k := E μ _ (fun v => if v < 2 * k_n t then 0 else fH (k_dst g) Y (v - 2 * k_n t)) lt h1
    (S.congr (fun v hv w hw => ?_) (fun _ _ => rfl) fun v hv => ?_) fun _ h => if_pos h
  --> k : Ball (k_N t - 2 * k_n t) (μ - κ) R (fun i => fval Y (k_X g (2 * k_n t + i))) fun i => if 2 * k_n t + i < 2 * k_n t then 0 else fH (k_dst g) Y (2 * k_n t + i - 2 * k_n t)
  · simpa [← hN, out] using! k
  --> v : ℕ;  hv : v < k_N t;  w : ℕ;  hw : w < k_N t
  --> ⊢ (k_C t + ∑ b ∈ range (k_nb t + 1), fun v w => bil (k_fn (k_fmt g b)) (P b) (own t b v) (own t b w)) v w = asm t P v w
  · simp only [Pi.add_apply, Finset.sum_apply, bil_left, all v hv]
    --> ⊢ k_C t v w + ∑ k ∈ range 2, share (k_own t v k) * dot (k_fn (k_fmt g (k_own t v k / 512))) (own t (k_own t v k / 512) w) (P (k_own t v k / 512) (k_own t v k / 4 % 128)) = asm t P v w
    simp only [one w hw, asm, mul_sum, pieceAt, k_same, share, m_sign_add]; congr! 3
    --> a✝¹ : x✝¹ ∈ range 2;  a✝ : x✝ ∈ range 2  ⊢ (long)
    split_ifs <;> first | omega | push_cast; ring
  --> v : ℕ;  hv : v < k_N t
  --> ⊢ ((fun i => dot (k_N t) (fun v => fval Y (k_X g v)) (k_C t i)) + ∑ b ∈ range (k_nb t + 1), fun v => dot (k_fn (k_fmt g b)) (own t b v) (fH (k_fmt g b) Y)) v = if v < 2 * k_n t then 0 else fH (k_dst g) Y (v - 2 * k_n t)
  · simp only [Pi.add_apply, Finset.sum_apply, all v hv, ← force_eq (h.1 v hv).2.2]
    --> ⊢ dot (k_N t) (fun v => fval Y (k_X g v)) (k_C t v) + ∑ k ∈ range 2, share (k_own t v k) * fH (k_fmt g (k_own t v k / 512)) Y (k_own t v k / 4 % 128) = ∑ k ∈ range 6, ↑(k_con t v k % 128) * m_sign (k_con t v k / 128) / 4 * fval Y (k_X g (k_con t v k / 256)) + ∑ k ∈ range 2, share (k_own t v k) * fH (k_fmt g (k_own t v k / 512)) Y (k_own t v k / 4 % 128)
    simp only [dot, k_C, mul_sum]; rw [sum_comm]; congr! 2 with k hk
    --> k : ℕ;  hk : k ∈ range 6
    --> ⊢ (∑ x ∈ range (k_N t), fval Y (k_X g x) * if k_con t v k / 256 = x then … else 0) = ↑(k_con t v k % 128) * m_sign (k_con t v k / 128) / 4 * fval Y (k_X g (k_con t v k / 256))
    simp [con v hv k hk, mul_comm]

theorem coef_eq (hB : k_type g < k_nB) (x : ℕ) : k_coef g x = k_want g x := by
  obtain ⟨-, a, b, c⟩ := (KprogFacts.inst g hg).2.2.resolve_left hB.not_ge
  --> a : k_coef g (m_var (k_lo g)) = k_want g (m_var (k_lo g));  b : k_differ g g = 0
  --> c : ∀ b < k_nb (k_type g), k_differ g (k_kid g b) = 0
  by_contra ne
  --> ne : ¬k_coef g x = k_want g x  ⊢ False
  have k {h : ℕ} (e : k_differ g h = 0) : k_coef h x = 0 := sum_eq_zero fun r hr => if_neg fun c => ne <| by
    --> h : ℕ;  e : k_differ g h = 0;  r : ℕ;  hr : r ∈ range (k_r0 (h + 1) - k_r0 h)
    --> c : k_rlo (k_r0 h + r) ≤ x ∧ x < k_rhi (k_r0 h + r)  ⊢ k_coef g x = k_want g x
    simpa [c.1] using sum_eq_zero_iff.1 (sum_eq_zero_iff.1 e r hr) (x - k_rlo (k_r0 h + r)) (mem_range.2 (by omega))
  refine ne ((k b).trans (Eq.symm ?_))
  --> ⊢ k_want g x = 0
  unfold k_want; split
  --> h✝ : k_type g < 5  ⊢ (if 2 ≤ k_type g ∧ x = m_var (k_lo g) then 1 else 0) = 0
  · exact if_neg (by rintro ⟨-, rfl⟩; /-> ne : ¬k_coef g (m_var (k_lo g)) = k_want g (m_var (k_lo g));  k : ∀ {h : ℕ}, k_differ g h = 0 → k_coef h (m_var (k_lo g)) = 0  ⊢ False -/ exact ne a)
  --> h✝ : ¬k_type g < 5  ⊢ ∑ b ∈ range (k_nb (k_type g)), k_stride (k_type g) b * k_coef (k_kid g b) x = 0
  · exact sum_eq_zero fun b hb => by rw [k (c b (mem_range.1 hb)), mul_zero]

theorem pat_prim (hB : k_type g < k_nB) (h5 : k_type g < 5) : pat g D = if k_type g = 1 then 0 else D (m_var (k_lo g)) := by
  have h := KprogFacts.net g hg
  rw [if_pos h5] at h
  --> h : 0 < k_type g ∧ k_lo g < min (k_hi g) m_nE ∧ m_typ (k_lo g) = k_type g ∧ k_fn (k_dst g) = m_deg (k_type g) ∧ (k_np (k_type g) = if k_type g = 1 then 1 else m_size (m_kind (m_var (k_lo g)))) ∧ ∀ i < m_deg (k_type g), k_wire (k_dst g) i (m_cor (k_lo g) i 0) (m_cor (k_lo g) i 1) = 0
  simp only [pat, coef_eq hg hB, k_want]
  --> ⊢ ∑ x ∈ range m_nX, (if k_type g < 5 then if 2 ≤ k_type g ∧ x = m_var (k_lo g) then 1 else 0 else ∑ b ∈ range (k_nb (k_type g)), k_stride (k_type g) b * k_coef (k_kid g b) x) * D.val x = …
  by_cases e : k_type g = 1 <;> simp [h5, show 2 ≤ k_type g ↔ k_type g ≠ 1 by omega, e, ModelFacts.typ (k_lo g) (by omega)]

theorem pat_ok (hB : k_type g < k_nB) : pat g D < k_np (k_type g) ∧
    (5 ≤ k_type g → ∀ b < k_nb (k_type g), k_part (k_type g) (pat g D) b = pat (k_kid g b) D) := by
  induction g using (measure k_type).wf.induction with | _ g ih
  --> ih : ∀ (y : ℕ), WellFoundedRelation.rel y g → y < k_nG → k_type y < k_nB → pat y D < k_np (k_type y) ∧ (5 ≤ k_type y → ∀ b < k_nb (k_type y), k_part (k_type y) (pat y D) b = pat (k_kid y b) D)
  by_cases h5 : k_type g < 5
  --> h5 : k_type g < 5
  · have h := KprogFacts.net g hg
    rw [if_pos h5] at h
    --> h : 0 < k_type g ∧ k_lo g < min (k_hi g) m_nE ∧ m_typ (k_lo g) = k_type g ∧ k_fn (k_dst g) = m_deg (k_type g) ∧ (k_np (k_type g) = if k_type g = 1 then 1 else m_size (m_kind (m_var (k_lo g)))) ∧ ∀ i < m_deg (k_type g), k_wire (k_dst g) i (m_cor (k_lo g) i 0) (m_cor (k_lo g) i 1) = 0
    rw [pat_prim hg hB h5, h.2.2.2.2.1]
    --> ⊢ ((if k_type g = 1 then 0 else D.val (m_var (k_lo g))) < if k_type g = 1 then 1 else m_size (m_kind (m_var (k_lo g)))) ∧ (5 ≤ k_type g → ∀ b < k_nb (k_type g), k_part (k_type g) (if k_type g = 1 then 0 else D.val (m_var (k_lo g))) b = pat (k_kid g b) D)
    split_ifs; omega; /-> h✝ : ¬k_type g = 1  ⊢ D.val (m_var (k_lo g)) < m_size (m_kind (m_var (k_lo g))) ∧ (5 ≤ k_type g → ∀ b < k_nb (k_type g), k_part (k_type g) (D.val (m_var (k_lo g))) b = pat (k_kid g b) D) -/ exact ⟨D.lt _, by omega⟩
  --> h5 : ¬k_type g < 5
  obtain ⟨ht, -, k⟩ := KprogFacts.inst g hg
  --> ht : k_type g < k_nT
  --> k : k_nB ≤ k_type g ∨ k_fn (k_src g) = 0 ∧ k_coef g (m_var (k_lo g)) = k_want g (m_var (k_lo g)) ∧ k_differ g g = 0 ∧ ∀ b < k_nb (k_type g), k_differ g (k_kid g b) = 0
  obtain ⟨-, -, -, -, e, sub⟩ := KprogFacts.tree _ ht
  --> e : k_type g < 5 ∨ k_nB ≤ k_type g ∨ k_stride (k_type g) 0 = 1 ∧ k_stride (k_type g) (k_nb (k_type g)) = k_np (k_type g)
  --> sub : ∀ b < k_nb (k_type g), k_sub (k_type g) b < min (k_type g) k_nB ∧ k_ht (k_sub (k_type g) b) < k_ht (k_type g) ∧ (k_nB ≤ k_type g ∨ k_stride (k_type g) (b + 1) = k_stride (k_type g) b * k_np (k_sub (k_type g) b))
  simp only [hB.not_ge, h5, false_or, if_false, lt_min_iff] at k e sub
  --> k : k_fn (k_src g) = 0 ∧ k_coef g (m_var (k_lo g)) = k_want g (m_var (k_lo g)) ∧ k_differ g g = 0 ∧ ∀ b < k_nb (k_type g), k_differ g (k_kid g b) = 0
  --> e : k_stride (k_type g) 0 = 1 ∧ k_stride (k_type g) (k_nb (k_type g)) = k_np (k_type g)
  --> sub : ∀ b < k_nb (k_type g), (k_sub (k_type g) b < k_type g ∧ k_sub (k_type g) b < k_nB) ∧ … ∧ …
  obtain ⟨lt, dig⟩ := digits_eq (a := fun b => pat (k_kid g b) D) e.1 fun b hb => by
    --> b : ℕ;  hb : b < ?m.178
    --> ⊢ k_stride (k_type g) (b + 1) = k_stride (k_type g) b * ?m.176 b ∧ pat (k_kid g b) D < ?m.176 b
    obtain ⟨lt, e, -⟩ := kid_ok hg (not_lt.1 h5) hb
    --> hb : b < k_nb (k_type g);  lt : k_kid g b < k_nG;  e : k_type (k_kid g b) = k_sub (k_type g) b
    exact ⟨(sub b hb).2.2, e ▸ (ih _ (e.trans_lt (sub b hb).1.1) lt (e.trans_lt (sub b hb).1.2)).1⟩
  --> lt : ∑ b ∈ range (k_nb (k_type g)), k_stride (k_type g) b * pat (k_kid g b) D < k_stride (k_type g) (k_nb (k_type g))
  --> dig : ∀ b < k_nb (k_type g), ∀ (c : ℕ), (∑ b ∈ range (k_nb (k_type g)), k_stride (k_type g) b * pat (k_kid g b) D + k_stride (k_type g) (k_nb (k_type g)) * c) / k_stride (k_type g) b % k_np (k_sub (k_type g) b) = pat (k_kid g b) D
  rw [← e.2, show pat g D = ∑ b ∈ range (k_nb (k_type g)), k_stride (k_type g) b * pat (k_kid g b) D by
    simp only [pat, mul_sum, ← mul_assoc]; rw [sum_comm]; congr! 1 with x hx; /-> x : ℕ;  hx : x ∈ range m_nX  ⊢ k_coef g x * D.val x = ∑ x_1 ∈ range (k_nb (k_type g)), k_stride (k_type g) x_1 * k_coef (k_kid g x_1) x * D.val x -/ rw [coef_eq hg hB, k_want, if_neg h5, sum_mul]]
  --> ⊢ ∑ b ∈ range (k_nb (k_type g)), k_stride (k_type g) b * pat (k_kid g b) D < k_stride (k_type g) (k_nb (k_type g)) ∧ (5 ≤ k_type g → ∀ b < k_nb (k_type g), k_part (k_type g) (∑ b ∈ range (k_nb (k_type g)), k_stride (k_type g) b * pat (k_kid g b) D) b = pat (k_kid g b) D)
  exact ⟨lt, fun _ b hb => dig b hb 0⟩

theorem pat_words {w : ℕ → ℕ} (h : ∀ r < k_r0 (g + 1) - k_r0 g, w (k_rword (k_r0 g + r)) = D.word (k_rword (k_r0 g + r))) :
    ∑ r ∈ range (k_r0 (g + 1) - k_r0 g), digits w (k_r0 g + r) = pat g D := by
  simp only [pat, k_coef, sum_mul]; rw [sum_comm]; congr! 1 with r hr
  --> r : ℕ;  hr : r ∈ range (k_r0 (g + 1) - k_r0 g)
  --> ⊢ digits w (k_r0 g + r) = ∑ x ∈ range m_nX, (if k_rlo (k_r0 g + r) ≤ x ∧ x < k_rhi (k_r0 g + r) then k_rmul (k_r0 g + r) * m_span (k_rlo (k_r0 g + r)) x else 0) * D.val x
  rw [mem_range] at hr
  --> hr : r < k_r0 (g + 1) - k_r0 g
  obtain ⟨a, b, c, d⟩ := KprogFacts.run.1 (k_r0 g + r) (by have := KprogFacts.run.2 g hg; /-> this : k_r0 (g + 1) ≤ k_nR  ⊢ k_r0 g + r < k_nR -/ omega)
  --> a : m_start (k_rword (k_r0 g + r)) ≤ k_rlo (k_r0 g + r);  b : k_rlo (k_r0 g + r) ≤ k_rhi (k_r0 g + r)
  --> c : k_rhi (k_r0 g + r) ≤ m_start (k_rword (k_r0 g + r) + 1);  d : k_rhi (k_r0 g + r) ≤ m_nX
  simp [h r hr, digits, Dis.word, Dis.pack_div a (b.trans c), Dis.pack_mod b c, ← sum_filter, mul_assoc]
  --> ⊢ k_rmul (k_r0 g + r) * D.pack (k_rlo (k_r0 g + r)) (k_rhi (k_r0 g + r)) = ∑ a ∈ range m_nX with k_rlo (k_r0 g + r) ≤ a ∧ a < k_rhi (k_r0 g + r), k_rmul (k_r0 g + r) * (m_span (k_rlo (k_r0 g + r)) a * D.val a)
  rw [Dis.pack, mul_sum]; congr 1; ext; simp; /-> ⊢ k_rlo (k_r0 g + r) ≤ a✝ → a✝ < k_rhi (k_r0 g + r) → a✝ < m_nX -/ omega

end
end SG.Kern
end

section -- Kern.Block
/-! The tables of blocks are correct, and so is a step on the fine interpreter (helper2). -/

namespace SG.Kern
open Numerics Finset
set_option maxHeartbeats 200000
set_option autoImplicit false

structure Job (u s : ℕ) (D : Dis) (w : ℕ → ℕ) : Prop where
  lt : s < k_nS
  use : k_use s = u
  word : ∀ i, m_nw (k_inner s) ≤ i → i < m_nw (k_outer s) → w i = D.word i

abbrev Shell (s : ℕ) (D : Dis) (Y : ℕ → ℝ) : Prop := Sol D (m_time (k_inner s)) (m_time (k_outer s)) Y

/-- The state `S`, in the format `f`, encloses `Y`. -/
def Inv (f : ℕ) (S : ℕ → ℕ → ℕ) (Y : ℕ → ℝ) : Prop := Holds 24 (k_fn f) S (fX f Y) (fH f Y)

variable {g s u b mu : ℕ} {Y : ℕ → ℝ} {A : Mat} {P : ℕ → Mat} {R S : ℕ → ℕ → ℕ} {D : Dis} {w : ℕ → ℕ} [KfineFacts]

theorem Gives.holds (G : Gives s (k_type g) mu P R) (hg : g < k_nG) (h5 : 5 ≤ k_type g) (le : mu ≤ 14489413)
    (B0 : 0 < mu → Encl (k_src g) (mu / 2 ^ 24) (P 0) Y) (B : 0 < mu → ∀ b < k_nb (k_type g), Encl (k_dst (k_kid g b)) (mu / 2 ^ 24) (P (b + 1)) Y)
    (pos : 0 < R (k_fn (k_dst g)) 0) : Encl (k_dst g) (R (k_fn (k_dst g)) 0 / 2 ^ s) (ents s R) Y ∧ (R (k_fn (k_dst g)) 0 / 2 ^ s : ℝ) ≤ 19 / 22 := by
  rw [Gives, Nat.sub_eq_of_eq_add' (KprogFacts.inst g hg).2.1.symm] at G
  --> G : 0 < R (k_fn (k_dst g)) 0 → mu < 2 ^ 24 → ∃ k < mu, ↑(R (k_fn (k_dst g)) 0) / 2 ^ s = ↑mu / 2 ^ 24 - ↑k / 2 ^ 24 ∧ Elim (k_N (k_type g)) (k_n (k_type g)) (↑k / 2 ^ 24) (asm (k_type g) P) (ents s R)
  obtain ⟨k, lt, e, E⟩ := G pos (by omega)
  --> k : ℕ;  lt : k < mu;  e : ↑(R (k_fn (k_dst g)) 0) / 2 ^ s = ↑mu / 2 ^ 24 - ↑k / 2 ^ 24
  --> E : Elim (k_N (k_type g)) (k_n (k_type g)) (↑k / 2 ^ 24) (asm (k_type g) P) (ents s R)
  have h1 : (mu / 2 ^ 24 : ℝ) ≤ 19 / 22 := by grw [le]; /-> ⊢ ↑14489413 / 2 ^ 24 ≤ 19 / 22 -/ norm_num
  rw [e]
  --> ⊢ Encl (k_dst g) (↑mu / 2 ^ 24 - ↑k / 2 ^ 24) (ents s R) Y ∧ ↑mu / 2 ^ 24 - ↑k / 2 ^ 24 ≤ 19 / 22
  exact ⟨E.encl hg h5 (by gcongr) h1 (B0 lt.pos) (B lt.pos), (sub_le_self _ (by positivity)).trans h1⟩

theorem prim_encl (hg : g < k_nG) (hB : k_type g < k_nB) (h5 : k_type g < 5) (hY : Sol D (k_lo g) (k_hi g) Y) :
    Encl (k_dst g) (19 / 22) (ents 44 (k_block (k_type g) (pat g D))) Y := by
  have h := KprogFacts.net g hg
  rw [if_pos h5] at h
  --> h : 0 < k_type g ∧ k_lo g < min (k_hi g) m_nE ∧ m_typ (k_lo g) = k_type g ∧ k_fn (k_dst g) = m_deg (k_type g) ∧ (k_np (k_type g) = if k_type g = 1 then 1 else m_size (m_kind (m_var (k_lo g)))) ∧ ∀ i < m_deg (k_type g), k_wire (k_dst g) i (m_cor (k_lo g) i 0) (m_cor (k_lo g) i 1) = 0
  obtain ⟨pos, _, ty, fn, -, h⟩ := h
  --> pos : 0 < k_type g;  left✝ : k_lo g < min (k_hi g) m_nE;  ty : m_typ (k_lo g) = k_type g
  --> fn : k_fn (k_dst g) = m_deg (k_type g)
  --> h : ∀ i < m_deg (k_type g), k_wire (k_dst g) i (m_cor (k_lo g) i 0) (m_cor (k_lo g) i 1) = 0
  have e := hY _ le_rfl (by omega)
  --> e : CorEq (gdeg (k_lo g)) (gmat D (k_lo g)) (m_cor (k_lo g)) Y
  rw [show gmat D (k_lo g) = m_mat (k_type g) (pat g D) by rw [pat_prim hg hB h5, gmat, ty]; split_ifs with e; exacts [e ▸ rfl, rfl], gdeg, ty] at e
  --> e : CorEq (m_deg (k_type g)) (m_mat (k_type g) (pat g D)) (m_cor (k_lo g)) Y
  rw [Encl, fn]
  --> ⊢ Ball (m_deg (k_type g)) (19 / 22) (ents 44 (k_block (k_type g) (pat g D))) (fX (k_dst g) Y) (fH (k_dst g) Y)
  refine ((Ball.exact fun i _ j _ => m_mat_anti (k_type g) (pat g D) i j).congr (fun _ _ _ _ => rfl) (fun i hi => (wire_eq (h i hi)).1.symm) fun i hi => ?_).round
    (ε := fun _ => 8 / 2 ^ 44) (δ := fun _ _ => 1 / 2 ^ 44) (by norm_num) le_rfl (fun _ _ => ?_) fun i hi j hj => ?_
  --> i : ℕ;  hi : i < m_deg (k_type g)
  --> ⊢ dot (m_deg (k_type g)) (fun i => cval Y (m_cor (k_lo g) i 0) + cval Y (m_cor (k_lo g) i 1)) (m_mat (k_type g) (pat g D) i) = fH (k_dst g) Y i
  · simp only [wire_eq (h i hi), e i hi, dot, mul_comm]
  --> x✝ : x✝¹ < m_deg (k_type g)
  --> ⊢ ∑ j ∈ range (m_deg (k_type g)), (fun x x_1 => 1 / 2 ^ 44) x✝¹ j ≤ (fun x => 8 / 2 ^ 44) x✝¹ / 2 ∧ ∑ j ∈ range (m_deg (k_type g)), (fun x x_1 => 1 / 2 ^ 44) j x✝¹ ≤ (fun x => 8 / 2 ^ 44) x✝¹ / 2
  · unfold m_deg; /-> ⊢ ∑ j ∈ range (if k_type g = 0 then 4 else if k_type g < 3 then 2 else 3), (fun x x_1 => 1 / 2 ^ 44) x✝¹ j ≤ (fun x => 8 / 2 ^ 44) x✝¹ / 2 ∧ ∑ j ∈ range (if k_type g = 0 then 4 else if k_type g < 3 then 2 else 3), (fun x x_1 => 1 / 2 ^ 44) j x✝¹ ≤ (fun x => 8 / 2 ^ 44) x✝¹ / 2 -/ split_ifs <;> norm_num
  --> i : ℕ;  hi : i < m_deg (k_type g);  j : ℕ;  hj : j < m_deg (k_type g)
  --> ⊢ |ents 44 (k_block (k_type g) (pat g D)) i j - (m_mat (k_type g) (pat g D) i j + if i = j then 8 / 2 ^ 44 else 0)| ≤ 1 / 2 ^ 44
  · have := abs_le.1 ((KfineFacts.prim _ h5 (pat g D) (pat_ok hg hB).1 i hi j hj).resolve_left pos.ne')
    --> this : -1 ≤ ↑(k_block (k_type g) (pat g D) i j) - (m_mat (k_type g) (pat g D) i j * 17592186044416 + 2251799813685248 + ↑(if i = j then 8 else 0)) ∧ ↑(k_block (k_type g) (pat g D) i j) - (m_mat (k_type g) (pat g D) i j * 17592186044416 + 2251799813685248 + ↑(if i = j then 8 else 0)) ≤ 1
    rw [abs_le, ents, ent]; push_cast at this; /-> this : -1 ≤ ↑(k_block (k_type g) (pat g D) i j) - (… + if i = j then 8 else 0) ∧ ↑(k_block (k_type g) (pat g D) i j) - (… + if i = j then 8 else 0) ≤ 1  ⊢ -(1 / 2 ^ 44) ≤ ↑(k_block (k_type g) (pat g D) i j) / 2 ^ 44 - 128 - … ∧ ↑(k_block (k_type g) (pat g D) i j) / 2 ^ 44 - 128 - (m_mat (k_type g) (pat g D) i j + if i = j then 8 / 2 ^ 44 else 0) ≤ 1 / 2 ^ 44 -/ split_ifs at this ⊢ <;> constructor <;> linarith

theorem block_encl (hg : g < k_nG) (hB : k_type g < k_nB) (hY : Sol D (k_lo g) (k_hi g) Y) (pos : 0 < mu) (le : mu ≤ k_mu (k_type g)) :
    Encl (k_dst g) (mu / 2 ^ 24) (ents 44 (k_block (k_type g) (pat g D))) Y := by
  induction g using (measure k_type).wf.induction generalizing mu with | _ g ih
  --> ih : ∀ (y : ℕ), WellFoundedRelation.rel y g → ∀ {mu : ℕ}, y < k_nG → k_type y < k_nB → Sol D (k_lo y) (k_hi y) Y → 0 < mu → mu ≤ k_mu (k_type y) → Encl (k_dst y) (↑mu / 2 ^ 24) (ents 44 (k_block (k_type y) (pat y D))) Y
  have := k_mu.eq_1 (k_type g)
  --> this : k_mu (k_type g) = 14417920 + 4096 * (16 - k_ht (k_type g))
  obtain h5 | h5 := lt_or_ge (k_type g) 5
  --> h5 : k_type g < 5
  · exact (prim_encl hg hB h5 hY).mono (by positivity) (by grw [show mu ≤ 14489413 by omega]; norm_num)
  --> h5 : 5 ≤ k_type g
  have lt := (pat_ok (D := D) hg hB).1
  --> lt : pat g D < k_np (k_type g)
  have h := KfineFacts.block (pat g D % 64) (by omega) _ hB (pat g D / 64) (by omega)
  --> h : k_type g < 5 ∨ k_np (k_type g) ≤ 64 * (pat g D / 64) + pat g D % 64 ∨ k_redo (k_type g) (64 * (pat g D / 64) + pat g D % 64) = 0
  simp only [Nat.div_add_mod, h5.not_gt, lt.not_ge, false_or, k_redo.eq, k_redo', Nat.add_eq_zero_iff, sum_eq_zero_iff, dist_zero, mem_range, Nat.sub_eq_zero_iff_le,
    Nat.sub_eq_of_eq_add' (KprogFacts.inst g hg).2.1.symm] at h
  --> h : (∀ i < k_fn (k_dst g), ∀ i_1 < k_fn (k_dst g), k_slow (k_type g) (k_mu (k_type g) + 4096) (fun b i j => k_input (k_b0 (k_type g) + b) (k_part (k_type g) (pat g D) (b - 1)) i j) i i_1 = k_block (k_type g) (pat g D) i i_1) ∧ k_mu (k_type g) * 1048576 ≤ k_slow (k_type g) (k_mu (k_type g) + 4096) (fun b i j => k_input (k_b0 (k_type g) + b) (k_part (k_type g) (pat g D) (b - 1)) i j) (k_fn (k_dst g)) 0
  obtain ⟨ht, -, src⟩ := KprogFacts.inst g hg
  --> ht : k_type g < k_nT
  --> src : k_nB ≤ k_type g ∨ k_fn (k_src g) = 0 ∧ k_coef g (m_var (k_lo g)) = k_want g (m_var (k_lo g)) ∧ k_differ g g = 0 ∧ ∀ b < k_nb (k_type g), k_differ g (k_kid g b) = 0
  refine (((slow_gives ht h5).holds hg h5 (by omega) (fun _ => encl_empty (src.resolve_left hB.not_ge).1) (fun pos b hb => ?_)
    (h.2.trans_lt' (by omega))).1.congr (fun i hi j hj => congrArg (ent 44) (h.1 i hi j hj)) (fun _ _ => rfl) fun _ _ => rfl).mono (by positivity) (by grw [← h.2, le]; push_cast; /-> ⊢ ↑(k_mu (k_type g)) / 2 ^ 24 ≤ ↑(k_mu (k_type g)) * 1048576 / 2 ^ 44 -/ linarith only)
  --> pos : 0 < k_mu (k_type g) + 4096;  b : ℕ;  hb : b < k_nb (k_type g)
  --> ⊢ Encl (k_dst (k_kid g b)) (↑(k_mu (k_type g) + 4096) / 2 ^ 24) (ents 44 fun i j => k_input (k_b0 (k_type g) + (b + 1)) (k_part (k_type g) (pat g D) (b + 1 - 1)) i j) Y
  obtain ⟨lt, e, lo, hi⟩ := kid_ok hg h5 hb
  --> lt : k_kid g b < k_nG;  e : k_type (k_kid g b) = k_sub (k_type g) b;  lo : k_lo g ≤ k_lo (k_kid g b)
  --> hi : k_hi (k_kid g b) ≤ k_hi g
  have := (KprogFacts.tree _ ht).2.2.2.2.2 b hb
  --> this : k_sub (k_type g) b < min (k_type g) k_nB ∧ k_ht (k_sub (k_type g) b) < k_ht (k_type g) ∧ (k_nB ≤ k_type g ∨ k_stride (k_type g) (b + 1) = k_stride (k_type g) b * k_np (k_sub (k_type g) b))
  rw [Nat.add_sub_cancel, (pat_ok hg hB).2 h5 b hb, input_eq b.add_one_ne_zero, Nat.add_sub_cancel, ← e]
  --> ⊢ Encl (k_dst (k_kid g b)) … (ents 44 fun i j => k_block (k_type (k_kid g b)) (pat (k_kid g b) D) i j) Y
  exact ih _ (e.trans_lt (by omega)) lt (by omega) (hY.mono lo hi) pos (by have := (KprogFacts.tree _ ht).2.2.2.1; simp only [e, k_mu]; /-> this : k_ht (k_type g) ≤ 16  ⊢ 14417920 + 4096 * (16 - k_ht (k_type g)) + 4096 ≤ 14417920 + 4096 * (16 - k_ht (k_sub (k_type g) b)) -/ omega)

noncomputable def pieces (s : ℕ) (A : Mat) (Q : ℕ → ℕ) (b : ℕ) : Mat :=
  if b = 0 then A else ents 44 (k_block (k_sub (k_type s) (b - 1)) (Q (b - 1)))

theorem Job.type (J : Job u s D w) : s < k_nG ∧ 5 ≤ k_type s ∧ k_nB ≤ k_type s ∧ k_type s < k_nT :=
  have h := KprogFacts.step s J.lt
  ⟨h.1, h.2.1, h.2.2.1, (KprogFacts.inst s h.1).1⟩

theorem Job.kid (J : Job u s D w) (hY : Shell s D Y) (hb : b < k_nb (k_type s)) : k_pats s w b < k_np (k_sub (k_type s) b) ∧
    ∀ mu : ℕ, 0 < mu → mu ≤ 14417920 → Encl (k_dst (k_kid s b)) (mu / 2 ^ 24) (ents 44 (k_block (k_sub (k_type s) b) (k_pats s w b))) Y := by
  obtain ⟨hg, h5, -, -, -, _, _, run⟩ := KprogFacts.step s J.lt
  --> hg : s < k_nG;  h5 : 5 ≤ k_type s;  left✝¹ : k_lo s = m_time (k_inner s)
  --> left✝ : k_hi s = m_time (k_outer s)
  --> run : ∀ b < k_nb (k_type s), ∀ r < k_r0 (k_kid s b + 1) - k_r0 (k_kid s b), m_nw (k_inner s) ≤ k_rword (k_r0 (k_kid s b) + r) ∧ k_rword (k_r0 (k_kid s b) + r) < m_nw (k_outer s)
  obtain ⟨lt, e, _, _⟩ := kid_ok hg h5 hb
  --> lt : k_kid s b < k_nG;  e : k_type (k_kid s b) = k_sub (k_type s) b
  --> left✝ : k_lo s ≤ k_lo (k_kid s b);  right✝ : k_hi (k_kid s b) ≤ k_hi s
  have := ((KprogFacts.tree _ J.type.2.2.2).2.2.2.2.2 b hb).1
  --> this : k_sub (k_type s) b < min (k_type s) k_nB
  rw [← e, pats_eq, pat_words lt fun r hr => (run b hb r hr).elim (J.word _)]
  --> ⊢ pat (k_kid s b) D < k_np (k_type (k_kid s b)) ∧ ∀ (mu : ℕ), 0 < mu → mu ≤ 14417920 → Encl (k_dst (k_kid s b)) (↑mu / 2 ^ 24) (ents 44 (k_block (k_type (k_kid s b)) (pat (k_kid s b) D))) Y
  exact ⟨(pat_ok lt (by omega)).1, fun mu pos _ => block_encl lt (by omega) (hY.mono (by omega) (by omega)) pos (by rw [k_mu]; /-> mu : ℕ;  pos : 0 < mu;  x✝ : mu ≤ 14417920  ⊢ mu ≤ 14417920 + 4096 * (16 - k_ht (k_type (k_kid s b))) -/ omega)⟩

theorem Job.holds (J : Job u s D w) (hY : Shell s D Y) (h : 0 < mu → Encl (k_src s) (mu / 2 ^ 24) A Y) (le : mu ≤ 14417920)
    (G : Gives b (k_type s) mu (pieces s A (k_pats s w)) R) (pos : 0 < R (k_fn (k_dst s)) 0) :
    Encl (k_dst s) (R (k_fn (k_dst s)) 0 / 2 ^ b) (ents b R) Y ∧ (R (k_fn (k_dst s)) 0 / 2 ^ b : ℝ) ≤ 19 / 22 :=
  G.holds J.type.1 J.type.2.1 (by omega) h (fun pos _ hb => (J.kid hY hb).2 mu pos le) pos

theorem Job.precise (J : Job u s D w) {Q : ℕ → ℕ} : Gives 44 (k_type s) mu (pieces s (ents 24 S) Q) (k_precise s mu S Q) := by
  unfold k_precise
  --> ⊢ Gives 44 (k_type s) mu (pieces s (ents 24 S) Q) (have o := k_b0 (k_type s); have Q := fun b => Q b; k_slow (k_type s) mu fun b i j => if b = 0 then S i j * 1048576 else k_input (o + b) (Q (b - 1)) i j)
  convert slow_gives J.type.2.2.2 J.type.2.1 using 2
  --> ⊢ pieces s (ents 24 S) Q x✝ = ents 44 fun i j => if x✝ = 0 then S i j * 1048576 else k_input (k_b0 (k_type s) + x✝) ((fun b => Q b) (x✝ - 1)) i j
  ext; unfold pieces; split_ifs with h
  --> h : x✝² = 0  ⊢ ents 24 S x✝¹ x✝ = ents 44 (fun i j => S i j * 1048576) x✝¹ x✝
  · push_cast [ents, ent]; /-> ⊢ ↑(S x✝¹ x✝) / 2 ^ 24 - 128 = ↑(S x✝¹ x✝) * 1048576 / 2 ^ 44 - 128 -/ ring
  --> h : ¬x✝² = 0
  --> ⊢ ents 44 (k_block (k_sub (k_type s) (x✝² - 1)) (Q (x✝² - 1))) x✝¹ x✝ = ents 44 (fun i j => k_input (k_b0 (k_type s) + x✝²) ((fun b => Q b) (x✝² - 1)) i j) x✝¹ x✝
  · rw [input_eq h]

omit [KfineFacts] in
theorem Inv.encl (h : Inv b S Y) (le : mu ≤ S (k_fn b) 0) (pos : 0 < mu) : Encl b (mu / 2 ^ 24) (ents 24 S) Y :=
  (h (by omega)).mono (by positivity) (by gcongr)

end SG.Kern
end

section -- Kern.Near
/-! From a state on the legs to a ball for `x` (helper2). -/

namespace SG.Kern
open Numerics Finset
set_option maxHeartbeats 400000
set_option autoImplicit false

variable {s : ℕ} {S L : ℕ → ℕ → ℕ} {x A : Mat} {c : ℝ}

theorem near_convex : Convex ℝ {x : Mat | Near s L x} := fun x hx y hy p q hp hq e a b => by
  --> ⊢ 2 * ∑ j ∈ range 4, ∑ i ∈ range j, ((p • x + q • y) i j - num s (L i j)) * (a i * b j - a j * b i) ≤ ∑ i ∈ range 4, ∑ j ∈ range 4, num s (L (max i j) (min i j)) * (a i * a j + b i * b j)
  obtain rfl := eq_sub_of_add_eq e
  --> hp : 0 ≤ 1 - q;  e : 1 - q + q = 1
  --> ⊢ 2 * ∑ j ∈ range 4, ∑ i ∈ range j, (((1 - q) • x + q • y) i j - num s (L i j)) * (a i * b j - a j * b i) ≤ …
  have u := hx a b
  --> u : 2 * ∑ j ∈ range 4, ∑ i ∈ range j, (x i j - num s (L i j)) * (a i * b j - a j * b i) ≤ ∑ i ∈ range 4, ∑ j ∈ range 4, num s (L (max i j) (min i j)) * (a i * a j + b i * b j)
  have v := hy a b
  --> v : 2 * ∑ j ∈ range 4, ∑ i ∈ range j, (y i j - num s (L i j)) * (a i * b j - a j * b i) ≤ ∑ i ∈ range 4, ∑ j ∈ range 4, num s (L (max i j) (min i j)) * (a i * a j + b i * b j)
  generalize ∑ i ∈ range 4, ∑ j ∈ range 4, num s _ * _ = z at u v ⊢
  --> z : ℝ;  u : 2 * ∑ j ∈ range 4, ∑ i ∈ range j, (x i j - num s (L i j)) * (a i * b j - a j * b i) ≤ z
  --> v : 2 * ∑ j ∈ range 4, ∑ i ∈ range j, (y i j - num s (L i j)) * (a i * b j - a j * b i) ≤ z
  --> ⊢ 2 * ∑ j ∈ range 4, ∑ i ∈ range j, (((1 - q) • x + q • y) i j - num s (L i j)) * (a i * b j - a j * b i) ≤ z
  simp [sum_range_succ] at u v ⊢
  --> u : 2 * ((x 0 1 - num s (L 0 1)) * (a 0 * b 1 - a 1 * b 0) + ((x 0 2 - num s (L 0 2)) * (a 0 * b 2 - a 2 * b 0) + (x 1 2 - num s (L 1 2)) * (a 1 * b 2 - a 2 * b 1)) + ((x 0 3 - num s (L 0 3)) * (a 0 * b 3 - a 3 * b 0) + (x 1 3 - num s (L 1 3)) * (a 1 * b 3 - a 3 * b 1) + (x 2 3 - num s (L 2 3)) * (a 2 * b 3 - a 3 * b 2))) ≤ z
  --> v : 2 * ((y 0 1 - num s (L 0 1)) * (a 0 * b 1 - a 1 * b 0) + ((y 0 2 - num s (L 0 2)) * (a 0 * b 2 - a 2 * b 0) + (y 1 2 - num s (L 1 2)) * (a 1 * b 2 - a 2 * b 1)) + ((y 0 3 - num s (L 0 3)) * (a 0 * b 3 - a 3 * b 0) + (y 1 3 - num s (L 1 3)) * (a 1 * b 3 - a 3 * b 1) + (y 2 3 - num s (L 2 3)) * (a 2 * b 3 - a 3 * b 2))) ≤ z
  --> ⊢ (long)
  linear_combination (1 - q) * u + q * v

theorem near_trivial (hx : ∀ i j, |x i j| ≤ 1) (h : ∀ i j, num s (L i j) = if i = j then 3 else 0) : Near s L x := fun a b => by
  --> ⊢ 2 * ∑ j ∈ range 4, ∑ i ∈ range j, (x i j - num s (L i j)) * (a i * b j - a j * b i) ≤ ∑ i ∈ range 4, ∑ j ∈ range 4, num s (L (max i j) (min i j)) * (a i * a j + b i * b j)
  have k (i j : ℕ) : 2 * (x i j * (a i * b j - a j * b i)) ≤ a i ^ 2 + a j ^ 2 + b i ^ 2 + b j ^ 2 := by
    linear_combination ((a i + b j) ^ 2 + (a j - b i) ^ 2) / 2 * (abs_le.1 (hx i j)).2 + ((a i - b j) ^ 2 + (a j + b i) ^ 2) / 2 * (abs_le.1 (hx i j)).1
  simp [sum_range_succ, h]
  --> ⊢ 2 * (x 0 1 * (a 0 * b 1 - a 1 * b 0) + (x 0 2 * (a 0 * b 2 - a 2 * b 0) + x 1 2 * (a 1 * b 2 - a 2 * b 1)) + (x 0 3 * (a 0 * b 3 - a 3 * b 0) + x 1 3 * (a 1 * b 3 - a 3 * b 1) + x 2 3 * (a 2 * b 3 - a 3 * b 2))) ≤ 3 * (a 0 * a 0 + b 0 * b 0) + 3 * (a 1 * a 1 + b 1 * b 1) + 3 * (a 2 * a 2 + b 2 * b 2) + 3 * (a 3 * a 3 + b 3 * b 3)
  linear_combination k 0 1 + k 0 2 + k 0 3 + k 1 2 + k 1 3 + k 2 3

theorem near_of_ball (hx : ∀ i j, x j i = -x i j) (B : ∀ a b, 8 * (bil 4 A a b - bil 4 A b a) + 16 * bil 4 x a b ≤ c * (bil 4 A a a + bil 4 A b b))
    (h : ∀ i < 4, ∀ j < 4, num s (L i j) = if i < j then (A j i - A i j) / 2 else (A i j + A j i) * c / 16) : Near s L x := fun a b => by
  --> ⊢ 2 * ∑ j ∈ range 4, ∑ i ∈ range j, (x i j - num s (L i j)) * (a i * b j - a j * b i) ≤ ∑ i ∈ range 4, ∑ j ∈ range 4, num s (L (max i j) (min i j)) * (a i * a j + b i * b j)
  have u := B a b
  --> u : 8 * (bil 4 A a b - bil 4 A b a) + 16 * bil 4 x a b ≤ c * (bil 4 A a a + bil 4 A b b)
  simp [bil, sum_range_succ, h, fun i j (_ : i < j) => hx i j, fun i => self_eq_neg.1 (hx i i)] at u ⊢
  linear_combination u / 8

theorem bil_anti (hx : ∀ i j, x j i = -x i j) (a b : ℕ → ℝ) : bil 4 x a b = -bil 4 x b a := by
  simp only [bil, ← sum_neg_distrib]; rw [sum_comm]; congr! 2 with i _ j; rw [hx i j]; /-> i : ℕ;  a✝¹ : i ∈ range 4;  j : ℕ;  a✝ : j ∈ range 4  ⊢ a j * -x i j * b i = -(b i * x i j * a j) -/ ring

theorem ball_angle {μ : ℝ} (hx : ∀ i j, x j i = -x i j) (B : ∀ b, Ball 4 μ A b fun i => -dot 4 b (x i)) (μ0 : 0 < μ) (c0 : 0 < c)
    (le : 64 ≤ μ ^ 2 * (c ^ 2 + 64)) (a b : ℕ → ℝ) : 8 * (bil 4 A a b - bil 4 A b a) + 16 * bil 4 x a b ≤ c * (bil 4 A a a + bil 4 A b b) := by
  have k := (B b).test μ (b + (c / 8) • a)
  --> k : 2 * μ * μ * (bil 4 A (b + (c / 8) • a) b - dot 4 (b + (c / 8) • a) fun i => -dot 4 b (x i)) ≤ μ ^ 2 * bil 4 A (b + (c / 8) • a) (b + (c / 8) • a) + bil 4 A b b
  have e (a : ℕ → ℝ) : dot 4 a (fun i => -dot 4 b (x i)) = -bil 4 x a b := by simp [bil_left, dot]
  simp only [e, bil_add_left, bil_add_right, bil_smul_left, bil_smul_right, self_eq_neg.1 (bil_anti hx b b)] at k
  --> k : 2 * μ * μ * (bil 4 A b b + c / 8 * bil 4 A a b - -(0 + c / 8 * bil 4 x a b)) ≤ μ ^ 2 * (bil 4 A b b + c / 8 * bil 4 A a b + c / 8 * (bil 4 A b a + c / 8 * bil 4 A a a)) + bil 4 A b b
  refine le_of_mul_le_mul_left ?_ (show 0 < μ ^ 2 * c by positivity)
  --> ⊢ μ ^ 2 * c * (8 * (bil 4 A a b - bil 4 A b a) + 16 * bil 4 x a b) ≤ μ ^ 2 * c * (c * (bil 4 A a a + bil 4 A b b))
  linear_combination 64 * k + mul_le_mul_of_nonneg_left le ((B b).nonneg b)

theorem near_one (hx : ∀ i j, x j i = -x i j ∧ |x i j| ≤ 1) (H : ∀ b, Holds s 4 S b fun i => -dot 4 b (x i)) :
    Near (s + 4) (k_near (2 ^ s) S) x := by
  unfold k_near
  --> ⊢ Near (s + 4) (have r := min (256 * 2 ^ s / S 4 0 + 1) 32768; have lam := k_newton (r * r / 1024 - 63) (r / 48 + 1); have ok := if 0 < S 4 0 ∧ r < 32768 ∧ (S 0 0 + S 1 1 + S 2 2 + S 3 3 - 512 * 2 ^ s) * lam ≤ 4 * 2 ^ s then 1 else 0; fun i j => if ok = 1 then if i < j then 24 * 2 ^ s + 8 * S j i - 8 * S i j else 24 * 2 ^ s + (S i j + S j i) * lam - 256 * 2 ^ s * lam else if i = j then 72 * 2 ^ s else 24 * 2 ^ s) x
  extract_lets r c ok
  --> r c ok : ℕ
  --> ⊢ Near (s + 4) (fun i j => if ok = 1 then if i < j then 24 * 2 ^ s + 8 * S j i - 8 * S i j else 24 * 2 ^ s + (S i j + S j i) * c - 256 * 2 ^ s * c else …) x
  by_cases e : ok = 1
  swap
  --> e : ¬ok = 1
  · refine near_trivial (fun i j => (hx i j).2) fun i j => ?_
    --> i j : ℕ  ⊢ num (s + 4) (if ok = 1 then … else …) = if i = j then 3 else 0
    rw [if_neg e, num]; /-> ⊢ ↑(if i = j then 72 * 2 ^ s else 24 * 2 ^ s) / 2 ^ (s + 4) - 3 / 2 = if i = j then 3 else 0 -/ split_ifs <;> push_cast <;> field
  --> e : ok = 1
  obtain ⟨pos, lt, tr⟩ := one_ne_zero.ite_eq_left_iff.1 e
  --> pos : 0 < S 4 0;  lt : r < 32768;  tr : (S 0 0 + S 1 1 + S 2 2 + S 3 3 - 512 * 2 ^ s) * c ≤ 4 * 2 ^ s
  have c0 : 0 < c := Nat.succ_pos _
  have B (b : ℕ → ℝ) : Ball _ _ (ents s S) _ _ := H b pos
  --> B : ∀ (b : ℕ → ℝ), Ball 4 (↑(S 4 0) / 2 ^ s) (ents s S) b fun i => -dot 4 b (x i)
  have K := ball_angle (fun i j => (hx i j).1) B (by positivity) (Nat.cast_pos.2 c0) <| by
    --> ⊢ 64 ≤ (↑(S 4 0) / 2 ^ s) ^ 2 * (↑c ^ 2 + 64)
    have : r * r / 1024 - 63 ≤ c ^ 2 := newton_sq (Nat.succ_pos _)
    have u : r * r ≤ 1024 * (c ^ 2 + 64) := by omega
    have v := (Nat.lt_mul_div_succ (256 * 2 ^ s) pos).le
    --> v : 256 * 2 ^ s ≤ S 4 0 * (256 * 2 ^ s / S 4 0 + 1)
    rw [show _ / _ + 1 = r from (min_eq_left (by omega)).symm] at v
    --> v : 256 * 2 ^ s ≤ S 4 0 * r
    clear_value ok c r; rify at u v
    --> u : ↑r * ↑r ≤ 1024 * (↑c ^ 2 + 64);  v : 256 * 2 ^ s ≤ ↑(S 4 0) * ↑r
    rw [div_pow, div_mul_eq_mul_div, le_div_iff₀ (by positivity)]
    --> ⊢ 64 * (2 ^ s) ^ 2 ≤ ↑(S 4 0) ^ 2 * (↑c ^ 2 + 64)
    linear_combination (pow_le_pow_left₀ (by positivity) v 2 + (S 4 0 : ℝ) ^ 2 * u) / 1024
  --> K : ∀ (a b : ℕ → ℝ), 8 * (bil 4 (ents s S) a b - bil 4 (ents s S) b a) + 16 * bil 4 x a b ≤ ↑c * (bil 4 (ents s S) a a + bil 4 (ents s S) b b)
  clear_value ok c
  replace tr : c * ∑ i ∈ range 4, ents s S i i ≤ 4 := by
    rw [Nat.sub_mul, Nat.sub_le_iff_le_add] at tr; rify at tr
    --> tr : (↑(S 0 0) + ↑(S 1 1) + ↑(S 2 2) + ↑(S 3 3)) * ↑c ≤ 4 * 2 ^ s + 512 * 2 ^ s * ↑c
    simp only [sum_range_succ, sum_range_zero, ents, ent]; field_simp; /-> ⊢ ↑c * (0 * 2 ^ s + (↑(S 0 0) - 2 ^ s * 128) + (↑(S 1 1) - 2 ^ s * 128) + (↑(S 2 2) - 2 ^ s * 128) + (↑(S 3 3) - 2 ^ s * 128)) ≤ 2 ^ s * 4 -/ linarith
  have dg (i : ℕ) (hi : i < 4) : c * ents s S i i ≤ 4 := by
    grw [← tr, ← single_le_sum (fun j hj => ?_) (mem_range.2 hi)]
    --> j : ℕ;  hj : j ∈ range 4  ⊢ 0 ≤ ents s S j j
    simpa [bil_single, mem_range.1 hj] using (B 0).nonneg (Pi.single j 1)
  refine near_of_ball (fun i j => (hx i j).1) K fun i hi j hj => ?_
  --> i : ℕ;  hi : i < 4;  j : ℕ;  hj : j < 4
  --> ⊢ num (s + 4) (if ok = 1 then … else …) = if i < j then (ents s S j i - ents s S i j) / 2 else (ents s S i j + ents s S j i) * ↑c / 16
  have u := K (Pi.single i 1) (Pi.single j 1)
  --> u : 8 * (bil 4 (ents s S) (Pi.single i 1) (Pi.single j 1) - bil 4 (ents s S) (Pi.single j 1) (Pi.single i 1)) + 16 * bil 4 x (Pi.single i 1) (Pi.single j 1) ≤ ↑c * (bil 4 (ents s S) (Pi.single i 1) (Pi.single i 1) + bil 4 (ents s S) (Pi.single j 1) (Pi.single j 1))
  have w := mul_nonneg c.cast_nonneg ((B 0).nonneg (Pi.single i 1 + Pi.single j 1))
  --> w : 0 ≤ ↑c * bil 4 (ents s S) (Pi.single i 1 + Pi.single j 1) (Pi.single i 1 + Pi.single j 1)
  simp only [bil_add_left, bil_add_right, bil_single, hi, hj] at u w
  --> u : 8 * (1 * 1 * ents s S i j - 1 * 1 * ents s S j i) + 16 * (1 * 1 * x i j) ≤ ↑c * (1 * 1 * ents s S i i + 1 * 1 * ents s S j j)
  --> w : 0 ≤ ↑c * (1 * 1 * ents s S i i + 1 * 1 * ents s S j i + (1 * 1 * ents s S i j + 1 * 1 * ents s S j j))
  have sub (a b : ℕ) (z : ℝ) (h : 0 ≤ z + 3 / 2) (e : (a : ℝ) - b = (z + 3 / 2) * 2 ^ (s + 4)) : num (s + 4) (a - b) = z := by
    rw [num, Nat.cast_sub (Nat.cast_le.1 (sub_nonneg.1 (e.ge.trans' (by positivity)))), e]; /-> ⊢ (z + 3 / 2) * 2 ^ (s + 4) / 2 ^ (s + 4) - 3 / 2 = z -/ field
  split_ifs <;> exact sub _ _ _ (by linarith [dg i hi, dg j hj, abs_le.1 (hx i j).2, (hx i j).1]) (by push_cast [ents, ent]; field)

theorem near_of_enc (h : Enc x fun Y => Holds s 4 S (cutU 0 Y + cutV 0 Y) (cutV 0 Y - cutU 0 Y)) : Near (s + 4) (k_near (2 ^ s) S) x := by
  refine convexHull_min (fun x h => near_one h.1 fun b pos => ?_) near_convex h
  --> h✝ : Enc x✝ fun Y => Holds s 4 S (cutU 0 Y + cutV 0 Y) (cutV 0 Y - cutU 0 Y)
  --> h : x ∈ {x' | (∀ (i j : ℕ), x' j i = -x' i j ∧ |x' i j| ≤ 1) ∧ ∀ (y : ℕ → ℝ), ∃ Y, (fun Y => …) Y ∧ CorEq 4 (-x') (m_ccor 0) Y ∧ ∀ i < 4, cutU 0 Y i + cutV 0 Y i = y i}
  --> b : ℕ → ℝ;  pos : 0 < S 4 0
  --> ⊢ Ball 4 (↑(S 4 0) / 2 ^ s) (fun i j => ent s (S i j)) b fun i => -dot 4 b (x i)
  obtain ⟨Y, H, e, k⟩ := h.2 b
  --> Y : ℕ → ℝ;  H : Holds s 4 S (cutU 0 Y + cutV 0 Y) (cutV 0 Y - cutU 0 Y)
  --> e : CorEq 4 (-x) (m_ccor 0) Y;  k : ∀ i < 4, cutU 0 Y i + cutV 0 Y i = b i
  refine (H pos).congr (by simp) k fun i hi => (e i hi).trans ?_
  --> i : ℕ;  hi : i < 4
  --> ⊢ ∑ j ∈ range 4, (-x) i j * (cval Y (m_ccor 0 j 0) + cval Y (m_ccor 0 j 1)) = -dot 4 b (x i)
  simp [dot, sum_range, ← k, cutU, cutV, mul_comm]

end SG.Kern
end

section -- Kern.Word
/-! Arithmetic on words with two lanes of 24 fractional bits (helper2). -/

namespace SG.Kern
open Numerics Finset
set_option maxHeartbeats 200000
set_option maxRecDepth 10000
set_option autoImplicit false
noncomputable section

variable {a b c d e f i k l m n p r s u x y : ℕ} {A : Mat} {T Y U : ℕ → ℕ} {Z : ℕ → ℝ}

def opd (k : ℕ) : ℝ := k / 2 ^ 24 - 16
def dvs (k : ℕ) : ℝ := 2 ^ 29 / k

theorem lane_zero : x % 4294967296 = k_lane x 0 := by simp [k_lane]
theorem lane_one : x / 4294967296 = k_lane x 1 := by simp [k_lane]
theorem lane_lt (h : x < 2 ^ 64) (l : ℕ) : k_lane x l < 2 ^ 32 := by unfold k_lane; /-> ⊢ (if l % 2 = 0 then x % 4294967296 else x / 4294967296) < 2 ^ 32 -/ split_ifs <;> omega

theorem pair_lt : pad% 24 k_pair x y < 2 ^ 64 := by simp only [k_pair]; /-> ⊢ (if 0 < x ∧ x < 4294967296 ∧ 0 < y ∧ y < 4294967296 then y % 4294967296 * 4294967296 + x else 7) < 2 ^ 64 -/ split_ifs <;> omega

theorem pair_lanes (e : a = pad% 24 k_pair x y) (h : a ≠ 7) : k_lane a 0 = x ∧ k_lane a 1 = y ∧ x ≠ 0 ∧ y ≠ 0 := by
  simp only [k_pair, ← lane_zero, ← lane_one] at e ⊢; /-> e : a = if 0 < x ∧ x < 4294967296 ∧ 0 < y ∧ y < 4294967296 then y % 4294967296 * 4294967296 + x else 7  ⊢ a % 4294967296 = x ∧ a / 4294967296 = y ∧ x ≠ 0 ∧ y ≠ 0 -/ split_ifs at e <;> omega

/-- The word `e` has what the descriptor `d` asks of `A`. -/
def Feeds (A : Mat) (d e : ℕ) : Prop := e < 2 ^ 64 ∧
  (e ≠ 7 → ∀ l < 2, |ent 24 (k_lane e l) - fetch (1 / 2 ^ 27) A (k_lane d l)| ≤ (k_lane d l % 2 : ℕ) / 2 ^ 25)

theorem feeds_zero : Feeds A 0 9223372039002259456 := ⟨by omega, fun _ l _ => by norm_num [k_lane, fetch, ent]⟩

theorem feeds_fetch {S : ℕ → ℕ → ℕ} (h : ∀ i j, S i j < 2 ^ 32 → |ents 24 S i j - A i j| ≤ 1 / 2 ^ 25) :
    Feeds A d (k_fetch d S) := by
  unfold k_fetch; extract_lets get
  --> get : ℕ → ℕ
  --> ⊢ Feeds A d (k_pair f_z f_z f_z f_z f_z f_z f_z f_z f_z f_z f_z f_z f_z f_z f_z f_z f_z f_z f_z f_z f_z f_z f_z f_z (get (d % 4294967296)) (get (d / 4294967296)))
  refine ⟨pair_lt, fun ne l hl => ?_⟩
  --> ne : k_pair f_z f_z f_z f_z f_z f_z f_z f_z f_z f_z f_z f_z f_z f_z f_z f_z f_z f_z f_z f_z f_z f_z f_z f_z (get (d % 4294967296)) (get (d / 4294967296)) ≠ 7
  --> l : ℕ;  hl : l < 2
  --> ⊢ |ent 24 (k_lane … l) - fetch (1 / 2 ^ 27) A (k_lane d l)| ≤ ↑(k_lane d l % 2) / 2 ^ 25
  have k (f : ℕ) (ne : get f ≠ 0) (lt : get f < 2 ^ 32) : |ent 24 (get f) - fetch (1 / 2 ^ 27) A f| ≤ (f % 2 : ℕ) / 2 ^ 25 := by
    have tw (x : ℕ) (ne : k_twist 4294967296 (f / 2 + 1) x ≠ 0) : ent 24 (k_twist 4294967296 (f / 2 + 1) x) = m_sign (f / 2) * ent 24 x := by
      unfold k_twist m_sign at *
      --> ne : (if (f / 2 + 1) % 2 = 1 then x else 4294967296 - x) ≠ 0
      --> ⊢ ent 24 (if (f / 2 + 1) % 2 = 1 then x else 4294967296 - x) = (if f / 2 % 2 = 0 then 1 else -1) * ent 24 x
      split_ifs at ne ⊢ <;> first | omega | rw [one_mul] | push_cast [ent, show x ≤ 4294967296 by omega]; ring
    simp only [get, k_ext] at ne lt ⊢
    --> ne : k_twist 4294967296 (f / 2 + 1) ((if f % 2 = 1 then if f % 2 = 1 then S (f / 4 % 128) (f / 512 % 128) else 0 else 2147483648 + f / 4 % 128 * 4194304) + f / 65536) ≠ 0
    --> lt : k_twist 4294967296 (f / 2 + 1) ((if f % 2 = 1 then if f % 2 = 1 then S (f / 4 % 128) (f / 512 % 128) else 0 else 2147483648 + f / 4 % 128 * 4194304) + f / 65536) < 2 ^ 32
    --> ⊢ |ent 24 (k_twist 4294967296 (f / 2 + 1) ((if f % 2 = 1 then if f % 2 = 1 then S (f / 4 % 128) (f / 512 % 128) else 0 else 2147483648 + f / 4 % 128 * 4194304) + f / 65536)) - fetch (1 / 2 ^ 27) A f| ≤ ↑(f % 2) / 2 ^ 25
    rw [tw _ ne, fetch, ← mul_sub, abs_mul, abs_m_sign]
    --> ⊢ 1 * |ent 24 … - ((if f % 2 = 1 then A (f / 4 % 128) (f / 512 % 128) else ↑(f / 4 % 128) / 4) + ↑(f / 65536) * (8 * (1 / 2 ^ 27)))| ≤ ↑(f % 2) / 2 ^ 25
    obtain e | e := f.mod_two_eq_zero_or_one <;> push_cast [e, ent, one_mul, abs_le]
    --> e : f % 2 = 0
    --> ⊢ -(0 / 2 ^ 25) ≤ (2147483648 + ↑(f / 4 % 128) * 4194304 + ↑(f / 65536)) / 2 ^ 24 - 128 - (↑(f / 4 % 128) / 4 + ↑(f / 65536) * (8 * (1 / 2 ^ 27))) ∧ (2147483648 + ↑(f / 4 % 128) * 4194304 + ↑(f / 65536)) / 2 ^ 24 - 128 - (↑(f / 4 % 128) / 4 + ↑(f / 65536) * (8 * (1 / 2 ^ 27))) ≤ 0 / 2 ^ 25
    · constructor <;> linarith only
    --> e : f % 2 = 1
    --> ⊢ -(1 / 2 ^ 25) ≤ (↑(S (f / 4 % 128) (f / 512 % 128)) + ↑(f / 65536)) / 2 ^ 24 - 128 - (A (f / 4 % 128) (f / 512 % 128) + ↑(f / 65536) * (8 * (1 / 2 ^ 27))) ∧ (↑(S (f / 4 % 128) (f / 512 % 128)) + ↑(f / 65536)) / 2 ^ 24 - 128 - (A (f / 4 % 128) (f / 512 % 128) + ↑(f / 65536) * (8 * (1 / 2 ^ 27))) ≤ 1 / 2 ^ 25
    have := abs_le.1 (h (f / 4 % 128) (f / 512 % 128) (by rw [if_pos e, k_twist] at ne lt; split_ifs at ne lt <;> omega))
    --> this : -(1 / 2 ^ 25) ≤ ents 24 S (f / 4 % 128) (f / 512 % 128) - A (f / 4 % 128) (f / 512 % 128) ∧ ents 24 S (f / 4 % 128) (f / 512 % 128) - A (f / 4 % 128) (f / 512 % 128) ≤ 1 / 2 ^ 25
    rw [ents, ent] at this; /-> this : -(1 / 2 ^ 25) ≤ ↑(S (f / 4 % 128) (f / 512 % 128)) / 2 ^ 24 - 128 - A (f / 4 % 128) (f / 512 % 128) ∧ ↑(S (f / 4 % 128) (f / 512 % 128)) / 2 ^ 24 - 128 - A (f / 4 % 128) (f / 512 % 128) ≤ 1 / 2 ^ 25 -/ constructor <;> linarith only [this.1, this.2]
  clear_value get
  obtain ⟨a, b, c, d⟩ := pair_lanes rfl ne
  --> ne : k_pair f_z f_z f_z f_z f_z f_z f_z f_z f_z f_z f_z f_z f_z f_z f_z f_z f_z f_z f_z f_z f_z f_z f_z f_z (get (d✝ % 4294967296)) (get (d✝ / 4294967296)) ≠ 7
  --> a : k_lane (k_pair f_z f_z f_z f_z f_z f_z f_z f_z f_z f_z f_z f_z f_z f_z f_z f_z f_z f_z f_z f_z f_z f_z f_z f_z (get (d✝ % 4294967296)) (get (d✝ / 4294967296))) 0 = get (d✝ % 4294967296)
  --> b : k_lane (k_pair f_z f_z f_z f_z f_z f_z f_z f_z f_z f_z f_z f_z f_z f_z f_z f_z f_z f_z f_z f_z f_z f_z f_z f_z (get (d✝ % 4294967296)) (get (d✝ / 4294967296))) 1 = get (d✝ / 4294967296)
  --> c : get (d✝ % 4294967296) ≠ 0;  d : get (d✝ / 4294967296) ≠ 0
  --> ⊢ |ent 24 (k_lane (k_pair f_z f_z f_z f_z f_z f_z f_z f_z f_z f_z f_z f_z f_z f_z f_z f_z f_z f_z f_z f_z f_z f_z f_z f_z (get (d✝ % 4294967296)) (get (d✝ / 4294967296))) l) - fetch (1 / 2 ^ 27) A (k_lane d✝ l)| ≤ ↑(k_lane d✝ l % 2) / 2 ^ 25
  interval_cases l
  --> hl : 0 < 2
  --> ⊢ |ent 24 (k_lane … 0) - fetch (1 / 2 ^ 27) A (k_lane d✝ 0)| ≤ ↑(k_lane d✝ 0 % 2) / 2 ^ 25
  · rw [a, ← lane_zero]; /-> ⊢ |ent 24 (get (d✝ % 4294967296)) - fetch (1 / 2 ^ 27) A (d✝ % 4294967296)| ≤ ↑(d✝ % 4294967296 % 2) / 2 ^ 25 -/ exact k _ c (a ▸ lane_lt pair_lt _)
  --> hl : 1 < 2
  --> ⊢ |ent 24 (k_lane … 1) - fetch (1 / 2 ^ 27) A (k_lane d✝ 1)| ≤ ↑(k_lane d✝ 1 % 2) / 2 ^ 25
  · rw [b, ← lane_one]; /-> ⊢ |ent 24 (get (d✝ / 4294967296)) - fetch (1 / 2 ^ 27) A (d✝ / 4294967296)| ≤ ↑(d✝ / 4294967296 % 2) / 2 ^ 25 -/ exact k _ d (b ▸ lane_lt pair_lt _)

theorem merge_eq (h : e = pad% 64 k_merge a c k) (ne : e ≠ 7) (lt : a < 2 ^ 64) (hl : l < 2) :
    e < 2 ^ 64 ∧ a ≠ 7 ∧ ent 24 (k_lane e l) = (if k = 0 then 0 else ent 24 (k_lane c l)) + ent 24 (k_lane a l) := by
  simp only [k_merge] at h
  --> h : e = if k = 0 then a else if a = 7 then 7 else k_pair f_z f_z f_z f_z f_z f_z f_z f_z f_z f_z f_z f_z f_z f_z f_z f_z f_z f_z f_z f_z f_z f_z f_z f_z (a % 4294967296 + c % 4294967296 - 2147483648) (a / 4294967296 + c / 4294967296 - 2147483648)
  split_ifs at h ⊢ with _ z
  --> _ : k = 0;  h : e = a  ⊢ e < 2 ^ 64 ∧ a ≠ 7 ∧ ent 24 (k_lane e l) = 0 + ent 24 (k_lane a l)
  · subst h; /-> lt : e < 2 ^ 64  ⊢ e < 2 ^ 64 ∧ e ≠ 7 ∧ ent 24 (k_lane e l) = 0 + ent 24 (k_lane e l) -/ exact ⟨lt, ne, (zero_add _).symm⟩
  --> _ : ¬k = 0;  z : a = 7;  h : e = 7
  --> ⊢ e < 2 ^ 64 ∧ a ≠ 7 ∧ ent 24 (k_lane e l) = ent 24 (k_lane c l) + ent 24 (k_lane a l)
  · omega
  --> _ : ¬k = 0;  z : ¬a = 7
  --> h : e = k_pair f_z f_z f_z f_z f_z f_z f_z f_z f_z f_z f_z f_z f_z f_z f_z f_z f_z f_z f_z f_z f_z f_z f_z f_z (a % 4294967296 + c % 4294967296 - 2147483648) (a / 4294967296 + c / 4294967296 - 2147483648)
  --> ⊢ e < 2 ^ 64 ∧ a ≠ 7 ∧ ent 24 (k_lane e l) = ent 24 (k_lane c l) + ent 24 (k_lane a l)
  refine ⟨h ▸ pair_lt, z, ?_⟩
  --> ⊢ ent 24 (k_lane e l) = ent 24 (k_lane c l) + ent 24 (k_lane a l)
  replace h := pair_lanes h ne
  --> h : k_lane e 0 = a % 4294967296 + c % 4294967296 - 2147483648 ∧ k_lane e 1 = a / 4294967296 + c / 4294967296 - 2147483648 ∧ a % 4294967296 + c % 4294967296 - 2147483648 ≠ 0 ∧ a / 4294967296 + c / 4294967296 - 2147483648 ≠ 0
  simp only [lane_zero, lane_one] at h
  --> h : k_lane e 0 = k_lane a 0 + k_lane c 0 - 2147483648 ∧ k_lane e 1 = k_lane a 1 + k_lane c 1 - 2147483648 ∧ k_lane a 0 + k_lane c 0 - 2147483648 ≠ 0 ∧ k_lane a 1 + k_lane c 1 - 2147483648 ≠ 0
  have k : k_lane e l + 2 ^ 31 = k_lane c l + k_lane a l := by interval_cases l <;> omega
  rify at k
  --> k : ↑(k_lane e l) + 2 ^ 31 = ↑(k_lane c l) + ↑(k_lane a l)
  unfold ent; /-> ⊢ ↑(k_lane e l) / 2 ^ 24 - 128 = ↑(k_lane c l) / 2 ^ 24 - 128 + (↑(k_lane a l) / 2 ^ 24 - 128) -/ linarith only [k]

theorem scale_err (hy : y = pad% 40 k_scale e i) (ne : y ≠ 536870912) (hi : 2 ^ 29 ≤ 4 * i) :
    y < 4294967296 ∧ |opd y * dvs i + ent 24 e - 16 / 2 ^ 27| ≤ 16 / 2 ^ 27 := by
  obtain ⟨lt, k⟩ : y < 4294967296 ∧ y * 2 ^ 29 + e * i ≤ i * 2 ^ 31 + 2 ^ 57 + 2 ^ 29 ∧ i * 2 ^ 31 + 2 ^ 57 ≤ y * 2 ^ 29 + e * i := by
    rw [k_scale] at hy; /-> hy : y = if i * 4 + 268435456 < e * i / 536870912 ∨ 536870912 ≤ i * 4 + 268435456 - e * i / 536870912 then 536870912 else i * 4 + 268435456 - e * i / 536870912 -/ split_ifs at hy <;> omega
  clear hy
  have pos : (0 : ℝ) < i := Nat.cast_pos.2 (by omega)
  rify at k hi
  --> k : ↑y * 2 ^ 29 + ↑e * ↑i ≤ ↑i * 2 ^ 31 + 2 ^ 57 + 2 ^ 29 ∧ ↑i * 2 ^ 31 + 2 ^ 57 ≤ ↑y * 2 ^ 29 + ↑e * ↑i
  --> hi : 2 ^ 29 ≤ 4 * ↑i
  rw [dvs, ← mul_div_assoc, div_add' _ _ _ pos.ne', div_sub' pos.ne', abs_le, div_le_iff₀ pos, le_div_iff₀ pos, opd, ent]
  --> ⊢ y < 4294967296 ∧ -(16 / 2 ^ 27) * ↑i ≤ (↑y / 2 ^ 24 - 16) * 2 ^ 29 + (↑e / 2 ^ 24 - 128) * ↑i - ↑i * (16 / 2 ^ 27) ∧ (↑y / 2 ^ 24 - 16) * 2 ^ 29 + (↑e / 2 ^ 24 - 128) * ↑i - ↑i * (16 / 2 ^ 27) ≤ 16 / 2 ^ 27 * ↑i
  exact ⟨lt, by linarith, by linarith⟩

theorem inverse_err (h : x = pad% 120 k_inverse e) (ne : x ≠ 7) :
    e ≠ 0 ∧ 2 ^ 29 ≤ 4 * k_lane x 0 ∧ 2 ^ 29 ≤ 4 * k_lane x 1 ∧ |dvs (k_lane x 1) * dvs (k_lane x 0) - ent 24 e| ≤ 32 / 2 ^ 27 := by
  simp only [k_inverse] at h
  generalize hp : e - 2147483648 = p at h
  --> p : ℕ;  hp : e - 2147483648 = p
  --> h : x = if 1107296256 < p * max 128 (80 + 10066329600 / (p + 5592405)) ∧ p * max 128 (80 + 10066329600 / (p + 5592405)) ≤ 34359738368 then k_pair f_z f_z f_z f_z f_z f_z f_z f_z f_z f_z f_z f_z f_z f_z f_z f_z f_z f_z f_z f_z f_z f_z f_z f_z (max 128 (80 + 10066329600 / (p + 5592405)) * 1048576) (4611686018427387904 / (p * max 128 (80 + 10066329600 / (p + 5592405))) + 1) else 7
  generalize ha : max 128 _ = a at h
  --> a : ℕ;  ha : max 128 (80 + 10066329600 / (p + 5592405)) = a
  --> h : x = if 1107296256 < p * a ∧ p * a ≤ 34359738368 then k_pair f_z f_z f_z f_z f_z f_z f_z f_z f_z f_z f_z f_z f_z f_z f_z f_z f_z f_z f_z f_z f_z f_z f_z f_z (a * 1048576) (4611686018427387904 / (p * a) + 1) else 7
  replace ha : 128 ≤ a := ha ▸ le_max_left ..
  split_ifs at h with c; swap; /-> c : ¬(1107296256 < p * a ∧ p * a ≤ 34359738368);  h : x = 7 -/ omega
  --> c : 1107296256 < p * a ∧ p * a ≤ 34359738368
  --> h : x = k_pair f_z f_z f_z f_z f_z f_z f_z f_z f_z f_z f_z f_z f_z f_z f_z f_z f_z f_z f_z f_z f_z f_z f_z f_z (a * 1048576) (4611686018427387904 / (p * a) + 1)
  obtain ⟨e0, e1, -⟩ := pair_lanes h ne
  --> e0 : k_lane x 0 = a * 1048576;  e1 : k_lane x 1 = 4611686018427387904 / (p * a) + 1
  have k := floor_bounds 4611686018427387904 (p * a) (by omega)
  --> k : ↑(4611686018427387904 / (p * a)) * ↑(p * a) ≤ ↑4611686018427387904 ∧ ↑4611686018427387904 + 1 ≤ ↑(4611686018427387904 / (p * a)) * ↑(p * a) + ↑(p * a)
  have lo : 134217728 ≤ 4611686018427387904 / (p * a) := (Nat.le_div_iff_mul_le (by omega)).2 (by omega)
  rw [e0, e1]; clear e0 e1 h
  --> ⊢ e ≠ 0 ∧ 2 ^ 29 ≤ 4 * (a * 1048576) ∧ 2 ^ 29 ≤ 4 * (4611686018427387904 / (p * a) + 1) ∧ |dvs (4611686018427387904 / (p * a) + 1) * dvs (a * 1048576) - ent 24 e| ≤ 32 / 2 ^ 27
  generalize _ / (p * a) = b at *
  --> b : ℕ;  k : ↑b * ↑(p * a) ≤ ↑4611686018427387904 ∧ ↑4611686018427387904 + 1 ≤ ↑b * ↑(p * a) + ↑(p * a)
  --> lo : 134217728 ≤ b
  --> ⊢ e ≠ 0 ∧ 2 ^ 29 ≤ 4 * (a * 1048576) ∧ 2 ^ 29 ≤ 4 * (b + 1) ∧ |dvs (b + 1) * dvs (a * 1048576) - ent 24 e| ≤ 32 / 2 ^ 27
  have := Nat.pos_of_mul_pos_right c.1.pos
  --> this : 0 < p
  have le : p ≤ 4 * b := by have := Nat.mul_le_mul_left p ha; /-> this : p * 128 ≤ p * a -/ omega
  refine ⟨by omega, by omega, by omega, ?_⟩
  --> ⊢ |dvs (b + 1) * dvs (a * 1048576) - ent 24 e| ≤ 32 / 2 ^ 27
  replace hp : e = p + 2 ^ 31 := by omega
  replace le := Nat.mul_le_mul_right a le
  --> le : p * a ≤ 4 * b * a
  rw [dvs, dvs, div_mul_div_comm, div_sub' (by positivity), abs_le, div_le_iff₀ (by positivity), le_div_iff₀ (by positivity), ent, hp]
  --> ⊢ -(32 / 2 ^ 27) * (↑(b + 1) * ↑(a * 1048576)) ≤ 2 ^ 29 * 2 ^ 29 - ↑(b + 1) * ↑(a * 1048576) * (↑(p + 2 ^ 31) / 2 ^ 24 - 128) ∧ 2 ^ 29 * 2 ^ 29 - ↑(b + 1) * ↑(a * 1048576) * (↑(p + 2 ^ 31) / 2 ^ 24 - 128) ≤ 32 / 2 ^ 27 * (↑(b + 1) * ↑(a * 1048576))
  rify at k le ⊢
  --> k : ↑b * (↑p * ↑a) ≤ 4611686018427387904 ∧ 4611686018427387904 + 1 ≤ ↑b * (↑p * ↑a) + ↑p * ↑a
  --> le : ↑p * ↑a ≤ 4 * ↑b * ↑a
  --> ⊢ -(32 / 2 ^ 27) * ((↑b + 1) * (↑a * 1048576)) ≤ 2 ^ 29 * 2 ^ 29 - (↑b + 1) * (↑a * 1048576) * ((↑p + 2 ^ 31) / 2 ^ 24 - 128) ∧ 2 ^ 29 * 2 ^ 29 - (↑b + 1) * (↑a * 1048576) * ((↑p + 2 ^ 31) / 2 ^ 24 - 128) ≤ 32 / 2 ^ 27 * ((↑b + 1) * (↑a * 1048576))
  constructor <;> linarith only [k.1, k.2, le, a.cast_nonneg (α := ℝ), show (0 : ℝ) ≤ a * b by positivity]

theorem ite_lt {c : Prop} [Decidable c] (_ : a < 2 ^ 64) (_ : b < 2 ^ 64) : (if c then a else b) < 2 ^ 64 := by split <;> assumption

theorem factor_lt : k_factor k a b c d < 2 ^ 64 := by
  rw [k_factor, k_inverse, k_second]; exact ite_lt (ite_lt pair_lt (by omega)) (ite_lt pair_lt (ite_lt pair_lt (by omega)))

abbrev lanes (F : ℕ → ℝ) (T : ℕ → ℕ) : Mat := fun p l => F (k_lane (T p) l)

/-- The checksums `x`, `y` and the raw sum `u`, which has the bias `m`, stand for `z`. -/
def Sums (m x y u : ℕ) (z : ℝ) : Prop := (2 ^ 36 ≤ x ∧ 2 ^ 36 ≤ y ∧ m ≤ u) ∧ z = (u - m) / 2 ^ 48 - (2 ^ 39 - x - y) / 2 ^ 20

theorem fin_err {z : ℝ} (H : Sums m x y u z) (h : f = pad% 40 k_fin x s r e) (ok : f / 4294967296 = n) (lt : e < 2 ^ 32) (hs : s + c = y) (hr : u + d = r) :
    |ent 24 (f % 4294967296) + ent 24 e - z - (m + d - 2 ^ 23) / 2 ^ 48 + c / 2 ^ 20 + 256 * (n - 2047)| ≤ 4 / 2 ^ 27 := by
  have k := floor_bounds r 16777216 (by omega)
  --> k : ↑(r / 16777216) * ↑16777216 ≤ ↑r ∧ ↑r + 1 ≤ ↑(r / 16777216) * ↑16777216 + ↑16777216
  have := H.1
  --> this : 2 ^ 36 ≤ x ∧ 2 ^ 36 ≤ y ∧ m ≤ u
  rw [k_fin] at h
  --> h : f = (x + s) * 16 - e + r / 16777216
  generalize r / 16777216 = q at h k
  --> q : ℕ;  h : f = (x + s) * 16 - e + q;  k : ↑q * ↑16777216 ≤ ↑r ∧ ↑r + 1 ≤ ↑q * ↑16777216 + ↑16777216
  replace h : f % 4294967296 + 2 ^ 32 * n + e = 16 * (x + s) + q := by omega
  generalize f % 4294967296 = b at h ⊢
  --> b : ℕ;  h : b + 2 ^ 32 * n + e = 16 * (x + s) + q
  --> ⊢ |ent 24 b + ent 24 e - z - (↑m + ↑d - 2 ^ 23) / 2 ^ 48 + ↑c / 2 ^ 20 + 256 * (↑n - 2047)| ≤ 4 / 2 ^ 27
  rify at h hs hr k
  --> k : ↑q * 16777216 ≤ ↑r ∧ ↑r + 1 ≤ ↑q * 16777216 + 16777216
  --> h : ↑b + 2 ^ 32 * ↑n + ↑e = 16 * (↑x + ↑s) + ↑q;  hs : ↑s + ↑c = ↑y;  hr : ↑u + ↑d = ↑r
  rw [abs_le, ent, ent, H.2]; /-> ⊢ -(4 / 2 ^ 27) ≤ ↑b / 2 ^ 24 - 128 + (↑e / 2 ^ 24 - 128) - ((↑u - ↑m) / 2 ^ 48 - (2 ^ 39 - ↑x - ↑y) / 2 ^ 20) - (↑m + ↑d - 2 ^ 23) / 2 ^ 48 + ↑c / 2 ^ 20 + 256 * (↑n - 2047) ∧ ↑b / 2 ^ 24 - 128 + (↑e / 2 ^ 24 - 128) - ((↑u - ↑m) / 2 ^ 48 - (2 ^ 39 - ↑x - ↑y) / 2 ^ 20) - (↑m + ↑d - 2 ^ 23) / 2 ^ 48 + ↑c / 2 ^ 20 + 256 * (↑n - 2047) ≤ 4 / 2 ^ 27 -/ constructor <;> linarith only [h, hs, hr, k.1, k.2]

theorem passes {c : Prop} [Decidable c] (h : a = if c then b else x) (ne : a ≠ b) : ¬c ∧ a = x := by split_ifs at h <;> tauto

theorem join_lanes (x y : ℕ) : pad% 20 k_join x y < 2 ^ 64 ∧ k_lane (pad% 20 k_join x y) 0 = x % 4294967296 ∧ k_lane (pad% 20 k_join x y) 1 = y % 4294967296 := by
  rw [k_join, ← lane_zero, ← lane_one]; /-> ⊢ y % 4294967296 * 4294967296 + x % 4294967296 < 2 ^ 64 ∧ (y % 4294967296 * 4294967296 + x % 4294967296) % 4294967296 = x % 4294967296 ∧ (y % 4294967296 * 4294967296 + x % 4294967296) / 4294967296 = y % 4294967296 -/ omega

theorem plain_err (H : ∀ l, Sums 72057594029539328 s (Y l) (U l) (Z l)) (lt : e < 2 ^ 64)
    (h : f = pad% 48 k_plain (pad% 40 k_fin s (Y 0) (U 0) (e % 4294967296)) (pad% 40 k_fin s (Y 1) (U 1) (e / 4294967296))) (ne : f ≠ 7) (hl : l < 2) :
    |ent 24 (k_lane f l) - (ent 24 (k_lane e l) - Z l)| ≤ 4 / 2 ^ 27 := by
  have k (F : ℕ → ℕ) (h : f = pad% 48 k_plain (F 0) (F 1)) : F l / 4294967296 = 2048 ∧ ent 24 (k_lane f l) + ent 24 (F l % 4294967296) = -8 / 2 ^ 27 := by
    rw [k_plain, k_join] at h
    --> h : f = if F 0 / 4294967296 ≠ 2048 ∨ F 1 / 4294967296 ≠ 2048 then 7 else 18446744073709551615 - (F 1 % 4294967296 * 4294967296 + F 0 % 4294967296)
    replace h := passes h ne
    --> h : ¬(F 0 / 4294967296 ≠ 2048 ∨ F 1 / 4294967296 ≠ 2048) ∧ f = …
    obtain ⟨a, b⟩ : F l / 4294967296 = 2048 ∧ k_lane f l + F l % 4294967296 = 4294967295 := by
      interval_cases l <;> simp only [← lane_zero, ← lane_one] <;> omega
    generalize F l % 4294967296 = x at b ⊢
    --> x : ℕ;  b : k_lane f l + x = 4294967295
    --> ⊢ F l / 4294967296 = 2048 ∧ ent 24 (k_lane f l) + ent 24 x = -8 / 2 ^ 27
    rify at b; /-> b : ↑(k_lane f l) + ↑x = 4294967295 -/ exact ⟨a, by unfold ent; /-> ⊢ ↑(k_lane f l) / 2 ^ 24 - 128 + (↑x / 2 ^ 24 - 128) = -8 / 2 ^ 27 -/ linarith only [b]⟩
  rw [@lane_zero e, @lane_one e] at h
  obtain ⟨a, b⟩ := k (fun l => pad% 40 k_fin s (Y l) (U l) (k_lane e l)) h
  --> a : k_fin f_z f_z f_z f_z f_z f_z f_z f_z f_z f_z f_z f_z f_z f_z f_z f_z f_z f_z f_z f_z f_z f_z f_z f_z f_z f_z f_z f_z f_z f_z f_z f_z f_z f_z f_z f_z f_z f_z f_z f_z s (Y l) (U l) (k_lane e l) / 4294967296 = 2048
  --> b : ent 24 (k_lane f l) + ent 24 (k_fin f_z f_z f_z f_z f_z f_z f_z f_z f_z f_z f_z f_z f_z f_z f_z f_z f_z f_z f_z f_z f_z f_z f_z f_z f_z f_z f_z f_z f_z f_z f_z f_z f_z f_z f_z f_z f_z f_z f_z f_z s (Y l) (U l) (k_lane e l) % 4294967296) = -8 / 2 ^ 27
  have c := fin_err (H l) rfl a (lane_lt lt _) (add_zero _) (add_zero _)
  --> c : |ent 24 (k_fin f_z f_z f_z f_z f_z f_z f_z f_z f_z f_z f_z f_z f_z f_z f_z f_z f_z f_z f_z f_z f_z f_z f_z f_z f_z f_z f_z f_z f_z f_z f_z f_z f_z f_z f_z f_z f_z f_z f_z f_z s (Y l) (U l) (k_lane e l) % 4294967296) + ent 24 (k_lane e l) - Z l - (↑72057594029539328 + ↑0 - 2 ^ 23) / 2 ^ 48 + ↑0 / 2 ^ 20 + 256 * (↑2048 - 2047)| ≤ 4 / 2 ^ 27
  push_cast [abs_le] at c ⊢; /-> ⊢ -(4 / 2 ^ 27) ≤ … ∧ ent 24 (k_lane f l) - (ent 24 (k_lane e l) - Z l) ≤ 4 / 2 ^ 27 -/ constructor <;> linarith only [b, c.1, c.2]

theorem tri_err (H : ∀ l, Sums 72057594079870976 s (Y l) (U l) (Z l)) (lt : e < 2 ^ 64)
    (h : T p = pad% 280 k_tri (pad% 40 k_fin s (Y 0) (U 0) (e % 4294967296)) s (Y 1) (U 1) (e / 4294967296) (T (r - 2)) (T r)) (ne : T p ≠ 7) (hl : l < 2)
    (big : 2 ^ 29 ≤ 4 * k_lane (T (r - 2)) 0 ∧ 2 ^ 29 ≤ 4 * k_lane (T r) 1) :
    |dot 2 (lanes opd T p) (corner (lanes opd T) (lanes dvs T) r l) - (ent 24 (k_lane e l) - Z l)| ≤ 20 / 2 ^ 27 := by
  unfold k_tri at h
  extract_lets x at h
  --> x : ℕ
  clear_value (hx : x = _)
  obtain ⟨z, h⟩ := passes h ne
  --> z : ¬x = 536870912
  obtain ⟨a, hx⟩ := passes hx z
  --> a : ¬k_fin f_z f_z f_z f_z f_z f_z f_z f_z f_z f_z f_z f_z f_z f_z f_z f_z f_z f_z f_z f_z f_z f_z f_z f_z f_z f_z f_z f_z f_z f_z f_z f_z f_z f_z f_z f_z f_z f_z f_z f_z s (Y 0) (U 0) (e % 4294967296) / 4294967296 ≠ 2048
  --> hx : x = k_scale f_z f_z f_z f_z f_z f_z f_z f_z f_z f_z f_z f_z f_z f_z f_z f_z f_z f_z f_z f_z f_z f_z f_z f_z f_z f_z f_z f_z f_z f_z f_z f_z f_z f_z f_z f_z f_z f_z f_z f_z (k_fin f_z f_z f_z f_z f_z f_z f_z f_z f_z f_z f_z f_z f_z f_z f_z f_z f_z f_z f_z f_z f_z f_z f_z f_z f_z f_z f_z f_z f_z f_z f_z f_z f_z f_z f_z f_z f_z f_z f_z f_z s (Y 0) (U 0) (e % 4294967296) % 4294967296) (T (r - 2) % 4294967296)
  rw [k_next] at h
  obtain ⟨c, h⟩ := passes h ne
  push Not at a c
  --> a : k_fin f_z f_z f_z f_z f_z f_z f_z f_z f_z f_z f_z f_z f_z f_z f_z f_z f_z f_z f_z f_z f_z f_z f_z f_z f_z f_z f_z f_z f_z f_z f_z f_z f_z f_z f_z f_z f_z f_z f_z f_z s (Y 0) (U 0) (e % 4294967296) / 4294967296 = 2048
  rw [← lane_zero, ← lane_one] at big
  --> big : 2 ^ 29 ≤ 4 * (T (r - 2) % 4294967296) ∧ 2 ^ 29 ≤ 4 * (T r / 4294967296)
  obtain ⟨xl, u⟩ := scale_err hx z big.1
  --> xl : x < 4294967296
  --> u : |opd x * dvs (T (r - 2) % 4294967296) + ent 24 (k_fin f_z f_z f_z f_z f_z f_z f_z f_z f_z f_z f_z f_z f_z f_z f_z f_z f_z f_z f_z f_z f_z f_z f_z f_z f_z f_z f_z f_z f_z f_z f_z f_z f_z f_z f_z f_z f_z f_z f_z f_z s (Y 0) (U 0) (e % 4294967296) % 4294967296) - 16 / 2 ^ 27| ≤ 16 / 2 ^ 27
  obtain ⟨yl, v⟩ := scale_err rfl c.2 big.2
  have le := (H 1).1
  --> le : 2 ^ 36 ≤ s ∧ 2 ^ 36 ≤ Y 1 ∧ 72057594079870976 ≤ U 1
  replace a := fin_err (H 0) rfl a (Nat.mod_lt _ (by decide)) (add_zero _) (add_zero _)
  --> a : |ent 24 (… % 4294967296) + ent 24 (e % 4294967296) - Z 0 - (↑72057594079870976 + ↑0 - 2 ^ 23) / 2 ^ 48 + ↑0 / 2 ^ 20 + 256 * (↑2048 - 2047)| ≤ 4 / 2 ^ 27
  have b := fin_err (H 1) (c := x + T r % 4294967296) rfl c.1 (lane_one.trans_lt (lane_lt lt _)) (by clear * - le xl; omega) rfl
  rw [← (congrArg (k_lane · 1) h).trans ((join_lanes ..).2.2.trans (Nat.mod_eq_of_lt yl))] at v
  --> v : |opd (k_lane (T p) 1) * dvs (T r / 4294967296) + ent 24 (k_fin f_z f_z f_z f_z f_z f_z f_z f_z f_z f_z f_z f_z f_z f_z f_z f_z f_z f_z f_z f_z f_z f_z f_z f_z f_z f_z f_z f_z f_z f_z f_z f_z f_z f_z f_z f_z f_z f_z f_z f_z s (Y 1 - x - T r % 4294967296) (U 1 + x * (T r % 4294967296)) (e / 4294967296) % 4294967296) - 16 / 2 ^ 27| ≤ 16 / 2 ^ 27
  rw [← (congrArg (k_lane · 0) h).trans ((join_lanes ..).2.1.trans (Nat.mod_eq_of_lt xl))] at b u v
  --> u : |opd (k_lane (T p) 0) * dvs (T (r - 2) % 4294967296) + … - 16 / 2 ^ 27| ≤ 16 / 2 ^ 27
  --> v : |… + ent 24 (k_fin f_z f_z f_z f_z f_z f_z f_z f_z f_z f_z f_z f_z f_z f_z f_z f_z f_z f_z f_z f_z f_z f_z f_z f_z f_z f_z f_z f_z f_z f_z f_z f_z f_z f_z f_z f_z f_z f_z f_z f_z s (Y 1 - k_lane (T p) 0 - T r % 4294967296) (U 1 + k_lane (T p) 0 * (T r % 4294967296)) (e / 4294967296) % 4294967296) - 16 / 2 ^ 27| ≤ 16 / 2 ^ 27
  clear * - a b u v hl
  simp only [lane_zero, lane_one, abs_le, opd, Nat.cast_add, Nat.cast_mul, Nat.cast_zero, Nat.cast_ofNat] at a b u v ⊢
  --> ⊢ -(20 / 2 ^ 27) ≤ … ∧ dot 2 (lanes opd T p) (corner (lanes opd T) (lanes dvs T) r l) - (ent 24 (k_lane e l) - Z l) ≤ 20 / 2 ^ 27
  interval_cases l <;> simp only [dot, sum_range_succ, sum_range_zero, corner, lanes, opd, one_ne_zero, if_true, if_false] <;> constructor <;> linarith

theorem flip_err (h : y = pad% 40 k_scale (4294967298 - e) i) (ne : y ≠ 536870912) (hi : 2 ^ 29 ≤ 4 * i) (lt : e < 2 ^ 32) : |opd y * dvs i - ent 24 e| ≤ 16 / 2 ^ 27 := by
  convert (scale_err h ne hi).2 using 2
  --> ⊢ opd y * dvs i - ent 24 e = opd y * dvs i + ent 24 (4294967298 - e) - 16 / 2 ^ 27
  rw [ent, ent, Nat.cast_sub (by clear h; omega)]; /-> ⊢ opd y * dvs i - (↑e / 2 ^ 24 - 128) = opd y * dvs i + ((↑4294967298 - ↑e) / 2 ^ 24 - 128) - 16 / 2 ^ 27 -/ ring

theorem factor_err (lt : ∀ p, T p < 2 ^ 64) (h : ∀ k < 4, letI r := p + min (k + 1) 2; T (p + (2 + k)) ≠ 7 ∧ T (p + (2 + k)) = k_factor k (T (r - 2)) (T (r - 1)) (T r) f) :
    k_lane (T (p + 3)) 1 + k_kappa 2147483648 (k_lane (T p) 0) (k_lane (T p) 1) (k_lane (T (p + 1)) 0) (k_lane (T (p + 1)) 1) = k_lane f 1 ∧
    (∀ d < 2, 2 ^ 29 ≤ 4 * k_lane (T (p + 4 + d - 2)) 0 ∧ 2 ^ 29 ≤ 4 * k_lane (T (p + 4 + d)) 1) ∧
    Close (1 / 2 ^ 27) (pivots (lanes opd T) (lanes dvs T) p) fun i => lanes (ent 24) T (p + i) := by
  obtain ⟨z0, e0⟩ := h 0 (by omega)
  --> z0 : T (p + (2 + 0)) ≠ 7
  --> e0 : T (p + (2 + 0)) = k_factor 0 (T (p + min (0 + 1) 2 - 2)) (T (p + min (0 + 1) 2 - 1)) (T (p + min (0 + 1) 2)) f
  obtain ⟨z1, e1⟩ := h 1 (by omega)
  --> z1 : T (p + (2 + 1)) ≠ 7
  --> e1 : T (p + (2 + 1)) = k_factor 1 (T (p + min (1 + 1) 2 - 2)) (T (p + min (1 + 1) 2 - 1)) (T (p + min (1 + 1) 2)) f
  obtain ⟨z2, e2⟩ := h 2 (by omega)
  --> z2 : T (p + (2 + 2)) ≠ 7
  --> e2 : T (p + (2 + 2)) = k_factor 2 (T (p + min (2 + 1) 2 - 2)) (T (p + min (2 + 1) 2 - 1)) (T (p + min (2 + 1) 2)) f
  obtain ⟨z3, e3⟩ := h 3 (by omega)
  --> z3 : T (p + (2 + 3)) ≠ 7
  --> e3 : T (p + (2 + 3)) = k_factor 3 (T (p + min (3 + 1) 2 - 2)) (T (p + min (3 + 1) 2 - 1)) (T (p + min (3 + 1) 2)) f
  simp only [k_factor, k_second, Nat.min_def, Nat.reduceLeDiff, Nat.reduceEqDiff, Nat.reduceAdd, if_true, if_false, lane_zero, lane_one,
    show ∀ x, k_lane x 2 = k_lane x 0 ∧ k_lane x 3 = k_lane x 1 by simp [k_lane], Nat.add_sub_cancel, show p + 2 - 1 = p + 1 from rfl] at e0 e1 e2 e3
  --> e1 : T (p + 3) = k_pair f_z f_z f_z f_z f_z f_z f_z f_z f_z f_z f_z f_z f_z f_z f_z f_z f_z f_z f_z f_z f_z f_z f_z f_z (k_lane (T (p + 2)) 1) (k_lane f 1 - k_kappa 2147483648 (k_lane (T p) 0) (k_lane (T p) 1) (k_lane (T (p + 1)) 0) (k_lane (T (p + 1)) 1))
  obtain ⟨low, left, -, z1⟩ := pair_lanes e1 z1
  --> low : k_lane (T (p + 3)) 0 = k_lane (T (p + 2)) 1
  --> left : k_lane (T (p + 3)) 1 = k_lane f 1 - k_kappa 2147483648 (k_lane (T p) 0) (k_lane (T p) 1) (k_lane (T (p + 1)) 0) (k_lane (T (p + 1)) 1)
  --> z1 : k_lane f 1 - k_kappa 2147483648 (k_lane (T p) 0) (k_lane (T p) 1) (k_lane (T (p + 1)) 0) (k_lane (T (p + 1)) 1) ≠ 0
  refine ⟨left ▸ Nat.sub_add_cancel (Nat.lt_of_sub_ne_zero z1).le, ?_⟩
  --> ⊢ (∀ d < 2, 2 ^ 29 ≤ 4 * k_lane (T (p + 4 + d - 2)) 0 ∧ 2 ^ 29 ≤ 4 * k_lane (T (p + 4 + d)) 1) ∧ Close (1 / 2 ^ 27) (pivots (lanes opd T) (lanes dvs T) p) fun i => lanes (ent 24) T (p + i)
  obtain ⟨z, e2⟩ := (ite_eq_iff.1 e2.symm).resolve_right (z2 ·.2.symm)
  obtain ⟨u, α, -⟩ := pair_lanes e2.symm z2
  --> u : k_lane (T (p + 4)) 0 = k_scale f_z f_z f_z f_z f_z f_z f_z f_z f_z f_z f_z f_z f_z f_z f_z f_z f_z f_z f_z f_z f_z f_z f_z f_z f_z f_z f_z f_z f_z f_z f_z f_z f_z f_z f_z f_z f_z f_z f_z f_z (4294967298 - k_lane (T p) 1) (k_lane (T (p + 2)) 1)
  obtain ⟨l, β, -⟩ := pair_lanes (e3.trans (if_pos z)) z3
  --> l : k_lane (T (p + 5)) 0 = k_scale f_z f_z f_z f_z f_z f_z f_z f_z f_z f_z f_z f_z f_z f_z f_z f_z f_z f_z f_z f_z f_z f_z f_z f_z f_z f_z f_z f_z f_z f_z f_z f_z f_z f_z f_z f_z f_z f_z f_z f_z (4294967298 - k_lane (T (p + 1)) 0) (k_lane (T (p + 2)) 0)
  obtain ⟨-, α0, β0, a⟩ := inverse_err e0 z0
  --> α0 : 2 ^ 29 ≤ 4 * k_lane (T (p + 2)) 0;  β0 : 2 ^ 29 ≤ 4 * k_lane (T (p + 2)) 1
  --> a : |dvs (k_lane (T (p + 2)) 1) * dvs (k_lane (T (p + 2)) 0) - ent 24 (k_lane (T p) 0)| ≤ 32 / 2 ^ 27
  rw [← u, ← l] at α β z
  have b := flip_err u z.1 β0 (lane_lt (lt _) _)
  --> b : |opd (k_lane (T (p + 4)) 0) * dvs (k_lane (T (p + 2)) 1) - ent 24 (k_lane (T p) 1)| ≤ 16 / 2 ^ 27
  have c := flip_err l z.2.1 α0 (lane_lt (lt _) _)
  --> c : |opd (k_lane (T (p + 5)) 0) * dvs (k_lane (T (p + 2)) 0) - ent 24 (k_lane (T (p + 1)) 0)| ≤ 16 / 2 ^ 27
  generalize he : k_lane (T (p + 1)) 1 + _ - _ = e at α β z
  --> e : ℕ
  --> he : k_lane (T (p + 1)) 1 + 16 * (k_lane (T (p + 4)) 0 + k_lane (T (p + 5)) 0) - (k_lane (T (p + 5)) 0 * k_lane (T (p + 4)) 0 + 72057594046316544) / 16777216 = e
  obtain ⟨z, α1, β1, d⟩ := inverse_err rfl z.2.2
  --> z : e ≠ 0
  simp only [← α, ← β, ← low] at a b c d α0 β0 α1 β1
  --> a : |dvs (k_lane (T (p + 3)) 0) * dvs (k_lane (T (p + 2)) 0) - ent 24 (k_lane (T p) 0)| ≤ 32 / 2 ^ 27
  --> b : |opd (k_lane (T (p + 4)) 0) * dvs (k_lane (T (p + 3)) 0) - ent 24 (k_lane (T p) 1)| ≤ 16 / 2 ^ 27
  --> d : |dvs (k_lane (T (p + 5)) 1) * dvs (k_lane (T (p + 4)) 1) - ent 24 e| ≤ 32 / 2 ^ 27
  --> β0 : 2 ^ 29 ≤ 4 * k_lane (T (p + 3)) 0;  α1 : 2 ^ 29 ≤ 4 * k_lane (T (p + 4)) 1
  --> β1 : 2 ^ 29 ≤ 4 * k_lane (T (p + 5)) 1
  clear * - a b c d α0 β0 α1 β1 he z
  refine ⟨fun d hd => by interval_cases d; exacts [⟨α0, α1⟩, ⟨β0, β1⟩], fun i hi l hl => ?_⟩
  --> i : ℕ;  hi : i < 2;  l : ℕ;  hl : l < 2
  --> ⊢ |pivots (lanes opd T) (lanes dvs T) p i l - (fun i => lanes (ent 24) T (p + i)) i l| ≤ (if i = l then 37 else 16) * (1 / 2 ^ 27)
  have e : |ent 24 e + lanes opd T (p + 5) 0 * lanes opd T (p + 4) 0 - lanes (ent 24) T (p + 1) 1| ≤ 4 / 2 ^ 27 := by
    unfold lanes; generalize k_lane (T (p + 5)) 0 = y, k_lane (T (p + 4)) 0 = x, k_lane (T (p + 1)) 1 = w at he ⊢
    --> y x w : ℕ;  he : w + 16 * (x + y) - (y * x + 72057594046316544) / 16777216 = e
    --> ⊢ |ent 24 e + opd y * opd x - ent 24 w| ≤ 4 / 2 ^ 27
    have k : e * 2 ^ 24 + y * x + 2 ^ 56 ≤ (w + 16 * (x + y)) * 2 ^ 24 + 2 ^ 23 ∧ (w + 16 * (x + y)) * 2 ^ 24 ≤ e * 2 ^ 24 + y * x + 2 ^ 56 + 2 ^ 23 := by omega
    rify at k; simp only [abs_le, ent, opd]; /-> k : ↑e * 2 ^ 24 + ↑y * ↑x + 2 ^ 56 ≤ (↑w + 16 * (↑x + ↑y)) * 2 ^ 24 + 2 ^ 23 ∧ (↑w + 16 * (↑x + ↑y)) * 2 ^ 24 ≤ ↑e * 2 ^ 24 + ↑y * ↑x + 2 ^ 56 + 2 ^ 23  ⊢ -(4 / 2 ^ 27) ≤ ↑e / 2 ^ 24 - 128 + (↑y / 2 ^ 24 - 16) * (↑x / 2 ^ 24 - 16) - (↑w / 2 ^ 24 - 128) ∧ ↑e / 2 ^ 24 - 128 + (↑y / 2 ^ 24 - 16) * (↑x / 2 ^ 24 - 16) - (↑w / 2 ^ 24 - 128) ≤ 4 / 2 ^ 27 -/ constructor <;> linarith only [k.1, k.2]
  simp only [abs_le] at a b c d e
  --> a : -(32 / 2 ^ 27) ≤ … ∧ dvs (k_lane (T (p + 3)) 0) * dvs (k_lane (T (p + 2)) 0) - ent 24 (k_lane (T p) 0) ≤ 32 / 2 ^ 27
  --> b : -(16 / 2 ^ 27) ≤ … ∧ opd (k_lane (T (p + 4)) 0) * dvs (k_lane (T (p + 3)) 0) - ent 24 (k_lane (T p) 1) ≤ 16 / 2 ^ 27
  --> c : -(16 / 2 ^ 27) ≤ … ∧ opd (k_lane (T (p + 5)) 0) * dvs (k_lane (T (p + 2)) 0) - ent 24 (k_lane (T (p + 1)) 0) ≤ 16 / 2 ^ 27
  --> d : -(32 / 2 ^ 27) ≤ … ∧ dvs (k_lane (T (p + 5)) 1) * dvs (k_lane (T (p + 4)) 1) - ent 24 e✝ ≤ 32 / 2 ^ 27
  --> e : -(4 / 2 ^ 27) ≤ … ∧ ent 24 e✝ + lanes opd T (p + 5) 0 * lanes opd T (p + 4) 0 - lanes (ent 24) T (p + 1) 1 ≤ 4 / 2 ^ 27
  interval_cases i <;> interval_cases l <;> simp [pivots, dot, sum_range_succ, corner, abs_le] <;> constructor <;> linarith

end
end SG.Kern
end

section -- Kern.Tape
/-! The fast machine runs programs correctly (helper2). -/

namespace SG.Kern
open Numerics Finset
set_option maxHeartbeats 400000
set_option maxRecDepth 10000
set_option autoImplicit false
noncomputable section

variable {a c e k l n p q t x y z mu : ℕ} {T E Q : ℕ → ℕ} {P : ℕ → Mat}

def wsum (x : ℕ) : ℕ := k_lane x 0 + k_lane x 1
def wdot (x y : ℕ) : ℕ := k_lane x 0 * k_lane y 0 + k_lane x 1 * k_lane y 1

def sums (F : ℕ → ℕ) (n m : ℕ) : ℕ := m.rec 274877906944 fun k s => pad% 20 k_both s n k (if n ≤ k then 0 else F k)
def dots (F G : ℕ → ℕ) (u n m : ℕ) : ℕ := m.rec u fun k s => pad% 28 k_dot s n k (if n ≤ k then 0 else F k) (if n ≤ k then 0 else G k)

theorem folds_eq (F G : ℕ → ℕ) (u : ℕ) : sums F n k = 274877906944 - ∑ r ∈ range (min n k), wsum (F r) ∧
    dots F G u n k = u + ∑ r ∈ range (min n k), wdot (F r) (G r) := by
  unfold sums dots
  --> ⊢ Nat.rec 274877906944 (fun k s => k_both f_z f_z f_z f_z f_z f_z f_z f_z f_z f_z f_z f_z f_z f_z f_z f_z f_z f_z f_z f_z s n k (if n ≤ k then 0 else F k)) k = … ∧ Nat.rec u (fun k s => k_dot f_z f_z f_z f_z f_z f_z f_z f_z f_z f_z f_z f_z f_z f_z f_z f_z f_z f_z f_z f_z f_z f_z f_z f_z f_z f_z f_z f_z s n k (if n ≤ k then 0 else F k) (if n ≤ k then 0 else G k)) k = …
  induction k with
  --> ⊢ Nat.rec 274877906944 … 0 = 274877906944 - ∑ r ∈ range (min n 0), wsum (F r) ∧ Nat.rec u … 0 = u + ∑ r ∈ range (min n 0), wdot (F r) (G r)
  | zero => simp
  | succ k ih =>
    --> ⊢ Nat.rec 274877906944 … (k + 1) = 274877906944 - ∑ r ∈ range (min n (k + 1)), wsum (F r) ∧ Nat.rec u … (k + 1) = u + ∑ r ∈ range (min n (k + 1)), wdot (F r) (G r)
    dsimp only; rw [ih.1, ih.2, k_both, k_dot]; clear ih
    split_ifs with c
    --> c : n ≤ k
    --> ⊢ 274877906944 - ∑ r ∈ range (min n k), wsum (F r) = … ∧ u + ∑ r ∈ range (min n k), wdot (F r) (G r) = …
    · simp [c, c.trans]
    --> c : ¬n ≤ k
    --> ⊢ 274877906944 - ∑ r ∈ range (min n k), wsum (F r) - F k / 4294967296 - F k % 4294967296 = … ∧ u + ∑ r ∈ range (min n k), wdot (F r) (G r) + F k % 4294967296 * (G k % 4294967296) + F k / 4294967296 * (G k / 4294967296) = …
    · simp (disch := omega) only [min_eq_right, sum_range_succ, wsum, wdot, lane_zero, lane_one]; omega

theorem sums_ok (lt : ∀ p, T p < 2 ^ 64) (hn : n ≤ 24) (q m l : ℕ) : letI F k := T (k_a q - 2 * k); letI G k := T (k_b q - (2 * k + 1 - l))
    Sums m (sums F n 24) (sums G n 24) (dots F G (n * 144115188075855872 + m) n 24) (prods (lanes opd T) l q n) := by
  have le (f : ℕ → ℕ) : ∑ r ∈ range n, wsum (T (f r)) ≤ 206158430208 :=
    (sum_le_card_nsmul _ _ (2 ^ 33) fun _ _ => (add_lt_add (lane_lt (lt _) 0) (lane_lt (lt _) 1)).le).trans (by grw [card_range, hn]; /-> f : ℕ → ℕ  ⊢ 24 • 2 ^ 33 ≤ 206158430208 -/ decide)
  have d (a b : ℕ) : dot 2 (lanes opd T a) (lanes opd T b) = wdot (T a) (T b) / 2 ^ 48 - (wsum (T a) + wsum (T b)) / 2 ^ 20 + 512 := by
    simp [dot, sum_range_succ, lanes, opd, wdot, wsum]; /-> ⊢ (↑(k_lane (T a) 0) / 2 ^ 24 - 16) * (↑(k_lane (T b) 0) / 2 ^ 24 - 16) + (↑(k_lane (T a) 1) / 2 ^ 24 - 16) * (↑(k_lane (T b) 1) / 2 ^ 24 - 16) = (↑(k_lane (T a) 0) * ↑(k_lane (T b) 0) + ↑(k_lane (T a) 1) * ↑(k_lane (T b) 1)) / 2 ^ 48 - (↑(k_lane (T a) 0) + ↑(k_lane (T a) 1) + (↑(k_lane (T b) 0) + ↑(k_lane (T b) 1))) / 2 ^ 20 + 512 -/ ring
  rw [(folds_eq _ T 0).1, (folds_eq _ T 0).1, (folds_eq ..).2, min_eq_left hn]
  --> ⊢ Sums m (274877906944 - ∑ r ∈ range n, wsum (T (k_a q - 2 * r))) (274877906944 - ∑ r ∈ range n, wsum (T (k_b q - (2 * r + 1 - l)))) (n * 144115188075855872 + m + ∑ r ∈ range n, wdot (T (k_a q - 2 * r)) (T (k_b q - (2 * r + 1 - l)))) (prods (lanes opd T) l q n)
  refine ⟨⟨by grw [le]; decide, by grw [le]; decide, by omega⟩, ?_⟩
  --> ⊢ prods (lanes opd T) l q n = (↑… - ↑m) / 2 ^ 48 - (2 ^ 39 - ↑(274877906944 - ∑ r ∈ range n, wsum (T (k_a q - 2 * r))) - ↑(274877906944 - ∑ r ∈ range n, wsum (T (k_b q - (2 * r + 1 - l))))) / 2 ^ 20
  replace le := fun f => (le f).trans (show _ ≤ 274877906944 by decide)
  --> le : ∀ (f : ℕ → ℕ), ∑ r ∈ range n, wsum (T (f r)) ≤ 274877906944
  push_cast [prods, d, sum_add_distrib, sum_sub_distrib, ← sum_div, sum_const, card_range, nsmul_eq_mul, le]; ring

def feed (t : ℕ) (E Q : ℕ → ℕ) (q : ℕ) : ℕ :=
  if k_x q = 0 then 9223372039002259456 else if k_slot q = 0 then E (k_x q) else k_H (k_base (k_B (2048 * t + k_slot q)) (Q (k_slot q - 1)) + k_x q)

def Fed (t : ℕ) (P : ℕ → Mat) (E Q : ℕ → ℕ) : Prop :=
  k_fast t ≠ 0 ∧ ∀ p < k_size t, k_op (k_pc t + p) ≠ 0 → Feeds (P (k_slot (k_pc t + p))) (k_d (k_pc t + p)) (feed t E Q (k_pc t + p))

def finish (e s y z u v r : ℕ) (R : ℕ → ℕ) : ℕ :=
  let f := pad% 40 k_fin s y u (e % 4294967296)
  if 2 < r then if u < 4 then k_factor (u - 0) (R 2) (R 1) (R 0 - 0) (e - 0) else pad% 280 k_tri f s z v (e / 4294967296) (R 2) (R 0) else
  if u = 4 then min e 18446744073709551615 else pad% 48 k_plain f (pad% 40 k_fin s z v (e / 4294967296))

def exec (rd : ℕ → ℕ → ℕ) (I : ℕ → ℕ) (p x : ℕ) : ℕ :=
  let e := if rd (p - 1) 0 = 7 then 7 else if I 0 = 0 then if I 1 = 0 then 9223372039002259456 else rd (I 1) 0 else pad% 64 k_merge x (rd (I 1) 0) (I 1)
  let n := I 5; let F k := rd (I 3) (2 * k); let G l k := rd (I 4) (2 * k + 1 - l)
  if e = 7 then 7 else finish e (sums F n 24) (sums (G 0) n 24) (sums (G 1) n 24) (dots F (G 0) (I 6) n 24) (dots F (G 1) (I 6) n 24) (I 2) (rd (I 2))

theorem field_eq (h : k < 7) : pad% 120 k_J (7 * q + 6) k = k_field q k := by
  simp only [k_J, never, and_false, if_false, tsub_zero, k_Js]; /-> ⊢ k_field ((7 * q + 6 - k) / 7) (6 - (7 * q + 6 - k) % 7) = k_field q k -/ congr 1 <;> omega

variable (hT : T = k_words t E Q)
include hT

theorem word_eq (p : ℕ) : ∃ rd I x, T p = (if p < 48 then 9223372039002259456 else exec rd I p x) ∧ (∀ i k, rd i k = if i < p then T (i - k) else 0) ∧
    (p < 4294967296 → (∀ k < 7, I k = k_field (k_pc t + p) k) ∧ (I 0 ≠ 0 → x = feed t E Q (k_pc t + p))) := by
  rw [k_words] at hT
  --> hT : T = k_words.T E (7 * k_pc t + 6) fun b => if b = 0 then 0 else k_base (k_B (2048 * t + b)) (Q (b - 1))
  have H := congrFun hT p
  --> H : T p = k_words.T E (7 * k_pc t + 6) (fun b => if b = 0 then 0 else k_base (k_B (2048 * t + b)) (Q (b - 1))) p
  unfold k_words.T at H
  rw [← hT] at H
  extract_lets +onlyGivenNames start source rd at H
  refine ⟨pad% 120 rd, pad% 120 k_J (p % 4294967296 * 7 + (7 * k_pc t + 6)), _, H, fun i k => ?_, fun h => ?_⟩ <;> clear H
  --> i k : ℕ  ⊢ (long)
  · simp only [rd, never, and_false, if_false]; /-> ⊢ (if i < p ∨ i / 2 < p / 2 then T (i - k) else 0) = if i < p then T (i - k) else 0 -/ exact if_congr (by omega) rfl rfl
  --> h : p < 4294967296  ⊢ (long)
  rw [show p % 4294967296 * 7 + (7 * k_pc t + 6) = 7 * (k_pc t + p) + 6 by omega, field_eq (by decide)]
  generalize k_pc t + p = q
  --> q : ℕ  ⊢ (long)
  refine ⟨fun _ => field_eq, fun ne => ?_⟩
  --> ne : k_field q 0 ≠ 0  ⊢ (long)
  obtain ⟨z, e⟩ := passes ((k_field.eq_1 q 0).trans (if_pos rfl)) ne
  --> z : ¬(2 < k_op q ∨ k_x q = 0);  e : k_field q 0 = k_slot q * 4294967296 + k_x q  ⊢ (long)
  have : k_x q < 4294967296 := Nat.mod_lt _ (by decide)
  simp +contextual only [start, source, k_look, never, and_false, if_false, tsub_zero, feed,
    show k_field q 0 / 4294967296 = k_slot q ∧ k_field q 0 % 4294967296 = k_x q ∧ k_x q ≠ 0 by omega]
  --> ⊢ (if k_slot q = 0 then E (k_field q 0) else k_H (k_base (k_B (2048 * t + k_slot q)) (Q (k_slot q - 1)) + k_x q)) = if k_slot q = 0 then E (k_x q) else k_H (k_base (k_B (2048 * t + k_slot q)) (Q (k_slot q - 1)) + k_x q)
  exact ite_congr rfl (fun _ => congrArg E (by omega)) fun _ => rfl

theorem word_lt (p : ℕ) : T p < 2 ^ 64 := by
  obtain ⟨rd, I, x, e, -⟩ := word_eq hT p
  --> rd : ℕ → ℕ → ℕ;  I : ℕ → ℕ;  x : ℕ;  e : T p = if p < 48 then 9223372039002259456 else exec rd I p x
  have z {c : Prop} [Decidable c] {a : ℕ} := ite_lt (c := c) (a := 7) (b := a) (by decide)
  --> z : ∀ {c : Prop} [inst : Decidable c] {a : ℕ}, a < 2 ^ 64 → (if c then 7 else a) < 2 ^ 64
  rw [e, exec, finish, k_tri, k_next, k_plain]
  exact ite_lt (by decide) <| z <| ite_lt (ite_lt factor_lt (z (z (join_lanes ..).1))) <|
    ite_lt (min_lt_of_right_lt (by decide)) (z (Nat.sub_lt_of_lt (by decide)))

theorem word_zero (h : p < 48) : T p = 9223372039002259456 := by
  obtain ⟨_, _, _, e, -⟩ := word_eq hT p
  --> w✝² : ℕ → ℕ → ℕ;  e : T p = if p < 48 then 9223372039002259456 else exec w✝² w✝¹ p w✝
  rw [e, if_pos h]

theorem word_pos (le : p ≤ q) (h : T q ≠ 7) : T p ≠ 7 := by
  by_cases c : p < 48
  --> c : p < 48
  · simp [word_zero hT c]
  --> c : ¬p < 48
  induction q, le using Nat.le_induction with
  --> h : T p ≠ 7
  | base => exact h
  | succ q _ ih =>
    --> ih : T q ≠ 7 → T p ≠ 7;  h : T (q + 1) ≠ 7
    have : ¬q + 1 < 48 := by omega
    obtain ⟨_, _, _, e, r, -⟩ := word_eq hT (q + 1)
    --> w✝² : ℕ → ℕ → ℕ;  e : T (q + 1) = if q + 1 < 48 then 9223372039002259456 else exec w✝² w✝¹ (q + 1) w✝
    --> r : ∀ (i k : ℕ), w✝² i k = if i < q + 1 then T (i - k) else 0
    rw [e, if_neg this, exec] at h
    exact ih fun e => h (if_pos (if_pos (by simpa [r] using e)))

variable [KprogFacts] (ht : t < k_nT) (hB : k_nB ≤ t) (ok : T (k_size t - 1) ≠ 7) (F : Fed t P E Q)
include ht hB ok F

theorem word_ok (p : ℕ) (hp : p < k_size t) (op : k_op (k_pc t + p) ≠ 0) : letI q := k_pc t + p; letI r := k_r q
    T p ≠ 7 ∧ (k_op q = 4 → T p = T r) ∧ (k_op q = 3 → p < r + 4 → k_slot q < 4 → T p = k_factor (k_slot q) (T (r - 2)) (T (r - 1)) (T r) (T (k_a q))) ∧
    (k_op q < 3 → ∃ (e s : ℕ) (Y U : ℕ → ℕ), (∀ l, Sums (if k_op q < 2 then 72057594029539328 else 72057594079870976) s (Y l) (U l) (prods (lanes opd T) l q (k_len q))) ∧
    letI r := if k_op q / 2 = 1 then r else 0
    T p = finish e s (Y 0) (Y 1) (U 0) (U 1) r (fun k => T (r - k)) ∧ ∀ l < 2, e < 2 ^ 64 ∧
    |ent 24 (k_lane e l) - prods (lanes opd T) l q (k_len q) - want (1 / 2 ^ 27) P (lanes (ent 24) T) (lanes opd T) l q| ≤ (k_tol t l q - 5) / 2 ^ 27) := by
  obtain ⟨n, _, lo, -, a, b, c, r, -⟩ := instr_ok ht hp op
  --> n : k_len (k_pc t + p) ≤ 24;  left✝ : k_pc t + p < 4294967296;  lo : k_rest t 0 < p
  --> a : k_a (k_pc t + p) < p;  b : k_b (k_pc t + p) < p;  c : k_c (k_pc t + p) < p
  --> r : k_r (k_pc t + p) < p
  have ne := word_pos hT (Nat.le_sub_one_of_lt hp) ok
  --> ne : T p ≠ 7
  have pre := word_pos hT (Nat.sub_le _ 1) ne
  --> pre : T (p - 1) ≠ 7
  have lt : p < 4294967296 ∧ p - 1 < p ∧ ¬p < 48 ∧ (if k_op (k_pc t + p) / 2 = 1 then k_r (k_pc t + p) else 0) < p := by
    simp [k_rest, hB.not_gt] at lo; /-> lo : 47 < p -/ split <;> omega
  have old (c : ℕ) : (if c = 0 then 9223372039002259456 else T c) = T c := ite_eq_right_iff.2 fun h => (word_zero hT (by omega)).symm
  have small := word_lt hT
  --> small : ∀ (p : ℕ), T p < 2 ^ 64
  replace F := F.imp_right (· p hp op)
  --> F : k_fast t ≠ 0 ∧ Feeds (P (k_slot (k_pc t + p))) (k_d (k_pc t + p)) (feed t E Q (k_pc t + p))
  obtain ⟨rd, I, x, e, hr, k⟩ := word_eq hT p
  --> rd : ℕ → ℕ → ℕ;  I : ℕ → ℕ;  x : ℕ;  e : T p = if p < 48 then 9223372039002259456 else exec rd I p x
  --> hr : ∀ (i k : ℕ), rd i k = if i < p then T (i - k) else 0
  --> k : p < 4294967296 → (∀ k < 7, I k = k_field (k_pc t + p) k) ∧ (I 0 ≠ 0 → x = feed t E Q (k_pc t + p))
  obtain ⟨k, hx⟩ := k lt.1
  --> k : ∀ k < 7, I k = k_field (k_pc t + p) k;  hx : I 0 ≠ 0 → x = feed t E Q (k_pc t + p)
  generalize k_pc t + p = q at *
  --> q : ℕ;  op : k_op q ≠ 0;  n : k_len q ≤ 24;  left✝ : q < 4294967296;  a : k_a q < p;  b : k_b q < p
  --> c : k_c q < p;  r : k_r q < p
  --> lt : p < 4294967296 ∧ p - 1 < p ∧ ¬p < 48 ∧ (if k_op q / 2 = 1 then k_r q else 0) < p
  --> F : k_fast t ≠ 0 ∧ Feeds (P (k_slot q)) (k_d q) (feed t E Q q)
  --> k✝ : p < 4294967296 → (∀ k < 7, I k = k_field q k) ∧ (I 0 ≠ 0 → x = feed t E Q q)
  --> k : ∀ k < 7, I k = k_field q k;  hx : I 0 ≠ 0 → x = feed t E Q q  ⊢ (long)
  simp [Nat.forall_lt_succ_right, k_field, -Order.lt_two_iff] at k
  rw [if_neg lt.2.2.1, exec, funext₂ hr] at e
  obtain ⟨z, e⟩ := passes e ne
  clear hT
  refine ⟨ne, fun op => ?_, fun op _ s => ?_, fun op => ?_⟩
  --> op : k_op q = 4  ⊢ T p = T (k_r q)
  · rw [e]; simpa [k, op, finish, (folds_eq ..).2, r, lt, pre, old] using Nat.le_of_lt_succ (small _)
  --> op : k_op q = 3;  x✝ : p < k_r q + 4;  s : k_slot q < 4
  --> ⊢ T p = k_factor (k_slot q) (T (k_r q - 2)) (T (k_r q - 1)) (T (k_r q)) (T (k_a q))
  · rw [e]; simp [k, op, finish, (folds_eq ..).2, a, r, lt, pre, old, s, show 2 < k_r q by clear e z; omega]
  --> op : k_op q < 3  ⊢ (long)
  have j := k.1.1.1.1.1.1
  --> j : I 0 = if 2 < k_op q ∨ k_x q = 0 then 0 else k_slot q * 4294967296 + k_x q  ⊢ (long)
  generalize I 0 = i at *
  --> i : ℕ;  k✝ : p < 4294967296 → (∀ k < 7, I k = k_field q k) ∧ (i ≠ 0 → x = feed t E Q q)
  --> hx : i ≠ 0 → x = feed t E Q q
  --> j : i = if 2 < k_op q ∨ k_x q = 0 then 0 else k_slot q * 4294967296 + k_x q  ⊢ (long)
  replace k := And.intro k.2 (And.intro k.1.2 (And.intro k.1.1.2 (And.intro k.1.1.1.2 (And.intro k.1.1.1.1.2 k.1.1.1.1.1.2))))
  --> k : (I 6 = if k_op q < 3 then k_len q * 144115188075855872 + if k_op q < 2 then 72057594029539328 else 72057594079870976 else if k_op q = 3 then k_slot q else 4) ∧ (I 5 = if k_op q < 3 then k_len q else 0) ∧ I 4 = k_b q ∧ I 3 = k_a q ∧ (I 2 = if k_op q / 2 = 1 then k_r q else 0) ∧ I 1 = if k_op q < 3 then k_c q else if k_op q = 3 then k_a q else k_r q
  --> ⊢ (long)
  simp only [k, tsub_zero, a, b, c, lt, pre, op, if_true, if_false] at e z
  --> z : ¬(if i = 0 then if k_c q = 0 then 9223372039002259456 else T (k_c q) else k_merge f_z f_z f_z f_z f_z f_z f_z f_z f_z f_z f_z f_z f_z f_z f_z f_z f_z f_z f_z f_z f_z f_z f_z f_z f_z f_z f_z f_z f_z f_z f_z f_z f_z f_z f_z f_z f_z f_z f_z f_z f_z f_z f_z f_z f_z f_z f_z f_z f_z f_z f_z f_z f_z f_z f_z f_z f_z f_z f_z f_z f_z f_z f_z f_z x (T (k_c q)) (k_c q)) = 7
  --> ⊢ (long)
  refine ⟨_, _, _, _, sums_ok small n _ _, e, fun l hl => ?_⟩
  --> l : ℕ;  hl : l < 2  ⊢ (long)
  have f := fun ne => abs_le.1 (F.2.2 ne l hl)
  --> f : feed t E Q q ≠ 7 → -(↑(k_lane (k_d q) l % 2) / 2 ^ 25) ≤ ent 24 (k_lane (feed t E Q q) l) - fetch (1 / 2 ^ 27) (P (k_slot q)) (k_lane (k_d q) l) ∧ ent 24 (k_lane (feed t E Q q) l) - fetch (1 / 2 ^ 27) (P (k_slot q)) (k_lane (k_d q) l) ≤ ↑(k_lane (k_d q) l % 2) / 2 ^ 25
  --> ⊢ (long)
  rw [k_tol, if_neg F.1, want, input, abs_le, lanes]; clear * - f z j hx op hl F small old
  by_cases h : i = 0 <;> push_cast [h] at z ⊢
  --> h : i = 0;  z : ¬(if k_c q = 0 then 9223372039002259456 else T (k_c q)) = 7  ⊢ (long)
  · have : ent 24 (k_lane 9223372039002259456 l) = 0 := by norm_num [k_lane, ent]
    rw [feed, if_pos (by split_ifs at j <;> omega), this] at f
    --> f : 9223372039002259456 ≠ 7 → -(↑(k_lane (k_d q) l % 2) / 2 ^ 25) ≤ 0 - … ∧ 0 - … ≤ ↑(k_lane (k_d q) l % 2) / 2 ^ 25
    --> ⊢ (long)
    specialize f (by decide)
    --> f : -(↑(k_lane (k_d q) l % 2) / 2 ^ 25) ≤ 0 - fetch (1 / 2 ^ 27) (P (k_slot q)) (k_lane (k_d q) l) ∧ 0 - fetch (1 / 2 ^ 27) (P (k_slot q)) (k_lane (k_d q) l) ≤ ↑(k_lane (k_d q) l % 2) / 2 ^ 25
    --> ⊢ (long)
    exact ⟨(old _).trans_lt (small _), by split <;> constructor <;> linarith only [f.1, f.2, this]⟩
  --> h : ¬i = 0
  --> z : ¬k_merge f_z f_z f_z f_z f_z f_z f_z f_z f_z f_z f_z f_z f_z f_z f_z f_z f_z f_z f_z f_z f_z f_z f_z f_z f_z f_z f_z f_z f_z f_z f_z f_z f_z f_z f_z f_z f_z f_z f_z f_z f_z f_z f_z f_z f_z f_z f_z f_z f_z f_z f_z f_z f_z f_z f_z f_z f_z f_z f_z f_z f_z f_z f_z f_z x (T (k_c q)) (k_c q) = 7
  --> ⊢ (long)
  rw [hx h] at z ⊢
  --> z : ¬k_merge f_z f_z f_z f_z f_z f_z f_z f_z f_z f_z f_z f_z f_z f_z f_z f_z f_z f_z f_z f_z f_z f_z f_z f_z f_z f_z f_z f_z f_z f_z f_z f_z f_z f_z f_z f_z f_z f_z f_z f_z f_z f_z f_z f_z f_z f_z f_z f_z f_z f_z f_z f_z f_z f_z f_z f_z f_z f_z f_z f_z f_z f_z f_z f_z (feed t E Q q) (T (k_c q)) (k_c q) = 7
  --> ⊢ (long)
  obtain ⟨lt, z, e⟩ := merge_eq rfl z F.2.1 hl
  --> lt : k_merge f_z f_z f_z f_z f_z f_z f_z f_z f_z f_z f_z f_z f_z f_z f_z f_z f_z f_z f_z f_z f_z f_z f_z f_z f_z f_z f_z f_z f_z f_z f_z f_z f_z f_z f_z f_z f_z f_z f_z f_z f_z f_z f_z f_z f_z f_z f_z f_z f_z f_z f_z f_z f_z f_z f_z f_z f_z f_z f_z f_z f_z f_z f_z f_z (feed t E Q q) (T (k_c q)) (k_c q) < 2 ^ 64
  --> z : feed t E Q q ≠ 7
  --> e : ent 24 (k_lane (k_merge f_z f_z f_z f_z f_z f_z f_z f_z f_z f_z f_z f_z f_z f_z f_z f_z f_z f_z f_z f_z f_z f_z f_z f_z f_z f_z f_z f_z f_z f_z f_z f_z f_z f_z f_z f_z f_z f_z f_z f_z f_z f_z f_z f_z f_z f_z f_z f_z f_z f_z f_z f_z f_z f_z f_z f_z f_z f_z f_z f_z f_z f_z f_z f_z (feed t E Q q) (T (k_c q)) (k_c q)) l) = (if k_c q = 0 then 0 else ent 24 (k_lane (T (k_c q)) l)) + ent 24 (k_lane (feed t E Q q) l)
  --> ⊢ (long)
  exact ⟨lt, by constructor <;> linarith only [(f z).1, (f z).2, e]⟩

theorem fast_runs {R : Mat} (hR : ∀ i < k_N t - 2 * k_n t, ∀ j, R i j = ent 24 (k_twist 4294967296 j (k_lane (T (k_out t + i * k_wide t + j / 2)) (j + 1)))) :
    Runs t (1 / 2 ^ 27) P (lanes (ent 24) T) (lanes opd T) (lanes dvs T) R ∧ k_lane (T (k_rest t (k_n t))) 1 + loss 2147483648 t (fun p => k_lane (T p)) = 2 ^ 31 := by
  have lt := word_lt hT
  --> lt : ∀ (p : ℕ), T p < 2 ^ 64
  have eq := word_ok hT ht hB ok F
  have piv (K : ℕ) (hK : K < k_n t) := factor_err (T := T) (p := k_pv t K) (f := T (k_rest t K)) lt fun k hk => by
    --> K : ℕ;  hK : K < k_n t;  k : ℕ;  hk : k < 4
    --> ⊢ T (k_pv t K + (2 + k)) ≠ 7 ∧ T (k_pv t K + (2 + k)) = k_factor k (T (k_pv t K + min (k + 1) 2 - 2)) (T (k_pv t K + min (k + 1) 2 - 1)) (T (k_pv t K + min (k + 1) 2)) (T (k_rest t K))
    obtain ⟨hp, e⟩ := pivot_ok ht hK k hk
    --> hp : k_pv t K + 2 + k < k_size t
    --> e : k_op (k_pc t + (k_pv t K + 2 + k)) = 3 ∧ k_slot (k_pc t + (k_pv t K + 2 + k)) = k ∧ k_a (k_pc t + (k_pv t K + 2 + k)) = k_rest t K ∧ k_b (k_pc t + (k_pv t K + 2 + k)) = k_pv t K + 1 ∧ k_r (k_pc t + (k_pv t K + 2 + k)) = k_pv t K + min (k + 1) 2
    obtain ⟨ne, -, h, -⟩ := eq _ hp (by omega)
    --> ne : T (k_pv t K + 2 + k) ≠ 7
    --> h : k_op (k_pc t + (k_pv t K + 2 + k)) = 3 → k_pv t K + 2 + k < k_r (k_pc t + (k_pv t K + 2 + k)) + 4 → k_slot (k_pc t + (k_pv t K + 2 + k)) < 4 → T (k_pv t K + 2 + k) = k_factor (k_slot (k_pc t + (k_pv t K + 2 + k))) (T (k_r (k_pc t + (k_pv t K + 2 + k)) - 2)) (T (k_r (k_pc t + (k_pv t K + 2 + k)) - 1)) (T (k_r (k_pc t + (k_pv t K + 2 + k)))) (T (k_a (k_pc t + (k_pv t K + 2 + k))))
    simp only [e] at h
    --> h : True → k_pv t K + 2 + k < k_pv t K + min (k + 1) 2 + 4 → k < 4 → T (k_pv t K + 2 + k) = k_factor k (T (k_pv t K + min (k + 1) 2 - 2)) (T (k_pv t K + min (k + 1) 2 - 1)) (T (k_pv t K + min (k + 1) 2)) (T (k_rest t K))
    rw [← add_assoc]; /-> ⊢ T (k_pv t K + 2 + k) ≠ 7 ∧ T (k_pv t K + 2 + k) = … -/ exact ⟨ne, h trivial (by omega) hk⟩
  --> piv : ∀ K < k_n t, k_lane (T (k_pv t K + 3)) 1 + k_kappa 2147483648 (k_lane (T (k_pv t K)) 0) (k_lane (T (k_pv t K)) 1) (k_lane (T (k_pv t K + 1)) 0) (k_lane (T (k_pv t K + 1)) 1) = k_lane (T (k_rest t K)) 1 ∧ (∀ d < 2, 2 ^ 29 ≤ 4 * k_lane (T (k_pv t K + 4 + d - 2)) 0 ∧ 2 ^ 29 ≤ 4 * k_lane (T (k_pv t K + 4 + d)) 1) ∧ Close (1 / 2 ^ 27) (pivots (lanes opd T) (lanes dvs T) (k_pv t K)) fun i => lanes (ent 24) T (k_pv t K + i)
  refine ⟨⟨fun p hp l hl op => ?_, fun p hp l hl K hK d hd op hr => ?_, fun K hK => (piv K hK).2.2, fun p hp l hl op => ?_, fun i hi j p e _ _ => ?_⟩, ?_⟩
  --> p : ℕ;  hp : p < k_size t;  l : ℕ;  hl : l < 2;  op : k_op (k_pc t + p) = 1
  --> ⊢ |lanes (ent 24) T p l - want (1 / 2 ^ 27) P (lanes (ent 24) T) (lanes opd T) l (k_pc t + p)| ≤ ↑(k_tol t l (k_pc t + p)) * (1 / 2 ^ 27)
  · obtain ⟨ne, -, -, k⟩ := eq p hp (by omega)
    --> ne : T p ≠ 7
    obtain ⟨_, _, _, U, H, e, h⟩ := k (by omega)
    --> U : ℕ → ℕ
    --> H : ∀ (l : ℕ), Sums (if k_op (k_pc t + p) < 2 then 72057594029539328 else 72057594079870976) w✝¹ (w✝ l) (U l) (prods (lanes opd T) l (k_pc t + p) (k_len (k_pc t + p)))
    --> e : T p = finish w✝² w✝¹ (w✝ 0) (w✝ 1) (U 0) (U 1) (if k_op (k_pc t + p) / 2 = 1 then k_r (k_pc t + p) else 0) fun k => T ((if k_op (k_pc t + p) / 2 = 1 then k_r (k_pc t + p) else 0) - k)
    --> h : ∀ l < 2, w✝² < 2 ^ 64 ∧ |ent 24 (k_lane w✝² l) - prods (lanes opd T) l (k_pc t + p) (k_len (k_pc t + p)) - want (1 / 2 ^ 27) P (lanes (ent 24) T) (lanes opd T) l (k_pc t + p)| ≤ (↑(k_tol t l (k_pc t + p)) - 5) / 2 ^ 27
    rw [op] at H e
    --> H : ∀ (l : ℕ), Sums (if 1 < 2 then 72057594029539328 else 72057594079870976) w✝¹ (w✝ l) (U l) …
    --> e : T p = finish w✝² w✝¹ (w✝ 0) (w✝ 1) (U 0) (U 1) (if 1 / 2 = 1 then k_r (k_pc t + p) else 0) fun k => T ((if 1 / 2 = 1 then k_r (k_pc t + p) else 0) - k)
    have : U 0 ≠ 4 := ((H 0).1.2.2.trans_lt' (by decide)).ne'
    rw [if_neg (by decide), finish, if_neg (by decide), if_neg this] at e
    grw [abs_sub_le, (h l hl).2, plain_err H (h l hl).1 e ne hl]; /-> ⊢ 4 / 2 ^ 27 + (↑(k_tol t l (k_pc t + p)) - 5) / 2 ^ 27 ≤ ↑(k_tol t l (k_pc t + p)) * (1 / 2 ^ 27) -/ linarith only
  --> p : ℕ;  hp : p < k_size t;  l : ℕ;  hl : l < 2;  K : ℕ;  hK : K < k_n t;  d : ℕ;  hd : d < 2
  --> op : k_op (k_pc t + p) = 2;  hr : k_r (k_pc t + p) = k_pv t K + 4 + d
  --> ⊢ |dot 2 (lanes opd T p) (corner (lanes opd T) (lanes dvs T) (k_pv t K + 4 + d) l) - want (1 / 2 ^ 27) P (lanes (ent 24) T) (lanes opd T) l (k_pc t + p)| ≤ (↑(k_tol t l (k_pc t + p)) + 16) * (1 / 2 ^ 27)
  · obtain ⟨ne, -, -, k⟩ := eq p hp (by omega)
    --> ne : T p ≠ 7
    obtain ⟨_, _, _, U, H, e, h⟩ := k (by omega)
    --> U : ℕ → ℕ
    --> H : ∀ (l : ℕ), Sums (if k_op (k_pc t + p) < 2 then 72057594029539328 else 72057594079870976) w✝¹ (w✝ l) (U l) (prods (lanes opd T) l (k_pc t + p) (k_len (k_pc t + p)))
    --> e : T p = finish w✝² w✝¹ (w✝ 0) (w✝ 1) (U 0) (U 1) (if k_op (k_pc t + p) / 2 = 1 then k_r (k_pc t + p) else 0) fun k => T ((if k_op (k_pc t + p) / 2 = 1 then k_r (k_pc t + p) else 0) - k)
    --> h : ∀ l < 2, w✝² < 2 ^ 64 ∧ |ent 24 (k_lane w✝² l) - prods (lanes opd T) l (k_pc t + p) (k_len (k_pc t + p)) - want (1 / 2 ^ 27) P (lanes (ent 24) T) (lanes opd T) l (k_pc t + p)| ≤ (↑(k_tol t l (k_pc t + p)) - 5) / 2 ^ 27
    rw [op] at H e
    --> H : ∀ (l : ℕ), Sums (if 2 < 2 then 72057594029539328 else 72057594079870976) w✝¹ (w✝ l) (U l) …
    --> e : T p = finish w✝² w✝¹ (w✝ 0) (w✝ 1) (U 0) (U 1) (if 2 / 2 = 1 then k_r (k_pc t + p) else 0) fun k => T ((if 2 / 2 = 1 then k_r (k_pc t + p) else 0) - k)
    have : ¬U 0 < 4 := ((H 0).1.2.2.trans' (by decide)).not_gt
    rw [if_pos rfl, hr, finish, if_pos (by clear e; omega), if_neg this] at e
    grw [abs_sub_le, (h l hl).2, tri_err H (h l hl).1 e ne hl ((piv K hK).2.1 d hd)]; /-> ⊢ 20 / 2 ^ 27 + (↑(k_tol t l (k_pc t + p)) - 5) / 2 ^ 27 ≤ (↑(k_tol t l (k_pc t + p)) + 16) * (1 / 2 ^ 27) -/ linarith only
  --> p : ℕ;  hp : p < k_size t;  l : ℕ;  hl : l < 2;  op : k_op (k_pc t + p) = 4
  --> ⊢ lanes opd T p l = lanes opd T (k_r (k_pc t + p)) l
  · simp only [lanes, (eq p hp (by omega)).2.1 op]
  --> i : ℕ;  hi : i < k_N t - 2 * k_n t;  j p : ℕ;  e : p = k_out t + i * k_wide t + j / 2
  --> x✝¹ : p < k_size t;  x✝ : k_op (k_pc t + p) = 1
  --> ⊢ R i j = -m_sign j * lanes (ent 24) T p (k_mate j % 2)
  · have : k_lane (T p) (j + 1) ≤ 4294967296 := (lane_lt (lt _) _).le
    rw [hR i hi, ← e, lanes, show k_lane (T p) (k_mate j % 2) = k_lane (T p) (j + 1) from if_congr (by unfold k_mate; omega) rfl rfl, k_twist, m_sign]
    --> ⊢ ent 24 (if j % 2 = 1 then k_lane (T p) (j + 1) else 4294967296 - k_lane (T p) (j + 1)) = (-if j % 2 = 0 then 1 else -1) * ent 24 (k_lane (T p) (j + 1))
    split_ifs <;> first | omega | push_cast [ent, this]; ring
  --> ⊢ (k_lane (T (k_rest t (k_n t))) 1 + loss 2147483648 t fun p => k_lane (T p)) = 2 ^ 31
  replace piv := fun K hK => (piv K hK).1
  --> piv : ∀ K < k_n t, …
  rw [loss]; generalize k_n t = n at piv
  --> n : ℕ
  --> piv : ∀ K < n, k_lane (T (k_pv t K + 3)) 1 + k_kappa 2147483648 (k_lane (T (k_pv t K)) 0) (k_lane (T (k_pv t K)) 1) (k_lane (T (k_pv t K + 1)) 0) (k_lane (T (k_pv t K + 1)) 1) = k_lane (T (k_rest t K)) 1
  --> ⊢ k_lane (T (k_rest t n)) 1 + ∑ K ∈ range n, k_kappa 2147483648 (k_lane (T (k_pv t K)) 0) (k_lane (T (k_pv t K)) 1) (k_lane (T (k_pv t K + 1)) 0) (k_lane (T (k_pv t K + 1)) 1) = 2 ^ 31
  induction n with
  --> piv : ∀ K < 0, k_lane (T (k_pv t K + 3)) 1 + k_kappa 2147483648 (k_lane (T (k_pv t K)) 0) (k_lane (T (k_pv t K)) 1) (k_lane (T (k_pv t K + 1)) 0) (k_lane (T (k_pv t K + 1)) 1) = k_lane (T (k_rest t K)) 1
  --> ⊢ k_lane (T (k_rest t 0)) 1 + ∑ K ∈ range 0, … = 2 ^ 31
  | zero => simp [k_rest, hB.not_gt, word_zero hT, k_lane]
  | succ n ih =>
    --> ih : (∀ K < n, k_lane (T (k_pv t K + 3)) 1 + k_kappa 2147483648 (k_lane (T (k_pv t K)) 0) (k_lane (T (k_pv t K)) 1) (k_lane (T (k_pv t K + 1)) 0) (k_lane (T (k_pv t K + 1)) 1) = k_lane (T (k_rest t K)) 1) → k_lane (T (k_rest t n)) 1 + ∑ K ∈ range n, k_kappa 2147483648 (k_lane (T (k_pv t K)) 0) (k_lane (T (k_pv t K)) 1) (k_lane (T (k_pv t K + 1)) 0) (k_lane (T (k_pv t K + 1)) 1) = 2 ^ 31
    --> piv : ∀ K < n + 1, …  ⊢ k_lane (T (k_rest t (n + 1))) 1 + ∑ K ∈ range (n + 1), … = 2 ^ 31
    rw [← ih fun K h => piv K (by omega), ← piv n (by omega), sum_range_succ, k_rest, if_pos n.succ_pos, Nat.add_sub_cancel]; ring

omit ok in
theorem tape_gives (h5 : 5 ≤ t) : Gives 24 t mu P (k_tape t mu T) := fun pos lt => by
  --> ⊢ ∃ k < mu, ↑(k_tape t mu T (k_N t - 2 * k_n t) 0) / 2 ^ 24 = ↑mu / 2 ^ 24 - ↑k / 2 ^ 24 ∧ Elim (k_N t) (k_n t) (↑k / 2 ^ 24) (asm t P) (ents 24 (k_tape t mu T))
  generalize hm : k_tape t mu T _ 0 = m at pos ⊢
  --> m : ℕ;  hm : k_tape t mu T (k_N t - 2 * k_n t) 0 = m;  pos : 0 < m
  --> ⊢ ∃ k < mu, ↑m / 2 ^ 24 = ↑mu / 2 ^ 24 - ↑k / 2 ^ 24 ∧ …
  simp only [k_tape, lt_irrefl, if_false, lane_one] at hm
  --> hm : (if T (k_size t - 1) = 7 then 0 else mu + k_lane (T (k_rest t (k_n t))) 1 - 2147483648) = m
  split_ifs at hm with c; /-> c : T (k_size t - 1) = 7;  hm : 0 = m -/ omega
  --> c : ¬T (k_size t - 1) = 7;  hm : mu + k_lane (T (k_rest t (k_n t))) 1 - 2147483648 = m
  obtain ⟨H, e⟩ := fast_runs hT ht hB c F (R := ents 24 (k_tape t mu T)) fun i hi j => by simp only [ents, k_tape, if_pos hi]
  --> H : Runs t (1 / 2 ^ 27) P (lanes (ent 24) T) (lanes opd T) (lanes dvs T) (ents 24 (k_tape t mu T))
  --> e : (k_lane (T (k_rest t (k_n t))) 1 + loss 2147483648 t fun p => k_lane (T p)) = 2 ^ 31
  replace hm : mu = m + loss 2147483648 t fun p => k_lane (T p) := by omega
  exact ⟨_, hm ▸ Nat.lt_add_of_pos_left pos, by push_cast [hm]; ring, H.loss ht h5 (by norm_num) _ (by norm_num [lanes, ent, about, sub_div]) (by omega)⟩

end
end SG.Kern
end

section -- Kern.Main
/-! What the kernels guarantee (helper2). -/

namespace SG.Kern
open Numerics Finset
set_option maxHeartbeats 100000
set_option autoImplicit false
noncomputable section

variable {s c f : ℕ} {D : Dis} {w : ℕ → ℕ} {S : ℕ → ℕ → ℕ} {Y : ℕ → ℝ} {x : Mat}

theorem inv_of_fail (h : S (k_fn f) 0 = 0) : Inv f S Y := fun k => absurd h k.ne'

theorem Holds.congr {x h x' h' : ℕ → ℝ} (e : ∀ i < c, x i = x' i ∧ h i = h' i) : Holds s c S x h ↔ Holds s c S x' h' := by
  constructor <;> refine fun H pos => (H pos).congr ?_ ?_ ?_ <;> simp +contextual [e]

theorem holds_coarse {x h : ℕ → ℝ} (H : 0 < S c 0 → Ball c (S c 0 / 2 ^ 44) (ents 44 S) x h ∧ (S c 0 / 2 ^ 44 : ℝ) ≤ 19 / 22) :
    Holds 24 c (fun i j => S i j / 1048576 + if i = j then 2 * c else 0) x h := by
  have k (i j : ℕ) := floor_bounds (S i j) 1048576 (by omega)
  --> k : ∀ (i j : ℕ), ↑(S i j / 1048576) * ↑1048576 ≤ ↑(S i j) ∧ ↑(S i j) + 1 ≤ ↑(S i j / 1048576) * ↑1048576 + ↑1048576
  push_cast at k
  --> k : ∀ (i j : ℕ), ↑(S i j / 1048576) * 1048576 ≤ ↑(S i j) ∧ ↑(S i j) + 1 ≤ ↑(S i j / 1048576) * 1048576 + 1048576
  rw [Holds, ite_eq_right_iff.2 (by omega), add_zero]
  --> ⊢ 0 < S c 0 / 1048576 → Ball c (↑(S c 0 / 1048576) / 2 ^ 24) (fun i j => ent 24 (S i j / 1048576 + if i = j then 2 * c else 0)) x h
  intro pos
  --> pos : 0 < S c 0 / 1048576
  obtain ⟨B, le⟩ := H (by omega)
  --> B : Ball c (↑(S c 0) / 2 ^ 44) (ents 44 S) x h;  le : ↑(S c 0) / 2 ^ 44 ≤ 19 / 22
  refine (B.round (ε := fun _ => 2 * c / 2 ^ 24) (δ := fun _ _ => 1 / 2 ^ 24) (by positivity) le (fun _ _ => by simp; /-> x✝ : x✝¹ < c  ⊢ ↑c * (2 ^ 24)⁻¹ ≤ 2 * ↑c / 2 ^ 24 / 2 -/ linarith)
    fun i _ j _ => ?_).mono (by positivity) (by linarith [k c 0])
  --> i : ℕ;  x✝¹ : i < c;  j : ℕ;  x✝ : j < c
  --> ⊢ |… - (ents 44 S i j + if i = j then 2 * ↑c / 2 ^ 24 else 0)| ≤ 1 / 2 ^ 24
  split_ifs <;> push_cast [abs_le, ents, ent] <;> constructor <;> linarith [k i j]

theorem stored_eq {t h b p i : ℕ} (H : k_stored t h b = 1) (hp : p < k_np t) (hi : i < b % 65536) :
    k_H (k_base b p + i) = k_word t p (k_E (k_e0 h + i)) := by
  obtain ⟨rfl, e, n, page⟩ := one_ne_zero.ite_eq_left_iff.1 H
  --> H : k_stored (k_hT h) h b = 1;  hp : p < k_np (k_hT h);  e : b / 65536 = k_h0 h
  --> n : b % 65536 = k_e0 (h + 1) - k_e0 h
  --> page : ∀ j < (k_base b (k_np (k_hT h)) + 255) / 256 - k_h0 h / 256, k_hpage (k_h0 h / 256 + j) = h
  --> ⊢ k_H (k_base b p + i) = k_word (k_hT h) p (k_E (k_e0 h + i))
  have le := Nat.mul_le_mul_left (b % 65536) hp
  --> le : b % 65536 * p.succ ≤ b % 65536 * k_np (k_hT h)
  simp only [k_base, e, Nat.mul_succ] at page le ⊢
  --> le : b % 65536 * p + b % 65536 ≤ b % 65536 * k_np (k_hT h)
  --> page : ∀ j < (k_h0 h + b % 65536 * k_np (k_hT h) + 255) / 256 - k_h0 h / 256, k_hpage (k_h0 h / 256 + j) = h
  --> ⊢ k_H (k_h0 h + b % 65536 * p + i) = k_word (k_hT h) p (k_E (k_e0 h + i))
  replace page := page ((k_h0 h + (b % 65536 * p + i)) / 256 - k_h0 h / 256) (by omega)
  --> page : k_hpage (k_h0 h / 256 + ((k_h0 h + (b % 65536 * p + i)) / 256 - k_h0 h / 256)) = h
  rw [Nat.add_sub_cancel' (by omega)] at page
  --> page : k_hpage ((k_h0 h + (b % 65536 * p + i)) / 256) = h
  simp only [k_H, add_assoc, page, ← n, Nat.add_sub_cancel_left, Nat.mul_add_div hi.pos, Nat.mul_add_mod, Nat.div_eq_of_lt hi,
    add_zero, Nat.mod_eq_of_lt hi, Nat.mod_eq_of_lt hp]

variable [KernFacts]

theorem k_fn_plain (hc : c < m_nC) : k_fn c = m_cn c := (KprogFacts.plain c hc).1

theorem step_cuts (hs : s < k_nS) : k_inner s ≤ k_outer s ∧ k_outer s < m_nC := by
  have := KprogFacts.step s hs; /-> this : s < k_nG ∧ 5 ≤ k_type s ∧ k_nB ≤ k_type s ∧ k_inner s ≤ k_outer s ∧ k_outer s < m_nC ∧ k_lo s = m_time (k_inner s) ∧ k_hi s = m_time (k_outer s) ∧ ∀ b < k_nb (k_type s), ∀ r < k_r0 (k_kid s b + 1) - k_r0 (k_kid s b), m_nw (k_inner s) ≤ k_rword (k_r0 (k_kid s b) + r) ∧ k_rword (k_r0 (k_kid s b) + r) < m_nw (k_outer s) -/ omega

theorem inv_plain (hc : c < m_nC) : Inv c S Y ↔ Holds 24 (m_cn c) S (cutU c Y + cutV c Y) (cutV c Y - cutU c Y) := by
  rw [Inv, k_fn_plain hc]; /-> ⊢ Holds 24 (m_cn c) S (fX c Y) (fH c Y) ↔ Holds 24 (m_cn c) S (cutU c Y + cutV c Y) (cutV c Y - cutU c Y) -/ exact Holds.congr fun i hi => wire_eq ((KprogFacts.plain c hc).2 i hi)

theorem Job.tape {A : Mat} {E : ℕ → ℕ} (J : Job 0 s D w) (hY : Shell s D Y) (hE : ∀ x ≠ 0, Feeds A (k_E (k_wants (k_type s) + x)) (E x)) :
    Gives 24 (k_type s) (E 0) (pieces s A (k_pats s w)) (k_try s E w) := by
  obtain ⟨-, h5, hB, ht⟩ := J.type
  --> h5 : 5 ≤ k_type s;  hB : k_nB ≤ k_type s;  ht : k_type s < k_nT
  obtain ⟨-, -, _, f⟩ := KernFacts.packed.1 s J.lt
  --> left✝ : k_size (k_type s) ≤ 262144;  f : k_use s ≠ 0 ∨ k_fast (k_type s) ≠ 0
  replace f := f.resolve_left (· J.use)
  --> f : k_fast (k_type s) ≠ 0
  refine tape_gives rfl ht hB ⟨f, fun p hp op => ?_⟩ h5
  --> p : ℕ;  hp : p < k_size (k_type s);  op : k_op (k_pc (k_type s) + p) ≠ 0
  --> ⊢ Feeds (pieces s A (k_pats s w) (k_slot (k_pc (k_type s) + p))) (k_d (k_pc (k_type s) + p)) (feed (k_type s) E (k_pats s w) (k_pc (k_type s) + p))
  have h := KernFacts.packed.2 (p % 1024) (by omega) (p / 1024) (by omega) s J.lt
  --> h : k_fast (k_type s) = 0 ∨ k_size (k_type s) ≤ 1024 * (p / 1024) + p % 1024 ∨ k_packed (k_type s) (k_pc (k_type s) + (1024 * (p / 1024) + p % 1024)) = 0
  have le := (instr_ok ht hp op).2.2.2.2.2.2.2.2.2
  --> le : k_x (k_pc (k_type s) + p) = 0 ∨ k_slot (k_pc (k_type s) + p) ≤ k_nb (k_type s)
  simp only [Nat.div_add_mod, f, hp.not_ge, false_or] at h
  --> h : k_packed (k_type s) (k_pc (k_type s) + p) = 0
  generalize k_pc (k_type s) + p = q at *
  --> q : ℕ;  op : k_op q ≠ 0;  le : k_x q = 0 ∨ k_slot q ≤ k_nb (k_type s);  h : k_packed (k_type s) q = 0
  --> ⊢ Feeds (pieces s A (k_pats s w) (k_slot q)) (k_d q) (feed (k_type s) E (k_pats s w) q)
  simp only [k_packed, feed, pieces] at h ⊢
  --> h : (if k_x q = 0 then k_d q else k_dist (k_E ((if k_slot q = 0 then k_wants (k_type s) else k_e0 (k_pack (k_type s) (k_slot q))) + k_x q)) (k_d q) + (k_x q + 1 - k_B (2048 * k_type s + k_slot q) % 65536)) = 0
  --> ⊢ Feeds (if k_slot q = 0 then A else ents 44 (k_block (k_sub (k_type s) (k_slot q - 1)) (k_pats s w (k_slot q - 1)))) (k_d q) (if k_x q = 0 then 9223372039002259456 else if k_slot q = 0 then E (k_x q) else k_H (k_base (k_B (2048 * k_type s + k_slot q)) (k_pats s w (k_slot q - 1)) + k_x q))
  by_cases e : k_x q = 0
  --> e : k_x q = 0
  · rw [if_pos e] at h ⊢; rw [h]; /-> h : k_d q = 0  ⊢ Feeds … 0 9223372039002259456 -/ exact feeds_zero
  --> e : ¬k_x q = 0
  rw [if_neg e] at h ⊢
  --> h : k_dist (k_E ((if k_slot q = 0 then k_wants (k_type s) else k_e0 (k_pack (k_type s) (k_slot q))) + k_x q)) (k_d q) + (k_x q + 1 - k_B (2048 * k_type s + k_slot q) % 65536) = 0
  --> ⊢ Feeds … (k_d q) (if k_slot q = 0 then E (k_x q) else …)
  obtain ⟨h, lt⟩ := Nat.add_eq_zero_iff.1 h
  --> h : k_dist (k_E ((if k_slot q = 0 then k_wants (k_type s) else k_e0 (k_pack (k_type s) (k_slot q))) + k_x q)) (k_d q) = 0
  --> lt : k_x q + 1 - k_B (2048 * k_type s + k_slot q) % 65536 = 0
  split_ifs at h ⊢ with z
  --> z : k_slot q = 0;  h : k_dist (k_E (k_wants (k_type s) + k_x q)) (k_d q) = 0
  --> ⊢ Feeds A (k_d q) (E (k_x q))
  · exact dist_zero.1 h ▸ hE _ e
  --> z : ¬k_slot q = 0;  h : k_dist (k_E (k_e0 (k_pack (k_type s) (k_slot q)) + k_x q)) (k_d q) = 0
  --> ⊢ Feeds (ents 44 …) (k_d q) (k_H …)
  have k := (KernFacts.stored _ ht (k_slot q - 1) (by omega)).resolve_left f
  --> k : k_stored (k_sub (k_type s) (k_slot q - 1)) (k_pack (k_type s) (k_slot q - 1 + 1)) (k_B (2048 * k_type s + (k_slot q - 1 + 1))) = 1
  rw [Nat.sub_one_add_one z] at k
  --> k : k_stored (k_sub (k_type s) (k_slot q - 1)) (k_pack (k_type s) (k_slot q)) (k_B (2048 * k_type s + k_slot q)) = 1
  rw [stored_eq k (J.kid hY (by omega)).1 (Nat.le_of_sub_eq_zero lt), dist_zero.1 h, k_word.eq, k_word']
  --> ⊢ Feeds … (k_d q) (k_fetch (k_d q) fun i j => (k_block (k_sub (k_type s) (k_slot q - 1)) (k_pats s w (k_slot q - 1)) i j + 524288) / 1048576)
  generalize k_block _ _ = B
  --> B : ℕ → ℕ → ℕ  ⊢ Feeds (ents 44 B) (k_d q) (k_fetch (k_d q) fun i j => (B i j + 524288) / 1048576)
  refine feeds_fetch fun i j _ => ?_
  --> i j : ℕ;  x✝ : (B i j + 524288) / 1048576 < 2 ^ 32
  --> ⊢ |ents 24 (fun i j => (B i j + 524288) / 1048576) i j - ents 44 B i j| ≤ 1 / 2 ^ 25
  have := floor_bounds (B i j + 524288) 1048576 (by omega)
  --> this : ↑((B i j + 524288) / 1048576) * ↑1048576 ≤ ↑(B i j + 524288) ∧ ↑(B i j + 524288) + 1 ≤ ↑((B i j + 524288) / 1048576) * ↑1048576 + ↑1048576
  push_cast [abs_le, ents, ent] at this ⊢; /-> this : ↑((B i j + 524288) / 1048576) * 1048576 ≤ ↑(B i j) + 524288 ∧ ↑(B i j) + 524288 + 1 ≤ ↑((B i j + 524288) / 1048576) * 1048576 + 1048576  ⊢ -(1 / 2 ^ 25) ≤ ↑((B i j + 524288) / 1048576) / 2 ^ 24 - 128 - (↑(B i j) / 2 ^ 44 - 128) ∧ ↑((B i j + 524288) / 1048576) / 2 ^ 24 - 128 - (↑(B i j) / 2 ^ 44 - 128) ≤ 1 / 2 ^ 25 -/ constructor <;> linarith only [this.1, this.2]

def lifted (k : ℕ) (A : Mat) (i j : ℕ) : ℝ := A i j + k * (A i j + A j i)

theorem Inv.lift (h : Inv f S Y) (pos : 0 < k_lifted c (S (k_fn f) 0)) : Encl f (k_lifted c (S (k_fn f) 0) / 2 ^ 24) (lifted c (ents 24 S)) Y := by
  refine ((h (Nat.pos_of_ne_zero fun e => by simp [e, k_lifted] at pos)).lift (by positivity) c).mono (by positivity) ?_
  --> ⊢ ↑(k_lifted c (S (k_fn f) 0)) / 2 ^ 24 ≤ (2 * ↑c + 1) * (↑(S (k_fn f) 0) / 2 ^ 24) / (2 * ↑c * (↑(S (k_fn f) 0) / 2 ^ 24) + 1)
  grw [k_lifted, min_le_left, Nat.cast_div_le]
  --> ⊢ ↑((2 * c + 1) * S (k_fn f) 0 * 16777216) / ↑(2 * c * S (k_fn f) 0 + 16777216) / 2 ^ 24 ≤ …
  apply le_of_eq; push_cast; /-> ⊢ (2 * ↑c + 1) * ↑(S (k_fn f) 0) * 16777216 / (2 * ↑c * ↑(S (k_fn f) 0) + 16777216) / 2 ^ 24 = … -/ field

theorem try_inv (J : Job 0 s D w) (hY : Shell s D Y) (h : Inv (k_src s) S Y) : Inv (k_dst s) (k_try s (k_ready s S) w) Y := by
  unfold k_ready
  --> ⊢ Inv (k_dst s) (k_try s (have o := k_wants (k_type s); have n := k_fn (k_src s); have trace := ∑ i ∈ range n, S i i - n * 2147483648; have k := min (k_gain s) (2097152 / (trace + 1)); have ok := 64 * S n 0 - trace; have fetch := fun d => k_fetch d fun i j => if k = 0 then S i j else k_lift k (S i j) (S j i); have E := fun x => if x = 0 then k_lifted k (S n 0) else if ok = 0 then 7 else fetch (k_E (o + x)); E) w) Y
  extract_lets o n _ k ok get E
  --> o n k ok : ℕ;  get E : ℕ → ℕ  ⊢ Inv (k_dst s) (k_try s E w) Y
  clear_value k ok
  have e : E 0 = _ := if_pos rfl
  --> e : E 0 = k_lifted k (S n 0)
  refine fun pos => (J.holds hY (e ▸ h.lift) (e.trans_le (min_le_right ..)) (J.tape hY fun x hx => ?_) pos).1
  --> pos : 0 < k_try s E w (k_fn (k_dst s)) 0;  x : ℕ;  hx : x ≠ 0
  --> ⊢ Feeds (lifted k (ents 24 S)) (k_E (k_wants (k_type s) + x)) (E x)
  rw [show E x = _ from if_neg hx]
  --> ⊢ Feeds (lifted k (ents 24 S)) (k_E (k_wants (k_type s) + x)) (if ok = 0 then 7 else get (k_E (o + x)))
  split; /-> h✝ : ok = 0  ⊢ Feeds (lifted k (ents 24 S)) (k_E (k_wants (k_type s) + x)) 7 -/ exact ⟨by decide, absurd rfl⟩
  --> h✝ : ¬ok = 0  ⊢ Feeds (lifted k (ents 24 S)) (k_E (k_wants (k_type s) + x)) (get (k_E (o + x)))
  refine feeds_fetch fun i j lt => le_of_eq_of_le (abs_eq_zero.2 ?_) (by positivity)
  --> i j : ℕ;  lt : (if k = 0 then S i j else k_lift k (S i j) (S j i)) < 2 ^ 32
  --> ⊢ ents 24 (fun i j => if k = 0 then S i j else k_lift k (S i j) (S j i)) i j - lifted k (ents 24 S) i j = 0
  rw [k_lift] at lt; simp only [ents, lifted, ent, k_lift]
  --> lt : (if k = 0 then S i j else if k * 4294967296 < S i j + k * (S i j + S j i) then S i j + k * (S i j + S j i) - k * 4294967296 else 4294967296) < 2 ^ 32
  --> ⊢ ↑(if k = 0 then S i j else if k * 4294967296 < S i j + k * (S i j + S j i) then S i j + k * (S i j + S j i) - k * 4294967296 else 4294967296) / 2 ^ 24 - 128 - (↑(S i j) / 2 ^ 24 - 128 + ↑k * (↑(S i j) / 2 ^ 24 - 128 + (↑(S j i) / 2 ^ 24 - 128))) = 0
  split_ifs at lt ⊢ with z c
  --> z : k = 0;  lt : S i j < 2 ^ 32  ⊢ ↑(S i j) / 2 ^ 24 - 128 - … = 0
  · simp [z]
  --> z : ¬k = 0;  c : k * 4294967296 < S i j + k * (S i j + S j i)
  --> lt : S i j + k * (S i j + S j i) - k * 4294967296 < 2 ^ 32
  --> ⊢ ↑(S i j + k * (S i j + S j i) - k * 4294967296) / 2 ^ 24 - 128 - … = 0
  · push_cast [c.le]; /-> ⊢ (↑(S i j) + ↑k * (↑(S i j) + ↑(S j i)) - ↑k * 4294967296) / 2 ^ 24 - 128 - … = 0 -/ ring
  --> z : ¬k = 0;  c : ¬k * 4294967296 < S i j + k * (S i j + S j i);  lt : 4294967296 < 2 ^ 32
  --> ⊢ ↑4294967296 / 2 ^ 24 - 128 - … = 0
  · omega

theorem step_inv (J : Job 0 s D w) (hY : Shell s D Y) (h : Inv (k_src s) S Y) : Inv (k_dst s) (k_step s S (k_ready s S) w) Y := by
  unfold k_step k_rescue
  --> ⊢ Inv (k_dst s) (have n := k_fn (k_dst s); have ok := k_try s (k_ready s S) w n 0; have R := k_precise s (if ok = 0 then min (S (k_fn (k_src s)) 0) 14417920 else 0) S (k_pats s w); have coarse := fun i j => R i j / 1048576 + if i = j then 2 * n else 0; fun i j => if ok = 0 then coarse i j else k_try s (k_ready s S) w i j) Y
  extract_lets n ok R
  --> n ok : ℕ;  R : ℕ → ℕ → ℕ
  --> ⊢ Inv (k_dst s) (fun i j => if ok = 0 then coarse✝ i j else k_try s (k_ready s S) w i j) Y
  by_cases e : ok = 0 <;> simp only [e, if_true, if_false]
  --> e : ok = 0  ⊢ Inv (k_dst s) (fun i j => coarse✝ i j) Y
  · exact holds_coarse (J.holds hY (h.encl (by rw [if_pos e]; exact min_le_left ..)) ((if_pos e).trans_le (min_le_right ..)) J.precise)
  --> e : ¬ok = 0  ⊢ Inv (k_dst s) (fun i j => k_try s (k_ready s S) w i j) Y
  · exact try_inv J hY h

theorem leaf_near (h : Enc x (Inv 0 S)) : Near 28 (k_leaf S) x :=
  near_of_enc (s := 24) (h.mono fun _ => by simpa only [CutFacts.zero] using (inv_plain CutFacts.zero.1).1)

theorem fine_near (J : Job c s D w) (hd : k_dst s = 0) (h : Enc x fun Y => Shell s D Y ∧ Inv (k_src s) S Y) :
    Near 48 (k_fine s S w) x := by
  refine near_of_enc (s := 44) (h.mono fun Y ⟨hY, h⟩ => ?_)
  --> Y : ℕ → ℝ;  x✝ : Shell s D Y ∧ Inv (k_src s) S Y;  hY : Shell s D Y;  h : Inv (k_src s) S Y
  --> ⊢ Holds 44 4 (k_precise s (min (S (k_fn (k_src s)) 0) 14417920) S (k_pats s w)) (cutU 0 Y + cutV 0 Y) (cutV 0 Y - cutU 0 Y)
  have k := J.holds hY (h.encl (min_le_left ..)) (min_le_right ..) J.precise
  --> k : 0 < k_precise s (min (S (k_fn (k_src s)) 0) 14417920) S (k_pats s w) (k_fn (k_dst s)) 0 → Encl (k_dst s) (↑(k_precise s (min (S (k_fn (k_src s)) 0) 14417920) S (k_pats s w) (k_fn (k_dst s)) 0) / 2 ^ 44) (ents 44 (k_precise s (min (S (k_fn (k_src s)) 0) 14417920) S (k_pats s w))) Y ∧ ↑(k_precise s (min (S (k_fn (k_src s)) 0) 14417920) S (k_pats s w) (k_fn (k_dst s)) 0) / 2 ^ 44 ≤ 19 / 22
  have e := KprogFacts.plain 0 CutFacts.zero.1
  --> e : k_fn 0 = m_cn 0 ∧ ∀ i < m_cn 0, k_wire 0 i (m_ccor 0 i 0) (m_ccor 0 i 1) = 0
  simp only [hd, Encl, e.1, CutFacts.zero] at k e
  --> k : 0 < k_precise s … S (k_pats s w) 4 0 → Ball 4 (↑(k_precise s … S (k_pats s w) 4 0) / 2 ^ 44) … (fX 0 Y) (fH 0 Y) ∧ ↑(k_precise s … S (k_pats s w) 4 0) / 2 ^ 44 ≤ 19 / 22
  --> e : True ∧ ∀ i < 4, k_wire 0 i (m_ccor 0 i 0) (m_ccor 0 i 1) = 0
  exact (Holds.congr fun i hi => wire_eq (e.2 i hi)).1 fun pos => (k pos).1

def ringX (c c' : ℕ) (Y : ℕ → ℝ) (i : ℕ) : ℝ :=
  if i < m_cn c then cutV c Y i - cutU c Y i else cutU c' Y (i - m_cn c) + cutV c' Y (i - m_cn c)
def ringH (c c' : ℕ) (Y : ℕ → ℝ) (i : ℕ) : ℝ :=
  if i < m_cn c then -cutU c Y i - cutV c Y i else cutV c' Y (i - m_cn c) - cutU c' Y (i - m_cn c)

theorem ring_holds (J : Job 2 s D w) (hY : Shell s D Y) : Holds 44 (m_cn (k_outer s) + m_cn (k_inner s)) (k_ring s w)
    (ringX (k_outer s) (k_inner s) Y) (ringH (k_outer s) (k_inner s) Y) := by
  obtain ⟨z, n, e⟩ := (KprogFacts.ring s J.lt).resolve_left (· J.use)
  --> z : k_fn (k_src s) = 0;  n : k_fn (k_dst s) = m_cn (k_outer s) + m_cn (k_inner s)
  --> e : ∀ i < k_fn (k_dst s), if i < m_cn (k_outer s) then k_wire (k_dst s) i (m_ccor (k_outer s) i 1) (m_neg (m_ccor (k_outer s) i 0) 1) = 0 else k_wire (k_dst s) i (m_ccor (k_inner s) (i - m_cn (k_outer s)) 0) (m_ccor (k_inner s) (i - m_cn (k_outer s)) 1) = 0
  rw [← n]
  --> ⊢ Holds 44 (k_fn (k_dst s)) (k_ring s w) (ringX (k_outer s) (k_inner s) Y) (ringH (k_outer s) (k_inner s) Y)
  refine (Holds.congr fun i hi => ?_).1 fun pos => (J.holds hY (fun _ => encl_empty z) (by decide : 5505024 ≤ _) J.precise pos).1
  --> i : ℕ;  hi : i < k_fn (k_dst s)
  --> ⊢ fX (k_dst s) Y i = ringX (k_outer s) (k_inner s) Y i ∧ fH (k_dst s) Y i = ringH (k_outer s) (k_inner s) Y i
  have e := e i hi
  --> e : if i < m_cn (k_outer s) then k_wire (k_dst s) i (m_ccor (k_outer s) i 1) (m_neg (m_ccor (k_outer s) i 0) 1) = 0 else k_wire (k_dst s) i (m_ccor (k_inner s) (i - m_cn (k_outer s)) 0) (m_ccor (k_inner s) (i - m_cn (k_outer s)) 1) = 0
  unfold ringX ringH
  --> ⊢ (fX (k_dst s) Y i = if i < m_cn (k_outer s) then cutV (k_outer s) Y i - cutU (k_outer s) Y i else cutU (k_inner s) Y (i - m_cn (k_outer s)) + cutV (k_inner s) Y (i - m_cn (k_outer s))) ∧ fH (k_dst s) Y i = if i < m_cn (k_outer s) then -cutU (k_outer s) Y i - cutV (k_outer s) Y i else cutV (k_inner s) Y (i - m_cn (k_outer s)) - cutU (k_inner s) Y (i - m_cn (k_outer s))
  split_ifs at e ⊢ <;> simp [wire_eq e, cval_neg, cutU, cutV, sub_eq_add_neg]

end
end SG.Kern
end

section -- Cert.Main
/-! What the root guarantees (helper3). -/

namespace SG.Cert
open Numerics Finset Kern
set_option maxHeartbeats 100000
set_option autoImplicit false

variable [KernFacts] [CertFacts] {g : ℕ} {D : Dis} {w : ℕ → ℕ} {x : Mat}

theorem root_enc (J : Job 2 (c_ring g) D w) (H : Fermi D x) :
    Enc x fun Y => Sol D 1 (m_time (k_inner (c_ring g))) Y ∧ Inv (k_inner (c_ring g)) (c_root g w) Y := by
  simp only [c_root]; generalize c_ring g = s at *
  --> s : ℕ;  J : Job 2 s D w
  --> ⊢ Enc x fun Y => Sol D 1 (m_time (k_inner s)) Y ∧ Kern.Inv (k_inner s) (c_cert g (min g 1 * m_cn (k_outer s)) (min g 1 * m_cn (k_inner s)) (fun i => if i < min g 1 * m_cn (k_outer s) then min (m_h (k_outer s) i + 1) 4096 else 4096) (k_precise s (min g 1 * 5505024) (fun i j => 0) (k_pats s w))) Y
  have ⟨le, lt⟩ := step_cuts J.lt
  --> le : k_inner s ≤ k_outer s;  lt : k_outer s < m_nC
  refine (H _ lt _ le _ (strong_m_field _)).mono fun Y ⟨sol, f, m, K, hf, A, e⟩ => ⟨sol, (inv_plain (le.trans_lt lt)).2 fun p => ?_⟩
  --> Y : ℕ → ℝ
  --> x✝ : Sol D 1 (m_time (k_inner s)) Y ∧ ∃ f m K, (∀ i < m_cn (k_outer s), |f i| = m_field (k_outer s) i) ∧ Annulus D (k_inner s) (k_outer s) f m K ∧ CorEq (m_cn (k_inner s)) K (m_ccor (k_inner s)) Y
  --> sol : Sol D 1 (m_time (k_inner s)) Y;  f m : ℕ → ℝ;  K : Mat
  --> hf : ∀ i < m_cn (k_outer s), |f i| = m_field (k_outer s) i
  --> A : Annulus D (k_inner s) (k_outer s) f m K;  e : CorEq (m_cn (k_inner s)) K (m_ccor (k_inner s)) Y
  --> p : 0 < c_cert g (min g 1 * m_cn (k_outer s)) (min g 1 * m_cn (k_inner s)) (fun i => if i < min g 1 * m_cn (k_outer s) then min (m_h (k_outer s) i + 1) 4096 else 4096) (k_precise s (min g 1 * 5505024) (fun i j => 0) (k_pats s w)) (m_cn (k_inner s)) 0
  --> ⊢ (long)
  obtain rfl | live := g.eq_zero_or_pos
  --> p : 0 < c_cert 0 (min 0 1 * m_cn (k_outer s)) (min 0 1 * m_cn (k_inner s)) (fun i => if i < min 0 1 * m_cn (k_outer s) then min (m_h (k_outer s) i + 1) 4096 else 4096) (k_precise s (min 0 1 * 5505024) (fun i j => 0) (k_pats s w)) (m_cn (k_inner s)) 0
  --> ⊢ (long)
  · simp [c_cert] at p
  --> live : g > 0  ⊢ (long)
  simp only [show min g 1 = 1 by omega, one_mul] at p ⊢
  --> p : 0 < c_cert g (m_cn (k_outer s)) (m_cn (k_inner s)) (fun i => if i < m_cn (k_outer s) then min (m_h (k_outer s) i + 1) 4096 else 4096) (k_precise s 5505024 (fun i j => 0) (k_pats s w)) (m_cn (k_inner s)) 0
  --> ⊢ (long)
  refine (cert_holds (J := fun i j => K i j + m i * m j) (J' := K) (fun i j => by rw [A.anti i j]; /-> i j : ℕ  ⊢ K i j = (K i j + m i * m j - (-K i j + m j * m i)) / 2 -/ ring)
    (fun i => by split_ifs <;> omega) (fun y => ?_) _ p).congr (fun _ _ _ _ => rfl) (fun _ _ => rfl)
    fun i hi => ((e i hi).trans (sum_congr rfl fun _ _ => mul_comm ..)).symm
  --> y : ℕ → ℝ  ⊢ (long)
  obtain ⟨Y, z, sol, out, z0, -, inn⟩ := A.sol (-∑ i ∈ range (m_cn (k_inner s)), m i * y i) y
  --> x✝ : Sol D 1 (m_time (k_inner s)) Y✝ ∧ ∃ f m K, … ∧ … ∧ CorEq (m_cn (k_inner s)) K (m_ccor (k_inner s)) Y✝
  --> sol✝ : Sol D 1 (m_time (k_inner s)) Y✝;  e : CorEq (m_cn (k_inner s)) K (m_ccor (k_inner s)) Y✝
  --> z : ℕ → ℝ;  sol : Sol D (m_time (k_inner s)) (m_time (k_outer s)) Y
  --> out : ∀ i < m_cn (k_outer s), z i - z (i + 1) = 2 * f i * (cutU (k_outer s) Y i + cutV (k_outer s) Y i) ∧ cutV (k_outer s) Y i - cutU (k_outer s) Y i = -f i * (z i + z (i + 1)) / 2
  --> z0 : z 0 = -∑ i ∈ range (m_cn (k_inner s)), m i * y i + ∑ i ∈ range (m_cn (k_inner s)), m i * y i
  --> inn : ∀ i < m_cn (k_inner s), cutU (k_inner s) Y i + cutV (k_inner s) Y i = y i ∧ cutV (k_inner s) Y i - cutU (k_inner s) Y i = ∑ j ∈ range (m_cn (k_inner s)), K i j * y j - (-∑ i ∈ range (m_cn (k_inner s)), m i * y i) * m i
  --> ⊢ (long)
  have h (i : ℕ) : ((if i < m_cn (k_outer s) then min (m_h (k_outer s) i + 1) 4096 else 4096 : ℕ) / 4096 : ℝ) =
      if i < m_cn (k_outer s) then m_field (k_outer s) i else 1 := by split_ifs <;> simp [m_field]
  refine ⟨_, _, _, z, ring_holds J sol, fun i => (mul_div_cancel₀ _ (by split_ifs <;> positivity)).symm, ⟨by simp [z0], fun i hi => ?_⟩, fun i hi => ?_⟩
  --> i : ℕ;  hi : i < m_cn (k_outer s)  ⊢ (long)
  · have ⟨a, b⟩ := out i hi
    --> a : z i - z (i + 1) = 2 * f i * (cutU (k_outer s) Y i + cutV (k_outer s) Y i)
    --> b : cutV (k_outer s) Y i - cutU (k_outer s) Y i = -f i * (z i + z (i + 1)) / 2  ⊢ (long)
    have := (m_field_mem (k_outer s) i).1.ne'
    --> this : m_field (k_outer s) i ≠ 0  ⊢ (long)
    simp only [h]; simp only [ringX, ringH, hi, if_true, b]
    --> ⊢ (-f i * (z i + z (i + 1)) / 2 / m_field (k_outer s) i + m_field (k_outer s) i * (-cutU (k_outer s) Y i - cutV (k_outer s) Y i)) ^ 2 = z i ^ 2 ∧ (-f i * (z i + z (i + 1)) / 2 / m_field (k_outer s) i - m_field (k_outer s) i * (-cutU (k_outer s) Y i - cutV (k_outer s) Y i)) ^ 2 = z (i + 1) ^ 2
    obtain k | k := eq_or_eq_neg_of_abs_eq (hf i hi) <;> rw [eq_add_of_sub_eq a, k] <;> constructor <;> field
  --> i : ℕ;  hi : i ∈ range (m_cn (k_inner s))  ⊢ (long)
  · simpa [ringX, ringH, dot, mul_comm (y _), add_mul, sum_add_distrib, ← mul_sum, mul_assoc, mul_comm _ (m i)] using inn i (mem_range.1 hi)

end SG.Cert
end

section -- Plane.Bits
/-! Signs as elements of `ZMod 2`, and the state that a weight gives to four legs. -/

namespace SG
open Numerics Finset Problem Function
set_option maxHeartbeats 100000
set_option autoImplicit false
noncomputable section

abbrev F2 := ZMod 2

def toF2 (b : Bool) : F2 := b.toNat

def sgn2 (u : F2) : ℝ := if u = 0 then 1 else -1

def flipBy {V : Type*} (γ σ : V → Bool) (v : V) : Bool := xor (σ v) (γ v)

variable {ι V : Type*} {ℓ : ℕ → V} {W F : (V → Bool) → ℝ}

theorem F2_cases : ∀ u : F2, u = 0 ∨ u = 1 := by decide
@[simp] theorem F2_two : (1 + 1 : F2) = 0 := rfl
theorem sum_F2 (f : F2 → ℝ) : ∑ u, f u = f 0 + f 1 := Fin.sum_univ_two f
@[simp] theorem toF2_false : toF2 false = 0 := rfl
@[simp] theorem toF2_true : toF2 true = 1 := rfl
@[simp] theorem toF2_xor : ∀ a b, toF2 (xor a b) = toF2 a + toF2 b := by decide
@[simp] theorem toF2_flipBy (γ σ : V → Bool) (v : V) : toF2 (flipBy γ σ v) = toF2 (σ v) + toF2 (γ v) := toF2_xor ..
@[simp] theorem sgn2_zero : sgn2 0 = 1 := rfl
@[simp] theorem sgn2_one : sgn2 1 = -1 := rfl
theorem sgn2_add (u v : F2) : sgn2 (u + v) = sgn2 u * sgn2 v := by cases F2_cases u <;> cases F2_cases v <;> simp [*]
theorem sgn2_sq (u : F2) : sgn2 u ^ 2 = 1 := by cases F2_cases u <;> simp [*]
theorem sgn2_toF2 (b : Bool) : sgn2 (toF2 b) = -sign b := by cases b <;> simp
theorem m_sign_eq_sgn2 (n : ℕ) : m_sign n = sgn2 n := by simp [m_sign, sgn2, ZMod.natCast_eq_zero_iff_even, Nat.even_iff]
@[simp] theorem cast_toNat_F2 (b : Bool) : (b.toNat : F2) = toF2 b := rfl
@[simp] theorem F2_two' : (2 : F2) = 0 := rfl
@[simp] theorem half_flip (a b : ℕ) : (a * 2 + b % 2) / 2 = a := by omega
theorem toF2_testBit (s j : ℕ) : toF2 (s.testBit j) = (s / 2 ^ j : ℕ) := by simp [toF2, Nat.toNat_testBit]

@[fun_prop] theorem loc_flipBy {S T : (ι → Bool) → V → Bool} (v : V) (hS : Loc fun ω => S ω v) (hT : Loc fun ω => T ω v) :
    Loc fun ω => flipBy (S ω) (T ω) v := by unfold flipBy; /-> ⊢ Loc fun ω => T ω v ^^ S ω v -/ fun_prop

theorem Ex_flipBy (F : (V → Bool) → ℝ) (γ : V → Bool) : Ex (fun σ => F (flipBy γ σ)) = Ex F := Ex_xor F γ

theorem add_Ex (hW : Loc W) (hF : Loc F) : Ex W + Ex F = Ex fun σ => W σ + F σ := (Ex_add hW hF).symm

theorem sub_Ex (hW : Loc W) (hF : Loc F) : Ex W - Ex F = Ex fun σ => W σ - F σ := (Ex_sub hW hF).symm

theorem sum_F2_shift (c : F2) (f : F2 → ℝ) : ∑ u, f u = f (toF2 false + c) + f (toF2 true + c) := by
  cases F2_cases c <;> simp [*, sum_F2, add_comm]

def gapBits (ℓ : ℕ → V) (σ : V → Bool) : ℕ := enc 3 fun j => xor (σ (ℓ j)) (σ (ℓ (j + 1)))

def rawOf (ℓ : ℕ → V) (W : (V → Bool) → ℝ) (s : ℕ) : ℝ := Ex fun σ => if gapBits ℓ σ = s then W σ else 0

def twoPt (ℓ : ℕ → V) (W : (V → Bool) → ℝ) (i j : ℕ) : ℝ := Ex fun σ => W σ * (sign (σ (ℓ i)) * sign (σ (ℓ j)))

def order (n i j : ℕ) : ℝ := if i < j ∧ j < n then 1 else if j < i ∧ i < n then -1 else 0

def stateOf (n : ℕ) (ℓ : ℕ → V) (W : (V → Bool) → ℝ) : Mat := fun i j => order n i j * (twoPt ℓ W i j / Ex W)

def Wick (ℓ : ℕ → V) (W : (V → Bool) → ℝ) : Prop := Ex W * Ex (fun σ => W σ * ∏ i ∈ range 4, sign (σ (ℓ i))) = pfaff (twoPt ℓ W)

@[fun_prop] theorem loc_gapBits {T : (ι → Bool) → V → Bool} (hT : ∀ v, Loc fun ω => T ω v) : Loc fun ω => gapBits ℓ (T ω) := by
  unfold gapBits; /-> ⊢ Loc fun ω => enc 3 fun j => T ω (ℓ j) ^^ T ω (ℓ (j + 1)) -/ fun_prop

theorem sum_rawOf (f : ℕ → ℝ) (hW : Loc W) : ∑ s ∈ range 8, f s * rawOf ℓ W s = Ex fun σ => W σ * f (gapBits ℓ σ) := by
  simp only [rawOf, ← Ex_const_mul]
  --> ⊢ (∑ s ∈ range 8, Ex fun ω => f s * if gapBits ℓ ω = s then W ω else 0) = Ex fun σ => W σ * f (gapBits ℓ σ)
  rw [← Ex_sum]
  --> ⊢ (Ex fun ω => ∑ k ∈ range 8, f k * if gapBits ℓ ω = k then W ω else 0) = Ex fun σ => W σ * f (gapBits ℓ σ)
  exact Ex_congr fun σ => by simp [show gapBits ℓ σ < 8 from enc_lt .., mul_comm]

theorem rawOf_flipBy (γ : V → Bool) (s : ℕ) : rawOf ℓ (fun σ => W (flipBy γ σ)) s = rawOf ℓ W (s ^^^ gapBits ℓ γ) := by
  have (σ : V → Bool) : gapBits ℓ (flipBy γ σ) = gapBits ℓ σ ^^^ gapBits ℓ γ :=
    Nat.eq_of_testBit_eq fun i => by simp only [gapBits, Nat.testBit_xor, testBit_enc, flipBy, ← Bool.and_xor_distrib_left]; /-> σ : V → Bool;  i : ℕ  ⊢ (decide (i < 3) && (σ (ℓ i) ^^ γ (ℓ i) ^^ (σ (ℓ (i + 1)) ^^ γ (ℓ (i + 1))))) = (decide (i < 3) && (σ (ℓ i) ^^ σ (ℓ (i + 1)) ^^ (γ (ℓ i) ^^ γ (ℓ (i + 1))))) -/ simp [Bool.xor_left_comm]
  exact .trans (by simp [this, rawOf]) (Ex_flipBy _ γ)

theorem stateOf_anti (n i j : ℕ) : stateOf n ℓ W j i = -stateOf n ℓ W i j := by
  simp only [stateOf, show twoPt ℓ W j i = twoPt ℓ W i j from Ex_congr fun _ => by ring, order]; /-> ⊢ (if j < i ∧ i < n then 1 else if i < j ∧ j < n then -1 else 0) * (twoPt ℓ W i j / Ex W) = -((if i < j ∧ j < n then 1 else if j < i ∧ i < n then -1 else 0) * (twoPt ℓ W i j / Ex W)) -/ grind

theorem Wick.lawOf (h : Wick ℓ W) (hW : Loc W) (pos : 0 < Ex W) {s : ℕ} (hs : s < 8) :
    rawOf ℓ W s = Ex W * lawOf (stateOf 4 ℓ W) s := by
  have : pfaff (stateOf 4 ℓ W) = pfaff (twoPt ℓ W) / Ex W / Ex W := by simp [pfaff, stateOf, order]; /-> ⊢ twoPt ℓ W 0 1 / Ex W * (twoPt ℓ W 2 3 / Ex W) - twoPt ℓ W 0 2 / Ex W * (twoPt ℓ W 1 3 / Ex W) + twoPt ℓ W 0 3 / Ex W * (twoPt ℓ W 1 2 / Ex W) = (twoPt ℓ W 0 1 * twoPt ℓ W 2 3 - twoPt ℓ W 0 2 * twoPt ℓ W 1 3 + twoPt ℓ W 0 3 * twoPt ℓ W 1 2) / Ex W / Ex W -/ ring
  rw [← h, mul_div_cancel_left₀ _ pos.ne'] at this
  --> this : pfaff (stateOf 4 ℓ W) = (Ex fun σ => W σ * ∏ i ∈ range 4, sign (σ (ℓ i))) / Ex W
  simp only [SG.lawOf, this]
  --> ⊢ rawOf ℓ W s = Ex W * ((1 + m_sign s * stateOf 4 ℓ W 0 1 + m_sign (s / 2) * stateOf 4 ℓ W 1 2 + m_sign s * m_sign (s / 2) * stateOf 4 ℓ W 0 2 + m_sign (s / 4) * stateOf 4 ℓ W 2 3 + m_sign s * m_sign (s / 4) * ((Ex fun σ => W σ * ∏ i ∈ range 4, sign (σ (ℓ i))) / Ex W) + m_sign (s / 2) * m_sign (s / 4) * stateOf 4 ℓ W 1 3 + m_sign s * m_sign (s / 2) * m_sign (s / 4) * stateOf 4 ℓ W 0 3) / 8)
  simp [stateOf, order]
  --> ⊢ rawOf ℓ W s = Ex W * ((1 + m_sign s * (twoPt ℓ W 0 1 / Ex W) + m_sign (s / 2) * (twoPt ℓ W 1 2 / Ex W) + m_sign s * m_sign (s / 2) * (twoPt ℓ W 0 2 / Ex W) + m_sign (s / 4) * (twoPt ℓ W 2 3 / Ex W) + … + m_sign (s / 2) * m_sign (s / 4) * (twoPt ℓ W 1 3 / Ex W) + … * (twoPt ℓ W 0 3 / Ex W)) / 8)
  field_simp
  --> ⊢ rawOf ℓ W s * 8 = (Ex W + m_sign s * twoPt ℓ W 0 1 + m_sign (s / 2) * twoPt ℓ W 1 2 + m_sign s * m_sign (s / 2) * twoPt ℓ W 0 2 + m_sign (s / 4) * twoPt ℓ W 2 3 + m_sign s * m_sign (s / 4) * Ex …) + m_sign (s / 2) * m_sign (s / 4) * twoPt ℓ W 1 3 + … * twoPt ℓ W 0 3
  simp (disch := fun_prop) only [twoPt, rawOf, ← Ex_const_mul, ← Ex_mul_const, add_Ex]
  refine Ex_congr fun σ => ?_
  --> σ : V → Bool  ⊢ (long)
  simp only [gapBits, enc_succ, prod_range_succ]
  generalize σ (ℓ 0) = a, σ (ℓ 1) = b, σ (ℓ 2) = c, σ (ℓ 3) = d
  --> a b c d : Bool  ⊢ (long)
  interval_cases s <;> cases a <;> cases b <;> cases c <;> cases d <;> simp [m_sign] <;> ring

end
end SG
end

section -- Spec.Mix
/-! The state of the legs is a mixture of the vertices of any window. Assume `Mixes x`; helper1 proves it. -/

namespace SG
open Numerics Finset Problem
set_option maxHeartbeats 100000
set_option autoImplicit false
noncomputable section

/-- The fields `f` on the contour. -/
def fieldWt (c : ℕ) (f : ℕ → ℝ) (σ : ℕ → Bool) : ℝ := ∏ i ∈ range (m_cn c), (1 + f i * sign (σ (m_csite c i)))

/-- The unnormalised law of `legBits`, when the bits of `k` are the signs of the fields. -/
def vertex (c : ℕ) (h : ℕ → ℝ) (D : Dis) (k s : ℕ) : ℝ :=
  Ex fun σ => if legBits σ = s then fieldWt c (fun i => sign (k.testBit i) * h i) σ * weight (range (m_time c)) D σ else 0

def mixed (c : ℕ) (h : ℕ → ℝ) (D : Dis) (μ : ℕ → ℝ) (s : ℕ) : ℝ := ∑ k ∈ range (2 ^ m_cn c), μ k * vertex c h D k s

def IsLaw (n : ℕ) (μ : ℕ → ℝ) : Prop := (∀ k, 0 ≤ μ k) ∧ ∑ k ∈ range n, μ k = 1

structure Mixes (x : Dis → Mat) : Prop where
  phys : ∀ D, Phys (x D)
  mixture : ∀ c < m_nC, ∀ h, Strong c h → ∀ D₀, ∃ μ, IsLaw (2 ^ m_cn c) μ ∧
    ∀ D : Dis, D.Agree (range (m_nv c)) D₀ → ∃ Z > 0, ∀ s < 8, mixed c h D μ s = Z * lawOf (x D) s
  gauge : ∀ c < m_nC, m_free c = 1 → ∀ γ, ∃ v, ∃ u < 8, (∀ y, m_nv c ≤ y → v y = 0) ∧
    ∀ h (D : Dis) k s, vertex c h (D.flip v) k s = vertex c h D (k ^^^ γ) (s ^^^ u)

variable [CutFacts] [EndFacts] {x : Dis → Mat} {c : ℕ} {h : ℕ → ℝ}

/-- The weights do not depend on the variables of the window, and flipping them does not change the mean. -/
theorem Mixes.envelope (H : Mixes x) (hc : c < m_nC) (hh : Strong c h) (D₀ : Dis) : ∃ μ, IsLaw (2 ^ m_cn c) μ ∧
    (∀ D : Dis, D.Agree (range (m_nv c)) D₀ → reward x D = rEnd (D.pair 0) (mixed c h D μ)) ∧
    (m_free c = 1 → ∀ γ < 2 ^ m_cn c, mean (range (m_nv c)) (reward x) D₀ =
      mean (range (m_nv c)) (fun D => rEnd (D.pair 0) (mixed c h D fun k => μ (k ^^^ γ))) D₀) := by
  obtain ⟨μ, hμ, e⟩ := H.mixture c hc h hh D₀
  --> μ : ℕ → ℝ;  hμ : IsLaw (2 ^ m_cn c) μ
  --> e : ∀ (D : Dis), Dis.Agree (range (m_nv c)) D D₀ → ∃ Z > 0, ∀ s < 8, mixed c h D μ s = Z * lawOf (x D) s
  replace e (D : Dis) (k : D.Agree (range (m_nv c)) D₀) : reward x D = rEnd (D.pair 0) (mixed c h D μ) := by
    obtain ⟨Z, hZ, e⟩ := e D k
    --> Z : ℝ;  hZ : Z > 0;  e : ∀ s < 8, mixed c h D μ s = Z * lawOf (x D) s
    rw [rEnd_congr e, rEnd_smul (D.pair_lt 0) (fun s hs => ((H.phys D).pos s hs).le) (by simp [sum_lawOf]) hZ, reward]
  refine ⟨μ, hμ, e, fun free γ hγ => ?_⟩
  --> free : m_free c = 1;  γ : ℕ;  hγ : γ < 2 ^ m_cn c
  --> ⊢ mean (range (m_nv c)) (reward x) D₀ = mean (range (m_nv c)) (fun D => rEnd (D.pair 0) (mixed c h D fun k => μ (k ^^^ γ))) D₀
  obtain ⟨v, u, hu, z, k⟩ := H.gauge c hc free γ
  --> v : ℕ → ℕ;  u : ℕ;  hu : u < 8;  z : ∀ (y : ℕ), m_nv c ≤ y → v y = 0
  --> k : ∀ (h : ℕ → ℝ) (D : Dis) (k s : ℕ), vertex c h (D.flip v) k s = vertex c h D (k ^^^ γ) (s ^^^ u)
  rw [mean_congr e, mean_agree (D' := D₀.flip v) (m_nv_le hc) fun y hy => by simp [z y (by simpa using hy)]; /-> y : ℕ;  hy : y ∉ range (m_nv c)  ⊢ D₀.val y = D₀.val y / 2 * 2 + D₀.val y % 2 -/ omega,
    ← mean_flip]
  --> ⊢ mean (range (m_nv c)) (fun D => rEnd ((D.flip v).pair 0) (mixed c h (D.flip v) μ)) D₀ = …
  refine mean_congr fun D _ => ?_
  --> D : Dis;  x✝ : Dis.Agree (range (m_nv c)) D D₀
  --> ⊢ rEnd ((D.flip v).pair 0) (mixed c h (D.flip v) μ) = rEnd (D.pair 0) (mixed c h D fun k => μ (k ^^^ γ))
  rw [Dis.pair_flip, ← rEnd_xor hu]
  --> ⊢ (rEnd (D.pair 0) fun s => mixed c h (D.flip v) μ (s ^^^ u)) = …
  exact rEnd_congr fun s _ => by rw [mixed, ← sum_range_xor _ hγ]; /-> s : ℕ;  x✝ : s < 8  ⊢ ∑ s_1 ∈ range (2 ^ m_cn c), μ (s_1 ^^^ γ) * vertex c h (D.flip v) (s_1 ^^^ γ) (s ^^^ u) = mixed c h D (fun k => μ (k ^^^ γ)) s -/ simp [k, mixed]

end
end SG
end

section -- Plane.Mix
/-! Every outside of a cut is a mixture of fields on its contour. -/

namespace SG
open Numerics Finset Problem Function
set_option maxHeartbeats 100000
set_option autoImplicit false
noncomputable section

theorem exists_mixture (I : Set ℕ) (s : ℕ → ℕ) (h : ℕ → ℝ) (ρ : ℕ → Bool → (ℕ → Bool) → ℝ) (n : ℕ)
    (H : ∀ i < n, s i ∈ I ∧ 0 < h i ∧ (∀ b σ, 1 - h i ≤ (1 + h i) * ρ i b σ) ∧
      ∀ j < i, s j ≠ s i ∧ (h j ≠ 1 → ∀ a b σ, ρ j a (update σ (s i) b) = ρ j a σ))
    (ψ : (ℕ → Bool) → ℝ) (loc : Loc ψ) (pos : ∀ σ, 0 ≤ ψ σ) (dep : DependsOn ψ {v | v ∈ I → ∃ i < n, s i = v})
    (e : ∀ i < n, h i ≠ 1 → ∀ b σ, ψ (update σ (s i) b) = ρ i b σ * ψ (update σ (s i) !b)) :
    ∃ μ : ℕ → NNReal, ∀ F, Loc F → DependsOn F I → Ex (fun σ => ψ σ * F σ) =
      ∑ k ∈ range (2 ^ n), μ k * Ex fun σ => (∏ i ∈ range n, (1 + sign (k.testBit i) * h i * sign (σ (s i)))) * F σ := by
  induction n generalizing ψ with
  --> H : ∀ i < 0, s i ∈ I ∧ 0 < h i ∧ (∀ (b : Bool) (σ : ℕ → Bool), 1 - h i ≤ (1 + h i) * ρ i b σ) ∧ ∀ j < i, s j ≠ s i ∧ (h j ≠ 1 → ∀ (a b : Bool) (σ : ℕ → Bool), ρ j a (update σ (s i) b) = ρ j a σ)
  --> dep : DependsOn ψ {v | v ∈ I → ∃ i < 0, s i = v}
  --> e : ∀ i < 0, h i ≠ 1 → ∀ (b : Bool) (σ : ℕ → Bool), ψ (update σ (s i) b) = ρ i b σ * ψ (update σ (s i) !b)
  --> ⊢ ∃ μ, ∀ (F : (ℕ → Bool) → ℝ), Loc F → DependsOn F I → (Ex fun σ => ψ σ * F σ) = ∑ k ∈ range (2 ^ 0), ↑(μ k) * Ex fun σ => (∏ i ∈ range 0, …) * F σ
  | zero => exact ⟨fun _ => .mk _ (Ex_nonneg pos), fun F l d => by simpa using Ex_mul (dep.mono fun _ => by simp) d⟩
  | succ n ih =>
    --> H : ∀ i < n + 1, …;  dep : DependsOn ψ {v | v ∈ I → ∃ i < n + 1, s i = v}
    --> e : ∀ i < n + 1, h i ≠ 1 → ∀ (b : Bool) (σ : ℕ → Bool), ψ (update σ (s i) b) = ρ i b σ * ψ (update σ (s i) !b)
    --> ⊢ ∃ μ, ∀ (F : (ℕ → Bool) → ℝ), Loc F → DependsOn F I → (Ex fun σ => ψ σ * F σ) = ∑ k ∈ range (2 ^ (n + 1)), ↑(μ k) * Ex fun σ => (∏ i ∈ range (n + 1), …) * F σ
    obtain ⟨H, mem, h0, le, ne⟩ := Nat.forall_lt_succ_right.1 H
    --> H : ∀ m < n, s m ∈ I ∧ 0 < h m ∧ (∀ (b : Bool) (σ : ℕ → Bool), 1 - h m ≤ (1 + h m) * ρ m b σ) ∧ ∀ j < m, s j ≠ s m ∧ (h j ≠ 1 → ∀ (a b : Bool) (σ : ℕ → Bool), ρ j a (update σ (s m) b) = ρ j a σ)
    --> mem : s n ∈ I;  h0 : 0 < h n;  le : ∀ (b : Bool) (σ : ℕ → Bool), 1 - h n ≤ (1 + h n) * ρ n b σ
    --> ne : ∀ j < n, s j ≠ s n ∧ (h j ≠ 1 → ∀ (a b : Bool) (σ : ℕ → Bool), ρ j a (update σ (s n) b) = ρ j a σ)
    let φ (b : Bool) (σ : ℕ → Bool) := ((1 + h n) * ψ (update σ (s n) b) - (1 - h n) * ψ (update σ (s n) !b)) / (4 * h n)
    have l (b : Bool) : Loc (φ b) := by have (b : Bool) := loc.subst (update · (s n) b); unfold φ; /-> this : ∀ (b : Bool), Loc fun ω => ψ (update ω (s n) b)  ⊢ Loc fun σ => ((1 + h n) * ψ (update σ (s n) b) - (1 - h n) * ψ (update σ (s n) !b)) / (4 * h n) -/ fun_prop
    choose μ eq using fun b => ih H (φ b) (l b)
      (fun σ => div_nonneg (by
        --> b : Bool;  σ : ℕ → Bool  ⊢ 0 ≤ (1 + h n) * ψ (update σ (s n) b) - (1 - h n) * ψ (update σ (s n) !b)
        by_cases k : h n = 1
        --> k : h n = 1
        · simp [k, pos]
        --> k : ¬h n = 1
        · rw [e n n.lt_succ_self k]; nlinarith [le b σ, pos (update σ (s n) !b)]) (by positivity))
      (fun σ τ k => by
        --> b : Bool;  σ τ : (i : ℕ) → (fun i => Bool) i;  k : ∀ i ∈ {v | v ∈ I → ∃ i < n, s i = v}, σ i = τ i
        --> ⊢ φ b σ = φ b τ
        have (b : Bool) : ψ (update σ (s n) b) = ψ (update τ (s n) b) := dep fun v hv => by clear * - k hv; /-> v : ℕ;  hv : v ∈ {v | v ∈ I → ∃ i < n + 1, s i = v}  ⊢ update σ (s n) b v = update τ (s n) b v -/ grind
        simp only [φ, this])
      fun i hi k a σ => by simp only [φ, update_comm (ne i hi).1, e i (by omega) k a, (ne i hi).2 k]; /-> b : Bool;  i : ℕ;  hi : i < n;  k : h i ≠ 1;  a : Bool;  σ : ℕ → Bool  ⊢ ((1 + h n) * (ρ i a σ * ψ (update (update σ (s n) b) (s i) !a)) - (1 - h n) * (ρ i a σ * ψ (update (update σ (s n) !b) (s i) !a))) / (4 * h n) = ρ i a σ * (((1 + h n) * ψ (update (update σ (s n) b) (s i) !a) - (1 - h n) * ψ (update (update σ (s n) !b) (s i) !a)) / (4 * h n)) -/ ring
    --> μ : Bool → ℕ → NNReal
    --> eq : ∀ (b : Bool) (F : (ℕ → Bool) → ℝ), Loc F → DependsOn F I → (Ex fun σ => φ b σ * F σ) = ∑ k ∈ range (2 ^ n), ↑(μ b k) * Ex fun σ => (∏ i ∈ range n, (1 + sign (k.testBit i) * h i * sign (σ (s i)))) * F σ
    refine ⟨fun k => if k < 2 ^ n then μ false k else μ true (k - 2 ^ n), fun F lF d => ?_⟩
    --> F : (ℕ → Bool) → ℝ;  lF : Loc F;  d : DependsOn F I
    --> ⊢ (Ex fun σ => ψ σ * F σ) = ∑ k ∈ range (2 ^ (n + 1)), ↑((fun k => if k < 2 ^ n then μ false k else μ true (k - 2 ^ n)) k) * …
    replace eq (b : Bool) := eq b (fun σ => (1 + sign b * h n * sign (σ (s n))) * F σ) (by fun_prop) fun σ τ k => by simp only [d k, k _ mem]
    --> eq : ∀ (b : Bool), (Ex fun σ => φ b σ * ((1 + sign b * h n * sign (σ (s n))) * F σ)) = ∑ k ∈ range (2 ^ n), ↑(μ b k) * Ex fun σ => … * ((1 + sign b * h n * sign (σ (s n))) * F σ)
    rw [pow_succ, mul_two, sum_range_add]
    --> ⊢ (Ex fun σ => ψ σ * F σ) = (∑ x ∈ range (2 ^ n), ↑(… x) * Ex fun σ => (∏ i ∈ range (n + 1), (1 + sign (x.testBit i) * h i * sign (σ (s i)))) * F σ) + ∑ x ∈ range (2 ^ n), ↑((fun k => if k < 2 ^ n then μ false k else μ true (k - 2 ^ n)) (2 ^ n + x)) * Ex fun σ => (∏ i ∈ range (n + 1), (1 + sign ((2 ^ n + x).testBit i) * h i * sign (σ (s i)))) * F σ
    convert congrArg₂ HAdd.hAdd (eq false) (eq true) using 3 with k hk k hk
    --> ⊢ (Ex fun σ => ψ σ * F σ) = (Ex fun σ => φ false σ * ((1 + sign false * h n * sign (σ (s n))) * F σ)) + Ex fun σ => φ true σ * ((1 + sign true * h n * sign (σ (s n))) * F σ)
    · refine (Ex_congr fun σ => ?_).trans Ex_add
      --> σ : ℕ → Bool  ⊢ ψ σ * F σ = … + …
      rw [← congrArg ψ (update_eq_self (s n) σ)]
      --> ⊢ ψ (update σ (s n) (σ (s n))) * F σ = …
      cases σ (s n) <;> simp [φ] <;> field_simp <;> ring
    --> k : ℕ;  hk : k ∈ range (2 ^ n)
    --> ⊢ (↑(… k) * Ex fun σ => (∏ i ∈ range (n + 1), (1 + sign (k.testBit i) * h i * sign (σ (s i)))) * F σ) = ↑(μ false k) * Ex fun σ => (∏ i ∈ range n, (1 + sign (k.testBit i) * h i * sign (σ (s i)))) * ((1 + sign false * h n * sign (σ (s n))) * F σ)
    · simp [prod_range_succ, Nat.testBit_lt_two_pow, mem_range.1 hk, mul_assoc]
    --> k : ℕ;  hk : k ∈ range (2 ^ n)
    --> ⊢ (↑(… (2 ^ n + k)) * Ex fun σ => (∏ i ∈ range (n + 1), (1 + sign ((2 ^ n + k).testBit i) * h i * sign (σ (s i)))) * F σ) = ↑(μ true k) * Ex fun σ => (∏ i ∈ range n, (1 + sign (k.testBit i) * h i * sign (σ (s i)))) * ((1 + sign true * h n * sign (σ (s n))) * F σ)
    · have (σ : ℕ → Bool) := prod_congr rfl fun i hi => congrArg (1 + sign · * (h i * sign (σ (s i)))) (Nat.testBit_two_pow_add_gt (i := n) (mem_range.1 hi) k)
      --> this : ∀ (σ : ℕ → Bool), ∏ i ∈ range n, (1 + sign ((2 ^ n + k).testBit i) * (h i * sign (σ (s i)))) = ∏ i ∈ range n, (1 + sign (k.testBit i) * (h i * sign (σ (s i))))
      simp [prod_range_succ, Nat.testBit_lt_two_pow, mem_range.1 hk, mul_assoc, Nat.testBit_two_pow_add_eq, this]

def Early (t : ℕ) : Set ℕ := {v | v < m_nV ∧ m_first v < t}

/-- The weight of everything that is not in the model. -/
structure Outside (O : (ℕ → Bool) → ℝ) : Prop where
  loc : Loc O
  pos : ∀ σ, 0 < O σ
  dep : DependsOn O {v | v < m_nV → m_nE ≤ m_last v}

def legState (O : (ℕ → Bool) → ℝ) (D : Dis) : Mat := stateOf 4 (m_site 0) fun σ => O σ * weight (range m_nE) D σ

variable {O : (ℕ → Bool) → ℝ} {c e i : ℕ} {h : ℕ → ℝ} {D : Dis} {σ τ : ℕ → Bool}

theorem fac_congr (h : ∀ i < gdeg e, σ (m_site e i) = τ (m_site e i)) : fac D e σ = fac D e τ := ten_congr h

variable [PlanarFacts]

theorem site_early {t : ℕ} (he : e < t) (ht : t ≤ m_nE) (hi : i < gdeg e) : m_site e i ∈ Early t :=
  (PlanarFacts.site e (by omega) i hi).imp_right (·.1.trans_lt he)

theorem csite_live (hc : c < m_nC) (hi : i < m_cn c) :
    m_csite c i < m_nV ∧ m_first (m_csite c i) < m_time c ∧ m_time c ≤ m_last (m_csite c i) :=
  one_ne_zero.ite_eq_left_iff.1 ((PlanarFacts.contour c hc).1 i hi).1

theorem root_csite (hc : c < m_nC) (hi : i < m_cn c) : m_root c (m_csite c i) = i := ((PlanarFacts.contour c hc).1 i hi).2.1

theorem m_kappa_le (he : e < m_nE) (v : ℕ) (b : Bool) (σ : ℕ → Bool) :
    0 ≤ m_kappa e v ∧ m_kappa e v ≤ fac D e (update σ v b) / fac D e (update σ v !b) := by
  have (t a u v x y : ℕ) (ht : t < 5) (ha : a / 2 < m_nL) (h : u < 3 ∧ v < 3 ∧ x < 3 ∧ y < 3) : m_mild t a u v x y = 1 := by
    convert PlanarFacts.mild (405 * a + 81 * t + 27 * u + 9 * v + 3 * x + y) (by rw [m_size_letter one_ne_zero]; omega) <;> omega
  have lt : ∀ a b : Bool, a.toNat + b.toNat < 3 := by decide
  have k (x y : ℕ) : (m_eq x v + m_eq y v) % 2 =
      ((update σ v b x).toNat + (update σ v b y).toNat + ((update σ v (!b) x).toNat + (update σ v (!b) y).toNat)) % 2 := by
    simp only [m_eq, update_apply]; /-> ⊢ ((if x = v then 1 else 0) + if y = v then 1 else 0) % 2 = ((if x = v then b else σ x).toNat + (if y = v then b else σ y).toNat + ((if x = v then !b else σ x).toNat + (if y = v then !b else σ y).toNat)) % 2 -/ split_ifs <;> cases b <;> simp <;> omega
  rw [m_kappa, k, k, fac_eq, fac_eq]
  exact one_ne_zero.ite_eq_left_iff.1 (this _ _ _ _ _ _ (ModelFacts.typ e he).1 (half_lt_nL (D.lt _)) (by simp [lt]))

theorem Outside.mixture (H : Outside O) (hc : c < m_nC) (hh : Strong c h) (D₀ : Dis) : ∃ μ, IsLaw (2 ^ m_cn c) μ ∧ ∃ Z > 0,
    ∀ D : Dis, D.Agree (range (m_nv c)) D₀ → ∀ F, Loc F → (∀ σ τ, (∀ i < 4, σ (m_site 0 i) = τ (m_site 0 i)) → F σ = F τ) →
      ∑ k ∈ range (2 ^ m_cn c), μ k * Ex (fun σ => fieldWt c (fun i => sign (k.testBit i) * h i) σ * weight (range (m_time c)) D σ * F σ) =
        Z * Ex fun σ => O σ * weight (range m_nE) D σ * F σ := by
  obtain ⟨t0, tE, -⟩ := CutFacts.chain c hc
  --> t0 : 0 < m_time c;  tE : m_time c ≤ m_nE
  obtain ⟨A, B, -⟩ := PlanarFacts.contour c hc
  --> A : ∀ i < m_cn c, m_live c (m_csite c i) = 1 ∧ m_root c (m_csite c i) = i ∧ 1 - m_field c i ≤ (1 + m_field c i) * ∏ e ∈ range (m_nE - m_time c), m_kappa (m_time c + e) (m_csite c i) ∧ (m_field c i = 1 ∨ ∀ e < m_nE, e < m_time c ∨ m_alone c e (m_csite c i) = 1)
  --> B : ∀ v < m_nV, m_live c v ≠ 1 ∨ m_last v < m_nE ∧ m_root c v < m_cn c ∧ m_csite c (m_root c v) = v
  have loc := H.loc
  --> loc : Loc O
  have pos (σ : ℕ → Bool) := mul_pos (H.pos σ) (weight_pos (Ico (m_time c) m_nE) D₀ σ)
  --> pos : ∀ (σ : ℕ → Bool), 0 < O σ * weight (Ico (m_time c) m_nE) D₀ σ
  obtain ⟨μ, eq⟩ := exists_mixture (Early (m_time c)) (m_csite c) h
    (fun i b σ => ∏ e ∈ Ico (m_time c) m_nE, fac D₀ e (update σ (m_csite c i) b) / fac D₀ e (update σ (m_csite c i) !b)) (m_cn c)
    (fun i hi => by
      --> i : ℕ;  hi : i < m_cn c  ⊢ (long)
      have f0 := (m_field_mem c i).1
      --> f0 : 0 < m_field c i  ⊢ (long)
      refine ⟨(csite_live hc hi).imp_right (·.1), f0.trans_le (hh i hi).1, fun b σ => ?_, fun j lt => ?_⟩
      --> b : Bool;  σ : ℕ → Bool
      --> ⊢ 1 - h i ≤ (1 + h i) * ∏ e ∈ Ico (m_time c) m_nE, fac D₀ e (update σ (m_csite c i) b) / fac D₀ e (update σ (m_csite c i) !b)
      · have k (e : ℕ) (he : e ∈ Ico (m_time c) m_nE) := m_kappa_le (D := D₀) (mem_Ico.1 he).2 (m_csite c i) b σ
        --> k : ∀ e ∈ Ico (m_time c) m_nE, 0 ≤ m_kappa e (m_csite c i) ∧ m_kappa e (m_csite c i) ≤ fac D₀ e (update σ (m_csite c i) b) / fac D₀ e (update σ (m_csite c i) !b)
        have := (A i hi).2.2.1
        --> this : 1 - m_field c i ≤ (1 + m_field c i) * ∏ e ∈ range (m_nE - m_time c), m_kappa (m_time c + e) (m_csite c i)
        rw [← prod_Ico_eq_prod_range (m_kappa · _)] at this
        --> this : 1 - m_field c i ≤ (1 + m_field c i) * ∏ k ∈ Ico (m_time c) m_nE, m_kappa k (m_csite c i)
        nlinarith [prod_nonneg (k · · |>.1), prod_le_prod (k · · |>.1) (k · · |>.2), hh i hi]
      --> j : ℕ;  lt : j < i
      --> ⊢ m_csite c j ≠ m_csite c i ∧ (h j ≠ 1 → ∀ (a b : Bool) (σ : ℕ → Bool), ∏ e ∈ Ico (m_time c) m_nE, fac D₀ e (update (update σ (m_csite c i) b) (m_csite c j) a) / fac D₀ e (update (update σ (m_csite c i) b) (m_csite c j) !a) = ∏ e ∈ Ico (m_time c) m_nE, fac D₀ e (update σ (m_csite c j) a) / fac D₀ e (update σ (m_csite c j) !a))
      have hj := lt.trans hi
      --> hj : j < m_cn c
      have ne : m_csite c j ≠ m_csite c i := fun k => lt.ne (by rw [← root_csite hc hj, k, root_csite hc hi])
      refine ⟨ne, fun k a b σ => prod_congr rfl fun e he => ?_⟩
      --> k : h j ≠ 1;  a b : Bool;  σ : ℕ → Bool;  e : ℕ;  he : e ∈ Ico (m_time c) m_nE
      --> ⊢ fac D₀ e (update (update σ (m_csite c i) b) (m_csite c j) a) / fac D₀ e (update (update σ (m_csite c i) b) (m_csite c j) !a) = fac D₀ e (update σ (m_csite c j) a) / fac D₀ e (update σ (m_csite c j) !a)
      rw [mem_Ico] at he
      --> he : m_time c ≤ e ∧ e < m_nE
      have al := one_ne_zero.ite_eq_left_iff.1 (((A j hj).2.2.2.resolve_left (fun _ => k (by linarith [hh j hj])) e he.2).resolve_left he.1.not_gt)
      --> al : ∀ j_1 < m_deg (m_typ e), m_site e j_1 ≠ m_csite c j ∨ ∀ k < m_deg (m_typ e), m_live c (m_site e k) ≠ 1 ∨ m_site e k = m_csite c j
      by_cases! k : ∃ p < gdeg e, m_site e p = m_csite c j
      --> k : ∃ p < gdeg e, m_site e p = m_csite c j
      · obtain ⟨p, hp, k⟩ := k
        --> p : ℕ;  hp : p < gdeg e;  k : m_site e p = m_csite c j
        congr 1 <;> exact fac_congr fun q hq => by have := (al p hp).neg_resolve_left k q hq; have := (A i hi).1; clear A B al; grind only [update]
      --> k : ∀ p < gdeg e, m_site e p ≠ m_csite c j
      · have (σ : ℕ → Bool) (a : Bool) : fac D₀ e (update σ (m_csite c j) a) = fac D₀ e σ := fac_congr fun p hp => update_of_ne (k p hp) ..
        simp only [this, div_self (fac_pos ..).ne'])
    _ (by fun_prop) (pos · |>.le)
    (fun σ τ k => by
      --> σ τ : (i : ℕ) → (fun i => Bool) i
      --> k : ∀ i ∈ {v | v ∈ Early (m_time c) → ∃ i < m_cn c, m_csite c i = v}, σ i = τ i
      --> ⊢ O σ * weight (Ico (m_time c) m_nE) D₀ σ = O τ * weight (Ico (m_time c) m_nE) D₀ τ
      have (v : ℕ) (h : v < m_nV → m_time c ≤ m_last v) : σ v = τ v :=
        k v fun e => ⟨_, ((B v e.1).neg_resolve_left (if_pos ⟨e.1, e.2, h e.1⟩)).2⟩
      exact congrArg₂ _ (H.dep fun v h => this v (tE.trans ∘ h)) (prod_congr rfl fun e he => fac_congr fun i hi =>
        this _ fun _ => (mem_Ico.1 he).1.trans (PlanarFacts.site e (mem_Ico.1 he).2 i hi).2.2))
    fun i hi _ b σ => by
      --> i : ℕ;  hi : i < m_cn c;  x✝ : h i ≠ 1;  b : Bool;  σ : ℕ → Bool
      --> ⊢ O (update σ (m_csite c i) b) * weight (Ico (m_time c) m_nE) D₀ (update σ (m_csite c i) b) = (∏ e ∈ Ico (m_time c) m_nE, fac D₀ e (update σ (m_csite c i) b) / fac D₀ e (update σ (m_csite c i) !b)) * (O (update σ (m_csite c i) !b) * weight (Ico (m_time c) m_nE) D₀ (update σ (m_csite c i) !b))
      have lt := (csite_live hc hi).1
      --> lt : m_csite c i < m_nV
      have (b : Bool) : O (update σ (m_csite c i) b) = O σ := H.dep fun v h => update_of_ne (by
        --> hh : Strong c h✝;  x✝ : h✝ i ≠ 1;  v : ℕ;  h : v ∈ {v | v < m_nV → m_nE ≤ m_last v}
        --> ⊢ v ≠ m_csite c i
        rintro rfl; exact ((B _ lt).neg_resolve_left (A i hi).1).1.not_ge (h lt)) ..
      rw [this, this, mul_left_comm, prod_div_distrib]
      --> ⊢ O σ * … = O σ * (((∏ x ∈ Ico (m_time c) m_nE, fac D₀ x (update σ (m_csite c i) b)) / ∏ x ∈ Ico (m_time c) m_nE, fac D₀ x (update σ (m_csite c i) !b)) * …)
      exact congrArg _ (div_mul_cancel₀ _ (weight_pos ..).ne').symm
  --> μ : ℕ → NNReal
  --> eq : ∀ (F : (ℕ → Bool) → ℝ), Loc F → DependsOn F (Early (m_time c)) → (Ex fun σ => O σ * weight (Ico (m_time c) m_nE) D₀ σ * F σ) = ∑ k ∈ range (2 ^ m_cn c), ↑(μ k) * Ex fun σ => (∏ i ∈ range (m_cn c), (1 + sign (k.testBit i) * h i * sign (σ (m_csite c i)))) * F σ
  have Z : ∑ k ∈ range (2 ^ m_cn c), (μ k : ℝ) ≠ 0 := fun z => (Ex_pos pos).ne' (by
    --> z : ∑ k ∈ range (2 ^ m_cn c), ↑(μ k) = 0  ⊢ (Ex fun ω => O ω * weight (Ico (m_time c) m_nE) D₀ ω) = 0
    rw [sum_eq_zero_iff_of_nonneg (by simp)] at z
    --> z : ∀ i ∈ range (2 ^ m_cn c), ↑(μ i) = 0
    simpa +contextual [z] using eq (fun _ => 1) (.const _) fun _ _ _ => rfl)
  refine ⟨fun k => (∑ k ∈ range (2 ^ m_cn c), (μ k : ℝ))⁻¹ * μ k, ⟨fun _ => by positivity, by simp [← mul_sum, Z]⟩,
    (∑ k ∈ range (2 ^ m_cn c), (μ k : ℝ))⁻¹, by positivity, fun D ag F l d => ?_⟩
  --> D : Dis;  ag : Dis.Agree (range (m_nv c)) D D₀;  F : (ℕ → Bool) → ℝ;  l : Loc F
  --> d : ∀ (σ τ : ℕ → Bool), (∀ i < 4, σ (m_site 0 i) = τ (m_site 0 i)) → F σ = F τ
  --> ⊢ (∑ k ∈ range (2 ^ m_cn c), (fun k => (∑ k ∈ range (2 ^ m_cn c), ↑(μ k))⁻¹ * ↑(μ k)) k * …) = (∑ k ∈ range (2 ^ m_cn c), ↑(μ k))⁻¹ * …
  simp only [mul_assoc, ← mul_sum, fieldWt] at eq ⊢
  --> eq : ∀ (F : (ℕ → Bool) → ℝ), Loc F → DependsOn F (Early (m_time c)) → (Ex fun σ => O σ * (weight (Ico (m_time c) m_nE) D₀ σ * F σ)) = ∑ x ∈ range (2 ^ m_cn c), ↑(μ x) * Ex fun σ => (∏ x_1 ∈ range (m_cn c), (1 + sign (x.testBit x_1) * (h x_1 * sign (σ (m_csite c x_1))))) * F σ
  --> ⊢ (… * ∑ i ∈ range (2 ^ m_cn c), ↑(μ i) * Ex fun σ => (∏ x ∈ range (m_cn c), (1 + sign (i.testBit x) * (h x * sign (σ (m_csite c x))))) * (weight (range (m_time c)) D σ * F σ)) = … * Ex fun σ => O σ * (weight (range m_nE) D σ * F σ)
  rw [← eq (fun σ => weight _ D σ * F σ) (by fun_prop) fun σ τ k => congrArg₂ _
    (prod_congr rfl fun e he => fac_congr fun i hi => k _ (site_early (mem_range.1 he) tE hi)) (d _ _ fun i hi => k _ (site_early t0 tE (by simpa)))]
  --> ⊢ (… * Ex fun σ => O σ * (weight (Ico (m_time c) m_nE) D₀ σ * …)) = …
  congr! 3 with σ
  --> σ : ℕ → Bool
  --> ⊢ O σ * (weight (Ico (m_time c) m_nE) D₀ σ * (weight (range (m_time c)) D σ * F σ)) = O σ * (weight (range m_nE) D σ * F σ)
  rw [weight, weight, weight, ← prod_range_mul_prod_Ico _ tE, prod_congr (s₁ := Ico ..) (f := (fac D · σ)) (g := (fac D₀ · σ)) rfl fun e he => by
    --> e : ℕ;  he : e ∈ Ico (m_time c) m_nE  ⊢ fac D e σ = fac D₀ e σ
    rw [fac, fac, (mem_Ico.1 he).elim (ag.gmat hc)]]
  --> ⊢ O σ * ((∏ e ∈ Ico (m_time c) m_nE, fac D₀ e σ) * ((∏ e ∈ range (m_time c), fac D e σ) * F σ)) = O σ * (((∏ k ∈ range (m_time c), fac D k σ) * ∏ x ∈ Ico (m_time c) m_nE, fac D₀ x σ) * F σ)
  ring

theorem Ex_pos_of_nonneg {V : Type*} {F : (V → Bool) → ℝ} (l : Loc F) (h : ∀ σ, 0 ≤ F σ) (σ : V → Bool) (k : 0 < F σ) : 0 < Ex F := by
  have : (coin V).IsOpenPosMeasure := ⟨fun U o ⟨σ, h⟩ => by
    --> k : 0 < F σ✝;  U : Set (V → Bool);  o : IsOpen U;  x✝ : U.Nonempty;  h : σ ∈ U  ⊢ (coin V) U ≠ 0
    obtain ⟨I, u, m, sub⟩ := isOpen_pi_iff.1 o σ h
    --> I : Finset V;  u : V → Set Bool;  m : ∀ a ∈ I, IsOpen (u a) ∧ σ a ∈ u a;  sub : (↑I).pi u ⊆ U
    refine mt (MeasureTheory.measure_mono_null ((Set.pi_mono fun i hi => Set.singleton_subset_iff.2 (m i hi).2).trans sub)) ?_
    --> ⊢ ¬(coin V) ((↑I).pi fun i => {σ i}) = 0
    simp [coin, MeasureTheory.Measure.infinitePi_pi]⟩
  obtain ⟨S, g, rfl⟩ := l.exists_finset
  --> S : Finset V;  g : (↥S → Bool) → ℝ;  l : Loc fun ω => g fun i => ω ↑i
  --> h : ∀ (σ : V → Bool), 0 ≤ (fun ω => g fun i => ω ↑i) σ;  k : 0 < (fun ω => g fun i => ω ↑i) σ
  --> ⊢ 0 < Ex fun ω => g fun i => ω ↑i
  exact MeasureTheory.integral_pos_of_integrable_nonneg_nonzero (by fun_prop) l.integrable h k.ne'

theorem Outside.mixes (H : Outside O) (wick : ∀ D, Wick (m_site 0) fun σ => O σ * weight (range m_nE) D σ) : Mixes (legState O) := by
  have loc := H.loc
  --> loc : Loc O
  have pos (D : Dis) (σ : ℕ → Bool) := mul_pos (H.pos σ) (weight_pos (range m_nE) D σ)
  --> pos : ∀ (D : Dis) (σ : ℕ → Bool), 0 < O σ * weight (range m_nE) D σ
  have law (D : Dis) (s : ℕ) := (wick D).lawOf (s := s) (by fun_prop) (Ex_pos (pos D))
  --> law : ∀ (D : Dis), ∀ s < 8, rawOf (m_site 0) (fun σ => O σ * weight (range m_nE) D σ) s = (Ex fun σ => O σ * weight (range m_nE) D σ) * lawOf (stateOf 4 (m_site 0) fun σ => O σ * weight (range m_nE) D σ) s
  refine ⟨fun D => ⟨stateOf_anti 4, fun s hs => pos_of_mul_pos_right (lt_of_lt_of_eq ?_ (law D s hs)) (Ex_pos (pos D)).le⟩,
    fun c hc h hh D₀ => ?_, fun c hc free γ => ?_⟩
  --> D : Dis;  s : ℕ;  hs : s < 8  ⊢ 0 < rawOf (m_site 0) (fun σ => O σ * weight (range m_nE) D σ) s
  · obtain ⟨k, -, e⟩ := (by decide : ∀ s < 8, ∃ k < 8, gapBits id (Nat.testBit k) = s) s hs
    --> k : ℕ;  e : gapBits id k.testBit = s
    obtain ⟨C, -, -, -, n, eq⟩ := CutFacts.zero
    --> C : 0 < m_nC;  n : m_cn 0 = 4;  eq : ∀ i < 4, m_csite 0 i = m_site 0 i
    refine Ex_pos_of_nonneg (by fun_prop) (fun σ => ite_nonneg (pos ..).le le_rfl) (k.testBit <| m_root 0 ·) ?_
    --> ⊢ 0 < if (gapBits (m_site 0) fun x => k.testBit (m_root 0 x)) = s then … fun x => k.testBit (m_root 0 x) else 0
    rw [if_pos (.trans (enc_congr fun i hi => by simp (disch := omega) only [← eq, root_csite, id]) e)]; /-> ⊢ 0 < (fun σ => O σ * weight (range m_nE) D σ) fun x => k.testBit (m_root 0 x) -/ apply pos
  --> c : ℕ;  hc : c < m_nC;  h : ℕ → ℝ;  hh : Strong c h;  D₀ : Dis
  --> ⊢ ∃ μ, IsLaw (2 ^ m_cn c) μ ∧ ∀ (D : Dis), Dis.Agree (range (m_nv c)) D D₀ → ∃ Z > 0, ∀ s < 8, mixed c h D μ s = Z * lawOf (legState O D) s
  · obtain ⟨μ, hμ, Z, hZ, eq⟩ := H.mixture hc hh D₀
    --> μ : ℕ → ℝ;  hμ : IsLaw (2 ^ m_cn c) μ;  Z : ℝ;  hZ : Z > 0
    --> eq : ∀ (D : Dis), Dis.Agree (range (m_nv c)) D D₀ → ∀ (F : (ℕ → Bool) → ℝ), Loc F → (∀ (σ τ : ℕ → Bool), (∀ i < 4, σ (m_site 0 i) = τ (m_site 0 i)) → F σ = F τ) → (∑ k ∈ range (2 ^ m_cn c), μ k * Ex fun σ => fieldWt c (fun i => sign (k.testBit i) * h i) σ * weight (range (m_time c)) D σ * F σ) = Z * Ex fun σ => O σ * weight (range m_nE) D σ * F σ
    refine ⟨μ, hμ, fun D ag => ⟨_, mul_pos hZ (Ex_pos (pos D)), fun s hs => ?_⟩⟩
    --> D : Dis;  ag : Dis.Agree (range (m_nv c)) D D₀;  s : ℕ;  hs : s < 8
    --> ⊢ mixed c h D μ s = (Z * Ex fun ω => O ω * weight (range m_nE) D ω) * lawOf (legState O D) s
    have := eq D ag (fun σ => if legBits σ = s then 1 else 0) (by fun_prop) fun σ τ k => by
      --> σ τ : ℕ → Bool;  k : ∀ i < 4, σ (m_site 0 i) = τ (m_site 0 i)
      --> ⊢ (if legBits σ = s then 1 else 0) = if legBits τ = s then 1 else 0
      rw [show legBits σ = legBits τ from enc_congr fun i hi => by simp (disch := omega) only [k]]
    --> this : (∑ k ∈ range (2 ^ m_cn c), μ k * Ex fun σ => fieldWt c (fun i => sign (k.testBit i) * h i) σ * weight (range (m_time c)) D σ * if legBits σ = s then 1 else 0) = Z * Ex fun σ => O σ * weight (range m_nE) D σ * if legBits σ = s then 1 else 0
    simp only [mul_boole] at this
    --> this : (∑ x ∈ range (2 ^ m_cn c), μ x * Ex fun σ => if legBits σ = s then fieldWt c (fun i => sign (x.testBit i) * h i) σ * weight (range (m_time c)) D σ else 0) = Z * Ex fun σ => if legBits σ = s then O σ * weight (range m_nE) D σ else 0
    rwa [mul_assoc, legState, ← law D s hs]
  --> c : ℕ;  hc : c < m_nC;  free : m_free c = 1;  γ : ℕ
  --> ⊢ ∃ v, ∃ u < 8, (∀ (y : ℕ), m_nv c ≤ y → v y = 0) ∧ ∀ (h : ℕ → ℝ) (D : Dis) (k s : ℕ), vertex c h (D.flip v) k s = vertex c h D (k ^^^ γ) (s ^^^ u)
  let g (v : ℕ) := γ.testBit (m_root c v)
  refine ⟨fun y => if y < m_nv c then (g (m_site (m_gad y) 0)).toNat + (g (m_site (m_gad y) 1)).toNat else 0,
    gapBits (m_site 0) g, enc_lt .., fun y hy => if_neg hy.not_gt, fun h D k s =>
      .trans (congrArg (rawOf (m_site 0) · s) (funext fun σ => ?_)) (rawOf_flipBy g s)⟩
  --> h : ℕ → ℝ;  D : Dis;  k s : ℕ;  σ : ℕ → Bool
  --> ⊢ fieldWt c (fun i => sign (k.testBit i) * h i) σ * weight (range (m_time c)) (D.flip fun y => if y < m_nv c then (g (m_site (m_gad y) 0)).toNat + (g (m_site (m_gad y) 1)).toNat else 0) σ = fieldWt c (fun i => sign ((k ^^^ γ).testBit i) * h i) (flipBy g σ) * weight (range (m_time c)) D (flipBy g σ)
  refine congrArg₂ _ (prod_congr rfl fun i hi => ?_) (prod_congr rfl fun e he => ?_)
  --> i : ℕ;  hi : i ∈ range (m_cn c)
  --> ⊢ 1 + (fun i => sign (k.testBit i) * h i) i * sign (σ (m_csite c i)) = 1 + … i * sign (flipBy g σ (m_csite c i))
  · simp only [flipBy, g, root_csite hc (mem_range.1 hi), Nat.testBit_xor]; /-> ⊢ 1 + sign (k.testBit i) * h i * sign (σ (m_csite c i)) = 1 + sign (k.testBit i ^^ γ.testBit i) * h i * sign (σ (m_csite c i) ^^ γ.testBit i) -/ cases γ.testBit i <;> simp
  --> e : ℕ;  he : e ∈ range (m_time c)  ⊢ fac … e σ = fac D e (flipBy g σ)
  rw [mem_range] at he
  --> he : e < m_time c
  have hE := he.trans_le (CutFacts.chain c hc).2.1
  --> hE : e < m_nE
  obtain ⟨ht, -, -, gad⟩ := ModelFacts.typ e hE
  --> ht : m_typ e < 5;  gad : m_typ e < 2 ∨ m_gad (m_var e) = e
  have tie : g _ = g _ := congrArg γ.testBit (((PlanarFacts.contour c hc).2.2 e he).neg_resolve_left free)
  --> tie : g (m_site e (if m_typ e = 1 then 1 else if m_typ e < 3 then 0 else 2)) = g (m_site e 0)
  have var := (m_var_lt_nv hc hE · |>.2 he)
  --> var : 2 ≤ m_typ e → m_var e < m_nv c
  simp only [fac_eq, flipBy]
  --> ⊢ gapWt (m_typ e) (….val (m_var e)) ((σ (m_site e 0)).toNat + (σ (m_site e 1)).toNat) ((σ (m_site e 1)).toNat + (σ (m_site e 2)).toNat) = gapWt (m_typ e) (D.val (m_var e)) ((σ (m_site e 0) ^^ g (m_site e 0)).toNat + (σ (m_site e 1) ^^ g (m_site e 1)).toNat) ((σ (m_site e 1) ^^ g (m_site e 1)).toNat + (σ (m_site e 2) ^^ g (m_site e 2)).toNat)
  clear_value g
  interval_cases m_typ e <;> simp at gad tie var <;>
    simp [gapWt, m_tri, m_sign_eq_sgn2, gad, tie, var, sgn2_add, -mul_eq_mul_left_iff] <;>
    cases g (m_site e 0) <;> cases g (m_site e 1) <;> simp

end
end SG
end

section -- Win.Basic
/-! Bits, maxima, and the tables of `exp` and `log (1 + exp)`. -/

namespace SG.Win
open Numerics Finset Problem Function
open SG.Bound (every sum_mul_range div_near late_zero)
set_option maxHeartbeats 200000
set_option maxRecDepth 10000
set_option autoImplicit false
noncomputable section

variable {n m i j k r u : ℕ} {f : ℕ → ℕ} {x y : ℝ}

@[scoped simp] theorem tab_eq : e_tab n f = f := rfl
@[scoped simp] theorem pow_eq : w_pow k = 2 ^ k := rfl
theorem bit_eq : w_bit r j = (r.testBit j).toNat := (Nat.toNat_testBit ..).symm

theorem enc_at (h : i < n) (β : ℕ → Bool) : (enc n β).testBit i = β i := by simp [testBit_enc, h]

theorem gray_eq : w_gray n k = enc n fun j => xor (k.testBit j) (k.testBit (j + 1)) := by
  simp only [w_gray, bit_eq, show ∀ a b : Bool, (a.toNat + b.toNat) % 2 = (xor a b).toNat by decide]; /-> ⊢ ∑ x ∈ range n, w_pow x * (k.testBit x ^^ k.testBit (x + 1)).toNat = … -/ rfl

theorem gray_enc (h : n < m) (β : ℕ → Bool) : w_gray n (enc m β) = enc n fun j => xor (β j) (β (j + 1)) :=
  gray_eq.trans (enc_congr fun _ _ => by simp (disch := omega) only [enc_at])

theorem gather_eq : w_gather m n f r = enc n fun j => r.testBit (f j) := by
  refine sum_add_distrib.symm.trans (sum_congr rfl fun j _ => ?_)
  --> j : ℕ;  x✝ : j ∈ range n
  --> ⊢ w_pow j * w_bit (if r % w_pow (m / 2) < w_pow (m / 2) then r % w_pow (m / 2) else (r % w_pow (m / 2) - w_pow (m / 2)) * w_pow (m / 2)) (f j) + w_pow j * w_bit (if w_pow (m / 2) + r / w_pow (m / 2) < w_pow (m / 2) then w_pow (m / 2) + r / w_pow (m / 2) else (w_pow (m / 2) + r / w_pow (m / 2) - w_pow (m / 2)) * w_pow (m / 2)) (f j) = 2 ^ j * ((fun j => r.testBit (f j)) j).toNat
  by_cases h : m / 2 ≤ f j <;> simp [Nat.mod_lt, bit_eq, Nat.testBit_mul_two_pow, Nat.testBit_div_two_pow, h, not_le.1, not_lt.2]

theorem le_wmax (f : ℕ → ℕ) (h : i < n) : f i ≤ w_max n f := by
  unfold w_max; /-> ⊢ f i ≤ w_max.T f n -/ induction n <;> rw [w_max.T] <;> grind

theorem le_fold (f : ℕ → ℕ) (a : ℕ) (h : i < n) : f i ≤ ((List.range n).map f).foldr max a :=
  List.le_max_of_le' a (List.mem_map_of_mem (List.mem_range.2 h)) le_rfl

theorem le_wmaxs (f : ℕ → ℕ) (h : i < n) : f i ≤ w_maxs n f := by
  have := le_fold (f <| i / 8 * 8 + ·) 0 (i.mod_lt (y := 8) (by simp))
  --> this : f (i / 8 * 8 + i % 8) ≤ List.foldr max 0 (List.map (fun x => f (i / 8 * 8 + x)) (List.range 8))
  rw [Nat.div_add_mod'] at this
  --> this : f i ≤ List.foldr max 0 (List.map (fun x => f (i / 8 * 8 + x)) (List.range 8))
  exact this.trans (.trans (le_of_eq (by simp [List.range_succ])) (le_wmax _ (i := i / 8) (by omega)))

theorem exp_near (h0 : 0 ≤ y) (h1 : y ≤ 1) : 1 - y ≤ Real.exp (-y) ∧ Real.exp (-y) ≤ 1 - y + y ^ 2 :=
  ⟨Real.one_sub_le_exp_neg y, by linarith [le_of_abs_le (Real.abs_exp_sub_one_sub_id_le (x := -y) (by grind))]⟩

theorem f_taylor (u : ℕ) (x : ℝ) (h0 : 0 ≤ y) (h1 : y ≤ 1) : 0 ≤ w_df u x ∧ w_df u x ≤ w_f u x ∧
    -(w_df u x * y) ≤ w_f u (x + y) - w_f u x ∧ w_f u (x + y) - w_f u x ≤ w_df u x * (y ^ 2 - y) := by
  obtain ⟨a, b⟩ := exp_near h0 h1
  --> a : 1 - y ≤ Real.exp (-y);  b : Real.exp (-y) ≤ 1 - y + y ^ 2
  have p := Real.exp_pos (-x)
  --> p : 0 < Real.exp (-x)
  simp only [w_f, w_df, neg_add, Real.exp_add]
  generalize Real.exp (-x) = e at p
  --> e : ℝ;  p : 0 < e  ⊢ (long)
  split_ifs
  swap; /-> h✝ : ¬u = 0  ⊢ 0 ≤ e ∧ e ≤ e ∧ -(e * y) ≤ e * Real.exp (-y) - e ∧ e * Real.exp (-y) - e ≤ e * (y ^ 2 - y) -/ exact ⟨p.le, le_rfl, by nlinarith, by nlinarith⟩
  --> h✝ : u = 0
  --> ⊢ 0 ≤ e / (1 + e) ∧ e / (1 + e) ≤ Real.log (1 + e) ∧ -(e / (1 + e) * y) ≤ Real.log (1 + e * Real.exp (-y)) - Real.log (1 + e) ∧ Real.log (1 + e * Real.exp (-y)) - Real.log (1 + e) ≤ e / (1 + e) * (y ^ 2 - y)
  have s0 : 0 ≤ e / (1 + e) := by positivity
  have s1 : 1 - (1 + e)⁻¹ = e / (1 + e) := by grind
  rw [← Real.log_div (by positivity) (by positivity), Real.le_log_iff_exp_le (y := _ / _) (by positivity)]
  --> ⊢ 0 ≤ e / (1 + e) ∧ e / (1 + e) ≤ Real.log (1 + e) ∧ Real.exp (-(e / (1 + e) * y)) ≤ (1 + e * Real.exp (-y)) / (1 + e) ∧ Real.log ((1 + e * Real.exp (-y)) / (1 + e)) ≤ e / (1 + e) * (y ^ 2 - y)
  refine ⟨s0, s1 ▸ Real.one_sub_inv_le_log_of_pos (by positivity), ?_, (Real.log_le_sub_one_of_pos (by positivity)).trans ?_⟩
  --> ⊢ Real.exp (-(e / (1 + e) * y)) ≤ (1 + e * Real.exp (-y)) / (1 + e)
  · have := convexOn_exp.2 (x := -y) (y := 0) trivial trivial s0 (by positivity) (eq_sub_iff_add_eq.1 s1.symm)
    --> this : Real.exp ((e / (1 + e)) • -y + (1 + e)⁻¹ • 0) ≤ (e / (1 + e)) • Real.exp (-y) + (1 + e)⁻¹ • Real.exp 0
    simp at this; /-> this : Real.exp (-(e / (1 + e) * y)) ≤ e / (1 + e) * Real.exp (-y) + (1 + e)⁻¹ -/ linear_combination this
  --> ⊢ (1 + e * Real.exp (-y)) / (1 + e) - 1 ≤ e / (1 + e) * (y ^ 2 - y)
  · linear_combination mul_le_mul_of_nonneg_left b s0 - s1

theorem div_real (a b : ℕ) : (a / b : ℕ) ≤ (a / b : ℝ) ∧ (a / b : ℝ) ≤ (a / b : ℕ) + 1 :=
  ⟨Nat.cast_div_le, Nat.floor_div_eq_div (K := ℝ) a b ▸ (Nat.lt_floor_add_one _).le⟩

theorem cast_tsub (a b : ℕ) : (a - b : ℕ) = max (a - b : ℝ) 0 := by rcases le_total a b with h | h <;> simp [h]

theorem sub_le_cast (a b : ℕ) : (a - b : ℝ) ≤ (a - b : ℕ) := by simp [cast_tsub]

def ex (x : ℝ) : ℝ := Real.exp (x / 2 ^ 30)
def lg (x : ℝ) : ℝ := Real.log x * 2 ^ 30

theorem ex_pos (x : ℝ) : 0 < ex x := Real.exp_pos _
theorem ex_add (x y : ℝ) : ex (x + y) = ex x * ex y := by simp [ex, add_div, Real.exp_add]
theorem ex_mono (h : x ≤ y) : ex x ≤ ex y := by unfold ex; /-> ⊢ Real.exp (x / 2 ^ 30) ≤ Real.exp (y / 2 ^ 30) -/ gcongr
theorem ex_lg (h : 0 < x) : ex (lg x) = x := by simp [ex, lg, Real.exp_log h]

def mixWt (S : ℕ → ℕ) (r : ℕ) : ℝ := ex (S (r % 4294967296) + S (r / 4294967296))
def Good (v : ℕ → ℝ) (U : ℕ → ℕ) : Prop := ∀ s < 8, |v s - U s| ≤ U s / 2 ^ 19 + 6
def blend (m : ℕ) (μ : ℕ → ℝ) (v : ℕ → ℕ → ℝ) (γ s : ℕ) : ℝ := ∑ k ∈ range (2 ^ (m + 1)), μ (k ^^^ γ) * v k s
def Lo (n : ℕ) (r : ℝ) : Prop := n / 2 ^ 38 - 1 / 128 ≤ r

variable [WvertFacts]

theorem fun_near (hu : u < 2) (d : ℕ) : |w_fun u d - 2 ^ 30 * w_f u (d / 2 ^ 30)| ≤ 0.53 + 17 * w_f u (d / 2 ^ 30) := by
  have p : 0 ≤ w_f u (d / 2 ^ 30) := have := f_taylor u (d / 2 ^ 30) le_rfl zero_le_one; this.1.trans this.2.1
  simp only [w_fun, w_curveAt, late_zero, Nat.sub_zero, abs_le]
  --> ⊢ -(0.53 + 17 * w_f u (↑d / 2 ^ 30)) ≤ ↑(if d < 23622320128 then w_piece (w_curve (u * 180224 + d / 131072)) (d % 131072) else 0) - 2 ^ 30 * w_f u (↑d / 2 ^ 30) ∧ ↑(if d < 23622320128 then w_piece (w_curve (u * 180224 + d / 131072)) (d % 131072) else 0) - 2 ^ 30 * w_f u (↑d / 2 ^ 30) ≤ 0.53 + 17 * w_f u (↑d / 2 ^ 30)
  split_ifs with h
  --> h : d < 23622320128
  --> ⊢ -(0.53 + 17 * w_f u (↑d / 2 ^ 30)) ≤ ↑(w_piece (w_curve (u * 180224 + d / 131072)) (d % 131072)) - 2 ^ 30 * w_f u (↑d / 2 ^ 30) ∧ ↑(w_piece (w_curve (u * 180224 + d / 131072)) (d % 131072)) - 2 ^ 30 * w_f u (↑d / 2 ^ 30) ≤ 0.53 + 17 * w_f u (↑d / 2 ^ 30)
  · have k := WvertFacts.curve.1 (d / 131072) (by omega) u hu
    --> k : |w_f u (↑(d / 131072) / 8192) * 274877906944 + 128 - ↑(w_curve (u * 180224 + d / 131072) / 33554432)| ≤ 2 ∧ |w_df u (↑(d / 131072) / 8192) * 16777216 - ↑(w_curve (u * 180224 + d / 131072) % 33554432)| ≤ 2
    have e := d.div_add_mod 131072
    --> e : 131072 * (d / 131072) + d % 131072 = d
    have l := d.mod_lt (y := 131072) (by simp)
    --> l : d % 131072 < 131072
    unfold w_piece
    --> ⊢ -(0.53 + 17 * w_f u (↑d / 2 ^ 30)) ≤ ↑((w_curve (u * 180224 + d / 131072) / 33554432 - w_curve (u * 180224 + d / 131072) % 33554432 * (d % 131072) / 65536) / 256) - 2 ^ 30 * w_f u (↑d / 2 ^ 30) ∧ ↑((w_curve (u * 180224 + d / 131072) / 33554432 - w_curve (u * 180224 + d / 131072) % 33554432 * (d % 131072) / 65536) / 256) - 2 ^ 30 * w_f u (↑d / 2 ^ 30) ≤ 0.53 + 17 * w_f u (↑d / 2 ^ 30)
    generalize w_curve _ / _ = a, w_curve _ % _ = b at k
    --> a b : ℕ;  k : |… - ↑a| ≤ 2 ∧ |… - ↑b| ≤ 2
    --> ⊢ -(0.53 + 17 * w_f u (↑d / 2 ^ 30)) ≤ ↑((a - b * (d % 131072) / 65536) / 256) - 2 ^ 30 * w_f u (↑d / 2 ^ 30) ∧ ↑((a - b * (d % 131072) / 65536) / 256) - 2 ^ 30 * w_f u (↑d / 2 ^ 30) ≤ 0.53 + 17 * w_f u (↑d / 2 ^ 30)
    generalize d / _ = i, d % _ = r at e l k
    --> i r : ℕ;  e : 131072 * i + r = d;  l : r < 131072
    --> k : |w_f u (↑i / 8192) * 274877906944 + 128 - ↑a| ≤ 2 ∧ |w_df u (↑i / 8192) * 16777216 - ↑b| ≤ 2
    --> ⊢ -(0.53 + 17 * w_f u (↑d / 2 ^ 30)) ≤ ↑((a - b * r / 65536) / 256) - 2 ^ 30 * w_f u (↑d / 2 ^ 30) ∧ ↑((a - b * r / 65536) / 256) - 2 ^ 30 * w_f u (↑d / 2 ^ 30) ≤ 0.53 + 17 * w_f u (↑d / 2 ^ 30)
    generalize hv : (a - _) / 256 = v
    --> v : ℕ;  hv : (a - b * r / 65536) / 256 = v
    --> ⊢ -(0.53 + 17 * w_f u (↑d / 2 ^ 30)) ≤ ↑v - 2 ^ 30 * w_f u (↑d / 2 ^ 30) ∧ ↑v - 2 ^ 30 * w_f u (↑d / 2 ^ 30) ≤ 0.53 + 17 * w_f u (↑d / 2 ^ 30)
    have lo : a * 65536 ≤ (v * 256 + 255) * 65536 + b * r := by omega
    have hi : v = 0 ∨ v * 256 * 65536 + b * r ≤ (a + 1) * 65536 := by omega
    rify at e l lo hi
    --> e : 131072 * ↑i + ↑r = ↑d;  l : ↑r < 131072;  lo : ↑a * 65536 ≤ (↑v * 256 + 255) * 65536 + ↑b * ↑r
    --> hi : ↑v = 0 ∨ ↑v * 256 * 65536 + ↑b * ↑r ≤ (↑a + 1) * 65536
    obtain ⟨t0, t1, t2, t3⟩ := f_taylor (y := r / 2 ^ 30) u (i / 8192) (by positivity) (by linarith only [l])
    --> t0 : 0 ≤ w_df u (↑i / 8192);  t1 : w_df u (↑i / 8192) ≤ w_f u (↑i / 8192)
    --> t2 : -(w_df u (↑i / 8192) * (↑r / 2 ^ 30)) ≤ w_f u (↑i / 8192 + ↑r / 2 ^ 30) - w_f u (↑i / 8192)
    --> t3 : w_f u (↑i / 8192 + ↑r / 2 ^ 30) - w_f u (↑i / 8192) ≤ w_df u (↑i / 8192) * ((↑r / 2 ^ 30) ^ 2 - ↑r / 2 ^ 30)
    rw [show (i / 8192 + r / 2 ^ 30 : ℝ) = d / 2 ^ 30 by linarith only [e]] at t2 t3
    --> t2 : -(w_df u (↑i / 8192) * (↑r / 2 ^ 30)) ≤ w_f u (↑d / 2 ^ 30) - w_f u (↑i / 8192)
    --> t3 : w_f u (↑d / 2 ^ 30) - w_f u (↑i / 8192) ≤ w_df u (↑i / 8192) * ((↑r / 2 ^ 30) ^ 2 - ↑r / 2 ^ 30)
    obtain ⟨⟨a0, a1⟩, b0, b1⟩ := k.imp abs_le.1 abs_le.1
    --> a0 : -2 ≤ w_f u (↑i / 8192) * 274877906944 + 128 - ↑a
    --> a1 : w_f u (↑i / 8192) * 274877906944 + 128 - ↑a ≤ 2;  b0 : -2 ≤ w_df u (↑i / 8192) * 16777216 - ↑b
    --> b1 : w_df u (↑i / 8192) * 16777216 - ↑b ≤ 2
    have r0 := r.cast_nonneg (α := ℝ)
    --> r0 : 0 ≤ ↑r
    have s := mul_le_mul_of_nonneg_left l.le t0
    --> s : w_df u (↑i / 8192) * ↑r ≤ w_df u (↑i / 8192) * 131072
    have := mul_le_mul_of_nonneg_left s r0
    --> this : ↑r * (w_df u (↑i / 8192) * ↑r) ≤ ↑r * (w_df u (↑i / 8192) * 131072)
    replace b0 := mul_le_mul_of_nonneg_left b0 r0
    --> b0 : ↑r * -2 ≤ ↑r * (w_df u (↑i / 8192) * 16777216 - ↑b)
    replace b1 := mul_le_mul_of_nonneg_left b1 r0
    --> b1 : ↑r * (w_df u (↑i / 8192) * 16777216 - ↑b) ≤ ↑r * 2
    clear hv k h hu e
    exact ⟨by linarith, by cases hi <;> linarith⟩
  --> h : ¬d < 23622320128
  --> ⊢ -(0.53 + 17 * w_f u (↑d / 2 ^ 30)) ≤ ↑0 - 2 ^ 30 * w_f u (↑d / 2 ^ 30) ∧ ↑0 - 2 ^ 30 * w_f u (↑d / 2 ^ 30) ≤ 0.53 + 17 * w_f u (↑d / 2 ^ 30)
  have : w_f u (d / 2 ^ 30) ≤ Real.exp (-(d / 2 ^ 30)) := by
    unfold w_f; split_ifs; /-> h✝ : u = 0  ⊢ Real.log (1 + Real.exp (-(↑d / 2 ^ 30))) ≤ Real.exp (-(↑d / 2 ^ 30)) -/ exacts [(Real.log_le_sub_one_of_pos (by positivity)).trans (by simp), le_rfl]
  replace := this.trans ((Real.exp_monotone (by rify at h; linarith only [not_lt.1 h])).trans WvertFacts.curve.2)
  --> this : w_f u (↑d / 2 ^ 30) ≤ 1 / 2147483648
  push_cast; /-> ⊢ -(0.53 + 17 * w_f u (↑d / 2 ^ 30)) ≤ 0 - 2 ^ 30 * w_f u (↑d / 2 ^ 30) ∧ 0 - 2 ^ 30 * w_f u (↑d / 2 ^ 30) ≤ 0.53 + 17 * w_f u (↑d / 2 ^ 30) -/ constructor <;> linarith only [this, p]

theorem lse_near (a b : ℕ) : |w_lse a b - lg (ex a + ex b)| ≤ 12.6 := by
  wlog h : b ≤ a
  --> this : ∀ [WvertFacts] (a b : ℕ), b ≤ a → |↑(w_lse a b) - lg (ex ↑a + ex ↑b)| ≤ 12.6;  h : ¬b ≤ a
  · simpa [w_lse, add_comm, max_comm, min_comm] using this b a (by omega)
  --> h : b ≤ a
  obtain ⟨d, rfl⟩ := exists_add_of_le h
  --> d : ℕ;  h : b ≤ b + d  ⊢ |↑(w_lse (b + d) b) - lg (ex ↑(b + d) + ex ↑b)| ≤ 12.6
  have k := fun_near two_pos d
  --> k : |↑(w_fun 0 d) - 2 ^ 30 * w_f 0 (↑d / 2 ^ 30)| ≤ 0.53 + 17 * w_f 0 (↑d / 2 ^ 30)
  have : w_f 0 (d / 2 ^ 30) ≤ Real.log (1 + 1) := Real.log_le_log (by positivity) (by simp; /-> ⊢ 0 ≤ ↑d / 2 ^ 30 -/ positivity)
  have e : ex (b + d) + ex b = ex (b + d) * (1 + Real.exp (-(d / 2 ^ 30))) := by simp [mul_add, ex, ← Real.exp_add, add_div]
  grw [one_add_one_eq_two, Real.log_two_lt_d9] at this
  --> this : w_f 0 (↑d / 2 ^ 30) < 0.6931471808
  refine le_trans (le_of_eq (congrArg _ ?_)) (k.trans (by linarith only [this]))
  --> ⊢ ↑(w_lse (b + d) b) - lg (ex ↑(b + d) + ex ↑b) = ↑(w_fun 0 d) - 2 ^ 30 * w_f 0 (↑d / 2 ^ 30)
  rw [Nat.cast_add, e, lg, Real.log_mul (ex_pos _).ne' (by positivity)]
  --> ⊢ ↑(w_lse (b + d) b) - (Real.log (ex (↑b + ↑d)) + Real.log (1 + Real.exp (-(↑d / 2 ^ 30)))) * 2 ^ 30 = …
  simp [w_lse, w_f, ex]; /-> ⊢ ↑b + ↑d + ↑(w_fun 0 d) - ((↑b + ↑d) / 2 ^ 30 + …) * 2 ^ 30 = ↑(w_fun 0 d) - 2 ^ 30 * Real.log (1 + Real.exp (-(↑d / 2 ^ 30))) -/ ring

end
end SG.Win
end

section -- Win.Sign
/-! Signed numbers, quadratics, and frames. -/

namespace SG.Win
open Numerics Finset Problem Function
open SG.Bound (every sum_mul_range div_near late_zero)
set_option maxHeartbeats 200000
set_option maxRecDepth 10000
set_option autoImplicit false
noncomputable section

theorem index {a b n : ℕ} (h : b < n) : (a * n + b) / n = a ∧ (a * n + b) % n = b := (Nat.div_mod_unique h.pos).2 ⟨by ring, h⟩

theorem index_lt {a b m n : ℕ} (h : a < m) (k : b < n) : a * n + b < m * n := Nat.lt_of_div_lt_div (c := n) (by simpa [index k, k.pos])

theorem Lo.avg {n j : ℕ} {f : ℕ → ℝ} (h : ∀ γ < 2 ^ j, Lo n (f γ)) : Lo n ((∑ γ ∈ range (2 ^ j), f γ) / 2 ^ j) :=
  (le_div_iff₀' (by simp)).2 (by simpa using card_nsmul_le_sum _ f _ fun γ k => h γ (mem_range.1 k))

theorem abs_sum_le {n : ℕ} {f g : ℕ → ℝ} (h : ∀ i < n, |f i| ≤ g i) : |∑ i ∈ range n, f i| ≤ ∑ i ∈ range n, g i :=
  (abs_sum_le_sum_abs ..).trans (sum_le_sum fun i hi => h i (mem_range.1 hi))

theorem sum_near {n : ℕ} {f g : ℕ → ℝ} (a b c : ℝ) (h : ∀ i < n, |f i - a * g i| ≤ b * g i + c) :
    |∑ i ∈ range n, f i - a * ∑ i ∈ range n, g i| ≤ b * ∑ i ∈ range n, g i + n * c := by
  simpa [mul_sum, sum_add_distrib] using abs_sum_le h

/-- Opens a definition that returns a function, keeping its `let`s. -/
scoped macro "lets " t:term " with" xs:(ppSpace colGt ident)* : tactic =>
  `(tactic| (generalize h : $t = f; delta $(⟨t.raw[0]⟩):ident at h; extract_lets $[$xs:ident]* at h; subst h))

theorem sum8 (f : ℕ → ℕ) : ∑ s ∈ range 8, f s = f 0 + (f 1 + (f 2 + (f 3 + (f 4 + (f 5 + (f 6 + (f 7 + 0))))))) := by rfl

theorem cast_dist (a b : ℕ) : w_dist a b = |(a - b : ℝ)| := by simp [w_dist, max_sub_min_eq_abs']

theorem hub_le (a b p n : ℕ) {y : ℝ} (h : |y| ≤ 1) : (a - b) * y + (p - n) * y ^ 2 ≤ w_hub (w_dist a b) p n := by
  grw [le_abs_self (_ * y), abs_mul, ← cast_dist, ← sq_abs]
  --> ⊢ ↑(w_dist a b) * |y| + (↑p - ↑n) * |y| ^ 2 ≤ ↑(w_hub (w_dist a b) p n)
  have h0 := abs_nonneg y
  --> h0 : 0 ≤ |y|
  generalize w_dist a b = x, |y| = t at *
  --> x : ℕ;  t : ℝ;  h : t ≤ 1;  h0 : 0 ≤ t  ⊢ ↑x * t + (↑p - ↑n) * t ^ 2 ≤ ↑(w_hub x p n)
  unfold w_hub
  --> ⊢ ↑x * t + (↑p - ↑n) * t ^ 2 ≤ ↑(have k := min (n - p) 2147483648; if x < 2 * k then x * x / (4 * k) + 1 else x + (p - n) - k)
  extract_lets k
  --> k : ℕ  ⊢ ↑x * t + (↑p - ↑n) * t ^ 2 ≤ ↑(if x < 2 * k then x * x / (4 * k) + 1 else x + (p - n) - k)
  split_ifs with l
  --> l : x < 2 * k  ⊢ ↑x * t + (↑p - ↑n) * t ^ 2 ≤ ↑(x * x / (4 * k) + 1)
  · obtain ⟨a, b⟩ : k + p ≤ n ∧ 0 < k := by omega
    rify at a b
    --> a : ↑k + ↑p ≤ ↑n;  b : 0 < ↑k
    grw [Nat.cast_succ, ← (div_real ..).2, ← a, le_div_iff₀ (by simpa using b)]
    --> ⊢ (↑x * t + (↑p - (↑k + ↑p)) * t ^ 2) * ↑(4 * k) ≤ ↑(x * x)
    push_cast; /-> ⊢ (↑x * t + (↑p - (↑k + ↑p)) * t ^ 2) * (4 * ↑k) ≤ ↑x * ↑x -/ linarith only [sq_nonneg (x - 2 * k * t)]
  --> l : ¬x < 2 * k  ⊢ ↑x * t + (↑p - ↑n) * t ^ 2 ≤ ↑(x + (p - n) - k)
  have a : p + k ≤ n + (p - n) := by omega
  rify at a l
  --> a : ↑p + ↑k ≤ ↑n + ↑(p - n);  l : ¬↑x < 2 * ↑k
  grw [← sub_le_cast, show (p - n : ℝ) ≤ (p - n : ℕ) - k by linarith only [a], sub_mul, mul_le_of_le_one_right (p - n).cast_nonneg (pow_le_one₀ h0 h)]
  --> ⊢ ↑x * t + (↑(p - n) - ↑k * t ^ 2) ≤ ↑(x + (p - n)) - ↑k
  push_cast; /-> ⊢ ↑x * t + (↑(p - n) - ↑k * t ^ 2) ≤ ↑x + ↑(p - n) - ↑k -/ nlinarith only [h, not_lt.1 l, mul_nonneg k.cast_nonneg (sq_nonneg (1 - t))]

def axis (Fr : ℕ → ℕ) (j s : ℕ) : ℝ := Fr (j * 8 + s) / 2 ^ 21 - 1
def pt (Fr : ℕ → ℕ) (y : ℕ → ℝ) (s : ℕ) : ℝ := ∑ j ∈ range 7, axis Fr j s * y j + axis Fr 7 s
def bend (l : ℕ) (x : ℝ) : ℝ := max (x + 16 - w_knee l + w_terms l / 2) 0 ^ 2
def curve (K : ℕ → ℕ) (l : ℕ) (x : ℝ) : ℝ :=
  2 * (K (l * 4 + 0) - 2147483648) * x + K (l * 4 + 1) * (x ^ 2 + w_terms l / 4) + K (l * 4 + 2) * bend l x + K (l * 4 + 3) * bend l (-x)
def side (v : ℕ) : ℝ := if v = 0 then 0 else if v = 1 then 1 else -1
def quad (Th : ℕ → ℕ) (y : ℕ → ℝ) : ℝ := ∑ j ∈ range 7, ∑ v ∈ range 3, curve (w_fields Th) (j * 3 + v) (8 * (y j + side v * if j = 0 then 0 else y 0)) / 16
def Inside (Fr : ℕ → ℕ) (y : ℕ → ℝ) : Prop := (∀ j < 7, |y j| ≤ 1) ∧ ∀ s < 8, Fr (64 + s) * 511 / 2 ^ 30 ≤ pt Fr y s
def Cone (Fr Th : ℕ → ℕ) (p : ℕ → ℝ) (Z A : ℝ) : Prop := ∃ y, Inside Fr y ∧ (∀ s < 8, p s = Z * pt Fr y s) ∧ quad Th y + Th 21 ≤ A
def Height (base : ℕ) (Z : ℝ) (F : ℕ) : Prop := ∃ G : ℕ, (0 < Z ∧ |65536 * Real.log (Z / 256) - G| ≤ 100) ∧ G / 512 + 2048 = F % 8192 + base
def gibbs (N : ℕ) (μ Z A : ℕ → ℝ) (γ : ℕ) : ℝ := (∑ k ∈ range N, μ (k ^^^ γ) * Z k * A k) / ∑ k ∈ range N, μ (k ^^^ γ) * Z k

/-- Not by `rfl`: the kernel would unfold `f i` first. -/
theorem tab_at (n i : ℕ) (f : ℕ → ℕ) : e_tab n f i = f i := congrFun tab_eq i

theorem fields_le (Th : ℕ → ℕ) (i : ℕ) : w_fields Th i ≤ 4294967296 := by rw [w_fields, tab_at]; /-> ⊢ w_field (Th (i / 4)) i % 4294967296 ≤ 4294967296 -/ omega

theorem quad_congr {T Th : ℕ → ℕ} (h : ∀ l < 21, T l = Th l) : quad T = quad Th :=
  funext fun y => sum_congr rfl fun j hj => sum_congr rfl fun v hv => by rw [mem_range] at hj hv; /-> hj : j < 7;  hv : v < 3  ⊢ curve (w_fields T) (j * 3 + v) (8 * (y j + side v * if j = 0 then 0 else y 0)) / 16 = curve (w_fields Th) (j * 3 + v) (8 * (y j + side v * if j = 0 then 0 else y 0)) / 16 -/ simp (disch := omega) only [curve, w_fields, tab_at, h]

theorem sum3 (f : ℕ → ℕ) : ∑ s ∈ range 3, f s = f 0 + (f 1 + (f 2 + 0)) := by rfl

end
end SG.Win
end

section -- Win.Vert
/-! The two halves give the vertices. -/

namespace SG.Win
open Numerics Finset Problem Function
open SG.Bound (every sum_mul_range div_near late_zero)
set_option maxHeartbeats 200000
set_option maxRecDepth 10000
set_option autoImplicit false
noncomputable section

def Near (ε x y : ℝ) : Prop := x ≤ ex ε * y ∧ y ≤ ex ε * x

theorem Near.trans {δ ε x y z : ℝ} (h : Near δ x y) (k : Near ε y z) : Near (δ + ε) x z := by
  have := ex_pos δ; have := ex_pos ε
  --> this✝ : 0 < ex δ;  this : 0 < ex ε
  rw [Near, ex_add]
  --> ⊢ x ≤ ex δ * ex ε * z ∧ z ≤ ex δ * ex ε * x
  exact ⟨by grw [h.1, k.1, mul_assoc], by grw [k.2, h.2, mul_assoc, mul_left_comm]⟩

def Zs (s : ℕ) (a : (ℕ → Bool) → ℝ) : ℝ := Ex fun σ => if legBits σ = s then ex (a σ) else 0

theorem near_Zs {s : ℕ} {a b : (ℕ → Bool) → ℝ} (ε : ℝ) (h : ∀ σ, |a σ - b σ| ≤ ε) (ha : Loc a := by fun_prop) (hb : Loc b := by fun_prop) :
    Near ε (Zs s a) (Zs s b) := by
  simp only [Near, Zs, ← Ex_const_mul, mul_ite, mul_zero, ← ex_add]
  --> ⊢ ((Ex fun σ => if legBits σ = s then ex (a σ) else 0) ≤ Ex fun ω => if legBits ω = s then ex (ε + b ω) else 0) ∧ (Ex fun σ => if legBits σ = s then ex (b σ) else 0) ≤ Ex fun ω => if legBits ω = s then ex (ε + a ω) else 0
  constructor <;> exact Ex_mono fun σ => by split_ifs; exacts [ex_mono (by linarith [abs_le.1 (h σ)]), le_rfl]

variable (c : ℕ) (X : ℕ → ℕ) (D : Dis) (κ : ℕ → Bool)

def var (σ : ℕ → Bool) (v : ℕ) : Bool := if v < 32 then κ v else σ (v - 32)
def factor (f : ℕ) (σ : ℕ → Bool) : ℝ :=
  if f < m_time c then fac D f σ else 1 + sign (κ (f - m_time c)) * m_field c (f - m_time c) * sign (σ (m_csite c (f - m_time c)))
def shown (n : ℕ) : Finset ℕ := {f ∈ range n | w_has c f = 1}
def vert (k s : ℕ) : ℝ := Ex fun σ => if legBits σ = s then fieldWt c (fun i => sign (k.testBit i) * m_field c i) σ * weight (shown c (m_time c)) D σ else 0
def tape : ℕ → ℕ := w_tape (w_pc c) (w_pc (c + 1) - w_pc c) (w_weights c (w_factors (w_cut c) X))
def entry (t : ℕ) (σ : ℕ → Bool) : ℕ := tape c X (w_at c t + enc (w_len c t) fun j => var κ σ (w_var c t (j + 12)))
def gain (t : ℕ) (σ : ℕ → Bool) : ℕ := ∑ i ∈ range 4, w_factors (w_cut c) X (w_slot c t i * 4 + w_gaps (enc 3 fun j => var κ σ (w_var c t (j + 3 * i))))
def ideal (u n : ℕ) (σ : ℕ → Bool) : ℝ := tape c X (w_at c (64 * u)) + ∑ t ∈ range n, (lg 2 + gain c X κ (64 * u + t) σ)
def Free {α : Type} (t : ℕ) (G : (ℕ → Bool) → α) : Prop := ∀ σ τ, (∀ v, w_death c v ≠ t → var κ σ v = var κ τ v) → G σ = G τ
def row (u : ℕ) : ℕ := u * w_left c + enc (w_links c u) fun j => xor (κ (u * w_links c 0 + j)) (κ (u * w_links c 0 + (j + 1)))

@[fun_prop] theorem loc_entry (t : ℕ) : Loc (entry c X κ t) := by unfold entry var; /-> ⊢ Loc fun σ => tape c X (w_at c t + enc (w_len c t) fun j => if w_var c t (j + 12) < 32 then κ (w_var c t (j + 12)) else σ (w_var c t (j + 12) - 32)) -/ fun_prop
@[fun_prop] theorem loc_gain (t : ℕ) : Loc (gain c X κ t) := by unfold gain var; /-> ⊢ Loc fun σ => ∑ i ∈ range 4, w_factors (w_cut c) X (w_slot c t i * 4 + w_gaps (enc 3 fun j => if w_var c t (j + 3 * i) < 32 then κ (w_var c t (j + 3 * i)) else σ (w_var c t (j + 3 * i) - 32))) -/ fun_prop
@[fun_prop] theorem loc_ideal (u n : ℕ) : Loc (ideal c X κ u n) := by unfold ideal; /-> ⊢ Loc fun σ => ↑(tape c X (w_at c (64 * u))) + ∑ t ∈ range n, (lg 2 + ↑(gain c X κ (64 * u + t) σ)) -/ fun_prop

structure Prog : Prop where
  lt : c < w_nP
  real : w_real c = 1
  word : ∀ i < m_nw (w_base c), X i = D.word i

variable {c X D} [WvertFacts] {u t n : ℕ}

theorem factor_near {B : ℕ} (hc : B < m_nC) (hB : m_time c = m_time B) (hn : m_cn c < 32) (hX : ∀ i < m_nw B, X i = D.word i) {f : ℕ} (v : ℕ → ℕ) (h : w_fits c f (v 0) (v 1) (v 2) = 1) (σ : ℕ → Bool) :
    f < m_time c + m_cn c ∧ 0 < factor c D κ f σ ∧
      |lg (factor c D κ f σ) + 9 * 2 ^ 30 - w_factors c X (f * 4 + w_gaps (enc 3 fun j => var κ σ (v j)))| ≤ 0.6 := by
  obtain ⟨t0, tE, -⟩ := hB ▸ CutFacts.chain B hc
  --> t0 : 0 < m_time c;  tE : m_time c ≤ m_nE
  replace h := one_ne_zero.ite_eq_left_iff.1 h
  --> h : f = 0 ∨ if f < m_time c then v 0 = 32 + m_site f 0 ∧ v 1 = 32 + m_site f 1 ∧ (m_typ f < 3 ∨ v 2 = 32 + m_site f 2) else f = m_time c + v 0 ∧ v 0 < m_cn c ∧ v 1 = 32 + m_csite c (v 0) ∧ m_h c (v 0) < 4095
  have (β : ℕ → Bool) (g) (e : w_gaps (enc 3 β) = g) : g < 4 ∧ g = toF2 (β 0) + toF2 (β 1) ∧ (g / 2 : ℕ) = toF2 (β 1) + toF2 (β 2) := by
    rw [← e, w_gaps, gray_enc (by simp), enc_succ, enc_succ, enc_zero]; /-> ⊢ 0 + 2 ^ 0 * (β 0 ^^ β (0 + 1)).toNat + 2 ^ 1 * (β 1 ^^ β (1 + 1)).toNat < 4 ∧ ↑(0 + 2 ^ 0 * (β 0 ^^ β (0 + 1)).toNat + 2 ^ 1 * (β 1 ^^ β (1 + 1)).toNat) = toF2 (β 0) + toF2 (β 1) ∧ ↑((0 + 2 ^ 0 * (β 0 ^^ β (0 + 1)).toNat + 2 ^ 1 * (β 1 ^^ β (1 + 1)).toNat) / 2) = toF2 (β 1) + toF2 (β 2) -/ cases β 0 <;> cases β 1 <;> cases β 2 <;> decide
  generalize e : w_gaps _ = g
  --> g : ℕ;  e : w_gaps (enc 3 fun j => var κ σ (v j)) = g
  --> ⊢ f < m_time c + m_cn c ∧ 0 < factor c D κ f σ ∧ |lg (factor c D κ f σ) + 9 * 2 ^ 30 - ↑(w_factors c X (f * 4 + g))| ≤ 0.6
  obtain ⟨l, g0, g1⟩ := this _ g e
  --> l : g < 4;  g0 : ↑g = toF2 (var κ σ (v 0)) + toF2 (var κ σ (v 1))
  --> g1 : ↑(g / 2) = toF2 (var κ σ (v 1)) + toF2 (var κ σ (v 2))
  clear this e
  refine ⟨by split_ifs at h <;> omega, ?_⟩
  --> ⊢ 0 < factor c D κ f σ ∧ |lg (factor c D κ f σ) + 9 * 2 ^ 30 - ↑(w_factors c X (f * 4 + g))| ≤ 0.6
  have L (t a) (ht : t < 6) (ha : a < w_values t) := WvertFacts.logs t ht a ha g l
  --> L : ∀ (t a : ℕ), t < 6 → a < w_values t → 0 < w_wt t a g ∧ |(Real.log (w_wt t a g) + 9) * 1073741824 - ↑(w_logs (a * 24 + t * 4 + g))| ≤ 0.6
  simp only [w_factors, tab_eq, show (f * 4 + g) / 4 = f by omega, Nat.mul_add_mod_of_lt l, lg, ← add_mul, factor, show (2 : ℝ) ^ 30 = 1073741824 by norm_num]
  by_cases k : f < m_time c <;> simp only [k, ↓reduceIte] at h ⊢
  --> k : f < m_time c
  --> h : f = 0 ∨ v 0 = 32 + m_site f 0 ∧ v 1 = 32 + m_site f 1 ∧ (m_typ f < 3 ∨ v 2 = 32 + m_site f 2)
  --> ⊢ 0 < fac D f σ ∧ |(Real.log (fac D f σ) + 9) * 1073741824 - ↑(w_logs ((if m_typ f < 2 then 0 else X (w_word (m_var f)) / w_span (m_var f) % m_size (m_kind (m_var f))) * 24 + m_typ f * 4 + g))| ≤ 0.6
  · obtain ⟨ht, -, hx, -⟩ := ModelFacts.typ f (by omega)
    --> ht : m_typ f < 5;  hx : m_var f < m_nX
    obtain ⟨w0, w1, w2⟩ := WvertFacts.word _ hx
    --> w0 : w_word (m_var f) < m_nW;  w1 : m_start (w_word (m_var f)) ≤ m_var f
    --> w2 : m_var f < m_start (w_word (m_var f) + 1)
    rw [ite_congr (c := m_typ f < 2) (v := D (m_var f)) rfl (fun _ => rfl) fun t => by
      --> t : ¬m_typ f < 2
      --> ⊢ X (w_word (m_var f)) / w_span (m_var f) % m_size (m_kind (m_var f)) = D.val (m_var f)
      rw [hX _ (lt_of_not_ge fun l => ((m_var_lt_nv hc (k.trans_le tE) (not_lt.1 t)).2 (hB ▸ k)).not_ge (m_nv_eq hc ▸ (m_start_mono l w0.le).trans w1))]
      --> ⊢ D.word (w_word (m_var f)) / w_span (m_var f) % m_size (m_kind (m_var f)) = D.val (m_var f)
      exact Dis.pack_digit w1 w2]
    --> ⊢ 0 < fac D f σ ∧ |… - ↑(w_logs ((if m_typ f < 2 then 0 else D.val (m_var f)) * 24 + m_typ f * 4 + g))| ≤ 0.6
    suffices fac D f σ = w_wt (m_typ f) (if m_typ f < 2 then 0 else D (m_var f)) g from this ▸ L (m_typ f) _ (by omega) (by
      --> this : fac D f σ = w_wt (m_typ f) (if m_typ f < 2 then 0 else D.val (m_var f)) g
      --> ⊢ (if m_typ f < 2 then 0 else D.val (m_var f)) < w_values (m_typ f)
      have := half_lt_nL (D.lt (m_var f))
      --> this : D.val (m_var f) / 2 < m_nL
      rw [w_values, if_neg ht.ne, m_size_letter one_ne_zero]; /-> ⊢ (if m_typ f < 2 then 0 else D.val (m_var f)) < 2 * m_nL -/ split_ifs <;> omega)
    --> ⊢ fac D f σ = w_wt (m_typ f) (if m_typ f < 2 then 0 else D.val (m_var f)) g
    rcases h with rfl | ⟨a, b, h⟩
    --> k : 0 < m_time c;  ht : m_typ 0 < 5;  hx : m_var 0 < m_nX;  w0 : w_word (m_var 0) < m_nW
    --> w1 : m_start (w_word (m_var 0)) ≤ m_var 0;  w2 : m_var 0 < m_start (w_word (m_var 0) + 1)
    --> ⊢ fac D 0 σ = w_wt (m_typ 0) (if m_typ 0 < 2 then 0 else D.val (m_var 0)) g
    · simp [w_wt, m_gapwt, ModelFacts.sizes]
    --> a : v 0 = 32 + m_site f 0;  b : v 1 = 32 + m_site f 1;  h : m_typ f < 3 ∨ v 2 = 32 + m_site f 2
    rw [fac_eq]
    --> ⊢ gapWt (m_typ f) (D.val (m_var f)) ((σ (m_site f 0)).toNat + (σ (m_site f 1)).toNat) ((σ (m_site f 1)).toNat + (σ (m_site f 2)).toNat) = …
    interval_cases m_typ f <;> simp at h <;> simp [w_wt, m_gapwt, gapWt, m_tri, m_sign_eq_sgn2, g0, g1, a, b, h, var]
  --> k : ¬f < m_time c
  --> h : f = 0 ∨ f = m_time c + v 0 ∧ v 0 < m_cn c ∧ v 1 = 32 + m_csite c (v 0) ∧ m_h c (v 0) < 4095
  --> ⊢ 0 < 1 + sign (κ (f - m_time c)) * m_field c (f - m_time c) * sign (σ (m_csite c (f - m_time c))) ∧ |(Real.log (1 + sign (κ (f - m_time c)) * m_field c (f - m_time c) * sign (σ (m_csite c (f - m_time c)))) + 9) * 1073741824 - ↑(w_logs (m_h c (f - m_time c) * 24 + 5 * 4 + g))| ≤ 0.6
  obtain ⟨rfl, a, b, h⟩ := h.resolve_left (by omega)
  --> k : ¬m_time c + v 0 < m_time c
  --> h✝ : m_time c + v 0 = 0 ∨ m_time c + v 0 = m_time c + v 0 ∧ v 0 < m_cn c ∧ v 1 = 32 + m_csite c (v 0) ∧ m_h c (v 0) < 4095
  --> a : v 0 < m_cn c;  b : v 1 = 32 + m_csite c (v 0);  h : m_h c (v 0) < 4095
  --> ⊢ 0 < 1 + sign (κ (m_time c + v 0 - m_time c)) * m_field c (m_time c + v 0 - m_time c) * sign (σ (m_csite c (m_time c + v 0 - m_time c))) ∧ |(Real.log (1 + sign (κ (m_time c + v 0 - m_time c)) * m_field c (m_time c + v 0 - m_time c) * sign (σ (m_csite c (m_time c + v 0 - m_time c)))) + 9) * 1073741824 - ↑(w_logs (m_h c (m_time c + v 0 - m_time c) * 24 + 5 * 4 + g))| ≤ 0.6
  rw [Nat.add_sub_cancel_left, show 1 + sign _ * _ * _ = w_wt 5 (m_h c (v 0)) g from ?_]
  --> ⊢ 0 < w_wt 5 (m_h c (v 0)) g ∧ |(Real.log (w_wt 5 (m_h c (v 0)) g) + 9) * 1073741824 - ↑(w_logs (m_h c (v 0) * 24 + 5 * 4 + g))| ≤ 0.6
  · exact L 5 _ (by simp) h
  --> ⊢ 1 + sign (κ (v 0)) * m_field c (v 0) * sign (σ (m_csite c (v 0))) = w_wt 5 (m_h c (v 0)) g
  rw [m_field, min_eq_left (by omega)]
  --> ⊢ 1 + sign (κ (v 0)) * (↑(m_h c (v 0) + 1) / 4096) * sign (σ (m_csite c (v 0))) = w_wt 5 (m_h c (v 0)) g
  simp [w_wt, m_sign_eq_sgn2, g0, b, var, a.trans hn, sgn2_add, sgn2_toF2]; /-> ⊢ sign (κ (v 0)) * ((↑(m_h c (v 0)) + 1) / 4096) * sign (σ (m_csite c (v 0))) = (↑(m_h c (v 0)) + 1) / 4096 * (sign (κ (v 0)) * sign (σ (m_csite c (v 0)))) -/ ring

theorem Prog.step (P : Prog c X D) (hu : u < 2) (lo : 64 * u ≤ t) (hi : t < w_end c u) :
    (∀ v σ b, w_death c v ≠ t → var κ (update σ (w_x c t - 32) b) v = var κ σ v) ∧ (∀ j < t, Free c κ j (gain c X κ t)) ∧
    ∀ σ, let f b := entry c X κ t (update σ (w_x c t - 32) b) + gain c X κ t (update σ (w_x c t - 32) b)
      entry c X κ (t + 1) σ = w_lse (f false) (f true) := by
  obtain ⟨x, d, z, -, live, pos⟩ := (WvertFacts.step c P.lt u (by rwa [P.real]) t hi).resolve_left lo.not_gt
  --> x : 32 ≤ w_x c t;  d : w_death c (w_x c t) = t;  z : w_step c t = 0
  --> live : ∀ j < w_len c (t + 1), t < w_death c (w_var c (t + 1) (j + 12))
  --> pos : ∀ j < 12 + w_len c t, w_pos c t j ≤ w_len c (t + 1) ∧ w_var c t j = if w_pos c t j = 0 then w_x c t else w_var c (t + 1) (w_pos c t j + 11)
  have up (σ b v) : var κ (update σ (w_x c t - 32) b) v = if v = w_x c t then b else var κ σ v := by clear * - x; grind [var]
  replace live (j) (h : j < 12 + w_len c t) (k : w_pos c t j ≠ 0) : t < w_death c (w_var c t j) := by
    obtain ⟨a, b⟩ := pos j h
    --> a : w_pos c t j ≤ w_len c (t + 1)
    --> b : w_var c t j = if w_pos c t j = 0 then w_x c t else w_var c (t + 1) (w_pos c t j + 11)
    rw [b, if_neg k]; convert live (w_pos c t j - 1) (by omega) using 3; /-> ⊢ w_pos c t j + 11 = w_pos c t j - 1 + 12 -/ omega
  refine ⟨fun v σ b h => by rw [up, if_neg fun e => h (by rw [e, d])], fun t' h σ τ k => sum_congr rfl fun i hi => ?_, fun σ => ?_⟩
  --> t' : ℕ;  h : t' < t;  σ τ : ℕ → Bool;  k : ∀ (v : ℕ), w_death c v ≠ t' → var κ σ v = var κ τ v;  i : ℕ
  --> hi : i ∈ range 4
  --> ⊢ w_factors (w_cut c) X (w_slot c t i * 4 + w_gaps (enc 3 fun j => var κ σ (w_var c t (j + 3 * i)))) = w_factors (w_cut c) X (w_slot c t i * 4 + w_gaps (enc 3 fun j => var κ τ (w_var c t (j + 3 * i))))
  · rw [mem_range] at hi
    --> hi : i < 4
    rw [enc_congr]
    --> ⊢ ∀ i_1 < 3, var κ σ (w_var c t (i_1 + 3 * i)) = var κ τ (w_var c t (i_1 + 3 * i))
    refine fun j _ => k _ ?_
    --> j : ℕ;  x✝ : j < 3  ⊢ w_death c (w_var c t (j + 3 * i)) ≠ t'
    have := pos (j + 3 * i) (by omega); have := live (j + 3 * i) (by omega); clear pos live up k; /-> this✝ : w_pos c t (j + 3 * i) ≤ w_len c (t + 1) ∧ w_var c t (j + 3 * i) = if w_pos c t (j + 3 * i) = 0 then w_x c t else w_var c (t + 1) (w_pos c t (j + 3 * i) + 11);  this : w_pos c t (j + 3 * i) ≠ 0 → t < w_death c (w_var c t (j + 3 * i)) -/ grind only
  --> σ : ℕ → Bool
  intro f
  --> f : Bool → ℕ  ⊢ entry c X κ (t + 1) σ = w_lse (f false) (f true)
  rw [w_step.eq, w_step'] at z
  --> z : ∑ r ∈ range (w_pow (w_len c (t + 1) + 1)), w_wrong c t (w_at c (t + 1) + r / 2) (r % 2) (w_gather (w_len c (t + 1) + 1) (12 + w_len c t) (fun j => w_pos c t j) r) = 0
  rw [entry]
  --> ⊢ tape c X (w_at c (t + 1) + enc (w_len c (t + 1)) fun j => var κ σ (w_var c (t + 1) (j + 12))) = w_lse (f false) (f true)
  generalize hp : w_at c _ + _ = p
  --> p : ℕ;  hp : (w_at c (t + 1) + enc (w_len c (t + 1)) fun j => var κ σ (w_var c (t + 1) (j + 12))) = p
  --> ⊢ tape c X p = w_lse (f false) (f true)
  have K (b : Bool) (I) (hI : w_ins (w_pc c + p) = I) : w_from I b.toNat < p ∧
      tape c X (w_from I b.toNat) + w_weights c (w_factors (w_cut c) X) (I / 281474976710656 + b.toNat) = f b := by
    let r := enc (w_len c (t + 1) + 1) fun p => if p = 0 then b else var κ σ (w_var c (t + 1) (p + 11))
    replace z := sum_eq_zero_iff.1 z r (mem_range.2 (enc_lt ..))
    --> z : w_wrong c t (w_at c (t + 1) + r / 2) (r % 2) (w_gather (w_len c (t + 1) + 1) (12 + w_len c t) (fun j => w_pos c t j) r) = 0
    rw [gather_eq, enc_congr (y := fun j => var κ (update σ (w_x c t - 32) b) (w_var c t j)) fun j h => by
      --> z : w_wrong c t (w_at c (t + 1) + r / 2) (r % 2) (enc (12 + w_len c t) fun j => r.testBit (w_pos c t j)) = 0
      --> j : ℕ;  h : j < 12 + w_len c t
      --> ⊢ r.testBit (w_pos c t j) = var κ (update σ (w_x c t - 32) b) (w_var c t j)
      obtain ⟨a, b⟩ := pos j h
      --> a : w_pos c t j ≤ w_len c (t + 1)
      --> b : w_var c t j = if w_pos c t j = 0 then w_x c t else w_var c (t + 1) (w_pos c t j + 11)
      --> ⊢ r.testBit (w_pos c t j) = var κ (update σ (w_x c t - 32) b✝) (w_var c t j)
      rw [enc_at (Nat.lt_succ_of_le a), up]; have := live j h; clear * - this b d; /-> this : w_pos c t j ≠ 0 → t < w_death c (w_var c t j)  ⊢ (if w_pos c t j = 0 then b✝ else var κ σ (w_var c (t + 1) (w_pos c t j + 11))) = if w_var c t j = w_x c t then b✝ else var κ σ (w_var c t j) -/ grind only,
      show r % 2 = b.toNat from r.div_one ▸ enc_bit (Nat.succ_pos _) _, show r / 2 = _ from enc_div _ 1 _] at z
    --> z : w_wrong c t (w_at c (t + 1) + enc (w_len c (t + 1) + 1 - 1) fun i => if i + 1 = 0 then b else var κ σ (w_var c (t + 1) (i + 1 + 11))) b.toNat (enc (12 + w_len c t) fun j => var κ (update σ (w_x c t - 32) b) (w_var c t j)) = 0
    simp only [Nat.add_sub_cancel, Nat.add_one_ne_zero, ↓reduceIte, add_assoc, Nat.reduceAdd, hp, w_wrong, hI] at z
    --> z : (if w_from I b.toNat < p ∧ w_from I b.toNat = w_at c t + … / 4096 ∧ ∀ i < 4, w_item c (I / 281474976710656 + b.toNat) / 65536 ^ i % 65536 = w_slot c t i * 4 + w_gaps ((enc (12 + w_len c t) fun j => var κ (update σ (w_x c t - 32) b) (w_var c t j)) / w_pow (3 * i) % 8) then 0 else 1) = 0
    obtain ⟨l, e, k⟩ := zero_ne_one.ite_eq_left_iff.1 z
    --> l : w_from I b.toNat < p
    --> e : w_from I b.toNat = w_at c t + (enc (12 + w_len c t) fun j => var κ (update σ (w_x c t - 32) b) (w_var c t j)) / 4096
    --> k : ∀ i < 4, w_item c (I / 281474976710656 + b.toNat) / 65536 ^ i % 65536 = w_slot c t i * 4 + w_gaps ((enc (12 + w_len c t) fun j => var κ (update σ (w_x c t - 32) b) (w_var c t j)) / w_pow (3 * i) % 8)
    refine ⟨l, congrArg₂ _ (by rw [e, show 4096 = 2 ^ 12 from rfl, enc_div _ 12, Nat.add_sub_cancel_left]; rfl) ?_⟩
    --> ⊢ w_weights c (w_factors (w_cut c) X) (I / 281474976710656 + b.toNat) = gain c X κ t (update σ (w_x c t - 32) b)
    refine .trans ?_ (sum_congr rfl fun i hi => congrArg _ ((k i (mem_range.1 hi)).trans ?_))
    --> ⊢ … = ∑ i ∈ range 4, w_factors (w_cut c) X (w_item c (I / 281474976710656 + b.toNat) / 65536 ^ i % 65536)
    · simp only [w_weights, tab_eq, sum_range_succ, sum_range_zero]; ring_nf
    --> i : ℕ;  hi : i ∈ range 4
    --> ⊢ w_slot c t i * 4 + w_gaps ((enc (12 + w_len c t) fun j => var κ (update σ (w_x c t - 32) b) (w_var c t j)) / w_pow (3 * i) % 8) = w_slot c t i * 4 + w_gaps (enc 3 fun j => var κ (update σ (w_x c t - 32) b) (w_var c t (j + 3 * i)))
    rw [pow_eq, enc_div, show 8 = 2 ^ 3 from rfl, enc_mod _ 3, min_eq_left (by simp at hi; /-> hi : i < 4  ⊢ 3 ≤ 12 + w_len c t - 3 * i -/ omega)]
  rw [← (K _ _ rfl).2, ← (K _ _ rfl).2]
  --> ⊢ tape c X p = w_lse (tape c X (w_from (w_ins (w_pc c + p)) false.toNat) + w_weights c (w_factors (w_cut c) X) (w_ins (w_pc c + p) / 281474976710656 + false.toNat)) (tape c X (w_from (w_ins (w_pc c + p)) true.toNat) + w_weights c (w_factors (w_cut c) X) (w_ins (w_pc c + p) / 281474976710656 + true.toNat))
  refine (w_tape.T.eq_def ..).trans ?_
  simp only [tape, w_tape, w_insAt, late_zero, Nat.sub_zero]
  exact (if_pos (K false _ rfl).1).trans (if_pos (K true _ rfl).1)

theorem Prog.half (P : Prog c X D) (hu : u < 2) : type_of% (WvertFacts.half c P.lt u (P.real ▸ hu)) := WvertFacts.half c P.lt u (P.real ▸ hu)

theorem Prog.facts (P : Prog c X D) : type_of% ((WvertFacts.program c P.lt).neg_resolve_left P.real) := (WvertFacts.program c P.lt).neg_resolve_left P.real

theorem Prog.slot (P : Prog c X D) (σ : ℕ → Bool) (hu : u < 2) (ht : t < w_end c u - 64 * u) {i f : ℕ} (hi : i ∈ range 4) (e : w_slot c (64 * u + t) i = f) :
    f < m_time (w_cut c) + m_cn (w_cut c) ∧ 0 < factor (w_cut c) D κ f σ ∧ |lg (factor (w_cut c) D κ f σ) + 9 * 2 ^ 30 -
      w_factors (w_cut c) X (f * 4 + w_gaps (enc 3 fun j => var κ σ (w_var c (64 * u + t) (j + 3 * i))))| ≤ 0.6 :=
  factor_near κ P.facts.1.1 P.facts.1.2.1 P.facts.2.2.1 P.word _ (e ▸ ((WvertFacts.step c P.lt u (by rwa [P.real]) _ (by omega)).resolve_left (by omega)).2.2.2.1 i (mem_range.1 hi)) σ

theorem Prog.chain (P : Prog c X D) (s : ℕ) (hu : u < 2) (hn : n ≤ w_end c u - 64 * u) (G : (ℕ → Bool) → ℝ) (l : Loc G)
    (h : ∀ j < n, Free c κ (64 * u + j) G) :
    Near (12.6 * n) (Zs s fun σ => G σ + entry c X κ (64 * u + n) σ) (Zs s fun σ => ideal c X κ u n σ + G σ) := by
  induction n generalizing G with
  --> hn : 0 ≤ w_end c u - 64 * u;  h : ∀ j < 0, Free c κ (64 * u + j) G
  --> ⊢ Near (12.6 * ↑0) (Zs s fun σ => G σ + ↑(entry c X κ (64 * u + 0) σ)) (Zs s fun σ => ideal c X κ u 0 σ + G σ)
  | zero => simp [Near, ideal, entry, (P.half hu).2.1, ex, add_comm]
  | succ n ih =>
    --> ih : n ≤ w_end c u - 64 * u → ∀ (G : (ℕ → Bool) → ℝ), Loc G → (∀ j < n, Free c κ (64 * u + j) G) → Near (12.6 * ↑n) (Zs s fun σ => G σ + ↑(entry c X κ (64 * u + n) σ)) (Zs s fun σ => ideal c X κ u n σ + G σ)
    --> hn : n + 1 ≤ w_end c u - 64 * u;  h : ∀ j < n + 1, Free c κ (64 * u + j) G
    --> ⊢ Near (12.6 * ↑(n + 1)) (Zs s fun σ => G σ + ↑(entry c X κ (64 * u + (n + 1)) σ)) (Zs s fun σ => ideal c X κ u (n + 1) σ + G σ)
    obtain ⟨up, live, e⟩ := P.step κ (t := 64 * u + n) hu (by omega) (by omega)
    --> up : ∀ (v : ℕ) (σ : ℕ → Bool) (b : Bool), w_death c v ≠ 64 * u + n → var κ (update σ (w_x c (64 * u + n) - 32) b) v = var κ σ v
    --> live : ∀ j < 64 * u + n, Free c κ j (gain c X κ (64 * u + n))
    --> e : ∀ (σ : ℕ → Bool), have f := fun b => entry c X κ (64 * u + n) (update σ (w_x c (64 * u + n) - 32) b) + gain c X κ (64 * u + n) (update σ (w_x c (64 * u + n) - 32) b); entry c X κ (64 * u + n + 1) σ = w_lse (f false) (f true)
    replace ih := ih (by omega) (fun σ => lg 2 + gain c X κ (64 * u + n) σ + G σ) (by fun_prop) fun j hj σ τ k => by
      --> j : ℕ;  hj : j < n;  σ τ : ℕ → Bool;  k : ∀ (v : ℕ), w_death c v ≠ 64 * u + j → var κ σ v = var κ τ v
      --> ⊢ (fun σ => lg 2 + ↑(gain c X κ (64 * u + n) σ) + G σ) σ = (fun σ => lg 2 + ↑(gain c X κ (64 * u + n) σ) + G σ) τ
      simp only [h j (by omega) σ τ k, live (64 * u + j) (by omega) σ τ k]
    --> ih : Near (12.6 * ↑n) (Zs s fun σ => lg 2 + ↑(gain c X κ (64 * u + n) σ) + G σ + ↑(entry c X κ (64 * u + n) σ)) (Zs s fun σ => ideal c X κ u n σ + (lg 2 + ↑(gain c X κ (64 * u + n) σ) + G σ))
    let a σ : ℕ := entry c X κ (64 * u + n) σ + gain c X κ (64 * u + n) σ
    have la (b) : Loc fun σ => a (update σ (w_x c (64 * u + n) - 32) b) := Loc.subst (by fun_prop) _
    rw [show (12.6 * (n + 1 : ℕ) : ℝ) = 12.6 + 12.6 * n by simp; /-> ⊢ 12.6 * (↑n + 1) = 12.6 + 12.6 * ↑n -/ ring]
    --> ⊢ Near (12.6 + 12.6 * ↑n) … …
    refine (near_Zs (b := fun σ => G σ + lg (ex (a (update σ _ false)) + ex (a (update σ _ true)))) _
      (fun σ => by rw [add_sub_add_left_eq_sub, ← add_assoc, e]; apply lse_near) (by fun_prop)
      ((l.prodMk ((la _).prodMk (la _))).comp fun p : ℝ × ℕ × ℕ => p.1 + lg (ex p.2.1 + ex p.2.2))).trans ?_
    --> ⊢ Near (12.6 * ↑n) (Zs s fun σ => G σ + lg (ex ↑(a (update σ (w_x c (64 * u + n) - 32) false)) + ex ↑(a (update σ (w_x c (64 * u + n) - 32) true)))) …
    convert ih using 1
    --> ⊢ … = Zs s fun σ => lg 2 + ↑(gain c X κ (64 * u + n) σ) + G σ + ↑(entry c X κ (64 * u + n) σ)
    · refine .trans (Ex_congr fun σ => ?_) (Ex_update (w_x c (64 * u + n) - 32) _).symm
      --> σ : ℕ → Bool
      --> ⊢ (if legBits σ = s then ex ((fun σ => …) σ) else 0) = ((if legBits (update σ (w_x c (64 * u + n) - 32) false) = s then ex ((fun σ => …) (update σ (w_x c (64 * u + n) - 32) false)) else 0) + if legBits (update σ (w_x c (64 * u + n) - 32) true) = s then ex ((fun σ => lg 2 + ↑(gain c X κ (64 * u + n) σ) + G σ + ↑(entry c X κ (64 * u + n) σ)) (update σ (w_x c (64 * u + n) - 32) true)) else 0) / 2
      have (b i) (hi : i < 4) : update σ (w_x c (64 * u + n) - 32) b (m_site 0 i) = σ (m_site 0 i) := by
        obtain ⟨a, -, -, d, -⟩ := P.half hu
        --> la : ∀ (b : Bool), Loc fun σ => a✝ (update σ (w_x c (64 * u + n) - 32) b);  a : w_end c u / 64 = u
        --> d : ∀ p < w_links c u + 8, w_death c (w_final c u p) = 128
        simpa [var, w_final, show i < 7 by omega, P.facts.2.2.2.1 i hi] using up _ σ b ((d i (by omega)).trans_ne (by omega))
      replace this (b) : legBits (update σ (w_x c (64 * u + n) - 32) b) = legBits σ := enc_congr fun i hi => by simp (disch := omega) only [this]
      rw [this, this]
      --> ⊢ … = ((if legBits σ = s then … else 0) + if legBits σ = s then … else 0) / 2
      simp only [h n n.lt_succ_self _ σ (up · σ _), a, Nat.cast_add]
      rw [ex_add, ex_lg (add_pos (ex_pos _) (ex_pos _))]
      split_ifs <;> simp [ex_add, ex_lg]; /-> h✝ : legBits σ = s  ⊢ (long) -/ ring
    --> ⊢ … = Zs s fun σ => ideal c X κ u n σ + (lg 2 + ↑(gain c X κ (64 * u + n) σ) + G σ)
    simp only [ideal, sum_range_succ, add_assoc]

theorem Prog.merge (P : Prog c X D) (h : κ (w_links c 0) = false) (hu : u < 2) (σ : ℕ → Bool) :
    entry c X κ (w_end c u) σ = w_halves c X (row c κ u * 64 + w_place u (w_spins (enc 7 fun i => σ (w_keep c i)))) := by
  obtain ⟨-, -, z, -, pos⟩ := P.half hu
  --> z : w_merge c u (w_end c u) = 0
  --> pos : ∀ j < w_len c (w_end c u), w_pos c (w_end c u) j < w_links c u + 8 ∧ w_var c (w_end c u) (j + 12) = w_final c u (w_pos c (w_end c u) j)
  obtain ⟨-, n, l, -⟩ := P.facts
  --> n : m_cn (w_cut c) = w_links c 0 + w_links c 1 + 1;  l : m_cn (w_cut c) < 32
  rw [w_merge.eq, w_merge'] at z
  --> z : (∑ k ∈ range (w_pow (w_links c u + 1)), if w_bit k ((1 - u) * w_links c u) = 0 then (fun k r => ∑ y ∈ range 128, e_dist (r + w_col c (u * 64 + w_place u (w_spins y))) (w_at c (w_end c u) + w_gather (w_links c u + 8) (w_len c (w_end c u)) (fun j => w_pos c (w_end c u) j) (y + 128 * k))) k (w_row c (u * w_left c + w_gray (w_links c u) k)) else 0) = 0
  replace z := sum_eq_zero_iff.1 z _ (mem_range.2 (enc_lt _ fun j => κ (u * w_links c 0 + j)))
  --> z : (if w_bit (enc (w_links c u + 1) fun j => κ (u * w_links c 0 + j)) ((1 - u) * w_links c u) = 0 then … (enc (w_links c u + 1) fun j => κ (u * w_links c 0 + j)) (w_row c (u * w_left c + w_gray (w_links c u) (enc (w_links c u + 1) fun j => κ (u * w_links c 0 + j)))) else 0) = 0
  rw [if_pos (by rw [bit_eq, enc_at] <;> interval_cases u <;> simp [h]), gray_enc (by simp)] at z
  --> z : … … (w_row c (u * w_left c + enc (w_links c u) fun j => κ (u * w_links c 0 + j) ^^ κ (u * w_links c 0 + (j + 1)))) = 0
  have y := enc_lt 7 fun i => σ (w_keep c i)
  --> y : (enc 7 fun i => σ (w_keep c i)) < 2 ^ 7
  replace z := sum_eq_zero_iff.1 z _ (mem_range.2 y)
  --> z : e_dist (w_row c … + w_col c (u * 64 + w_place u (w_spins (enc 7 fun i => σ (w_keep c i))))) (w_at c (w_end c u) + w_gather (w_links c u + 8) (w_len c (w_end c u)) (fun j => w_pos c (w_end c u) j) ((enc 7 fun i => σ (w_keep c i)) + 128 * enc (w_links c u + 1) fun j => κ (u * w_links c 0 + j))) = 0
  rw [gather_eq, enc_congr (n := w_len ..) (y := fun j => var κ σ (w_var c (w_end c u) (j + 12))) fun j hj => by
    --> z : e_dist … (w_at c (w_end c u) + enc (w_len c (w_end c u)) fun j => ….testBit (w_pos c (w_end c u) j)) = 0
    --> j : ℕ;  hj : j < w_len c (w_end c u)
    --> ⊢ ((enc 7 fun i => σ (w_keep c i)) + 128 * enc (w_links c u + 1) fun j => κ (u * w_links c 0 + j)).testBit (w_pos c (w_end c u) j) = var κ σ (w_var c (w_end c u) (j + 12))
    obtain ⟨a, b⟩ := pos j hj
    --> a : w_pos c (w_end c u) j < w_links c u + 8
    --> b : w_var c (w_end c u) (j + 12) = w_final c u (w_pos c (w_end c u) j)
    rw [b, add_comm, Nat.testBit_two_pow_mul_add _ y]
    --> ⊢ (if w_pos c (w_end c u) j < 7 then (enc 7 fun i => σ (w_keep c i)).testBit (w_pos c (w_end c u) j) else (enc (w_links c u + 1) fun j => κ (u * w_links c 0 + j)).testBit (w_pos c (w_end c u) j - 7)) = var κ σ (w_final c u (w_pos c (w_end c u) j))
    have : u * w_links c 0 + w_links c u < 32 := by interval_cases u <;> omega
    unfold w_final var; split_ifs <;> first | omega | simp (disch := omega) [enc_at], e_dist, ← row] at z
  --> z : w_row c (row c κ u) + … - (w_at c (w_end c u) + enc (w_len c (w_end c u)) fun j => var κ σ (w_var c (w_end c u) (j + 12))) + ((w_at c (w_end c u) + enc (w_len c (w_end c u)) fun j => var κ σ (w_var c (w_end c u) (j + 12))) - (w_row c (row c κ u) + w_col c (u * 64 + w_place u (w_spins (enc 7 fun i => σ (w_keep c i)))))) = 0
  have := ((WvertFacts.spins _ y).1.trans gray_eq).trans_lt (enc_lt ..)
  --> this : w_spins (enc 7 fun i => σ (w_keep c i)) / 16 < 2 ^ 3
  generalize w_spins _ = s at *
  --> s : ℕ
  --> z : w_row c (row c κ u) + w_col c (u * 64 + w_place u s) - … + (… - (w_row c (row c κ u) + w_col c (u * 64 + w_place u s))) = 0
  --> this : s / 16 < 2 ^ 3  ⊢ entry c X κ (w_end c u) σ = w_halves c X (row c κ u * 64 + w_place u s)
  replace : w_place u s < 64 := by unfold w_place; /-> ⊢ (if u = 0 then s / 16 % 2 else s / 16 / 2) * 16 + s % 16 < 64 -/ split_ifs <;> omega
  refine congrArg (tape c X) ?_
  --> ⊢ (w_at c (w_end c u) + enc (w_len c (w_end c u)) fun j => var κ σ (w_var c (w_end c u) (j + 12))) = w_row c ((row c κ u * 64 + w_place u s) / 64) + w_col c ((if (row c κ u * 64 + w_place u s) / 64 < w_left c then 0 else 64) + (row c κ u * 64 + w_place u s) % 64)
  rw [Nat.mul_add_mod_of_lt this, show (row c κ u * 64 + w_place u s) / 64 = row c κ u by omega,
    show (if row c κ u < w_left c then 0 else 64) = u * 64 by interval_cases u <;> simp [row, w_left, enc_lt]]
  --> ⊢ … = w_row c (row c κ u) + w_col c (u * 64 + w_place u s)
  omega

theorem has_eq (f : ℕ) : w_has c f = if w_has c f = 1 then 1 else 0 := by simp only [w_has, one_ne_zero.ite_eq_left_iff]

theorem Prog.time (P : Prog c X D) : 0 < m_time (w_cut c) := P.facts.1.2.1 ▸ (CutFacts.chain _ P.facts.1.1).1

theorem Prog.total (P : Prog c X D) : ∃ C, ∀ κ σ, |∑ u ∈ range 2, ideal c X κ u (w_end c u - 64 * u) σ -
    (C + ∑ f ∈ shown (w_cut c) (m_time (w_cut c) + m_cn (w_cut c)), lg (factor (w_cut c) D κ f σ))| ≤ ∑ u ∈ range 2, ∑ _ ∈ range (w_end c u - 64 * u), ∑ _ ∈ range 4, 0.6 := by
  refine ⟨∑ u ∈ range 2, (tape c X (w_at c (64 * u)) + ∑ _ ∈ range (w_end c u - 64 * u), (lg 2 + ∑ _ ∈ range 4, 9 * 2 ^ 30)), fun κ σ => ?_⟩
  --> κ σ : ℕ → Bool
  --> ⊢ |… - (∑ u ∈ range 2, (↑(tape c X (w_at c (64 * u))) + ∑ x ∈ range (w_end c u - 64 * u), (lg 2 + ∑ x ∈ range 4, 9 * 2 ^ 30)) + …)| ≤ …
  convert abs_sum_le fun u hu => abs_sum_le fun t ht => abs_sum_le fun i hi => (P.slot κ σ hu ht (mem_range.2 hi) rfl).2.2 using 1
  --> ⊢ … = |∑ i ∈ range 2, ∑ i_1 ∈ range (w_end c i - 64 * i), ∑ i_2 ∈ range 4, (lg (factor (w_cut c) D κ (w_slot c (64 * i + i_1) i_2) σ) + 9 * 2 ^ 30 - ↑(w_factors (w_cut c) X (w_slot c (64 * i + i_1) i_2 * 4 + w_gaps (enc 3 fun j => var κ σ (w_var c (64 * i + i_1) (j + 3 * i_2))))))|
  have (f) (hf : f ∈ range _) := P.facts.2.2.2.2.2 f (mem_range.1 hf)
  --> this : ∀ f ∈ range (m_time (w_cut c) + m_cn (w_cut c)), f = 0 ∨ (∑ u ∈ range 2, ∑ t ∈ range (w_end c u - 64 * u), ∑ i ∈ range 4, if w_slot c (64 * u + t) i = f then 1 else 0) = w_has (w_cut c) f
  replace := sum_congr rfl fun f hf => (mul_eq_mul_left_iff (a := lg (factor (w_cut c) D κ f σ))).2 <| (this f hf).symm.imp (congrArg Nat.cast)
    fun e => by simp [e, factor, P.time, lg]
  --> this : ∑ f ∈ …, lg (factor (w_cut c) D κ f σ) * ↑… = ∑ f ∈ range (m_time (w_cut c) + m_cn (w_cut c)), lg (factor (w_cut c) D κ f σ) * ↑(w_has (w_cut c) f)
  simp only [Nat.cast_sum, mul_sum, sum_comm (s := range (_ + m_cn _))] at this
  --> this : ∑ x ∈ range 2, ∑ x_1 ∈ range (w_end c x - 64 * x), ∑ y ∈ range 4, ∑ x_2 ∈ …, lg (factor (w_cut c) D κ x_2 σ) * ↑(if w_slot c (64 * x + x_1) y = x_2 then 1 else 0) = …
  conv_rhs at this => enter [2, f]; rw [has_eq, Nat.cast_ite, Nat.cast_one, Nat.cast_zero, mul_boole]
  --> this : … = ∑ f ∈ …, if w_has (w_cut c) f = 1 then lg (factor (w_cut c) D κ f σ) else 0
  rw [shown, sum_filter, ← this, abs_sub_comm]
  --> ⊢ |… + ∑ x ∈ range 2, ∑ x_1 ∈ range (w_end c x - 64 * x), ∑ y ∈ range 4, ∑ x_2 ∈ range (m_time (w_cut c) + m_cn (w_cut c)), lg (factor (w_cut c) D κ x_2 σ) * ↑(if w_slot c (64 * x + x_1) y = x_2 then 1 else 0) - ∑ u ∈ range 2, ideal c X κ u (w_end c u - 64 * u) σ| = …
  simp only [ideal, gain, Nat.cast_sum, ← sum_add_distrib, ← sum_sub_distrib, add_assoc, add_sub_add_left_eq_sub]
  --> ⊢ |∑ x ∈ range 2, ∑ x_1 ∈ range (w_end c x - 64 * x), ∑ x_2 ∈ range 4, (9 * 2 ^ 30 + ∑ x_3 ∈ …, lg (factor (w_cut c) D κ x_3 σ) * ↑(if w_slot c (64 * x + x_1) x_2 = x_3 then 1 else 0) - ↑(w_factors (w_cut c) X (w_slot c (64 * x + x_1) x_2 * 4 + w_gaps (enc 3 fun j => var κ σ (w_var c (64 * x + x_1) (j + 3 * x_2))))))| = …
  congr! 5 with u hu t ht i hi
  --> u : ℕ;  hu : u ∈ range 2;  t : ℕ;  ht : t ∈ range (w_end c u - 64 * u);  i : ℕ;  hi : i ∈ range 4
  --> ⊢ 9 * 2 ^ 30 + ∑ x ∈ …, lg (factor (w_cut c) D κ x σ) * ↑(if w_slot c (64 * u + t) i = x then 1 else 0) = lg (factor (w_cut c) D κ (w_slot c (64 * u + t) i) σ) + 9 * 2 ^ 30
  simp [(P.slot κ σ (mem_range.1 hu) (mem_range.1 ht) hi rfl).1, add_comm (lg _)]

theorem Prog.factor_pos (P : Prog c X D) (σ : ℕ → Bool) (f : ℕ) (h : f ∈ shown (w_cut c) (m_time (w_cut c) + m_cn (w_cut c))) : 0 < factor (w_cut c) D κ f σ := by
  rw [shown, mem_filter] at h
  --> h : f ∈ range (m_time (w_cut c) + m_cn (w_cut c)) ∧ w_has (w_cut c) f = 1
  rcases P.facts.2.2.2.2.2 f (mem_range.1 h.1) with e | e
  --> e : f = 0
  · simp [e, factor, P.time]
  --> e : (∑ u ∈ range 2, ∑ t ∈ range (w_end c u - 64 * u), ∑ i ∈ range 4, if w_slot c (64 * u + t) i = f then 1 else 0) = w_has (w_cut c) f
  replace e := ne_zero_of_eq_one (e.trans h.2)
  --> e : (∑ u ∈ range 2, ∑ t ∈ range (w_end c u - 64 * u), ∑ i ∈ range 4, if w_slot c (64 * u + t) i = f then 1 else 0) ≠ 0
  simp [-sum_boole] at e
  --> e : ∃ x ≤ 1, ∃ x_1 < w_end c x - 64 * x, ∃ x_2 < 4, w_slot c (64 * x + x_1) x_2 = f
  obtain ⟨u, hu, t, ht, i, hi, e⟩ := e
  --> u : ℕ;  hu : u ≤ 1;  t : ℕ;  ht : t < w_end c u - 64 * u;  i : ℕ;  hi : i < 4
  --> e : w_slot c (64 * u + t) i = f
  exact (P.slot κ σ (by omega) ht (mem_range.2 hi) e).2.1

theorem Prog.near (P : Prog c X D) : ∃ C, ∀ k s : ℕ, let κ i := xor (k.testBit i) (k.testBit (w_links c 0))
    Near 1890 (Zs s fun σ => entry c X κ (w_end c 0) σ + entry c X κ (w_end c 1) σ) (ex C * vert (w_cut c) D k s) := by
  refine P.total.imp fun C H k s => ?_
  --> C : ℝ
  --> H : ∀ (κ σ : ℕ → Bool), |∑ u ∈ range 2, ideal c X κ u (w_end c u - 64 * u) σ - (C + ∑ f ∈ shown (w_cut c) (m_time (w_cut c) + m_cn (w_cut c)), lg (factor (w_cut c) D κ f σ))| ≤ ∑ u ∈ range 2, ∑ x ∈ range (w_end c u - 64 * u), ∑ x ∈ range 4, 0.6
  --> k s : ℕ
  intro κ
  --> κ : ℕ → Bool
  --> ⊢ Near 1890 (Zs s fun σ => ↑(entry c X κ (w_end c 0) σ) + ↑(entry c X κ (w_end c 1) σ)) (ex C * vert (w_cut c) D k s)
  obtain ⟨e0, -, -, d, -⟩ := P.half two_pos
  --> e0 : w_end c 0 / 64 = 0;  d : ∀ p < w_links c 0 + 8, w_death c (w_final c 0 p) = 128
  have e1 := (P.half one_lt_two).1
  --> e1 : w_end c 1 / 64 = 1
  have a := P.chain κ s one_lt_two le_rfl (entry c X κ (w_end c 0) ·) (by fun_prop) fun j hj σ τ h => by
    --> j : ℕ;  hj : j < w_end c 1 - 64 * 1;  σ τ : ℕ → Bool
    --> h : ∀ (v : ℕ), w_death c v ≠ 64 * 1 + j → var κ σ v = var κ τ v
    --> ⊢ (fun x => ↑(entry c X κ (w_end c 0) x)) σ = (fun x => ↑(entry c X κ (w_end c 0) x)) τ
    simp only [P.merge κ (Bool.xor_self _) two_pos]
    --> ⊢ ↑(w_halves c X (row c κ 0 * 64 + w_place 0 (w_spins (enc 7 fun i => σ (w_keep c i))))) = ↑(w_halves c X (row c κ 0 * 64 + w_place 0 (w_spins (enc 7 fun i => τ (w_keep c i)))))
    congr! 5
    --> ⊢ (enc 7 fun i => σ (w_keep c i)) = enc 7 fun i => τ (w_keep c i)
    exact enc_congr fun i hi => by simpa [var, w_final, hi] using h _ ((d i (by omega)).trans_ne (by omega))
  --> a : Near (12.6 * ↑(w_end c 1 - 64 * 1)) (Zs s fun σ => ↑(entry c X κ (w_end c 0) σ) + ↑(entry c X κ (64 * 1 + (w_end c 1 - 64 * 1)) σ)) (Zs s fun σ => ideal c X κ 1 (w_end c 1 - 64 * 1) σ + ↑(entry c X κ (w_end c 0) σ))
  have b := P.chain κ s two_pos le_rfl (ideal c X κ 1 (w_end c 1 - 64)) (by fun_prop) fun j hj σ τ h =>
    congrArg (_ + ·) (sum_congr rfl fun t ht => by
      --> j : ℕ;  hj : j < w_end c 0 - 64 * 0;  σ τ : ℕ → Bool
      --> h : ∀ (v : ℕ), w_death c v ≠ 64 * 0 + j → var κ σ v = var κ τ v;  t : ℕ
      --> ht : t ∈ range (w_end c 1 - 64)
      --> ⊢ lg 2 + ↑(gain c X κ (64 * 1 + t) σ) = lg 2 + ↑(gain c X κ (64 * 1 + t) τ)
      rw [(P.step κ (t := 64 * 1 + t) one_lt_two (by omega) (by simp at ht; omega)).2.1 (64 * 0 + j) (by omega) σ τ h])
  --> b : Near (12.6 * ↑(w_end c 0 - 64 * 0)) (Zs s fun σ => ideal c X κ 1 (w_end c 1 - 64) σ + ↑(entry c X κ (64 * 0 + (w_end c 0 - 64 * 0)) σ)) (Zs s fun σ => ideal c X κ 0 (w_end c 0 - 64 * 0) σ + ideal c X κ 1 (w_end c 1 - 64) σ)
  rw [Nat.add_sub_cancel' (by omega)] at a b
  --> a : Near (12.6 * ↑(w_end c 1 - 64 * 1)) (Zs s fun σ => ↑(entry c X κ (w_end c 0) σ) + ↑(entry c X κ (w_end c 1) σ)) …
  --> b : Near (12.6 * ↑(w_end c 0 - 64 * 0)) (Zs s fun σ => ideal c X κ 1 (w_end c 1 - 64) σ + ↑(entry c X κ (w_end c 0) σ)) …
  convert (a.trans b).trans (near_Zs (1890 - 12.6 * (w_end c 0 + (w_end c 1 - 64 : ℕ)))
    (b := fun σ => C + ∑ f ∈ shown (w_cut c) (m_time (w_cut c) + m_cn (w_cut c)), lg (factor (w_cut c) D κ f σ)) (fun σ => ?_) (by fun_prop) (by unfold factor; fun_prop)) using 1
  --> ⊢ 1890 = 12.6 * ↑(w_end c 1 - 64 * 1) + 12.6 * ↑(w_end c 0 - 64 * 0) + (1890 - 12.6 * (↑(w_end c 0) + ↑(w_end c 1 - 64)))
  · simp; /-> ⊢ 1890 = 12.6 * ↑(w_end c 1 - 64) + 12.6 * ↑(w_end c 0) + (1890 - 12.6 * (↑(w_end c 0) + ↑(w_end c 1 - 64))) -/ ring
  --> ⊢ ex C * vert (w_cut c) D k s = Zs s fun σ => C + ∑ f ∈ shown (w_cut c) (m_time (w_cut c) + m_cn (w_cut c)), lg (factor (w_cut c) D κ f σ)
  · rw [vert, ← Ex_xor _ fun _ => k.testBit (w_links c 0), ← Ex_const_mul]
    --> ⊢ (Ex fun ω => ex C * if (legBits fun i => ω i ^^ k.testBit (w_links c 0)) = s then (fieldWt (w_cut c) (fun i => sign (k.testBit i) * m_field (w_cut c) i) fun i => ω i ^^ k.testBit (w_links c 0)) * weight (shown (w_cut c) (m_time (w_cut c))) D fun i => ω i ^^ k.testBit (w_links c 0) else 0) = …
    refine Ex_congr fun σ => ?_
    --> σ : ℕ → Bool
    --> ⊢ (ex C * if (legBits fun i => σ i ^^ k.testBit (w_links c 0)) = s then (fieldWt (w_cut c) … fun i => σ i ^^ k.testBit (w_links c 0)) * weight … D fun i => σ i ^^ k.testBit (w_links c 0) else 0) = if legBits σ = s then ex ((fun σ => …) σ) else 0
    simp only [lg, ← sum_mul]
    --> ⊢ … = if legBits σ = s then ex (C + (∑ i ∈ …, Real.log (factor (w_cut c) D κ i σ)) * 2 ^ 30) else 0
    rw [← Real.log_prod (P.factor_pos κ σ · · |>.ne'), ex_add, ← lg, ex_lg (prod_pos (P.factor_pos κ σ)), shown.eq_1 _ (_ + _), prod_filter, prod_range_add, ← prod_filter, ← shown,
      show ∏ f ∈ shown .., factor _ D κ f σ = weight _ D σ from prod_congr rfl fun _ h => if_pos (mem_range.1 (mem_filter.1 h).1)]
    --> ⊢ … = if legBits σ = s then ex C * (weight (shown (w_cut c) (m_time (w_cut c))) D σ * ∏ x ∈ range (m_cn (w_cut c)), if w_has (w_cut c) (m_time (w_cut c) + x) = 1 then factor (w_cut c) D κ (m_time (w_cut c) + x) σ else 1) else 0
    simp only [factor, κ, w_has]
    cases k.testBit (w_links c 0) <;> simp [weight_not, fieldWt, legBits, mul_comm (weight ..)]
  --> σ : ℕ → Bool
  --> ⊢ |ideal c X κ 0 (w_end c 0 - 64 * 0) σ + ideal c X κ 1 (w_end c 1 - 64) σ - (C + ∑ f ∈ shown (w_cut c) (m_time (w_cut c) + m_cn (w_cut c)), lg (factor (w_cut c) D κ f σ))| ≤ 1890 - 12.6 * (↑(w_end c 0) + ↑(w_end c 1 - 64))
  replace H := H κ σ
  --> H : |∑ u ∈ range 2, ideal c X κ u (w_end c u - 64 * u) σ - (C + ∑ f ∈ shown (w_cut c) (m_time (w_cut c) + m_cn (w_cut c)), lg (factor (w_cut c) D κ f σ))| ≤ ∑ u ∈ range 2, ∑ x ∈ range (w_end c u - 64 * u), ∑ x ∈ range 4, 0.6
  have : (w_end c 0 + (w_end c 1 - 64 : ℕ) : ℝ) ≤ 126 := by norm_cast; /-> ⊢ w_end c 0 + (w_end c 1 - 64) ≤ 126 -/ omega
  simp [sum_range_succ _ 1] at H
  --> H : |ideal c X κ 0 (w_end c 0) σ + ideal c X κ 1 (w_end c 1 - 64) σ - …| ≤ ↑(w_end c 0) * (4 * 0.6) + ↑(w_end c 1 - 64) * (4 * 0.6)
  exact H.trans (by linarith only [this])

theorem Prog.enum (P : Prog c X D) {s : ℕ} (hs : s < 8) (F : ℕ → ℝ) :
    Zs s (fun σ => F (w_spins (enc 7 fun i => σ (w_keep c i)))) = (∑ i ∈ range 16, ex (F (s * 16 + i))) / 128 := by
  let G z := if z / 16 = s then ex (F z) else 0
  have S := WvertFacts.spins
  --> S : ∀ y < 128, w_spins y / 16 = w_gray 3 y ∧ (∑ z ∈ range 128, if w_spins z = y then 1 else 0) = 1
  have m (y) (h : y ∈ range 128) : w_spins y ∈ range (8 * 16) := by
    have := ((S y (mem_range.1 h)).1.trans gray_eq).trans_lt (enc_lt ..); simp; /-> this : w_spins y / 16 < 2 ^ 3  ⊢ w_spins y < 128 -/ omega
  have onto : Set.SurjOn w_spins (range 128) (range 128) := fun y h => by simpa [-sum_boole] using ne_zero_of_eq_one (S y (mem_range.1 h)).2
  refine .trans (Ex_congr fun σ => ?_) ((Ex_comp_of_injOn (f := fun ω => G (w_spins (enc 7 ω))) (S := .Iio 7) (g := w_keep c)
    (fun _ _ h => by simp only [enc_congr h]) fun i hi j hj => (P.facts.2.2.2.2.1 i hi j hj).neg_resolve_left).trans ?_)
  --> σ : ℕ → Bool
  --> ⊢ (if legBits σ = s then ex ((fun σ => …) σ) else 0) = G (w_spins (enc 7 fun i => σ (w_keep c i)))
  · simp only [G]
    --> ⊢ (if legBits σ = s then ex (F …) else 0) = if w_spins (enc 7 fun i => σ (w_keep c i)) / 16 = s then ex (F …) else 0
    rw [(S _ (enc_lt 7 _)).1, gray_enc (by simp)]
    --> ⊢ … = if (enc 3 fun j => σ (w_keep c j) ^^ σ (w_keep c (j + 1))) = s then … else 0
    congr 2; /-> ⊢ legBits σ = enc 3 fun j => σ (w_keep c j) ^^ σ (w_keep c (j + 1)) -/ exact enc_congr fun i hi => by simp (disch := omega) only [P.facts.2.2.2.1]
  --> ⊢ (Ex fun ω => G (w_spins (enc 7 ω))) = (∑ i ∈ range 16, ex (F (s * 16 + i))) / 128
  erw [Ex_enc 7 (G <| w_spins ·), sum_nbij _ m (injOn_of_surjOn_of_card_le _ m onto le_rfl) onto fun _ _ => rfl, sum_mul_range, sum_comm]
  --> ⊢ (∑ y ∈ range 16, ∑ x ∈ range 8, G (x * 16 + y)) / 2 ^ 7 = (∑ i ∈ range 16, ex (F (s * 16 + i))) / 128
  refine congrArg₂ _ (sum_congr rfl fun i hi => ?_) (by norm_num)
  --> i : ℕ;  hi : i ∈ range 16  ⊢ ∑ x ∈ range 8, G (x * 16 + i) = ex (F (s * 16 + i))
  simp [G, show ∀ a, (a * 16 + i) / 16 = a by simp at hi; omega, hs]

theorem dots_near (T : ℕ → ℕ) (r : ℕ) {S : ℕ → ℕ} {s : ℕ} {Y : ℝ} (hs : s < 8) (hS : w_scales n T = S)
    (hY : Y = 2 ^ 28 * ∑ i ∈ range 16, ex (T (r % 4294967296 * 64 + s % 2 * 16 + i) - S (r % 4294967296)) * ex (T (r / 4294967296 * 64 + s / 2 % 4 * 16 + i) - S (r / 4294967296))) :
    |w_dots n S T r s - Y| ≤ 35 * Y / 2 ^ 30 + 5.3 := by
  let V i := w_fun 1 (S (i / 64) - T i) % 4294967296
  have K (a b i) (h : b + i < 64) : ∃ e, ex (T (a * 64 + b + i) - S a) = e ∧ 0 ≤ e ∧ e ≤ 1 ∧ |V (a * 64 + b + i) - 2 ^ 30 * e| ≤ 0.53 + 17 * e := by
    have l : T (a * 64 + b + i) ≤ S a := by rw [← hS, add_assoc]; /-> ⊢ T (a * 64 + (b + i)) ≤ w_scales n T a -/ exact le_self_add.trans (le_wmaxs (fun i => T (a * 64 + i) + 64) h)
    have k := fun_near one_lt_two (S a - T (a * 64 + b + i))
    --> k : |↑(w_fun 1 (S a - T (a * 64 + b + i))) - 2 ^ 30 * w_f 1 (↑(S a - T (a * 64 + b + i)) / 2 ^ 30)| ≤ 0.53 + 17 * w_f 1 (↑(S a - T (a * 64 + b + i)) / 2 ^ 30)
    have le := (ex_mono (sub_nonpos.2 (Nat.cast_le.2 l))).trans_eq (c := 1) (by simp [ex])
    --> le : ex (↑(T (a * 64 + b + i)) - ↑(S a)) ≤ 1
    rw [w_f, if_neg one_ne_zero, Nat.cast_sub l, ← neg_div, neg_sub, ← ex] at k
    --> k : |… - 2 ^ 30 * ex (↑(T (a * 64 + b + i)) - ↑(S a))| ≤ 0.53 + 17 * ex (↑(T (a * 64 + b + i)) - ↑(S a))
    refine ⟨_, rfl, (ex_pos _).le, le, ?_⟩
    --> ⊢ |↑(V (a * 64 + b + i)) - 2 ^ 30 * ex (↑(T (a * 64 + b + i)) - ↑(S a))| ≤ 0.53 + 17 * ex (↑(T (a * 64 + b + i)) - ↑(S a))
    simp only [V, show (a * 64 + b + i) / 64 = a by omega]
    --> ⊢ |↑(w_fun 1 (S a - T (a * 64 + b + i)) % 4294967296) - …| ≤ …
    rwa [Nat.mod_eq_of_lt (by rify; /-> ⊢ ↑(w_fun 1 (S a - T (a * 64 + b + i))) < 4294967296 -/ linarith only [le, le_of_abs_le k])]
  have e : w_dots n S T r s = (∑ i ∈ range 16, V (r % 4294967296 * 64 + s % 2 * 16 + i) * V (r / 4294967296 * 64 + s / 2 % 4 * 16 + i)) / 4294967296 := by
    rw [← sum_range_reflect, sum_congr rfl fun i hi => by rw [← Nat.add_sub_assoc (k := i), ← Nat.add_sub_assoc (k := i)] <;> exact Nat.le_pred_of_lt (mem_range.1 hi)]
    --> ⊢ w_dots n S T r s = (∑ i ∈ range 16, V (r % 4294967296 * 64 + s % 2 * 16 + (16 - 1) - i) * V (… + (16 - 1) - i)) / 4294967296
    simp only [w_dots, late_zero]; rfl
  generalize r % _ = a, r / _ = b at *
  --> a b : ℕ
  --> hY : Y = 2 ^ 28 * ∑ i ∈ range 16, ex (↑(T (a * 64 + s % 2 * 16 + i)) - ↑(S a)) * ex (↑(T (b * 64 + s / 2 % 4 * 16 + i)) - ↑(S b))
  --> e : w_dots n S T r s = (∑ i ∈ range 16, V (a * 64 + s % 2 * 16 + i) * V (b * 64 + s / 2 % 4 * 16 + i)) / 4294967296
  generalize hA : ∑ i ∈ range 16, V _ * _ = A at e
  --> A : ℕ;  hA : ∑ i ∈ range 16, V (a * 64 + s % 2 * 16 + i) * V (b * 64 + s / 2 % 4 * 16 + i) = A
  --> e : w_dots n S T r s = A / 4294967296
  generalize hB : ∑ i ∈ range 16, ex _ * _ = B at hY
  --> B : ℝ
  --> hB : ∑ i ∈ range 16, ex (↑(T (a * 64 + s % 2 * 16 + i)) - ↑(S a)) * ex (↑(T (b * 64 + s / 2 % 4 * 16 + i)) - ↑(S b)) = B
  --> hY : Y = 2 ^ 28 * B
  suffices |A - 2 ^ 60 * B| ≤ 35 * 2 ^ 30 * B + (16 : ℕ) * (1.07 * 2 ^ 30) by
    --> this : |↑A - 2 ^ 60 * B| ≤ 35 * 2 ^ 30 * B + ↑16 * (1.07 * 2 ^ 30)
    have d := e ▸ div_real A 4294967296
    --> d : ↑(w_dots n S T r s) ≤ ↑A / ↑4294967296 ∧ ↑A / ↑4294967296 ≤ ↑(w_dots n S T r s) + 1
    rw [abs_le] at this ⊢; push_cast at this d; /-> this : -(35 * 2 ^ 30 * B + 16 * (1.07 * 2 ^ 30)) ≤ ↑A - 2 ^ 60 * B ∧ ↑A - 2 ^ 60 * B ≤ 35 * 2 ^ 30 * B + 16 * (1.07 * 2 ^ 30);  d : ↑(w_dots n S T r s) ≤ ↑A / 4294967296 ∧ ↑A / 4294967296 ≤ ↑(w_dots n S T r s) + 1  ⊢ -(35 * Y / 2 ^ 30 + 5.3) ≤ ↑(w_dots n S T r s) - Y ∧ ↑(w_dots n S T r s) - Y ≤ 35 * Y / 2 ^ 30 + 5.3 -/ constructor <;> linarith only [this, d, hY]
  rw [← hA, ← hB, Nat.cast_sum]
  --> ⊢ |∑ x ∈ range 16, ↑(V (a * 64 + s % 2 * 16 + x) * V (b * 64 + s / 2 % 4 * 16 + x)) - 2 ^ 60 * ∑ i ∈ range 16, ex (↑(T (a * 64 + s % 2 * 16 + i)) - ↑(S a)) * ex (↑(T (b * 64 + s / 2 % 4 * 16 + i)) - ↑(S b))| ≤ 35 * 2 ^ 30 * ∑ i ∈ range 16, ex (↑(T (a * 64 + s % 2 * 16 + i)) - ↑(S a)) * ex (↑(T (b * 64 + s / 2 % 4 * 16 + i)) - ↑(S b)) + ↑16 * (1.07 * 2 ^ 30)
  refine sum_near _ _ _ fun i hi => ?_
  --> i : ℕ;  hi : i < 16
  --> ⊢ |↑(V (a * 64 + s % 2 * 16 + i) * V (b * 64 + s / 2 % 4 * 16 + i)) - 2 ^ 60 * (… * …)| ≤ 35 * 2 ^ 30 * (… * …) + 1.07 * 2 ^ 30
  obtain ⟨x, ex, x0, x1, hx⟩ := K a (s % 2 * 16) i (by omega)
  --> x : ℝ;  ex : Win.ex (↑(T (a * 64 + s % 2 * 16 + i)) - ↑(S a)) = x;  x0 : 0 ≤ x;  x1 : x ≤ 1
  --> hx : |↑(V (a * 64 + s % 2 * 16 + i)) - 2 ^ 30 * x| ≤ 0.53 + 17 * x
  obtain ⟨y, ey, y0, y1, hy⟩ := K b (s / 2 % 4 * 16) i (by omega)
  --> y : ℝ;  ey : Win.ex (↑(T (b * 64 + s / 2 % 4 * 16 + i)) - ↑(S b)) = y;  y0 : 0 ≤ y;  y1 : y ≤ 1
  --> hy : |↑(V (b * 64 + s / 2 % 4 * 16 + i)) - 2 ^ 30 * y| ≤ 0.53 + 17 * y
  rw [ex, ey, Nat.cast_mul, show ∀ u v, u * v - 2 ^ 60 * (x * y) = (u - 2 ^ 30 * x) * (v - 2 ^ 30 * y + 2 ^ 30 * y) + 2 ^ 30 * x * (v - 2 ^ 30 * y) by intros; /-> ⊢ u✝ * v✝ - 2 ^ 60 * (x * y) = (u✝ - 2 ^ 30 * x) * (v✝ - 2 ^ 30 * y + 2 ^ 30 * y) + 2 ^ 30 * x * (v✝ - 2 ^ 30 * y) -/ ring]
  --> ⊢ |(↑(V (a * 64 + s % 2 * 16 + i)) - 2 ^ 30 * x) * (↑(V (b * 64 + s / 2 % 4 * 16 + i)) - 2 ^ 30 * y + 2 ^ 30 * y) + 2 ^ 30 * x * (↑(V (b * 64 + s / 2 % 4 * 16 + i)) - 2 ^ 30 * y)| ≤ 35 * 2 ^ 30 * (x * y) + 1.07 * 2 ^ 30
  grw [abs_add_le, abs_mul, abs_mul, abs_add_le, hx, hy]
  --> ⊢ (0.53 + 17 * x) * (0.53 + 17 * y + |2 ^ 30 * y|) + |2 ^ 30 * x| * (0.53 + 17 * y) ≤ …
  simp [abs_of_nonneg, x0, y0]; /-> ⊢ (0.53 + 17 * x) * (0.53 + 17 * y + 2 ^ 30 * y) + 2 ^ 30 * x * (0.53 + 17 * y) ≤ … -/ linarith only [x1, y1, mul_nonneg x0 y0]

def rowId (c k : ℕ) : ℕ := w_id (w_left c) (w_gray (w_links c 0 + w_links c 1) k)

theorem Prog.good (P : Prog c X D) {S : ℕ → ℕ} (hS : w_scales (w_rows c) (w_halves c X) = S) : ∃ C > 0, ∀ k,
    Good (fun s => C * vert (w_cut c) D k s / mixWt S (rowId c k)) (w_dots (w_rows c) S (w_halves c X) (rowId c k)) := by
  obtain ⟨C, H⟩ := P.near
  --> C : ℝ
  --> H : ∀ (k s : ℕ), have κ := fun i => k.testBit i ^^ k.testBit (w_links c 0); Near 1890 (Zs s fun σ => ↑(entry c X κ (w_end c 0) σ) + ↑(entry c X κ (w_end c 1) σ)) (ex C * vert (w_cut c) D k s)
  refine ⟨2 ^ 35 * ex C, by simp [ex_pos], fun k s hs => ?_⟩
  --> k s : ℕ;  hs : s < 8
  --> ⊢ |(fun s => 2 ^ 35 * ex C * vert (w_cut c) D k s / mixWt S (rowId c k)) s - ↑(w_dots (w_rows c) S (w_halves c X) (rowId c k) s)| ≤ ↑(w_dots (w_rows c) S (w_halves c X) (rowId c k) s) / 2 ^ 19 + 6
  replace H := H k s
  --> H : have κ := fun i => k.testBit i ^^ k.testBit (w_links c 0); Near 1890 (Zs s fun σ => ↑(entry c X κ (w_end c 0) σ) + ↑(entry c X κ (w_end c 1) σ)) (ex C * vert (w_cut c) D k s)
  extract_lets κ at H
  --> κ : ℕ → Bool
  --> H : Near 1890 (Zs s fun σ => ↑(entry c X κ (w_end c 0) σ) + ↑(entry c X κ (w_end c 1) σ)) (ex C * vert (w_cut c) D k s)
  simp (disch := omega) only [P.merge κ (Bool.xor_self _)] at H
  --> H : Near 1890 (Zs s fun σ => ↑(w_halves c X (row c κ 0 * 64 + w_place 0 (w_spins (enc 7 fun i => σ (w_keep c i))))) + ↑(w_halves c X (row c κ 1 * 64 + w_place 1 (w_spins (enc 7 fun i => σ (w_keep c i)))))) (ex C * vert (w_cut c) D k s)
  rw [P.enum hs fun z => w_halves c X (row c κ 0 * 64 + w_place 0 z) + w_halves c X (row c κ 1 * 64 + w_place 1 z)] at H
  --> H : Near 1890 ((∑ i ∈ range 16, ex (↑(w_halves c X (row c κ 0 * 64 + w_place 0 (s * 16 + i))) + ↑(w_halves c X (row c κ 1 * 64 + w_place 1 (s * 16 + i))))) / 128) (ex C * vert (w_cut c) D k s)
  generalize hB : ∑ i ∈ range 16, ex _ = B at H
  --> B : ℝ
  --> hB : ∑ i ∈ range 16, ex (↑(w_halves c X (row c κ 0 * 64 + w_place 0 (s * 16 + i))) + ↑(w_halves c X (row c κ 1 * 64 + w_place 1 (s * 16 + i)))) = B
  --> H : Near 1890 (B / 128) (ex C * vert (w_cut c) D k s)
  have e : rowId c k = row c κ 1 * 4294967296 + row c κ 0 := by
    simp [rowId, row, w_id, gray_eq, w_left, enc_div, enc_mod, κ, Bool.xor_left_comm (k.testBit (w_links c 0)), add_comm (w_links c 0), add_right_comm _ 1]
  have l : row c κ 0 < 2 ^ 32 := by
    obtain ⟨-, _, _, -⟩ := P.facts
    --> left✝¹ : m_cn (w_cut c) = w_links c 0 + w_links c 1 + 1;  left✝ : m_cn (w_cut c) < 32
    rw [row, zero_mul, zero_add]; /-> ⊢ (enc (w_links c 0) fun j => κ (0 * w_links c 0 + j) ^^ κ (0 * w_links c 0 + (j + 1))) < 2 ^ 32 -/ exact (enc_lt ..).trans_le (by gcongr <;> omega)
  have p : 0 < mixWt S (rowId c k) := ex_pos _
  have d := dots_near _ (rowId c k) (Y := 2 ^ 28 * (B / mixWt S (rowId c k))) hs hS (by
    --> ⊢ 2 ^ 28 * (B / mixWt S (rowId c k)) = 2 ^ 28 * ∑ i ∈ range 16, ex (↑(w_halves c X (rowId c k % 4294967296 * 64 + s % 2 * 16 + i)) - ↑(S (rowId c k % 4294967296))) * ex (↑(w_halves c X (rowId c k / 4294967296 * 64 + s / 2 % 4 * 16 + i)) - ↑(S (rowId c k / 4294967296)))
    rw [← hB, sum_div, mixWt, show rowId c k % 4294967296 = row c κ 0 by omega, show rowId c k / 4294967296 = row c κ 1 by omega]
    --> ⊢ 2 ^ 28 * ∑ i ∈ range 16, ex (↑(w_halves c X (row c κ 0 * 64 + w_place 0 (s * 16 + i))) + ↑(w_halves c X (row c κ 1 * 64 + w_place 1 (s * 16 + i)))) / ex (↑(S (row c κ 0)) + ↑(S (row c κ 1))) = 2 ^ 28 * ∑ i ∈ range 16, ex (↑(w_halves c X (row c κ 0 * 64 + s % 2 * 16 + i)) - ↑(S (row c κ 0))) * ex (↑(w_halves c X (row c κ 1 * 64 + s / 2 % 4 * 16 + i)) - ↑(S (row c κ 1)))
    congr! 2 with i hi
    --> i : ℕ;  hi : i ∈ range 16
    --> ⊢ ex (↑(w_halves c X (row c κ 0 * 64 + w_place 0 (s * 16 + i))) + ↑(w_halves c X (row c κ 1 * 64 + w_place 1 (s * 16 + i)))) / ex (↑(S (row c κ 0)) + ↑(S (row c κ 1))) = ex (↑(w_halves c X (row c κ 0 * 64 + s % 2 * 16 + i)) - ↑(S (row c κ 0))) * ex (↑(w_halves c X (row c κ 1 * 64 + s / 2 % 4 * 16 + i)) - ↑(S (row c κ 1)))
    rw [mem_range] at hi
    --> hi : i < 16
    simp [div_eq_iff (ex_pos _).ne', ← ex_add, w_place, show (s * 16 + i) / 16 = s by omega, show s / 2 % 4 = s / 2 by omega, Nat.mod_eq_of_lt hi]; /-> ⊢ ex (↑(w_halves c X (row c κ 0 * 64 + (s % 2 * 16 + i))) + ↑(w_halves c X (row c κ 1 * 64 + (s / 2 * 16 + i)))) = ex (… - ↑(S (row c κ 0)) + (↑(w_halves c X (row c κ 1 * 64 + s / 2 * 16 + i)) - ↑(S (row c κ 1))) + (↑(S (row c κ 0)) + ↑(S (row c κ 1)))) -/ ring_nf)
  --> d : |↑(w_dots (w_rows c) S (w_halves c X) (rowId c k) s) - 2 ^ 28 * (B / mixWt S (rowId c k))| ≤ 35 * (2 ^ 28 * (B / mixWt S (rowId c k))) / 2 ^ 30 + 5.3
  have x : ex 1890 ≤ 1 + 1900 / 2 ^ 30 := (Real.exp_bound_div_one_sub_of_interval (by norm_num) (by norm_num)).trans (by norm_num)
  have b : 0 ≤ B / 128 := hB ▸ by unfold ex; /-> ⊢ 0 ≤ (∑ i ∈ range 16, Real.exp ((↑(w_halves c X (row c κ 0 * 64 + w_place 0 (s * 16 + i))) + ↑(w_halves c X (row c κ 1 * 64 + w_place 1 (s * 16 + i)))) / 2 ^ 30)) / 128 -/ positivity
  have v := nonneg_of_mul_nonneg_right (b.trans H.1) (ex_pos _)
  --> v : 0 ≤ ex C * vert (w_cut c) D k s
  obtain ⟨h0, h1⟩ := H.imp (div_le_div_of_nonneg_right · p.le) (div_le_div_of_nonneg_right · p.le)
  --> h0 : B / 128 / mixWt S (rowId c k) ≤ ex 1890 * (ex C * vert (w_cut c) D k s) / mixWt S (rowId c k)
  --> h1 : ex C * vert (w_cut c) D k s / mixWt S (rowId c k) ≤ ex 1890 * (B / 128) / mixWt S (rowId c k)
  grw [x] at h0 h1
  --> h0 : B / 128 / mixWt S (rowId c k) ≤ (1 + 1900 / 2 ^ 30) * (ex C * vert (w_cut c) D k s) / mixWt S (rowId c k)
  --> h1 : ex C * vert (w_cut c) D k s / mixWt S (rowId c k) ≤ (1 + 1900 / 2 ^ 30) * (B / 128) / mixWt S (rowId c k)
  simp only [abs_le, div_eq_mul_inv _ (mixWt ..)] at h0 h1 d ⊢
  --> h0 : B / 128 * (mixWt S (rowId c k))⁻¹ ≤ … * (mixWt S (rowId c k))⁻¹
  --> h1 : ex C * vert (w_cut c) D k s * (mixWt S (rowId c k))⁻¹ ≤ (1 + 1900 / 2 ^ 30) * (B / 128) * (mixWt S (rowId c k))⁻¹
  --> d : -(35 * (2 ^ 28 * (B * (mixWt S (rowId c k))⁻¹)) / 2 ^ 30 + 5.3) ≤ … - 2 ^ 28 * (B * (mixWt S (rowId c k))⁻¹) ∧ ↑(w_dots (w_rows c) S (w_halves c X) (rowId c k) s) - 2 ^ 28 * (B * (mixWt S (rowId c k))⁻¹) ≤ 35 * (2 ^ 28 * (B * (mixWt S (rowId c k))⁻¹)) / 2 ^ 30 + 5.3
  --> ⊢ -(… + 6) ≤ 2 ^ 35 * ex C * vert (w_cut c) D k s * (mixWt S (rowId c k))⁻¹ - ↑(w_dots (w_rows c) S (w_halves c X) (rowId c k) s) ∧ 2 ^ 35 * ex C * vert (w_cut c) D k s * (mixWt S (rowId c k))⁻¹ - ↑(w_dots (w_rows c) S (w_halves c X) (rowId c k) s) ≤ ↑(w_dots (w_rows c) S (w_halves c X) (rowId c k) s) / 2 ^ 19 + 6
  constructor <;> linarith only [h0, h1, d]

end
end SG.Win
end

section -- Win.Tube
/-! A polynomial lies below the fitted majorant on the cube. -/

namespace SG.Win
open Numerics Finset Problem Function
open SG.Bound (every sum_mul_range div_near late_zero)
set_option maxHeartbeats 200000
set_option maxRecDepth 10000
set_option autoImplicit false
noncomputable section

variable {n nB i r l g : ℕ} {y : ℕ → ℝ} {t θ φ : ℝ}

def sv (a : ℕ) : ℝ := m_sign a * (a / 2 : ℕ)
def mono (r : ℕ) (y : ℕ → ℝ) : ℝ := ∏ j ∈ range 5, y (2 + j) ^ w_nib (w_B r) j
def tube (n nB : ℕ) (M : ℕ → ℕ) (y : ℕ → ℝ) : ℝ :=
  ∑ r ∈ range nB, ∑ a ∈ range (n - w_d r), (∑ b ∈ range (n - w_d r - a), sv (M ((r * 16 + a) * 16 + b)) * y 1 ^ b) * (y 0 ^ a * mono r y)

theorem sign_mk (a s : ℕ) : m_sign (a * 2 + s % 2) = m_sign s := by simp [m_sign]
theorem abs_sv (a : ℕ) : |sv a| = (a / 2 : ℕ) := by simp [sv]

theorem sv_sm (a b : ℕ) : sv (e_sm a b) = a - b := by
  by_cases h : b ≤ a <;> simp [sv, e_sm, m_sign, h, Nat.mul_add_div, le_of_not_ge]

theorem emul_eq (a b : ℕ) : e_mul a b = a * b / 2147483648 := by
  conv_rhs => rw [← Nat.div_add_mod a 2147483648, add_mul, mul_assoc]
  --> ⊢ e_mul a b = (2147483648 * (a / 2147483648 * b) + a % 2147483648 * b) / 2147483648
  unfold e_mul; /-> ⊢ a / 2147483648 * b + a % 2147483648 * b / 2147483648 = … -/ omega

theorem sign_div (s a k : ℕ) : |m_sign s * a / k - m_sign s * (a / k : ℕ)| ≤ 1 := by
  rw [mul_div_assoc, ← mul_sub, abs_mul, abs_m_sign, abs_of_nonneg] <;> linarith [div_real a k]

theorem off_eq (a s : ℕ) : w_off a s = max (2147483648 + m_sign s * a) 0 := by
  rcases s.mod_two_eq_zero_or_one with h | h <;> rw [w_off, cast_tsub, m_sign, h] <;> push_cast <;> ring_nf

theorem mul_le_abs {a b : ℝ} (h : |a| ≤ b) (k : |t| ≤ 1) : a * t ≤ b := by grw [le_abs_self (a * t), abs_mul, k, h, mul_one]

theorem abs_pow_le (h : |t| ≤ 1) (n : ℕ) : |t ^ n| ≤ 1 := by grw [abs_pow, h, one_pow]

theorem abs_mul_le {a : ℝ} (h : |a| ≤ 1) (k : |t| ≤ 1) : |a * t| ≤ 1 := by grw [abs_mul, h, k, mul_one]

theorem abs_mono (h : ∀ j < 7, |y j| ≤ 1) (r : ℕ) : |mono r y| ≤ 1 :=
  (abs_prod ..).trans_le (prod_le_one (by simp) fun j hj => abs_pow_le (h _ (by simp at hj; omega)) _)

def twice (θ φ : ℝ) (w : ℕ) (f : ℕ → ℕ) : ℝ := (1 - θ) * (1 - φ) * f w + (θ + φ - 2 * θ * φ) * f (w + 1) + θ * φ * f (w + 2)
def knot (K : ℕ → ℕ) (l x : ℕ) : ℕ := w_node l x (K (l * 4 + 0)) (K (l * 4 + 1)) (K (l * 4 + 2)) (K (l * 4 + 3))
def knots (K : ℕ → ℕ) (j a b : ℕ) : ℕ := ∑ v ∈ range 3, knot K (j * 3 + v) (b + w_side v a 8)

theorem bend_le (h0 : 0 ≤ θ) (k0 : 0 ≤ φ) (h : w_terms l = 2 ∨ w_terms l = 1 ∧ (φ = 0 ∨ φ = 1)) (w : ℕ) :
    twice θ φ w (fun x => (x - w_knee l) * (x - w_knee l + w_terms l)) ≤ bend l (w + θ + φ - 16) := by
  unfold twice bend
  --> ⊢ (1 - θ) * (1 - φ) * ↑((fun x => …) w) + (θ + φ - 2 * θ * φ) * ↑((fun x => (x - w_knee l) * (x - w_knee l + w_terms l)) (w + 1)) + θ * φ * ↑((fun x => (x - w_knee l) * (x - w_knee l + w_terms l)) (w + 2)) ≤ max (↑w + θ + φ - 16 + 16 - ↑(w_knee l) + ↑(w_terms l) / 2) 0 ^ 2
  generalize w_knee l = k, w_terms l = T at *
  --> k T : ℕ;  h : T = 2 ∨ T = 1 ∧ (φ = 0 ∨ φ = 1)
  --> ⊢ (1 - θ) * (1 - φ) * ↑((fun x => (x - k) * (x - k + T)) w) + (θ + φ - 2 * θ * φ) * ↑((fun x => (x - k) * (x - k + T)) (w + 1)) + θ * φ * ↑((fun x => (x - k) * (x - k + T)) (w + 2)) ≤ max (↑w + θ + φ - 16 + 16 - ↑k + ↑T / 2) 0 ^ 2
  have := sq_nonneg (2 * θ - 1); have := sq_nonneg (2 * φ - 1); have := sq_nonneg (θ - φ); have := mul_nonneg h0 k0
  --> this✝² : 0 ≤ (2 * θ - 1) ^ 2;  this✝¹ : 0 ≤ (2 * φ - 1) ^ 2;  this✝ : 0 ≤ (θ - φ) ^ 2
  --> this : 0 ≤ θ * φ
  obtain c | rfl | c : k ≤ w ∨ k = w + 1 ∨ w + 2 ≤ k := by omega
  · simp (disch := omega) only [Nat.cast_mul, Nat.cast_add, Nat.cast_sub]
    --> ⊢ (1 - θ) * (1 - φ) * ((↑w - ↑k) * (↑w - ↑k + ↑T)) + (θ + φ - 2 * θ * φ) * ((↑w + ↑1 - ↑k) * (↑w + ↑1 - ↑k + ↑T)) + θ * φ * ((↑w + ↑2 - ↑k) * (↑w + ↑2 - ↑k + ↑T)) ≤ …
    rify at c
    --> c : ↑k ≤ ↑w
    rw [max_eq_left (by linarith only [T.cast_nonneg (α := ℝ), c, h0, k0])]
    --> ⊢ (1 - θ) * (1 - φ) * ((↑w - ↑k) * (↑w - ↑k + ↑T)) + (θ + φ - 2 * θ * φ) * ((↑w + ↑1 - ↑k) * (↑w + ↑1 - ↑k + ↑T)) + θ * φ * ((↑w + ↑2 - ↑k) * (↑w + ↑2 - ↑k + ↑T)) ≤ (↑w + θ + φ - 16 + 16 - ↑k + ↑T / 2) ^ 2
    rcases h with rfl | ⟨rfl, rfl | rfl⟩ <;> push_cast <;> linarith
  --> ⊢ (1 - θ) * (1 - φ) * ↑((fun x => (x - (w + 1)) * (x - (w + 1) + T)) w) + (θ + φ - 2 * θ * φ) * ↑((fun x => (x - (w + 1)) * (x - (w + 1) + T)) (w + 1)) + θ * φ * ↑((fun x => (x - (w + 1)) * (x - (w + 1) + T)) (w + 2)) ≤ max (↑w + θ + φ - 16 + 16 - ↑(w + 1) + ↑T / 2) 0 ^ 2
  · simp only [Nat.sub_self, Nat.add_sub_add_left, Nat.sub_self_add]
    --> ⊢ (1 - θ) * (1 - φ) * ↑(0 * (0 + T)) + (θ + φ - 2 * θ * φ) * ↑(0 * (0 + T)) + θ * φ * ↑((2 - 1) * (2 - 1 + T)) ≤ …
    rcases h with rfl | ⟨rfl, rfl | rfl⟩
    swap; /-> k0 : 0 ≤ 0;  this✝¹ : 0 ≤ (2 * 0 - 1) ^ 2;  this✝ : 0 ≤ (θ - 0) ^ 2;  this : 0 ≤ θ * 0  ⊢ (1 - θ) * (1 - 0) * ↑(0 * (0 + 1)) + (θ + 0 - 2 * θ * 0) * ↑(0 * (0 + 1)) + θ * 0 * ↑((2 - 1) * (2 - 1 + 1)) ≤ max (↑w + θ + 0 - 16 + 16 - ↑(w + 1) + ↑1 / 2) 0 ^ 2 -/ simp
    --> ⊢ (1 - θ) * (1 - φ) * ↑(0 * (0 + 2)) + (θ + φ - 2 * θ * φ) * ↑(0 * (0 + 2)) + θ * φ * ↑((2 - 1) * (2 - 1 + 2)) ≤ max (↑w + θ + φ - 16 + 16 - ↑(w + 1) + ↑2 / 2) 0 ^ 2
    all_goals push_cast; rw [max_eq_left] <;> linarith
  simp (disch := omega) [Nat.sub_eq_zero_of_le, sq_nonneg]

theorem knot_le (hθ : 0 ≤ θ ∧ 0 ≤ 1 - θ) (hφ : 0 ≤ φ ∧ 0 ≤ 1 - φ) (h : w_terms l = 2 ∨ w_terms l = 1 ∧ φ = 0) (hi : i ≤ 30) (Th : ℕ → ℕ) :
    twice θ φ i (knot (w_fields Th) l) ≤ curve (w_fields Th) l (i + θ + φ - 16) + 2 ^ 36 := by
  obtain ⟨d, e⟩ := exists_add_of_le hi
  --> d : ℕ;  e : 30 = i + d
  have a := bend_le hθ.1 hφ.1 (h.imp_right (.imp_right .inl)) i
  --> a : (twice θ φ i fun x => (x - w_knee l) * (x - w_knee l + w_terms l)) ≤ bend l (↑i + θ + φ - 16)
  have b := bend_le hθ.2 hφ.2 (h.imp_right (.imp_right (.inr <| sub_eq_self.2 ·))) d
  --> b : (twice (1 - θ) (1 - φ) d fun x => (x - w_knee l) * (x - w_knee l + w_terms l)) ≤ bend l (↑d + (1 - θ) + (1 - φ) - 16)
  have v : θ * (1 - θ) + φ * (1 - φ) ≤ w_terms l / 4 := by
    have := And.intro (sq_nonneg (2 * θ - 1)) (sq_nonneg (2 * φ - 1))
    --> this : 0 ≤ (2 * θ - 1) ^ 2 ∧ 0 ≤ (2 * φ - 1) ^ 2
    rcases h with h | ⟨h, rfl⟩ <;> push_cast [h] <;> linarith only [this]
  have c := fields_le Th (l * 4 + 0)
  --> c : w_fields Th (l * 4 + 0) ≤ 4294967296
  simp only [twice, knot, w_node, curve, show 32 - i = d + 2 ∧ 32 - (i + 1) = d + 1 ∧ 32 - (i + 2) = d by omega] at a b ⊢
  --> a : (1 - θ) * (1 - φ) * ↑((i - w_knee l) * (i - w_knee l + w_terms l)) + (θ + φ - 2 * θ * φ) * ↑((i + 1 - w_knee l) * (i + 1 - w_knee l + w_terms l)) + θ * φ * ↑((i + 2 - w_knee l) * (i + 2 - w_knee l + w_terms l)) ≤ bend l (↑i + θ + φ - 16)
  --> b : (1 - (1 - θ)) * (1 - (1 - φ)) * ↑((d - w_knee l) * (d - w_knee l + w_terms l)) + (1 - θ + (1 - φ) - 2 * (1 - θ) * (1 - φ)) * ↑((d + 1 - w_knee l) * (d + 1 - w_knee l + w_terms l)) + (1 - θ) * (1 - φ) * ↑((d + 2 - w_knee l) * (d + 2 - w_knee l + w_terms l)) ≤ …
  --> ⊢ (long)
  generalize w_fields Th (_ + 0) = p, w_fields Th (_ + 1) = n, w_fields Th (_ + 2) = u, w_fields Th (_ + 3) = w at *
  --> p n u w : ℕ;  c : p ≤ 4294967296  ⊢ (long)
  replace e : (d : ℝ) = 30 - i := by rify at e; /-> e : 30 = ↑i + ↑d -/ linarith only [e]
  rw [show d + (1 - θ) + (1 - φ) - 16 = -(i + θ + φ - 16) by linear_combination e] at b
  --> b : … ≤ bend l (-(↑i + θ + φ - 16))  ⊢ (long)
  push_cast [c, cast_dist, abs_mul_abs_self, e] at a b ⊢
  --> a : (1 - θ) * (1 - φ) * (↑(i - w_knee l) * (↑(i - w_knee l) + ↑(w_terms l))) + (θ + φ - 2 * θ * φ) * (↑(i + 1 - w_knee l) * (↑(i + 1 - w_knee l) + ↑(w_terms l))) + θ * φ * (↑(i + 2 - w_knee l) * (↑(i + 2 - w_knee l) + ↑(w_terms l))) ≤ bend l (↑i + θ + φ - 16)
  --> b : (1 - (1 - θ)) * (1 - (1 - φ)) * (↑(d - w_knee l) * (↑(d - w_knee l) + ↑(w_terms l))) + … * (↑(d + 1 - w_knee l) * (↑(d + 1 - w_knee l) + ↑(w_terms l))) + (1 - θ) * (1 - φ) * (↑(d + 2 - w_knee l) * (↑(d + 2 - w_knee l) + ↑(w_terms l))) ≤ bend l (-(↑i + θ + φ - 16))
  --> ⊢ (long)
  linear_combination (u : ℝ) * a + (w : ℝ) * b + (n : ℝ) * v

def Round (t : ℝ) (L : (ℕ → ℝ) → ℝ) : Prop := ∃ x < 16, ∃ θ, (0 ≤ θ ∧ 0 ≤ 1 - θ) ∧ (∀ f, L f = (1 - θ) * f x + θ * f (x + 1)) ∧ t = (x + θ) / 8 - 1

theorem Round.comm {L L0} (h : Round t L) (k : Round θ L0) (f : ℕ → ℕ → ℝ) : L (fun b => L0 (f · b)) = L0 fun a => L (f a) := by
  obtain ⟨_, -, _, -, e, -⟩ := h
  --> w✝¹ : ℕ;  e : ∀ (f : ℕ → ℝ), L f = (1 - w✝) * f w✝¹ + w✝ * f (w✝¹ + 1)
  obtain ⟨_, -, _, -, e0, -⟩ := k
  --> e : ∀ (f : ℕ → ℝ), L f = (1 - w✝²) * f w✝³ + w✝² * f (w✝³ + 1)
  --> e0 : ∀ (f : ℕ → ℝ), L0 f = (1 - w✝) * f w✝¹ + w✝ * f (w✝¹ + 1)
  simp only [e, e0]; /-> ⊢ (1 - w✝²) * ((1 - w✝) * f w✝¹ w✝³ + w✝ * f (w✝¹ + 1) w✝³) + w✝² * ((1 - w✝) * f w✝¹ (w✝³ + 1) + w✝ * f (w✝¹ + 1) (w✝³ + 1)) = (1 - w✝) * ((1 - w✝²) * f w✝¹ w✝³ + w✝² * f w✝¹ (w✝³ + 1)) + w✝ * ((1 - w✝²) * f (w✝¹ + 1) w✝³ + w✝² * f (w✝¹ + 1) (w✝³ + 1)) -/ ring

theorem Round.le {L L0} (h : Round t L) (k : Round θ L0) (Th : ℕ → ℕ) (j : ℕ) :
    L0 (fun a => L (knots (w_fields Th) j a ·)) ≤ ∑ v ∈ range 3, (curve (w_fields Th) (j * 3 + v) (8 * (t + side v * θ)) + 2 ^ 36) := by
  obtain ⟨x, hx, θ, hθ, e, rfl⟩ := h
  --> k : Round θ✝ L0;  x : ℕ;  hx : x < 16;  hθ : 0 ≤ θ ∧ 0 ≤ 1 - θ
  --> e : ∀ (f : ℕ → ℝ), L f = (1 - θ) * f x + θ * f (x + 1)
  --> ⊢ … ≤ ∑ v ∈ range 3, (curve (w_fields Th) (j * 3 + v) (8 * ((↑x + θ) / 8 - 1 + side v * θ✝)) + 2 ^ 36)
  obtain ⟨a, ha, φ, hφ, e0, rfl⟩ := k
  --> a : ℕ;  ha : a < 16;  φ : ℝ;  hφ : 0 ≤ φ ∧ 0 ≤ 1 - φ
  --> e0 : ∀ (f : ℕ → ℝ), L0 f = (1 - φ) * f a + φ * f (a + 1)
  --> ⊢ … ≤ ∑ v ∈ range 3, (curve (w_fields Th) (j * 3 + v) (8 * ((↑x + θ) / 8 - 1 + side v * ((↑a + φ) / 8 - 1))) + 2 ^ 36)
  simp only [e, e0, knots, Nat.cast_sum, mul_sum, ← sum_add_distrib]
  --> ⊢ ∑ x_1 ∈ range 3, ((1 - φ) * ((1 - θ) * ↑(knot (w_fields Th) (j * 3 + x_1) (x + w_side x_1 a 8)) + θ * ↑(knot (w_fields Th) (j * 3 + x_1) (x + 1 + w_side x_1 a 8))) + φ * ((1 - θ) * ↑(knot (w_fields Th) (j * 3 + x_1) (x + w_side x_1 (a + 1) 8)) + θ * ↑(knot (w_fields Th) (j * 3 + x_1) (x + 1 + w_side x_1 (a + 1) 8)))) ≤ …
  refine sum_le_sum fun v hv => ?_
  --> v : ℕ;  hv : v ∈ range 3
  --> ⊢ (1 - φ) * ((1 - θ) * ↑(knot (w_fields Th) (j * 3 + v) (x + w_side v a 8)) + θ * ↑(knot (w_fields Th) (j * 3 + v) (x + 1 + w_side v a 8))) + φ * ((1 - θ) * ↑(knot (w_fields Th) (j * 3 + v) (x + w_side v (a + 1) 8)) + θ * ↑(knot (w_fields Th) (j * 3 + v) (x + 1 + w_side v (a + 1) 8))) ≤ … + 2 ^ 36
  rw [mem_range] at hv
  --> hv : v < 3
  interval_cases v <;> [have := knot_le (l := j * 3 + 0) (i := x + 8) (φ := 0) hθ (by simp);
    have := knot_le (l := j * 3 + 1) (i := x + a) hθ hφ; have := knot_le (l := j * 3 + 2) (i := x + (15 - a)) hθ ⟨hφ.2, by simp [hφ.1]⟩]
  --> hv : 0 < 3
  --> this : w_terms (j * 3 + 0) = 2 ∨ w_terms (j * 3 + 0) = 1 ∧ 0 = 0 → x + 8 ≤ 30 → ∀ (Th : ℕ → ℕ), twice θ 0 (x + 8) (knot (w_fields Th) (j * 3 + 0)) ≤ curve (w_fields Th) (j * 3 + 0) (↑(x + 8) + θ + 0 - 16) + 2 ^ 36
  --> ⊢ (1 - φ) * ((1 - θ) * ↑(knot (w_fields Th) (j * 3 + 0) (x + w_side 0 a 8)) + θ * ↑(knot (w_fields Th) (j * 3 + 0) (x + 1 + w_side 0 a 8))) + φ * ((1 - θ) * ↑(knot (w_fields Th) (j * 3 + 0) (x + w_side 0 (a + 1) 8)) + θ * ↑(knot (w_fields Th) (j * 3 + 0) (x + 1 + w_side 0 (a + 1) 8))) ≤ curve (w_fields Th) (j * 3 + 0) (8 * ((↑x + θ) / 8 - 1 + side 0 * ((↑a + φ) / 8 - 1))) + 2 ^ 36
  all_goals
    refine ((this (by simp [w_terms]) (by omega) Th).trans_eq ?_).trans_eq' ?_
    · congr 2; simp [side, show a ≤ 15 by omega]; ring
    simp [twice, w_side, show 16 - a = 15 - a + 1 by omega]; ring_nf

/-- `L` interpolates between the nodes next to `t`, which have the sign `s`. -/
structure Node (t : ℝ) (s : ℕ) (L : (ℕ → ℝ) → ℝ) : Prop where
  sign (a : ℕ) : t ^ a = m_sign (a * s) * |t| ^ a
  le {f g : ℕ → ℝ} : (∀ i < 18, i % 2 = s → f i ≤ g i) → L f ≤ L g
  lin : (∀ f g, L (fun i => f i + g i) = L f + L g) ∧ (∀ f g, L (fun i => f i - g i) = L f - L g) ∧ (∀ f c, L (f · * c) = L f * c) ∧ (∀ c, L (fun _ => c) = c) ∧
    ∀ n (f : ℕ → ℕ → ℝ), L (∑ a ∈ range n, f a ·) = ∑ a ∈ range n, L (f a)
  round : Round t fun f => L (f <| w_level ·)
  eval (n : ℕ) (hn : n ≤ 16) (U f : ℕ → ℕ) : (∀ i < 18, i % 2 = s → ∃ V, f i = w_eval i n V ∧ ∀ a < n, V a = U a) → ∑ a ∈ range n, (U a - 2 ^ 45) * |t| ^ a + 2 ^ 45 ≤ L (f ·)

theorem eval_le (U : ℕ → ℕ) : ∑ a ∈ range n, (U a - 2 ^ 45 : ℝ) * (if 35184372088832 ≤ U a then w_grid (i / 2 * 16 + a) / 4294967296 else w_grid (i / 2 * 16 + a) % 4294967296 : ℕ) / 65536 + 2 ^ 45 ≤ w_eval i n U := by
  simp only [w_eval, w_gridAt, late_zero, tsub_zero]
  --> ⊢ … ≤ ↑(∑ x ∈ range n, ((U x - 35184372088832) * (w_grid (i / 2 * 16 + x) / 4294967296) + 2305843009213693952 - (35184372088832 - U x) * (w_grid (i / 2 * 16 + x) % 4294967296)) / 65536 + 35184372088832 - n * 35184372088831)
  grw [← sub_le_cast, Nat.cast_add, Nat.cast_sum]
  --> ⊢ … ≤ ∑ x ∈ range n, ↑(… / 65536) + ↑35184372088832 - ↑(n * 35184372088831)
  have {f g : ℕ → ℝ} (h : ∀ a, f a + 35184372088831 ≤ g a) : ∑ a ∈ range n, f a + 2 ^ 45 ≤ ∑ a ∈ range n, g a + (35184372088832 : ℕ) - (n * 35184372088831 : ℕ) := by
    grw [← sum_le_sum fun a _ => h a]; simp only [sum_add_distrib, sum_const, card_range]; push_cast; /-> ⊢ ∑ a ∈ range n, f a + 2 ^ 45 ≤ ∑ a ∈ range n, f a + n • 35184372088831 + 35184372088832 - ↑n * 35184372088831 -/ linear_combination
  refine this fun a => le_of_add_le_add_right (le_trans ?_ (div_real ..).2)
  --> a : ℕ
  --> ⊢ … + 35184372088831 + 1 ≤ ↑((U a - 35184372088832) * (w_grid (i / 2 * 16 + a) / 4294967296) + 2305843009213693952 - (35184372088832 - U a) * (w_grid (i / 2 * 16 + a) % 4294967296)) / ↑65536
  grw [← sub_le_cast]
  --> ⊢ … ≤ (↑(… + 2305843009213693952) - ↑((35184372088832 - U a) * …)) / ↑65536
  split_ifs with h
  --> h : 35184372088832 ≤ U a
  --> ⊢ (↑(U a) - 2 ^ 45) * ↑… / 65536 + 35184372088831 + 1 ≤ (↑((U a - 35184372088832) * (w_grid (i / 2 * 16 + a) / 4294967296) + 2305843009213693952) - …) / ↑65536
  · push_cast [h, Nat.sub_eq_zero_of_le h]; /-> ⊢ … ≤ ((↑(U a) - 35184372088832) * ↑… + 2305843009213693952 - 0 * ↑…) / 65536 -/ linear_combination
  --> h : ¬35184372088832 ≤ U a
  --> ⊢ (↑(U a) - 2 ^ 45) * ↑… / 65536 + 35184372088831 + 1 ≤ (↑((U a - 35184372088832) * (w_grid (i / 2 * 16 + a) / 4294967296) + 2305843009213693952) - ↑((35184372088832 - U a) * (w_grid (i / 2 * 16 + a) % 4294967296))) / ↑65536
  replace h := le_of_not_ge h
  --> h : U a ≤ 35184372088832
  push_cast [h, Nat.sub_eq_zero_of_le h]; /-> ⊢ … ≤ (0 * ↑… + 2305843009213693952 - (35184372088832 - ↑(U a)) * ↑…) / 65536 -/ linear_combination

theorem point_le {z a b : ℕ} {s X R K : ℕ → ℕ} {L : ℕ → _} (N : ∀ j < 7, Node (y j) (s j) (L j)) (ha : a < 18) (hb : b < 18) :
    R (29160 + (b * 18 + a)) + ∑ j ∈ range 5, L (2 + j) (fun i => (R (((b * 18 + a) * 5 + j) * 18 + i) / 32 : ℕ)) ≤
      w_point z 0 X R K + 1 + knots K 0 8 (w_level a) + knots K 1 (w_level a) (w_level b) + ∑ j ∈ range 5, L (2 + j) (knots K (2 + j) (w_level a) <| w_level ·) := by
  lets w_point z 0 X R K with V VAt pair T RAt TAt block B E most
  --> V : ℕ → ℕ;  pair : ℕ → ℕ → ℕ → ℕ;  T : ℕ → ℕ;  block : ℕ → ℕ → ℕ;  B E : ℕ → ℕ;  most : ℕ
  --> ⊢ … ≤ ↑(if 0 = 0 then most else signs✝) + 1 + ↑(knots K 0 8 (w_level a)) + … + …
  have hT (j a b) (ha : a < 18) (hb : b < 18) : T ((j * 18 + a) * 18 + b) = 32 * knots K j (w_level a) (w_level b) := by
    have : ∀ a < 18, w_level a ≤ 16 := by decide
    have this (v) : w_level b + w_side v (w_level a) 8 < 33 := by have := And.intro (this a ha) (this b hb); unfold w_side; /-> this : w_level a ≤ 16 ∧ w_level b ≤ 16  ⊢ (w_level b + if v = 0 then 8 else if v = 1 then w_level a else 2 * 8 - w_level a) < 33 -/ split_ifs <;> omega
    simp only [T, tab_at, index ha, index hb, pair, VAt, late_zero, tsub_zero, V, index (this _), knots, sum3, knot]
  have hB (e f i) (h : i < 18) : R (e + i) - T (f + i) ≤ block e f := by
    have := le_fold (fun j => R (e + 17 - j) - T (f + 17 - j)) 0 (i := 17 - i) (n := 18) (by omega)
    --> this : R (e + 17 - (17 - i)) - T (f + 17 - (17 - i)) ≤ List.foldr max 0 (List.map (fun j => R (e + 17 - j) - T (f + 17 - j)) (List.range 18))
    simp only [show ∀ e, e + 17 - (17 - i) = e + i by omega] at this
    --> this : R (e + i) - T (f + i) ≤ List.foldr max 0 (List.map (fun j => R (e + 17 - j) - T (f + 17 - j)) (List.range 18))
    simpa only [block, RAt, TAt, late_zero, tsub_zero, List.range, List.range.loop, List.map, List.foldr] using this
  clear_value block T
  have c := le_wmax E (n := 324) (index_lt hb ha)
  --> c : E (b * 18 + a) ≤ w_max 324 E
  have ix := index (a := b) ha
  --> ix : (b * 18 + a) / 18 = b ∧ (b * 18 + a) % 18 = a
  generalize b * 18 + a = g at *
  --> g : ℕ;  c : E g ≤ w_max 324 E;  ix : g / 18 = b ∧ g % 18 = a
  --> ⊢ (↑(R (29160 + g)) + ∑ j ∈ range 5, L (2 + j) fun i => ↑(R ((g * 5 + j) * 18 + i) / 32)) ≤ …
  replace c : 32 * R (29160 + g) + ∑ j ∈ range 5, B (g * 5 + j) ≤ 32 * (w_max 324 E + 1 + knots K 0 8 (w_level a) + knots K 1 (w_level a) (w_level b)) := by
    have := And.intro (hT 0 0 a (by simp) ha) (hT 1 a b ha hb)
    --> this : T ((0 * 18 + 0) * 18 + a) = 32 * knots K 0 (w_level 0) (w_level a) ∧ T ((1 * 18 + a) * 18 + b) = 32 * knots K 1 (w_level a) (w_level b)
    generalize w_max _ _ = m at *
    --> m : ℕ;  c : E g ≤ m  ⊢ … ≤ 32 * (m + 1 + knots K 0 8 (w_level a) + knots K 1 (w_level a) (w_level b))
    simp only [E, tab_at, ix, zero_mul, one_mul, zero_add, show w_level 0 = 8 from rfl] at c this; /-> c : R (29160 + g) + (∑ j ∈ range 5, B (g * 5 + j) - T a - T ((18 + a) * 18 + b)) / 32 ≤ m;  this : T a = 32 * knots K 0 8 (w_level a) ∧ T ((18 + a) * 18 + b) = 32 * knots K 1 (w_level a) (w_level b) -/ omega
  grw [if_pos rfl, sum_le_sum (g := fun j => L (2 + j) (knots K (2 + j) (w_level a) <| w_level ·) + B (g * 5 + j) / 32), sum_add_distrib, ← sum_div]
  --> ⊢ ↑(R (29160 + g)) + ((∑ x ∈ range 5, L (2 + x) fun x_1 => ↑(knots K (2 + x) (w_level a) (w_level x_1))) + (∑ i ∈ range 5, ↑(B (g * 5 + i))) / 32) ≤ ↑most + 1 + ↑(knots K 0 8 (w_level a)) + … + …
  · rify at c; /-> c : 32 * ↑(R (29160 + g)) + ∑ x ∈ range 5, ↑(B (g * 5 + x)) ≤ 32 * (↑(w_max 324 E) + 1 + ↑(knots K 0 8 (w_level a)) + ↑(knots K 1 (w_level a) (w_level b))) -/ linarith only [c]
  --> ⊢ ∀ i ∈ range 5, (L (2 + i) fun i_1 => ↑(R ((g * 5 + i) * 18 + i_1) / 32)) ≤ (L (2 + i) fun x => ↑(knots K (2 + i) (w_level a) (w_level x))) + ↑(B (g * 5 + i)) / 32
  intro j hj
  --> j : ℕ;  hj : j ∈ range 5
  --> ⊢ (L (2 + j) fun i => ↑(R ((g * 5 + j) * 18 + i) / 32)) ≤ (L (2 + j) fun x => ↑(knots K (2 + j) (w_level a) (w_level x))) + ↑(B (g * 5 + j)) / 32
  rw [mem_range] at hj
  --> hj : j < 5
  replace N := N (2 + j) (by omega)
  --> N : Node (y (2 + j)) (s (2 + j)) (L (2 + j))
  rw [← N.lin.2.2.2.1 (_ / 32), ← N.lin.1]
  --> ⊢ … ≤ L (2 + j) fun i => ↑(knots K (2 + j) (w_level a) (w_level i)) + ↑(B (g * 5 + j)) / 32
  refine N.le fun i hi _ => Nat.cast_div_le.trans ?_
  --> i : ℕ;  hi : i < 18;  x✝ : i % 2 = s (2 + j)
  --> ⊢ ↑(R ((g * 5 + j) * 18 + i)) / ↑32 ≤ ↑(knots K (2 + j) (w_level a) (w_level i)) + ↑(B (g * 5 + j)) / 32
  have : _ ≤ B (g * 5 + j) := hB _ _ i hi
  --> this : R ((g * 5 + j) * 18 + i) - T (((2 + (g * 5 + j) % 5) * 18 + (g * 5 + j) / 5 % 18) * 18 + i) ≤ B (g * 5 + j)
  simp only [index hj, ix, hT _ a i ha hi, Nat.sub_le_iff_le_add] at this
  --> this : R ((g * 5 + j) * 18 + i) ≤ B (g * 5 + j) + 32 * knots K (2 + j) (w_level a) (w_level i)
  rify at this; push_cast; /-> this : ↑(R ((g * 5 + j) * 18 + i)) ≤ ↑(B (g * 5 + j)) + 32 * ↑(knots K (2 + j) (w_level a) (w_level i))  ⊢ ↑(R ((g * 5 + j) * 18 + i)) / 32 ≤ ↑(knots K (2 + j) (w_level a) (w_level i)) + ↑(B (g * 5 + j)) / 32 -/ linarith only [this]

variable [WpolyFacts]

theorem exists_node (ht : |t| ≤ 1) : ∃ s L, Node t s L := by
  obtain ⟨k, hk, θ, ⟨h0, h1⟩, e⟩ : ∃ k < 8, ∃ θ ∈ Set.Icc 0 1, |t| = ((k : ℕ) + θ) / 8 := by
    obtain h | h := ht.lt_or_eq
    --> h : |t| < 1
    · exact ⟨⌊8 * |t|⌋₊, (Nat.floor_lt' (by simp)).2 (by simpa), 8 * |t| - ⌊8 * |t|⌋₊, ⟨sub_nonneg.2 (Nat.floor_le (by simp)), (Nat.self_sub_floor_lt_one _).le⟩, by ring⟩
    --> h : |t| = 1
    exact ⟨7, by simp, 1, by norm_num [h]⟩
  obtain ⟨s, hs, sg⟩ : ∃ s < 2, t = m_sign s * |t| := by rcases abs_choice t with h | h <;> [use 0; use 1] <;> simp [h, m_sign]
  rw [← sub_nonneg] at h1
  --> h1 : 0 ≤ 1 - θ
  let L (f : ℕ → ℝ) := (1 - θ) * f (k * 2 + s) + θ * f ((k + 1) * 2 + s)
  have le {f g : ℕ → ℝ} (h : ∀ i < 18, i % 2 = s → f i ≤ g i) : L f ≤ L g := by unfold L; /-> ⊢ (1 - θ) * f (k * 2 + s) + θ * f ((k + 1) * 2 + s) ≤ (1 - θ) * g (k * 2 + s) + θ * g ((k + 1) * 2 + s) -/ gcongr <;> apply h <;> omega
  refine ⟨s, L, fun a => ?_, le, ?_, ?_, fun n hn U f h => ?_⟩
  --> a : ℕ  ⊢ t ^ a = m_sign (a * s) * |t| ^ a
  · induction a with | zero => simp | succ a ih => rw [pow_succ, ih, add_one_mul, m_sign_add]; /-> ih : t ^ a = m_sign (a * s) * |t| ^ a  ⊢ m_sign (a * s) * |t| ^ a * t = m_sign (a * s) * m_sign s * |t| ^ (a + 1) -/ linear_combination m_sign (a * s) * |t| ^ a * sg
  --> ⊢ (∀ (f g : ℕ → ℝ), (L fun i => f i + g i) = L f + L g) ∧ (∀ (f g : ℕ → ℝ), (L fun i => f i - g i) = L f - L g) ∧ (∀ (f : ℕ → ℝ) (c : ℝ), (L fun x => f x * c) = L f * c) ∧ (∀ (c : ℝ), (L fun x => c) = c) ∧ ∀ (n : ℕ) (f : ℕ → ℕ → ℝ), (L fun x => ∑ a ∈ range n, f a x) = ∑ a ∈ range n, L (f a)
  · simp only [L, sum_add_distrib, ← mul_sum]; refine ⟨?_, ?_, ?_, ?_, by simp⟩ <;> intros <;> ring
  --> ⊢ Round t fun f => L fun x => f (w_level x)
  · rw [sg, e]
    --> ⊢ Round (m_sign s * ((↑k + θ) / 8)) fun f => L fun x => f (w_level x)
    simp only [L, w_level, index hs]; clear le L
    --> ⊢ Round (m_sign s * ((↑k + θ) / 8)) fun f => (1 - θ) * f (8 + k - k * (s * 2)) + θ * f (8 + (k + 1) - (k + 1) * (s * 2))
    interval_cases s
    --> hs : 0 < 2;  sg : t = m_sign 0 * |t|
    --> ⊢ Round (m_sign 0 * ((↑k + θ) / 8)) fun f => (1 - θ) * f (8 + k - k * (0 * 2)) + θ * f (8 + (k + 1) - (k + 1) * (0 * 2))
    · exact ⟨8 + k, by omega, θ, ⟨h0, h1⟩, by simp [add_assoc], by simp; /-> ⊢ (↑k + θ) / 8 = (8 + ↑k + θ) / 8 - 1 -/ ring⟩
    --> hs : 1 < 2;  sg : t = m_sign 1 * |t|
    --> ⊢ Round (m_sign 1 * ((↑k + θ) / 8)) fun f => (1 - θ) * f (8 + k - k * (1 * 2)) + θ * f (8 + (k + 1) - (k + 1) * (1 * 2))
    refine ⟨7 - k, by omega, 1 - θ, ⟨h1, by simpa⟩, fun f => ?_, by simp [m_sign, show k ≤ 7 by omega]; /-> ⊢ -((↑k + θ) / 8) = (7 - ↑k + (1 - θ)) / 8 - 1 -/ ring⟩
    --> f : ℕ → ℝ  ⊢ (fun f => …) f = (1 - (1 - θ)) * f (7 - k) + (1 - θ) * f (7 - k + 1)
    rw [sub_sub_cancel, add_comm (θ * _)]; beta_reduce; /-> ⊢ … = (1 - θ) * f (7 - k + 1) + θ * f (7 - k) -/ congr 3 <;> omega
  --> n : ℕ;  hn : n ≤ 16;  U f : ℕ → ℕ
  --> h : ∀ i < 18, i % 2 = s → ∃ V, f i = w_eval i n V ∧ ∀ a < n, V a = U a
  --> ⊢ ∑ a ∈ range n, (↑(U a) - 2 ^ 45) * |t| ^ a + 2 ^ 45 ≤ L fun x => ↑(f x)
  refine le_trans ?_ (le fun i hi c => (h i hi c).elim fun V e => e.1 ▸ (eval_le V).trans_eq' (congrArg (· + (2 ^ 45 : ℝ)) (sum_congr
    (g := fun a => (U a - 2 ^ 45 : ℝ) * (if 35184372088832 ≤ U a then w_grid (i / 2 * 16 + a) / 4294967296 else w_grid (i / 2 * 16 + a) % 4294967296 : ℕ) / 65536) rfl fun a ha => by rw [e.2 a (mem_range.1 ha)])))
  --> ⊢ … ≤ L fun i => ∑ a ∈ range n, (↑(U a) - 2 ^ 45) * ↑(if 35184372088832 ≤ U a then w_grid (i / 2 * 16 + a) / 4294967296 else w_grid (i / 2 * 16 + a) % 4294967296) / 65536 + 2 ^ 45
  simp only [L, index hs, show ∀ a b c : ℝ, (1 - θ) * (a + c) + θ * (b + c) = (1 - θ) * a + θ * b + c by intros; ring, mul_sum, ← sum_add_distrib, add_le_add_iff_right]
  --> ⊢ … ≤ ∑ x ∈ range n, ((1 - θ) * ((↑(U x) - 2 ^ 45) * ↑(if 35184372088832 ≤ U x then w_grid (k * 16 + x) / 4294967296 else w_grid (k * 16 + x) % 4294967296) / 65536) + θ * ((↑(U x) - 2 ^ 45) * ↑(if 35184372088832 ≤ U x then w_grid ((k + 1) * 16 + x) / 4294967296 else w_grid ((k + 1) * 16 + x) % 4294967296) / 65536))
  refine sum_le_sum fun a ha => ?_
  --> a : ℕ;  ha : a ∈ range n
  --> ⊢ (↑(U a) - 2 ^ 45) * |t| ^ a ≤ (1 - θ) * ((↑(U a) - 2 ^ 45) * ↑(if 35184372088832 ≤ U a then w_grid (k * 16 + a) / 4294967296 else w_grid (k * 16 + a) % 4294967296) / 65536) + θ * ((↑(U a) - 2 ^ 45) * ↑(if 35184372088832 ≤ U a then w_grid ((k + 1) * 16 + a) / 4294967296 else w_grid ((k + 1) * 16 + a) % 4294967296) / 65536)
  have G (k) (h : k ≤ 8) := WpolyFacts.grid k (by omega) a ((mem_range.1 ha).trans_le hn)
  --> G : ∀ k ≤ 8, (↑k / 8) ^ a * 65536 ≤ ↑(w_grid (k * 16 + a) / 4294967296) ∧ ∀ i < 2, k = 8 ∨ ↑(w_grid ((k + i) * 16 + a) % 4294967296) ≤ ((↑(w_touch k a) / 256) ^ a + ↑a * (↑(w_touch k a) / 256) ^ (a - 1) * (↑(k + i) / 8 - ↑(w_touch k a) / 256)) * 65536
  split_ifs with c <;> rify at c
  --> c : 35184372088832 ≤ ↑(U a)
  --> ⊢ (↑(U a) - 2 ^ 45) * |t| ^ a ≤ (1 - θ) * ((↑(U a) - 2 ^ 45) * ↑(w_grid (k * 16 + a) / 4294967296) / 65536) + θ * ((↑(U a) - 2 ^ 45) * ↑(w_grid ((k + 1) * 16 + a) / 4294967296) / 65536)
  · have p := (convexOn_pow a).2 (x := (k / 8 : ℝ)) (Set.mem_Ici.2 (by positivity)) (y := ((k + 1 : ℕ) / 8 : ℝ)) (Set.mem_Ici.2 (by positivity)) h1 h0 (by ring)
    --> p : (fun x => x ^ a) ((1 - θ) • (↑k / 8) + θ • (↑(k + 1) / 8)) ≤ (1 - θ) • (fun x => x ^ a) (↑k / 8) + θ • (fun x => x ^ a) (↑(k + 1) / 8)
    grw [show |t| ^ a ≤ _ from p.trans_eq' (by rw [e]; push_cast [smul_eq_mul]; ring), ← (G k hk.le).1, ← (G (k + 1) hk).1]
    --> ⊢ (↑(U a) - 2 ^ 45) * ((1 - θ) • (fun x => x ^ a) (↑k / 8) + θ • (fun x => x ^ a) (↑(k + 1) / 8)) ≤ (1 - θ) * ((↑(U a) - 2 ^ 45) * ((↑k / 8) ^ a * 65536) / 65536) + θ * ((↑(U a) - 2 ^ 45) * ((↑(k + 1) / 8) ^ a * 65536) / 65536)
    · simp only [smul_eq_mul]; /-> ⊢ (↑(U a) - 2 ^ 45) * ((1 - θ) * (↑k / 8) ^ a + θ * (↑(k + 1) / 8) ^ a) ≤ … -/ linear_combination
    --> ⊢ 0 ≤ ↑(U a) - 2 ^ 45
    all_goals linarith only [c]
  --> c : ¬35184372088832 ≤ ↑(U a)
  --> ⊢ (↑(U a) - 2 ^ 45) * |t| ^ a ≤ (1 - θ) * ((↑(U a) - 2 ^ 45) * ↑(w_grid (k * 16 + a) % 4294967296) / 65536) + θ * ((↑(U a) - 2 ^ 45) * ↑(w_grid ((k + 1) * 16 + a) % 4294967296) / 65536)
  have p (i hi) := ((G k hk.le).2 i hi).resolve_left hk.ne
  --> p : ∀ i < 2, ↑(w_grid ((k + i) * 16 + a) % 4294967296) ≤ ((↑(w_touch k a) / 256) ^ a + ↑a * (↑(w_touch k a) / 256) ^ (a - 1) * (↑(k + i) / 8 - ↑(w_touch k a) / 256)) * 65536
  have x0 : 0 ≤ (w_touch k a / 256 : ℝ) := by positivity
  generalize (w_touch k a / 256 : ℝ) = x at p x0
  --> x : ℝ
  --> p : ∀ i < 2, ↑(w_grid ((k + i) * 16 + a) % 4294967296) ≤ (x ^ a + ↑a * x ^ (a - 1) * (↑(k + i) / 8 - x)) * 65536
  --> x0 : 0 ≤ x
  have q := pow_add_mul_le_add_pow (b := |t| - x) x0 (by linarith only [x0, abs_nonneg t]) a
  --> q : x ^ a + ↑a * x ^ (a - 1) * (|t| - x) ≤ (x + (|t| - x)) ^ a
  rw [add_sub_cancel] at q
  --> q : x ^ a + ↑a * x ^ (a - 1) * (|t| - x) ≤ |t| ^ a
  replace c : 0 ≤ (2 ^ 45 - U a : ℝ) := by linarith only [not_le.1 c]
  linear_combination (norm := skip) (2 ^ 45 - U a : ℝ) * (q + (1 - θ) * p 0 two_pos / 65536 + θ * p 1 one_lt_two / 65536)
  --> ⊢ (↑(U a) - 2 ^ 45) * |t| ^ a + (2 ^ 45 - ↑(U a)) * (|t| ^ a + (1 - θ) * ((x ^ a + ↑a * x ^ (a - 1) * (↑(k + 0) / 8 - x)) * 65536) / 65536 + θ * ((x ^ a + ↑a * x ^ (a - 1) * (↑(k + 1) / 8 - x)) * 65536) / 65536) - (… + (2 ^ 45 - ↑(U a)) * (x ^ a + ↑a * x ^ (a - 1) * (|t| - x) + (1 - θ) * ↑(w_grid ((k + 0) * 16 + a) % 4294967296) / 65536 + θ * ↑(w_grid ((k + 1) * 16 + a) % 4294967296) / 65536)) ≤ 0
  generalize |t| ^ a = u; push_cast [e, add_zero]; /-> u : ℝ  ⊢ (↑(U a) - 2 ^ 45) * u + (2 ^ 45 - ↑(U a)) * (u + (1 - θ) * ((x ^ a + ↑a * x ^ (a - 1) * (↑k / 8 - x)) * 65536) / 65536 + θ * ((x ^ a + ↑a * x ^ (a - 1) * ((↑k + 1) / 8 - x)) * 65536) / 65536) - (… + (2 ^ 45 - ↑(U a)) * (x ^ a + ↑a * x ^ (a - 1) * ((↑k + θ) / 8 - x) + (1 - θ) * ↑(w_grid (k * 16 + a) % 4294967296) / 65536 + …)) ≤ 0 -/ linear_combination

theorem share_le (n1 : nB ≤ 462) (Q : ℕ → ℕ) : ∑ r ∈ Ico 11 nB, Q r * mono r (|y ·|) ≤
    ∑ j ∈ range 5, ∑ d ∈ range 7, ((∑ r ∈ Ico (max (w_nB d) 11) (min (w_nB (d + 1)) nB), Q r * w_nib (w_B r) j) / d + 1 : ℕ) * |y (2 + j)| ^ d := by
  have F (r) (h : r ∈ Ico 11 nB) := WpolyFacts.thin r ((mem_Ico.1 h).2.trans_le n1)
  --> F : ∀ r ∈ Ico 11 nB, w_d r = ∑ j ∈ range 5, w_nib (w_B r) j ∧ ↑(w_B r / 16777216) * ∏ j ∈ range 5, ↑(w_nib (w_B r) j).factorial = ↑(w_d r).factorial ∧ (∀ s < 462, s = r ∨ ∑ j ∈ range 5, e_dist (w_nib (w_B r) j) (w_nib (w_B s) j) ≠ 0) ∧ w_d r < 7 ∧ w_nB (w_d r) ≤ r ∧ r < w_nB (w_d r + 1) ∧ if r < 11 then ∀ j < 5, w_nib (w_B r) j = if r = j + 1 then 1 else if r = j + 6 then 2 else 0 else 0 < w_d r
  trans ∑ j ∈ range 5, ∑ r ∈ Ico 11 nB, Q r * (w_nib (w_B r) j / w_d r * |y (2 + j)| ^ w_d r)
  --> ⊢ … ≤ ∑ j ∈ range 5, ∑ r ∈ Ico 11 nB, ↑(Q r) * (↑(w_nib (w_B r) j) / ↑(w_d r) * |y (2 + j)| ^ w_d r)
  · rw [sum_comm]
    --> ⊢ … ≤ ∑ y_1 ∈ Ico 11 nB, ∑ x ∈ range 5, ↑(Q y_1) * (↑(w_nib (w_B y_1) x) / ↑(w_d y_1) * |y (2 + x)| ^ w_d y_1)
    gcongr with r h
    --> r : ℕ;  h : r ∈ Ico 11 nB
    --> ⊢ (↑(Q r) * mono r fun x => |y x|) ≤ ∑ x ∈ range 5, ↑(Q r) * (↑(w_nib (w_B r) x) / ↑(w_d r) * |y (2 + x)| ^ w_d r)
    obtain ⟨e, -, -, -, -, -, p⟩ := F r h
    --> e : w_d r = ∑ j ∈ range 5, w_nib (w_B r) j
    --> p : if r < 11 then ∀ j < 5, w_nib (w_B r) j = if r = j + 1 then 1 else if r = j + 6 then 2 else 0 else 0 < w_d r
    rw [if_neg (mem_Ico.1 h).1.not_gt] at p
    --> p : 0 < w_d r
    grw [← mul_sum, ← Real.geom_mean_le_arith_mean_weighted _ _ _ (by intros; positivity) (by rw [← sum_div, ← Nat.cast_sum, ← e]; field_simp) (by simp)]
    --> ⊢ (↑(Q r) * mono r fun x => |y x|) ≤ ↑(Q r) * ∏ i ∈ range 5, (|y (2 + i)| ^ w_d r) ^ (↑(w_nib (w_B r) i) / ↑(w_d r))
    refine (congrArg _ (prod_congr rfl fun j _ => ?_)).le
    --> j : ℕ;  x✝ : j ∈ range 5
    --> ⊢ (fun x => |y x|) (2 + j) ^ w_nib (w_B r) j = (|y (2 + j)| ^ w_d r) ^ (↑(w_nib (w_B r) j) / ↑(w_d r))
    rw [← Real.rpow_natCast_mul (by simp), mul_div_cancel₀ _ (by positivity), Real.rpow_natCast]
  --> ⊢ ∑ j ∈ range 5, ∑ r ∈ Ico 11 nB, ↑(Q r) * (↑(w_nib (w_B r) j) / ↑(w_d r) * |y (2 + j)| ^ w_d r) ≤ …
  refine sum_le_sum fun j _ => ?_
  --> j : ℕ;  x✝ : j ∈ range 5
  --> ⊢ ∑ r ∈ Ico 11 nB, ↑(Q r) * (↑(w_nib (w_B r) j) / ↑(w_d r) * |y (2 + j)| ^ w_d r) ≤ ∑ d ∈ range 7, ↑((∑ r ∈ Ico (max (w_nB d) 11) (min (w_nB (d + 1)) nB), Q r * w_nib (w_B r) j) / d + 1) * |y (2 + j)| ^ d
  rw [← sum_fiberwise_of_maps_to fun r h => mem_range.2 (F r h).2.2.2.1]
  --> ⊢ ∑ j_1 ∈ range 7, ∑ i ∈ Ico 11 nB with w_d i = j_1, ↑(Q i) * (↑(w_nib (w_B i) j) / ↑(w_d i) * |y (2 + j)| ^ w_d i) ≤ …
  refine sum_le_sum fun d _ => ?_
  --> d : ℕ;  x✝ : d ∈ range 7  ⊢ ∑ i ∈ Ico 11 nB with w_d i = d, … ≤ …
  grw [Nat.cast_succ, ← (div_real ..).2, Nat.cast_sum, sum_div, sum_mul]
  --> ⊢ … ≤ ∑ i ∈ …, ↑(Q i * w_nib (w_B i) j) / ↑d * |y (2 + j)| ^ d
  refine (sum_le_sum fun r h => ?_).trans (sum_le_sum_of_subset_of_nonneg (fun r h => ?_) (by intros; positivity)) <;> obtain ⟨k, rfl⟩ := mem_filter.1 h
  --> r : ℕ;  k : r ∈ Ico 11 nB;  x✝ : w_d r ∈ range 7;  h : r ∈ {i ∈ Ico 11 nB | w_d i = w_d r}
  --> ⊢ ↑(Q r) * (↑(w_nib (w_B r) j) / ↑(w_d r) * |y (2 + j)| ^ w_d r) ≤ ↑(Q r * w_nib (w_B r) j) / ↑(w_d r) * |y (2 + j)| ^ w_d r
  · push_cast; /-> ⊢ … ≤ ↑(Q r) * ↑(w_nib (w_B r) j) / ↑(w_d r) * |y (2 + j)| ^ w_d r -/ linear_combination
  --> r : ℕ;  k : r ∈ Ico 11 nB;  x✝ : w_d r ∈ range 7;  h : r ∈ {i ∈ Ico 11 nB | w_d i = w_d r}
  --> ⊢ r ∈ Ico (max (w_nB (w_d r)) 11) (min (w_nB (w_d r + 1)) nB)
  simp only [mem_Ico, max_le_iff, lt_min_iff, mem_Ico.1 k, (F r k).2.2.2, and_self]

def parity (s : ℕ → ℕ) (r : ℕ) : ℕ := (∑ j ∈ range 5, w_nib (w_B r) j * s (2 + j)) % 2

theorem thin_le {s : ℕ → ℕ} {L : ℕ → _} (N : ∀ j < 7, Node (y j) (s j) (L j)) (n0 : 11 ≤ nB) (n1 : nB ≤ 462) (P : ℕ → ℕ → ℕ → ℕ) (hg : g < 324) :
    ∑ r ∈ range nB, (P r g (parity s r) - 2 ^ 45) * mono r (|y ·|) + 6 * 2 ^ 45 ≤
      w_tube nB P (29160 + g) + ∑ j ∈ range 5, L (2 + j) fun i => (w_tube nB P ((g * 5 + j) * 18 + i) / 32 : ℕ) := by
  generalize e : w_tube nB P = R
  --> R : ℕ → ℕ;  e : w_tube nB P = R
  --> ⊢ … ≤ ↑(R (29160 + g)) + ∑ j ∈ range 5, L (2 + j) fun i => ↑(R ((g * 5 + j) * 18 + i) / 32)
  delta w_tube at e
  extract_lets Q QAt mixed U coef C CAt third at e
  --> Q : ℕ → ℕ;  mixed : ℕ → ℕ → ℕ → ℕ → ℕ;  U : ℕ → ℕ;  coef : ℕ → ℕ → ℕ → ℕ → ℕ;  C : ℕ → ℕ
  --> third : ℕ → ℕ → ℕ
  --> e : (e_tab 29484 fun p => if p < 29160 then 32 * third ((p / 18 * 2 + p % 18 % 2) * 7) (p % 18) + p % 18 else P 0 (p - 29160) 0) = R
  grw [← sum_le_sum (s := range 5) fun j hj => have hj := mem_range.1 hj; (N (2 + j) (by omega)).eval 7 (by simp) (coef g j (s (2 + j))) (fun i => R ((g * 5 + j) * 18 + i) / 32) fun i hi hs =>
    ⟨fun d => C (((g * 5 + j) * 2 + i % 2) * 7 + d), by
      --> j : ℕ;  hj✝ : j ∈ range 5;  hj : j < 5;  i : ℕ;  hi : i < 18;  hs : i % 2 = s (2 + j)
      --> ⊢ R ((g * 5 + j) * 18 + i) / 32 = w_eval i 7 fun d => C (((g * 5 + j) * 2 + i % 2) * 7 + d)
      simp (disch := omega) only [← e, tab_at, if_pos, index hi, third, CAt, late_zero, tsub_zero]; /-> ⊢ ((32 * …) + i) / 32 = w_eval i 7 fun d => C (((g * 5 + j) * 2 + i % 2) * 7 + d) -/ omega,
      fun d hd => by simp only [C, tab_at, index hd, index hj, hs, index (show s (2 + j) < 2 by omega)]⟩]
  --> ⊢ … ≤ ↑(R (29160 + g)) + ∑ i ∈ range 5, (∑ a ∈ range 7, (↑(coef g i (s (2 + i)) a) - 2 ^ 45) * |y (2 + i)| ^ a + 2 ^ 45)
  have hQ (r) : P r g (parity s r) ≤ 35184372088832 + Q (r * 324 + g) := by
    unfold Q
    --> ⊢ P r g (parity s r) ≤ 35184372088832 + e_tab (nB * 324) (fun p => max (P (p / 324) (p % 324) 0) (P (p / 324) (p % 324) 1) - 35184372088832) (r * 324 + g)
    rw [tab_at, (index hg).1, (index hg).2]
    --> ⊢ P r g (parity s r) ≤ 35184372088832 + (max (P r g 0) (P r g 1) - 35184372088832)
    refine le_trans ?_ le_add_tsub
    --> ⊢ P r g (parity s r) ≤ max (P r g 0) (P r g 1)
    obtain h | h : parity s r = 0 ∨ parity s r = 1 := Nat.mod_two_eq_zero_or_one _
    all_goals simp [h]
  clear_value Q
  have a := share_le (y := y) n1 fun r => Q (r * 324 + g)
  --> a : (∑ r ∈ Ico 11 nB, ↑(Q (r * 324 + g)) * mono r fun x => |y x|) ≤ ∑ j ∈ range 5, ∑ d ∈ range 7, ↑((∑ r ∈ Ico (max (w_nB d) 11) (min (w_nB (d + 1)) nB), Q (r * 324 + g) * w_nib (w_B r) j) / d + 1) * |y (2 + j)| ^ d
  grw [← sum_le_sum (f := fun r => (P r g (parity s r) - 2 ^ 45) * mono r (|y ·|)) fun r _ => mul_le_mul_of_nonneg_right (by
    --> r : ℕ;  x✝ : r ∈ Ico 11 nB  ⊢ ↑(P r g (parity s r)) - 2 ^ 45 ≤ ↑(Q (r * 324 + g))
    specialize hQ r; rify at hQ; linarith only [hQ]) (prod_nonneg (by simp))] at a
  --> a : (∑ i ∈ Ico 11 nB, (↑(P i g (parity s i)) - 2 ^ 45) * mono i fun x => |y x|) ≤ …
  replace a := a.trans_eq (sum_congr (g := fun j => ∑ d ∈ range 7, U ((g * 5 + j) * 7 + d) * |y (2 + j)| ^ d) rfl fun j hj => sum_congr rfl fun d hd => by
    --> j : ℕ;  hj : j ∈ range 5;  d : ℕ;  hd : d ∈ range 7
    --> ⊢ ↑((∑ r ∈ Ico (max (w_nB d) 11) (min (w_nB (d + 1)) nB), Q (r * 324 + g) * w_nib (w_B r) j) / d + 1) * |y (2 + j)| ^ d = ↑(U ((g * 5 + j) * 7 + d)) * |y (2 + j)| ^ d
    simp only [U, tab_at, index (mem_range.1 hj), index (mem_range.1 hd), mixed, QAt, w_shareAt, w_share, late_zero, Nat.sub_zero, sum_Ico_eq_sum_range])
  --> a : … ≤ ∑ j ∈ range 5, ∑ d ∈ range 7, ↑(U ((g * 5 + j) * 7 + d)) * |y (2 + j)| ^ d
  have b (r) (h : r < 11) := (if_pos h).mp (WpolyFacts.thin r (by omega)).2.2.2.2.2.2
  --> b : ∀ r < 11, ∀ j < 5, w_nib (w_B r) j = if r = j + 1 then 1 else if r = j + 6 then 2 else 0
  rw [← sum_range_add_sum_Ico _ n0, show R (29160 + g) = P 0 g 0 by simp [← e]]
  --> ⊢ ((∑ k ∈ range 11, (↑(P k g (parity s k)) - 2 ^ 45) * mono k fun x => |y x|) + ∑ k ∈ Ico 11 nB, (↑(P k g (parity s k)) - 2 ^ 45) * mono k fun x => |y x|) + 6 * 2 ^ 45 ≤ ↑(P 0 g 0) + …
  simp only [coef, Nat.cast_add, add_sub_assoc, add_mul (_ : ℝ), sum_add_distrib, sum_const, card_range]
  --> ⊢ … ≤ ↑(P 0 g 0) + (∑ x ∈ range 5, ∑ x_1 ∈ range 7, ↑(U ((g * 5 + x) * 7 + x_1)) * |y (2 + x)| ^ x_1 + ∑ x ∈ range 5, ∑ x_1 ∈ range 7, (↑(if 0 < x_1 ∧ x_1 < 3 then P (x + (5 * x_1 - 4)) g (x_1 * s (2 + x) % 2) else 35184372088832) - 2 ^ 45) * |y (2 + x)| ^ x_1 + 5 • 2 ^ 45)
  grw [a]
  --> ⊢ … + ∑ j ∈ range 5, ∑ d ∈ range 7, ↑(U ((g * 5 + j) * 7 + d)) * |y (2 + j)| ^ d + 6 * 2 ^ 45 ≤ …
  generalize ∑ j ∈ range 5, (_ : ℝ) = u
  --> u : ℝ  ⊢ … + u + 6 * 2 ^ 45 ≤ ↑(P 0 g 0) + (u + … + 5 • 2 ^ 45)
  clear * - b
  simp (disch := decide) only [sum_range_succ, prod_range_succ, sum_range_zero, prod_range_zero, parity, mono, b]
  simp [show (35184372088832 : ℝ) = 2 ^ 45 by norm_num]; linear_combination

omit [WpolyFacts] in
theorem plane_le {s0 s1 L0 L1} (N0 : Node θ s0 L0) (N1 : Node t s1 L1) (hn : n ≤ 16) (M : ℕ → ℕ) (s : ℕ) :
    m_sign s * (∑ a ∈ range (n - w_d r), (∑ b ∈ range (n - w_d r - a), sv (M ((r * 16 + a) * 16 + b)) * t ^ b) * θ ^ a) / 256 + 2 ^ 45 ≤
      L1 fun j => L0 fun i => w_plane n nB M r (j * 18 + i) s := by
  lets w_plane n nB M with first A AAt second
  --> first : ℕ → ℕ → ℕ → ℕ;  A : ℕ → ℕ;  second : ℕ → ℕ → ℕ → ℕ → ℕ
  --> ⊢ … ≤ L1 fun j => L0 fun i => ↑((fun r g s => second (r * 576 + g / 18 * 2) (n - w_d r) (g % 18) s) r (j * 18 + i) s)
  refine le_trans ?_ (N1.le fun j hj _ => N0.eval (n - w_d r) (by omega) (fun a => first (r * 16 + a) j ((s + a * s0) % 2)) _ fun i hi e => ⟨_, by simp only [index hi]; rfl, fun a _ => ?_⟩)
  swap
  --> j : ℕ;  hj : j < 18;  x✝¹ : j % 2 = s1;  i : ℕ;  hi : i < 18;  e : i % 2 = s0;  a : ℕ
  --> x✝ : a < n - w_d r  ⊢ (long)
  · simp only [AAt, late_zero, tsub_zero, A, tab_at, show (s + a * i) % 2 = (s + a * s0) % 2 by simp [← e, Nat.add_mod]]
    --> ⊢ first ((r * 576 + j * 2 + a * 36 + (s + a * s0) % 2) / 36) ((r * 576 + j * 2 + a * 36 + (s + a * s0) % 2) % 36 / 2) ((r * 576 + j * 2 + a * 36 + (s + a * s0) % 2) % 36 % 2) = first (r * 16 + a) j ((s + a * s0) % 2)
    clear * - hj; clear_value first; congr 1 <;> omega
  --> ⊢ … ≤ L1 fun j => ∑ a ∈ range (n - w_d r), (↑(first (r * 16 + a) j ((s + a * s0) % 2)) - 2 ^ 45) * |θ| ^ a + 2 ^ 45
  simp only [N1.lin, add_le_add_iff_right, mul_sum, sum_div]
  --> ⊢ ∑ i ∈ range (n - w_d r), m_sign s * ((∑ b ∈ range (n - w_d r - i), sv (M ((r * 16 + i) * 16 + b)) * t ^ b) * θ ^ i) / 256 ≤ ∑ x ∈ range (n - w_d r), ((L1 fun i => ↑(first (r * 16 + x) i ((s + x * s0) % 2))) - 2 ^ 45) * |θ| ^ x
  refine sum_le_sum fun a ha => ?_
  --> a : ℕ;  ha : a ∈ range (n - w_d r)
  --> ⊢ m_sign s * ((∑ b ∈ range (n - w_d r - a), sv (M ((r * 16 + a) * 16 + b)) * t ^ b) * θ ^ a) / 256 ≤ ((L1 fun i => ↑(first (r * 16 + a) i ((s + a * s0) % 2))) - 2 ^ 45) * |θ| ^ a
  replace ha : a < 16 := by simp at ha; /-> ha : a < n - w_d r -/ omega
  grw [← N1.eval (n - w_d r - a) (by omega) (fun b => w_signed (M ((r * 16 + a) * 16 + b)) (s + a * s0 + b * s1)) _ fun j _ e =>
    ⟨_, by simp only [first, index ha]; rfl, by simp [w_signed, ← e, Nat.add_mod]⟩]
  --> ⊢ … ≤ (∑ a_1 ∈ range (n - w_d r - a), (↑(w_signed (M ((r * 16 + a) * 16 + a_1)) (s + a * s0 + a_1 * s1)) - 2 ^ 45) * |t| ^ a_1 + 2 ^ 45 - 2 ^ 45) * |θ| ^ a
  simp only [add_sub_cancel_right, sum_mul, mul_sum, sum_div]
  --> ⊢ ∑ i ∈ range (n - w_d r - a), m_sign s * (sv (M ((r * 16 + a) * 16 + i)) * t ^ i * θ ^ a) / 256 ≤ ∑ i ∈ range (n - w_d r - a), (↑(w_signed (M ((r * 16 + a) * 16 + i)) (s + a * s0 + i * s1)) - 2 ^ 45) * |t| ^ i * |θ| ^ a
  refine sum_le_sum fun b _ => ?_
  --> b : ℕ;  x✝ : b ∈ range (n - w_d r - a)
  --> ⊢ m_sign s * (sv (M ((r * 16 + a) * 16 + b)) * t ^ b * θ ^ a) / 256 ≤ (↑(w_signed (M ((r * 16 + a) * 16 + b)) (s + a * s0 + b * s1)) - 2 ^ 45) * |t| ^ b * |θ| ^ a
  have this (x s) : m_sign s * sv x / 256 + 2 ^ 45 ≤ w_signed x s := by
    have := le_of_abs_le (sign_div (x + s) (x / 2) 256)
    --> this : m_sign (x + s) * ↑(x / 2) / ↑256 - m_sign (x + s) * ↑(x / 2 / 256) ≤ 1
    grw [w_signed, ← sub_le_cast, sv, ← mul_assoc, ← m_sign_add, add_comm s]
    --> ⊢ m_sign (x + s) * ↑(x / 2) / 256 + 2 ^ 45 ≤ ↑(35184372088833 + x / 2 / 256) - ↑(x / 2 / 256 * ((x + s) % 2 * 2))
    rcases (x + s).mod_two_eq_zero_or_one with h | h <;> push_cast [m_sign, h] at this ⊢ <;> linarith only [this]
  grw [← this, N0.sign, N1.sign, m_sign_add, m_sign_add]; /-> ⊢ m_sign s * (sv (M ((r * 16 + a) * 16 + b)) * (m_sign (b * s1) * |t| ^ b) * (m_sign (a * s0) * |θ| ^ a)) / 256 ≤ (m_sign s * m_sign (a * s0) * m_sign (b * s1) * sv (M ((r * 16 + a) * 16 + b)) / 256 + 2 ^ 45 - 2 ^ 45) * |t| ^ b * |θ| ^ a -/ linear_combination

theorem fit_le {z gap : ℕ} {Fr M Th : ℕ → ℕ} (hy : ∀ j < 7, |y j| ≤ 1) (hn : n ≤ 16) (n0 : 11 ≤ nB) (n1 : nB ≤ 462) (e : w_fit z gap n nB Fr M = Th) (lt : Th 21 < 1125899906842624) :
    tube n nB M y / 4096 + 5 * 2 ^ 31 ≤ quad Th y + Th 21 := by
  delta w_fit at e
  extract_lets big R X V T most at e
  --> big : ℕ;  R X : ℕ → ℕ
  --> V : ℕ → ℕ → ℕ → ℕ → ℕ → ℕ → ℕ → ℕ → ℕ → ℕ → ℕ → ℕ → ℕ → ℕ → ℕ → ℕ → ℕ → ℕ → ℕ → ℕ → ℕ → ℕ → ℕ
  --> T most : ℕ → ℕ
  --> e : (fun k => if k < 21 then T k else if k = 22 then most 1 else if big = 0 then most 0 / 16 - 13093207801854 else 1125899906842624) = Th
  have h := congrFun e 21
  --> h : (if 21 < 21 then T 21 else if 21 = 22 then most 1 else if big = 0 then most 0 / 16 - 13093207801854 else 1125899906842624) = Th 21
  simp only [lt_irrefl, Nat.reduceEqDiff, if_false] at h
  --> h : (if big = 0 then most 0 / 16 - 13093207801854 else 1125899906842624) = Th 21
  obtain ⟨ok, h⟩ := (ite_eq_iff.1 h).resolve_right (lt.ne' ·.2)
  --> ok : big = 0;  h : most 0 / 16 - 13093207801854 = Th 21
  simp only [most, tab_at, V, R, if_pos ok] at h
  generalize hS : (fun l : ℕ => if l = 0 then T 0 else _) = S at h
  --> S : ℕ → ℕ;  h : w_point z 0 X (w_tube nB (w_plane n nB M)) (w_fields S) / 16 - 13093207801854 = Th 21
  grw [← h, ← sub_le_cast, quad_congr (Th := S) fun l h => by rw [← e, ← hS]; refine (if_pos h).trans ?_; clear * - h; clear_value T; /-> l : ℕ;  h : l < 21  ⊢ (long) -/ interval_cases l <;> rfl]
  --> ⊢ tube n nB M y / 4096 + 5 * 2 ^ 31 ≤ quad S y + (↑(w_point z 0 X (w_tube nB (w_plane n nB M)) (w_fields S) / 16) - ↑13093207801854)
  clear * - hy hn n0 n1; clear_value X
  choose! s L N using fun j hj => exists_node (hy j hj)
  --> s : ℕ → ℕ;  L : ℕ → (ℕ → ℝ) → ℝ;  N : ∀ j < 7, Node (y j) (s j) (L j)
  have N0 := N 0 (by simp)
  --> N0 : Node (y 0) (s 0) (L 0)
  have N1 := N 1 (by simp)
  --> N1 : Node (y 1) (s 1) (L 1)
  have F := N1.le fun b hb _ => N0.le fun a ha _ => (thin_le N n0 n1 (w_plane n nB M) (index_lt hb ha)).trans (point_le (z := z) (X := X) (K := w_fields S) N ha hb)
  --> F : (L 1 fun b => L 0 fun a => (∑ r ∈ range nB, (↑(w_plane n nB M r (b * 18 + a) (parity s r)) - 2 ^ 45) * mono r fun x => |y x|) + 6 * 2 ^ 45) ≤ L 1 fun b => L 0 fun a => ↑(w_point z 0 X (w_tube nB (w_plane n nB M)) (w_fields S)) + 1 + ↑(knots (w_fields S) 0 8 (w_level a)) + ↑(knots (w_fields S) 1 (w_level a) (w_level b)) + ∑ j ∈ range 5, L (2 + j) fun x => ↑(knots (w_fields S) (2 + j) (w_level a) (w_level x))
  simp only [N0.lin, N1.lin] at F
  --> F : (∑ x ∈ range nB, ((L 1 fun i => L 0 fun i_1 => ↑(w_plane n nB M x (i * 18 + i_1) (parity s x))) - 2 ^ 45) * mono x fun x => |y x|) + 6 * 2 ^ 45 ≤ ((… + L 0 fun i => ↑(knots (w_fields S) 0 8 (w_level i))) + L 1 fun i => L 0 fun i_1 => ↑(knots (w_fields S) 1 (w_level i_1) (w_level i))) + ∑ a ∈ range 5, L 0 fun x => L (2 + a) fun x_1 => ↑(knots (w_fields S) (2 + a) (w_level x) (w_level x_1))
  grw [← show tube n nB M y / 256 ≤ ∑ r ∈ range nB, _ from (sum_div ..).trans_le (sum_le_sum fun r _ => by
    --> r : ℕ;  x✝ : r ∈ range nB
    --> ⊢ (∑ a ∈ range (n - w_d r), (∑ b ∈ range (n - w_d r - a), sv (M ((r * 16 + a) * 16 + b)) * y 1 ^ b) * (y 0 ^ a * mono r y)) / 256 ≤ ((L 1 fun i => L 0 fun i_1 => ↑(w_plane n nB M r (i * 18 + i_1) (parity s r))) - 2 ^ 45) * mono r fun x => |y x|
    have : mono r y = m_sign (parity s r) * mono r (|y ·|) := by
      rw [mono, prod_congr rfl fun j hj => (N _ (by simp at hj; omega)).sign _, parity, show ∀ a, m_sign (a % 2) = m_sign a by simp [m_sign], prod_mul_distrib]
      --> ⊢ (∏ x ∈ range 5, m_sign (w_nib (w_B r) x * s (2 + x))) * ∏ x ∈ range 5, |y (2 + x)| ^ w_nib (w_B r) x = m_sign (∑ j ∈ range 5, w_nib (w_B r) j * s (2 + j)) * mono r fun x => |y x|
      congr 1; /-> ⊢ ∏ x ∈ range 5, m_sign (w_nib (w_B r) x * s (2 + x)) = m_sign (∑ j ∈ range 5, w_nib (w_B r) j * s (2 + j)) -/ simp [sum_range_succ, prod_range_succ, m_sign_add]
    have p : 0 ≤ mono r (|y ·|) := prod_nonneg (by simp)
    grw [← plane_le N0 N1 hn, this]; simp only [← mul_assoc, ← sum_mul]; linear_combination)] at F
  --> F : tube n nB M y / 256 + 6 * 2 ^ 45 ≤ …
  generalize w_point _ _ _ _ _ = w at F
  --> w : ℕ;  F : tube n nB M y / 256 + 6 * 2 ^ 45 ≤ ((↑w + 1 + …) + …) + …
  --> ⊢ tube n nB M y / 4096 + 5 * 2 ^ 31 ≤ quad S y + (↑(w / 16) - ↑13093207801854)
  have a := N0.round.le (θ := 0) (L0 := (· 8)) ⟨8, by simp, 0, by simp⟩ S 0
  --> a : (fun a => L 0 fun x => (fun x => ↑(knots (w_fields S) 0 a x)) (w_level x)) 8 ≤ ∑ v ∈ range 3, (curve (w_fields S) (0 * 3 + v) (8 * (y 0 + side v * 0)) + 2 ^ 36)
  have b := (N1.round.comm N0.round (knots (w_fields S) 1 · ·)).trans_le (N1.round.le N0.round S 1)
  --> b : (L 1 fun x => (fun b => L 0 fun x => (fun x => ↑(knots (w_fields S) 1 x b)) (w_level x)) (w_level x)) ≤ ∑ v ∈ range 3, (curve (w_fields S) (1 * 3 + v) (8 * (y 1 + side v * y 0)) + 2 ^ 36)
  have c := sum_le_sum (s := range 5) fun j hj => (N (2 + j) (by simp at hj; omega)).round.le N0.round S (2 + j)
  --> c : (∑ i ∈ range 5, L 0 fun x => (fun a => L (2 + i) fun x => (fun x => ↑(knots (w_fields S) (2 + i) a x)) (w_level x)) (w_level x)) ≤ ∑ i ∈ range 5, ∑ v ∈ range 3, (curve (w_fields S) ((2 + i) * 3 + v) (8 * (y (2 + i) + side v * y 0)) + 2 ^ 36)
  rw [quad, sum_range_add _ 2 5, sum_range_succ _ 1, sum_range_one]
  --> ⊢ tube n nB M y / 4096 + 5 * 2 ^ 31 ≤ ∑ v ∈ range 3, curve (w_fields S) (0 * 3 + v) (8 * (y 0 + side v * if 0 = 0 then 0 else y 0)) / 16 + ∑ v ∈ range 3, curve (w_fields S) (1 * 3 + v) (8 * (y 1 + side v * if 1 = 0 then 0 else y 0)) / 16 + ∑ x ∈ range 5, ∑ v ∈ range 3, curve (w_fields S) ((2 + x) * 3 + v) (8 * (y (2 + x) + side v * if 2 + x = 0 then 0 else y 0)) / 16 + (↑(w / 16) - ↑13093207801854)
  simp only [sum_add_distrib, sum_const, card_range, ← sum_div, if_true, Nat.add_eq_zero_iff, OfNat.ofNat_ne_zero, one_ne_zero, false_and, if_false] at a b c ⊢
  --> a : (L 0 fun x => ↑(knots (w_fields S) 0 8 (w_level x))) ≤ ∑ x ∈ range 3, curve (w_fields S) (0 * 3 + x) (8 * (y 0 + side x * 0)) + 3 • 2 ^ 36
  --> b : (L 1 fun x => L 0 fun x_1 => ↑(knots (w_fields S) 1 (w_level x_1) (w_level x))) ≤ ∑ x ∈ range 3, curve (w_fields S) (1 * 3 + x) (8 * (y 1 + side x * y 0)) + 3 • 2 ^ 36
  --> c : (∑ x ∈ range 5, L 0 fun x_1 => L (2 + x) fun x_2 => ↑(knots (w_fields S) (2 + x) (w_level x_1) (w_level x_2))) ≤ ∑ x ∈ range 5, ∑ x_1 ∈ range 3, curve (w_fields S) ((2 + x) * 3 + x_1) (8 * (y (2 + x) + side x_1 * y 0)) + 5 • 3 • 2 ^ 36
  --> ⊢ tube n nB M y / 4096 + 5 * 2 ^ 31 ≤ (∑ i ∈ range 3, curve (w_fields S) (0 * 3 + i) (8 * (y 0 + side i * 0))) / 16 + (∑ i ∈ range 3, curve (w_fields S) (1 * 3 + i) (8 * (y 1 + side i * y 0))) / 16 + (∑ i ∈ range 5, ∑ i_1 ∈ range 3, curve (w_fields S) ((2 + i) * 3 + i_1) (8 * (y (2 + i) + side i_1 * y 0))) / 16 + (↑(w / 16) - ↑13093207801854)
  linear_combination (F + a + b + c) / 16 + (div_real w 16).2

end
end SG.Win
end

section -- Win.Series
/-! Powers of linear forms: what is rounded off or dropped is paid for by its mass. -/

namespace SG.Win
open Numerics Finset Problem Function
open SG.Bound (every sum_mul_range div_near late_zero)
set_option maxHeartbeats 200000
set_option maxRecDepth 10000
set_option autoImplicit false
noncomputable section

variable {n n2 nB m i a b k : ℕ} {x y : ℕ → ℝ} {u v w z u' v' w' z' : ℝ} {R V : ℕ → ℕ}

def Sh (a : ℕ) (y : ℝ) : Prop := (a / 2 : ℕ) ≤ 2 ^ 31 * (m_sign a * y)

theorem sh_mk (h : a ≤ 2 ^ 31 * (m_sign b * u)) : Sh (a * 2 + b % 2) u := by rwa [Sh, half_flip, sign_mk]

theorem Sh.mul (h : Sh a u) (k : Sh b v) : Sh (w_mul a b) (u * v) := sh_mk (by
  --> ⊢ ↑(a / 2 * (b / 2) / 2147483648) ≤ 2 ^ 31 * (m_sign (a + b) * (u * v))
  grw [Nat.cast_div_le, Nat.cast_mul, mul_le_mul h k (by simp) (le_trans (by simp) h), m_sign_add]; push_cast; /-> ⊢ 2 ^ 31 * (m_sign a * u) * (2 ^ 31 * (m_sign b * v)) / 2147483648 ≤ 2 ^ 31 * (m_sign a * m_sign b * (u * v)) -/ linear_combination)

theorem Sh.times (h : Sh a u) (k : ℕ) : Sh (w_times a k) (u * k) := sh_mk (by unfold Sh at h; grw [Nat.cast_mul, h]; /-> h : ↑(a / 2) ≤ 2 ^ 31 * (m_sign a * u)  ⊢ 2 ^ 31 * (m_sign a * u) * ↑k ≤ 2 ^ 31 * (m_sign a * (u * ↑k)) -/ linear_combination)

theorem quo_eq : w_quo a b = a / 2 * 2 ^ 31 / b * 2 + a % 2 := by
  rcases b.eq_zero_or_pos with rfl | h
  --> ⊢ w_quo a 0 = a / 2 * 2 ^ 31 / 0 * 2 + a % 2
  · simp [w_quo]
  --> h : b > 0
  rw [w_quo, ← Nat.mul_add_div h, ← mul_assoc, ← add_mul, Nat.div_add_mod, mul_assoc]; /-> ⊢ a / 2 * (65536 * 32768) / b * 2 + a % 2 = a / 2 * 2 ^ 31 / b * 2 + a % 2 -/ rfl

theorem sh_quo : Sh (w_quo a b) (sv a / b) := quo_eq ▸ sh_mk (by grw [Nat.cast_div_le, sv, m_sign]; push_cast; /-> ⊢ ↑(a / 2) * 2147483648 / ↑b ≤ 2 ^ 31 * ((if a % 2 = 0 then 1 else -1) * ((if a % 2 = 0 then 1 else -1) * ↑(a / 2) / ↑b)) -/ split_ifs <;> linear_combination)

theorem powers_zero (h : i < m) : w_powers n m V (0 * m + i) = 4294967296 := by rw [w_powers, w_powers.T]; /-> ⊢ (if 0 * m + i < m ∨ m = 0 then 4294967296 else w_mul (w_powers.T m V (0 * m + i - m)) (V ((0 * m + i) % m))) = 4294967296 -/ simp [h]

theorem powers_succ (h : i < m) : w_powers n m V ((k + 1) * m + i) = w_mul (w_powers n m V (k * m + i)) (V i) := by
  rw [w_powers, w_powers.T, (index h).2, add_one_mul, if_neg (by omega), add_right_comm, Nat.add_sub_cancel]

theorem Sh.pow (h : Sh (V i) u) (hi : i < m) : ∀ k, Sh (w_powers n m V (k * m + i)) (u ^ k)
  | 0 => by rw [powers_zero hi]; /-> ⊢ Sh 4294967296 (u ^ 0) -/ norm_num [Sh, m_sign]
  | k + 1 => by rw [powers_succ hi]; /-> ⊢ Sh (w_mul (w_powers n m V (k * m + i)) (V i)) (u ^ (k + 1)) -/ exact (h.pow hi k).mul h

theorem pow_le (h : 2 ^ 31 * u ≤ (V i / 2 : ℕ) + 1) (s : (V i / 2 : ℕ) ≤ 2 ^ 31 * u) (u1 : u ≤ 1) (hi : i < m) : 2 ^ 31 * u ^ k ≤ (w_powers n m V (k * m + i) / 2 : ℕ) + 2 * k := by
  have u0 : 0 ≤ u := nonneg_of_mul_nonneg_right (le_trans (by simp) s) (by simp)
  induction k with
  --> ⊢ 2 ^ 31 * u ^ 0 ≤ ↑(w_powers n m V (0 * m + i) / 2) + 2 * ↑0
  | zero => rw [powers_zero hi]; /-> ⊢ 2 ^ 31 * u ^ 0 ≤ ↑(4294967296 / 2) + 2 * ↑0 -/ norm_num
  | succ k ih =>
    --> ih : 2 ^ 31 * u ^ k ≤ ↑(w_powers n m V (k * m + i) / 2) + 2 * ↑k
    --> ⊢ 2 ^ 31 * u ^ (k + 1) ≤ ↑(w_powers n m V ((k + 1) * m + i) / 2) + 2 * ↑(k + 1)
    rw [powers_succ hi, w_mul, half_flip]
    --> ⊢ 2 ^ 31 * u ^ (k + 1) ≤ ↑(w_powers n m V (k * m + i) / 2 * (V i / 2) / 2147483648) + 2 * ↑(k + 1)
    generalize w_powers _ _ _ _ / 2 = a, V i / 2 = b at *
    --> a b : ℕ;  h : 2 ^ 31 * u ≤ ↑b + 1;  s : ↑b ≤ 2 ^ 31 * u;  ih : 2 ^ 31 * u ^ k ≤ ↑a + 2 * ↑k
    --> ⊢ 2 ^ 31 * u ^ (k + 1) ≤ ↑(a * b / 2147483648) + 2 * ↑(k + 1)
    have := (div_real (a * b) 2147483648).2
    --> this : ↑(a * b) / ↑2147483648 ≤ ↑(a * b / 2147483648) + 1
    push_cast at this ⊢
    --> this : ↑a * ↑b / 2147483648 ≤ ↑(a * b / 2147483648) + 1
    --> ⊢ 2 ^ 31 * u ^ (k + 1) ≤ ↑(a * b / 2147483648) + 2 * (↑k + 1)
    linear_combination this + (b : ℝ) / 2 ^ 31 * ih + u ^ k * h + pow_le_one₀ (n := k) u0 u1 + (2 * k : ℝ) * (s / 2 ^ 31 + u1)

/-- A sum with the value `v` and the mass `w`, of which the value `v'` and the mass `w'` are kept. -/
def Kept (v w v' w' : ℝ) : Prop := |v - v'| ≤ w - w' ∧ |v'| ≤ w'

theorem Kept.self (h : |v| ≤ w) : Kept v w v w := ⟨by simp, h⟩
theorem Kept.mono (h : Kept v w v' w') (k : w ≤ z) : Kept v z v' w' := ⟨by grw [h.1, k], h.2⟩

theorem Kept.mul (h : Kept v w v' w') (k : Kept u z u' z') : Kept (v * u) (w * z) (v' * u') (w' * z') := by
  have a := (abs_nonneg _).trans h.1
  --> a : 0 ≤ w - w'
  have b := (abs_nonneg _).trans h.2
  --> b : 0 ≤ w'
  refine ⟨?_, by grw [abs_mul, h.2, k.2]⟩
  --> ⊢ |v * u - v' * u'| ≤ w * z - w' * z'
  grw [show v * u - v' * u' = (v - v') * (u - u' + u') + v' * (u - u') by ring, abs_add_le, abs_mul, abs_mul, abs_add_le, h.1, h.2, k.1, k.2]
  --> ⊢ (w - w') * (z - z' + z') + w' * (z - z') ≤ w * z - w' * z'
  linear_combination

theorem Kept.sum {f g p q : ℕ → ℝ} {s : Finset ℕ} (h : ∀ i ∈ s, Kept (f i) (g i) (p i) (q i)) : Kept (∑ i ∈ s, f i) (∑ i ∈ s, g i) (∑ i ∈ s, p i) (∑ i ∈ s, q i) := by
  simp only [Kept, ← sum_sub_distrib] at h ⊢
  --> h : ∀ i ∈ s, |f i - p i| ≤ g i - q i ∧ |p i| ≤ q i
  --> ⊢ |∑ x ∈ s, (f x - p x)| ≤ ∑ x ∈ s, (g x - q x) ∧ |∑ i ∈ s, p i| ≤ ∑ i ∈ s, q i
  constructor <;> exact (abs_sum_le_sum_abs ..).trans (sum_le_sum fun i hi => by simp only [h i hi])

def un (a : ℕ) : ℝ := (a - 2147483648) / 2 ^ 31

theorem put_lt : w_put a < 4294967296 := by unfold w_put w_off; /-> ⊢ 2147483648 + min (a / 2) 2147483647 - 2 * min (a / 2) 2147483647 * (a % 2) < 4294967296 -/ omega

theorem Sh.put (h : Sh a u) : Kept u |u| (un (w_put a)) |un (w_put a)| := by
  obtain ⟨t, p, l, e⟩ : ∃ t ≥ 0, t ≤ m_sign a * u ∧ un (w_put a) = m_sign a * t := by
    refine ⟨(min (a / 2) 2147483647 : ℕ) / 2 ^ 31, by positivity, by grw [min_le_left, div_le_iff₀' (by simp)]; exact h, ?_⟩
    --> ⊢ un (w_put a) = m_sign a * (↑(min (a / 2) 2147483647) / 2 ^ 31)
    rw [w_put, un, off_eq, max_eq_left]; /-> ⊢ (2147483648 + m_sign a * ↑(min (a / 2) 2147483647) - 2147483648) / 2 ^ 31 = … -/ ring
    --> ⊢ 0 ≤ 2147483648 + m_sign a * ↑(min (a / 2) 2147483647)
    grw [← neg_abs_le (_ * _), abs_mul, Nat.abs_cast, min_le_right]; /-> ⊢ 0 ≤ 2147483648 + -(|m_sign a| * ↑2147483647) -/ norm_num
  rw [e]; clear * - p l; unfold Kept m_sign at *; /-> l : t ≤ (if a % 2 = 0 then 1 else -1) * u  ⊢ |u - (if a % 2 = 0 then 1 else -1) * t| ≤ |u| - |(if a % 2 = 0 then 1 else -1) * t| ∧ |(if a % 2 = 0 then 1 else -1) * t| ≤ |(if a % 2 = 0 then 1 else -1) * t| -/ split_ifs at * <;> grind

theorem binom_sum (h : n ≤ m) (γ : ℕ → ℝ) (u v : ℝ) :
    ∑ k ∈ range n, γ k * (u + v) ^ k = ∑ d ∈ range m, ∑ e ∈ range (n - d), γ (e + d) * (e + d).choose d * u ^ d * v ^ e := by
  rw [← sum_subset (range_mono h) (by simp +contextual), ← sum_range_diag_flip]
  --> ⊢ ∑ k ∈ range n, γ k * (u + v) ^ k = ∑ m ∈ range n, ∑ k ∈ range (m + 1), γ (m - k + k) * ↑((m - k + k).choose k) * u ^ k * v ^ (m - k)
  simp only [add_pow, mul_sum]
  --> ⊢ ∑ x ∈ range n, ∑ i ∈ range (x + 1), γ x * (u ^ i * v ^ (x - i) * ↑(x.choose i)) = …
  congr! 2 with k _ d hd
  --> k : ℕ;  a✝ : k ∈ range n;  d : ℕ;  hd : d ∈ range (k + 1)
  --> ⊢ γ k * (u ^ d * v ^ (k - d) * ↑(k.choose d)) = γ (k - d + d) * ↑((k - d + d).choose d) * u ^ d * v ^ (k - d)
  rw [Nat.sub_add_cancel (mem_range_succ_iff.1 hd)]; /-> ⊢ γ k * (u ^ d * v ^ (k - d) * ↑(k.choose d)) = γ k * ↑(k.choose d) * u ^ d * v ^ (k - d) -/ ring

theorem sum_degree (h : 16 ≤ m) (f : ℕ → ℕ → ℕ → ℝ) (g : ℕ → ℝ) :
    ∑ d ∈ range m, ∑ a ∈ range (n - d), ∑ b ∈ range (n - d - a), f d a b * ∑ r ∈ range nB with w_d r = d, g r =
      ∑ r ∈ range nB, ∑ a ∈ range (n - w_d r), ∑ b ∈ range (n - w_d r - a), f (w_d r) a b * g r := by
  simp only [← sum_mul]
  --> ⊢ ∑ x ∈ range m, (∑ i ∈ range (n - x), ∑ i_1 ∈ range (n - x - i), f x i i_1) * ∑ r ∈ range nB with w_d r = x, g r = ∑ x ∈ range nB, (∑ i ∈ range (n - w_d x), ∑ i_1 ∈ range (n - w_d x - i), f (w_d x) i i_1) * g x
  rw [← sum_fiberwise_of_maps_to (s := range nB) (t := range m) (g := w_d) fun r _ => by simp [w_d]; /-> r : ℕ;  x✝ : r ∈ range nB  ⊢ w_B r / 1048576 % 16 < m -/ omega]
  --> ⊢ … = ∑ j ∈ range m, ∑ i ∈ range nB with w_d i = j, (∑ i_1 ∈ range (n - w_d i), ∑ i_2 ∈ range (n - w_d i - i_1), f (w_d i) i_1 i_2) * g i
  exact sum_congr rfl fun d _ => (mul_sum ..).trans (sum_congr rfl (by simp +contextual))

theorem moments_le {r : ℕ} {s : ℕ → ℕ} (hm : 8 ∣ m) (hR : ∀ i, R i < 4294967296) (hn : n ≤ 14) (h : a + b + w_d r < n) (hu : |u| ≤ 1) :
    2 ^ 31 * ∑ i ∈ range m, un (R ((nB + w_rank a b (w_d r)) * m + i)) * un (R (r * m + i)) * (s (a + b + w_d r) * u) ≤
      sv (w_moments n nB m s R ((r * 16 + a) * 16 + b)) * u + ((m / 524288 + 2) * s (a + b + w_d r) : ℕ) := by
  lets w_moments n nB m s R with A block total dot f
  --> block : ℕ → ℕ → ℕ;  total : ℕ → ℕ;  dot : ℕ → ℕ → ℕ;  f : ℕ → ℕ → ℕ → ℕ
  --> ⊢ … ≤ sv (e_tab (nB * 256) (fun p => f (p / 16 / 16) (p / 16 % 16) (p % 16)) ((r * 16 + a) * 16 + b)) * u + …
  simp only [tab_eq, index (show a < 16 by omega), index (show b < 16 by omega), f, if_pos h, ← sum_mul, sv, w_times, half_flip, sign_mk, dot, w_cutoff]
  generalize nB + _ = t, s _ = k
  --> t k : ℕ
  --> ⊢ 2 ^ 31 * ((∑ i ∈ range m, un (R (t * m + i)) * un (R (r * m + i))) * (↑k * u)) ≤ m_sign (e_sm (∑ x ∈ range (m / 8), block (t * m + x * 8) (r * m + x * 8) + m * 1125899906842624) ((total t + total r) * 524288)) * ↑(e_sm (∑ x ∈ range (m / 8), block (t * m + x * 8) (r * m + x * 8) + m * 1125899906842624) ((total t + total r) * 524288) / 2 / 524288 * k) * u + ↑((m / 524288 + 2) * k)
  have e (a b) : block a b = ∑ i ∈ range 8, R (a + i) * R (b + i) / 4096 := by
    simp only [block, A, late_zero, Nat.sub_zero, Nat.mod_eq_of_lt (hR _)]; rw [← sum_range_reflect]; /-> ⊢ R (a + 7) * R (b + 7) / 4096 + (R (a + 7 - 1) * R (b + 7 - 1) / 4096 + (R (a + 7 - 2) * R (b + 7 - 2) / 4096 + (R (a + 7 - 3) * R (b + 7 - 3) / 4096 + (R (a + 7 - 4) * R (b + 7 - 4) / 4096 + (R (a + 7 - 5) * R (b + 7 - 5) / 4096 + (R (a + 7 - 6) * R (b + 7 - 6) / 4096 + (R (a + 7 - 7) * R (b + 7 - 7) / 4096 + 0))))))) = ∑ j ∈ range 8, R (a + (8 - 1 - j)) * R (b + (8 - 1 - j)) / 4096 -/ rfl
  simp only [e, add_assoc, ← sum_mul_range _ _ fun i => R (t * m + i) * R (r * m + i) / 4096, Nat.div_mul_cancel hm, total, A, late_zero, Nat.sub_zero, tab_eq]
  --> ⊢ … ≤ m_sign (e_sm (∑ x ∈ range m, R (t * m + x) * R (r * m + x) / 4096 + m * 1125899906842624) ((∑ x ∈ range m, R (t * m + x) + ∑ x ∈ range m, R (r * m + x)) * 524288)) * ↑(e_sm (∑ x ∈ range m, R (t * m + x) * R (r * m + x) / 4096 + m * 1125899906842624) ((∑ x ∈ range m, R (t * m + x) + ∑ x ∈ range m, R (r * m + x)) * 524288) / 2 / 524288 * k) * u + ↑((m / 524288 + 2) * k)
  generalize hc : e_sm _ _ = c
  --> c : ℕ
  --> hc : e_sm (∑ x ∈ range m, R (t * m + x) * R (r * m + x) / 4096 + m * 1125899906842624) ((∑ x ∈ range m, R (t * m + x) + ∑ x ∈ range m, R (r * m + x)) * 524288) = c
  --> ⊢ … ≤ m_sign c * ↑(c / 2 / 524288 * k) * u + ↑((m / 524288 + 2) * k)
  have : |sv c - 2 ^ 50 * ∑ i ∈ range m, un (R (t * m + i)) * un (R (r * m + i))| ≤ ∑ _ ∈ range m, 1 := by
    rw [← hc, sv_sm, show m * 1125899906842624 = ∑ _ ∈ range m, 1125899906842624 by simp]
    --> ⊢ |↑(∑ x ∈ range m, R (t * m + x) * R (r * m + x) / 4096 + ∑ x ∈ range m, 1125899906842624) - ↑((∑ x ∈ range m, R (t * m + x) + ∑ x ∈ range m, R (r * m + x)) * 524288) - …| ≤ ∑ x ∈ range m, 1
    simp only [← sum_add_distrib, sum_mul, mul_sum, Nat.cast_sum, ← sum_sub_distrib]
    --> ⊢ |∑ x ∈ range m, (↑(… + 1125899906842624) - ↑((R (t * m + x) + R (r * m + x)) * 524288) - 2 ^ 50 * (un (R (t * m + x)) * un (R (r * m + x))))| ≤ ∑ x ∈ range m, 1
    refine abs_sum_le fun i _ => (sign_div 1 (R (t * m + i) * R (r * m + i)) 4096).trans_eq' (congrArg _ ?_)
    --> i : ℕ;  x✝ : i < m
    --> ⊢ m_sign 1 * ↑(R (t * m + i) * R (r * m + i)) / ↑4096 - m_sign 1 * ↑(R (t * m + i) * R (r * m + i) / 4096) = ↑(R (t * m + i) * R (r * m + i) / 4096 + 1125899906842624) - ↑((R (t * m + i) + R (r * m + i)) * 524288) - 2 ^ 50 * (un (R (t * m + i)) * un (R (r * m + i)))
    push_cast [un, m_sign_one]; /-> ⊢ -1 * (↑(R (t * m + i)) * ↑(R (r * m + i))) / 4096 - -1 * … = ↑(R (t * m + i) * R (r * m + i) / 4096) + 1125899906842624 - (↑(R (t * m + i)) + ↑(R (r * m + i))) * 524288 - 2 ^ 50 * ((↑(R (t * m + i)) - 2147483648) / 2 ^ 31 * ((↑(R (r * m + i)) - 2147483648) / 2 ^ 31)) -/ ring
  --> this : |sv c - 2 ^ 50 * ∑ i ∈ range m, un (R (t * m + i)) * un (R (r * m + i))| ≤ ∑ x ∈ range m, 1
  rw [abs_sub_comm, sum_const, card_range, nsmul_one, sv] at this
  --> this : |2 ^ 50 * ∑ i ∈ range m, un (R (t * m + i)) * un (R (r * m + i)) - m_sign c * ↑(c / 2)| ≤ ↑m
  have p := mul_le_abs (sign_div c (c / 2) 524288) hu
  --> p : (m_sign c * ↑(c / 2) / ↑524288 - m_sign c * ↑(c / 2 / 524288)) * u ≤ 1
  push_cast
  --> ⊢ … ≤ m_sign c * (↑(c / 2 / 524288) * ↑k) * u + (↑(m / 524288) + 2) * ↑k
  linear_combination (k : ℝ) * (mul_le_abs this hu / 2 ^ 19 + p + (div_real m 524288).2)

theorem kept_le (s : ℕ → ℕ) (h : n2 ≤ k) : w_kept n n2 nB m s R ≤ 2 ^ 31 * ∑ i ∈ range m, ∑ d ∈ range k, ∑ a ∈ range (n - d), ∑ b ∈ range (n - d - a),
    |un (R ((nB + w_rank a b d) * m + i))| * s (a + b + d) * ∑ r ∈ range nB with w_d r = d, |un (R (r * m + i))| := by
  grw [sum_comm, ← sum_le_sum_of_subset_of_nonneg (range_mono h) fun _ _ _ => by positivity]
  --> ⊢ ↑(w_kept n n2 nB m s R) ≤ 2 ^ 31 * ∑ i ∈ range n2, ∑ x ∈ range m, ∑ a ∈ range (n - i), ∑ b ∈ range (n - i - a), |un (R ((nB + w_rank a b i) * m + x))| * ↑(s (a + b + i)) * ∑ r ∈ range nB with w_d r = i, |un (R (r * m + x))|
  simp only [w_kept, Nat.cast_sum, sum_comm (s := range m), mul_sum _ _ (2 ^ 31 : ℝ)]
  refine sum_le_sum fun d _ => sum_le_sum fun a _ => sum_le_sum fun b _ => ?_
  --> d : ℕ;  x✝² : d ∈ range n2;  a : ℕ;  x✝¹ : a ∈ range (n - d);  b : ℕ;  x✝ : b ∈ range (n - d - a)
  --> ⊢ ↑((∑ i ∈ range m, w_dist (R ((nB + w_rank a b d) * m + i)) 2147483648 * e_tab (n2 * m) (fun p => ∑ r ∈ range (min (w_nB (p / m + 1)) nB), if w_d r = p / m then w_dist (R (r * m + p % m)) 2147483648 else 0) (d * m + i) / 4096) / 524288 * s (a + b + d)) ≤ ∑ i ∈ range m, 2 ^ 31 * (|un (R ((nB + w_rank a b d) * m + i))| * ↑(s (a + b + d)) * ∑ r ∈ range nB with w_d r = d, |un (R (r * m + i))|)
  grw [Nat.cast_mul, Nat.cast_div_le, Nat.cast_sum, sum_div, sum_mul]
  --> ⊢ ∑ i ∈ range m, ↑(… / 4096) / ↑524288 * ↑(s (a + b + d)) ≤ …
  refine sum_le_sum fun i hi => ?_
  --> i : ℕ;  hi : i ∈ range m
  --> ⊢ ↑(w_dist (R ((nB + w_rank a b d) * m + i)) 2147483648 * e_tab (n2 * m) (fun p => ∑ r ∈ range (min (w_nB (p / m + 1)) nB), if w_d r = p / m then w_dist (R (r * m + p % m)) 2147483648 else 0) (d * m + i) / 4096) / ↑524288 * ↑(s (a + b + d)) ≤ 2 ^ 31 * (|un (R ((nB + w_rank a b d) * m + i))| * ↑(s (a + b + d)) * ∑ r ∈ range nB with w_d r = d, |un (R (r * m + i))|)
  simp only [tab_eq, index (mem_range.1 hi), ← sum_filter]
  --> ⊢ ↑((… * ∑ x ∈ range (min (w_nB (d + 1)) nB) with w_d x = d, w_dist (R (x * m + i)) 2147483648) / 4096) / ↑524288 * ↑(s (a + b + d)) ≤ …
  grw [Nat.cast_div_le, sum_le_sum_of_subset (filter_subset_filter _ (range_mono (min_le_right ..)))]
  --> ⊢ ↑(… * ∑ x ∈ range nB with w_d x = d, w_dist (R (x * m + i)) 2147483648) / ↑4096 / ↑524288 * ↑(s (a + b + d)) ≤ …
  push_cast [cast_dist, un, abs_div, ← sum_div, abs_pow, abs_two]; /-> ⊢ (|↑(R ((nB + w_rank a b d) * m + i)) - 2147483648| * ∑ x ∈ range nB with w_d x = d, |↑(R (x * m + i)) - 2147483648|) / 4096 / 524288 * ↑(s (a + b + d)) ≤ 2 ^ 31 * (|↑(R ((nB + w_rank a b d) * m + i)) - 2147483648| / 2 ^ 31 * ↑(s (a + b + d)) * ((∑ i_1 ∈ range nB with w_d i_1 = d, |↑(R (i_1 * m + i)) - 2147483648|) / 2 ^ 31)) -/ linear_combination

variable [WpolyFacts]

theorem thin_kept (hy : ∀ j < 7, |y j| ≤ 1) (hx : ∑ j ∈ range 5, |x (2 + j)| ≤ 1) (n1 : nB ≤ 462)
    (h : ∀ r < nB, ∃ a, R r = w_put a ∧ Sh a (mono r x * (w_B r / 16777216 : ℕ))) (d : ℕ) :
    Kept ((∑ j ∈ range 5, x (2 + j) * y (2 + j)) ^ d) 1 (∑ r ∈ range nB with w_d r = d, un (R r) * mono r y) (∑ r ∈ range nB with w_d r = d, |un (R r)| * 1) := by
  let e r (j : Fin 5) := w_nib (w_B r) j
  generalize hs : {r ∈ range nB | w_d r = d} = s
  --> s : Finset ℕ;  hs : {r ∈ range nB | w_d r = d} = s
  --> ⊢ Kept ((∑ j ∈ range 5, x (2 + j) * y (2 + j)) ^ d) 1 (∑ r ∈ s, un (R r) * mono r y) (∑ r ∈ s, |un (R r)| * 1)
  replace hs (r) (h : r ∈ s) : r < nB ∧ w_d r = d := by simpa [← hs] using h
  have F (r h) := WpolyFacts.thin r ((hs r h).1.trans_le n1)
  --> F : ∀ r ∈ s, w_d r = ∑ j ∈ range 5, w_nib (w_B r) j ∧ ↑(w_B r / 16777216) * ∏ j ∈ range 5, ↑(w_nib (w_B r) j).factorial = ↑(w_d r).factorial ∧ (∀ s < 462, s = r ∨ ∑ j ∈ range 5, e_dist (w_nib (w_B r) j) (w_nib (w_B s) j) ≠ 0) ∧ w_d r < 7 ∧ w_nB (w_d r) ≤ r ∧ r < w_nB (w_d r + 1) ∧ if r < 11 then ∀ j < 5, w_nib (w_B r) j = if r = j + 1 then 1 else if r = j + 6 then 2 else 0 else 0 < w_d r
  have E (f : ℕ → ℝ) : (∑ j ∈ range 5, f j) ^ d = ∑ α ∈ piAntidiag univ d \ s.image e, Nat.multinomial univ α * ∏ j : Fin 5, f j ^ α j +
      ∑ r ∈ s, (∏ j ∈ range 5, f j ^ w_nib (w_B r) j) * (w_B r / 16777216 : ℕ) := by
    rw [sum_range, sum_pow_eq_sum_piAntidiag, ← sum_sdiff (s₁ := s.image e) (image_subset_iff.2 fun r h => mem_piAntidiag.2 ⟨(F r h).1.symm.trans (hs r h).2, by simp⟩),
      sum_image fun r h t k z => .symm (((F r h).2.2.1 t ((hs t k).1.trans_le n1)).neg_resolve_right (sum_eq_zero fun j hj => by
        --> r : ℕ;  h : r ∈ ↑s;  t : ℕ;  k : t ∈ ↑s;  z : e r = e t;  j : ℕ;  hj : j ∈ range 5
        --> ⊢ e_dist (w_nib (w_B r) j) (w_nib (w_B t) j) = 0
        simp [e_dist, show w_nib (w_B r) j = w_nib _ j from congrFun z ⟨j, mem_range.1 hj⟩]))]
    --> ⊢ ∑ x ∈ univ.piAntidiag d \ image e s, ↑(Nat.multinomial univ x) * ∏ i, f ↑i ^ x i + ∑ x ∈ s, ↑(Nat.multinomial univ (e x)) * ∏ i, f ↑i ^ e x i = …
    refine congrArg _ (sum_congr rfl fun r h => (mul_comm ..).trans (congrArg _ (mul_right_cancel₀ (by positivity) (.trans ?_ (F r h).2.1.symm))))
    --> r : ℕ;  h : r ∈ s
    --> ⊢ ↑(Nat.multinomial univ (e r)) * ∏ j ∈ range 5, ↑(w_nib (w_B r) j).factorial = ↑(w_d r).factorial
    rw [(F r h).1, mul_comm]; /-> ⊢ (∏ j ∈ range 5, ↑(w_nib (w_B r) j).factorial) * ↑(Nat.multinomial univ (e r)) = ↑(∑ j ∈ range 5, w_nib (w_B r) j).factorial -/ exact mod_cast Nat.multinomial_spec univ (e r)
  have K := Kept.sum fun r hr => have ⟨a, e, k⟩ := h r (hs r hr).1; (e ▸ k.put : Kept _ _ (un (R r)) |un (R r)|).mul (.self (abs_mono hy r))
  --> K : Kept (∑ i ∈ s, mono i x * ↑(w_B i / 16777216) * mono i y) (∑ i ∈ s, |mono i x * ↑(w_B i / 16777216)| * 1) (∑ i ∈ s, un (R i) * mono i y) (∑ i ∈ s, |un (R i)| * 1)
  refine Kept.mono ⟨?_, K.2⟩ (pow_le_one₀ (n := d) (by positivity) hx)
  --> ⊢ |… ^ d - ∑ r ∈ s, un (R r) * mono r y| ≤ (∑ j ∈ range 5, |x (2 + j)|) ^ d - ∑ r ∈ s, |un (R r)| * 1
  grw [E, E, add_sub_assoc, add_sub_assoc, abs_add_le, abs_sum_le_sum_abs]
  refine add_le_add ?_ ?_
  --> ⊢ ∑ i ∈ univ.piAntidiag d \ image e s, |↑(Nat.multinomial univ i) * ∏ j, (x (2 + ↑j) * y (2 + ↑j)) ^ i j| ≤ ∑ α ∈ univ.piAntidiag d \ image e s, ↑(Nat.multinomial univ α) * ∏ j, |x (2 + ↑j)| ^ α j
  · simp only [abs_mul, abs_prod, abs_pow, Nat.abs_cast]; gcongr with _ _ j; /-> i✝ : Fin 5 → ℕ;  a✝¹ : i✝ ∈ univ.piAntidiag d \ image e s;  j : Fin 5;  a✝ : j ∈ univ  ⊢ |x (2 + ↑j)| * |y (2 + ↑j)| ≤ |x (2 + ↑j)| -/ grw [hy _ (by omega), mul_one]
  --> ⊢ |∑ r ∈ s, (∏ j ∈ range 5, (x (2 + j) * y (2 + j)) ^ w_nib (w_B r) j) * ↑(w_B r / 16777216) - ∑ r ∈ s, un (R r) * mono r y| ≤ ∑ r ∈ s, (∏ j ∈ range 5, |x (2 + j)| ^ w_nib (w_B r) j) * ↑(w_B r / 16777216) - ∑ r ∈ s, |un (R r)| * 1
  simpa only [mono, abs_mul, abs_prod, abs_pow, Nat.abs_cast, mul_one, mul_pow, prod_mul_distrib, mul_right_comm _ (Nat.cast _ : ℝ)] using K.1

def form (x y : ℕ → ℝ) : ℝ := x 7 * ∑ j ∈ range 5, x (2 + j) * y (2 + j) + (x 0 * y 0 + x 1 * y 1)

theorem atom_kept {P G s : ℕ → ℕ} {γ : ℕ → ℝ} {nA : ℕ} (hy : ∀ j < 7, |y j| ≤ 1) (hx : ∑ j ∈ range 5, |x (2 + j)| ≤ 1) (n1 : nB ≤ 462) (hn : n ≤ 14) (hk : 16 ≤ k) (hi : i < m)
    (hR : w_features nB nA m P G = R) (hP : ∀ e, ∀ j < 9, Sh (P ((e * 9 + j) * m + i)) (x j ^ e)) (hG : ∀ k, Sh (G (k * m + i)) (γ k)) :
    Kept (∑ k ∈ range n, s k * γ k * form x y ^ k) (∑ k ∈ range n, |s k * γ k| * (|x 7| + (|x 0| + |x 1|)) ^ k)
      (∑ r ∈ range nB, ∑ a ∈ range (n - w_d r), ∑ b ∈ range (n - w_d r - a),
        un (R ((nB + w_rank a b (w_d r)) * m + i)) * un (R (r * m + i)) * (s (a + b + w_d r) * (y 1 ^ b * (y 0 ^ a * mono r y))))
      (∑ d ∈ range k, ∑ a ∈ range (n - d), ∑ b ∈ range (n - d - a), |un (R ((nB + w_rank a b d) * m + i))| * s (a + b + d) * ∑ r ∈ range nB with w_d r = d, |un (R (r * m + i))|) := by
  simp only [w_features, late_zero, Nat.sub_zero, tab_eq] at hR
  replace hR (r) := (congrFun hR (r * m + i)).symm
  simp only [index hi] at hR
  have T := thin_kept (R := fun r => R (r * m + i)) hy hx n1 fun r h => ⟨_, by rw [hR, if_pos h], Sh.times (by
    --> r : ℕ;  h : r < nB
    --> ⊢ Sh (w_mul (P ((w_B r / 1 % 16 * 9 + 2) * m + i)) (w_mul (P ((w_B r / 16 % 16 * 9 + 3) * m + i)) (w_mul (P ((w_B r / 256 % 16 * 9 + 4) * m + i)) (w_mul (P ((w_B r / 4096 % 16 * 9 + 5) * m + i)) (P ((w_B r / 65536 % 16 * 9 + 6) * m + i)))))) (mono r x)
    simp only [mono, prod_range_succ, prod_range_zero, one_mul, mul_assoc]
    --> ⊢ Sh … (x (2 + 0) ^ w_nib (w_B r) 0 * (x (2 + 1) ^ w_nib (w_B r) 1 * (x (2 + 2) ^ w_nib (w_B r) 2 * (x (2 + 3) ^ w_nib (w_B r) 3 * x (2 + 4) ^ w_nib (w_B r) 4))))
    iterate 4 refine .mul (hP _ _ (by simp)) ?_
    --> ⊢ Sh (P ((w_B r / 65536 % 16 * 9 + 6) * m + i)) (x (2 + 4) ^ w_nib (w_B r) 4)
    exact hP _ _ (by simp)) _⟩
  --> T : ∀ (d : ℕ), Kept ((∑ j ∈ range 5, x (2 + j) * y (2 + j)) ^ d) 1 (∑ r ∈ range nB with w_d r = d, un (R (r * m + i)) * mono r y) (∑ r ∈ range nB with w_d r = d, |un (R (r * m + i))| * 1)
  have A (d a b) (h : b ∈ range (n - d - a)) : let u := x 0 ^ a * x 1 ^ b * x 7 ^ d * ((a + b + d).choose d * (a + b).choose a) * γ (a + b + d)
      Kept u |u| (un (R ((nB + w_rank a b d) * m + i))) |un (R ((nB + w_rank a b d) * m + i))| := by
    rw [mem_range] at h
    --> h : b < n - d - a
    obtain ⟨e0, e1, e2, e5, e⟩ := (WpolyFacts.thick a (by omega) b (by omega) d (by omega)).resolve_left (by omega)
    --> e0 : w_nib (w_A (w_rank a b d)) 0 = a;  e1 : w_nib (w_A (w_rank a b d)) 1 = b
    --> e2 : w_nib (w_A (w_rank a b d)) 2 = d;  e5 : w_nib (w_A (w_rank a b d)) 5 = a + b + d
    --> e : ↑(w_A (w_rank a b d) / 16777216) * (↑a.factorial * ↑b.factorial * ↑d.factorial) = ↑(a + b + d).factorial
    simp only [w_nib, Nat.reducePow] at e0 e1 e2 e5
    --> e0 : w_A (w_rank a b d) / 1 % 16 = a;  e1 : w_A (w_rank a b d) / 16 % 16 = b
    --> e2 : w_A (w_rank a b d) / 256 % 16 = d;  e5 : w_A (w_rank a b d) / 1048576 % 16 = a + b + d
    rw [hR, if_neg (by omega), Nat.add_sub_cancel_left, e0, e1, e2, e5, show ((a + b + d).choose d * _ : ℝ) = (w_A (w_rank a b d) / 16777216 : ℕ) by
      rw [← Nat.choose_symm_add, Nat.cast_add_choose, Nat.cast_add_choose, ← e]; /-> ⊢ ↑(w_A (w_rank a b d) / 16777216) * (↑a.factorial * ↑b.factorial * ↑d.factorial) / (↑(a + b).factorial * ↑d.factorial) * (↑(a + b).factorial / (↑a.factorial * ↑b.factorial)) = ↑(w_A (w_rank a b d) / 16777216) -/ field_simp]
    exact (((((hP _ _ (by simp)).mul (hP _ _ (by simp))).mul (hP _ _ (by simp))).times _).mul (hG _)).put
  convert Kept.sum (s := range k) fun d _ => .sum (s := range (n - d)) fun a _ => .sum fun b h => (((A d a b h).mul (.self (Nat.abs_cast (s (a + b + d))).le)).mul
    (.self (abs_mul_le (abs_pow_le (hy 0 (by simp)) a) (abs_pow_le (hy 1 (by simp)) b)))).mul (T d) using 1
  --> ⊢ ∑ k ∈ range n, ↑(s k) * γ k * form x y ^ k = ∑ i ∈ range k, ∑ i_1 ∈ range (n - i), ∑ i_2 ∈ range (n - i - i_1), x 0 ^ i_1 * x 1 ^ i_2 * x 7 ^ i * (↑((i_1 + i_2 + i).choose i) * ↑((i_1 + i_2).choose i_1)) * γ (i_1 + i_2 + i) * ↑(s (i_1 + i_2 + i)) * (y 0 ^ i_1 * y 1 ^ i_2) * (∑ j ∈ range 5, x (2 + j) * y (2 + j)) ^ i
  iterate 2
    refine (binom_sum (by omega) ..).trans (sum_congr rfl fun d _ => (binom_sum le_rfl ..).trans (sum_congr rfl fun a _ => sum_congr rfl fun b _ => ?_))
    simp only [add_comm b, abs_mul, abs_pow, Nat.abs_cast, mul_pow]; ring
  --> ⊢ ∑ r ∈ range nB, … = ∑ i_1 ∈ range k, ∑ i_2 ∈ range (n - i_1), ∑ i_3 ∈ range (n - i_1 - i_2), un (R ((nB + w_rank i_2 i_3 i_1) * m + i)) * ↑(s (i_2 + i_3 + i_1)) * (y 0 ^ i_2 * y 1 ^ i_3) * ∑ r ∈ range nB with w_d r = i_1, un (R (r * m + i)) * mono r y
  · rw [sum_degree hk]; congr! 3; /-> a✝² : x✝² ∈ range nB;  a✝¹ : x✝¹ ∈ range (n - w_d x✝²);  a✝ : x✝ ∈ range (n - w_d x✝² - x✝¹)  ⊢ un (R ((nB + w_rank x✝¹ x✝ (w_d x✝²)) * m + i)) * un (R (x✝² * m + i)) * (↑(s (x✝¹ + x✝ + w_d x✝²)) * (y 1 ^ x✝ * (y 0 ^ x✝¹ * mono x✝² y))) = un (R ((nB + w_rank x✝¹ x✝ (w_d x✝²)) * m + i)) * ↑(s (x✝¹ + x✝ + w_d x✝²)) * (y 0 ^ x✝¹ * y 1 ^ x✝) * (un (R (x✝² * m + i)) * mono x✝² y) -/ ring
  --> ⊢ ∑ d ∈ range k, … = ∑ i_1 ∈ range k, ∑ i_2 ∈ range (n - i_1), ∑ i_3 ∈ range (n - i_1 - i_2), |un (R ((nB + w_rank i_2 i_3 i_1) * m + i))| * ↑(s (i_2 + i_3 + i_1)) * 1 * ∑ r ∈ range nB with w_d r = i_1, |un (R (r * m + i))| * 1
  simp only [mul_one]

theorem series_le {q : ℕ} {I M : ℕ → ℕ} {x : ℕ → ℕ → ℝ} (hy : ∀ j < 7, |y j| ≤ 1) (hm : 8 ∣ m) (hn : n ≤ 14) (n1 : nB ≤ 462) (e : w_series q m n n2 nB I V = M)
    (H : ∀ i < m, (∀ j < 9, Sh (V (j * m + i)) (x i j)) ∧ ∑ j ∈ range 5, |x i (2 + j)| ≤ 1 ∧ |x i 7| + (|x i 0| + |x i 1|) = 1 ∧
      ∃ a b, V (8 * m + i) = w_quo (2 * a) b ∧ x i 8 = a / b ∧ a ≤ b) :
    ∑ i ∈ range m, ∑ k ∈ range n, sv (e_c (q * m_maxA + i / 8)) * sv (w_coef (I i * 256 + n * 16 + k)) / 2 ^ 31 * (x i 8 * form (x i) y) ^ k ≤ tube n nB M y + M (nB * 256) := by
  delta w_series at e
  extract_lets P c g G s R T kept lost at e
  --> P c : ℕ → ℕ;  g : ℕ → ℕ → ℕ;  G s R T : ℕ → ℕ;  kept lost : ℕ
  --> e : (fun p => if p < nB * 256 then T p else lost) = M
  let γ i k := sv (c i) * sv (g k i) / 2 ^ 62 * x i 8 ^ k
  have ix (e j i) : (e * 9 + j) * m + i = e * (9 * m) + (j * m + i) := by ring
  have full (c g) : w_full c g = c / 2 * (g / 2) / 2147483648 := by rw [w_full, emul_eq, mul_comm _ (g / 2), ← emul_eq (g / 2), e_mul]; /-> ⊢ c / 2 * (g / 2 / 2147483648) + c / 2 * (g / 2 % 2147483648) / 2147483648 = g / 2 / 2147483648 * (c / 2) + g / 2 % 2147483648 * (c / 2) / 2147483648 -/ ring_nf
  have hG {i} (hi : i < m) (k) : G (k * m + i) = w_full (c i) (g k i) * (P (k * (9 * m) + (8 * m + i)) / 2) / 2147483648 := by simp only [G, tab_eq, index hi, ix, emul_eq]
  have hs {i} (hi : i < m) (k) : s k * (γ i k / s k) = γ i k := mul_div_cancel₀ _ (Nat.cast_ne_zero.2 (Nat.ne_zero_of_lt (le_wmaxs (fun i => G (k * m + i) / 2147483648 + 1) hi)))
  have hP {i} (hi : i < m) (e j hj) : Sh (P _) _ := ((H i hi).1 j hj).pow (index_lt hj hi) e
  --> hP : ∀ {i : ℕ}, i < m → ∀ (e j : ℕ), j < 9 → Sh (P (e * (9 * m) + (j * m + i))) (x i j ^ e)
  have x0 {i} (hi : i < m) : 0 ≤ x i 8 := by obtain ⟨-, -, -, a, b, -, e, -⟩ := H i hi; rw [e]; /-> a b : ℕ;  e : x i 8 = ↑a / ↑b  ⊢ 0 ≤ ↑a / ↑b -/ positivity
  have K := Kept.sum (s := range m) fun i hi => have hi := mem_range.1 hi
    atom_kept (R := R) (s := s) (γ := fun k => γ i k / s k) hy (H i hi).2.1 n1 hn (Nat.le_add_left 16 n2) hi rfl (fun e j => ix .. ▸ hP hi e j) fun k => by
      --> i : ℕ;  hi✝ : i ∈ range m;  hi : i < m;  k : ℕ
      --> ⊢ Sh (e_tab (n * m) (fun p => G p / s (p / m) * 2 + (c (p % m) + g (p / m) (p % m)) % 2) (k * m + i)) (γ i k / ↑(s k))
      simp only [tab_eq, index hi]
      --> ⊢ Sh (G (k * m + i) / s k * 2 + (c i + g k i) % 2) (γ i k / ↑(s k))
      have := le_trans (hP hi k 8 (by simp)) (le_abs_self _)
      --> this : ↑(P (k * (9 * m) + (8 * m + i)) / 2) ≤ |2 ^ 31 * (m_sign (P (k * (9 * m) + (8 * m + i))) * x i 8 ^ k)|
      simp only [abs_mul, abs_m_sign, abs_pow, abs_of_nonneg (x0 hi), abs_two] at this
      --> this : ↑(P (k * (9 * m) + (8 * m + i)) / 2) ≤ 2 ^ 31 * (1 * x i 8 ^ k)
      apply sh_mk
      --> ⊢ ↑(G (k * m + i) / s k) ≤ 2 ^ 31 * (m_sign (c i + g k i) * (γ i k / ↑(s k)))
      grw [Nat.cast_div_le, hG hi, Nat.cast_div_le, Nat.cast_mul, full, Nat.cast_div_le, this, m_sign_add]
      --> ⊢ ↑(c i / 2 * (g k i / 2)) / ↑2147483648 * (2 ^ 31 * (1 * x i 8 ^ k)) / ↑2147483648 / ↑(s k) ≤ 2 ^ 31 * (m_sign (c i) * m_sign (g k i) * (γ i k / ↑(s k)))
      push_cast [γ, sv, m_sign]; /-> ⊢ ↑(c i / 2) * ↑(g k i / 2) / 2147483648 * (2 ^ 31 * (1 * x i 8 ^ k)) / 2147483648 / ↑(s k) ≤ 2 ^ 31 * (((if c i % 2 = 0 then 1 else -1) * if g k i % 2 = 0 then 1 else -1) * ((if c i % 2 = 0 then 1 else -1) * ↑(c i / 2) * ((if g k i % 2 = 0 then 1 else -1) * ↑(g k i / 2)) / 2 ^ 62 * x i 8 ^ k / ↑(s k))) -/ split_ifs <;> linear_combination
  have a : 2 ^ 31 * ∑ i ∈ range m, ∑ k ∈ range n, |s k * (γ i k / s k)| * (|x i 7| + (|x i 0| + |x i 1|)) ^ k ≤
      (∑ i ∈ range m, ∑ k ∈ range n, (G (k * m + i) + (w_full (c i) (g k i) / 1073741824 + 1) * k + 2) : ℕ) := by
    simp only [mul_sum, Nat.cast_sum]
    --> ⊢ ∑ x_1 ∈ range m, ∑ i ∈ range n, 2 ^ 31 * (|↑(s i) * (γ x_1 i / ↑(s i))| * (|x x_1 7| + (|x x_1 0| + |x x_1 1|)) ^ i) ≤ ∑ x ∈ range m, ∑ x_1 ∈ range n, ↑(G (x_1 * m + x) + (w_full (c x) (g x_1 x) / 1073741824 + 1) * x_1 + 2)
    gcongr with i hi k
    --> i : ℕ;  hi : i ∈ range m;  k : ℕ;  a✝ : k ∈ range n
    --> ⊢ 2 ^ 31 * (|↑(s k) * (γ i k / ↑(s k))| * (|x i 7| + (|x i 0| + |x i 1|)) ^ k) ≤ ↑(G (k * m + i) + (w_full (c i) (g k i) / 1073741824 + 1) * k + 2)
    rw [mem_range] at hi
    --> hi : i < m
    obtain ⟨-, -, one, a, b, v, e, le⟩ := H i hi
    --> one : |x i 7| + (|x i 0| + |x i 1|) = 1;  a b : ℕ;  v : V (8 * m + i) = w_quo (2 * a) b
    --> e : x i 8 = ↑a / ↑b;  le : a ≤ b
    have x1 : x i 8 ≤ 1 := e ▸ div_le_one_of_le₀ (by simpa) (by simp)
    have d := div_real (2 * a / 2 * 2 ^ 31) b
    --> d : ↑(2 * a / 2 * 2 ^ 31 / b) ≤ ↑(2 * a / 2 * 2 ^ 31) / ↑b ∧ ↑(2 * a / 2 * 2 ^ 31) / ↑b ≤ ↑(2 * a / 2 * 2 ^ 31 / b) + 1
    rw [← half_flip (_ / b) (2 * a), ← quo_eq, ← v, show (_ / b : ℝ) = 2 ^ 31 * x i 8 by simp [e]; ring] at d
    --> d : ↑(V (8 * m + i) / 2) ≤ 2 ^ 31 * x i 8 ∧ 2 ^ 31 * x i 8 ≤ ↑(V (8 * m + i) / 2) + 1
    have p : _ ≤ ((P _ / 2 : ℕ) : ℝ) + _ := pow_le (k := k) d.2 d.1 x1 (index_lt (by simp) hi)
    --> p : 2 ^ 31 * x i 8 ^ k ≤ ↑(P (k * (9 * m) + (8 * m + i)) / 2) + 2 * ↑k
    have f := full .. ▸ (div_real (c i / 2 * (g k i / 2)) 2147483648).2
    --> f : ↑(c i / 2 * (g k i / 2)) / ↑2147483648 ≤ ↑(w_full (c i) (g k i)) + 1
    rw [hs hi, one, hG hi]
    --> ⊢ 2 ^ 31 * (|γ i k| * 1 ^ k) ≤ ↑(w_full (c i) (g k i) * (P (k * (9 * m) + (8 * m + i)) / 2) / 2147483648 + … + 2)
    generalize w_full _ _ = F, P _ / 2 = Q at *
    --> F Q : ℕ;  p : 2 ^ 31 * x i 8 ^ k ≤ ↑Q + 2 * ↑k;  f : ↑(c i / 2 * (g k i / 2)) / ↑2147483648 ≤ ↑F + 1
    --> ⊢ 2 ^ 31 * (|γ i k| * 1 ^ k) ≤ ↑(F * Q / 2147483648 + (F / 1073741824 + 1) * k + 2)
    have u := add_le_add (div_real (F * Q) 2147483648).2 (mul_le_mul_of_nonneg_left (div_real F 1073741824).2 k.cast_nonneg)
    --> u : ↑(F * Q) / ↑2147483648 + ↑k * (↑F / ↑1073741824) ≤ ↑(F * Q / 2147483648) + 1 + ↑k * (↑(F / 1073741824) + 1)
    replace x0 := x0 hi
    --> x0 : 0 ≤ x i 8
    push_cast [γ, abs_mul, abs_div, abs_pow, abs_sv, abs_of_nonneg x0, abs_two] at u f ⊢
    --> u : ↑F * ↑Q / 2147483648 + ↑k * (↑F / 1073741824) ≤ ↑(F * Q / 2147483648) + 1 + ↑k * (↑(F / 1073741824) + 1)
    --> f : ↑(c i / 2) * ↑(g k i / 2) / 2147483648 ≤ ↑F + 1
    --> ⊢ 2 ^ 31 * (↑(c i / 2) * ↑(g k i / 2) / 2 ^ 62 * x i 8 ^ k * 1 ^ k) ≤ ↑(F * Q / 2147483648) + (↑(F / 1073741824) + 1) * ↑k + 2
    linear_combination u + x i 8 ^ k * f + (F : ℝ) / 2 ^ 31 * p + pow_le_one₀ (n := k) x0 x1
  have b := sum_le_sum (s := range nB) fun r hr => sum_le_sum (s := range (n - w_d r)) fun a _ => sum_le_sum (s := range (n - w_d r - a)) fun b hb =>
    have hr := mem_range.1 hr; have hb := mem_range.1 hb
    (show w_moments n nB m s R ((r * 16 + a) * 16 + b) = M ((r * 16 + a) * 16 + b) from e ▸ (if_pos (by omega)).symm) ▸ moments_le (R := R) hm (fun _ => put_lt) hn (by omega)
      (abs_mul_le (abs_pow_le (hy 1 (by simp)) b) (abs_mul_le (abs_pow_le (hy 0 (by simp)) a) (abs_mono hy r)))
  simp only [← mul_sum _ _ (2 ^ 31 : ℝ), sum_add_distrib, ← Nat.cast_sum, sum_comm (t := range m)] at b
  rw [show M (nB * 256) = lost by simp [← e]]
  --> ⊢ … ≤ tube n nB M y + ↑lost
  unfold lost kept
  --> ⊢ … ≤ tube n nB M y + ↑(∑ i ∈ range m, ∑ k ∈ range n, (G (k * m + i) + (w_full (c i) (g k i) / 1073741824 + 1) * k + 2) + ∑ r ∈ range nB, ∑ a ∈ range (n - w_d r), ∑ b ∈ range (n - w_d r - a), (m / 524288 + 2) * s (a + b + w_d r) - w_kept n n2 nB m s R)
  grw [← sub_le_cast, Nat.cast_add, ← a, kept_le s (Nat.le_add_right n2 16)]
  --> ⊢ … ≤ tube n nB M y + (2 ^ 31 * ∑ i ∈ range m, ∑ k ∈ range n, |↑(s k) * (γ i k / ↑(s k))| * (|x i 7| + (|x i 0| + |x i 1|)) ^ k + ↑(∑ r ∈ range nB, …) - 2 ^ 31 * ∑ i ∈ range m, ∑ d ∈ range (n2 + 16), ∑ a ∈ range (n - d), ∑ b ∈ range (n - d - a), |un (R ((nB + w_rank a b d) * m + i))| * ↑(s (a + b + d)) * ∑ r ∈ range nB with w_d r = d, |un (R (r * m + i))|)
  trans 2 ^ 31 * ∑ i ∈ range m, ∑ k ∈ range n, s k * (γ i k / s k) * form (x i) y ^ k
  --> ⊢ … ≤ 2 ^ 31 * ∑ i ∈ range m, ∑ k ∈ range n, ↑(s k) * (γ i k / ↑(s k)) * form (x i) y ^ k
  · simp only [mul_sum]; gcongr 2 with i hi k; rw [hs (mem_range.1 hi)]; unfold γ c g; /-> i : ℕ;  hi : i ∈ range m;  k : ℕ;  a✝ : k ∈ range n  ⊢ … ≤ 2 ^ 31 * (sv (e_c (q * m_maxA + i / 8)) * sv (w_coef (I i * 256 + n * 16 + k)) / 2 ^ 62 * x i 8 ^ k * form (x i) y ^ k) -/ linear_combination
  --> ⊢ 2 ^ 31 * ∑ i ∈ range m, ∑ k ∈ range n, ↑(s k) * (γ i k / ↑(s k)) * form (x i) y ^ k ≤ …
  simp only [tube, sum_mul, mul_assoc (sv _), ← mul_sum _ _ (2 ^ 31 : ℝ)]
  --> ⊢ … ≤ ∑ x ∈ range nB, ∑ x_1 ∈ range (n - w_d x), ∑ x_2 ∈ range (n - w_d x - x_1), sv (M ((x * 16 + x_1) * 16 + x_2)) * (y 1 ^ x_2 * (y 0 ^ x_1 * mono x y)) + …
  linear_combination b + 2 ^ 31 * le_of_abs_le K.1

end
end SG.Win
end

section -- Win.Major
/-! The majorant lies above `-rEnd` on the frame. -/

namespace SG.Win
open Numerics Finset Problem Function
open SG.Bound (every sum_mul_range div_near late_zero)
set_option maxHeartbeats 200000
set_option maxRecDepth 10000
set_option autoImplicit false
noncomputable section

open SG.Bound (ch)
variable {I n i q : ℕ} {t : ℝ} {Fr : ℕ → ℕ} {y : ℕ → ℝ} [WpolyFacts]

theorem cheb_near {q : ℝ} (q0 : 0 < q) (q1 : q < 1) (t0 : -1 ≤ t) (t1 : t ≤ 1) (n0 : 0 < n) (n1 : n ≤ 16) :
    |-Real.log (1 + q ^ 2 - 2 * q * t) / 2 - ∑ m ∈ range n, q ^ m / m * ch t m| ≤ q ^ n / n / (1 - q) := by
  rw [← Real.cos_arccos t0 t1, sum_congr rfl fun m h => congrArg _ (Bound.ch_cos _ ((mem_range.1 h).trans_le n1))]
  --> ⊢ |-Real.log (1 + q ^ 2 - 2 * q * Real.cos (Real.arccos t)) / 2 - ∑ m ∈ range n, q ^ m / ↑m * Real.cos (↑m * Real.arccos t)| ≤ q ^ n / ↑n / (1 - q)
  refine ((hasSum_nat_add_iff' n).2 (Bound.log_series q0.le q1 _)).norm_le_of_bounded ((hasSum_geometric_of_lt_one q0.le q1).mul_left _) fun m => ?_
  --> m : ℕ  ⊢ ‖q ^ (m + n) / ↑(m + n) * Real.cos (↑(m + n) * Real.arccos t)‖ ≤ q ^ n / ↑n * q ^ m
  grw [Real.norm_eq_abs, abs_mul, Real.abs_cos_le_one, abs_of_pos (by positivity), pow_add, ← Nat.le_add_left n m]; /-> ⊢ q ^ m * q ^ n / ↑n * 1 ≤ q ^ n / ↑n * q ^ m -/ linear_combination

theorem exact_sum (h : n ≤ 16) : ∑ k ∈ range 16, w_exact I n k * t ^ k = 2 * ∑ m ∈ range (min n (w_deg I)), w_q I ^ m / m * ch (w_alpha I * t + w_beta I) m := by
  simp only [w_exact, mul_assoc, ← mul_sum, sum_mul]
  --> ⊢ 2 * ∑ i ∈ range 16, ∑ i_1 ∈ range (min n (w_deg I)), w_term I i_1 i * t ^ i = …
  refine congrArg _ (sum_comm.trans (sum_congr rfl fun m _ => ?_))
  --> m : ℕ;  x✝ : m ∈ range (min n (w_deg I))
  --> ⊢ ∑ x ∈ range 16, w_term I m x * t ^ x = w_q I ^ m / ↑m * ch (w_alpha I * t + w_beta I) m
  rcases m.eq_zero_or_pos with rfl | p
  --> x✝ : 0 ∈ range (min n (w_deg I))
  --> ⊢ ∑ x ∈ range 16, w_term I 0 x * t ^ x = w_q I ^ 0 / ↑0 * ch (w_alpha I * t + w_beta I) 0
  · simp [w_term]
  --> p : m > 0
  simp only [w_term, if_pos p, max_eq_left (b := 1) p, mul_assoc, ← mul_sum, sum_mul]
  --> ⊢ w_q I ^ m / ↑m * ∑ i ∈ range 16, ∑ x ∈ range 16, e_cheb m x * (w_shift I x i * t ^ i) = …
  refine congrArg _ (sum_comm.trans (sum_congr rfl fun v hv => ?_))
  --> v : ℕ;  hv : v ∈ range 16
  --> ⊢ ∑ x ∈ range 16, e_cheb m v * (w_shift I v x * t ^ x) = e_cheb m v * (w_alpha I * t + w_beta I) ^ v
  rw [← mul_sum, add_pow]
  --> ⊢ e_cheb m v * ∑ i ∈ range 16, w_shift I v i * t ^ i = e_cheb m v * ∑ m ∈ range (v + 1), (w_alpha I * t) ^ m * w_beta I ^ (v - m) * ↑(v.choose m)
  refine congrArg _ (sum_subset_zero_on_sdiff (range_mono (mem_range.1 hv)) (by simp +contextual [w_shift]) fun k hk => ?_).symm
  --> k : ℕ;  hk : k ∈ range v.succ
  --> ⊢ (w_alpha I * t) ^ k * w_beta I ^ (v - k) * ↑(v.choose k) = w_shift I v k * t ^ k
  rw [w_shift, if_neg (mem_range_succ_iff.1 hk).not_gt, e_shift]; /-> ⊢ … = ↑(v.choose k) * w_beta I ^ (v - k) * w_alpha I ^ k * t ^ k -/ ring

theorem interval_le {u : ℝ} (hI : I < w_nI) (n0 : 0 < n) (n1 : n < 16) (t1 : |t| ≤ 1) (e : u = 1 + 64 / w_iota I * t) (low : w_low I / 4096 ≤ u) (c : ℕ) :
    0 < u ∧ 0 ≤ m_sign c * (Real.log u + w_const I n (c % 2) + (∑ k ∈ range n, sv (w_coef (I * 256 + n * 16 + k)) * t ^ k) / 4294967296) := by
  obtain ⟨q0, q1, k0, i0, d0, lo, hi, z⟩ := WpolyFacts.interval.2 I hI
  --> q0 : 0 < w_q I;  q1 : w_q I < 1;  k0 : 0 < w_kappa I;  i0 : 0 < w_iota I;  d0 : 0 < w_deg I
  --> lo : w_kappa I * (1 - w_q I) ^ 2 ≤ ↑(w_low I) / 4096
  --> hi : 1 + 64 / ↑(w_iota I) ≤ w_kappa I * (1 + w_q I) ^ 2;  z : ∀ n < 16, w_coef (I * 256 + n * 16) = 0
  have u0 : 0 < u := lt_of_lt_of_le (by have := sub_pos.2 q1; positivity) (lo.trans low)
  replace hi := le_trans (a := u) (by grw [e, le_of_abs_le t1, mul_one]) hi
  --> hi : u ≤ w_kappa I * (1 + w_q I) ^ 2
  replace e : 1 + w_q I ^ 2 - 2 * w_q I * (w_alpha I * t + w_beta I) = u / w_kappa I := by rw [e, w_alpha, w_beta]; field_simp; /-> ⊢ (1 + w_q I ^ 2) * ↑(w_iota I) * w_kappa I - (-(2 * 32 * t) + ↑(w_iota I) * ((1 + w_q I ^ 2) * w_kappa I - 1)) = ↑(w_iota I) + t * 64 -/ ring
  grw [low, ← le_div_iff₀' k0, ← e] at lo
  --> lo : (1 - w_q I) ^ 2 ≤ 1 + w_q I ^ 2 - 2 * w_q I * (w_alpha I * t + w_beta I)
  rw [← div_le_iff₀' k0, ← e] at hi
  --> hi : 1 + w_q I ^ 2 - 2 * w_q I * (w_alpha I * t + w_beta I) ≤ (1 + w_q I) ^ 2
  have a := cheb_near (t := w_alpha I * t + w_beta I) q0 q1 (by nlinarith only [q0, hi]) (by nlinarith only [q0, lo]) (lt_min n0 d0) (by omega)
  --> a : |-Real.log (1 + w_q I ^ 2 - 2 * w_q I * (w_alpha I * t + w_beta I)) / 2 - ∑ m ∈ range (min n (w_deg I)), w_q I ^ m / ↑m * ch (w_alpha I * t + w_beta I) m| ≤ w_q I ^ min n (w_deg I) / ↑(min n (w_deg I)) / (1 - w_q I)
  rw [e, Real.log_div u0.ne' k0.ne'] at a
  --> a : |-(Real.log u - Real.log (w_kappa I)) / 2 - …| ≤ …
  let f k := if k < n then sv (w_coef (I * 256 + n * 16 + k)) / 4294967296 else 0
  have b := abs_sum_le (n := 16) (f := fun k => (w_exact I n k - f k) * t ^ k - if k = 0 then w_exact I n 0 else 0) (g := fun k => if k = 0 then 0 else |w_exact I n k - f k|) fun k _ => by
    --> k : ℕ;  x✝ : k < 16
    --> ⊢ |(w_exact I n k - f k) * t ^ k - if k = 0 then w_exact I n 0 else 0| ≤ if k = 0 then 0 else |w_exact I n k - f k|
    split_ifs with h
    --> h : k = 0  ⊢ |(w_exact I n k - f k) * t ^ k - w_exact I n 0| ≤ 0
    · simp [h, f, z n n1, sv]
    --> h : ¬k = 0  ⊢ |(w_exact I n k - f k) * t ^ k - 0| ≤ |w_exact I n k - f k|
    grw [sub_zero, abs_mul, abs_pow_le t1, mul_one]
  --> b : |∑ i ∈ range 16, ((w_exact I n i - f i) * t ^ i - if i = 0 then w_exact I n 0 else 0)| ≤ ∑ i ∈ range 16, if i = 0 then 0 else |w_exact I n i - f i|
  rw [sum_div, sum_subset_zero_on_sdiff (g := fun k => f k * t ^ k) (range_mono n1.le) (by simp +contextual [f, -not_lt]) (by simp +contextual [f, mul_div_right_comm])]
  --> ⊢ 0 < u ∧ 0 ≤ m_sign c * (Real.log u + w_const I n (c % 2) + ∑ i ∈ range 16, f i * t ^ i)
  simp only [sub_mul, sum_sub_distrib, exact_sum n1.le, sum_ite_eq', mem_range, Nat.ofNat_pos, if_true] at b
  --> b : |2 * ∑ m ∈ range (min n (w_deg I)), w_q I ^ m / ↑m * ch (w_alpha I * t + w_beta I) m - ∑ x ∈ range 16, f x * t ^ x - w_exact I n 0| ≤ …
  refine ⟨u0, ?_⟩
  --> ⊢ 0 ≤ m_sign c * (Real.log u + w_const I n (c % 2) + ∑ i ∈ range 16, f i * t ^ i)
  simp only [w_const, w_error, show m_sign (c % 2) = m_sign c by simp [m_sign], f, sv, abs_le] at a b ⊢
  --> a : -(… / (1 - w_q I)) ≤ -(Real.log u - Real.log (w_kappa I)) / 2 - ∑ m ∈ range (min n (w_deg I)), w_q I ^ m / ↑m * ch (w_alpha I * t + w_beta I) m ∧ -(Real.log u - Real.log (w_kappa I)) / 2 - ∑ m ∈ range (min n (w_deg I)), w_q I ^ m / ↑m * ch (w_alpha I * t + w_beta I) m ≤ w_q I ^ min n (w_deg I) / ↑(min n (w_deg I)) / (1 - w_q I)
  --> ⊢ (long)
  rcases eq_or_eq_neg_of_abs_eq (abs_m_sign c) with h | h <;> rw [h] <;> linarith only [a, b]

theorem forms_spec {m : ℕ} {X : ℕ → ℕ} (e : w_forms (q * m_maxA) m Fr = X) (hq : q < m_K * m_K) (hi : i / 8 < m_nA q) (hy : Inside Fr y) (X0 : 0 < X (i * 9 + 7))
    (ht : t = X (i * 9 + 7) + ∑ j ∈ range 7, sv (X (i * 9 + j)) * y j) : (0 < X (i * 9 + 8) → X (i * 9 + 8) ≤ t) ∧
      0 ≤ m_sign (e_c (q * m_maxA + i / 8)) * (∑ s ∈ range 8, m_atom q (i / 8) (s ^^^ i % 8) * (2 ^ 39 * pt Fr y s) - t) := by
  delta w_forms at e
  extract_lets φ A B mass f at e
  --> φ mass : ℕ → ℕ;  f : ℕ → ℕ → ℕ;  e : (e_tab (m * 9) fun p => f (p / 9) (p % 9)) = X
  replace e (j) (h : j < 9) : X (i * 9 + j) = f i j := by simp only [← e, tab_eq, index h]
  simp only [f, A, B, late_zero, Nat.sub_zero, ← fun j => sum8 fun s => φ (i * 8 + s) * Fr (j * 8 + s)] at e
  --> e : ∀ j < 9, X (i * 9 + j) = if j < 7 then e_sm ((∑ s ∈ range 8, φ (i * 8 + s) * Fr (j * 8 + s)) / 262144) (mass i) else if j = 7 then (∑ s ∈ range 8, φ (i * 8 + s) * Fr (j * 8 + s)) / 262144 + e_c (q * m_maxA + i / 8) % 2 * 16 - (mass i + 8) else (∑ s ∈ range 8, φ (i * 8 + s) * Fr (j * 8 + s)) / 262144 * 511 / 512 - 16
  obtain ⟨a, ha⟩ : ∃ a : ℕ → ℕ, ∀ j, ∑ s ∈ range 8, φ (i * 8 + s) * Fr (j * 8 + s) = a j := ⟨_, fun _ => rfl⟩
  simp only [ha] at e
  --> e : ∀ j < 9, X (i * 9 + j) = if j < 7 then e_sm (a j / 262144) (mass i) else if j = 7 then a j / 262144 + e_c (q * m_maxA + i / 8) % 2 * 16 - (mass i + 8) else a j / 262144 * 511 / 512 - 16
  have atom := (BoundFacts.atom q hq _ hi).2
  --> atom : ∀ s < 8, 0 ≤ m_sign (e_c (q * m_maxA + i / 8)) * (m_atom q (i / 8) s * 68719476736 - ↑(e_atom (q * m_maxA + i / 8) s))
  generalize e_c _ = c at e atom
  --> c : ℕ
  --> e : ∀ j < 9, X (i * 9 + j) = if j < 7 then e_sm (a j / 262144) (mass i) else if j = 7 then a j / 262144 + c % 2 * 16 - (mass i + 8) else a j / 262144 * 511 / 512 - 16
  --> atom : ∀ s < 8, 0 ≤ m_sign c * (m_atom q (i / 8) s * 68719476736 - ↑(e_atom (q * m_maxA + i / 8) s))
  --> ⊢ … ∧ 0 ≤ m_sign c * …
  let L := ∑ s ∈ range 8, 8 * φ (i * 8 + s) * pt Fr y s
  have hL : L = ∑ j ∈ range 7, (a j / 262144 - mass i) * y j + (a 7 / 262144 - mass i) := by
    simp only [← ha, mass, tab_eq, mul_sum, Nat.cast_sum, sum_div, ← sum_sub_distrib, sum_mul]
    --> ⊢ L = ∑ x ∈ range 7, ∑ i_1 ∈ range 8, (↑(φ (i * 8 + i_1) * Fr (x * 8 + i_1)) / 262144 - ↑(8 * φ (i * 8 + i_1))) * y x + ∑ x ∈ range 8, (↑(φ (i * 8 + x) * Fr (7 * 8 + x)) / 262144 - ↑(8 * φ (i * 8 + x)))
    rw [sum_comm, ← sum_add_distrib]
    --> ⊢ L = ∑ x ∈ range 8, (∑ x_1 ∈ range 7, (↑(φ (i * 8 + x) * Fr (x_1 * 8 + x)) / 262144 - ↑(8 * φ (i * 8 + x))) * y x_1 + …)
    refine sum_congr rfl fun s _ => ?_
    --> s : ℕ;  x✝ : s ∈ range 8
    --> ⊢ 8 * ↑(φ (i * 8 + s)) * pt Fr y s = ∑ x ∈ range 7, (↑(φ (i * 8 + s) * Fr (x * 8 + s)) / 262144 - ↑(8 * φ (i * 8 + s))) * y x + (↑(φ (i * 8 + s) * Fr (7 * 8 + s)) / 262144 - ↑(8 * φ (i * 8 + s)))
    push_cast [pt, axis, mul_add, mul_sum]; /-> ⊢ ∑ i_1 ∈ range 7, 8 * ↑(φ (i * 8 + s)) * ((↑(Fr (i_1 * 8 + s)) / 2 ^ 21 - 1) * y i_1) + 8 * ↑(φ (i * 8 + s)) * (↑(Fr (56 + s)) / 2 ^ 21 - 1) = ∑ x ∈ range 7, (↑(φ (i * 8 + s)) * ↑(Fr (x * 8 + s)) / 262144 - 8 * ↑(φ (i * 8 + s))) * y x + (↑(φ (i * 8 + s)) * ↑(Fr (56 + s)) / 262144 - 8 * ↑(φ (i * 8 + s))) -/ exact congrArg₂ _ (sum_congr rfl fun _ _ => by ring) (by ring)
  have d := abs_sum_le (n := 7) (f := fun j => (a j / 262144 - mass i - sv (X (i * 9 + j))) * y j) fun j hj =>
    abs_mul_le (by simpa [e j (by omega), hj, sv_sm] using sign_div 0 (a j) 262144) (hy.1 j hj)
  --> d : |∑ i_1 ∈ range 7, (↑(a i_1) / 262144 - ↑(mass i) - sv (X (i * 9 + i_1))) * y i_1| ≤ ∑ i ∈ range 7, 1
  simp only [sub_mul _ (sv _), sum_sub_distrib, sum_const, card_range, nsmul_one, abs_le, Nat.cast_ofNat] at d
  --> d : -7 ≤ ∑ x ∈ range 7, (↑(a x) / 262144 - ↑(mass i)) * y x - ∑ x ∈ range 7, sv (X (i * 9 + x)) * y x ∧ ∑ x ∈ range 7, (↑(a x) / 262144 - ↑(mass i)) * y x - ∑ x ∈ range 7, sv (X (i * 9 + x)) * y x ≤ 7
  have k : L ≤ t + 16 ∧ 0 ≤ m_sign c * (L - t) := by
    have p := div_real (a 7) 262144
    --> p : ↑(a 7 / 262144) ≤ ↑(a 7) / ↑262144 ∧ ↑(a 7) / ↑262144 ≤ ↑(a 7 / 262144) + 1
    have : X (i * 9 + 7) + mass i + 8 = a 7 / 262144 + c % 2 * 16 := by have := e 7; simp at this; /-> this : X (i * 9 + 7) = a 7 / 262144 + c % 2 * 16 - (mass i + 8) -/ omega
    generalize a 7 / _ = b at p this
    --> b : ℕ;  p : ↑b ≤ ↑(a 7) / ↑262144 ∧ ↑(a 7) / ↑262144 ≤ ↑b + 1
    --> this : X (i * 9 + 7) + mass i + 8 = b + c % 2 * 16
    rcases c.mod_two_eq_zero_or_one with h | h <;> rw [h] at this <;> rify at this p <;> simp [m_sign, h] <;> constructor <;> linarith only [p, this, d, hL, ht]
  constructor
  --> ⊢ 0 < X (i * 9 + 8) → ↑(X (i * 9 + 8)) ≤ t
  · have : a 8 * 511 / 2 ^ 27 ≤ L := by
      rw [← ha, Nat.cast_sum, sum_mul, sum_div]
      --> ⊢ ∑ i_1 ∈ range 8, ↑(φ (i * 8 + i_1) * Fr (8 * 8 + i_1)) * 511 / 2 ^ 27 ≤ L
      exact sum_le_sum fun s hs => by grw [← hy.2 s (mem_range.1 hs)]; push_cast; /-> s : ℕ;  hs : s ∈ range 8  ⊢ ↑(φ (i * 8 + s)) * ↑(Fr (64 + s)) * 511 / 2 ^ 27 ≤ 8 * ↑(φ (i * 8 + s)) * (↑(Fr (64 + s)) * 511 / 2 ^ 30) -/ linear_combination
    intro p
    --> p : 0 < X (i * 9 + 8)
    replace p : (X (i * 9 + 8) + 16) * 2 ^ 27 ≤ a 8 * 511 := by have := e 8; simp at this; /-> this : X (i * 9 + 8) = a 8 / 262144 * 511 / 512 - 16 -/ omega
    rify at p; /-> p : (↑(X (i * 9 + 8)) + 16) * 2 ^ 27 ≤ ↑(a 8) * 511 -/ linarith only [p, this, k.1]
  --> ⊢ 0 ≤ m_sign c * (∑ s ∈ range 8, m_atom q (i / 8) (s ^^^ i % 8) * (2 ^ 39 * pt Fr y s) - t)
  suffices 0 ≤ m_sign c * (∑ s ∈ range 8, m_atom q (i / 8) (s ^^^ i % 8) * (2 ^ 39 * pt Fr y s) - L) by linarith only [this, k]
  rw [← sum_sub_distrib, mul_sum]
  --> ⊢ 0 ≤ ∑ i_1 ∈ range 8, m_sign c * (m_atom q (i / 8) (i_1 ^^^ i % 8) * (2 ^ 39 * pt Fr y i_1) - 8 * ↑(φ (i * 8 + i_1)) * pt Fr y i_1)
  refine sum_nonneg fun s hs => ?_
  --> s : ℕ;  hs : s ∈ range 8
  --> ⊢ 0 ≤ m_sign c * (m_atom q (i / 8) (s ^^^ i % 8) * (2 ^ 39 * pt Fr y s) - 8 * ↑(φ (i * 8 + s)) * pt Fr y s)
  rw [mem_range] at hs
  --> hs : s < 8
  obtain ⟨x, l⟩ := Bound.xor_eq s hs (i % 8) (by omega)
  --> x : e_xor s (i % 8) = s ^^^ i % 8;  l : s ^^^ i % 8 < 8
  have := le_trans (a := 0) (by positivity) (hy.2 s hs)
  --> this : 0 ≤ pt Fr y s
  rw [show φ (i * 8 + s) = e_atom (q * m_maxA + i / 8) (s ^^^ i % 8) from x ▸ congrArg₂ e_atom (by omega) (congrArg₂ _ (by omega) (by omega))]
  --> ⊢ 0 ≤ m_sign c * (… - 8 * ↑(e_atom (q * m_maxA + i / 8) (s ^^^ i % 8)) * pt Fr y s)
  linear_combination 8 * pt Fr y s * atom _ l

theorem major_le {z gap N : ℕ} {use} (hq : q < m_K * m_K) (e : w_major z q gap Fr use = N) (h : N ≠ 0) : ∃ (T : ℕ → ℕ) (A : ℕ),
    use (T 0) (T 1) (T 2) (T 3) (T 4) (T 5) (T 6) (T 7) (T 8) (T 9) (T 10) (T 11) (T 12) (T 13) (T 14) (T 15) (T 16) (T 17) (T 18) (T 19) (T 20) A = N ∧
      ∀ y, Inside Fr y → (∀ s < 8, 0 < pt Fr y s) → 2 ^ 31 - 2 ^ 38 * rEnd q (pt Fr y) ≤ quad T y + A := by
  delta w_major at e
  extract_lets m X ρ w I base run d at e
  --> m : ℕ;  X ρ w I : ℕ → ℕ;  base run : ℕ → ℕ → ℕ;  d : ℕ
  --> e : (if ∑ i ∈ range m, (w i * w_iota (I i) - 64 * X (i * 9 + 7) + (w_low (I i) * X (i * 9 + 7) / 4096 + 1 - max (X (i * 9 + 8)) (X (i * 9 + 7) - w i) + X (i * 9 + 7) / 4398046511104)) = 0 then run (min (max (d % 16) 1) 14) (d / 16) else 0) = N
  obtain ⟨ok, e⟩ := (ite_eq_iff.1 e).resolve_right (h.symm ·.2)
  --> ok : ∑ i ∈ range m, (w i * w_iota (I i) - 64 * X (i * 9 + 7) + (w_low (I i) * X (i * 9 + 7) / 4096 + 1 - max (X (i * 9 + 8)) (X (i * 9 + 7) - w i) + X (i * 9 + 7) / 4398046511104)) = 0
  --> e : run (min (max (d % 16) 1) 14) (d / 16) = N
  generalize hn : min _ 14 = n at e
  --> n : ℕ;  hn : min (max (d % 16) 1) 14 = n;  e : run n (d / 16) = N
  unfold run at e
  extract_lets nB M T const up at e
  --> nB : ℕ;  M T : ℕ → ℕ;  const : ℝ;  up : ℕ
  --> e : (if const ≤ ↑up ∧ T 21 < 1125899906842624 then use (T 0) (T 1) (T 2) (T 3) (T 4) (T 5) (T 6) (T 7) (T 8) (T 9) (T 10) (T 11) (T 12) (T 13) (T 14) (T 15) (T 16) (T 17) (T 18) (T 19) (T 20) (T 21 + up + M (nB * 256) / 4096 + 1 - 12884901888) else 0) = N
  obtain ⟨⟨le, lt⟩, e⟩ := (ite_eq_iff.1 e).resolve_right (h.symm ·.2)
  --> e : use (T 0) (T 1) (T 2) (T 3) (T 4) (T 5) (T 6) (T 7) (T 8) (T 9) (T 10) (T 11) (T 12) (T 13) (T 14) (T 15) (T 16) (T 17) (T 18) (T 19) (T 20) (T 21 + up + M (nB * 256) / 4096 + 1 - 12884901888) = N
  --> le : const ≤ ↑up;  lt : T 21 < 1125899906842624
  refine ⟨T, _, e, fun y hy pos => ?_⟩
  --> y : ℕ → ℝ;  hy : Inside Fr y;  pos : ∀ s < 8, 0 < pt Fr y s
  --> ⊢ 2 ^ 31 - 2 ^ 38 * rEnd q (pt Fr y) ≤ quad T y + ↑(T 21 + up + M (nB * 256) / 4096 + 1 - 12884901888)
  clear * - hq hy pos le lt ok hn
  have ρ0 (i) : 0 < ρ i := Nat.succ_pos _
  have w0 (i) : 0 < w i := Nat.succ_pos _
  have I0 (i) : I i < w_nI := Nat.mod_lt _ WpolyFacts.interval.1
  have i0 (i) := (WpolyFacts.interval.2 _ (I0 i)).2.2.2.1
  --> i0 : ∀ (i : ℕ), 0 < w_iota (I i)
  simp only [sum_eq_zero_iff, mem_range, Nat.add_eq_zero_iff, Nat.sub_eq_zero_iff_le] at ok
  --> ok : ∀ i < m, w i * w_iota (I i) ≤ 64 * X (i * 9 + 7) ∧ … ≤ … ∧ X (i * 9 + 7) / 4398046511104 = 0
  have X0 (i hi) := Nat.pos_of_lt_mul_left ((mul_pos (w0 i) (i0 i)).trans_le (ok i hi).1)
  --> X0 : ∀ i < m, 0 < X (i * 9 + 7)
  let x i j := if j < 8 then sv (if j < 7 then X (i * 9 + j) else 2 * ρ i) / (if j < 2 ∨ j = 7 then w i else ρ i : ℕ) else sv (2 * (w i * w_iota (I i))) / (64 * X (i * 9 + 7) : ℕ)
  have two (a) : sv (2 * a) = a := by simp [sv, m_sign]
  have hρ (i) : ρ i = ∑ j ∈ range 5, |sv (X (i * 9 + (2 + j)))| + 1 := by simp [ρ, w_rho, abs_sv]
  have hw (i) : w i = |sv (X (i * 9))| + |sv (X (i * 9 + 1))| + ρ i := by simp [w, abs_sv]
  have hX : w_forms _ _ _ = X := rfl
  --> hX : w_forms (q * m_maxA) m Fr = X
  clear_value I w ρ X
  have S := series_le (m := m) (M := M) (x := x) hy.1 (Dvd.intro_left _ rfl) (by omega) (min_le_right ..) rfl fun i hi => by
    --> i : ℕ;  hi : i < m
    --> ⊢ (∀ j < 9, Sh (e_tab (9 * m) (fun p => base (p / m) (p % m)) (j * m + i)) (x i j)) ∧ ∑ j ∈ range 5, |x i (2 + j)| ≤ 1 ∧ |x i 7| + (|x i 0| + |x i 1|) = 1 ∧ ∃ a b, e_tab (9 * m) (fun p => base (p / m) (p % m)) (8 * m + i) = w_quo (2 * a) b ∧ x i 8 = ↑a / ↑b ∧ a ≤ b
    have := ρ0 i; have := w0 i
    --> this✝ : 0 < ρ i;  this : 0 < w i
    simp only [tab_eq, index hi]
    --> ⊢ (∀ j < 9, Sh (base j i) (x i j)) ∧ ∑ j ∈ range 5, |x i (2 + j)| ≤ 1 ∧ |x i 7| + (|x i 0| + |x i 1|) = 1 ∧ ∃ a b, base 8 i = w_quo (2 * a) b ∧ x i 8 = ↑a / ↑b ∧ a ≤ b
    refine ⟨fun j _ => ?_, ?_, ?_, _, _, if_neg (by simp), by simp [x, two], (ok i hi).1⟩
    --> j : ℕ;  x✝ : j < 9  ⊢ Sh (base j i) (x i j)
    · by_cases h : j < 8 <;> simp only [x, base, h, if_true, if_false, sh_quo]
    --> ⊢ ∑ j ∈ range 5, |x i (2 + j)| ≤ 1
    · have := hρ i; simp [sum_range_succ, x, abs_div] at this ⊢; field_simp; /-> this : ↑(ρ i) = |sv (X (i * 9 + 2))| + |sv (X (i * 9 + 3))| + |sv (X (i * 9 + 4))| + |sv (X (i * 9 + 5))| + |sv (X (i * 9 + 6))| + 1  ⊢ |sv (X (i * 9 + 2))| + |sv (X (i * 9 + 3))| + |sv (X (i * 9 + 4))| + |sv (X (i * 9 + 5))| + |sv (X (i * 9 + 6))| ≤ ↑(ρ i) -/ linarith only [this]
    --> ⊢ |x i 7| + (|x i 0| + |x i 1|) = 1
    simp [x, abs_div, two]; field_simp; /-> ⊢ ↑(ρ i) + (|sv (X (i * 9))| + |sv (X (i * 9 + 1))|) = ↑(w i) -/ linarith only [hw i]
  --> S : ∑ i ∈ range m, ∑ k ∈ range n, sv (e_c (q * m_maxA + i / 8)) * sv (w_coef (I i * 256 + n * 16 + k)) / 2 ^ 31 * (x i 8 * form (x i) y) ^ k ≤ tube n (min (max (w_nB (d / 16)) 11) 462) M y + ↑(M (min (max (w_nB (d / 16)) 11) 462 * 256))
  have F := fit_le (Th := T) hy.1 (by omega) (by omega) (min_le_right ..) rfl lt
  --> F : tube n (min (max (w_nB (d / 16)) 11) 462) M y / 4096 + 5 * 2 ^ 31 ≤ quad T y + ↑(T 21)
  clear_value T M up
  have K (i) (hi : i ∈ range m) : 0 ≤ sv (e_c (q * m_maxA + i / 8)) * (Real.log (∑ s ∈ range 8, m_atom q (i / 8) (s ^^^ i % 8) * (2 ^ 39 * pt Fr y s)) - Real.log (X (i * 9 + 7)) +
      w_const (I i) n (e_c (q * m_maxA + i / 8) % 2) + (∑ k ∈ range n, sv (w_coef (I i * 256 + n * 16 + k)) * (x i 8 * form (x i) y) ^ k) / 4294967296) := by
    rw [mem_range] at hi
    --> hi : i < m
    obtain ⟨o1, o2⟩ := ok i hi
    --> o1 : w i * w_iota (I i) ≤ 64 * X (i * 9 + 7)
    --> o2 : w_low (I i) * X (i * 9 + 7) / 4096 + 1 ≤ max (X (i * 9 + 8)) (X (i * 9 + 7) - w i) ∧ X (i * 9 + 7) / 4398046511104 = 0
    specialize ρ0 i; specialize w0 i; specialize i0 i; specialize X0 i hi
    --> X0 : 0 < X (i * 9 + 7);  i0 : 0 < w_iota (I i);  w0 : 0 < w i;  ρ0 : 0 < ρ i
    have a := forms_spec hX hq (by omega) hy X0 rfl
    --> a : (0 < X (i * 9 + 8) → ↑(X (i * 9 + 8)) ≤ ↑(X (i * 9 + 7)) + ∑ j ∈ range 7, sv (X (i * 9 + j)) * y j) ∧ 0 ≤ m_sign (e_c (q * m_maxA + i / 8)) * (∑ s ∈ range 8, m_atom q (i / 8) (s ^^^ i % 8) * (2 ^ 39 * pt Fr y s) - (↑(X (i * 9 + 7)) + ∑ j ∈ range 7, sv (X (i * 9 + j)) * y j))
    replace X0 := Nat.cast_pos (α := ℝ) |>.2 X0
    --> X0 : 0 < ↑(X (i * 9 + 7))
    have b := (abs_sum_le (n := 7) fun j hj => (abs_mul (sv (X (i * 9 + j))) _).trans_le (mul_le_of_le_one_right (abs_nonneg _) (hy.1 j hj))).trans (c := (w i : ℝ))
      (by rw [hw, hρ, sum_range_add _ 2 5, sum_range_succ]; /-> ⊢ ∑ x ∈ range 1, |sv (X (i * 9 + x))| + |sv (X (i * 9 + 1))| + ∑ x ∈ range 5, |sv (X (i * 9 + (2 + x)))| ≤ |sv (X (i * 9))| + |sv (X (i * 9 + 1))| + (∑ j ∈ range 5, |sv (X (i * 9 + (2 + j)))| + 1) -/ simp)
    --> b : |∑ i_1 ∈ range 7, sv (X (i * 9 + i_1)) * y i_1| ≤ ↑(w i)
    rw [show x i 8 * form (x i) y = (∑ j ∈ range 7, sv (X (i * 9 + j)) * y j) * w_iota (I i) / (64 * X (i * 9 + 7) : ℕ) by simp [x, form, two, sum_range_succ]; field_simp; /-> ⊢ sv (X (i * 9 + 2)) * y 2 + sv (X (i * 9 + 3)) * y 3 + sv (X (i * 9 + 4)) * y 4 + sv (X (i * 9 + 5)) * y 5 + sv (X (i * 9 + 6)) * y 6 + (sv (X (i * 9)) * y 0 + sv (X (i * 9 + 1)) * y 1) = sv (X (i * 9)) * y 0 + sv (X (i * 9 + 1)) * y 1 + sv (X (i * 9 + 2)) * y 2 + sv (X (i * 9 + 3)) * y 3 + sv (X (i * 9 + 4)) * y 4 + sv (X (i * 9 + 5)) * y 5 + sv (X (i * 9 + 6)) * y 6 -/ ring]
    --> ⊢ 0 ≤ sv (e_c (q * m_maxA + i / 8)) * (… + (∑ k ∈ range n, … * ((∑ j ∈ range 7, sv (X (i * 9 + j)) * y j) * ↑(w_iota (I i)) / ↑(64 * X (i * 9 + 7))) ^ k) / 4294967296)
    have L0 := sum_pos (s := range 8) (fun s hs => mul_pos (m_atom_pos hq (i / 8) (s ^^^ i % 8)) (mul_pos (a := 2 ^ 39) (by simp) (pos s (mem_range.1 hs)))) (by simp)
    --> L0 : 0 < ∑ i_1 ∈ range 8, m_atom q (i / 8) (i_1 ^^^ i % 8) * (2 ^ 39 * pt Fr y i_1)
    generalize ∑ j ∈ range 7, (_ : ℝ) = t, ∑ s ∈ range 8, (_ : ℝ) = L, e_c _ = c at a b L0
    --> t L : ℝ;  c : ℕ
    --> a : (0 < X (i * 9 + 8) → ↑(X (i * 9 + 8)) ≤ ↑(X (i * 9 + 7)) + t) ∧ 0 ≤ m_sign c * (L - (↑(X (i * 9 + 7)) + t))
    --> b : |t| ≤ ↑(w i);  L0 : 0 < L
    --> ⊢ 0 ≤ sv c * (Real.log L - Real.log ↑(X (i * 9 + 7)) + w_const (I i) n (c % 2) + (∑ k ∈ range n, … * (t * ↑(w_iota (I i)) / ↑(64 * X (i * 9 + 7))) ^ k) / 4294967296)
    obtain ⟨p, k⟩ := interval_le (n := n) (t := t * w_iota (I i) / (64 * X (i * 9 + 7) : ℕ)) (u := (X (i * 9 + 7) + t) / X (i * 9 + 7)) (I0 i) (by omega) (by omega)
      (by grw [abs_div, abs_mul, b, Nat.abs_cast, Nat.abs_cast, ← Nat.cast_mul, o1, div_self_le_one]) (by push_cast; field_simp) (by
        --> ⊢ ↑(w_low (I i)) / 4096 ≤ (↑(X (i * 9 + 7)) + t) / ↑(X (i * 9 + 7))
        have : 0 < X (i * 9 + 8) ∧ w_low (I i) * X (i * 9 + 7) ≤ 4096 * X (i * 9 + 8) ∨ w_low (I i) * X (i * 9 + 7) + 4096 * w i ≤ 4096 * X (i * 9 + 7) := by omega
        rw [le_div_iff₀ X0]
        --> ⊢ ↑(w_low (I i)) / 4096 * ↑(X (i * 9 + 7)) ≤ ↑(X (i * 9 + 7)) + t
        rcases this with ⟨p, k⟩ | k <;> rify at k
        --> p : 0 < X (i * 9 + 8);  k : ↑(w_low (I i)) * ↑(X (i * 9 + 7)) ≤ 4096 * ↑(X (i * 9 + 8))
        exacts [by linarith only [k, a.1 p], by linarith only [k, abs_le.1 b]]) c
    --> p : 0 < (↑(X (i * 9 + 7)) + t) / ↑(X (i * 9 + 7))
    --> k : 0 ≤ m_sign c * (Real.log ((↑(X (i * 9 + 7)) + t) / ↑(X (i * 9 + 7))) + w_const (I i) n (c % 2) + (∑ k ∈ range n, sv (w_coef (I i * 256 + n * 16 + k)) * (t * ↑(w_iota (I i)) / ↑(64 * X (i * 9 + 7))) ^ k) / 4294967296)
    rw [div_pos_iff_of_pos_right X0] at p
    --> p : 0 < ↑(X (i * 9 + 7)) + t
    rw [Real.log_div p.ne' X0.ne'] at k
    --> k : 0 ≤ m_sign c * (Real.log (↑(X (i * 9 + 7)) + t) - Real.log ↑(X (i * 9 + 7)) + w_const (I i) n (c % 2) + …)
    rw [sv, mul_right_comm]
    --> ⊢ 0 ≤ m_sign c * … * ↑(c / 2)
    refine mul_nonneg ?_ (by simp)
    --> ⊢ 0 ≤ m_sign c * (Real.log L - Real.log ↑(X (i * 9 + 7)) + w_const (I i) n (c % 2) + (∑ k ∈ range n, sv (w_coef (I i * 256 + n * 16 + k)) * (t * ↑(w_iota (I i)) / ↑(64 * X (i * 9 + 7))) ^ k) / 4294967296)
    replace a := a.2
    --> a : 0 ≤ m_sign c * (L - (↑(X (i * 9 + 7)) + t))
    rcases eq_or_eq_neg_of_abs_eq (abs_m_sign c) with h | h <;> rw [h] at a k ⊢ <;> simp at a
    --> k : 0 ≤ 1 * (Real.log (↑(X (i * 9 + 7)) + t) - Real.log ↑(X (i * 9 + 7)) + w_const (I i) n (c % 2) + (∑ k ∈ range n, sv (w_coef (I i * 256 + n * 16 + k)) * (t * ↑(w_iota (I i)) / ↑(64 * X (i * 9 + 7))) ^ k) / 4294967296)
    --> h : m_sign c = 1;  a : ↑(X (i * 9 + 7)) + t ≤ L
    --> ⊢ 0 ≤ 1 * (Real.log L - Real.log ↑(X (i * 9 + 7)) + w_const (I i) n (c % 2) + (∑ k ∈ range n, sv (w_coef (I i * 256 + n * 16 + k)) * (t * ↑(w_iota (I i)) / ↑(64 * X (i * 9 + 7))) ^ k) / 4294967296)
    exacts [by linarith only [k, Real.log_le_log p a], by linarith only [k, Real.log_le_log L0 a]]
  rw [← rEnd_smul hq (pos · · |>.le) (sum_pos (by simpa) (by simp)) (c := 2 ^ 39) (by simp)]
  --> ⊢ (2 ^ 31 - 2 ^ 38 * rEnd q fun s => 2 ^ 39 * pt Fr y s) ≤ …
  generalize hs : ∑ i ∈ range _, (_ : ℝ) = s at S
  --> s : ℝ
  --> hs : ∑ i ∈ range m, ∑ k ∈ range n, sv (e_c (q * m_maxA + i / 8)) * sv (w_coef (I i * 256 + n * 16 + k)) / 2 ^ 31 * (x i 8 * form (x i) y) ^ k = s
  --> S : s ≤ tube n (min (max (w_nB (d / 16)) 11) 462) M y + ↑(M (min (max (w_nB (d / 16)) 11) 462 * 256))
  suffices ∑ i ∈ range m, _ = s / 2 + 2 ^ 11 * (const - 2 ^ 32) + 2 ^ 49 * rEnd q (2 ^ 39 * pt Fr y ·) by
    --> this : ∑ i ∈ range m, ?m.1816 i = s / 2 + 2 ^ 11 * (const - 2 ^ 32) + 2 ^ 49 * rEnd q fun x => 2 ^ 39 * pt Fr y x
    grw [← sub_le_cast]; push_cast
    --> ⊢ … ≤ quad T y + (↑(T 21) + ↑up + ↑(M (nB * 256) / 4096) + 1 - 12884901888)
    linear_combination (sum_nonneg K).trans_eq this / 2 ^ 11 + S / 4096 + F + le + (div_real (M (nB * 256)) 4096).2
  --> ⊢ ∑ i ∈ range m, sv (e_c (q * m_maxA + i / 8)) * (Real.log (∑ s ∈ range 8, m_atom q (i / 8) (s ^^^ i % 8) * (2 ^ 39 * pt Fr y s)) - Real.log ↑(X (i * 9 + 7)) + w_const (I i) n (e_c (q * m_maxA + i / 8) % 2) + (∑ k ∈ range n, sv (w_coef (I i * 256 + n * 16 + k)) * (x i 8 * form (x i) y) ^ k) / 4294967296) = s / 2 + 2 ^ 11 * (const - 2 ^ 32) + 2 ^ 49 * rEnd q fun x => 2 ^ 39 * pt Fr y x
  unfold const
  --> ⊢ … = s / 2 + 2 ^ 11 * (((∑ i ∈ range (m_nA q), m_coef q i * (∑ g ∈ range 8, w_const (I (i * 8 + g)) n (e_c (q * m_maxA + i) % 2) - Real.log (∏ g ∈ range 8, ↑(X ((i * 8 + g) * 9 + 7))))) / 8 + m_const q) * 274877906944 + 4294967296 - 2 ^ 32) + …
  rw [rEnd, show ∀ a b c, s / 2 + 2 ^ 11 * ((a / 8 + c) * 274877906944 + 4294967296 - 2 ^ 32) + 2 ^ 49 * (b - c) = s / 2 + a * 2 ^ 46 + b * 2 ^ 49 by intros; ring, ← hs]
  --> ⊢ … = (∑ i ∈ range m, ∑ k ∈ range n, sv (e_c (q * m_maxA + i / 8)) * sv (w_coef (I i * 256 + n * 16 + k)) / 2 ^ 31 * (x i 8 * form (x i) y) ^ k) / 2 + … * 2 ^ 46 + (∑ i ∈ range (m_nA q), m_coef q i * ((∑ g ∈ range 8, Real.log (∑ s ∈ range 8, m_atom q i (s ^^^ g) * (2 ^ 39 * pt Fr y s))) / 8)) * 2 ^ 49
  simp only [m, sum_mul_range, sum_div, sum_mul, ← sum_add_distrib]
  refine sum_congr rfl fun i hi => ?_
  --> i : ℕ;  hi : i ∈ range (m_nA q)  ⊢ (long)
  rw [mem_range] at hi
  --> hi : i < m_nA q  ⊢ (long)
  rw [Real.log_prod fun g hg => Nat.cast_ne_zero.2 (X0 _ (index_lt hi (mem_range.1 hg))).ne', (BoundFacts.atom q hq i hi).1, ← sv]
  simp only [← sum_sub_distrib, mul_sum, sum_mul, ← sum_add_distrib]
  refine sum_congr rfl fun g hg => ?_
  --> g : ℕ;  hg : g ∈ range 8  ⊢ (long)
  simp only [index (mem_range.1 hg), div_mul_eq_mul_div, mul_assoc (sv _), ← sum_div, ← mul_sum]; ring

end
end SG.Win
end

section -- Win.Pass
/-! Each vertex lies in the frame. -/

namespace SG.Win
open Numerics Finset Problem Function
open SG.Bound (every sum_mul_range div_near late_zero)
set_option maxHeartbeats 200000
set_option maxRecDepth 10000
set_option autoImplicit false
noncomputable section

variable {Fr Th U : ℕ → ℕ} {j z : ℕ} {Y v : ℕ → ℝ} {B : ℝ}

def inv (Fr : ℕ → ℕ) (j s : ℕ) : ℝ := Fr (72 + j * 8 + s) - 268435456
def slip (Fr : ℕ → ℕ) (j : ℕ) : ℝ := ∑ k ∈ range 8, |∑ s ∈ range 8, inv Fr j s * axis Fr k s - if j = k then 65536 else 0|

theorem slip_le (Fr : ℕ → ℕ) (j : ℕ) : 3 / 2 ^ 20 * ∑ s ∈ range 8, |inv Fr j s| + slip Fr j ≤ w_slip Fr j := by
  simp only [w_slip, tab_eq]
  --> ⊢ … ≤ ↑((12 * ∑ s ∈ range 8, w_dist (Fr (72 + j * 8 + s)) 268435456 + 2 * ∑ x ∈ range 8, w_dist (∑ s ∈ range 8, (Fr (72 + j * 8 + s) * Fr (x * 8 + s) + 562949953421312)) (∑ s ∈ range 8, (Fr (72 + j * 8 + s) * 2097152 + Fr (x * 8 + s) * 268435456) + if j = x then 137438953472 else 0)) / 4194304 + 1)
  grw [Nat.cast_succ, ← (div_real ..).2]
  --> ⊢ … ≤ ↑… / ↑4194304
  push_cast [cast_dist]
  --> ⊢ … ≤ (12 * ∑ x ∈ range 8, |↑(Fr (72 + j * 8 + x)) - 268435456| + 2 * ∑ x ∈ range 8, |∑ x_1 ∈ range 8, (↑(Fr (72 + j * 8 + x_1)) * ↑(Fr (x * 8 + x_1)) + 562949953421312) - (∑ x_1 ∈ range 8, (↑(Fr (72 + j * 8 + x_1)) * 2097152 + ↑(Fr (x * 8 + x_1)) * 268435456) + if j = x then 137438953472 else 0)|) / 4194304
  rw [add_div, mul_div_right_comm 2, mul_sum _ _ (2 / _), ← abs_of_pos (a := (2 / 4194304 : ℝ)) (by simp)]
  --> ⊢ … ≤ (12 * …) / 4194304 + ∑ i ∈ range 8, |2 / 4194304| * |∑ x ∈ range 8, (↑(Fr (72 + j * 8 + x)) * ↑(Fr (i * 8 + x)) + 562949953421312) - (∑ x ∈ range 8, (↑(Fr (72 + j * 8 + x)) * 2097152 + ↑(Fr (i * 8 + x)) * 268435456) + if j = i then 137438953472 else 0)|
  refine add_le_add (by unfold inv; linarith) (sum_le_sum fun k _ => ?_)
  --> k : ℕ;  x✝ : k ∈ range 8
  --> ⊢ |∑ s ∈ range 8, inv Fr j s * axis Fr k s - if j = k then 65536 else 0| ≤ |2 / 4194304| * |∑ x ∈ range 8, (↑(Fr (72 + j * 8 + x)) * ↑(Fr (k * 8 + x)) + 562949953421312) - (∑ x ∈ range 8, (↑(Fr (72 + j * 8 + x)) * 2097152 + ↑(Fr (k * 8 + x)) * 268435456) + if j = k then 137438953472 else 0)|
  rw [← abs_mul]
  --> ⊢ … ≤ |2 / 4194304 * (… - …)|
  refine (congrArg abs ?_).le
  --> ⊢ (… - if j = k then 65536 else 0) = …
  simp only [sum_range_succ, sum_range_zero, inv, axis]; split_ifs <;> ring

theorem slip_near (h : ∀ k < 8, |Y k| ≤ B) (hj : j < 8) : |∑ s ∈ range 8, inv Fr j s * ∑ k ∈ range 8, axis Fr k s * Y k - 65536 * Y j| ≤ slip Fr j * B := by
  rw [slip, sum_mul]
  --> ⊢ … ≤ ∑ i ∈ range 8, |∑ s ∈ range 8, inv Fr j s * axis Fr i s - if j = i then 65536 else 0| * B
  refine le_trans (le_of_eq ?_) (abs_sum_le fun k hk => (abs_mul ..).trans_le (mul_le_mul_of_nonneg_left (h k hk) (by simp)))
  --> ⊢ … = |∑ i ∈ range 8, (… - if j = i then 65536 else 0) * Y i|
  simp only [mul_sum]; rw [sum_comm]; /-> ⊢ |∑ y ∈ range 8, ∑ x ∈ range 8, inv Fr j x * (axis Fr y x * Y y) - 65536 * Y j| = … -/ simp [sub_mul, sum_mul, hj, mul_assoc]

theorem exists_big (Y : ℕ → ℝ) : ∃ j < 8, ∀ k < 8, |Y k| ≤ |Y j| := by simpa using exists_max_image (range 8) (|Y ·|) (by simp)

theorem exists_coord (h : ∀ j < 8, (w_slip Fr j : ℝ) ≤ 32767) (v : ℕ → ℝ) : ∃ Y : ℕ → ℝ, ∀ s ∈ range 8, ∑ k ∈ range 8, axis Fr k s * Y k = v s := by
  let f := Matrix.mulVecLin (.of fun s k : Fin 8 => axis Fr k s)
  have e (Y) (s) (hs : s ∈ range 8) : ∑ k ∈ range 8, axis Fr k s * Y (Fin.ofNat 8 k) = f Y ⟨s, mem_range.1 hs⟩ := rfl
  obtain ⟨Y, k⟩ := f.surjective_of_injective ((injective_iff_map_eq_zero f).2 fun Y z => by
    --> Y : Fin 8 → ℝ;  z : f Y = 0  ⊢ Y = 0
    obtain ⟨j, hj, m⟩ := exists_big (Y <| .ofNat 8 ·)
    --> j : ℕ;  hj : j < 8;  m : ∀ k < 8, |Y (Fin.ofNat 8 k)| ≤ |Y (Fin.ofNat 8 j)|
    have a := slip_near (Fr := Fr) m hj
    --> a : |∑ s ∈ range 8, inv Fr j s * ∑ k ∈ range 8, axis Fr k s * Y (Fin.ofNat 8 k) - 65536 * Y (Fin.ofNat 8 j)| ≤ slip Fr j * |Y (Fin.ofNat 8 j)|
    rw [sum_eq_zero fun s hs => by rw [e Y s hs, z]; simp, zero_sub, abs_neg, abs_mul, Nat.abs_ofNat] at a
    --> a : 65536 * |Y (Fin.ofNat 8 j)| ≤ slip Fr j * |Y (Fin.ofNat 8 j)|
    grw [le_of_add_le_of_nonneg_right (slip_le Fr j) (by positivity), h j hj] at a
    --> a : 65536 * |Y (Fin.ofNat 8 j)| ≤ 32767 * |Y (Fin.ofNat 8 j)|
    ext k; simpa using (m k k.2).trans (c := 0) (by linarith only [a])) (v ·)
  --> Y : Fin 8 → ℝ;  k : f Y = fun x => v ↑x
  exact ⟨_, fun s hs => (e Y s hs).trans (by rw [k])⟩

theorem coord_near (h : ∀ j < 8, (w_slip Fr j : ℝ) ≤ 32767) (G : ∀ s < 8, |v s - U s| ≤ 6 / 2 ^ 20 * z) (hz : (32768 : ℝ) ≤ z) : ∃ Y : ℕ → ℝ,
    (∀ s ∈ range 8, ∑ k ∈ range 8, axis Fr k s * Y k = v s) ∧ ∀ j < 8, |65536 * Y j - ∑ s ∈ range 8, inv Fr j s * U s| ≤ w_slip Fr j * (2 * z) ∨
      ∃ k < 8, 65536 * (z + 1) < |∑ s ∈ range 8, inv Fr k s * U s| := by
  refine (exists_coord h v).imp fun Y e => ⟨e, fun j hj => or_iff_not_imp_right.2 fun l => ?_⟩
  --> Y : ℕ → ℝ;  e : ∀ s ∈ range 8, ∑ k ∈ range 8, axis Fr k s * Y k = v s;  j : ℕ;  hj : j < 8
  --> l : ¬∃ k < 8, 65536 * (↑z + 1) < |∑ s ∈ range 8, inv Fr k s * ↑(U s)|
  --> ⊢ |65536 * Y j - ∑ s ∈ range 8, inv Fr j s * ↑(U s)| ≤ ↑(w_slip Fr j) * (2 * ↑z)
  push Not at l
  --> l : ∀ k < 8, |∑ s ∈ range 8, inv Fr k s * ↑(U s)| ≤ 65536 * (↑z + 1)
  obtain ⟨k, hk, m⟩ := exists_big Y
  --> k : ℕ;  hk : k < 8;  m : ∀ k_1 < 8, |Y k_1| ≤ |Y k|
  have K (j) (hj : j < 8) : |65536 * Y j - ∑ s ∈ range 8, inv Fr j s * U s| ≤ w_slip Fr j * (2 * z) + slip Fr j * (|Y k| - 2 * z) := by
    have a := slip_near (Fr := Fr) m hj
    --> a : |∑ s ∈ range 8, inv Fr j s * ∑ k ∈ range 8, axis Fr k s * Y k - 65536 * Y j| ≤ slip Fr j * |Y k|
    have b := abs_sum_le fun s hs => (abs_mul (inv Fr j s) _).trans_le (mul_le_mul_of_nonneg_left (G s hs) (by simp))
    --> b : |∑ i ∈ range 8, inv Fr j i * (v i - ↑(U i))| ≤ ∑ i ∈ range 8, |inv Fr j i| * (6 / 2 ^ 20 * ↑z)
    rw [sum_congr rfl fun s hs => by rw [e s hs], abs_sub_comm] at a
    --> a : |65536 * Y j - ∑ s ∈ range 8, inv Fr j s * v s| ≤ slip Fr j * |Y k|
    simp only [mul_sub, sum_sub_distrib, ← sum_mul] at b
    --> b : |∑ x ∈ range 8, inv Fr j x * v x - ∑ x ∈ range 8, inv Fr j x * ↑(U x)| ≤ (∑ i ∈ range 8, |inv Fr j i|) * (6 / 2 ^ 20 * ↑z)
    exact ((abs_sub_le ..).trans (add_le_add a b)).trans (by linear_combination 2 * z * slip_le Fr j)
  refine (K j hj).trans (add_le_of_nonpos_right (mul_nonpos_of_nonneg_of_nonpos (sum_nonneg (by simp)) (not_lt.1 fun p => ?_)))
  --> p : 0 < |Y k| - 2 * ↑z  ⊢ False
  replace K := (abs_sub_abs_le_abs_sub ..).trans (K k hk)
  --> K : |65536 * Y k| - |∑ s ∈ range 8, inv Fr k s * ↑(U s)| ≤ ↑(w_slip Fr k) * (2 * ↑z) + slip Fr k * (|Y k| - 2 * ↑z)
  grw [le_of_add_le_of_nonneg_right (slip_le Fr k) (by positivity), h k hk, l k hk, abs_mul, Nat.abs_ofNat] at K
  --> K : 65536 * |Y k| - 65536 * (↑z + 1) ≤ 32767 * (2 * ↑z) + 32767 * (|Y k| - 2 * ↑z)
  linarith only [K, p, hz]

variable [WpolyFacts]

theorem height_near (z0 : 3145728 ≤ z) (z1 : z < 34359738368) (h : |B - z| ≤ z / 2000) (S : ℕ) :
    0 < ex S * B ∧ |65536 * Real.log (ex S * B / 256) - (S / 16384 + w_height z : ℕ)| ≤ 100 := by
  have l : 768000 * (z / 1048576 + 1) ≤ z := by omega
  have u : z < (z / 1048576 + 1) * 256 * 4096 := by omega
  have p := (WpolyFacts.ln (z / 1048576 + 1) (by omega)).resolve_left (by simp)
  --> p : |Real.log ↑(z / 1048576 + 1) * 65536 - ↑(w_ln (z / 1048576 + 1))| ≤ 1
  rw [w_height]
  --> ⊢ 0 < ex ↑S * B ∧ |65536 * Real.log (ex ↑S * B / 256) - ↑(S / 16384 + (w_ln (z / 1048576 + 1) + w_ln (z / ((z / 1048576 + 1) * 256))))| ≤ 100
  generalize z / _ + 1 = a at *
  --> a : ℕ;  l : 768000 * a ≤ z;  u : z < a * 256 * 4096;  p : |Real.log ↑a * 65536 - ↑(w_ln a)| ≤ 1
  --> ⊢ 0 < ex ↑S * B ∧ |65536 * Real.log (ex ↑S * B / 256) - ↑(S / 16384 + (w_ln a + w_ln (z / (a * 256))))| ≤ 100
  have a0 : 0 < a := by omega
  have b0 : 0 < z / (a * 256) := by simp; /-> ⊢ 0 < a ∧ a * 256 ≤ z -/ omega
  have q := (WpolyFacts.ln _ ((Nat.div_lt_of_lt_mul u).trans (by simp))).resolve_left b0.ne'
  --> q : |Real.log ↑(z / (a * 256)) * 65536 - ↑(w_ln (z / (a * 256)))| ≤ 1
  have d := div_near z (b := a * 256) (by omega)
  --> d : ↑(z / (a * 256)) * ↑(a * 256) ≤ ↑z ∧ ↑z ≤ ↑(z / (a * 256)) * ↑(a * 256) + ↑(a * 256)
  have s := div_real S 16384
  --> s : ↑(S / 16384) ≤ ↑S / ↑16384 ∧ ↑S / ↑16384 ≤ ↑(S / 16384) + 1
  generalize z / (a * 256) = b, S / _ = t at *
  --> b t : ℕ;  b0 : 0 < b;  q : |Real.log ↑b * 65536 - ↑(w_ln b)| ≤ 1
  --> d : ↑b * ↑(a * 256) ≤ ↑z ∧ ↑z ≤ ↑b * ↑(a * 256) + ↑(a * 256)
  --> s : ↑t ≤ ↑S / ↑16384 ∧ ↑S / ↑16384 ≤ ↑t + 1
  --> ⊢ 0 < ex ↑S * B ∧ |65536 * Real.log (ex ↑S * B / 256) - ↑(t + (w_ln a + w_ln b))| ≤ 100
  rify at l; push_cast at d s ⊢
  --> s : ↑t ≤ ↑S / 16384 ∧ ↑S / 16384 ≤ ↑t + 1;  l : 768000 * ↑a ≤ ↑z
  --> d : ↑b * (↑a * 256) ≤ ↑z ∧ ↑z ≤ ↑b * (↑a * 256) + ↑a * 256
  --> ⊢ 0 < ex ↑S * B ∧ |65536 * Real.log (ex ↑S * B / 256) - (↑t + (↑(w_ln a) + ↑(w_ln b)))| ≤ 100
  rw [abs_le] at *
  --> h : -(↑z / 2000) ≤ B - ↑z ∧ B - ↑z ≤ ↑z / 2000
  --> p : -1 ≤ Real.log ↑a * 65536 - ↑(w_ln a) ∧ Real.log ↑a * 65536 - ↑(w_ln a) ≤ 1
  --> q : -1 ≤ Real.log ↑b * 65536 - ↑(w_ln b) ∧ Real.log ↑b * 65536 - ↑(w_ln b) ≤ 1
  --> ⊢ 0 < ex ↑S * B ∧ -100 ≤ … ∧ 65536 * Real.log (ex ↑S * B / 256) - (↑t + (↑(w_ln a) + ↑(w_ln b))) ≤ 100
  have B0 : 0 < B := by rify at z0; /-> z0 : 3145728 ≤ ↑z -/ linarith only [z0, h]
  have K {x y : ℝ} (p : 0 < x) (q : 0 < y) (h : x ≤ 1.001 * y) : Real.log (x / y) ≤ 1.001 - 1 := by
    grw [Real.log_le_sub_one_of_pos (by positivity), (div_le_iff₀ q).2 h]
  have k := And.intro (@K B (a * b * 256) B0 (by positivity) (by linarith only [h, d, l, z.cast_nonneg (α := ℝ)])) (@K (a * b * 256) B (by positivity) B0 (by linarith only [h, d]))
  --> k : Real.log (B / (↑a * ↑b * 256)) ≤ 1.001 - 1 ∧ Real.log (↑a * ↑b * 256 / B) ≤ 1.001 - 1
  simp (disch := positivity) only [Real.log_mul, Real.log_div, ex, Real.log_exp] at k ⊢
  --> k : Real.log B - (Real.log ↑a + Real.log ↑b + Real.log 256) ≤ 1.001 - 1 ∧ Real.log ↑a + Real.log ↑b + Real.log 256 - Real.log B ≤ 1.001 - 1
  --> ⊢ 0 < Real.exp (↑S / 2 ^ 30) * B ∧ -100 ≤ 65536 * (↑S / 2 ^ 30 + Real.log B - Real.log 256) - (↑t + (↑(w_ln a) + ↑(w_ln b))) ∧ 65536 * (↑S / 2 ^ 30 + Real.log B - Real.log 256) - (↑t + (↑(w_ln a) + ↑(w_ln b))) ≤ 100
  refine ⟨by positivity, ?_, ?_⟩ <;> linarith only [k, p, q, s]

omit [WpolyFacts]

def centre (c : ℕ) : ℝ := (2 * c - 511) / 512
def fine (K : ℕ → ℕ) (l x e : ℕ) : ℕ := w_fine l x e (K (l * 4 + 0)) (K (l * 4 + 1)) (K (l * 4 + 2)) (K (l * 4 + 3))

theorem sq_le (h : B ≤ j / 4096) : max B 0 ^ 2 ≤ w_sq j / 4096 := by
  grw [max_le h (by positivity), w_sq, Nat.cast_succ, ← (div_real ..).2]; push_cast; /-> ⊢ (↑j / 4096) ^ 2 ≤ ↑j * ↑j / 4096 / 4096 -/ linear_combination

theorem fine_le {x e : ℕ} (lt : fine (w_fields Th) j x e < 17592186044416) (h : |65536 + 4096 * B - x| ≤ e) : curve (w_fields Th) j B / 16 + 2 ^ 32 ≤ fine (w_fields Th) j x e := by
  simp only [fine, w_fine, if_neg (ite_ne_left_iff.1 lt.ne).1, curve]
  have c := fields_le Th (j * 4 + 0)
  --> c : w_fields Th (j * 4 + 0) ≤ 4294967296  ⊢ (long)
  generalize w_fields Th (_ + 0) = p, w_fields Th (_ + 1) = n, w_fields Th (_ + 2) = u, w_fields Th (_ + 3) = w at c
  --> p n u w : ℕ;  c : p ≤ 4294967296
  --> ⊢ (2 * (↑p - 2147483648) * B + ↑n * (B ^ 2 + ↑(w_terms j) / 4) + ↑u * bend j B + ↑w * bend j (-B)) / 16 + 2 ^ 32 ≤ ↑((p * x + (4294967296 - p) * (131072 - x) + 2 * w_dist p 2147483648 * e + n * (w_sq (w_dist x 65536 + e) + 1024 * w_terms j) + u * w_sq (x + e + 2048 * w_terms j - 4096 * w_knee j) + w * w_sq (131072 - x + e + 2048 * w_terms j - 4096 * w_knee j)) / 65536 + 1)
  have b (B : ℝ) (x : ℕ) (h : 65536 + 4096 * B ≤ x + e) : bend j B ≤ w_sq (x + e + 2048 * w_terms j - 4096 * w_knee j) / 4096 :=
    sq_le (by grw [← sub_le_cast]; push_cast; /-> lt : fine (w_fields Th) j x✝ e < 17592186044416;  h✝ : |65536 + 4096 * B✝ - ↑x✝| ≤ ↑e;  h : 65536 + 4096 * B ≤ ↑x + ↑e  ⊢ B + 16 - ↑(w_knee j) + ↑(w_terms j) / 2 ≤ (↑x + ↑e + 2048 * ↑(w_terms j) - 4096 * ↑(w_knee j)) / 4096 -/ linarith only [h])
  have l := le_of_abs_le ((abs_mul (p - 2147483648 : ℝ) _).trans_le (mul_le_mul_of_nonneg_left h (abs_nonneg _)))
  --> l : (↑p - 2147483648) * (65536 + 4096 * B - ↑x) ≤ |↑p - 2147483648| * ↑e
  rw [abs_le] at h
  --> h : -↑e ≤ 65536 + 4096 * B - ↑x ∧ 65536 + 4096 * B - ↑x ≤ ↑e
  have s := sq_le (B := |B|) (j := w_dist x 65536 + e) (by
    --> ⊢ |B| ≤ ↑(w_dist x 65536 + e) / 4096
    push_cast [cast_dist, abs_le]; /-> ⊢ -((|↑x - 65536| + ↑e) / 4096) ≤ B ∧ B ≤ (|↑x - 65536| + ↑e) / 4096 -/ constructor <;> linarith only [h, abs_le.1 (le_refl |(x - 65536 : ℝ)|)])
  --> s : max |B| 0 ^ 2 ≤ ↑(w_sq (w_dist x 65536 + e)) / 4096
  rw [max_eq_left (abs_nonneg _), sq_abs] at s
  --> s : B ^ 2 ≤ ↑(w_sq (w_dist x 65536 + e)) / 4096
  have b1 := b B x (by linarith only [h])
  --> b1 : bend j B ≤ ↑(w_sq (x + e + 2048 * w_terms j - 4096 * w_knee j)) / 4096
  have b2 := b (-B) (131072 - x) (by grw [← sub_le_cast]; /-> ⊢ 65536 + 4096 * -B ≤ ↑131072 - ↑x + ↑e -/ linear_combination h.1)
  --> b2 : bend j (-B) ≤ ↑(w_sq (131072 - x + e + 2048 * w_terms j - 4096 * w_knee j)) / 4096
  grw [Nat.cast_succ, ← (div_real ..).2]
  --> ⊢ … ≤ ↑… / ↑65536
  simp only [Nat.cast_add, Nat.cast_mul]
  --> ⊢ … ≤ (↑p * ↑x + ↑(4294967296 - p) * ↑(131072 - x) + ↑2 * ↑(w_dist p 2147483648) * ↑e + ↑n * (↑(w_sq (w_dist x 65536 + e)) + ↑1024 * ↑(w_terms j)) + ↑u * ↑(w_sq …) + ↑w * ↑(w_sq …)) / ↑65536
  grw [← sub_le_cast 131072]
  --> ⊢ … ≤ (↑p * ↑x + ↑(4294967296 - p) * (↑131072 - ↑x) + ↑2 * ↑(w_dist p 2147483648) * ↑e + … + … + …) / ↑65536
  push_cast [c, cast_dist]; /-> ⊢ … ≤ (↑p * ↑x + (4294967296 - ↑p) * (131072 - ↑x) + 2 * |↑p - 2147483648| * ↑e + ↑n * (↑(w_sq (w_dist x 65536 + e)) + 1024 * ↑(w_terms j)) + … + …) / 65536 -/ linear_combination ((n : ℝ) * s + (u : ℝ) * b1 + (w : ℝ) * b2) / 16 + l / 32768

theorem cell_spec {x c e : ℕ} (z0 : 0 < z) (hc : c = min (x / (256 * z)) 511) (h : fine Th (j * 3) (128 * (c + 256) + 64) (e + 82) < 17592186044416) :
    0 < x ∧ |centre c| ≤ 1 - (e + 82) / 32768 ∧ |x - 65536 * (1 + centre c) * z| ≤ 128 * z := by
  replace h := not_and.1 (ite_ne_left_iff.1 h.ne).1 (by simp)
  --> h : ¬32768 < w_dist (128 * (c + 256) + 64) 65536 + (e + 82)
  replace h : e + 18 ≤ 128 * c ∧ 128 * c + e ≤ 65390 := by unfold w_dist at h; /-> h : ¬32768 < max (128 * (c + 256) + 64) 65536 - min (128 * (c + 256) + 64) 65536 + (e + 82) -/ omega
  have d := div_near x (b := 256 * z) (by omega)
  --> d : ↑(x / (256 * z)) * ↑(256 * z) ≤ ↑x ∧ ↑x ≤ ↑(x / (256 * z)) * ↑(256 * z) + ↑(256 * z)
  replace hc : x / (256 * z) = c := by generalize x / _ = a at hc; /-> a : ℕ;  hc : c = min a 511  ⊢ a = c -/ omega
  refine ⟨Nat.pos_of_div_pos (hc.ge.trans_lt' (by omega)), ?_⟩
  --> ⊢ |centre c| ≤ 1 - (↑e + 82) / 32768 ∧ |↑x - 65536 * (1 + centre c) * ↑z| ≤ 128 * ↑z
  rify [hc] at h d
  --> h : ↑e + 18 ≤ 128 * ↑c ∧ 128 * ↑c + ↑e ≤ 65390
  --> d : ↑c * (256 * ↑z) ≤ ↑x ∧ ↑x ≤ ↑c * (256 * ↑z) + 256 * ↑z
  simp only [abs_le, centre]; /-> ⊢ (-(1 - (↑e + 82) / 32768) ≤ (2 * ↑c - 511) / 512 ∧ (2 * ↑c - 511) / 512 ≤ 1 - (↑e + 82) / 32768) ∧ -(128 * ↑z) ≤ ↑x - 65536 * (1 + (2 * ↑c - 511) / 512) * ↑z ∧ ↑x - 65536 * (1 + (2 * ↑c - 511) / 512) * ↑z ≤ 128 * ↑z -/ constructorm* _ ∧ _ <;> linarith only [h, d]

theorem coord_le {a y H H' Y Z : ℝ} (z0 : (3145728 : ℝ) ≤ z) (a0 : 0 ≤ a) (Z0 : 0 < Z) (hy : |y| ≤ 1 - (a + 82) / 32768)
    (h : |H + H' - 65536 * (1 + y) * z| ≤ 128 * z) (k : |H' - 65536 * z| ≤ 65536) (p : |65536 * Y - H| ≤ a * (2 * z)) (q : |65536 * Z - H'| ≤ 32 * z) :
    |Y / Z| ≤ 1 ∧ |Y / Z - y| ≤ (a + 82) / 32768 := by
  replace q := (abs_sub_le ..).trans (add_le_add q k)
  --> q : |65536 * Z - 65536 * ↑z| ≤ 32 * ↑z + 65536
  have d : |Y / Z - y| ≤ (a + 82) / 32768 := by
    have u := (abs_mul ..).trans_le (mul_le_mul q hy (by simp) (by positivity))
    --> u : |(65536 * Z - 65536 * ↑z) * y| ≤ (32 * ↑z + 65536) * (1 - (a + 82) / 32768)
    rw [div_sub' Z0.ne', abs_div, abs_of_pos Z0, div_le_iff₀ Z0]
    --> ⊢ |Y - Z * y| ≤ (a + 82) / 32768 * Z
    rw [abs_le] at *
    --> hy : -(1 - (a + 82) / 32768) ≤ y ∧ y ≤ 1 - (a + 82) / 32768
    --> h : -(128 * ↑z) ≤ H + H' - 65536 * (1 + y) * ↑z ∧ H + H' - 65536 * (1 + y) * ↑z ≤ 128 * ↑z
    --> k : -65536 ≤ H' - 65536 * ↑z ∧ H' - 65536 * ↑z ≤ 65536
    --> p : -(a * (2 * ↑z)) ≤ 65536 * Y - H ∧ 65536 * Y - H ≤ a * (2 * ↑z)
    --> q : -(32 * ↑z + 65536) ≤ 65536 * Z - 65536 * ↑z ∧ 65536 * Z - 65536 * ↑z ≤ 32 * ↑z + 65536
    --> u : -((32 * ↑z + 65536) * (1 - (a + 82) / 32768)) ≤ (65536 * Z - 65536 * ↑z) * y ∧ (65536 * Z - 65536 * ↑z) * y ≤ …
    --> ⊢ -((a + 82) / 32768 * Z) ≤ Y - Z * y ∧ Y - Z * y ≤ (a + 82) / 32768 * Z
    replace q := mul_le_mul_of_nonneg_left (a := a + 82) q.1 (by positivity)
    --> q : (a + 82) * -(32 * ↑z + 65536) ≤ (a + 82) * (65536 * Z - 65536 * ↑z)
    constructor <;> linarith only [u, q, p, h, k, z0]
  exact ⟨by linarith only [abs_sub_abs_le_abs_sub (Y / Z) y, d, hy], d⟩

theorem vertex_spec {U : ℕ → ℕ → ℕ} {S P T : ℕ → ℕ} {c base r F : ℕ} (e : w_vertex c base U S P T r = F) (h : F / 8192 < 8796093022208) :
    let t := ∑ s ∈ range 8, U r s
    let L j := ∑ s ∈ range 8, P (j * 16 + s) * U r s
    let Z := L 7 - t * 268435456
    let z := Z / 65536
    let x j := min ((L j + Z - t * 268435456) / (256 * z)) 511
    (6291456 ≤ t ∧ t ≤ 2 * z ∧ z < 34359738368 ∧ (List.range 8).Forall fun s => P (s * 16 + 11) * z + 14680064 ≤ U r s * 2097152) ∧
      c + ∑ j ∈ range 7, ∑ v ∈ range 3, T ((j * 3 + v) * 1024 + (x j + w_side v (if j = 0 then 256 else x 0) 256)) ≤ 90194313216 + F / 8192 ∧
      ((S (r % 4294967296) + S (r / 4294967296)) / 16384 + w_height z) / 512 + 2048 = F % 8192 + base := by
  simp only [w_vertex, late_zero, Nat.sub_zero] at e
  simp only [sum8, sum3, show List.range 8 = [0, 1, 2, 3, 4, 5, 6, 7] from rfl, List.Forall]
  obtain ⟨⟨a, b, k⟩, e⟩ | ⟨-, rfl⟩ := ite_eq_iff.1 e
  swap; /-> h : 1152921504606846976 / 8192 < 8796093022208  ⊢ (long) -/ simp at h
  --> a : 0 < ((S (r % 4294967296) + S (r / 4294967296)) / 16384 + w_height ((P (7 * 16 + 0) * U r 0 + (P (7 * 16 + 1) * U r 1 + (P (7 * 16 + 2) * U r 2 + (P (7 * 16 + 3) * U r 3 + (P (7 * 16 + 4) * U r 4 + (P (7 * 16 + 5) * U r 5 + (P (7 * 16 + 6) * U r 6 + (P (7 * 16 + 7) * U r 7 + 0))))))) - (U r 0 + (U r 1 + (U r 2 + (U r 3 + (U r 4 + (U r 5 + (U r 6 + (U r 7 + 0)))))))) * 268435456) / 65536)) / 512 + 2048 - base
  --> b : ((S (r % 4294967296) + S (r / 4294967296)) / 16384 + w_height ((P (7 * 16 + 0) * U r 0 + (P (7 * 16 + 1) * U r 1 + (P (7 * 16 + 2) * U r 2 + (P (7 * 16 + 3) * U r 3 + (P (7 * 16 + 4) * U r 4 + (P (7 * 16 + 5) * U r 5 + (P (7 * 16 + 6) * U r 6 + (P (7 * 16 + 7) * U r 7 + 0))))))) - (U r 0 + (U r 1 + (U r 2 + (U r 3 + (U r 4 + (U r 5 + (U r 6 + (U r 7 + 0)))))))) * 268435456) / 65536)) / 512 + 2048 - base < 8192
  --> ⊢ (long)
  refine ⟨k, ?_, by rw [← e, (index b).2, Nat.sub_add_cancel (Nat.lt_of_sub_pos a).le]⟩
  rw [← e, (index b).1]
  refine le_add_tsub.trans_eq' (congrArg _ (sum_congr rfl fun j hj => ?_))
  --> j : ℕ;  hj : j ∈ range 7  ⊢ (long)
  rw [Nat.mod_eq_of_lt (b := 8) (Nat.lt_succ_of_lt (mem_range.1 hj))]
  by_cases h : j = 0 <;> simp only [h, if_true, if_false, Nat.zero_mod]

theorem values_spec [WpolyFacts] {U : ℕ → ℕ → ℕ} {S : ℕ → ℕ} {base r F : ℕ} (e : w_values2 base U S Fr Th r = F) (h : F / 8192 < 8796093022208) (G : Good (v · / mixWt S r) (U r)) :
    ∃ Z, Height base Z F ∧ Cone Fr Th v Z (F / 8192 : ℕ) := by
  revert e
  --> ⊢ w_values2 base U S Fr Th r = F → ∃ Z, Height base Z F ∧ Cone Fr Th v Z ↑(F / 8192)
  lets w_values2 base U S Fr Th with E _K δ f
  --> E _K δ : ℕ → ℕ;  f : ℕ → ℕ → ℕ
  --> ⊢ w_vertex (if E 7 ≤ 16 ∧ ∑ j ∈ range 8, E j / 32768 = 0 then Th 21 else 17592186044416) base U S (e_tab 128 fun i => if i % 16 < 8 then Fr (72 + i / 16 * 8 + i % 16) else Fr (64 + i / 16)) (e_tab 21504 fun p => f (p / 1024) (p % 1024)) r = F → …
  intro e
  --> e : w_vertex (if E 7 ≤ 16 ∧ ∑ j ∈ range 8, E j / 32768 = 0 then Th 21 else 17592186044416) base U S (e_tab 128 fun i => if i % 16 < 8 then Fr (72 + i / 16 * 8 + i % 16) else Fr (64 + i / 16)) (e_tab 21504 fun p => f (p / 1024) (p % 1024)) r = F
  generalize hc : @ite ℕ _ (_) _ 17592186044416 = c, hP : e_tab 128 _ = P, hT : e_tab 21504 _ = T at e
  --> c : ℕ;  P T : ℕ → ℕ
  --> hc : (if E 7 ≤ 16 ∧ ∑ j ∈ range 8, E j / 32768 = 0 then Th 21 else 17592186044416) = c
  --> hP : (e_tab 128 fun i => if i % 16 < 8 then Fr (72 + i / 16 * 8 + i % 16) else Fr (64 + i / 16)) = P
  --> hT : (e_tab 21504 fun p => f (p / 1024) (p % 1024)) = T;  e : w_vertex c base U S P T r = F
  replace hP (j k) (h : k < 16) : P (j * 16 + k) = if k < 8 then Fr (72 + j * 8 + k) else Fr (64 + j) := by simp only [← hP, tab_eq, index h]
  replace e := vertex_spec e h
  extract_lets t L Z z x at e
  --> t : ℕ;  L : ℕ → ℕ;  Z z : ℕ;  x : ℕ → ℕ
  --> e : (6291456 ≤ t ∧ t ≤ 2 * z ∧ z < 34359738368 ∧ List.Forall (fun s => P (s * 16 + 11) * z + 14680064 ≤ U r s * 2097152) (List.range 8)) ∧ c + ∑ j ∈ range 7, ∑ v ∈ range 3, T ((j * 3 + v) * 1024 + (x j + w_side v (if j = 0 then 256 else x 0) 256)) ≤ 90194313216 + F / 8192 ∧ ((S (r % 4294967296) + S (r / 4294967296)) / 16384 + w_height z) / 512 + 2048 = F % 8192 + base
  obtain ⟨⟨t0, t1, z1, low⟩, hA, e⟩ := e
  --> t0 : 6291456 ≤ t;  t1 : t ≤ 2 * z;  z1 : z < 34359738368
  --> low : List.Forall (fun s => P (s * 16 + 11) * z + 14680064 ≤ U r s * 2097152) (List.range 8)
  --> hA : c + ∑ j ∈ range 7, ∑ v ∈ range 3, T ((j * 3 + v) * 1024 + (x j + w_side v (if j = 0 then 256 else x 0) 256)) ≤ 90194313216 + F / 8192
  --> e : ((S (r % 4294967296) + S (r / 4294967296)) / 16384 + w_height z) / 512 + 2048 = F % 8192 + base
  generalize F / 8192 = A at h hA
  --> A : ℕ;  h : A < 8796093022208;  hA : … ≤ 90194313216 + A  ⊢ ∃ Z, Height base Z F ∧ Cone Fr Th v Z ↑A
  have this (j v) : x j + w_side v (if j = 0 then 256 else x 0) 256 < 1024 := by
    have : x j ≤ 511 ∧ x 0 ≤ 511 := ⟨inf_le_right, inf_le_right⟩
    clear_value x; clear * - this; unfold w_side; /-> ⊢ (x j + if v = 0 then 256 else if v = 1 then if j = 0 then 256 else x 0 else 2 * 256 - if j = 0 then 256 else x 0) < 1024 -/ split_ifs <;> omega
  simp only [← hT, tab_at, index (this _ _)] at hA
  --> hA : c + ∑ x_1 ∈ range 7, ∑ x_2 ∈ range 3, f (x_1 * 3 + x_2) (x x_1 + w_side x_2 (if x_1 = 0 then 256 else x 0) 256) ≤ 90194313216 + A
  have lt := hA.trans_lt (c := 17592186044416) (by linarith only [h])
  --> lt : c + ∑ x_1 ∈ range 7, ∑ x_2 ∈ range 3, f (x_1 * 3 + x_2) (x x_1 + w_side x_2 (if x_1 = 0 then 256 else x 0) 256) < 17592186044416
  replace hA := And.intro hA lt
  --> hA : … ∧ c + ∑ x_1 ∈ range 7, ∑ x_2 ∈ range 3, f (x_1 * 3 + x_2) (x x_1 + w_side x_2 (if x_1 = 0 then 256 else x 0) 256) < 17592186044416
  clear lt h
  obtain ⟨⟨e7, hE⟩, rfl⟩ := (ite_eq_iff.1 hc).resolve_right ((Nat.lt_of_add_right_lt hA.2).ne' ·.2)
  --> e7 : E 7 ≤ 16;  hE : ∑ j ∈ range 8, E j / 32768 = 0
  --> hc : (if E 7 ≤ 16 ∧ ∑ j ∈ range 8, E j / 32768 = 0 then Th 21 else 17592186044416) = Th 21
  --> hA : Th 21 + … ≤ 90194313216 + A ∧ Th 21 + … < 17592186044416
  have hδ (j) (hj : j < 7) : δ j = E j + 82 := by have := sum_eq_zero_iff.1 hE j (mem_range.2 hj.step); clear * - this; unfold δ; /-> this : E j / 32768 = 0  ⊢ E j % 32768 + 82 = E j + 82 -/ omega
  replace hE (j) (hj : j < 8) : (E j : ℝ) ≤ 32767 := Nat.cast_le_ofNat.2 (Nat.le_of_lt_succ (Nat.lt_of_div_eq_zero (by simp) (sum_eq_zero_iff.1 hE j (mem_range.2 hj))))
  have z0 : 3145728 ≤ z := by omega
  have z0' : (3145728 : ℝ) ≤ z := Nat.ofNat_le_cast.2 z0
  let H j := ∑ s ∈ range 8, inv Fr j s * U r s
  have hH (j) : H j = L j - t * 268435456 := by
    simp only [L, t, Nat.cast_sum, sum_mul, ← sum_sub_distrib]
    --> ⊢ H j = ∑ x ∈ range 8, (↑(P (j * 16 + x) * U r x) - ↑(U r x) * 268435456)
    exact sum_congr rfl fun s hs => by rw [mem_range] at hs; simp [hP j s (by omega), hs, inv]; /-> s : ℕ;  hs : s < 8  ⊢ (↑(Fr (72 + j * 8 + s)) - 268435456) * ↑(U r s) = ↑(Fr (72 + j * 8 + s)) * ↑(U r s) - ↑(U r s) * 268435456 -/ ring
  have hZ : Z = H 7 := by rw [hH, Nat.cast_sub (by omega)]; /-> ⊢ ↑(L 7) - ↑(t * 268435456) = ↑(L 7) - ↑t * 268435456 -/ simp
  have k : |H 7 - 65536 * z| ≤ 65536 := by
    have : 65536 * z ≤ Z ∧ Z ≤ 65536 * z + 65536 := by omega
    rify at this; rw [abs_le]; /-> this : 65536 * ↑z ≤ ↑Z ∧ ↑Z ≤ 65536 * ↑z + 65536  ⊢ -65536 ≤ H 7 - 65536 * ↑z ∧ H 7 - 65536 * ↑z ≤ 65536 -/ constructor <;> linarith only [this, hZ]
  have lt (j v hj hv) := (single_le_sum_of_canonicallyOrdered (mem_range.2 (hv : v < 3))).trans_lt
    ((single_le_sum_of_canonicallyOrdered (mem_range.2 (hj : j < 7))).trans_lt (Nat.lt_of_add_left_lt hA.2) :)
  --> lt : ∀ (j v : ℕ), j < 7 → v < 3 → f (j * 3 + v) (x j + w_side v (if j = 0 then 256 else x 0) 256) < 17592186044416
  let y j := centre (x j)
  choose x0 y0 y1 using fun j hj => cell_spec (c := x j) (Th := _K) (j := j) (e := E j) (by positivity) rfl (by simpa [f, fine, w_side, w_terms, hδ j hj] using lt j 0 hj three_pos)
  --> x0 : ∀ j < 7, 0 < L j + Z - t * 268435456;  y0 : ∀ j < 7, |centre (x j)| ≤ 1 - (↑(E j) + 82) / 32768
  --> y1 : ∀ j < 7, |↑(L j + Z - t * 268435456) - 65536 * (1 + centre (x j)) * ↑z| ≤ 128 * ↑z
  replace y1 (j) (hj : j < 7) : |H j + H 7 - 65536 * (1 + y j) * z| ≤ 128 * z := by
    convert y1 j hj using 3
    --> ⊢ H j + H 7 = ↑(L j + Z - t * 268435456)
    rw [Nat.cast_sub (Nat.lt_of_sub_pos (x0 j hj)).le, hH, ← hZ]; push_cast; /-> ⊢ ↑(L j) - ↑t * 268435456 + ↑Z = ↑(L j) + ↑Z - ↑t * 268435456 -/ ring
  obtain ⟨Y, eq, near⟩ := coord_near (v := (v · / mixWt S r)) (z := z) hE (fun s hs => (G s hs).trans (by
    --> s : ℕ;  hs : s < 8  ⊢ ↑(U r s) / 2 ^ 19 + 6 ≤ 6 / 2 ^ 20 * ↑z
    have : U r s ≤ t := single_le_sum_of_canonicallyOrdered (mem_range.2 hs)
    rify at this t1; linarith only [this, t1, z0'])) (by linarith only [z0'])
  --> Y : ℕ → ℝ;  eq : ∀ s ∈ range 8, ∑ k ∈ range 8, axis Fr k s * Y k = v s / mixWt S r
  --> near : ∀ j < 8, |65536 * Y j - ∑ s ∈ range 8, inv Fr j s * ↑(U r s)| ≤ ↑(w_slip Fr j) * (2 * ↑z) ∨ ∃ k < 8, 65536 * (↑z + 1) < |∑ s ∈ range 8, inv Fr k s * ↑(U r s)|
  replace near (j) (hj : j < 8) : |65536 * Y j - H j| ≤ E j * (2 * z) := (near j hj).resolve_right fun ⟨j, hj, (l : _ < |H j|)⟩ => l.not_ge (by
    --> hj✝ : j✝ < 8;  x✝ : ∃ k < 8, 65536 * (↑z + 1) < |∑ s ∈ range 8, inv Fr k s * ↑(U r s)|;  j : ℕ
    --> hj : j < 8;  l : 65536 * (↑z + 1) < |H j|  ⊢ |H j| ≤ 65536 * (↑z + 1)
    rw [abs_le] at k ⊢
    --> k : -65536 ≤ H 7 - 65536 * ↑z ∧ H 7 - 65536 * ↑z ≤ 65536
    --> ⊢ -(65536 * (↑z + 1)) ≤ H j ∧ H j ≤ 65536 * (↑z + 1)
    obtain hj | rfl := Nat.lt_succ_iff_lt_or_eq.1 hj
    swap; /-> hj : 7 < 8;  l : 65536 * (↑z + 1) < |H 7|  ⊢ -(65536 * (↑z + 1)) ≤ H 7 ∧ H 7 ≤ 65536 * (↑z + 1) -/ constructor <;> linarith only [k, z0']
    --> hj : j < 7
    have u : |y j * z| ≤ (1 - (0 + 82) / 32768) * z := by grw [abs_mul, y0 j hj, Nat.abs_cast]; /-> ⊢ (1 - (↑(E j) + 82) / 32768) * ↑z ≤ (1 - (0 + 82) / 32768) * ↑z -/ gcongr <;> simp
    constructor <;> linarith only [k, z0', abs_le.1 u, abs_le.1 (y1 j hj)])
  have n7 : |65536 * Y 7 - H 7| ≤ 32 * z := by grw [near 7 (by simp), e7]; /-> ⊢ ↑16 * (2 * ↑z) ≤ 32 * ↑z -/ linear_combination
  have ht := height_near (B := Y 7) z0 z1 (by rw [abs_le] at n7 k ⊢; constructor <;> linarith only [n7, k, z0']) (S (r % 4294967296) + S (r / 4294967296))
  --> ht : 0 < ex ↑(S (r % 4294967296) + S (r / 4294967296)) * Y 7 ∧ |65536 * Real.log (ex ↑(S (r % 4294967296) + S (r / 4294967296)) * Y 7 / 256) - ↑((S (r % 4294967296) + S (r / 4294967296)) / 16384 + w_height z)| ≤ 100
  rw [Nat.cast_add, ← mixWt] at ht
  --> ht : 0 < mixWt S r * Y 7 ∧ |65536 * Real.log (mixWt S r * Y 7 / 256) - …| ≤ 100
  have w0 : 0 < mixWt S r := ex_pos _
  have Y0 := pos_of_mul_pos_right ht.1 w0.le
  --> Y0 : 0 < Y 7
  have K (j hj) := coord_le z0' (E j).cast_nonneg Y0 (y0 j hj) (y1 j hj) k (near j (Nat.lt_succ_of_lt hj)) n7
  --> K : ∀ j < 7, |Y j / Y 7| ≤ 1 ∧ |Y j / Y 7 - centre (x j)| ≤ (↑(E j) + 82) / 32768
  replace eq (s) (hs : s < 8) : v s / mixWt S r = Y 7 * pt Fr (Y · / Y 7) s := by
    rw [← eq s (mem_range.2 hs), sum_range_succ]; simp only [pt, mul_div, ← sum_div]; /-> ⊢ ∑ x ∈ range 7, axis Fr x s * Y x + axis Fr 7 s * Y 7 = Y 7 * ((∑ i ∈ range 7, axis Fr i s * Y i) / Y 7 + axis Fr 7 s) -/ field_simp
  refine ⟨_, ⟨_, ht, e⟩, (Y · / Y 7), ⟨(K · · |>.1), fun s hs => le_of_mul_le_mul_left ?_ Y0⟩, fun s hs => by rw [mul_assoc, ← eq s hs]; field_simp, ?_⟩
  --> s : ℕ;  hs : s < 8  ⊢ Y 7 * (↑(Fr (64 + s)) * 511 / 2 ^ 30) ≤ Y 7 * pt Fr (fun x => Y x / Y 7) s
  · replace low := every 8 low s hs
    --> low : P (s * 16 + 11) * z + 14680064 ≤ U r s * 2097152
    rw [show P (s * 16 + 11) = Fr (64 + s) from hP _ _ (by simp)] at low
    --> low : Fr (64 + s) * z + 14680064 ≤ U r s * 2097152
    rify at low
    --> low : ↑(Fr (64 + s)) * ↑z + 14680064 ≤ ↑(U r s) * 2097152
    grw [← eq s hs, show Y 7 ≤ 1.001 * z by linarith only [abs_le.1 n7, abs_le.1 k, z0']]
    --> ⊢ 1.001 * ↑z * (↑(Fr (64 + s)) * 511 / 2 ^ 30) ≤ v s / mixWt S r
    linarith only [low, (abs_le.1 (G s hs)).1, show (0 : ℝ) ≤ z * Fr (64 + s) by positivity]
  --> ⊢ (quad Th fun x => Y x / Y 7) + ↑(Th 21) ≤ ↑A
  replace K (j hj) := abs_le.1 (K j hj).2
  --> K : ∀ j < 7, -((↑(E j) + 82) / 32768) ≤ Y j / Y 7 - centre (x j) ∧ Y j / Y 7 - centre (x j) ≤ (↑(E j) + 82) / 32768
  have u := sum_le_sum fun j hj => sum_le_sum fun v hv => fine_le (Th := Th) (B := 8 * (Y j / Y 7 + side v * if j = 0 then 0 else Y 0 / Y 7)) (lt j v (mem_range.1 hj) (mem_range.1 hv)) (by
    --> G : Good (fun x => v✝ x / mixWt S r) (U r)
    --> eq : ∀ s < 8, v✝ s / mixWt S r = Y 7 * pt Fr (fun x => Y x / Y 7) s;  j : ℕ;  hj : j ∈ range 7;  v : ℕ
    --> hv : v ∈ range 3
    --> ⊢ |65536 + 4096 * (8 * (Y j / Y 7 + side v * if j = 0 then 0 else Y 0 / Y 7)) - ↑(128 * (x j + w_side v (if j = 0 then 256 else x 0) 256) + w_side ((j * 3 + v) % 3) 128 64)| ≤ ↑(δ ((j * 3 + v) / 3) + (w_terms (j * 3 + v) - 1) * δ 0)
    rw [mem_range] at hj hv
    --> hj : j < 7;  hv : v < 3
    have a := K j hj
    --> a : -((↑(E j) + 82) / 32768) ≤ Y j / Y 7 - centre (x j) ∧ Y j / Y 7 - centre (x j) ≤ (↑(E j) + 82) / 32768
    have b : |(if j = 0 then 0 else Y 0 / Y 7) - centre (if j = 0 then 256 else x 0)| ≤ (E 0 + 82) / 32768 := by
      split_ifs; /-> h✝ : j = 0  ⊢ |0 - centre 256| ≤ (↑(E 0) + 82) / 32768 -/ exacts [by grw [← (E 0).zero_le]; norm_num [centre], abs_le.2 (K 0 (by simp))]
    have l : (if j = 0 then 256 else x 0) ≤ 512 := by split_ifs <;> simp [x]
    generalize ite (j = 0) (0 : ℝ) _ = p, ite (j = 0) 256 _ = q at b l
    --> p : ℝ;  q : ℕ;  b : |p - centre q| ≤ (↑(E 0) + 82) / 32768;  l : q ≤ 512
    --> ⊢ |65536 + 4096 * (8 * (Y j / Y 7 + side v * p)) - ↑(128 * (x j + w_side v q 256) + w_side ((j * 3 + v) % 3) 128 64)| ≤ …
    simp only [index hv, w_terms, hδ j hj, hδ 0 (by simp), abs_le, centre] at a b ⊢
    --> a : -((↑(E j) + 82) / 32768) ≤ Y j / Y 7 - (2 * ↑(x j) - 511) / 512 ∧ Y j / Y 7 - (2 * ↑(x j) - 511) / 512 ≤ (↑(E j) + 82) / 32768
    --> b : -((↑(E 0) + 82) / 32768) ≤ p - (2 * ↑q - 511) / 512 ∧ p - (2 * ↑q - 511) / 512 ≤ (↑(E 0) + 82) / 32768
    --> ⊢ -↑(E j + 82 + ((if v = 0 then 1 else 2) - 1) * (E 0 + 82)) ≤ … - ↑(128 * (x j + w_side v q 256) + w_side v 128 64) ∧ 65536 + 4096 * (8 * (Y j / Y 7 + side v * p)) - ↑(128 * (x j + w_side v q 256) + w_side v 128 64) ≤ ↑(E j + 82 + ((if v = 0 then 1 else 2) - 1) * (E 0 + 82))
    clear * - a b l hv
    interval_cases v <;> simp [side, w_side, l] <;> constructor <;> linarith only [a, b])
  --> u : ∑ i ∈ range 7, ∑ i_1 ∈ range 3, (curve (w_fields Th) (i * 3 + i_1) (8 * (Y i / Y 7 + side i_1 * if i = 0 then 0 else Y 0 / Y 7)) / 16 + 2 ^ 32) ≤ ∑ i ∈ range 7, ∑ i_1 ∈ range 3, ↑(fine (w_fields Th) (i * 3 + i_1) (128 * (x i + w_side i_1 (if i = 0 then 256 else x 0) 256) + w_side ((i * 3 + i_1) % 3) 128 64) (δ ((i * 3 + i_1) / 3) + (w_terms (i * 3 + i_1) - 1) * δ 0))
  simp only [sum_add_distrib, sum_const, card_range, ← Nat.cast_sum] at u
  --> u : ∑ x ∈ range 7, ∑ x_1 ∈ range 3, curve (w_fields Th) (x * 3 + x_1) (8 * (Y x / Y 7 + side x_1 * if x = 0 then 0 else Y 0 / Y 7)) / 16 + 7 • 3 • 2 ^ 32 ≤ ↑(∑ x_1 ∈ range 7, ∑ x_2 ∈ range 3, fine (w_fields Th) (x_1 * 3 + x_2) (128 * (x x_1 + w_side x_2 (if x_1 = 0 then 256 else x 0) 256) + w_side ((x_1 * 3 + x_2) % 3) 128 64) (δ ((x_1 * 3 + x_2) / 3) + (w_terms (x_1 * 3 + x_2) - 1) * δ 0))
  replace hA := (Nat.cast_le (α := ℝ)).2 hA.1
  --> hA : ↑(Th 21 + …) ≤ ↑(90194313216 + A)
  rw [Nat.cast_add, Nat.cast_add, ← le_sub_iff_add_le'] at hA
  --> hA : ↑(∑ x_1 ∈ range 7, …) ≤ ↑90194313216 + ↑A - ↑(Th 21)
  unfold quad; /-> ⊢ ∑ j ∈ range 7, ∑ v ∈ range 3, curve (w_fields Th) (j * 3 + v) (8 * ((fun x => Y x / Y 7) j + side v * if j = 0 then 0 else (fun x => Y x / Y 7) 0)) / 16 + ↑(Th 21) ≤ ↑A -/ linear_combination u.trans hA

end
end SG.Win
end

section -- Win.Fly
/-! The butterfly bounds a Gibbs mean averaged over the gauge. -/

namespace SG.Win
open Numerics Finset Problem Function
open SG.Bound (every sum_mul_range div_near late_zero)
set_option maxHeartbeats 200000
set_option maxRecDepth 10000
set_option autoImplicit false
noncomputable section

variable {m n j u r a b c z : ℕ} {μ Z A M : ℕ → ℝ} {F : ℕ → ℕ} {x y : ℝ}

def Mix (x y ν A B : ℝ) : Prop := ∀ T, |T| ≤ 1 → x * ((1 - T) * (A + ν * T)) + y * ((1 + T) * (B - ν * T)) ≤ 0

theorem Mix.symm {ν A B : ℝ} (h : Mix x y ν A B) : Mix y x ν B A := fun T k => by linarith [h (-T) (by simpa)]

theorem butterfly (hμ : ∀ k, 0 ≤ μ k) (pos : ∀ γ < 2 ^ m, 0 < ∑ k ∈ range (2 ^ (m + 1)), μ (k ^^^ γ) * Z k) (hu : u < 2 ^ m) (ν : ℝ)
    (h : ∀ k, Mix (Z k) (Z (k ^^^ u)) ν (A k - M k) (A (k ^^^ u) - M (k ^^^ u))) :
    ∑ γ ∈ range (2 ^ m), gibbs (2 ^ (m + 1)) μ Z A γ ≤ ∑ γ ∈ range (2 ^ m), gibbs (2 ^ (m + 1)) μ Z M γ := by
  let g := gibbs (2 ^ (m + 1)) μ Z fun k => A k - M k
  suffices ∑ γ ∈ range (2 ^ m), (g γ + g (γ ^^^ u)) ≤ 0 by
    --> this : ∑ γ ∈ range (2 ^ m), (g γ + g (γ ^^^ u)) ≤ 0
    rw [sum_add_distrib, sum_range_xor _ hu] at this
    --> this : ∑ x ∈ range (2 ^ m), g x + ∑ s ∈ range (2 ^ m), g s ≤ 0
    simp only [g, gibbs, mul_sub, sum_sub_distrib, sub_div] at this ⊢; /-> ⊢ ∑ γ ∈ range (2 ^ m), (∑ k ∈ range (2 ^ (m + 1)), μ (k ^^^ γ) * Z k * A k) / ∑ k ∈ range (2 ^ (m + 1)), μ (k ^^^ γ) * Z k ≤ ∑ γ ∈ range (2 ^ m), (∑ k ∈ range (2 ^ (m + 1)), μ (k ^^^ γ) * Z k * M k) / ∑ k ∈ range (2 ^ (m + 1)), μ (k ^^^ γ) * Z k -/ linarith
  refine sum_nonpos fun γ hγ => ?_
  --> γ : ℕ;  hγ : γ ∈ range (2 ^ m)  ⊢ g γ + g (γ ^^^ u) ≤ 0
  have p := pos γ (mem_range.1 hγ)
  --> p : 0 < ∑ k ∈ range (2 ^ (m + 1)), μ (k ^^^ γ) * Z k
  have q := pos _ (Nat.xor_lt_two_pow (mem_range.1 hγ) hu)
  --> q : 0 < ∑ k ∈ range (2 ^ (m + 1)), μ (k ^^^ (γ ^^^ u)) * Z k
  have e (f : ℕ → ℝ) : ∑ k ∈ range (2 ^ (m + 1)), μ (k ^^^ (γ ^^^ u)) * f k = ∑ k ∈ range (2 ^ (m + 1)), μ (k ^^^ γ) * f (k ^^^ u) := by
    rw [← sum_range_xor (u := u) _ (by omega)]; /-> ⊢ ∑ s ∈ range (2 ^ (m + 1)), μ (s ^^^ u ^^^ (γ ^^^ u)) * f (s ^^^ u) = … -/ simp [Nat.xor_assoc, Nat.xor_comm γ]
  have K (T hT) := sum_nonpos (s := range (2 ^ (m + 1))) fun k _ => mul_nonpos_of_nonneg_of_nonpos (hμ (k ^^^ γ)) (h k T hT)
  --> K : ∀ (T : ℝ), |T| ≤ 1 → ∑ i ∈ range (2 ^ (m + 1)), μ (i ^^^ γ) * (Z i * ((1 - T) * (A i - M i + ν * T)) + Z (i ^^^ u) * ((1 + T) * (A (i ^^^ u) - M (i ^^^ u) - ν * T))) ≤ 0
  simp only [show ∀ a x y s t A B c : ℝ, a * (x * (s * (A + c)) + y * (t * (B - c))) = a * (x * A) * s + a * (y * B) * t + a * x * (s * c) + a * y * -(t * c) by intros; /-> ⊢ a✝ * (x✝ * (s✝ * (A✝ + c✝)) + y✝ * (t✝ * (B✝ - c✝))) = a✝ * (x✝ * A✝) * s✝ + a✝ * (y✝ * B✝) * t✝ + a✝ * x✝ * (s✝ * c✝) + a✝ * y✝ * -(t✝ * c✝) -/ ring,
    sum_add_distrib, ← sum_mul] at K
  --> K : ∀ (T : ℝ), |T| ≤ 1 → (∑ i ∈ range (2 ^ (m + 1)), μ (i ^^^ γ) * (Z i * (A i - M i))) * (1 - T) + (∑ i ∈ range (2 ^ (m + 1)), μ (i ^^^ γ) * (Z (i ^^^ u) * (A (i ^^^ u) - M (i ^^^ u)))) * (1 + T) + (∑ i ∈ range (2 ^ (m + 1)), μ (i ^^^ γ) * Z i) * ((1 - T) * (ν * T)) + (∑ i ∈ range (2 ^ (m + 1)), μ (i ^^^ γ) * Z (i ^^^ u)) * -((1 + T) * (ν * T)) ≤ 0
  simp only [g, gibbs, mul_assoc, e] at q ⊢
  --> q : 0 < ∑ k ∈ range (2 ^ (m + 1)), μ (k ^^^ γ) * Z (k ^^^ u)
  --> ⊢ (∑ x ∈ range (2 ^ (m + 1)), μ (x ^^^ γ) * (Z x * (A x - M x))) / ∑ k ∈ range (2 ^ (m + 1)), μ (k ^^^ γ) * Z k + (∑ k ∈ range (2 ^ (m + 1)), μ (k ^^^ γ) * (Z (k ^^^ u) * (A (k ^^^ u) - M (k ^^^ u)))) / ∑ k ∈ range (2 ^ (m + 1)), μ (k ^^^ γ) * Z (k ^^^ u) ≤ 0
  have {x y A B : ℝ} (p : 0 < x) (q : 0 < y) (K : ∀ T, |T| ≤ 1 → A * (1 - T) + B * (1 + T) + x * ((1 - T) * (ν * T)) + y * -((1 + T) * (ν * T)) ≤ 0) : A / x + B / y ≤ 0 := by
    refine (mul_nonpos_of_nonneg_of_nonpos (a := (x + y) / 2 / x / y) (by positivity) (K ((x - y) / (x + y)) ?_)).trans_eq' (by field_simp; /-> ⊢ (x + y) * (A * (x + y - (x - y)) + B * (x + y + (x - y))) + x * (x - y) * (x + y - (x - y)) * ν + -(y * (x - y) * (x + y + (x - y)) * ν) = (x + y) * 2 * (y * A + x * B) -/ ring)
    --> ⊢ |(x - y) / (x + y)| ≤ 1
    rw [abs_div]; /-> ⊢ |x - y| / |x + y| ≤ 1 -/ exact div_le_one_of_le₀ (abs_le_abs (by linarith only [q]) (by linarith only [p])) (by simp)
  exact this p q K

theorem gibbs_le (hμ : ∀ k, 0 ≤ μ k) (hZ : ∀ k, 0 < Z k) (h : ∀ k, A k ≤ a) : ∑ γ ∈ range (2 ^ j), gibbs n μ Z A γ ≤ 2 ^ j * a := by
  refine (sum_le_card_nsmul _ _ (a : ℝ) fun γ _ => ?_).trans (by simp)
  --> γ : ℕ;  x✝ : γ ∈ range (2 ^ j)  ⊢ gibbs n μ Z A γ ≤ ↑a
  have p (k) := mul_nonneg (hμ (k ^^^ γ)) (hZ k).le
  --> p : ∀ (k : ℕ), 0 ≤ μ (k ^^^ γ) * Z k
  refine div_le_of_le_mul₀ (sum_nonneg' p) (by simp) ?_
  --> ⊢ ∑ k ∈ range n, μ (k ^^^ γ) * Z k * A k ≤ ↑a * ∑ k ∈ range n, μ (k ^^^ γ) * Z k
  rw [mul_comm, sum_mul]; gcongr; /-> k : ℕ;  a✝ : k ∈ range n  ⊢ 0 ≤ μ (k ^^^ γ) * Z k -/ exacts [p _, h _]

theorem xor_pow (i e : ℕ) : ∃ x, ∃ r < 2 ^ e, i = 2 * x * 2 ^ e + r ∧ i ^^^ 2 ^ e = (2 * x + 1) * 2 ^ e + r ∨ i = (2 * x + 1) * 2 ^ e + r ∧ i ^^^ 2 ^ e = 2 * x * 2 ^ e + r := by
  refine ⟨i / 2 ^ e / 2, i % 2 ^ e, i.mod_lt (by simp), ?_⟩
  --> ⊢ i = 2 * (i / 2 ^ e / 2) * 2 ^ e + i % 2 ^ e ∧ i ^^^ 2 ^ e = (2 * (i / 2 ^ e / 2) + 1) * 2 ^ e + i % 2 ^ e ∨ i = (2 * (i / 2 ^ e / 2) + 1) * 2 ^ e + i % 2 ^ e ∧ i ^^^ 2 ^ e = 2 * (i / 2 ^ e / 2) * 2 ^ e + i % 2 ^ e
  have a := i.div_add_mod' (2 ^ e)
  --> a : i / 2 ^ e * 2 ^ e + i % 2 ^ e = i
  have b := (i ^^^ 2 ^ e).div_add_mod' (2 ^ e)
  --> b : (i ^^^ 2 ^ e) / 2 ^ e * 2 ^ e + (i ^^^ 2 ^ e) % 2 ^ e = i ^^^ 2 ^ e
  rw [← Nat.div_add_mod (_ / _) 2] at a b
  --> a : (2 * (i / 2 ^ e / 2) + i / 2 ^ e % 2) * 2 ^ e + i % 2 ^ e = i
  --> b : (2 * ((i ^^^ 2 ^ e) / 2 ^ e / 2) + (i ^^^ 2 ^ e) / 2 ^ e % 2) * 2 ^ e + (i ^^^ 2 ^ e) % 2 ^ e = i ^^^ 2 ^ e
  simp [Nat.xor_div_two_pow, Nat.xor_mod_two_pow, Nat.xor_div_two] at b
  --> b : (2 * (i / 2 ^ e / 2) + (i / 2 ^ e + 1) % 2) * 2 ^ e + i % 2 ^ e = i ^^^ 2 ^ e
  rcases (i / 2 ^ e).mod_two_eq_zero_or_one with h | h <;> simp [h, Nat.add_mod] at a b <;> omega

local macro:max "padded% " f:term:max : term => return Lean.Syntax.mkApp f (.replicate 120 (← `(f_z)))

def drop (i u : ℕ) : ℕ := i / u / 2 * u + i % u
def fuse (h ν A B : ℕ) : ℕ :=
  let a := max A (B - 255 * ν)
  let b := max B (A - 255 * ν)
  if 0 < h ∧ h < 1024 then (a + b + ν * w_mixes (h * 512 + (a + 256 * ν - b) / ν) / 64) / 2 + 1 else max A B + 32 * ν

theorem fly_steps (steps : ℕ) (F : ℕ → ℕ) (hm : 0 < m) (hn : 2 ^ (m - 1) = n) : ∃ G : ℕ → ℕ → ℕ, G 0 = (F · / 8192) ∧ (∀ i < 2 ^ m, G (steps + 1) i ≤ w_fly z steps m n F) ∧
    ∀ l, ∃ e < m, ∃ ν, ∀ x r a b, r < 2 ^ e → a < 2 ^ m → b < 2 ^ m → a = 2 * x * 2 ^ e + r ∧ b = (2 * x + 1) * 2 ^ e + r →
      G (l + 1) b = G (l + 1) a ∧ G (l + 1) a = fuse (F a % 8192 + 512 - F b % 8192) (ν + 1) (G l a) (G l b) := by
  unfold w_fly
  extract_lets FAt
  --> ⊢ ∃ G, (G 0 = fun x => F x / 8192) ∧ (∀ i < 2 ^ m, G (steps + 1) i ≤ w_maxs n fun i => w_fly.T z m n FAt (steps * (n + 2) + 2 + i)) ∧ …
  have hF : padded% FAt = F := by simp only [FAt, late_zero, tsub_zero]
  clear_value FAt
  generalize hT : w_fly.T z m n FAt = T
  --> T : ℕ → ℕ;  hT : w_fly.T z m n FAt = T
  --> ⊢ ∃ G, (G 0 = fun x => F x / 8192) ∧ (∀ i < 2 ^ m, G (steps + 1) i ≤ w_maxs n fun i => T (steps * (n + 2) + 2 + i)) ∧ …
  have hu (l) : ∃ e < m, T (l * (n + 2)) = 2 ^ e := by
    rw [← hT, w_fly.T.eq_def]
    extract_lets _ k
    --> k : ℕ;  probe✝ tilt✝ : ℕ → ℕ → ℕ;  total✝ nu✝ : ℕ → ℕ → ℕ → ℕ
    --> ⊢ ∃ e < m, (if 1 < k then pair✝ else if k = 0 then w_pow (header✝ % m) else header✝) = 2 ^ e
    have : k = 0 := Nat.mul_mod_left ..
    clear_value k
    exact ⟨_, Nat.mod_lt _ hm, (if_neg (by omega)).trans (if_pos this)⟩
  have lt (l i) (h : i < 2 ^ m) : drop i (T (l * (n + 2))) < n := by
    obtain ⟨e, he, k⟩ := hu l
    --> e : ℕ;  he : e < m;  k : T (l * (n + 2)) = 2 ^ e
    obtain ⟨d, rfl⟩ := Nat.exists_eq_add_of_lt he
    --> d : ℕ;  hm : 0 < e + d + 1;  hn : 2 ^ (e + d + 1 - 1) = n;  hT : w_fly.T z (e + d + 1) n FAt = T
    --> hu : ∀ (l : ℕ), ∃ e_1 < e + d + 1, T (l * (n + 2)) = 2 ^ e_1;  h : i < 2 ^ (e + d + 1)
    --> he : e < e + d + 1
    rw [k, ← hn, Nat.add_sub_cancel, pow_add, mul_comm]
    --> ⊢ drop i (2 ^ e) < 2 ^ d * 2 ^ e
    exact index_lt (Nat.div_lt_of_lt_mul (Nat.div_lt_of_lt_mul (h.trans_eq (by ring)))) (i.mod_lt (by simp))
  let G o i := if o = 0 then F i / 8192 else T (o - n + drop i (T (o - (n + 2))))
  have hG (l i) : G ((l + 1) * (n + 2)) i = T (l * (n + 2) + 2 + drop i (T (l * (n + 2)))) := by simp [G, add_one_mul, Nat.add_sub_assoc]
  refine ⟨(G <| · * (n + 2)), by simp [G], fun i hi => (hG ..).trans_le (le_wmaxs (T <| _ + ·) (lt _ i hi)), fun l => ?_⟩
  --> l : ℕ
  --> ⊢ ∃ e < m, ∃ ν, ∀ (x r a b : ℕ), r < 2 ^ e → a < 2 ^ m → b < 2 ^ m → … → (fun x => G (x * (n + 2))) (l + 1) b = (fun x => G (x * (n + 2))) (l + 1) a ∧ (fun x => G (x * (n + 2))) (l + 1) a = fuse (F a % 8192 + 512 - F b % 8192) (ν + 1) ((fun x => G (x * (n + 2))) l a) ((fun x => G (x * (n + 2))) l b)
  obtain ⟨e, he, k⟩ := hu l
  --> e : ℕ;  he : e < m;  k : T (l * (n + 2)) = 2 ^ e
  refine ⟨e, he, T (l * (n + 2) + 1) % 4294967296, fun x r a b hr ha hb E => ?_⟩
  --> x r a b : ℕ;  hr : r < 2 ^ e;  ha : a < 2 ^ m;  hb : b < 2 ^ m
  --> E : a = 2 * x * 2 ^ e + r ∧ b = (2 * x + 1) * 2 ^ e + r
  --> ⊢ … ∧ … = fuse (F a % 8192 + 512 - F b % 8192) (T (l * (n + 2) + 1) % 4294967296 + 1) ((fun x => G (x * (n + 2))) l a) ((fun x => G (x * (n + 2))) l b)
  have d : drop a (2 ^ e) = x * 2 ^ e + r ∧ drop b (2 ^ e) = x * 2 ^ e + r := by simp only [drop, E, index hr]; simp; /-> ⊢ (2 * x + 1) / 2 = x -/ omega
  have i : (x * 2 ^ e + r) / 2 ^ e * 2 ^ e + (x * 2 ^ e + r) = a ∧ a + 2 ^ e = b := by simp only [E, index hr]; /-> ⊢ x * 2 ^ e + (x * 2 ^ e + r) = 2 * x * 2 ^ e + r ∧ 2 * x * 2 ^ e + r + 2 ^ e = (2 * x + 1) * 2 ^ e + r -/ constructor <;> ring
  replace lt := And.intro (lt l a ha) (And.intro (lt (l - 1) a ha) (lt (l - 1) b hb))
  --> lt : drop a (T (l * (n + 2))) < n ∧ drop a (T ((l - 1) * (n + 2))) < n ∧ drop b (T ((l - 1) * (n + 2))) < n
  simp only [hG, k, d, true_and, Nat.sub_one_mul] at lt ⊢
  --> lt : x * 2 ^ e + r < n ∧ drop a (T (l * (n + 2) - (n + 2))) < n ∧ drop b (T (l * (n + 2) - (n + 2))) < n
  --> ⊢ T (l * (n + 2) + 2 + (x * 2 ^ e + r)) = fuse (F a % 8192 + 512 - F b % 8192) … (G (l * (n + 2)) a) (G (l * (n + 2)) b)
  generalize x * _ + r = j at lt i
  --> j : ℕ;  lt : j < n ∧ drop a (T (l * (n + 2) - (n + 2))) < n ∧ drop b (T (l * (n + 2) - (n + 2))) < n
  --> i : j / 2 ^ e * 2 ^ e + j = a ∧ a + 2 ^ e = b  ⊢ T (l * (n + 2) + 2 + j) = …
  have ix := (index (a := l) (show 2 + j < n + 2 by omega)).2
  --> ix : (l * (n + 2) + (2 + j)) % (n + 2) = 2 + j
  have big : l * (n + 2) = 0 ∨ n + 2 ≤ l * (n + 2) := by clear * -; cases l <;> simp
  generalize l * _ = o at lt k ix big
  --> o : ℕ;  lt : j < n ∧ drop a (T (o - (n + 2))) < n ∧ drop b (T (o - (n + 2))) < n;  k : T o = 2 ^ e
  --> ix : (o + (2 + j)) % (n + 2) = 2 + j;  big : o = 0 ∨ n + 2 ≤ o
  --> ⊢ T (o + 2 + j) = fuse (F a % 8192 + 512 - F b % 8192) (T (o + 1) % 4294967296 + 1) (G o a) (G o b)
  clear * - big lt k ix i hT hF
  rw [add_assoc, ← congrFun hT (o + _), w_fly.T.eq_def]
  extract_lets TAt p o' ν u v _ i' j' y x A B d a' b' pair
  --> p o' ν u v i' j' y A B d a' b' pair : ℕ;  total✝ nu✝ : ℕ → ℕ → ℕ → ℕ
  --> ⊢ (if 1 < p then pair else if p = 0 then w_pow (header✝ % m) else header✝) = …
  have t (x) (h : x < o + (2 + j)) : (padded% TAt) x 0 = T x := hT ▸ if_pos (.inl h)
  clear_value TAt
  simp (disch := omega) only [pair, fuse, ← drop.eq_1, w_mixesAt, late_zero, tsub_zero, a', b', d, A, B, x, y, j', i', v, u, ν, o', p, ix, Nat.add_sub_cancel, Nat.add_sub_cancel_left, t, k, i, hF, if_pos, G]

theorem Height.pos (h : Height c x a) : 0 < x := h.choose_spec.1.1

theorem Height.le (h : Height c x a) (k : Height c y b) (l : a % 8192 + 512 ≤ n + b % 8192) : x ≤ Real.exp ((n - 510.6) / 128) * y := by
  obtain ⟨G, ⟨p, h⟩, _⟩ := h
  --> G : ℕ;  right✝ : G / 512 + 2048 = a % 8192 + c;  p : 0 < x
  --> h : |65536 * Real.log (x / 256) - ↑G| ≤ 100
  obtain ⟨H, ⟨q, k⟩, _⟩ := k
  --> H : ℕ;  right✝ : H / 512 + 2048 = b % 8192 + c;  q : 0 < y
  --> k : |65536 * Real.log (y / 256) - ↑H| ≤ 100
  have : G + 261633 ≤ H + n * 512 := by omega
  rify at this
  --> this : ↑G + 261633 ≤ ↑H + ↑n * 512
  rw [← Real.log_le_log_iff p (by positivity)]
  --> ⊢ Real.log x ≤ Real.log (Real.exp ((↑n - 510.6) / 128) * y)
  simp (disch := positivity) only [Real.log_mul, Real.log_div, Real.log_exp, abs_le] at h k ⊢
  --> h : -100 ≤ 65536 * (Real.log x - Real.log 256) - ↑G ∧ 65536 * (Real.log x - Real.log 256) - ↑G ≤ 100
  --> k : -100 ≤ 65536 * (Real.log y - Real.log 256) - ↑H ∧ 65536 * (Real.log y - Real.log 256) - ↑H ≤ 100
  --> ⊢ Real.log x ≤ (↑n - 510.6) / 128 + Real.log y
  linarith only [this, h, k]

theorem excess_le (h : w_excess r j n = 0) : Mix r 4096 4096 (64 * j - 16384 - n) (16384 - 64 * j - n) := fun T hT => by
  --> ⊢ ↑r * ((1 - T) * (64 * ↑j - 16384 - ↑n + 4096 * T)) + 4096 * ((1 + T) * (16384 - 64 * ↑j - ↑n - 4096 * T)) ≤ 0
  rw [w_excess, Nat.sub_eq_zero_iff_le] at h
  --> h : 64 * r * j + 67108864 + w_hub (w_dist (r * (4096 + n) + (r + 4096) * 16384) (4096 * (4096 + n) + (r + 4096) * 64 * j)) 0 ((r + 4096) * 4096) ≤ 16384 * r + 262144 * j + (r + 4096) * n
  rify at h
  --> h : 64 * ↑r * ↑j + 67108864 + ↑(w_hub … 0 ((r + 4096) * 4096)) ≤ 16384 * ↑r + 262144 * ↑j + (↑r + 4096) * ↑n
  grw [← hub_le _ _ _ _ hT] at h
  --> h : 64 * ↑r * ↑j + 67108864 + ((↑… - ↑…) * T + (↑0 - ↑((r + 4096) * 4096)) * T ^ 2) ≤ …
  push_cast at h; /-> h : 64 * ↑r * ↑j + 67108864 + ((↑r * (4096 + ↑n) + (↑r + 4096) * 16384 - (4096 * (4096 + ↑n) + (↑r + 4096) * 64 * ↑j)) * T + (0 - (↑r + 4096) * 4096) * T ^ 2) ≤ … -/ linear_combination h

theorem cell_le {A B : ℕ} (h : w_excess r j n = 0 ∧ w_excess r (j + 1) n = 0) (p : j * u + b ≤ a + 256 * u) (q : a + 256 * u ≤ j * u + u + b) (hA : A ≤ a) (hB : B ≤ b)
    (hm : 64 * (a + b) + u * n ≤ 128 * m) : Mix (r / 4096) 1 (32 * u) (A - m) (B - m) := fun T hT => by
  --> ⊢ ↑r / 4096 * ((1 - T) * (↑A - ↑m + 32 * ↑u * T)) + 1 * ((1 + T) * (↑B - ↑m - 32 * ↑u * T)) ≤ 0
  obtain ⟨t0, t1⟩ : 0 ≤ 1 - T ∧ 0 ≤ 1 + T := by constructor <;> linarith only [abs_le.1 hT]
  rify at p q hm
  --> p : ↑j * ↑u + ↑b ≤ ↑a + 256 * ↑u;  q : ↑a + 256 * ↑u ≤ ↑j * ↑u + ↑u + ↑b
  --> hm : 64 * (↑a + ↑b) + ↑u * ↑n ≤ 128 * ↑m
  grw [hA, hB, ← (div_le_iff₀' (by simp)).2 hm]
  --> ⊢ ↑r / 4096 * ((1 - T) * (↑a - (64 * (↑a + ↑b) + ↑u * ↑n) / 128 + 32 * ↑u * T)) + 1 * ((1 + T) * (↑b - (64 * (↑a + ↑b) + ↑u * ↑n) / 128 - 32 * ↑u * T)) ≤ 0
  linear_combination (mul_le_mul_of_nonpos_right q (excess_le h.1 T hT) + mul_le_mul_of_nonpos_right p (excess_le h.2 T hT)) / 2 ^ 19 +
    (a + 256 * u - j * u - b) * (4096 * (1 + T) - r * (1 - T)) / 8192 * Nat.cast_succ (R := ℝ) j

variable [WpolyFacts]

theorem mix_le {A B : ℕ} (h : Height c x n) (k : Height c y r) (hu : 0 < u) (e : z = m ∧ m = fuse (n % 8192 + 512 - r % 8192) u A B) : Mix x y (32 * u) (A - m) (B - z) := by
  obtain ⟨rfl, e⟩ := e
  --> e : z = fuse (n % 8192 + 512 - r % 8192) u A B  ⊢ Mix x y (32 * ↑u) (↑A - ↑z) (↑B - ↑z)
  have p := h.pos; have q := k.pos
  --> p : 0 < x;  q : 0 < y
  generalize hd : _ - r % 8192 = d at e
  --> d : ℕ;  hd : n % 8192 + 512 - r % 8192 = d;  e : z = fuse d u A B
  simp only [fuse] at e
  --> e : z = if 0 < d ∧ d < 1024 then (max A (B - 255 * u) + max B (A - 255 * u) + u * w_mixes (d * 512 + (max A (B - 255 * u) + 256 * u - max B (A - 255 * u)) / u) / 64) / 2 + 1 else max A B + 32 * u
  intro T hT
  --> T : ℝ;  hT : |T| ≤ 1
  --> ⊢ x * ((1 - T) * (↑A - ↑z + 32 * ↑u * T)) + y * ((1 + T) * (↑B - ↑z - 32 * ↑u * T)) ≤ 0
  split_ifs at e with l
  swap
  --> l : ¬(0 < d ∧ d < 1024);  e : z = max A B + 32 * u
  · obtain ⟨t0, t1⟩ := abs_le.1 hT
    --> t0 : -1 ≤ T;  t1 : T ≤ 1
    have : A + 32 * u ≤ z ∧ B + 32 * u ≤ z := by omega
    rify at this hu
    --> this : ↑A + 32 * ↑u ≤ ↑z ∧ ↑B + 32 * ↑u ≤ ↑z;  hu : 0 < ↑u
    apply add_nonpos <;> refine mul_nonpos_of_nonneg_of_nonpos (by positivity) (mul_nonpos_of_nonneg_of_nonpos ?_ ?_) <;> nlinarith only [hu, this, t0, t1]
  --> l : 0 < d ∧ d < 1024
  --> e : z = (max A (B - 255 * u) + max B (A - 255 * u) + u * w_mixes (d * 512 + (max A (B - 255 * u) + 256 * u - max B (A - 255 * u)) / u) / 64) / 2 + 1
  obtain ⟨ρ, C⟩ := WpolyFacts.mixes d l.2
  --> ρ : Real.exp ((↑d - 510.6) / 128) * 4096 ≤ ↑(w_ratio d)
  --> C : ∀ j < 512, w_corners (w_ratio d) (w_ratio (1024 - d)) j (w_mixes (d * 512 + j)) = 0
  have σ := (WpolyFacts.mixes (1024 - d) (by omega)).1
  --> σ : Real.exp ((↑(1024 - d) - 510.6) / 128) * 4096 ≤ ↑(w_ratio (1024 - d))
  replace h := And.intro (h.le (n := d) k (by omega)) (k.le (n := 1024 - d) h (by omega))
  --> h : x ≤ Real.exp ((↑d - 510.6) / 128) * y ∧ y ≤ Real.exp ((↑(1024 - d) - 510.6) / 128) * x
  grw [(le_div_iff₀ (by simp)).2 ρ, (le_div_iff₀ (by simp)).2 σ] at h
  --> h : x ≤ ↑(w_ratio d) / 4096 * y ∧ y ≤ ↑(w_ratio (1024 - d)) / 4096 * x
  clear ρ σ hd l k
  generalize ha : max A _ = a, hb : max B _ = b at e
  --> a b : ℕ;  ha : max A (B - 255 * u) = a;  hb : max B (A - 255 * u) = b
  --> e : z = (a + b + u * w_mixes (d * 512 + (a + 256 * u - b) / u) / 64) / 2 + 1
  replace ha : A ≤ a ∧ B ≤ b ∧ a ≤ b + 255 * u ∧ b ≤ a + 255 * u := by omega
  replace hb := And.intro ((a + 256 * u - b).div_mul_le_self u) (Nat.lt_div_mul_add (a := a + 256 * u - b) hu)
  --> hb : (a + 256 * u - b) / u * u ≤ a + 256 * u - b ∧ a + 256 * u - b < (a + 256 * u - b) / u * u + u
  generalize _ / u = j at e hb
  --> j : ℕ;  e : z = (a + b + u * w_mixes (d * 512 + j) / 64) / 2 + 1
  --> hb : j * u ≤ a + 256 * u - b ∧ a + 256 * u - b < j * u + u
  have hj : j < 512 := Nat.lt_of_mul_lt_mul_right (a := u) (by omega)
  replace C := C j hj
  --> C : w_corners (w_ratio d) (w_ratio (1024 - d)) j (w_mixes (d * 512 + j)) = 0
  simp only [w_corners, Nat.add_eq_zero_iff, show 512 - j = 511 - j + 1 by omega] at C
  --> C : ((w_excess (w_ratio d) j (w_mixes (d * 512 + j)) = 0 ∧ w_excess (w_ratio d) (j + 1) (w_mixes (d * 512 + j)) = 0) ∧ w_excess (w_ratio (1024 - d)) (511 - j + 1) (w_mixes (d * 512 + j)) = 0) ∧ w_excess (w_ratio (1024 - d)) (511 - j) (w_mixes (d * 512 + j)) = 0
  have := Nat.sub_mul 511 j u
  --> this : (511 - j) * u = 511 * u - j * u
  have P := cell_le (u := u) (m := z) C.1.1 (by omega) (by omega) ha.1 ha.2.1 (by omega) T hT
  --> P : ↑(w_ratio d) / 4096 * ((1 - T) * (↑A - ↑z + 32 * ↑u * T)) + 1 * ((1 + T) * (↑B - ↑z - 32 * ↑u * T)) ≤ 0
  have Q := (cell_le (u := u) (m := z) ⟨C.2, C.1.2⟩ (by omega) (by omega) ha.2.1 ha.1 (by omega)).symm T hT
  --> Q : 1 * ((1 - T) * (↑A - ↑z + 32 * ↑u * T)) + ↑(w_ratio (1024 - d)) / 4096 * ((1 + T) * (↑B - ↑z - 32 * ↑u * T)) ≤ 0
  generalize (1 - T) * _ = α, (1 + T) * _ = β at P Q
  --> α β : ℝ;  P : ↑(w_ratio d) / 4096 * α + 1 * β ≤ 0;  Q : 1 * α + ↑(w_ratio (1024 - d)) / 4096 * β ≤ 0
  --> ⊢ x * α + y * β ≤ 0
  clear * - P Q p q h
  cases le_total α 0 <;> cases le_total β 0 <;> nlinarith

theorem fly_le (steps : ℕ) (hμ : ∀ k, 0 ≤ μ k) (pos : ∀ γ < 2 ^ m, 0 < ∑ k ∈ range (2 ^ (m + 1)), μ (k ^^^ γ) * Z k) (m0 : 0 < m) (H : ∀ k, Height c (Z k) (F (w_gray m k))) :
    ∑ γ ∈ range (2 ^ m), gibbs (2 ^ (m + 1)) μ Z (fun k => (F (w_gray m k) / 8192 : ℕ)) γ ≤ 2 ^ m * w_fly z steps m (2 ^ (m - 1)) F := by
  obtain ⟨G, zero, last, step⟩ := fly_steps (z := z) steps F m0 rfl
  --> G : ℕ → ℕ → ℕ;  zero : G 0 = fun x => F x / 8192
  --> last : ∀ i < 2 ^ m, G (steps + 1) i ≤ w_fly z steps m (2 ^ (m - 1)) F
  --> step : ∀ (l : ℕ), ∃ e < m, ∃ ν, ∀ (x r a b : ℕ), r < 2 ^ e → a < 2 ^ m → b < 2 ^ m → a = 2 * x * 2 ^ e + r ∧ b = (2 * x + 1) * 2 ^ e + r → G (l + 1) b = G (l + 1) a ∧ G (l + 1) a = fuse (F a % 8192 + 512 - F b % 8192) (ν + 1) (G l a) (G l b)
  have lt (k) : w_gray m k < 2 ^ m := gray_eq.trans_lt (enc_lt ..)
  refine le_trans ?_ (gibbs_le (n := 2 ^ (m + 1)) hμ (H · |>.pos) fun k => Nat.cast_le.2 (last _ (lt k)))
  --> ⊢ … ≤ ∑ γ ∈ range (2 ^ m), gibbs (2 ^ (m + 1)) μ Z (fun k => ↑(G (steps + 1) (w_gray m k))) γ
  induction steps + 1 with | zero => rw [zero] | succ l ih =>
  --> l : ℕ
  --> ih : ∑ γ ∈ range (2 ^ m), gibbs (2 ^ (m + 1)) μ Z (fun k => ↑(F (w_gray m k) / 8192)) γ ≤ ∑ γ ∈ range (2 ^ m), gibbs (2 ^ (m + 1)) μ Z (fun k => ↑(G l (w_gray m k))) γ
  --> ⊢ … ≤ ∑ γ ∈ range (2 ^ m), gibbs (2 ^ (m + 1)) μ Z (fun k => ↑(G (l + 1) (w_gray m k))) γ
  obtain ⟨e, he, ν, step⟩ := step l
  --> e : ℕ;  he : e < m;  ν : ℕ
  --> step : ∀ (x r a b : ℕ), r < 2 ^ e → a < 2 ^ m → b < 2 ^ m → a = 2 * x * 2 ^ e + r ∧ b = (2 * x + 1) * 2 ^ e + r → G (l + 1) b = G (l + 1) a ∧ G (l + 1) a = fuse (F a % 8192 + 512 - F b % 8192) (ν + 1) (G l a) (G l b)
  refine ih.trans (butterfly hμ pos (enc_lt m (· ≤ e)) (32 * (ν + 1 : ℕ)) fun k => ?_)
  --> k : ℕ
  --> ⊢ Mix (Z k) (Z (k ^^^ enc m fun x => decide (x ≤ e))) (32 * ↑(ν + 1)) (↑(G l (w_gray m k)) - ↑(G (l + 1) (w_gray m k))) (↑(G l (w_gray m (k ^^^ enc m fun x => decide (x ≤ e)))) - ↑(G (l + 1) (w_gray m (k ^^^ enc m fun x => decide (x ≤ e)))))
  obtain ⟨x, r, hr, E⟩ := xor_pow (w_gray m k) e
  --> x r : ℕ;  hr : r < 2 ^ e
  --> E : w_gray m k = 2 * x * 2 ^ e + r ∧ w_gray m k ^^^ 2 ^ e = (2 * x + 1) * 2 ^ e + r ∨ w_gray m k = (2 * x + 1) * 2 ^ e + r ∧ w_gray m k ^^^ 2 ^ e = 2 * x * 2 ^ e + r
  rw [show w_gray m k ^^^ 2 ^ e = w_gray m (k ^^^ enc m (· ≤ e)) from Nat.eq_of_testBit_eq fun b => by
    --> b : ℕ
    --> ⊢ (w_gray m k ^^^ 2 ^ e).testBit b = (w_gray m (k ^^^ enc m fun x => decide (x ≤ e))).testBit b
    simp only [gray_eq, testBit_enc, Nat.testBit_xor, Nat.testBit_two_pow]; clear * - he; grind] at E
  --> E : w_gray m k = 2 * x * 2 ^ e + r ∧ w_gray m (k ^^^ enc m fun x => decide (x ≤ e)) = (2 * x + 1) * 2 ^ e + r ∨ … ∧ w_gray m (k ^^^ enc m fun x => decide (x ≤ e)) = 2 * x * 2 ^ e + r
  have K {a b} (E) := mix_le (H a) (H b) ν.succ_pos (step x r _ _ hr (lt _) (lt _) E)
  --> K : ∀ {a b : ℕ}, w_gray m a = 2 * x * 2 ^ e + r ∧ w_gray m b = (2 * x + 1) * 2 ^ e + r → Mix (Z a) (Z b) (32 * ↑ν.succ) (↑(G l (w_gray m a)) - ↑(G (l + 1) (w_gray m a))) (↑(G l (w_gray m b)) - ↑(G (l + 1) (w_gray m b)))
  exact E.elim K (K ·.symm |>.symm)

theorem average_le {gap : ℕ} (h : w_average z gap m F ≠ 0) (hμ : ∀ k, 0 ≤ μ k) (hj : j = if w_par z 1 = 3 then m else 0) :
    (∀ k, F (w_gray m k) / 8192 < 8796093022208) ∧ ∀ c (Z : ℕ → ℝ), (∀ k, Height c (Z k) (F (w_gray m k))) → (∀ γ < 2 ^ j, 0 < ∑ k ∈ range (2 ^ (m + 1)), μ (k ^^^ γ) * Z k) →
      ∑ γ ∈ range (2 ^ j), gibbs (2 ^ (m + 1)) μ Z (fun k => (F (w_gray m k) / 8192 : ℕ)) γ ≤ 2 ^ j * (4294967296 - w_average z gap m F) := by
  revert h
  --> ⊢ w_average z gap m F ≠ 0 → …
  unfold w_average
  extract_lets _ most steps fly
  --> most steps fly : ℕ
  --> ⊢ (if most < 8796093022208 then 4294967296 - if w_par z 1 = 3 ∧ 0 < m then min most fly else most else 0) ≠ 0 → … ∧ ∀ (c : ℕ) (Z : ℕ → ℝ), … → … → … ≤ 2 ^ j * (4294967296 - ↑(if most < 8796093022208 then 4294967296 - if w_par z 1 = 3 ∧ 0 < m then min most fly else most else 0))
  intro h
  --> h : (if most < 8796093022208 then 4294967296 - if w_par z 1 = 3 ∧ 0 < m then min most fly else most else 0) ≠ 0
  obtain ⟨l, h⟩ := ite_ne_right_iff.1 h
  --> l : most < 8796093022208;  h : (4294967296 - if w_par z 1 = 3 ∧ 0 < m then min most fly else most) ≠ 0
  have le (k) : F (w_gray m k) / 8192 ≤ most := Nat.div_le_div_right (le_wmaxs F (gray_eq.trans_lt (enc_lt ..)))
  refine ⟨(le · |>.trans_lt l), fun c Z H pos => ?_⟩
  --> c : ℕ;  Z : ℕ → ℝ;  H : ∀ (k : ℕ), Height c (Z k) (F (w_gray m k))
  --> pos : ∀ γ < 2 ^ j, 0 < ∑ k ∈ range (2 ^ (m + 1)), μ (k ^^^ γ) * Z k
  have a := gibbs_le (j := j) (n := 2 ^ (m + 1)) hμ (H · |>.pos) fun k => Nat.cast_le.2 (le k)
  --> a : ∑ γ ∈ range (2 ^ j), gibbs (2 ^ (m + 1)) μ Z (fun k => ↑(F (w_gray m k) / 8192)) γ ≤ 2 ^ j * ↑most
  rw [if_pos l, Nat.cast_sub (Nat.lt_of_sub_ne_zero h).le, Nat.cast_ofNat, sub_sub_cancel]
  --> ⊢ … ≤ 2 ^ j * ↑(if w_par z 1 = 3 ∧ 0 < m then min most fly else most)
  clear h; split_ifs with c
  swap; /-> h : (if most < 8796093022208 then 4294967296 - if w_par z 1 = 3 ∧ 0 < m then min most fly else most else 0) ≠ 0;  H : ∀ (k : ℕ), Height c✝ (Z k) (F (w_gray m k));  c : ¬(w_par z 1 = 3 ∧ 0 < m)  ⊢ ∑ γ ∈ range (2 ^ j), gibbs (2 ^ (m + 1)) μ Z (fun k => ↑(F (w_gray m k) / 8192)) γ ≤ 2 ^ j * ↑most -/ exact a
  --> h : (if most < 8796093022208 then 4294967296 - if w_par z 1 = 3 ∧ 0 < m then min most fly else most else 0) ≠ 0
  --> H : ∀ (k : ℕ), Height c✝ (Z k) (F (w_gray m k));  c : w_par z 1 = 3 ∧ 0 < m
  --> ⊢ ∑ γ ∈ range (2 ^ j), gibbs (2 ^ (m + 1)) μ Z (fun k => ↑(F (w_gray m k) / 8192)) γ ≤ 2 ^ j * ↑(min most fly)
  obtain rfl := hj.trans (if_pos c.1)
  --> hj : j = if w_par z 1 = 3 then j else 0
  --> h : (if most < 8796093022208 then 4294967296 - if w_par z 1 = 3 ∧ 0 < j then min most fly else most else 0) ≠ 0
  --> le : ∀ (k : ℕ), F (w_gray j k) / 8192 ≤ most;  H : ∀ (k : ℕ), Height c✝ (Z k) (F (w_gray j k))
  --> pos : ∀ γ < 2 ^ j, 0 < ∑ k ∈ range (2 ^ (j + 1)), μ (k ^^^ γ) * Z k
  --> a : ∑ γ ∈ range (2 ^ j), gibbs (2 ^ (j + 1)) μ Z (fun k => ↑(F (w_gray j k) / 8192)) γ ≤ 2 ^ j * ↑most
  --> c : w_par z 1 = 3 ∧ 0 < j
  --> ⊢ ∑ γ ∈ range (2 ^ j), gibbs (2 ^ (j + 1)) μ Z (fun k => ↑(F (w_gray j k) / 8192)) γ ≤ 2 ^ j * ↑(min most fly)
  rw [Nat.cast_min, mul_min_of_nonneg _ _ (by simp)]
  --> ⊢ … ≤ min (2 ^ j * ↑most) (2 ^ j * ↑fly)
  exact le_min a (fly_le _ hμ pos c.2 H)

end
end SG.Win
end

section -- Win.Sharp
/-! The majorant is convex, so it can be averaged over the vertices. -/

-- Instance search would find `IsTorsionFree ℝ ℝ` by way of étale algebras, which take 100 s to replay.
attribute [-instance] Module.Flat.isTorsionFree

namespace SG.Win
open Numerics Finset Problem Function
open SG.Bound (every sum_mul_range div_near late_zero)
set_option maxHeartbeats 200000
set_option maxRecDepth 10000
set_option autoImplicit false
noncomputable section

theorem curve_convex (K : ℕ → ℕ) (l : ℕ) : ConvexOn ℝ .univ (curve K l) := by
  have lin (a b : ℝ) : ConvexOn ℝ .univ (a * · + b) := ⟨convex_univ, fun _ _ _ _ _ _ _ _ e => by dsimp; /-> a b x✝⁷ : ℝ;  x✝⁶ : x✝⁷ ∈ Set.univ;  x✝⁵ : ℝ;  x✝⁴ : x✝⁵ ∈ Set.univ;  x✝³ x✝² : ℝ;  x✝¹ : 0 ≤ x✝³;  x✝ : 0 ≤ x✝²;  e : x✝³ + x✝² = 1  ⊢ a * (x✝³ * x✝⁷ + x✝² * x✝⁵) + b ≤ x✝³ * (a * x✝⁷ + b) + x✝² * (a * x✝⁵ + b) -/ linear_combination -b * e⟩
  have B (a i) := (((lin a (16 - w_knee l + w_terms l / 2)).sup (lin 0 0)).pow (by simp) 2).smul (K (l * 4 + i)).cast_nonneg
  --> B : ∀ (a : ℝ) (i : ℕ), ConvexOn ℝ Set.univ fun x => ↑(K (l * 4 + i)) • (((fun x => a * x + (16 - ↑(w_knee l) + ↑(w_terms l) / 2)) ⊔ fun x => 0 * x + 0) ^ 2) x
  refine ((((lin (2 * (K (l * 4) - 2147483648)) (K (l * 4 + 1) * w_terms l / 4)).add (even_two.convexOn_pow.smul (K (l * 4 + 1)).cast_nonneg)).add (B 1 2)).add (B (-1) 3)).congr fun x _ => ?_
  --> x : ℝ;  x✝ : x ∈ Set.univ
  --> ⊢ ((((fun x => 2 * (↑(K (l * 4)) - 2147483648) * x + ↑(K (l * 4 + 1)) * ↑(w_terms l) / 4) + fun x => ↑(K (l * 4 + 1)) • x ^ 2) + fun x => ↑(K (l * 4 + 2)) • (((fun x => 1 * x + (16 - ↑(w_knee l) + ↑(w_terms l) / 2)) ⊔ fun x => 0 * x + 0) ^ 2) x) + fun x => ↑(K (l * 4 + 3)) • (((fun x => -1 * x + (16 - ↑(w_knee l) + ↑(w_terms l) / 2)) ⊔ fun x => 0 * x + 0) ^ 2) x) x = curve K l x
  simp [curve, bend]; /-> ⊢ … + ↑(K (l * 4 + 1)) * x ^ 2 + ↑(K (l * 4 + 2)) * max (x + …) 0 ^ 2 + ↑(K (l * 4 + 3)) * max (-x + …) 0 ^ 2 = 2 * (↑(K (l * 4)) - 2147483648) * x + ↑(K (l * 4 + 1)) * (x ^ 2 + ↑(w_terms l) / 4) + ↑(K (l * 4 + 2)) * max (x + 16 - ↑(w_knee l) + ↑(w_terms l) / 2) 0 ^ 2 + ↑(K (l * 4 + 3)) * max (-x + 16 - ↑(w_knee l) + ↑(w_terms l) / 2) 0 ^ 2 -/ ring_nf

theorem cone_mix {Fr Th : ℕ → ℕ} {v : ℕ → ℕ → ℝ} {μ Z A : ℕ → ℝ} {m γ : ℕ} (h : ∀ k, Cone Fr Th (v k) (Z k) (A k)) (hμ : ∀ k, 0 ≤ μ k) (hZ : ∀ k, 0 < Z k)
    (pos : 0 < blend m μ v γ 0) : let N := ∑ k ∈ range (2 ^ (m + 1)), μ (k ^^^ γ) * Z k; 0 < N ∧ Cone Fr Th (blend m μ v γ) N (gibbs (2 ^ (m + 1)) μ Z A γ) := by
  choose y hy e le using h
  --> y : ℕ → ℕ → ℝ;  hy : ∀ (k : ℕ), Inside Fr (y k);  e : ∀ (k s : ℕ), s < 8 → v k s = Z k * pt Fr (y k) s
  --> le : ∀ (k : ℕ), quad Th (y k) + ↑(Th 21) ≤ A k
  unfold blend gibbs at *
  --> pos : 0 < ∑ k ∈ range (2 ^ (m + 1)), μ (k ^^^ γ) * v k 0
  --> ⊢ let N := …; 0 < N ∧ Cone Fr Th (fun s => ∑ k ∈ range (2 ^ (m + 1)), μ (k ^^^ γ) * v k s) N ((∑ k ∈ range (2 ^ (m + 1)), μ (k ^^^ γ) * Z k * A k) / ∑ k ∈ range (2 ^ (m + 1)), μ (k ^^^ γ) * Z k)
  generalize range (2 ^ _) = S at *
  --> S : Finset ℕ;  pos : 0 < ∑ k ∈ S, μ (k ^^^ γ) * v k 0
  --> ⊢ let N := ∑ k ∈ S, μ (k ^^^ γ) * Z k; 0 < N ∧ Cone Fr Th (fun s => ∑ k ∈ S, μ (k ^^^ γ) * v k s) N ((∑ k ∈ S, μ (k ^^^ γ) * Z k * A k) / ∑ k ∈ S, μ (k ^^^ γ) * Z k)
  intro N
  --> N : ℝ
  --> ⊢ 0 < N ∧ Cone Fr Th (fun s => ∑ k ∈ S, μ (k ^^^ γ) * v k s) N ((∑ k ∈ S, μ (k ^^^ γ) * Z k * A k) / ∑ k ∈ S, μ (k ^^^ γ) * Z k)
  have p (k) := mul_nonneg (hμ (k ^^^ γ)) (hZ k).le
  --> p : ∀ (k : ℕ), 0 ≤ μ (k ^^^ γ) * Z k
  obtain ⟨k, hk, ne⟩ := exists_ne_zero_of_sum_ne_zero pos.ne'
  --> k : ℕ;  hk : k ∈ S;  ne : μ (k ^^^ γ) * v k 0 ≠ 0
  have N0 : 0 < N := sum_pos' (fun _ _ => p _) ⟨k, hk, mul_pos ((hμ _).lt_of_ne' (left_ne_zero_of_mul ne)) (hZ k)⟩
  let w k := μ (k ^^^ γ) * Z k / N
  have w0 (k) : 0 ≤ w k := div_nonneg (p k) N0.le
  have w1 : ∑ k ∈ S, w k = 1 := (sum_div ..).symm.trans (div_self N0.ne')
  have M {f g : ℕ → ℝ} (h : ∀ k, f k ≤ g k) := sum_le_sum (s := S) fun k _ => mul_le_mul_of_nonneg_left (h k) (w0 k)
  --> M : ∀ {f g : ℕ → ℝ}, (∀ (k : ℕ), f k ≤ g k) → ∑ i ∈ S, w i * f i ≤ ∑ i ∈ S, w i * g i
  have E (s) : pt Fr (∑ k ∈ S, w k * y k ·) s = ∑ k ∈ S, w k * pt Fr (y k) s := by
    simp only [pt, mul_add, sum_add_distrib, ← sum_mul, w1, one_mul, mul_sum, sum_comm (s := S), mul_left_comm (w _)]
  refine ⟨N0, (∑ k ∈ S, w k * y k ·), ⟨fun j hj => abs_le.2 ((convex_Icc ..).sum_mem (fun k _ => w0 k) w1 fun k _ => abs_le.1 ((hy k).1 j hj)),
    fun s hs => (E s).ge.trans' (by simpa [← sum_mul, w1] using M (hy · |>.2 s hs))⟩, fun s hs => ?_, ?_⟩
  --> s : ℕ;  hs : s < 8
  --> ⊢ (fun s => ∑ k ∈ S, μ (k ^^^ γ) * v k s) s = N * pt Fr (fun x => ∑ k ∈ S, w k * y k x) s
  · rw [E, mul_sum]; /-> ⊢ (fun s => ∑ k ∈ S, μ (k ^^^ γ) * v k s) s = ∑ i ∈ S, N * (w i * pt Fr (y i) s) -/ exact sum_congr rfl fun k _ => by simp only [e k s hs, w]; /-> hk : k✝ ∈ S;  ne : μ (k✝ ^^^ γ) * v k✝ 0 ≠ 0  ⊢ μ (k ^^^ γ) * (Z k * pt Fr (y k) s) = N * (μ (k ^^^ γ) * Z k / N * pt Fr (y k) s) -/ field_simp
  --> ⊢ (quad Th fun x => ∑ k ∈ S, w k * y k x) + ↑(Th 21) ≤ (∑ k ∈ S, μ (k ^^^ γ) * Z k * A k) / ∑ k ∈ S, μ (k ^^^ γ) * Z k
  refine le_trans ?_ ((M le).trans_eq (by simp only [sum_div, w, N, div_mul_eq_mul_div]))
  --> ⊢ (quad Th fun x => ∑ k ∈ S, w k * y k x) + ↑(Th 21) ≤ ∑ i ∈ S, w i * (quad Th (y i) + ↑(Th 21))
  simp only [mul_add (w _) (quad ..), sum_add_distrib, ← sum_mul, w1, one_mul, add_le_add_iff_right]
  --> ⊢ (quad Th fun x => ∑ k ∈ S, w k * y k x) ≤ ∑ x ∈ S, w x * quad Th (y x)
  simp only [quad, mul_sum (range _), sum_comm (s := S), mul_div, ← sum_div]
  --> ⊢ (∑ i ∈ range 7, ∑ i_1 ∈ range 3, curve (w_fields Th) (i * 3 + i_1) (8 * (∑ k ∈ S, w k * y k i + side i_1 * if i = 0 then 0 else ∑ k ∈ S, w k * y k 0))) / 16 ≤ (∑ x ∈ range 7, ∑ y_1 ∈ range 3, ∑ x_1 ∈ S, w x_1 * curve (w_fields Th) (x * 3 + y_1) (8 * (y x_1 x + side y_1 * if x = 0 then 0 else y x_1 0))) / 16
  gcongr with j _ v
  --> e : ∀ (k s : ℕ), s < 8 → v✝ k s = Z k * pt Fr (y k) s;  pos : 0 < ∑ k ∈ S, μ (k ^^^ γ) * v✝ k 0
  --> ne : μ (k ^^^ γ) * v✝ k 0 ≠ 0;  j : ℕ;  a✝¹ : j ∈ range 7;  v : ℕ;  a✝ : v ∈ range 3
  --> ⊢ curve (w_fields Th) (j * 3 + v) (8 * (∑ k ∈ S, w k * y k j + side v * if j = 0 then 0 else ∑ k ∈ S, w k * y k 0)) ≤ ∑ x ∈ S, w x * curve (w_fields Th) (j * 3 + v) (8 * (y x j + side v * if j = 0 then 0 else y x 0))
  refine ((curve_convex ..).map_sum_le (fun k _ => w0 k) w1 (by simp)).trans_eq' (congrArg _ ?_)
  --> ⊢ ∑ i ∈ S, w i • (8 * (y i j + side v * if j = 0 then 0 else y i 0)) = 8 * …
  split_ifs <;> simp [mul_add, sum_add_distrib, mul_sum, mul_left_comm (w _)]

theorem sharp_le [WpolyFacts] {z q gap m j left : ℕ} {U : ℕ → ℕ → ℕ} {S : ℕ → ℕ} {μ : ℕ → ℝ} {v : ℕ → ℕ → ℝ} (hq : q < m_K * m_K) (hμ : ∀ k, 0 ≤ μ k)
    (G : ∀ k, Good (v k · / mixWt S (w_id left (w_gray m k))) (U (w_id left (w_gray m k)))) (hj : j = if w_par z 1 = 3 then m else 0)
    (pos : ∀ γ < 2 ^ j, ∀ s < 8, 0 < blend m μ v γ s) (h : w_sharp z q gap m left U S ≠ 0) :
    Lo (w_sharp z q gap m left U S) ((∑ γ ∈ range (2 ^ j), rEnd q (blend m μ v γ)) / 2 ^ j) := by
  generalize e : w_sharp z q gap m left U S = N at h
  --> N : ℕ;  e : w_sharp z q gap m left U S = N;  h : N ≠ 0
  --> ⊢ Lo N ((∑ γ ∈ range (2 ^ j), rEnd q (blend m μ v γ)) / 2 ^ j)
  delta w_sharp at e
  extract_lets Fr use at e
  --> Fr : ℕ → ℕ
  --> use : ℕ → ℕ → ℕ → ℕ → ℕ → ℕ → ℕ → ℕ → ℕ → ℕ → ℕ → ℕ → ℕ → ℕ → ℕ → ℕ → ℕ → ℕ → ℕ → ℕ → ℕ → ℕ → ℕ
  --> e : w_major z q gap Fr use = N
  obtain ⟨T, A, e, H⟩ := major_le hq e h
  --> T : ℕ → ℕ;  A : ℕ
  --> e : use (T 0) (T 1) (T 2) (T 3) (T 4) (T 5) (T 6) (T 7) (T 8) (T 9) (T 10) (T 11) (T 12) (T 13) (T 14) (T 15) (T 16) (T 17) (T 18) (T 19) (T 20) A = N
  --> H : ∀ (y : ℕ → ℝ), Inside Fr y → (∀ s < 8, 0 < pt Fr y s) → 2 ^ 31 - 2 ^ 38 * rEnd q (pt Fr y) ≤ quad T y + ↑A
  dsimp only [use] at e
  obtain ⟨lt, K⟩ := average_le (e.trans_ne h) hμ hj
  choose Z hZ C using fun k => values_spec rfl (lt k) (G k)
  --> Z : ℕ → ℝ
  replace C (γ hγ) := cone_mix C hμ (hZ · |>.pos) (pos γ hγ 0 (by simp))
  replace K := le_trans (sum_le_sum (f := fun γ => 2 ^ 31 - 2 ^ 38 * rEnd q (blend m μ v γ)) fun γ hγ => ?_) (K _ Z hZ (C · · |>.1))
  · rw [Lo, le_div_iff₀ (by simp)]; simp [e, ← mul_sum] at K; /-> K : 2 ^ j * 2 ^ 31 ≤ 2 ^ j * (4294967296 - ↑N) + 2 ^ 38 * ∑ i ∈ range (2 ^ j), rEnd q (blend m μ v i)  ⊢ (↑N / 2 ^ 38 - 1 / 128) * 2 ^ j ≤ ∑ γ ∈ range (2 ^ j), rEnd q (blend m μ v γ) -/ linarith only [K]
  --> γ : ℕ;  hγ : γ ∈ range (2 ^ j)  ⊢ (long)
  obtain ⟨p, y, hy, eq, le⟩ := C γ (mem_range.1 hγ)
  --> p : 0 < ∑ k ∈ range (2 ^ (m + 1)), μ (k ^^^ γ) * Z k;  y : ℕ → ℝ;  hy : Inside Fr y
  --> eq : ∀ s < 8, blend m μ v γ s = (∑ k ∈ range (2 ^ (m + 1)), μ (k ^^^ γ) * Z k) * pt Fr y s  ⊢ (long)
  replace pos (s hs) := pos_of_mul_pos_right (eq s hs ▸ pos γ (mem_range.1 hγ) s hs) p.le
  --> pos : ∀ s < 8, 0 < pt Fr y s  ⊢ (long)
  rw [rEnd_congr eq, rEnd_smul hq (pos · · |>.le) (sum_pos (by simpa) (by simp)) p]
  exact (H y hy pos).trans (le.trans_eq' (congrArg₂ _ (congrFun (quad_congr fun j h => by clear * - h; interval_cases j <;> rfl) y) rfl))

end
end SG.Win
end

section -- Win.Run
/-! Every stage is a lower bound of the reward, pathwise or averaged over the gauge. -/

namespace SG.Win
open Numerics Finset Problem Function
open SG.Bound (every sum_mul_range div_near late_zero)
set_option maxHeartbeats 200000
set_option maxRecDepth 10000
set_option autoImplicit false
noncomputable section

variable {n N b j s t q z c c' γ gap slow l aim goal lo : ℕ} {X : ℕ → ℕ} {r : ℝ} {μ : ℕ → ℝ} {x : Dis → Mat} {D : Dis}

theorem Lo.mono (h : Lo n r) (k : b ≤ n) : Lo b r := le_trans (by gcongr) h

theorem Lo.max (h : Lo n r) (k : Lo b r) : Lo (max n b) r := max_rec' (Lo · r) h k

theorem flip_agree : (D.flip (w_flip c γ)).Agree (range (m_nv c)) D := fun y hy => by
  --> ⊢ (D.flip (w_flip c γ)).val y = D.val y
  rw [Dis.flip_val, w_flip, if_neg (mt mem_range.2 hy)]; /-> ⊢ D.val y / 2 * 2 + (D.val y + 0) % 2 = D.val y -/ omega

theorem le_ratios (X : ℕ → ℕ) (hb : b ≤ n) (hj : j < 16) (hs : s < 8) (ht : t < 8) :
    X ((b * 8 + s) * 16 + 15 - j) / 4294967296 * (X ((b * 8 + t) * 16 + 15 - j) % 4294967296) ≤ w_ratios N X (n * 64 + s * 8 + t) := by
  lets w_ratios N X with A block
  --> block : ℕ → ℕ → ℕ  ⊢ … ≤ w_ratios.T block (n * 64 + s * 8 + t)
  induction n, hb using Nat.le_induction with
  | base =>
    --> ⊢ … ≤ w_ratios.T block (b * 64 + s * 8 + t)
    rw [w_ratios.T, show (b * 64 + s * 8 + t) / 64 = b by omega, show (b * 64 + s * 8 + t) / 8 % 8 = s by omega, show (b * 64 + s * 8 + t) % 8 = t by omega]
    --> ⊢ … ≤ max (block ((b * 8 + s) * 16) ((b * 8 + t) * 16)) (if b * 64 + s * 8 + t < 64 then 0 else w_ratios.T block (b * 64 + s * 8 + t - 64))
    apply le_max_of_le_left
    --> ⊢ … ≤ block ((b * 8 + s) * 16) ((b * 8 + t) * 16)
    simp only [block, A, late_zero]
    exact le_fold (fun j => X (_ - j) / _ * (X (_ - j) % _)) 0 hj
  --> ih : X ((b * 8 + s) * 16 + 15 - j) / 4294967296 * (X ((b * 8 + t) * 16 + 15 - j) % 4294967296) ≤ w_ratios.T block (n * 64 + s * 8 + t)
  --> ⊢ … ≤ w_ratios.T block ((n + 1) * 64 + s * 8 + t)
  | succ n _ ih => rw [w_ratios.T, if_neg (by omega)]; /-> ⊢ … ≤ max (block ((((n + 1) * 64 + s * 8 + t) / 64 * 8 + ((n + 1) * 64 + s * 8 + t) / 8 % 8) * 16) ((((n + 1) * 64 + s * 8 + t) / 64 * 8 + ((n + 1) * 64 + s * 8 + t) % 8) * 16)) (w_ratios.T block ((n + 1) * 64 + s * 8 + t - 64)) -/ exact le_max_of_le_right (ih.trans_eq (congrArg _ (by omega)))

theorem odds_spec (h : w_odds n ≠ 0) (k : |r - n| ≤ n / 2 ^ 19 + 6) : r ≤ (w_odds n / 4294967296 : ℕ) ∧ 2 ^ 42 ≤ (w_odds n % 4294967296 : ℕ) * r := by
  have c := (ite_ne_right_iff.1 h).1
  --> c : 2000 < n ∧ n < 3221225472
  have d := (div_real n 524288).2
  --> d : ↑n / ↑524288 ≤ ↑(n / 524288) + 1
  rw [w_odds, if_pos c, add_assoc]
  --> ⊢ r ≤ ↑(((n + n / 524288 + 7) * 4294967296 + (4398046511104 / (n - (n / 524288 + 7)) + 1)) / 4294967296) ∧ 2 ^ 42 ≤ ↑(((n + n / 524288 + 7) * 4294967296 + (4398046511104 / (n - (n / 524288 + 7)) + 1)) % 4294967296) * r
  generalize e : n - _ = a
  --> a : ℕ;  e : n - (n / 524288 + 7) = a
  --> ⊢ r ≤ ↑(((n + n / 524288 + 7) * 4294967296 + (4398046511104 / a + 1)) / 4294967296) ∧ 2 ^ 42 ≤ ↑(((n + n / 524288 + 7) * 4294967296 + (4398046511104 / a + 1)) % 4294967296) * r
  have l : 4398046511104 / a ≤ 4398046511104 / 1900 := by gcongr; /-> ⊢ 1900 ≤ a -/ omega
  have u := Nat.lt_div_mul_add (a := 4398046511104) (b := a) (by omega)
  --> u : 4398046511104 < 4398046511104 / a * a + a
  replace e : n = a + n / 524288 + 7 := by omega
  rw [(index (by omega)).1, (index (by omega)).2]
  --> ⊢ r ≤ ↑(n + n / 524288 + 7) ∧ 2 ^ 42 ≤ ↑(4398046511104 / a + 1) * r
  generalize _ / a = i, n / _ = j at *
  --> i j : ℕ;  d : ↑n / ↑524288 ≤ ↑j + 1;  l : i ≤ 4398046511104 / 1900;  u : 4398046511104 < i * a + a
  --> e : n = a + j + 7  ⊢ r ≤ ↑(n + j + 7) ∧ 2 ^ 42 ≤ ↑(i + 1) * r
  rw [abs_le] at k
  --> k : -(↑n / 2 ^ 19 + 6) ≤ r - ↑n ∧ r - ↑n ≤ ↑n / 2 ^ 19 + 6
  rify at u e d ⊢
  --> d : ↑n / 524288 ≤ ↑j + 1;  u : 4398046511104 < ↑i * ↑a + ↑a;  e : ↑n = ↑a + ↑j + 7
  --> ⊢ r ≤ ↑n + ↑j + 7 ∧ 2 ^ 42 ≤ (↑i + 1) * r
  exact ⟨by linarith, by grw [← show a ≤ r by linarith]; /-> ⊢ 2 ^ 42 ≤ (↑i + 1) * ↑a -/ linarith⟩

def words (c : ℕ) (X : ℕ → ℕ) (D : Dis) : Prop := ∀ i < m_nw c, X i = D.word i

def Alike (c : ℕ) (D E : Dis) : Prop := ∀ e ∈ shown c (m_time c), fac D e = fac E e

def orbit (x : Dis → Mat) (c : ℕ) (D : Dis) : ℝ := (∑ γ ∈ range (2 ^ (m_cn c - 1)), reward x (D.flip (w_flip c γ))) / 2 ^ (m_cn c - 1)

theorem bound_goal (h : goal ≤ aim) : lo ≤ w_bound l q aim aim lo X ∧
    (w_bound l q aim goal lo X = w_bound l q aim aim lo X ∨ goal ≤ w_bound l q aim goal lo X ∧ goal ≤ w_bound l q aim aim lo X) := by
  let S g k := w_words (l / 2) X (w_stages k l q aim g lo)
  suffices ∀ k, lo ≤ S aim k / 2 ∧ (S goal k = S aim k ∨ goal ≤ S goal k / 2 ∧ goal ≤ S aim k / 2) from (this _).imp_right (.imp_left (congrArg (· / 2)))
  --> ⊢ ∀ (k : ℕ), lo ≤ S aim k / 2 ∧ (S goal k = S aim k ∨ goal ≤ S goal k / 2 ∧ goal ≤ S aim k / 2)
  have e (g k) : S g k = if k = 0 then 2 * lo else (fun s => if g ≤ s / 2 ∨ w_skip _ q (aim - s / 2) s = 1 then s else
    w_next s (w_words (l / 2) X (w_run (w_list l (k - 1)) q (w_gap aim (s / 2))))) (S g (k - 1)) := w_stages.eq_def ..
  --> e : ∀ (g k : ℕ), S g k = if k = 0 then 2 * lo else (fun s => if g ≤ s / 2 ∨ w_skip (w_list l (k - 1)) q (aim - s / 2) s = 1 then s else w_next s (w_words (l / 2) X (w_run (w_list l (k - 1)) q (w_gap aim (s / 2))))) (S g (k - 1))
  intro k
  --> k : ℕ
  clear_value S
  induction k <;> rw [e aim, e goal] <;> clear e <;> grind [w_next]

theorem bound_le (h : Lo lo r) (k : ∀ i < w_count l, ∀ gap, Lo (w_words (l / 2) X (w_run (w_list l i) q gap)) r) : Lo (w_bound l q aim goal lo X) r := by
  simp only [w_bound, w_words] at k ⊢
  generalize w_count l = n at k
  --> n : ℕ  ⊢ (long)
  induction n with
  | zero => rw [w_stages]; simpa
  | succ n ih =>
    rw [Nat.forall_lt_succ_right] at k
    rw [w_stages, if_neg n.succ_ne_zero]
    refine iteInduction (motive := fun n => Lo (n / 2) r) (fun _ => ih k.1) fun _ => ?_
    rw [show ∀ s x, w_next s x / 2 = max (s / 2) x by unfold w_next; /-> ⊢ ∀ (s x : ℕ), (2 * max (s / 2) x + (1 - x)) / 2 = max (s / 2) x -/ omega]
    exact (ih k.1).max (k.2 _)

variable [WrunFacts]

theorem caps_le {U : ℕ → ℕ → ℕ} {v : ℕ → ℕ → ℝ} (hq : q < m_K * m_K) (hμ : ∀ k, 0 ≤ μ k) (G : ∀ k, ∃ r, ∃ w > 0, r / 16 ≤ n ∧ Good (v k · / w) (U r))
    (pos : Bound.Quadric (blend N μ v 0)) : Lo (w_caps q n U) (rEnd q (blend N μ v 0)) := by
  unfold w_caps
  --> ⊢ Lo (have X := e_tab ((n + 1) * 128) fun i => w_odds (U (i / 128 * 16 + i % 16) (i / 16 % 8)); have C := w_ratios (n + 1) X; if ∑ i ∈ range ((n + 1) * 128), (1 - X i) = 0 then e_hull q fun s t => C (n * 64 + s * 8 + t) / 67108864 + 1 else 0) (rEnd q (blend N μ v 0))
  extract_lets X C
  --> X C : ℕ → ℕ  ⊢ Lo (if … then … else 0) (rEnd q (blend N μ v 0))
  split_ifs with z
  swap; /-> z : ¬∑ i ∈ range ((n + 1) * 128), (1 - X i) = 0  ⊢ Lo 0 (rEnd q (blend N μ v 0)) -/ exact Lo.mono (Bound.top_le hq pos) (by simp)
  --> z : ∑ i ∈ range ((n + 1) * 128), (1 - X i) = 0
  --> ⊢ Lo (e_hull q fun s t => C (n * 64 + s * 8 + t) / 67108864 + 1) (rEnd q (blend N μ v 0))
  refine Bound.hull_le hq pos fun s hs t ht => ?_
  --> s : ℕ;  hs : s < 8;  t : ℕ;  ht : t < 8
  --> ⊢ 65536 * blend N μ v 0 s ≤ ↑(C (n * 64 + s * 8 + t) / 67108864 + 1) * blend N μ v 0 t
  simp only [blend, mul_sum, mul_left_comm _ (μ _)]
  --> ⊢ ∑ x ∈ range (2 ^ (N + 1)), μ (x ^^^ 0) * (65536 * v x s) ≤ ∑ x ∈ range (2 ^ (N + 1)), μ (x ^^^ 0) * (… * v x t)
  refine sum_le_sum fun k _ => mul_le_mul_of_nonneg_left ?_ (hμ _)
  --> k : ℕ;  x✝ : k ∈ range (2 ^ (N + 1))
  --> ⊢ 65536 * v k s ≤ ↑(C (n * 64 + s * 8 + t) / 67108864 + 1) * v k t
  obtain ⟨r, w, hw, hr, G⟩ := G k
  --> r : ℕ;  w : ℝ;  hw : w > 0;  hr : r / 16 ≤ n;  G : Good (fun x => v k x / w) (U r)
  have e (s) (hs : s < 8) : X ((r / 16 * 8 + s) * 16 + 15 - (15 - r % 16)) = w_odds (U r s) := congrArg w_odds (congrArg₂ U (by omega) (by omega))
  replace G (s hs) := odds_spec (e s hs ▸ Nat.one_le_iff_ne_zero.1 (Nat.le_of_sub_eq_zero (sum_eq_zero_iff.1 z _ (mem_range.2 (by omega))))) (G s hs)
  --> G : ∀ s < 8, (fun x => v k x / w) s ≤ ↑(w_odds (U r s) / 4294967296) ∧ 2 ^ 42 ≤ ↑(w_odds (U r s) % 4294967296) * (fun x => v k x / w) s
  have : _ ≤ C _ := le_ratios X hr (j := 15 - r % 16) (by omega) hs ht
  --> this : X ((r / 16 * 8 + s) * 16 + 15 - (15 - r % 16)) / 4294967296 * (X ((r / 16 * 8 + t) * 16 + 15 - (15 - r % 16)) % 4294967296) ≤ C (n * 64 + s * 8 + t)
  replace := (Nat.cast_le (α := ℝ)).2 (this.trans (Nat.lt_mul_div_succ (b := 67108864) _ (by simp)).le)
  --> this : ↑(… * …) ≤ ↑(67108864 * (C (n * 64 + s * 8 + t) / 67108864 + 1))
  rw [e s hs, e t ht, Nat.cast_mul, Nat.cast_mul] at this
  --> this : ↑(w_odds (U r s) / 4294967296) * ↑(w_odds (U r t) % 4294967296) ≤ ↑67108864 * ↑…
  replace := mul_le_mul_of_nonneg_right this (pos_of_mul_pos_right (lt_of_lt_of_le (by simp) (G t ht).2) (by simp)).le
  --> this : … * (fun x => v k x / w) t ≤ … * (fun x => v k x / w) t
  grw [mul_assoc, ← (G t ht).2, ← (G s hs).1] at this
  --> this : (fun x => v k x / w) s * 2 ^ 42 ≤ …
  rw [← div_le_div_iff_of_pos_right hw]; /-> ⊢ 65536 * v k s / w ≤ ↑(C (n * 64 + s * 8 + t) / 67108864 + 1) * v k t / w -/ linear_combination this / 2 ^ 26

def mixd (c : ℕ) (D : Dis) (μ : ℕ → ℝ) (s : ℕ) : ℝ := ∑ k ∈ range (2 ^ m_cn c), μ k * vert c D k s

theorem mixd_eq (h : c < m_nC) : mixed c (m_field c) = mixd c := by unfold mixed mixd; /-> ⊢ (fun D μ s => ∑ k ∈ range (2 ^ m_cn c), μ k * vertex c (m_field c) D k s) = fun D μ s => ∑ k ∈ range (2 ^ m_cn c), μ k * vert c D k s -/ simp [vert, vertex, shown, w_has, h]

/-- The outside of a part of a cut is a mixture of fields too. -/
theorem mixture (M : Mixes x) (h : w_covers c = 1) (z : 0 < m_time c ∧ w_has c 0 = 1) (D : Dis) : ∃ μ, (∀ k, 0 ≤ μ k) ∧ ∃ Z > 0, ∀ s < 8, mixd c D μ s = Z * lawOf (x D) s := by
  obtain h | ⟨o, le, n, A, B, C⟩ := one_ne_zero.ite_eq_left_iff.1 h
  --> h : c < m_nC
  · exact (M.mixture _ h _ (strong_m_field _) D).imp fun μ H => ⟨H.1.1, mixd_eq h ▸ H.2 _ .rfl⟩
  --> o : w_outer < m_nC;  le : m_time c ≤ m_time w_outer;  n : m_cn c < 99
  --> A : ∀ i < m_cn w_outer, w_seat c (m_csite w_outer i) = 99
  --> B : ∀ e < m_time w_outer, ∀ j < m_deg (m_typ e), if e < m_time c ∧ w_has c e = 1 then w_seat c (m_site e j) ≠ 99 else w_joint c e (m_site e j) = 1
  --> C : ∀ i < m_cn c, w_seat c (m_csite c i) = i ∧ 1 - m_field c i ≤ (1 + m_field c i) * ∏ e ∈ range (m_time w_outer), if e < m_time c ∧ w_has c e = 1 then 1 else m_kappa e (m_csite c i)
  obtain ⟨ν, hν, H⟩ := M.mixture _ o _ (strong_one _) D
  --> ν : ℕ → ℝ;  hν : IsLaw (2 ^ m_cn w_outer) ν
  --> H : ∀ (D_1 : Dis), Dis.Agree (range (m_nv w_outer)) D_1 D → ∃ Z > 0, ∀ s < 8, mixed w_outer (fun x => 1) D_1 ν s = Z * lawOf (x D_1) s
  let O σ := ∑ k ∈ range (2 ^ m_cn w_outer), ν k * fieldWt w_outer (fun i => sign (k.testBit i) * 1) σ
  have dO {σ τ} (h : ∀ v, w_seat c v = 99 → σ v = τ v) : O σ = O τ :=
    sum_congr rfl fun _ _ => congrArg _ (prod_congr rfl fun i hi => by rw [h _ (A i (mem_range.1 hi))])
  let G := {e ∈ range (m_time w_outer) | ¬(e < m_time c ∧ w_has c e = 1)}
  have J {e} (h : e ∈ G) (j hj) := one_ne_zero.ite_eq_left_iff.1 ((if_neg (mem_filter.1 h).2).mp (B e (mem_range.1 (mem_filter.1 h).1) j hj))
  --> J : ∀ {e : ℕ}, e ∈ G → ∀ j < m_deg (m_typ e), w_seat c (m_site e j) = 99 ∨ w_seat c (m_site e j) < m_cn c ∧ m_csite c (w_seat c (m_site e j)) = m_site e j ∧ ∀ k < m_deg (m_typ e), w_seat c (m_site e k) = 99 ∨ m_site e k = m_site e j
  obtain ⟨μ, eq⟩ := exists_mixture {v | w_seat c v ≠ 99} (m_csite c) (m_field c)
    (fun i b σ => ∏ e ∈ G, fac D e (update σ (m_csite c i) b) / fac D e (update σ (m_csite c i) !b)) (m_cn c)
    (fun i hi => by
      --> i : ℕ;  hi : i < m_cn c  ⊢ (long)
      have f0 := (m_field_mem c i).1
      --> f0 : 0 < m_field c i  ⊢ (long)
      obtain ⟨r, l⟩ := C i hi
      --> r : w_seat c (m_csite c i) = i
      --> l : 1 - m_field c i ≤ (1 + m_field c i) * ∏ e ∈ range (m_time w_outer), if e < m_time c ∧ w_has c e = 1 then 1 else m_kappa e (m_csite c i)
      --> ⊢ (long)
      have mem := r.trans_ne (hi.trans n).ne
      --> mem : w_seat c (m_csite c i) ≠ 99  ⊢ (long)
      refine ⟨mem, f0, fun b σ => l.trans (mul_le_mul_of_nonneg_left ?_ (by linarith only [f0])), fun j lt => ?_⟩
      --> b : Bool;  σ : ℕ → Bool
      --> ⊢ (∏ e ∈ range (m_time w_outer), if e < m_time c ∧ w_has c e = 1 then 1 else m_kappa e (m_csite c i)) ≤ ∏ e ∈ G, fac D e (update σ (m_csite c i) b) / fac D e (update σ (m_csite c i) !b)
      · have k (e) (he : e ∈ G) := m_kappa_le (D := D) ((mem_range.1 (mem_filter.1 he).1).trans_le (CutFacts.chain _ o).2.1) (m_csite c i) b σ
        --> k : ∀ e ∈ G, 0 ≤ m_kappa e (m_csite c i) ∧ m_kappa e (m_csite c i) ≤ fac D e (update σ (m_csite c i) b) / fac D e (update σ (m_csite c i) !b)
        rw [prod_ite, prod_const_one, one_mul]; /-> ⊢ ∏ x ∈ range (m_time w_outer) with ¬(x < m_time c ∧ w_has c x = 1), m_kappa x (m_csite c i) ≤ … -/ exact prod_le_prod (k · · |>.1) (k · · |>.2)
      --> j : ℕ;  lt : j < i
      --> ⊢ m_csite c j ≠ m_csite c i ∧ (m_field c j ≠ 1 → ∀ (a b : Bool) (σ : ℕ → Bool), ∏ e ∈ G, fac D e (update (update σ (m_csite c i) b) (m_csite c j) a) / fac D e (update (update σ (m_csite c i) b) (m_csite c j) !a) = ∏ e ∈ G, fac D e (update σ (m_csite c j) a) / fac D e (update σ (m_csite c j) !a))
      have hj := (C j (lt.trans hi)).1
      --> hj : w_seat c (m_csite c j) = j
      have ne : m_csite c j ≠ m_csite c i := fun k => lt.ne (by rw [← hj, k, r])
      refine ⟨ne, fun _ a b σ => prod_congr rfl fun e he => ?_⟩
      --> x✝ : m_field c j ≠ 1;  a b : Bool;  σ : ℕ → Bool;  e : ℕ;  he : e ∈ G
      --> ⊢ fac D e (update (update σ (m_csite c i) b) (m_csite c j) a) / fac D e (update (update σ (m_csite c i) b) (m_csite c j) !a) = fac D e (update σ (m_csite c j) a) / fac D e (update σ (m_csite c j) !a)
      by_cases! k : ∃ p < gdeg e, m_site e p = m_csite c j
      --> k : ∃ p < gdeg e, m_site e p = m_csite c j
      · obtain ⟨p, hp, k⟩ := k
        --> p : ℕ;  hp : p < gdeg e;  k : m_site e p = m_csite c j
        have al := ((J he p hp).resolve_left (by rw [k]; omega)).2.2
        --> al : ∀ k < m_deg (m_typ e), w_seat c (m_site e k) = 99 ∨ m_site e k = m_site e p
        congr 1 <;> exact fac_congr fun q hq => by have := al q hq; clear * - this k mem; grind only [update]
      --> k : ∀ p < gdeg e, m_site e p ≠ m_csite c j
      have (σ : ℕ → Bool) (a) : fac D e (update σ (m_csite c j) a) = fac D e σ := fac_congr fun p hp => update_of_ne (k p hp) ..
      simp only [this, div_self (fac_pos ..).ne'])
    (fun σ => O σ * weight G D σ) (by unfold O fieldWt; /-> ⊢ Loc fun σ => (∑ k ∈ range (2 ^ m_cn w_outer), ν k * ∏ i ∈ range (m_cn w_outer), (1 + (fun i => sign (k.testBit i) * 1) i * sign (σ (m_csite w_outer i)))) * weight G D σ -/ fun_prop)
    (fun σ => mul_nonneg (sum_nonneg fun k _ => mul_nonneg (hν.1 k) (prod_nonneg fun i _ => by dsimp only; cases k.testBit i <;> cases σ _ <;> simp)) (weight_pos ..).le)
    (fun σ τ k => congrArg₂ _ (dO fun v h => k v (absurd h)) (prod_congr rfl fun e he => fac_congr fun i hi =>
      k _ fun h => ⟨_, ((J he i hi).resolve_left h).imp_right (·.1)⟩))
    fun i hi _ b σ => by
      --> i : ℕ;  hi : i < m_cn c;  x✝ : m_field c i ≠ 1;  b : Bool;  σ : ℕ → Bool
      --> ⊢ O (update σ (m_csite c i) b) * weight G D (update σ (m_csite c i) b) = (∏ e ∈ G, fac D e (update σ (m_csite c i) b) / fac D e (update σ (m_csite c i) !b)) * (O (update σ (m_csite c i) !b) * weight G D (update σ (m_csite c i) !b))
      have (b : Bool) : O (update σ (m_csite c i) b) = O σ := dO fun v h => update_of_ne (by rintro rfl; have := (C i hi).1; omega) ..
      rw [this, this, mul_left_comm, prod_div_distrib]
      --> ⊢ O σ * … = O σ * (((∏ x ∈ G, fac D x (update σ (m_csite c i) b)) / ∏ x ∈ G, fac D x (update σ (m_csite c i) !b)) * …)
      exact congrArg _ (div_mul_cancel₀ _ (weight_pos ..).ne').symm
  --> μ : ℕ → NNReal
  --> eq : ∀ (F : (ℕ → Bool) → ℝ), Loc F → DependsOn F {v | w_seat c v ≠ 99} → (Ex fun σ => O σ * weight G D σ * F σ) = ∑ k ∈ range (2 ^ m_cn c), ↑(μ k) * Ex fun σ => (∏ i ∈ range (m_cn c), (1 + sign (k.testBit i) * m_field c i * sign (σ (m_csite c i)))) * F σ
  refine ⟨(μ ·), (μ · |>.2), (H _ .rfl).imp fun Z => .imp_right fun H s hs => .trans ?_ (H s hs)⟩
  --> Z : ℝ;  H : ∀ s < 8, mixed w_outer (fun x => 1) D ν s = Z * lawOf (x D) s;  s : ℕ;  hs : s < 8
  --> ⊢ mixd c D (fun x => ↑(μ x)) s = mixed w_outer (fun x => 1) D ν s
  have I {e} (h : e < m_time c ∧ w_has c e = 1) (j hj) := (if_pos h).mp (B e (by omega) j hj)
  --> I : ∀ {e : ℕ}, e < m_time c ∧ w_has c e = 1 → ∀ j < m_deg (m_typ e), w_seat c (m_site e j) ≠ 99
  convert (eq (fun σ => if legBits σ = s then weight (shown c (m_time c)) D σ else 0) (by fun_prop) fun σ τ k => if_congr
    (Eq.congr_left (enc_congr fun i hi => by rw [k _ (I z _ _), k _ (I z _ _)] <;> simp [ModelFacts.sizes, m_deg] <;> omega))
    (prod_congr rfl fun e he => fac_congr fun i hi => k _ (I (by simpa [shown] using he) i hi)) rfl).symm using 1
  --> ⊢ mixd c D (fun x => ↑(μ x)) s = ∑ k ∈ range (2 ^ m_cn c), ↑(μ k) * Ex fun σ => (∏ i ∈ range (m_cn c), (1 + sign (k.testBit i) * m_field c i * sign (σ (m_csite c i)))) * if legBits σ = s then weight (shown c (m_time c)) D σ else 0
  · simp [mixd, vert, fieldWt]
  --> ⊢ mixed w_outer (fun x => 1) D ν s = Ex fun σ => O σ * weight G D σ * if legBits σ = s then weight (shown c (m_time c)) D σ else 0
  simp only [mixed, vertex, ← Ex_const_mul, O, fieldWt]
  --> ⊢ (∑ x ∈ range (2 ^ m_cn w_outer), Ex fun ω => ν x * if legBits ω = s then (∏ x_1 ∈ range (m_cn w_outer), (1 + sign (x.testBit x_1) * 1 * sign (ω (m_csite w_outer x_1)))) * weight (range (m_time w_outer)) D ω else 0) = Ex fun σ => (∑ x ∈ range (2 ^ m_cn w_outer), ν x * ∏ x_1 ∈ range (m_cn w_outer), (1 + sign (x.testBit x_1) * 1 * sign (σ (m_csite w_outer x_1)))) * weight G D σ * …
  rw [← Ex_sum]
  --> ⊢ (Ex fun ω => ∑ k ∈ range (2 ^ m_cn w_outer), ν k * if legBits ω = s then (∏ x ∈ range (m_cn w_outer), (1 + sign (k.testBit x) * 1 * sign (ω (m_csite w_outer x)))) * weight (range (m_time w_outer)) D ω else 0) = …
  refine Ex_congr fun σ => ?_
  --> σ : ℕ → Bool
  --> ⊢ (∑ k ∈ range (2 ^ m_cn w_outer), ν k * if legBits σ = s then (∏ x ∈ range (m_cn w_outer), (1 + sign (k.testBit x) * 1 * sign (σ (m_csite w_outer x)))) * weight (range (m_time w_outer)) D σ else 0) = …
  rw [show weight (range (m_time w_outer)) D σ = weight G D σ * weight (shown c (m_time c)) D σ from
    (prod_filter_not_mul_prod_filter ..).symm.trans (congrArg _ (prod_congr (by ext; simp [shown]; omega) fun _ _ => rfl))]
  --> ⊢ (∑ k ∈ range (2 ^ m_cn w_outer), ν k * if legBits σ = s then … * (weight G D σ * weight (shown c (m_time c)) D σ) else 0) = …
  simp [sum_mul, mul_assoc]

theorem stage_le (P : Prog (w_par z 0) X D) (hc : w_cut (w_par z 0) = c) (mode : w_par z 1 ≠ 0) (hq : q < m_K * m_K) (hμ : ∀ k, 0 ≤ μ k)
    (hj : (if w_par z 1 = 3 then m_cn c - 1 else 0) = j) (pos : ∀ γ < 2 ^ j, Bound.Quadric (mixd c D (μ <| · ^^^ γ))) :
    Lo (w_stage z q gap X) ((∑ γ ∈ range (2 ^ j), rEnd q (mixd c D (μ <| · ^^^ γ))) / 2 ^ j) := by
  obtain ⟨C, hC, G⟩ := P.good rfl
  --> C : ℝ;  hC : C > 0
  --> G : ∀ (k : ℕ), Good (fun s => C * vert (w_cut (w_par z 0)) D k s / mixWt (w_scales (w_rows (w_par z 0)) (w_halves (w_par z 0) X)) (rowId (w_par z 0) k)) (w_dots (w_rows (w_par z 0)) (w_scales (w_rows (w_par z 0)) (w_halves (w_par z 0) X)) (w_halves (w_par z 0) X) (rowId (w_par z 0) k))
  obtain ⟨-, n, lt, -⟩ := P.facts
  --> n : m_cn (w_cut (w_par z 0)) = w_links (w_par z 0) 0 + w_links (w_par z 0) 1 + 1
  --> lt : m_cn (w_cut (w_par z 0)) < 32
  rw [hc] at G n lt
  --> G : ∀ (k : ℕ), Good (fun s => C * vert c D k s / …) …
  --> n : m_cn c = w_links (w_par z 0) 0 + w_links (w_par z 0) 1 + 1;  lt : m_cn c < 32
  unfold w_stage
  extract_lets p m left T S U caps sharp guess pick width hold
  --> p m left : ℕ;  T S : ℕ → ℕ;  U : ℕ → ℕ → ℕ;  caps sharp : ℕ;  guess : ℕ → ℕ;  pick : ℕ → ℕ → ℕ
  --> width : ℕ;  hold : ℕ → ℕ
  --> ⊢ Lo (if w_par z 1 = 0 then guess (∑ s ∈ range 8, U 4294967296 s) else hold (if w_par z 1 = 1 then caps else if width < w_par z 26 then sharp else 0)) …
  have e (γ) : mixd c D (μ <| · ^^^ γ) = blend m (μ · / C) (C * vert c D · ·) γ :=
    funext fun s => sum_congr (by rw [n]) fun _ _ => by field_simp
  replace hμ (k) := div_nonneg (hμ k) hC.le
  --> hμ : ∀ (k : ℕ), 0 ≤ μ k / C
  simp only [e, if_neg mode] at pos ⊢
  --> pos : ∀ γ < 2 ^ j, Bound.Quadric (blend m (fun x => μ x / C) (fun x1 x2 => C * vert c D x1 x2) γ)
  --> ⊢ Lo (hold …) ((∑ x ∈ range (2 ^ j), rEnd q (blend m (fun x => μ x / C) (fun x1 x2 => C * vert c D x1 x2) x)) / 2 ^ j)
  clear_value width
  have zero : Lo 0 _ := Lo.avg fun γ hγ => Lo.mono (Bound.top_le hq (pos γ hγ)) (by simp)
  --> zero : Lo 0 ((∑ γ ∈ range (2 ^ j), rEnd q (blend m (fun x => μ x / C) (fun x1 x2 => C * vert c D x1 x2) γ)) / 2 ^ j)
  refine Lo.mono ?_ (Nat.sub_le ..)
  --> ⊢ Lo (if w_par z 1 = 1 then caps else if width < w_par z 26 then sharp else 0) ((∑ x ∈ range (2 ^ j), rEnd q (blend m (fun x => μ x / C) (fun x1 x2 => C * vert c D x1 x2) x)) / 2 ^ j)
  split_ifs with one
  --> one : w_par z 1 = 1  ⊢ Lo caps …
  · obtain rfl : 0 = j := by simpa [one] using hj
    --> ⊢ Lo caps ((∑ x ∈ range (2 ^ 0), …) / 2 ^ 0)
    simpa [caps] using caps_le (U := (U <| w_id left ·)) hq hμ (fun k => ⟨w_gray m k, _, ex_pos _,
      Nat.div_le_div_right (Nat.le_sub_one_of_lt (gray_eq.trans_lt (enc_lt ..))), G k⟩) (pos 0 one_pos)
  swap; /-> one : ¬w_par z 1 = 1;  h✝ : ¬width < w_par z 26  ⊢ Lo 0 ((∑ x ∈ range (2 ^ j), rEnd q (blend m (fun x => μ x / C) (fun x1 x2 => C * vert c D x1 x2) x)) / 2 ^ j) -/ exact zero
  --> one : ¬w_par z 1 = 1;  h✝ : width < w_par z 26  ⊢ Lo sharp …
  by_cases h : sharp = 0
  --> h : sharp = 0
  · exact zero.mono h.le
  --> h : ¬sharp = 0
  exact sharp_le hq hμ G (by rw [← hj, n]; rfl) (pos · · |>.1) h

theorem vertex_flip (le : m_time c' ≤ m_time c) (hc : c < m_nC) (free : γ = 0 ∨ m_free c = 1) (H : ∀ i < m_cn c', γ.testBit (m_root c (m_csite c' i)) = j.testBit i)
    {E : Dis} (ag : Alike c' D E) (k s : ℕ) : vert c' (D.flip (w_flip c γ)) k s = vert c' E (k ^^^ j) (s ^^^ legBits (γ.testBit <| m_root c ·)) := by
  refine .trans (congrArg (rawOf (m_site 0) · s) (funext fun σ => ?_)) (rawOf_flipBy (γ.testBit <| m_root c ·) s)
  --> σ : ℕ → Bool
  --> ⊢ fieldWt c' (fun i => sign (k.testBit i) * m_field c' i) σ * weight (shown c' (m_time c')) (D.flip (w_flip c γ)) σ = fieldWt c' (fun i => sign ((k ^^^ j).testBit i) * m_field c' i) (flipBy (fun x => γ.testBit (m_root c x)) σ) * weight (shown c' (m_time c')) E (flipBy (fun x => γ.testBit (m_root c x)) σ)
  refine congrArg₂ _ (prod_congr rfl fun i hi => ?_) (prod_congr rfl fun e he => ?_)
  --> i : ℕ;  hi : i ∈ range (m_cn c')
  --> ⊢ 1 + … i * sign (σ (m_csite c' i)) = 1 + … i * sign (flipBy (fun x => γ.testBit (m_root c x)) σ (m_csite c' i))
  · simp only [flipBy, H i (mem_range.1 hi), Nat.testBit_xor]; /-> ⊢ 1 + sign (k.testBit i) * m_field c' i * sign (σ (m_csite c' i)) = 1 + sign (k.testBit i ^^ j.testBit i) * m_field c' i * sign (σ (m_csite c' i) ^^ j.testBit i) -/ cases j.testBit i <;> simp
  --> e : ℕ;  he : e ∈ shown c' (m_time c')
  --> ⊢ fac (D.flip (w_flip c γ)) e σ = fac E e (flipBy (fun x => γ.testBit (m_root c x)) σ)
  rw [← ag e he]
  --> ⊢ fac (D.flip (w_flip c γ)) e σ = fac D e (flipBy (fun x => γ.testBit (m_root c x)) σ)
  replace he := (mem_range.1 (mem_filter.1 he).1).trans_le le
  --> he : e < m_time c
  have hE := he.trans_le (CutFacts.chain c hc).2.1
  --> hE : e < m_nE
  obtain ⟨ht, -, -, gad⟩ := ModelFacts.typ e hE
  --> ht : m_typ e < 5;  gad : m_typ e < 2 ∨ m_gad (m_var e) = e
  have tie := free.symm.elim (congrArg γ.testBit ∘ ((PlanarFacts.contour c hc).2.2 e he).neg_resolve_left) (by simp +contextual)
  --> tie : γ.testBit (m_root c (m_site e (if m_typ e = 1 then 1 else if m_typ e < 3 then 0 else 2))) = γ.testBit (m_root c (m_site e 0))
  have var := (m_var_lt_nv hc hE · |>.2 he)
  --> var : 2 ≤ m_typ e → m_var e < m_nv c
  simp only [fac_eq, flipBy]
  interval_cases m_typ e <;> simp at gad tie var <;>
    simp [gapWt, m_tri, m_sign_eq_sgn2, gad, tie, var, sgn2_add, w_flip, bit_eq, -mul_eq_mul_left_iff] <;>
    cases γ.testBit (m_root c (m_site e 0)) <;> cases γ.testBit (m_root c (m_site e 1)) <;> simp

theorem reward_flip (M : Mixes x) (le : m_time c' ≤ m_time c) (hc : c < m_nC) (free : γ = 0 ∨ m_free c = 1) (hj : j < 2 ^ m_cn c')
    (H : ∀ i < m_cn c', γ.testBit (m_root c (m_csite c' i)) = j.testBit i) {E : Dis} (ag : Alike c' D E)
    (e : ∃ Z > 0, ∀ s < 8, mixd c' (D.flip (w_flip c γ)) μ s = Z * lawOf (x (D.flip (w_flip c γ))) s) :
    Bound.Quadric (mixd c' E (μ <| · ^^^ j)) ∧ reward x (D.flip (w_flip c γ)) = rEnd (D.pair 0) (mixd c' E (μ <| · ^^^ j)) := by
  obtain ⟨Z, hZ, e⟩ := e
  --> Z : ℝ;  hZ : Z > 0
  --> e : ∀ s < 8, mixd c' (D.flip (w_flip c γ)) μ s = Z * lawOf (x (D.flip (w_flip c γ))) s
  have p := (M.phys (D.flip (w_flip c γ))).pos
  --> p : ∀ s < 8, 0 < lawOf (x (D.flip (w_flip c γ))) s
  let u := legBits (γ.testBit <| m_root c ·)
  have hu : u < 2 ^ 3 := enc_lt ..
  replace e (s) (hs : s < 8) : mixd c' E (μ <| · ^^^ j) s = Z * lawOf _ (s ^^^ u) :=
    .trans (by rw [mixd, ← sum_range_xor _ hj]; simp [mixd, vertex_flip le hc free H ag, u]) (e _ (Nat.xor_lt_two_pow (n := 3) hs hu))
  --> e : ∀ s < 8, mixd c' E (fun x => μ (x ^^^ j)) s = Z * lawOf (x (D.flip (w_flip c γ))) (s ^^^ u)
  refine ⟨((Bound.Quadric.law (M.phys _)).xor hu).smul hZ e, ?_⟩
  --> ⊢ reward x (D.flip (w_flip c γ)) = rEnd (D.pair 0) (mixd c' E fun x => μ (x ^^^ j))
  rw [rEnd_congr e, rEnd_xor hu (Z * lawOf _ ·), rEnd_smul (D.pair_lt 0) (p · · |>.le) (by simp [sum_lawOf]) hZ, reward, Dis.pair_flip]

theorem run_eq (hc : c < m_nC) (h : w_sound z c slow = 1) (hX : words c X D) (q gap : ℕ) :
    ∃ Y, w_words c X (w_run z q gap) = w_stage z q gap Y ∧ Prog (w_par z 0) Y D := by
  obtain ⟨a, b, -, n, le, -⟩ := one_ne_zero.ite_eq_left_iff.1 h
  --> a : w_par z 0 < w_nP;  b : w_real (w_par z 0) = 1
  --> n : m_nw (w_base (w_par z 0)) ≤ 12 ∧ w_has (w_cut (w_par z 0)) 0 = 1;  le : w_base (w_par z 0) ≤ c
  rw [w_run.eq]
  --> ⊢ ∃ Y, w_words c X (w_run' z q gap) = w_stage z q gap Y ∧ Prog (w_par z 0) Y D
  refine ⟨_, rfl, a, b, fun i hi => ?_⟩
  --> i : ℕ;  hi : i < m_nw (w_base (w_par z 0))  ⊢ (long)
  have l := hi.trans_le (cut_mono le hc).2.1
  --> l : i < m_nw c  ⊢ (long)
  refine .trans (b := if i < m_nw c then X i else 0) ?_ ((if_pos l).trans (hX i l))
  replace hi := hi.trans_le n.1
  --> hi : i < 12  ⊢ (long)
  clear l; interval_cases i <;> rfl

theorem run_le (M : Mixes x) (hc : c < m_nC) (h : w_sound z c slow = 1) {E : Dis} (hX : words c X E) (ag : Alike (w_cut (w_par z 0)) D E) (mode : w_par z 1 = 3 → slow = 0) (free : γ = 0 ∨ m_free c = 1) :
    Lo (w_words c X (w_run z (D.pair 0) gap)) (reward x (D.flip (w_flip c γ))) := by
  obtain ⟨Y, e, P⟩ := run_eq hc h hX (D.pair 0) gap
  --> Y : ℕ → ℕ;  e : w_words c X (w_run z (D.pair 0) gap) = w_stage z (D.pair 0) gap Y
  --> P : Prog (w_par z 0) Y E
  obtain ⟨-, -, m, n, le, k⟩ := one_ne_zero.ite_eq_left_iff.1 h
  --> m : w_par z 1 ≠ 0;  n : m_nw (w_base (w_par z 0)) ≤ 12 ∧ w_has (w_cut (w_par z 0)) 0 = 1
  --> le : w_base (w_par z 0) ≤ c;  k : w_par z 1 ≠ 3 ∨ slow = 1 ∧ w_cut (w_par z 0) = c
  obtain ⟨μ, hμ, H⟩ := mixture M P.facts.1.2.2 ⟨P.time, n.2⟩ (D.flip (w_flip c γ))
  --> μ : ℕ → ℝ;  hμ : ∀ (k : ℕ), 0 ≤ μ k
  --> H : ∃ Z > 0, ∀ s < 8, mixd (w_cut (w_par z 0)) (D.flip (w_flip c γ)) μ s = Z * lawOf (x (D.flip (w_flip c γ))) s
  replace H := reward_flip M (P.facts.1.2.1.trans_le (cut_mono le hc).1) hc free (enc_lt _ fun i => γ.testBit (m_root c (m_csite _ i))) (fun i hi => by rw [enc_at hi]) ag H
  --> H : Bound.Quadric (mixd (w_cut (w_par z 0)) E fun x => μ (x ^^^ enc (m_cn (w_cut (w_par z 0))) fun i => γ.testBit (m_root c (m_csite (w_cut (w_par z 0)) i)))) ∧ reward x (D.flip (w_flip c γ)) = rEnd (D.pair 0) (mixd (w_cut (w_par z 0)) E fun x => μ (x ^^^ enc (m_cn (w_cut (w_par z 0))) fun i => γ.testBit (m_root c (m_csite (w_cut (w_par z 0)) i))))
  generalize enc _ _ = j at H
  --> j : ℕ
  --> H : Bound.Quadric (mixd (w_cut (w_par z 0)) E fun x => μ (x ^^^ j)) ∧ reward x (D.flip (w_flip c γ)) = rEnd (D.pair 0) (mixd (w_cut (w_par z 0)) E fun x => μ (x ^^^ j))
  simpa [e, H.2] using stage_le (gap := gap) P rfl m (D.pair_lt 0) (hμ <| · ^^^ j) (if_neg (by omega)) (by simpa using H.1)

theorem run_le_orbit (M : Mixes x) (hc : c < m_nC) (h : w_sound z c slow = 1) (hX : words c X D) (free : m_free c = 1) :
    Lo (w_words c X (w_run z (D.pair 0) gap)) (orbit x c D) := by
  obtain ⟨-, -, m, -, -, k⟩ := one_ne_zero.ite_eq_left_iff.1 h
  --> m : w_par z 1 ≠ 0;  k : w_par z 1 ≠ 3 ∨ slow = 1 ∧ w_cut (w_par z 0) = c
  by_cases mode : w_par z 1 = 3
  swap; /-> mode : ¬w_par z 1 = 3 -/ exact Lo.avg fun _ _ => run_le M hc h hX (fun _ _ => rfl) (by omega) (.inr free)
  --> mode : w_par z 1 = 3
  obtain ⟨Y, e, P⟩ := run_eq hc h hX (D.pair 0) gap
  --> Y : ℕ → ℕ;  e : w_words c X (w_run z (D.pair 0) gap) = w_stage z (D.pair 0) gap Y
  --> P : Prog (w_par z 0) Y D
  obtain ⟨μ, hμ, H⟩ := M.mixture _ hc _ (strong_m_field _) D
  --> μ : ℕ → ℝ;  hμ : IsLaw (2 ^ m_cn c) μ
  --> H : ∀ (D_1 : Dis), Dis.Agree (range (m_nv c)) D_1 D → ∃ Z > 0, ∀ s < 8, mixed c (m_field c) D_1 μ s = Z * lawOf (x D_1) s
  replace H (γ) (hγ : γ < 2 ^ (m_cn c - 1)) := reward_flip (γ := γ) (D := D) M le_rfl hc (.inr free) (hγ.trans_le (by gcongr <;> simp))
    (fun i hi => by rw [root_csite hc hi]) (fun _ _ => rfl) (mixd_eq hc ▸ H _ flip_agree)
  --> H : ∀ γ < 2 ^ (m_cn c - 1), Bound.Quadric (mixd c D fun x => μ (x ^^^ γ)) ∧ reward x (D.flip (w_flip c γ)) = rEnd (D.pair 0) (mixd c D fun x => μ (x ^^^ γ))
  rw [e, orbit, sum_congr rfl fun γ h => (H γ (mem_range.1 h)).2]
  --> ⊢ Lo (w_stage z (D.pair 0) gap Y) ((∑ γ ∈ range (2 ^ (m_cn c - 1)), rEnd (D.pair 0) (mixd c D fun x => μ (x ^^^ γ))) / 2 ^ (m_cn c - 1))
  exact stage_le P (by omega) m (D.pair_lt 0) hμ.1 (if_pos mode) (H · · |>.1)

theorem top_le (M : Mixes x) (v : ℕ → ℕ) : Lo (e_top (D.pair 0)) (reward x (D.flip v)) := by
  rw [reward, Dis.pair_flip]; /-> ⊢ Lo (e_top (D.pair 0)) (rEnd (D.pair 0) (lawOf (x (D.flip v)))) -/ exact Bound.top_le (D.pair_lt 0) (.law (M.phys _))

end
end SG.Win
end

section -- Tree.Fair
/-! Adaptive betting needs measurability, which `Fair` carries along. -/

namespace SG
open MeasureTheory Function Chance Finset
set_option maxHeartbeats 100000
set_option autoImplicit false

/-- `X` has mean at most `V`. -/
structure Fair (X : Draw → ℝ) (V : ℝ) : Prop where
  meas : Measurable X
  ev : Ev X V

variable {α : Type*} [MeasurableSpace α] {X Y : Draw → ℝ} {V V' : ℝ}

theorem measurable_bindNat {R : Draw → ℕ} (hR : Measurable R) (F : ℕ → Draw → α) (h : ∀ d, Measurable (F (R d))) :
    Measurable fun d => F (R d) d :=
  (measurable_from_prod_countable_right (f := fun p : Set.range R × Draw => F p.1 p.2)
    (by rintro ⟨_, d, rfl⟩; exact h d)).comp (hR.rangeFactorization.prodMk measurable_id)

theorem Fair.measNat {X : Draw → ℕ} (h : Fair (X ·) V) : Measurable X := by simpa using h.meas.nat_floor

theorem Fair.mono (h : Fair X V) (le : V ≤ V') : Fair X V' := ⟨h.meas, h.ev.mono (fun _ => le_rfl) le⟩

theorem Fair.congr (h : Fair X V) (e : ∀ d, Y d = X d) (le : V ≤ V') : Fair Y V' := funext e ▸ h.mono le

theorem Fair.const {c : ℝ} (le : c ≤ V) : Fair (fun _ => c) V := .mono ⟨measurable_const, .const c⟩ le

theorem Fair.add (h : Fair X V) (k : Fair Y V') : Fair (fun d => X d + Y d) (V + V') := ⟨h.1.add k.1, h.2.add k.2⟩

theorem Fair.const_mul (h : Fair X V) {c : ℝ} (hc : 0 ≤ c) : Fair (fun d => c * X d) (c * V) :=
  ⟨h.1.const_mul c, h.2.const_mul hc⟩

/-- Rounding down, clipping and rescaling. -/
theorem Fair.comp {X : Draw → ℕ} (h : Fair (X ·) V) (F : ℕ → ℝ) {a b : ℝ} (ha : 0 ≤ a) (le : ∀ k, F k ≤ a * k + b) :
    Fair (fun d => F (X d)) (a * V + b) :=
  ⟨measurable_from_nat.comp h.measNat, ((h.2.const_mul ha).add (.const b)).mono (fun _ => le _) le_rfl⟩

theorem Fair.ofPart (h : Fair X V) (j : ℕ) : Fair (fun d => X (part d j)) V := ⟨h.1.comp (measurable_part j), h.2.ofPart j⟩

theorem Fair.prod (h : Fair X 1) (pos : ∀ d, 0 ≤ X d) (n : ℕ) : Fair (fun d => ∏ i ∈ range n, X (part d i)) 1 :=
  ⟨by have := h.1; fun_prop, by simpa using Ev.prod (s := range n) (fun _ _ => h.2) fun _ _ => pos⟩

/-- Draw the `j`-th number; the rest of the program does not look at it again. -/
theorem Fair.bindRandint (j : ℕ) {n : ℕ} (hn : 0 < n) (F : ℕ → Draw → ℝ) (v : ℕ → ℝ) (h : ∀ k < n, Fair (F k) (v k))
    (dep : ∀ k x y, part x = part y → (∀ i ≠ j, uniform x i = uniform y i ∧ randint x i = randint y i)
      → F k x = F k y := by intro _ _ _ h₁ h₂; simp [h₁, h₂]) :
    Fair (fun d => F (randint d j n) d) ((∑ k ∈ range n, v k) / n) :=
  ⟨measurable_bindNat (measurable_randint j n) F fun d => (h _ (randint_lt d j hn)).1,
    .bindRandint j hn F v (h · · |>.2) dep⟩

theorem Fair.integrable (h : Fair X V) (pos : ∀ d, 0 ≤ X d) : Integrable X law ∧ ∫ d, X d ∂law ≤ V := by
  obtain ⟨m, g, -, i, l, e⟩ := h
  --> m : Measurable X;  g : Draw → ℝ;  i : Integrable g law;  l : ∀ (d : Draw), X d ≤ g d
  --> e : ∫ (d : Draw), g d ∂law ≤ V
  have j := i.mono_nonneg m.aestronglyMeasurable (.of_forall pos) (.of_forall l)
  --> j : Integrable X law
  exact ⟨j, (integral_mono j i l).trans e⟩

theorem Fair.integral (m : Measurable X) (i : Integrable X law) : Fair X (∫ d, X d ∂law) :=
  ⟨m, X, m, i, fun _ => le_rfl, le_rfl⟩

/-- A supermartingale whose `n`-th step reads the `n`-th part. -/
theorem Fair.chain (s : Draw → ℕ → α) (step : ℕ → α → Draw → α) (Φ : ℕ → α → ℝ) {a : α} (h0 : ∀ d, s d 0 = a)
    (hs : ∀ d n, s d (n + 1) = step n (s d n) (part d n)) (m : ∀ n, Measurable fun p : α × Draw => step n p.1 p.2)
    (mΦ : ∀ n, Measurable (Φ n)) (pos : ∀ n a, 0 ≤ Φ n a) (h : ∀ n a, Ev (fun d => Φ (n + 1) (step n a d)) (Φ n a)) (n : ℕ) :
    Measurable (s · n) ∧ Ev (fun d => Φ n (s d n)) (Φ 0 a) := by
  induction n with
  --> ⊢ (Measurable fun x => s x 0) ∧ Ev (fun d => Φ 0 (s d 0)) (Φ 0 a)
  | zero => simpa [h0] using .const _
  | succ n ih =>
    --> ih : (Measurable fun x => s x n) ∧ Ev (fun d => Φ n (s d n)) (Φ 0 a)
    --> ⊢ (Measurable fun x => s x (n + 1)) ∧ Ev (fun d => Φ (n + 1) (s d (n + 1))) (Φ 0 a)
    have ms : Measurable (s · (n + 1)) := by simp only [hs]; /-> ⊢ Measurable fun x => step n (s x n) (part x n) -/ exact (m n).comp (ih.1.prodMk (measurable_part n))
    let T : Set (List ℕ × ℕ) := {c | c.1.head? = some n}
    have mp : MeasurePreserving _ (law.prod law) law := infinitePi_mix volume T
    --> mp : MeasurePreserving (fun p => mix T p.2 p.1) (law.prod law) law
    have p (x y : Draw) (k : ℕ) : part (mix T y x) k = part (if k = n then y else x) k := by
      ext c; /-> c : List ℕ × ℕ  ⊢ ↑(part (mix T y x) k c) = ↑(part (if k = n then y else x) k c) -/ by_cases h : k = n <;> simp [part, T, h, mix]
    have e (x y : Draw) (k : ℕ) (le : k ≤ n) : s (mix T y x) k = s x k := by induction k <;> grind
    replace e (x y : Draw) : s (mix T y x) (n + 1) = step n (s x n) (part y n) := by simp [hs, e, p]
    have mG : Measurable fun d => Φ (n + 1) (s d (n + 1)) := (mΦ _).comp ms
    have inn (x : Draw) := (Fair.ofPart (X := fun d => Φ (n + 1) (step n (s x n) d))
      ⟨(mΦ _).comp ((m n).comp measurable_prodMk_left), h n _⟩ n).integrable fun _ => pos ..
    --> inn : ∀ (x : Draw), Integrable (fun d => Φ (n + 1) (step n (s x n) (part d n))) law ∧ ∫ (d : Draw), Φ (n + 1) (step n (s x n) (part d n)) ∂law ≤ Φ n (s x n)
    have out := Fair.integrable (X := fun x => ∫ y, Φ (n + 1) (s (mix T y x) (n + 1)) ∂law)
      ⟨(mG.comp mp.measurable).stronglyMeasurable.integral_prod_right'.measurable,
        ih.2.mono (fun x => by simp only [e, inn]) le_rfl⟩ fun _ => integral_nonneg fun _ => pos ..
    --> out : Integrable (fun x => ∫ (y : Draw), Φ (n + 1) (s (mix T y x) (n + 1)) ∂law) law ∧ ∫ (d : Draw), ∫ (y : Draw), Φ (n + 1) (s (mix T y d) (n + 1)) ∂law ∂law ≤ Φ 0 a
    have i := (mp.integrable_comp mG.aestronglyMeasurable).1 ((integrable_prod_iff
      (mG.comp mp.measurable).aestronglyMeasurable).2 ⟨by simp [e, inn], by simp [abs_of_nonneg, pos, out]⟩)
    --> i : Integrable (fun d => Φ (n + 1) (s d (n + 1))) law
    exact ⟨ms, ((Fair.integral mG i).mono ((law_mix mG i T).2.ge.trans out.2)).2⟩

end SG
end

section -- Tree.Draw
/-! Drawing a shell. -/

namespace SG
open Numerics Chance Finset
set_option maxHeartbeats 100000
set_option autoImplicit false

/-- `E u` has the law of `mean (Ico lo hi) · D` when `u < N` is uniform, and satisfies `P u`. -/
def Draws (lo hi : ℕ) (D : Dis) (N : ℕ) (P : ℕ → Dis → Prop) : Prop := ∃ E : ℕ → Dis,
  (∀ u < N, (E u).Agree (Ico lo hi) D ∧ (E u).Valid (Ico lo hi) ∧ P u (E u)) ∧
    ∀ V, ∑ u ∈ range N, V (E u) = N * mean (Ico lo hi) V D

variable {lo mid hi N M i n s k c c₀ : ℕ} {D D' : Dis} {P Q : ℕ → Dis → Prop} {S T : Finset ℕ}

theorem Dis.Agree.range (h : D.Agree (Ico lo hi) D') : D.Agree (range hi) D' := h.mono (by grind)

theorem Dis.Agree.pack (h : D.Agree (Finset.range lo) D') (hi : ℕ) : D.pack lo hi = D'.pack lo hi :=
  pack_congr fun _ k _ => h.eq k

theorem Dis.Agree.append (h : D.Agree (Ico lo mid) D') {E : Dis} (k : D'.Agree (Ico mid hi) E) (a : lo ≤ mid) (b : mid ≤ hi) :
    D.Agree (Ico lo hi) E := (h.mono (Ico_subset_Ico_right b)).trans (k.mono (Ico_subset_Ico_left a))

theorem Dis.Valid.append (h : D.Valid (Ico lo mid)) (e : D.Agree (range mid) D') (k : D'.Valid (Ico mid hi)) :
    D.Valid (Ico lo hi) := fun x hx => (x.lt_or_ge mid).elim (fun _ => h x (by grind)) fun le => by
  --> ⊢ m_kind x ≠ 0 → m_far (D.val x) = D.label (m_kind x) (x + 1)
  rw [e.eq le, (e.mono (range_mono (by omega))).label]; /-> ⊢ m_kind x ≠ 0 → m_far (D'.val x) = D'.label (m_kind x) (x + 1) -/ exact k x (by grind)

theorem mean_Ico (a : lo ≤ mid) (b : mid ≤ hi) (f : Dis → ℝ) :
    mean (Ico lo hi) f = mean (Ico mid hi) (mean (Ico lo mid) f) := by
  rw [← mean_union (Ico_disjoint_Ico_consecutive ..).symm (by grind [Needs]), union_comm, Ico_union_Ico_eq_Ico a b]

theorem Draws.mono (h : Draws lo hi D N P) (k : ∀ u < N, ∀ E : Dis, E.Agree (range hi) D → P u E → Q u E) : Draws lo hi D N Q :=
  h.imp fun _ => .imp_left fun h u hu => (h u hu).imp_right (.imp_right (k u hu _ (h u hu).1.range))

theorem Draws.nil (h : P 0 D) : Draws n n D 1 P := ⟨fun _ => D, by simpa [Dis.Valid, Dis.Agree]⟩

theorem sum_divMod (m n : ℕ) (F : ℕ → ℕ → ℝ) :
    ∑ c ∈ range (m * n), F (c / n) (c % n) = ∑ i ∈ range m, ∑ j ∈ range n, F i j := by
  simp only [sum_range, ← Fintype.sum_prod_type']
  exact Fintype.sum_equiv finProdFinEquiv.symm _ _ fun _ => rfl

theorem Draws.bind (h : Draws mid hi D N P) (a : lo ≤ mid) (b : mid ≤ hi) (w : ℕ → ℕ → ℕ)
    (hw : w = (· + N * ·) ∨ w = fun u v => v + M * u)
    (k : ∀ u < N, ∀ E : Dis, E.Agree (range hi) D → P u E → Draws lo mid E M fun v => Q (w u v)) :
    Draws lo hi D (M * N) Q := by
  obtain ⟨E, h, e⟩ := h
  --> E : ℕ → Dis;  h : ∀ u < N, Dis.Agree (Ico mid hi) (E u) D ∧ Dis.Valid (Ico mid hi) (E u) ∧ P u (E u)
  --> e : ∀ (V : Dis → ℝ), ∑ u ∈ range N, V (E u) = ↑N * mean (Ico mid hi) V D
  choose! F k f using fun u hu => k u hu _ (h u hu).1.range (h u hu).2.2
  --> F : ℕ → ℕ → Dis
  --> k : ∀ u < N, ∀ u_1 < M, Dis.Agree (Ico lo mid) (F u u_1) (E u) ∧ Dis.Valid (Ico lo mid) (F u u_1) ∧ (fun v => Q (w u v)) u_1 (F u u_1)
  --> f : ∀ u < N, ∀ (V : Dis → ℝ), ∑ u_1 ∈ range M, V (F u u_1) = ↑M * mean (Ico lo mid) V (E u)
  obtain ⟨p, q, lt, s⟩ : ∃ p q : ℕ → ℕ, (∀ u < M * N, p u < N ∧ q u < M ∧ w (p u) (q u) = u) ∧
      ∀ G : ℕ → ℕ → ℝ, ∑ u ∈ range (M * N), G (p u) (q u) = ∑ u ∈ range N, ∑ v ∈ range M, G u v := by
    have {M N u : ℕ} (h : u < M * N) : u % N < N ∧ u / N < M ∧ u % N + N * (u / N) = u :=
      ⟨Nat.mod_lt u (Nat.pos_of_lt_mul_left h), Nat.div_lt_of_lt_mul (by rwa [mul_comm]), Nat.mod_add_div ..⟩
    obtain rfl | rfl := hw
    --> k✝ : ∀ u < N, ∀ (E : Dis), Dis.Agree (range hi) E D → P u E → Draws lo mid E M fun v => Q ((fun x1 x2 => x1 + N * x2) u v)
    --> k : ∀ u < N, ∀ u_1 < M, … ∧ Dis.Valid (Ico lo mid) (F u u_1) ∧ (fun v => Q ((fun x1 x2 => x1 + N * x2) u v)) u_1 (F u u_1)
    --> ⊢ ∃ p q, (∀ u < M * N, p u < N ∧ q u < M ∧ (fun x1 x2 => x1 + N * x2) (p u) (q u) = u) ∧ …
    · exact ⟨_, _, fun _ => this, fun G => (sum_divMod M N (flip G)).trans sum_comm⟩
    --> k✝ : ∀ u < N, ∀ (E : Dis), Dis.Agree (range hi) E D → P u E → Draws lo mid E M fun v => Q ((fun u v => v + M * u) u v)
    --> k : ∀ u < N, ∀ u_1 < M, … ∧ Dis.Valid (Ico lo mid) (F u u_1) ∧ (fun v => Q ((fun u v => v + M * u) u v)) u_1 (F u u_1)
    --> ⊢ ∃ p q, (∀ u < M * N, p u < N ∧ q u < M ∧ (fun u v => v + M * u) (p u) (q u) = u) ∧ …
    · rw [mul_comm]; /-> ⊢ ∃ p q, (∀ u < N * M, …) ∧ ∀ (G : ℕ → ℕ → ℝ), ∑ u ∈ range (N * M), G (p u) (q u) = ∑ u ∈ range N, ∑ v ∈ range M, G u v -/ exact ⟨_, _, fun _ h => and_left_comm.1 (this h), sum_divMod N M⟩
  refine ⟨fun u => F (p u) (q u), fun u hu => ?_, fun V => ?_⟩
  --> u : ℕ;  hu : u < M * N
  --> ⊢ Dis.Agree (Ico lo hi) ((fun u => F (p u) (q u)) u) D ∧ Dis.Valid (Ico lo hi) ((fun u => F (p u) (q u)) u) ∧ Q u ((fun u => F (p u) (q u)) u)
  · obtain ⟨hp, hq, e⟩ := lt u hu
    --> hp : p u < N;  hq : q u < M;  e : w (p u) (q u) = u
    obtain ⟨x, y, z⟩ := k _ hp _ hq
    --> x : Dis.Agree (Ico lo mid) (F (p u) (q u)) (E (p u));  y : Dis.Valid (Ico lo mid) (F (p u) (q u))
    --> z : Q (w (p u) (q u)) (F (p u) (q u))
    exact ⟨x.append (h _ hp).1 a b, y.append x.range (h _ hp).2.1, by rwa [e] at z⟩
  --> V : Dis → ℝ  ⊢ ∑ u ∈ range (M * N), V ((fun u => F (p u) (q u)) u) = ↑(M * N) * mean (Ico lo hi) V D
  · rw [mean_Ico a b, Nat.cast_mul, mul_assoc, ← e, mul_sum, s fun u v => V (F u v)]
    --> ⊢ ∑ u ∈ range N, ∑ v ∈ range M, V (F u v) = ∑ i ∈ range N, ↑M * mean (Ico lo mid) V (E i)
    exact sum_congr rfl fun u hu => f u (mem_range.1 hu) V

theorem sum_by_count {g w : ℕ → ℕ} (lt : ∀ u < N, g u < M) (h : ∀ a < M, ∑ u ∈ range N, (if g u = a then 1 else 0) = w a)
    (F : ℕ → ℝ) : ∑ u ∈ range N, F (g u) = ∑ a ∈ range M, w a * F a := by
  rw [← sum_fiberwise_of_maps_to' (t := range M) (by simpa using lt)]
  --> ⊢ ∑ j ∈ range M, ∑ i ∈ range N with g i = j, F j = ∑ a ∈ range M, ↑(w a) * F a
  exact sum_congr rfl fun a ha => by simp [← h a (mem_range.1 ha)]

theorem t_count_succ (k n : ℕ) : t_count k (n + 1) = t_count k n + if m_kind n = k then 1 else 0 := by rw [t_count]; /-> ⊢ (if n + 1 = 0 then 0 else t_count k (n + 1 - 1) + if m_kind (n + 1 - 1) = k then 1 else 0) = … -/ rfl

theorem t_count_eq (k : ℕ) (h : lo ≤ hi) : t_count k hi = t_count k lo + #{x ∈ Ico lo hi | m_kind x = k} := by
  rw [card_filter]
  --> ⊢ t_count k hi = t_count k lo + ∑ i ∈ Ico lo hi, if m_kind i = k then 1 else 0
  induction hi, h using Nat.le_induction with
  --> ⊢ t_count k lo = t_count k lo + ∑ i ∈ Ico lo lo, if m_kind i = k then 1 else 0
  | base => simp
  --> n : ℕ;  h : lo ≤ n;  ih : t_count k n = t_count k lo + ∑ i ∈ Ico lo n, if m_kind i = k then 1 else 0
  --> ⊢ t_count k (n + 1) = t_count k lo + ∑ i ∈ Ico lo (n + 1), if m_kind i = k then 1 else 0
  | succ n h ih => rw [t_count_succ, ih, sum_Ico_succ_top h, add_assoc]

theorem draws_bit (h : m_kind n = 0) (D : Dis) : Draws n (n + 1) D (dsize n) fun u E => E n = u :=
  ⟨D.set n, fun u hu => ⟨Dis.agree_set (by simp), by simp [Dis.Valid, h], by simp [Nat.mod_eq_of_lt hu]⟩,
    fun V => by simp [mean_singleton, dprob_bit h, mul_sum, dsize, h, m_size]⟩

variable [DrawFacts]

theorem draws_bits (le : lo ≤ hi) (hX : hi ≤ m_nX) (h : ∀ x ∈ Ico lo hi, m_kind x = 0) (D : Dis) :
    Draws lo hi D (m_span lo hi) fun u E => E.pack lo hi = u ∧ E.pair lo = D.pair hi := by
  induction hi, le using Nat.le_induction generalizing D with
  --> hX : lo ≤ m_nX;  h : ∀ x ∈ Ico lo lo, m_kind x = 0
  --> ⊢ Draws lo lo D (m_span lo lo) fun u E => E.pack lo lo = u ∧ E.pair lo = D.pair lo
  | base => rw [m_span_self]; /-> ⊢ Draws lo lo D 1 fun u E => E.pack lo lo = u ∧ E.pair lo = D.pair lo -/ exact .nil (by simp)
  | succ n le ih =>
    --> n : ℕ;  le : lo ≤ n
    --> ih : n ≤ m_nX → (∀ x ∈ Ico lo n, m_kind x = 0) → ∀ (D : Dis), Draws lo n D (m_span lo n) fun u E => E.pack lo n = u ∧ E.pair lo = D.pair n
    --> hX : n + 1 ≤ m_nX;  h : ∀ x ∈ Ico lo (n + 1), m_kind x = 0
    --> ⊢ Draws lo (n + 1) D (m_span lo (n + 1)) fun u E => E.pack lo (n + 1) = u ∧ E.pair lo = D.pair (n + 1)
    have z := h n (by grind)
    --> z : m_kind n = 0
    rw [← m_span_mul le n.le_succ, m_span_one]
    --> ⊢ Draws lo (n + 1) D (m_span lo n * dsize n) fun u E => E.pack lo (n + 1) = u ∧ E.pair lo = D.pair (n + 1)
    refine (draws_bit z D).bind le n.le_succ _ (.inr rfl) fun u _ E a e => (ih (by omega) (by grind) E).mono fun v _ F b f => ?_
    --> u : ℕ;  x✝¹ : u < dsize n;  E : Dis;  a : Dis.Agree (range (n + 1)) E D;  e : E.val n = u;  v : ℕ
    --> x✝ : v < m_span lo n;  F : Dis;  b : Dis.Agree (range n) F E
    --> f : F.pack lo n = v ∧ F.pair lo = E.pair n
    --> ⊢ F.pack lo (n + 1) = v + m_span lo n * u ∧ F.pair lo = D.pair (n + 1)
    simp [Dis.pack_split le n.le_succ, f, b n, e, Dis.pair_step hX, z, m_step, a.pair]

theorem draws_seg (h : t_fits s lo hi = 1) (hX : hi ≤ m_nX) (D : Dis) : lo < hi ∧ 0 < t_raw s ∧
    (if t_kind s = 0 then s else m_size 1) = m_span lo hi ∧ Draws lo hi D (t_raw s) fun u E =>
      E.pack lo hi = t_pick s (D.pair hi) u ∧ E.pair lo = m_step (t_kind s) (E.pack lo hi) (D.pair hi) := by
  obtain ⟨lt, cnt, h⟩ := one_ne_zero.ite_eq_left_iff.1 h
  --> lt : lo < hi;  cnt : t_count (t_kind s) lo + hi = t_count (t_kind s) hi + lo
  --> h : if t_kind s = 0 then s = m_span lo hi else hi = lo + 1 ∧ t_raw s = 2 ^ m_width 1
  rw [t_count_eq _ lt.le] at cnt
  --> cnt : t_count (t_kind s) lo + hi = t_count (t_kind s) lo + #({x ∈ Ico lo hi | m_kind x = t_kind s}) + lo
  have kd : ∀ x ∈ Ico lo hi, m_kind x = t_kind s := card_filter_eq_iff.1 (by rw [Nat.card_Ico]; /-> ⊢ #({x ∈ Ico lo hi | m_kind x = t_kind s}) = hi - lo -/ omega)
  unfold t_pick
  --> ⊢ lo < hi ∧ 0 < t_raw s ∧ … ∧ Draws lo hi D (t_raw s) fun u E => (E.pack lo hi = if t_kind s = 0 then u else t_let (m_side (t_kind s) (D.pair hi)) u) ∧ …
  split_ifs at h ⊢ with z
  --> z : t_kind s = 0;  h : s = m_span lo hi
  --> ⊢ lo < hi ∧ 0 < t_raw s ∧ s = m_span lo hi ∧ Draws lo hi D (t_raw s) fun u E => E.pack lo hi = u ∧ …
  · rw [t_raw, z, h]; /-> ⊢ lo < hi ∧ 0 < m_span lo hi - 0 ∧ m_span lo hi = m_span lo hi ∧ Draws lo hi D (m_span lo hi - 0) fun u E => E.pack lo hi = u ∧ E.pair lo = m_step 0 (E.pack lo hi) (D.pair hi) -/ exact ⟨lt, m_span_pos .., rfl, draws_bits lt.le hX (z ▸ kd) D⟩
  --> z : ¬t_kind s = 0;  h : hi = lo + 1 ∧ t_raw s = 2 ^ m_width 1
  --> ⊢ lo < hi ∧ 0 < t_raw s ∧ m_size 1 = m_span lo hi ∧ Draws lo hi D (t_raw s) fun u E => E.pack lo hi = … ∧ …
  obtain ⟨rfl, raw⟩ := h
  --> raw : t_raw s = 2 ^ m_width 1;  h : t_fits s lo (lo + 1) = 1;  hX : lo + 1 ≤ m_nX;  lt : lo < lo + 1
  --> cnt : t_count (t_kind s) lo + (lo + 1) = t_count (t_kind s) lo + #({x ∈ Ico lo (lo + 1) | m_kind x = t_kind s}) + lo
  --> kd : ∀ x ∈ Ico lo (lo + 1), m_kind x = t_kind s
  --> ⊢ lo < lo + 1 ∧ 0 < t_raw s ∧ m_size 1 = m_span lo (lo + 1) ∧ Draws lo (lo + 1) D (t_raw s) fun u E => E.pack lo (lo + 1) = t_let (m_side (t_kind s) (D.pair (lo + 1))) u ∧ E.pair lo = m_step (t_kind s) (E.pack lo (lo + 1)) (D.pair (lo + 1))
  rw [← kd lo (by simp)] at z ⊢
  --> z : ¬m_kind lo = 0
  --> ⊢ lo < lo + 1 ∧ 0 < t_raw s ∧ m_size 1 = m_span lo (lo + 1) ∧ Draws lo (lo + 1) D (t_raw s) fun u E => E.pack lo (lo + 1) = t_let (m_side (m_kind lo) (D.pair (lo + 1))) u ∧ E.pair lo = m_step (m_kind lo) (E.pack lo (lo + 1)) (D.pair (lo + 1))
  have sz : m_size 1 = dsize lo := by simp [dsize, m_size, z]
  have : m_side (m_kind lo) (D.pair (lo + 1)) = D.label (m_kind lo) (lo + 1) := by
    have := ModelFacts.gad lo hX
    --> this : m_gad lo < m_nE ∧ m_typ (m_gad lo) = m_kind lo + 2 ∧ m_var (m_gad lo) = lo ∧ m_kind lo < 3
    rw [m_side, Dis.pair_div, Dis.pair_mod]; /-> ⊢ (if m_kind lo = 1 then D.label 1 (lo + 1) else D.label 2 (lo + 1)) = D.label (m_kind lo) (lo + 1) -/ grind
  obtain ⟨ok, w⟩ := DrawFacts.pick _ (D.label_lt (m_kind lo) (lo + 1))
  --> ok : ∀ u < 2 ^ m_width 1, t_let (D.label (m_kind lo) (lo + 1)) u < m_size 1 ∧ m_far (t_let (D.label (m_kind lo) (lo + 1)) u) = D.label (m_kind lo) (lo + 1)
  --> w : ∀ a < m_size 1, (∑ u ∈ range (2 ^ m_width 1), if t_let (D.label (m_kind lo) (lo + 1)) u = a then 1 else 0) = m_weight 1 (D.label (m_kind lo) (lo + 1)) a
  rw [raw, this]
  --> ⊢ lo < lo + 1 ∧ 0 < 2 ^ m_width 1 ∧ m_size 1 = m_span lo (lo + 1) ∧ Draws lo (lo + 1) D (2 ^ m_width 1) fun u E => E.pack lo (lo + 1) = t_let (D.label (m_kind lo) (lo + 1)) u ∧ …
  rw [sz] at ok w
  --> ok : ∀ u < 2 ^ m_width 1, … < dsize lo ∧ …;  w : ∀ a < dsize lo, …
  refine ⟨lt, by simp, by simpa, fun u => D.set lo (t_let (D.label (m_kind lo) (lo + 1)) u), fun u hu => ?_, fun V => ?_⟩
  --> u : ℕ;  hu : u < 2 ^ m_width 1
  --> ⊢ Dis.Agree (Ico lo (lo + 1)) ((fun u => D.set lo (t_let (D.label (m_kind lo) (lo + 1)) u)) u) D ∧ Dis.Valid (Ico lo (lo + 1)) ((fun u => D.set lo (t_let (D.label (m_kind lo) (lo + 1)) u)) u) ∧ (fun u E => …) u ((fun u => D.set lo (t_let (D.label (m_kind lo) (lo + 1)) u)) u)
  · have ag (a : ℕ) : (D.set lo a).Agree (Ico lo (lo + 1)) D := Dis.agree_set (by simp)
    exact ⟨ag _, by simp [Dis.Valid, Nat.mod_eq_of_lt, ok u hu, Dis.pair_step hX, (ag _).range.pair, (ag _).range.label]⟩
  --> V : Dis → ℝ
  --> ⊢ ∑ u ∈ range (2 ^ m_width 1), V ((fun u => D.set lo (t_let (D.label (m_kind lo) (lo + 1)) u)) u) = ↑(2 ^ m_width 1) * mean (Ico lo (lo + 1)) V D
  · rw [sum_by_count (ok · · |>.1) w fun a => V (D.set lo a), Nat.Ico_succ_singleton, mean_singleton, mul_sum]
    --> ⊢ ∑ a ∈ range (dsize lo), ↑(m_weight 1 (D.label (m_kind lo) (lo + 1)) a) * V (D.set lo a) = ∑ i ∈ range (dsize lo), ↑(2 ^ m_width 1) * (dprob D lo i * V (D.set lo i))
    refine sum_congr rfl fun a _ => ?_
    --> a : ℕ;  x✝ : a ∈ range (dsize lo)  ⊢ … = ↑(2 ^ m_width 1) * (dprob D lo a * V (D.set lo a))
    simp only [dprob, m_prob, m_weight, m_width, z, one_ne_zero, if_false, Nat.cast_pow, Nat.cast_ofNat]
    --> ⊢ ↑(if m_far a = D.label (m_kind lo) (lo + 1) then m_w (a / 2) else 0) * V (D.set lo a) = 2 ^ (m_bits + 1) * (↑(if m_far a = D.label (m_kind lo) (lo + 1) then m_w (a / 2) else 0) / 2 ^ (m_bits + 1) * V (D.set lo a))
    field_simp

theorem draws_go (h : ∀ j < n + 1, t_fits (t_seg i j) (t_at i j) (t_at i (j + 1)) = 1) (le : t_at i (n + 1) ≤ hi)
    (hX : hi ≤ m_nX) (D : Dis) : t_at i 0 ≤ t_at i (n + 1) ∧ 0 < t_below i (n + 1) ∧
    Draws (t_at i 0) (t_at i (n + 1)) D (t_below i (n + 1)) fun u E =>
      t_go i n (D.pack (t_at i (n + 1)) hi) (D.pair (t_at i (n + 1))) u =
        E.pack (t_at i 0) hi * (m_K * m_K) + E.pair (t_at i 0) := by
  induction n generalizing D
  --> h : ∀ j < 0 + 1, t_fits (t_seg i j) (t_at i j) (t_at i (j + 1)) = 1;  le : t_at i (0 + 1) ≤ hi
  --> ⊢ t_at i 0 ≤ t_at i (0 + 1) ∧ 0 < t_below i (0 + 1) ∧ Draws (t_at i 0) (t_at i (0 + 1)) D (t_below i (0 + 1)) fun u E => t_go i 0 (D.pack (t_at i (0 + 1)) hi) (D.pair (t_at i (0 + 1))) u = …
  all_goals
    obtain ⟨lt, pos, sp, dr⟩ := draws_seg (h _ (lt_add_one _)) (le.trans hX) D
    rw [t_below, if_neg (by omega), Nat.add_sub_cancel]
  --> lt : t_at i 0 < t_at i (0 + 1);  pos : 0 < t_raw (t_seg i 0)
  --> sp : (if t_kind (t_seg i 0) = 0 then t_seg i 0 else m_size 1) = m_span (t_at i 0) (t_at i (0 + 1))
  --> dr : Draws (t_at i 0) (t_at i (0 + 1)) D (t_raw (t_seg i 0)) fun u E => E.pack (t_at i 0) (t_at i (0 + 1)) = t_pick (t_seg i 0) (D.pair (t_at i (0 + 1))) u ∧ E.pair (t_at i 0) = m_step (t_kind (t_seg i 0)) (E.pack (t_at i 0) (t_at i (0 + 1))) (D.pair (t_at i (0 + 1)))
  --> ⊢ t_at i 0 ≤ t_at i (0 + 1) ∧ 0 < t_below i 0 * t_raw (t_seg i 0) ∧ Draws (t_at i 0) (t_at i (0 + 1)) D (t_below i 0 * t_raw (t_seg i 0)) …
  · rw [t_below, if_pos rfl, one_mul]
    --> ⊢ t_at i 0 ≤ t_at i (0 + 1) ∧ 0 < t_raw (t_seg i 0) ∧ Draws (t_at i 0) (t_at i (0 + 1)) D (t_raw (t_seg i 0)) …
    refine ⟨lt.le, pos, dr.mono fun u hu E a e => ?_⟩
    --> u : ℕ;  hu : u < t_raw (t_seg i 0);  E : Dis;  a : Dis.Agree (range (t_at i (0 + 1))) E D
    --> e : E.pack (t_at i 0) (t_at i (0 + 1)) = t_pick (t_seg i 0) (D.pair (t_at i (0 + 1))) u ∧ E.pair (t_at i 0) = m_step (t_kind (t_seg i 0)) (E.pack (t_at i 0) (t_at i (0 + 1))) (D.pair (t_at i (0 + 1)))
    --> ⊢ t_go i 0 (D.pack (t_at i (0 + 1)) hi) (D.pair (t_at i (0 + 1))) u = E.pack (t_at i 0) hi * (m_K * m_K) + E.pair (t_at i 0)
    rw [t_go, E.pack_split lt.le le]
    simp only [e, sp, a.pack, Nat.mod_eq_of_lt hu, if_true]
  --> a✝ : (∀ j < n✝ + 1, t_fits (t_seg i j) (t_at i j) (t_at i (j + 1)) = 1) → t_at i (n✝ + 1) ≤ hi → ∀ (D : Dis), t_at i 0 ≤ t_at i (n✝ + 1) ∧ 0 < t_below i (n✝ + 1) ∧ Draws (t_at i 0) (t_at i (n✝ + 1)) D (t_below i (n✝ + 1)) fun u E => t_go i n✝ (D.pack (t_at i (n✝ + 1)) hi) (D.pair (t_at i (n✝ + 1))) u = E.pack (t_at i 0) hi * (m_K * m_K) + E.pair (t_at i 0)
  --> h : ∀ j < n✝ + 1 + 1, t_fits (t_seg i j) (t_at i j) (t_at i (j + 1)) = 1
  --> le : t_at i (n✝ + 1 + 1) ≤ hi;  lt : t_at i (n✝ + 1) < t_at i (n✝ + 1 + 1)
  --> pos : 0 < t_raw (t_seg i (n✝ + 1))
  --> sp : (if t_kind (t_seg i (n✝ + 1)) = 0 then t_seg i (n✝ + 1) else m_size 1) = m_span (t_at i (n✝ + 1)) (t_at i (n✝ + 1 + 1))
  --> dr : Draws (t_at i (n✝ + 1)) (t_at i (n✝ + 1 + 1)) D (t_raw (t_seg i (n✝ + 1))) fun u E => E.pack (t_at i (n✝ + 1)) (t_at i (n✝ + 1 + 1)) = t_pick (t_seg i (n✝ + 1)) (D.pair (t_at i (n✝ + 1 + 1))) u ∧ E.pair (t_at i (n✝ + 1)) = m_step (t_kind (t_seg i (n✝ + 1))) (E.pack (t_at i (n✝ + 1)) (t_at i (n✝ + 1 + 1))) (D.pair (t_at i (n✝ + 1 + 1)))
  --> ⊢ t_at i 0 ≤ t_at i (n✝ + 1 + 1) ∧ 0 < t_below i (n✝ + 1) * t_raw (t_seg i (n✝ + 1)) ∧ Draws (t_at i 0) (t_at i (n✝ + 1 + 1)) D (t_below i (n✝ + 1) * t_raw (t_seg i (n✝ + 1))) fun u E => t_go i (n✝ + 1) (D.pack (t_at i (n✝ + 1 + 1)) hi) (D.pair (t_at i (n✝ + 1 + 1))) u = …
  next n ih =>
    --> ih : (∀ j < n + 1, t_fits (t_seg i j) (t_at i j) (t_at i (j + 1)) = 1) → t_at i (n + 1) ≤ hi → ∀ (D : Dis), t_at i 0 ≤ t_at i (n + 1) ∧ 0 < t_below i (n + 1) ∧ Draws (t_at i 0) (t_at i (n + 1)) D (t_below i (n + 1)) fun u E => t_go i n (D.pack (t_at i (n + 1)) hi) (D.pair (t_at i (n + 1))) u = E.pack (t_at i 0) hi * (m_K * m_K) + E.pair (t_at i 0)
    --> h : ∀ j < n + 1 + 1, t_fits (t_seg i j) (t_at i j) (t_at i (j + 1)) = 1;  le : t_at i (n + 1 + 1) ≤ hi
    --> lt : t_at i (n + 1) < t_at i (n + 1 + 1);  pos : 0 < t_raw (t_seg i (n + 1))
    --> sp : (if t_kind (t_seg i (n + 1)) = 0 then t_seg i (n + 1) else m_size 1) = m_span (t_at i (n + 1)) (t_at i (n + 1 + 1))
    --> dr : Draws (t_at i (n + 1)) (t_at i (n + 1 + 1)) D (t_raw (t_seg i (n + 1))) fun u E => E.pack (t_at i (n + 1)) (t_at i (n + 1 + 1)) = t_pick (t_seg i (n + 1)) (D.pair (t_at i (n + 1 + 1))) u ∧ E.pair (t_at i (n + 1)) = m_step (t_kind (t_seg i (n + 1))) (E.pack (t_at i (n + 1)) (t_at i (n + 1 + 1))) (D.pair (t_at i (n + 1 + 1)))
    --> ⊢ t_at i 0 ≤ t_at i (n + 1 + 1) ∧ 0 < t_below i (n + 1) * t_raw (t_seg i (n + 1)) ∧ Draws (t_at i 0) (t_at i (n + 1 + 1)) D (t_below i (n + 1) * t_raw (t_seg i (n + 1))) fun u E => t_go i (n + 1) (D.pack (t_at i (n + 1 + 1)) hi) (D.pair (t_at i (n + 1 + 1))) u = …
    replace ih := ih (fun j _ => h j (by omega)) (by omega)
    --> ih : ∀ (D : Dis), t_at i 0 ≤ t_at i (n + 1) ∧ 0 < t_below i (n + 1) ∧ Draws (t_at i 0) (t_at i (n + 1)) D (t_below i (n + 1)) fun u E => t_go i n (D.pack (t_at i (n + 1)) hi) (D.pair (t_at i (n + 1))) u = E.pack (t_at i 0) hi * (m_K * m_K) + E.pair (t_at i 0)
    refine ⟨(ih D).1.trans lt.le, mul_pos (ih D).2.1 pos,
      dr.bind (ih D).1 lt.le _ (.inl rfl) fun u hu E a e => (ih E).2.2.mono fun v _ F _ f => ?_⟩
    --> u : ℕ;  hu : u < t_raw (t_seg i (n + 1));  E : Dis;  a : Dis.Agree (range (t_at i (n + 1 + 1))) E D
    --> e : E.pack (t_at i (n + 1)) (t_at i (n + 1 + 1)) = t_pick (t_seg i (n + 1)) (D.pair (t_at i (n + 1 + 1))) u ∧ E.pair (t_at i (n + 1)) = m_step (t_kind (t_seg i (n + 1))) (E.pack (t_at i (n + 1)) (t_at i (n + 1 + 1))) (D.pair (t_at i (n + 1 + 1)))
    --> v : ℕ;  x✝¹ : v < t_below i (n + 1);  F : Dis;  x✝ : Dis.Agree (range (t_at i (n + 1))) F E
    --> f : t_go i n (E.pack (t_at i (n + 1)) hi) (E.pair (t_at i (n + 1))) v = F.pack (t_at i 0) hi * (m_K * m_K) + F.pair (t_at i 0)
    --> ⊢ t_go i (n + 1) (D.pack (t_at i (n + 1 + 1)) hi) (D.pair (t_at i (n + 1 + 1))) (u + t_raw (t_seg i (n + 1)) * v) = F.pack (t_at i 0) hi * (m_K * m_K) + F.pair (t_at i 0)
    rw [← f, t_go, E.pack_split lt.le le]
    simp [e, sp, a.pack, Nat.mod_eq_of_lt hu, Nat.add_mul_div_left _ _ pos, Nat.div_eq_of_lt hu]

/-- One word. The rest of the program may read the parts of `d` and its other numbers. -/
theorem Fair.word (hi : i < m_nW) (F : ℕ → Draw → ℝ) (V : Dis → ℝ) (D : Dis)
    (h : ∀ (z : ℕ) (E : Dis), E.Agree (Ico (m_start i) (m_start (i + 1))) D → E.Valid (Ico (m_start i) (m_start (i + 1))) →
      z / (m_K * m_K) = E.word i → z % (m_K * m_K) = E.pair (m_start i) → Fair (F z) (V E))
    (dep : ∀ k x y, part x = part y → (∀ j ≠ i, uniform x j = uniform y j ∧ randint x j = randint y j)
      → F k x = F k y := by intro _ _ _ h₁ h₂; simp [h₁, h₂]) :
    Fair (fun d => F (t_word d i (D.pair (m_start (i + 1)))) d) (mean (Ico (m_start i) (m_start (i + 1))) V D) := by
  obtain ⟨a, b, fit⟩ := DrawFacts.seg i hi
  --> a : t_at i 0 = m_start i;  b : t_at i (t_more i + 1) = m_start (i + 1)
  --> fit : ∀ n < t_more i + 1, t_fits (t_seg i n) (t_at i n) (t_at i (n + 1)) = 1
  obtain ⟨-, pos, E, ok, e⟩ := draws_go fit b.le (m_start_le hi) D
  --> pos : 0 < t_below i (t_more i + 1);  E : ℕ → Dis
  --> ok : ∀ u < t_below i (t_more i + 1), Dis.Agree (Ico (t_at i 0) (t_at i (t_more i + 1))) (E u) D ∧ Dis.Valid (Ico (t_at i 0) (t_at i (t_more i + 1))) (E u) ∧ (fun u E => t_go i (t_more i) (D.pack (t_at i (t_more i + 1)) (m_start (i + 1))) (D.pair (t_at i (t_more i + 1))) u = E.pack (t_at i 0) (m_start (i + 1)) * (m_K * m_K) + E.pair (t_at i 0)) u (E u)
  --> e : ∀ (V : Dis → ℝ), ∑ u ∈ range (t_below i (t_more i + 1)), V (E u) = ↑(t_below i (t_more i + 1)) * mean (Ico (t_at i 0) (t_at i (t_more i + 1))) V D
  simp only [a, b, Dis.pack_self] at ok e
  --> ok : ∀ u < t_below i (t_more i + 1), Dis.Agree (Ico (m_start i) (m_start (i + 1))) (E u) D ∧ Dis.Valid (Ico (m_start i) (m_start (i + 1))) (E u) ∧ t_go i (t_more i) 0 (D.pair (m_start (i + 1))) u = (E u).pack (m_start i) (m_start (i + 1)) * (m_K * m_K) + (E u).pair (m_start i)
  --> e : ∀ (V : Dis → ℝ), … = ↑(t_below i (t_more i + 1)) * mean (Ico (m_start i) (m_start (i + 1))) V D
  refine (Fair.bindRandint i pos (fun u => F (t_go i (t_more i) 0 _ u)) (fun u => V (E u)) (fun u hu => ?_)
    fun _ => dep _).mono (by rw [e, mul_div_cancel_left₀ _ (by positivity)])
  --> u : ℕ;  hu : u < t_below i (t_more i + 1)
  --> ⊢ Fair (F (t_go i (t_more i) 0 (D.pair (m_start (i + 1))) u)) (V (E u))
  obtain ⟨x, y, z⟩ := ok u hu
  --> x : Dis.Agree (Ico (m_start i) (m_start (i + 1))) (E u) D
  --> y : Dis.Valid (Ico (m_start i) (m_start (i + 1))) (E u)
  --> z : t_go i (t_more i) 0 (D.pair (m_start (i + 1))) u = (E u).pack (m_start i) (m_start (i + 1)) * (m_K * m_K) + (E u).pair (m_start i)
  exact ((Nat.div_mod_unique (mul_pos m_K_pos m_K_pos)).2 ⟨by rw [z, Dis.word]; ring, Dis.pair_lt ..⟩).elim (h _ _ x y)

omit [DrawFacts] in
theorem t_draw_shift (d : Draw) (q hi j : ℕ) :
    t_draw.T d q (hi + 1) j = if j = 0 then q else t_draw.T d (t_word d hi (q % (m_K * m_K))) hi (j - 1) := by
  induction j with
  --> ⊢ t_draw.T d q (hi + 1) 0 = if 0 = 0 then q else t_draw.T d (t_word d hi (q % (m_K * m_K))) hi (0 - 1)
  | zero => rw [t_draw.T]; /-> ⊢ (if 0 = 0 then q else t_word d (hi + 1 - 0) (t_draw.T d q (hi + 1) (0 - 1) % (m_K * m_K))) = … -/ rfl
  --> ih : t_draw.T d q (hi + 1) j = if j = 0 then q else t_draw.T d (t_word d hi (q % (m_K * m_K))) hi (j - 1)
  --> ⊢ t_draw.T d q (hi + 1) (j + 1) = if j + 1 = 0 then q else t_draw.T d (t_word d hi (q % (m_K * m_K))) hi (j + 1 - 1)
  | succ j ih => rw [t_draw.T, Nat.add_sub_cancel, ih, t_draw.T.eq_def _ _ _ j]; /-> ⊢ (if j + 1 = 0 then q else t_word d (hi + 1 - (j + 1)) ((if j = 0 then q else t_draw.T d (t_word d hi (q % (m_K * m_K))) hi (j - 1)) % (m_K * m_K))) = if j + 1 = 0 then q else if j = 0 then t_word d hi (q % (m_K * m_K)) else t_word d (hi - j) (t_draw.T d (t_word d hi (q % (m_K * m_K))) hi (j - 1) % (m_K * m_K)) -/ cases j <;> simp

theorem Fair.words (hW : lo + n ≤ m_nW) (F : (ℕ → ℕ) → (ℕ → Draw) → ℝ) (V : Dis → ℝ) (D : Dis) (q : ℕ)
    (hq : q % (m_K * m_K) = D.pair (m_start (lo + n)))
    (h : ∀ (W : ℕ → ℕ) (E : Dis), E.Agree (Ico (m_start lo) (m_start (lo + n))) D → E.Valid (Ico (m_start lo) (m_start (lo + n))) →
      (∀ j < n, W (n - j) / (m_K * m_K) = E.word (lo + j)) → W n % (m_K * m_K) = E.pair (m_start lo) → W 0 = q →
      Fair (fun d => F W (part d)) (V E)) :
    Fair (fun d => F (fun j => t_draw.T d q (lo + n) (min j n)) (part d)) (mean (Ico (m_start lo) (m_start (lo + n))) V D) := by
  induction n generalizing F D q with
  --> hW : lo + 0 ≤ m_nW;  hq : q % (m_K * m_K) = D.pair (m_start (lo + 0))
  --> h : ∀ (W : ℕ → ℕ) (E : Dis), Dis.Agree (Ico (m_start lo) (m_start (lo + 0))) E D → Dis.Valid (Ico (m_start lo) (m_start (lo + 0))) E → (∀ j < 0, W (0 - j) / (m_K * m_K) = E.word (lo + j)) → W 0 % (m_K * m_K) = E.pair (m_start lo) → …
  --> ⊢ Fair (fun d => F (fun j => t_draw.T d q (lo + 0) (min j 0)) (part d)) (mean (Ico (m_start lo) (m_start (lo + 0))) V D)
  | zero => unfold t_draw.T; /-> ⊢ Fair (fun d => F (fun j => if min j 0 = 0 then q else t_word d (lo + 0 - min j 0) (t_draw.T d q (lo + 0) (min j 0 - 1) % (m_K * m_K))) (part d)) … -/ simpa using h (fun _ => q) D .rfl (by simp [Dis.Valid]) (by simp) hq rfl
  | succ n ih =>
    --> hW : lo + (n + 1) ≤ m_nW;  hq : q % (m_K * m_K) = D.pair (m_start (lo + (n + 1)))
    --> h : ∀ (W : ℕ → ℕ) (E : Dis), Dis.Agree (Ico (m_start lo) (m_start (lo + (n + 1)))) E D → Dis.Valid (Ico (m_start lo) (m_start (lo + (n + 1)))) E → (∀ j < n + 1, W (n + 1 - j) / (m_K * m_K) = E.word (lo + j)) → W (n + 1) % (m_K * m_K) = E.pair (m_start lo) → …
    --> ⊢ Fair (fun d => F (fun j => t_draw.T d q (lo + (n + 1)) (min j (n + 1))) (part d)) (mean (Ico (m_start lo) (m_start (lo + (n + 1)))) V D)
    have a := m_start_mono (lo.le_add_right n) (by omega)
    --> a : m_start lo ≤ m_start (lo + n)
    have b := (ModelFacts.start (lo + n) hW).le
    --> b : m_start (lo + n) ≤ m_start (lo + n + 1)
    rw [← add_assoc] at hq h ⊢
    --> hq : q % (m_K * m_K) = D.pair (m_start (lo + n + 1))
    --> h : ∀ (W : ℕ → ℕ) (E : Dis), Dis.Agree (Ico (m_start lo) (m_start (lo + n + 1))) E D → Dis.Valid (Ico (m_start lo) (m_start (lo + n + 1))) E → …
    --> ⊢ Fair (fun d => F (fun j => t_draw.T d q (lo + n + 1) (min j (n + 1))) (part d)) (mean (Ico (m_start lo) (m_start (lo + n + 1))) V D)
    refine (Fair.word (i := lo + n) hW
      (fun z d => F (fun j => if j = 0 then q else t_draw.T d z (lo + n) (min (j - 1) n)) (part d)) _ D
      (fun z E ag ok w p => ?_) fun z x y e₁ e₂ => ?_).congr (fun d => ?_) (congrFun (mean_Ico a b V) D).ge
    --> z : ℕ;  E : Dis;  ag : Dis.Agree (Ico (m_start (lo + n)) (m_start (lo + n + 1))) E D
    --> ok : Dis.Valid (Ico (m_start (lo + n)) (m_start (lo + n + 1))) E
    --> w : z / (m_K * m_K) = E.word (lo + n);  p : z % (m_K * m_K) = E.pair (m_start (lo + n))
    --> ⊢ Fair (fun d => F (fun j => if j = 0 then q else t_draw.T d z (lo + n) (min (j - 1) n)) (part d)) (mean (Ico (m_start lo) (m_start (lo + n))) V E)
    · refine ih (by omega) (fun W => F fun j => if j = 0 then q else W (j - 1)) E z p fun W E' ag' ok' w' p' e =>
        h _ _ (ag'.append ag a b) (ok'.append ag'.range ok) (Nat.forall_lt_succ_right.2 ⟨fun j hj => ?_, ?_⟩) p' rfl
      --> W : ℕ → ℕ;  E' : Dis;  ag' : Dis.Agree (Ico (m_start lo) (m_start (lo + n))) E' E
      --> ok' : Dis.Valid (Ico (m_start lo) (m_start (lo + n))) E'
      --> w' : ∀ j < n, W (n - j) / (m_K * m_K) = E'.word (lo + j)
      --> p' : W n % (m_K * m_K) = E'.pair (m_start lo);  e : W 0 = z;  j : ℕ;  hj : j < n
      --> ⊢ (if n + 1 - j = 0 then q else W (n + 1 - j - 1)) / (m_K * m_K) = E'.word (lo + j)
      · rw [← w' j hj, Nat.sub_add_comm hj.le]; /-> ⊢ (if n - j + 1 = 0 then q else W (n - j + 1 - 1)) / (m_K * m_K) = W (n - j) / (m_K * m_K) -/ rfl
      --> W : ℕ → ℕ;  E' : Dis;  ag' : Dis.Agree (Ico (m_start lo) (m_start (lo + n))) E' E
      --> ok' : Dis.Valid (Ico (m_start lo) (m_start (lo + n))) E'
      --> w' : ∀ j < n, W (n - j) / (m_K * m_K) = E'.word (lo + j)
      --> p' : W n % (m_K * m_K) = E'.pair (m_start lo);  e : W 0 = z
      --> ⊢ (if n + 1 - n = 0 then q else W (n + 1 - n - 1)) / (m_K * m_K) = E'.word (lo + n)
      · simp [e, w, Dis.word, ag'.range.pack]
    --> z : ℕ;  x y : Draw;  e₁ : part x = part y
    --> e₂ : ∀ (j : ℕ), j ≠ lo + n → uniform x j = uniform y j ∧ randint x j = randint y j
    --> ⊢ F (fun j => if j = 0 then q else t_draw.T x z (lo + n) (min (j - 1) n)) (part x) = F (fun j => if j = 0 then q else t_draw.T y z (lo + n) (min (j - 1) n)) (part y)
    · have (j : ℕ) (hj : j ≤ n) : t_draw.T x z (lo + n) j = t_draw.T y z (lo + n) j := by
        induction j <;> rw [t_draw.T, t_draw.T.eq_def y] 
        --> hj : 0 ≤ n
        --> ⊢ (if 0 = 0 then z else t_word x (lo + n - 0) (t_draw.T x z (lo + n) (0 - 1) % (m_K * m_K))) = if 0 = 0 then z else t_word y (lo + n - 0) (t_draw.T y z (lo + n) (0 - 1) % (m_K * m_K))
        · rfl
        --> a✝ : n✝ ≤ n → t_draw.T x z (lo + n) n✝ = t_draw.T y z (lo + n) n✝;  hj : n✝ + 1 ≤ n
        --> ⊢ (if n✝ + 1 = 0 then z else t_word x (lo + n - (n✝ + 1)) (t_draw.T x z (lo + n) (n✝ + 1 - 1) % (m_K * m_K))) = if n✝ + 1 = 0 then z else t_word y (lo + n - (n✝ + 1)) (t_draw.T y z (lo + n) (n✝ + 1 - 1) % (m_K * m_K))
        next j ih => simp [t_word, ih (by omega), e₂ (lo + n - (j + 1)) (by omega)]
      simp [this, e₁]
    --> d : Draw
    --> ⊢ … = F (fun j => if j = 0 then q else t_draw.T d (t_word d (lo + n) (D.pair (m_start (lo + n + 1)))) (lo + n) (min (j - 1) n)) (part d)
    · simp [t_draw_shift, hq, ← Nat.sub_min_sub_right]

/-- A whole shell. The rest of the program reads only the parts of `d`. -/
theorem Fair.draw (le : c₀ ≤ c) (hc : c < m_nC) (F : (ℕ → ℕ) → (ℕ → Draw) → ℝ) (V : Dis → ℝ) (D : Dis)
    (h : ∀ (W : ℕ → ℕ) (E : Dis), E.Agree (Ico (m_nv c₀) (m_nv c)) D → E.Valid (Ico (m_nv c₀) (m_nv c)) →
      (∀ i, m_nw c₀ ≤ i → i < m_nw c → W i = E.word i) → W (m_nw c) = E.pair (m_nv c₀) → Fair (fun d => F W (part d)) (V E)) :
    Fair (fun d => F (t_draw d c₀ c (D.pair (m_nv c))) (part d)) (mean (Ico (m_nv c₀) (m_nv c)) V D) := by
  obtain ⟨n, e⟩ := Nat.exists_eq_add_of_le (cut_mono le hc).2.1
  --> n : ℕ;  e : m_nw c = m_nw c₀ + n
  simp only [t_draw, m_nv_eq hc, m_nv_eq (le.trans_lt hc), e, Nat.add_sub_cancel_left] at h ⊢
  --> h : ∀ (W : ℕ → ℕ) (E : Dis), Dis.Agree (Ico (m_start (m_nw c₀)) (m_start (m_nw c₀ + n))) E D → Dis.Valid (Ico (m_start (m_nw c₀)) (m_start (m_nw c₀ + n))) E → (∀ (i : ℕ), m_nw c₀ ≤ i → i < m_nw c₀ + n → W i = E.word i) → W (m_nw c₀ + n) = E.pair (m_start (m_nw c₀)) → Fair (fun d => F W (part d)) (V E)
  --> ⊢ Fair (fun d => F (fun i => if i < m_nw c₀ + n then t_draw.T d (D.pair (m_start (m_nw c₀ + n))) (m_nw c₀ + n) (min (m_nw c₀ + n - i) n) / (m_K * m_K) else t_draw.T d (D.pair (m_start (m_nw c₀ + n))) (m_nw c₀ + n) n % (m_K * m_K)) (part d)) (mean (Ico (m_start (m_nw c₀)) (m_start (m_nw c₀ + n))) V D)
  refine Fair.words (e ▸ m_nw_le hc) (fun W => F fun i => if i < m_nw c₀ + n then W (m_nw c₀ + n - i) / (m_K * m_K) else W n % (m_K * m_K))
    V D _ (Nat.mod_eq_of_lt (D.pair_lt _)) (fun W E a b w p _ => h _ E a b (fun i lo hi => ?_) (by simpa)) |>.congr (by simp) le_rfl
  --> W : ℕ → ℕ;  E : Dis;  a : Dis.Agree (Ico (m_start (m_nw c₀)) (m_start (m_nw c₀ + n))) E D
  --> b : Dis.Valid (Ico (m_start (m_nw c₀)) (m_start (m_nw c₀ + n))) E
  --> w : ∀ j < n, W (n - j) / (m_K * m_K) = E.word (m_nw c₀ + j)
  --> p : W n % (m_K * m_K) = E.pair (m_start (m_nw c₀));  x✝ : W 0 = D.pair (m_start (m_nw c₀ + n));  i : ℕ
  --> lo : m_nw c₀ ≤ i;  hi : i < m_nw c₀ + n
  --> ⊢ (if i < m_nw c₀ + n then W (m_nw c₀ + n - i) / (m_K * m_K) else W n % (m_K * m_K)) = E.word i
  obtain ⟨j, rfl⟩ := Nat.exists_eq_add_of_le lo
  --> j : ℕ;  lo : m_nw c₀ ≤ m_nw c₀ + j;  hi : m_nw c₀ + j < m_nw c₀ + n
  --> ⊢ (if m_nw c₀ + j < m_nw c₀ + n then W (m_nw c₀ + n - (m_nw c₀ + j)) / (m_K * m_K) else W n % (m_K * m_K)) = E.word (m_nw c₀ + j)
  rw [if_pos hi, Nat.add_sub_add_left, w j (by omega)]

end SG
end

section -- Win.Main
/-! The brute-force sampler, the pathwise bound, and the sampler of word 0. -/

namespace SG.Win
open Numerics Finset Problem Function
open SG.Bound (every sum_mul_range div_near late_zero)
set_option maxHeartbeats 200000
set_option maxRecDepth 10000
set_option autoImplicit false
noncomputable section

open Chance
variable {a b n i j k s c u : ℕ} {x : Dis → Mat} {D : Dis} {F : ℕ → Draw → ℝ} {A B R : ℝ}

/-- The means of `F u` for `a ≤ u < b` exceed `R` by `A` in all. -/
def Tickets (F : ℕ → Draw → ℝ) (R : ℝ) (a b : ℕ) (A : ℝ) : Prop :=
  a ≤ b ∧ ∃ v : ℕ → ℝ, (∀ u ∈ Ico a b, Fair (F u) (v u + R)) ∧ ∑ u ∈ Ico a b, v u = A

theorem Tickets.const (h : ∀ u < n, Fair (F (a + u)) (A + R)) : Tickets F R a (a + n) (n * A) :=
  ⟨le_self_add, fun _ => A, fun u k => by rw [mem_Ico] at k; simpa [k] using h (u - a) (by omega), by simp⟩

theorem Tickets.add : Tickets F R a b A → Tickets F R b c B → Tickets F R a c (A + B) := by
  rintro ⟨h, v, f, rfl⟩ ⟨k, w, g, rfl⟩
  --> h : a ≤ b;  v : ℕ → ℝ;  f : ∀ u ∈ Ico a b, Fair (F u) (v u + R);  k : b ≤ c;  w : ℕ → ℝ
  --> g : ∀ u ∈ Ico b c, Fair (F u) (w u + R)  ⊢ Tickets F R a c (∑ u ∈ Ico a b, v u + ∑ u ∈ Ico b c, w u)
  refine ⟨h.trans k, fun u => if u < b then v u else w u, by grind, ?_⟩
  --> ⊢ ∑ u ∈ Ico a c, (fun u => if u < b then v u else w u) u = ∑ u ∈ Ico a b, v u + ∑ u ∈ Ico b c, w u
  rw [← sum_Ico_consecutive _ h k]; /-> ⊢ ((∑ i ∈ Ico a b, if i < b then v i else w i) + ∑ i ∈ Ico b c, if i < b then v i else w i) = … -/ congr! 2 <;> grind

theorem Tickets.chain (C : ℕ → ℕ) {A : ℕ → ℝ} (e : C 0 = a ∧ C n = b) (h : ∀ k < n, Tickets F R (C k) (C (k + 1)) (A k)) : Tickets F R a b (∑ k ∈ range n, A k) := by
  obtain ⟨rfl, rfl⟩ := e
  --> ⊢ Tickets F R (C 0) (C n) (∑ k ∈ range n, A k)
  induction n with
  --> h : ∀ k < 0, Tickets F R (C k) (C (k + 1)) (A k)  ⊢ Tickets F R (C 0) (C 0) (∑ k ∈ range 0, A k)
  | zero => simp [Tickets]
  --> ih : (∀ k < n, Tickets F R (C k) (C (k + 1)) (A k)) → Tickets F R (C 0) (C n) (∑ k ∈ range n, A k)
  --> h : ∀ k < n + 1, Tickets F R (C k) (C (k + 1)) (A k)
  --> ⊢ Tickets F R (C 0) (C (n + 1)) (∑ k ∈ range (n + 1), A k)
  | succ n ih => rw [Nat.forall_lt_succ_right] at h; rw [sum_range_succ]; /-> h : (∀ m < n, Tickets F R (C m) (C (m + 1)) (A m)) ∧ Tickets F R (C n) (C (n + 1)) (A n)  ⊢ Tickets F R (C 0) (C (n + 1)) (∑ x ∈ range n, A x + A n) -/ exact (ih h.1).add h.2

theorem Tickets.fair (h : Tickets F R a (a + n) A) (hn : 0 < n) (dep : ∀ k x y, part x = part y → randint x 1 = randint y 1 → F k x = F k y) :
    Fair (fun d => F (a + randint d 0 n) d) (A / n + R) := by
  obtain ⟨-, v, f, rfl⟩ := h
  --> v : ℕ → ℝ;  f : ∀ u ∈ Ico a (a + n), Fair (F u) (v u + R)
  --> ⊢ Fair (fun d => F (a + randint d 0 n) d) ((∑ u ∈ Ico a (a + n), v u) / ↑n + R)
  refine (Fair.bindRandint 0 hn (F <| a + ·) _ (fun k hk => f _ (by simpa)) fun _ _ _ p h => dep _ _ _ p (h 1 one_ne_zero).2).mono ?_
  --> ⊢ (∑ k ∈ range n, (v (a + k) + R)) / ↑n ≤ (∑ u ∈ Ico a (a + n), v u) / ↑n + R
  simp [sum_Ico_eq_sum_range, sum_add_distrib, add_div, hn.ne']

theorem roulette_fair {aim lo : ℕ} {quick slow : ℕ → ℕ} (hn : 0 < n) (e : aim = a + b + n) (h0 : a + b ≤ lo) (h1 : lo ≤ slow lo)
    (h : ∀ g ≤ aim, quick g = lo ∨ g ≤ quick g ∧ g ≤ lo) : Fair (w_roulette · n aim b quick slow) (64 * (slow lo - a) + 1) := by
  let y l := n * min (slow l + b - l) 2147483648 / (aim - l)
  let F (u) (_ : Draw) : ℝ := (64 * (if quick (aim - u) < aim - u then y (quick (aim - u)) else n) + 1 : ℕ)
  obtain ⟨k, hk⟩ := exists_add_of_le (show aim - lo ≤ n by omega)
  --> k : ℕ;  hk : n = aim - lo + k
  replace h (u) := h _ (aim.sub_le u)
  --> h : ∀ (u : ℕ), quick (aim - u) = lo ∨ aim - u ≤ quick (aim - u) ∧ aim - u ≤ lo
  have t : Tickets F 1 0 (0 + (aim - lo) + k) ((aim - lo : ℕ) * (64 * y lo) + k * (64 * n)) := by
    refine .add (.const fun u hu => .const ?_) (.const fun u hu => .const ?_)
    --> u : ℕ;  hu : u < aim - lo
    --> ⊢ ↑((64 * if quick (aim - (0 + u)) < aim - (0 + u) then y (quick (aim - (0 + u))) else n) + 1) ≤ 64 * ↑(y lo) + 1
    · simp [F, (h u).resolve_right (by omega), show lo < aim - u by omega]
    --> u : ℕ;  hu : u < k
    --> ⊢ ↑((64 * if quick (aim - (0 + (aim - lo) + u)) < aim - (0 + (aim - lo) + u) then y (quick (aim - (0 + (aim - lo) + u))) else n) + 1) ≤ 64 * ↑n + 1
    · have := h (0 + (aim - lo) + u)
      --> this : quick (aim - (0 + (aim - lo) + u)) = lo ∨ aim - (0 + (aim - lo) + u) ≤ quick (aim - (0 + (aim - lo) + u)) ∧ aim - (0 + (aim - lo) + u) ≤ lo
      rw [if_neg (by omega)]; /-> ⊢ ↑(64 * n + 1) ≤ 64 * ↑n + 1 -/ simp
  rw [add_assoc, ← hk] at t
  --> t : Tickets F 1 0 (0 + n) (↑(aim - lo) * (64 * ↑(y lo)) + ↑k * (64 * ↑n))
  refine (t.fair hn (by intros; rfl)).congr (fun _ => by rw [zero_add]; rfl) ?_
  --> ⊢ (↑(aim - lo) * (64 * ↑(y lo)) + ↑k * (64 * ↑n)) / ↑n + 1 ≤ 64 * (↑(slow lo) - ↑a) + 1
  have p : y lo * (aim - lo) + n * k + n * a ≤ n * slow lo := by grw [Nat.div_mul_le_self, ← mul_add, ← mul_add]; gcongr; /-> ⊢ min (slow lo + b - lo) 2147483648 + k + a ≤ slow lo -/ omega
  rify at p
  --> p : ↑(y lo) * ↑(aim - lo) + ↑n * ↑k + ↑n * ↑a ≤ ↑n * ↑(slow lo)
  rw [add_le_add_iff_right, div_le_iff₀ (by positivity)]; /-> ⊢ ↑(aim - lo) * (64 * ↑(y lo)) + ↑k * (64 * ↑n) ≤ 64 * (↑(slow lo) - ↑a) * ↑n -/ linarith only [p]

theorem find_eq {C : ℕ → ℕ} {f : ℕ → ℕ → ℕ} (m : Monotone C)
    (e : ∀ a n, f a n = if n < 2 then a else if u < C (a + n / 2) then f a (n / 2) else f (a + n / 2) (n - n / 2))
    (h : C k ≤ u ∧ u < C (k + 1)) (hk : a ≤ k ∧ k < a + n) : f a n = k := by
  induction n using Nat.strong_induction_on generalizing a with | _ n ih
  --> ih : ∀ m < n, ∀ {a : ℕ}, a ≤ k ∧ k < a + m → f a m = k
  have := @m (a + n / 2) k; have := @m (k + 1) (a + n / 2)
  --> this✝ : a + n / 2 ≤ k → C (a + n / 2) ≤ C k;  this : k + 1 ≤ a + n / 2 → C (k + 1) ≤ C (a + n / 2)
  rw [e]; /-> ⊢ (if n < 2 then a else if u < C (a + n / 2) then f a (n / 2) else f (a + n / 2) (n - n / 2)) = k -/ split_ifs <;> (try apply ih) <;> omega

theorem hs_succ : w_hs (n + 1) = dsize n / 2 * w_hs n := by rw [w_hs]; /-> ⊢ (if n + 1 = 0 then 1 else m_size (m_kind (n + 1 - 1)) / 2 * w_hs (n + 1 - 1)) = dsize n / 2 * w_hs n -/ rfl
theorem half_size (n : ℕ) : dsize n / 2 * 2 = dsize n := Nat.div_mul_cancel (Nat.dvd_of_mod_eq_zero (m_size_even _))

theorem digit_mod (h : k < n) : w_digit (i % w_hs n) k = w_digit i k := by
  have : w_hs k * (dsize k / 2) ∣ w_hs n := by induction h <;> rw [hs_succ]; rw [mul_comm]; /-> a✝ : k.succ.le m✝;  a_ih✝ : w_hs k * (dsize k / 2) ∣ w_hs m✝  ⊢ w_hs k * (dsize k / 2) ∣ dsize m✝ / 2 * w_hs m✝ -/ exact .mul_left ‹_› _
  simp only [w_digit, ← Nat.mod_mul_right_div_self, Nat.mod_mod_of_dvd _ this]

theorem digit_top (h : i < w_hs (n + 1)) : w_digit i n = i / w_hs n * 2 := by
  rw [w_digit, Nat.mod_eq_of_lt (Nat.div_lt_of_lt_mul (by rwa [mul_comm, ← hs_succ]))]

theorem digit_lt : w_digit i k + w_bit s k < dsize k := by
  have e := half_size k
  --> e : dsize k / 2 * 2 = dsize k
  have : 0 < dsize k := m_size_pos _
  have := (i / w_hs k).mod_lt (y := dsize k / 2) (by omega)
  --> this : i / w_hs k % (dsize k / 2) < dsize k / 2
  unfold w_digit w_bit dsize at *; /-> e : m_size (m_kind k) / 2 * 2 = m_size (m_kind k);  this✝ : 0 < m_size (m_kind k);  this : i / w_hs k % (m_size (m_kind k) / 2) < m_size (m_kind k) / 2  ⊢ i / w_hs k % (m_size (m_kind k) / 2) * 2 + s / w_pow k % 2 < m_size (m_kind k) -/ omega

def patt (D : Dis) (n i s : ℕ) : Dis := D.over (range n) fun x => w_digit i x + w_bit s x

theorem patt_val : patt D n i s k = if k < n then w_digit i k + w_bit s k else D k := by simp [patt, Nat.mod_eq_of_lt digit_lt]

theorem patt_half (h : k < n) : patt D n i s k / 2 = w_digit i k / 2 := by rw [patt_val, if_pos h, w_digit, w_bit]; /-> ⊢ (i / w_hs k % (m_size (m_kind k) / 2) * 2 + s / w_pow k % 2) / 2 = i / w_hs k % (m_size (m_kind k) / 2) * 2 / 2 -/ omega

theorem patt_pack (h : k ≤ n) : (patt D n i s).pack 0 k = w_pack k i 0 + w_pack k 0 s := by
  induction k with
  --> h : 0 ≤ n  ⊢ (patt D n i s).pack 0 0 = w_pack 0 i 0 + w_pack 0 0 s
  | zero => unfold w_pack; /-> ⊢ (patt D n i s).pack 0 0 = (if 0 = 0 then 0 else w_pack (0 - 1) i 0 + m_span 0 (0 - 1) * (w_digit i (0 - 1) + w_bit 0 (0 - 1))) + if 0 = 0 then 0 else w_pack (0 - 1) 0 s + m_span 0 (0 - 1) * (w_digit 0 (0 - 1) + w_bit s (0 - 1)) -/ rfl
  --> ih : k ≤ n → (patt D n i s).pack 0 k = w_pack k i 0 + w_pack k 0 s;  h : k + 1 ≤ n
  --> ⊢ (patt D n i s).pack 0 (k + 1) = w_pack (k + 1) i 0 + w_pack (k + 1) 0 s
  | succ k ih => unfold w_pack; simp [Dis.pack_split k.zero_le k.le_succ, ih (by omega), patt_val, show k < n from h, w_digit, w_bit]; /-> ⊢ w_pack k i 0 + w_pack k 0 s + m_span 0 k * (i / w_hs k % (m_size (m_kind k) / 2) * 2 + s / 2 ^ k % 2) = w_pack k i 0 + m_span 0 k * (i / w_hs k % (m_size (m_kind k) / 2) * 2) + (w_pack k 0 s + m_span 0 k * (s / 2 ^ k % 2)) -/ ring

variable [WenvFacts]

theorem patt_pair (h : k ≤ n) (hn : n ≤ m_nX) : w_pair k ((patt D n i s).pair k) i = (patt D n i s).pair 0 := by
  induction k with
  --> h : 0 ≤ n  ⊢ w_pair 0 ((patt D n i s).pair 0) i = (patt D n i s).pair 0
  | zero => rw [w_pair]; /-> ⊢ (if 0 = 0 then (patt D n i s).pair 0 else w_pair (0 - 1) (m_step (m_kind (0 - 1)) (w_digit i (0 - 1)) ((patt D n i s).pair 0)) i) = (patt D n i s).pair 0 -/ rfl
  --> ih : k ≤ n → w_pair k ((patt D n i s).pair k) i = (patt D n i s).pair 0;  h : k + 1 ≤ n
  --> ⊢ w_pair (k + 1) ((patt D n i s).pair (k + 1)) i = (patt D n i s).pair 0
  | succ k ih => rw [w_pair, ← ih (by omega), Dis.pair_step (h.trans hn)]; /-> ⊢ (if k + 1 = 0 then (patt D n i s).pair (k + 1) else w_pair (k + 1 - 1) (m_step (m_kind (k + 1 - 1)) (w_digit i (k + 1 - 1)) ((patt D n i s).pair (k + 1))) i) = w_pair k (m_step (m_kind k) ((patt D n i s).val k) ((patt D n i s).pair (k + 1))) i -/ simp [m_step, m_near, patt_half h]

theorem mass_valid (hn : n ≤ m_nX) (hi : i < w_hs n) (h : ∀ k < n, D k / 2 = w_digit i k / 2) (z : w_mass n (D.pair n) i ≠ 0) : D.Valid (range n) := by
  induction n generalizing i with
  --> hn : 0 ≤ m_nX;  hi : i < w_hs 0;  h : ∀ k < 0, D.val k / 2 = w_digit i k / 2
  --> z : w_mass 0 (D.pair 0) i ≠ 0  ⊢ Dis.Valid (range 0) D
  | zero => nofun
  | succ n ih =>
    --> ih : ∀ {i : ℕ}, n ≤ m_nX → i < w_hs n → (∀ k < n, D.val k / 2 = w_digit i k / 2) → w_mass n (D.pair n) i ≠ 0 → Dis.Valid (range n) D
    --> hn : n + 1 ≤ m_nX;  hi : i < w_hs (n + 1);  h : ∀ k < n + 1, D.val k / 2 = w_digit i k / 2
    --> z : w_mass (n + 1) (D.pair (n + 1)) i ≠ 0  ⊢ Dis.Valid (range (n + 1)) D
    rw [Nat.forall_lt_succ_right, digit_top hi] at h
    --> h : (∀ m < n, D.val m / 2 = w_digit i m / 2) ∧ D.val n / 2 = i / w_hs n * 2 / 2
    rw [w_mass, if_neg n.succ_ne_zero, mul_ne_zero_iff, Nat.add_sub_cancel] at z
    --> z : m_weight (m_kind n) (m_side (m_kind n) (D.pair (n + 1))) (i / w_hs n * 2) ≠ 0 ∧ w_mass n (m_step (m_kind n) (i / w_hs n * 2) (D.pair (n + 1))) (i % w_hs n) ≠ 0
    rw [Dis.Valid, range_add_one, forall_mem_insert]
    --> ⊢ (m_kind n ≠ 0 → m_far (D.val n) = D.label (m_kind n) (n + 1)) ∧ ∀ x ∈ range n, m_kind x ≠ 0 → m_far (D.val x) = D.label (m_kind x) (x + 1)
    refine ⟨fun k => ?_, ih (by omega) (i.mod_lt (Nat.pos_of_lt_mul_left (hs_succ ▸ hi))) (fun k hk => by rw [digit_mod hk, h.1 k hk]) ?_⟩
    --> k : m_kind n ≠ 0  ⊢ m_far (D.val n) = D.label (m_kind n) (n + 1)
    · have := (ModelFacts.gad n hn).2.2.2
      --> this : m_kind n < 3
      rw [m_far, h.2, ← m_far, (ite_ne_right_iff.1 ((if_neg k).symm.trans_ne z.1)).1]
      --> ⊢ m_side (m_kind n) (D.pair (n + 1)) = D.label (m_kind n) (n + 1)
      interval_cases m_kind n <;> simp [m_side] at k ⊢
    --> ⊢ w_mass n (D.pair n) (i % w_hs n) ≠ 0
    rw [Dis.pair_step hn, m_step, m_near, h.2]; /-> ⊢ w_mass n (if m_kind n = 1 then m_out (i / w_hs n * 2 / 2) * m_K + D.pair (n + 1) % m_K else if m_kind n = 2 then D.pair (n + 1) / m_K * m_K + m_out (i / w_hs n * 2 / 2) else D.pair (n + 1)) (i % w_hs n) ≠ 0 -/ exact z.2

theorem mean_patt (hn : n ≤ m_nX) (V : Dis → ℝ) : (∏ k ∈ range n, 2 ^ m_width (m_kind k) : ℕ) * mean (range n) V D =
    ∑ i ∈ range (w_hs n), w_mass n (D.pair n) i * ∑ s ∈ range (2 ^ n), V (patt D n i s) := by
  induction n generalizing D with
  --> hn : 0 ≤ m_nX
  --> ⊢ ↑(∏ k ∈ range 0, 2 ^ m_width (m_kind k)) * mean (range 0) V D = ∑ i ∈ range (w_hs 0), ↑(w_mass 0 (D.pair 0) i) * ∑ s ∈ range (2 ^ 0), V (patt D 0 i s)
  | zero => unfold w_hs w_mass; /-> ⊢ … = ∑ x ∈ range (if 0 = 0 then 1 else m_size (m_kind (0 - 1)) / 2 * w_hs (0 - 1)), ↑(have a := x / w_hs (0 - 1) * 2; if 0 = 0 then 1 else m_weight (m_kind (0 - 1)) (m_side (m_kind (0 - 1)) (D.pair 0)) a * w_mass (0 - 1) (m_step (m_kind (0 - 1)) a (D.pair 0)) (x % w_hs (0 - 1))) * ∑ s ∈ range (2 ^ 0), V (patt D 0 x s) -/ simp [patt]
  | succ n ih =>
    --> ih : ∀ {D : Dis}, n ≤ m_nX → ↑(∏ k ∈ range n, 2 ^ m_width (m_kind k)) * mean (range n) V D = ∑ i ∈ range (w_hs n), ↑(w_mass n (D.pair n) i) * ∑ s ∈ range (2 ^ n), V (patt D n i s)
    --> hn : n + 1 ≤ m_nX
    --> ⊢ ↑(∏ k ∈ range (n + 1), 2 ^ m_width (m_kind k)) * mean (range (n + 1)) V D = ∑ i ∈ range (w_hs (n + 1)), ↑(w_mass (n + 1) (D.pair (n + 1)) i) * ∑ s ∈ range (2 ^ (n + 1)), V (patt D (n + 1) i s)
    let f a i b s := m_weight (m_kind n) (m_side (m_kind n) (D.pair (n + 1))) (a * 2) *
      (w_mass n (m_step (m_kind n) (a * 2) (D.pair (n + 1))) i * V (patt (D.set n (a * 2 + b)) n i s))
    trans ∑ a ∈ range (dsize n / 2), ∑ i ∈ range (w_hs n), ∑ b ∈ range 2, ∑ s ∈ range (2 ^ n), f a i b s
    --> ⊢ … = ∑ a ∈ range (dsize n / 2), ∑ i ∈ range (w_hs n), ∑ b ∈ range 2, ∑ s ∈ range (2 ^ n), f a i b s
    · conv_lhs => rw [mean_range_succ, ← half_size, mul_sum, sum_mul_range]
      --> ⊢ ∑ i ∈ range (dsize n / 2), ∑ j ∈ range 2, … * (dprob D n (i * 2 + j) * mean (range n) V (D.set n (i * 2 + j))) = …
      refine sum_congr rfl fun a ha => .trans (sum_congr rfl fun b hb => ?_) sum_comm
      --> a : ℕ;  ha : a ∈ range (dsize n / 2);  b : ℕ;  hb : b ∈ range 2
      --> ⊢ … * (dprob D n (a * 2 + b) * mean (range n) V (D.set n (a * 2 + b))) = ∑ y ∈ range (w_hs n), ∑ s ∈ range (2 ^ n), f a y b s
      have e : (a * 2 + b) / 2 = a * 2 / 2 := by simp at hb; /-> hb : b ≤ 1 -/ omega
      replace ih := @ih (D.set n (a * 2 + b)) (by omega)
      --> ih : … * mean (range n) V (D.set n (a * 2 + b)) = ∑ i ∈ range (w_hs n), ↑(w_mass n ((D.set n (a * 2 + b)).pair n) i) * ∑ s ∈ range (2 ^ n), V (patt (D.set n (a * 2 + b)) n i s)
      rw [Dis.pair_step hn, (Dis.agree_set (by simp)).pair, Dis.set_val, if_pos rfl, Nat.mod_eq_of_lt (by simp only [mem_range] at ha hb; omega), m_step, m_near, e, ← m_near, ← m_step] at ih
      --> ih : … = ∑ i ∈ range (w_hs n), ↑(w_mass n (m_step (m_kind n) (a * 2) (D.pair (n + 1))) i) * …
      simp only [f, ← mul_sum, ← ih, dprob_eq hn, m_prob, m_weight, show m_far (a * 2 + b) = m_far (a * 2) from congrArg m_in e, e, prod_range_succ]
      --> ⊢ ↑((∏ k ∈ range n, 2 ^ m_width (m_kind k)) * 2 ^ m_width (m_kind n)) * (↑(if m_kind n = 0 then 1 else if m_far (a * 2) = m_side (m_kind n) (D.pair (n + 1)) then m_w (a * 2 / 2) else 0) / 2 ^ m_width (m_kind n) * …) = ↑(if m_kind n = 0 then 1 else if m_far (a * 2) = m_side (m_kind n) (D.pair (n + 1)) then m_w (a * 2 / 2) else 0) * (↑(∏ k ∈ range n, 2 ^ m_width (m_kind k)) * mean (range n) V (D.set n (a * 2 + b)))
      push_cast; /-> ⊢ (∏ x ∈ range n, 2 ^ m_width (m_kind x)) * 2 ^ m_width (m_kind n) * ((if m_kind n = 0 then 1 else if … then ↑(m_w (a * 2 / 2)) else 0) / 2 ^ m_width (m_kind n) * …) = (if m_kind n = 0 then 1 else if … then ↑(m_w (a * 2 / 2)) else 0) * ((∏ x ∈ range n, 2 ^ m_width (m_kind x)) * …) -/ field_simp
    --> ⊢ ∑ a ∈ range (dsize n / 2), ∑ i ∈ range (w_hs n), ∑ b ∈ range 2, ∑ s ∈ range (2 ^ n), f a i b s = …
    rw [← sum_range_divMod, ← hs_succ]
    --> ⊢ ∑ c ∈ range (w_hs (n + 1)), ∑ b ∈ range 2, ∑ s ∈ range (2 ^ n), f (c / w_hs n) (c % w_hs n) b s = …
    refine sum_congr rfl fun i hi => ?_
    --> i : ℕ;  hi : i ∈ range (w_hs (n + 1))
    --> ⊢ ∑ b ∈ range 2, ∑ s ∈ range (2 ^ n), f (i / w_hs n) (i % w_hs n) b s = …
    rw [← sum_range_divMod, pow_succ', mul_sum, w_mass, if_neg n.succ_ne_zero]
    --> ⊢ ∑ c ∈ range (2 * 2 ^ n), f (i / w_hs n) (i % w_hs n) (c / 2 ^ n) (c % 2 ^ n) = ∑ i_1 ∈ range (2 * 2 ^ n), ↑(m_weight (m_kind (n + 1 - 1)) (m_side (m_kind (n + 1 - 1)) (D.pair (n + 1))) (i / w_hs (n + 1 - 1) * 2) * w_mass (n + 1 - 1) (m_step (m_kind (n + 1 - 1)) (i / w_hs (n + 1 - 1) * 2) (D.pair (n + 1))) (i % w_hs (n + 1 - 1))) * V (patt D (n + 1) i i_1)
    refine sum_congr rfl fun s hs => ?_
    --> s : ℕ;  hs : s ∈ range (2 * 2 ^ n)
    --> ⊢ f (i / w_hs n) (i % w_hs n) (s / 2 ^ n) (s % 2 ^ n) = … * V (patt D (n + 1) i s)
    simp only [f, Nat.cast_mul, mul_assoc, Nat.add_sub_cancel]
    congr 3; ext k
    --> k : ℕ
    --> ⊢ (patt (D.set n (i / w_hs n * 2 + s / 2 ^ n)) n (i % w_hs n) (s % 2 ^ n)).val k = (patt D (n + 1) i s).val k
    rw [patt_val, patt_val, ← digit_top (mem_range.1 hi), ← show w_bit s n = s / 2 ^ n from Nat.mod_eq_of_lt ((Nat.div_lt_iff_lt_mul (by simp)).2 (mem_range.1 hs)),
      Dis.set_val, Nat.mod_eq_of_lt digit_lt]
    --> ⊢ (if k < n then w_digit (i % w_hs n) k + w_bit (s % 2 ^ n) k else if k = n then w_digit i n + w_bit s n else D.val k) = if k < n + 1 then w_digit i k + w_bit s k else D.val k
    clear * -
    by_cases h : k < n
    --> h : k < n
    · simp [h, h.le, digit_mod, bit_eq]
    --> h : ¬k < n
    grind only

theorem start_one : m_nv w_c = m_start 1 := by rw [m_nv_eq WenvFacts.sizes.2.1, WenvFacts.sizes.2.2.2.1]

theorem start_le : m_start 1 ≤ m_nX := start_one ▸ m_nv_le WenvFacts.sizes.2.1

theorem patt_word (hi : i < w_nU) (y j : ℕ) : let E := patt D (m_start 1) i (w_sig (y * w_nG + j)); E.word 0 = w_compose i y j ∧ E.pair 0 = w_part (i * 2 + 1) := by
  constructor
  --> ⊢ (patt D (m_start 1) i (w_sig (y * w_nG + j))).word 0 = w_compose i y j
  · simp [Dis.word, ModelFacts.sizes, patt_pack, w_compose, w_part, hi]
  --> ⊢ (patt D (m_start 1) i (w_sig (y * w_nG + j))).pair 0 = w_part (i * 2 + 1)
  rw [← patt_pair le_rfl start_le]; /-> ⊢ w_pair (m_start 1) ((patt D (m_start 1) i (w_sig (y * w_nG + j))).pair (m_start 1)) i = w_part (i * 2 + 1) -/ exact (WenvFacts.total _ (Dis.pair_lt ..)).2.2 i hi

theorem shared_le (M : Mixes x) {z : ℕ} (ha : a / w_nY < w_nU) (h : w_shares a z b = 1) : Lo (w_run z (w_end0 b) 0 (w_compose (b / w_nY) (b % w_nY) 0) 0 0 0 0 0 0 0 0 0 0 0)
    (reward x ((patt D (m_start 1) (a / w_nY) (w_sig (a % w_nY * w_nG + 0))).flip (w_flip w_c j))) := by
  obtain ⟨-, hc, free, nw, -⟩ := WenvFacts.sizes
  --> hc : w_c < m_nC;  free : m_free w_c = 1;  nw : m_nw w_c = 1
  obtain ⟨sound, hb, q, ag⟩ := one_ne_zero.ite_eq_left_iff.1 h
  --> sound : w_sound z w_c 0 = 1;  hb : b / w_nY < w_nU;  q : w_end0 b = w_end0 a
  --> ag : ∀ x < m_start 1, w_has (w_cut (w_par z 0)) (m_gad x) = 0 ∨ w_read a x = w_read b x
  rw [q, w_end0, ← (patt_word (D := D) ha (a % w_nY) 0).2, ← (patt_word (D := D) hb _ 0).1]
  --> ⊢ Lo (w_run z (….pair 0) 0 ((patt D (m_start 1) (b / w_nY) (w_sig (b % w_nY * w_nG + 0))).word 0) 0 0 0 0 0 0 0 0 0 0 0) (reward x ((patt D (m_start 1) (a / w_nY) (w_sig (a % w_nY * w_nG + 0))).flip (w_flip w_c j)))
  refine (run_le (X := (patt D (m_start 1) (b / w_nY) (w_sig (b % w_nY * w_nG + 0))).word) (gap := 0) M hc sound (fun _ _ => rfl) (fun e he => ?_) (by simp) (.inr free)).mono (by simp [w_words, nw])
  --> e : ℕ;  he : e ∈ shown (w_cut (w_par z 0)) (m_time (w_cut (w_par z 0)))  ⊢ fac … e = fac … e
  obtain ⟨lt, real, -, -, le, -⟩ := one_ne_zero.ite_eq_left_iff.1 sound
  --> lt : w_par z 0 < w_nP;  real : w_real (w_par z 0) = 1;  le : w_base (w_par z 0) ≤ w_c
  rw [shown, mem_filter, mem_range, ((WvertFacts.program _ lt).neg_resolve_left real).1.2.1] at he
  --> he : e < m_time (w_base (w_par z 0)) ∧ w_has (w_cut (w_par z 0)) e = 1
  unfold fac
  --> ⊢ (fun σ => ten (gdeg e) (gmat … e) fun i => σ (m_site e i)) = fun σ => ten (gdeg e) (gmat … e) fun i => σ (m_site e i)
  rw [gmat_congr fun ht => ?_]
  --> ht : 2 ≤ m_typ e  ⊢ ….val (m_var e) = ….val (m_var e)
  rw [patt_val, patt_val]
  --> ⊢ (if m_var e < m_start 1 then w_digit (a / w_nY) (m_var e) + w_bit (w_sig (a % w_nY * w_nG + 0)) (m_var e) else D.val (m_var e)) = if m_var e < m_start 1 then w_digit (b / w_nY) (m_var e) + w_bit (w_sig (b % w_nY * w_nG + 0)) (m_var e) else D.val (m_var e)
  refine ite_congr rfl (fun l => (ag _ l).resolve_left ?_) fun _ => rfl
  --> l : m_var e < m_start 1  ⊢ ¬w_has (w_cut (w_par z 0)) (m_gad (m_var e)) = 0
  rw [(ModelFacts.typ e (he.1.trans_le ((cut_mono le hc).1.trans (CutFacts.chain _ hc).2.1))).2.2.2.resolve_left ht.not_gt, he.2]; /-> ⊢ ¬1 = 0 -/ simp

theorem table_le (M : Mixes x) {y : ℕ} (hi : i < w_nU) (hy : y < w_nY) (hj : j < w_nG) :
    w_pad (w_part (i * 2 + 1)) ≤ 2 ^ 44 * reward x (patt D (m_start 1) i (w_sig (y * w_nG + j))) + (w_T (i * w_nY + y) * 1048576 : ℕ) := by
  have p := (patt_word (D := D) hi y 0).2
  --> p : (patt D (m_start 1) i (w_sig (y * w_nG + 0))).pair 0 = w_part (i * 2 + 1)
  have r (h) : Lo (w_V _) _ := shared_le (D := D) (j := j) M ((index hy).1.trans_lt hi) ((WenvFacts.shares _ (index_lt hi hy)).resolve_left h)
  --> r : ¬w_who (i * w_nY + y) = 0 → Lo (w_V (w_who (i * w_nY + y))) (reward x ((patt D (m_start 1) ((i * w_nY + y) / w_nY) (w_sig ((i * w_nY + y) % w_nY * w_nG + 0))).flip (w_flip w_c j)))
  simp only [index hy] at r
  --> r : ¬w_who (i * w_nY + y) = 0 → Lo (w_V (w_who (i * w_nY + y))) (reward x ((patt D (m_start 1) i (w_sig (y * w_nG + 0))).flip (w_flip w_c j)))
  rw [show patt D _ _ _ = (patt D (m_start 1) i (w_sig (y * w_nG + 0))).flip (w_flip w_c j) by
    ext k
    --> k : ℕ  ⊢ (patt D (m_start 1) i (w_sig (y * w_nG + j))).val k = (… (w_flip w_c j)).val k
    rw [Dis.flip_val, patt_val, patt_val]
    --> ⊢ (if k < m_start 1 then w_digit i k + w_bit (w_sig (y * w_nG + j)) k else D.val k) = (if k < m_start 1 then w_digit i k + w_bit (w_sig (y * w_nG + 0)) k else D.val k) / 2 * 2 + ((if k < m_start 1 then w_digit i k + w_bit (w_sig (y * w_nG + 0)) k else D.val k) + w_flip w_c j k) % 2
    split_ifs with h
    --> h : k < m_start 1
    --> ⊢ … = (w_digit i k + w_bit (w_sig (y * w_nG + 0)) k) / 2 * 2 + (… + w_flip w_c j k) % 2
    · rw [(WenvFacts.signs _ (index_lt hy hj)).2.2 k h, (index hj).1, (index hj).2, w_digit, add_zero]; /-> ⊢ i / w_hs k % (m_size (m_kind k) / 2) * 2 + (w_bit (w_sig (y * w_nG)) k + w_flip w_c j k) % 2 = (i / w_hs k % (m_size (m_kind k) / 2) * 2 + w_bit (w_sig (y * w_nG)) k) / 2 * 2 + (i / w_hs k % (m_size (m_kind k) / 2) * 2 + w_bit (w_sig (y * w_nG)) k + w_flip w_c j k) % 2 -/ simp [w_bit, add_assoc]
    --> h : ¬k < m_start 1  ⊢ D.val k = D.val k / 2 * 2 + (D.val k + w_flip w_c j k) % 2
    rw [w_flip, start_one, if_neg h]; /-> ⊢ D.val k = D.val k / 2 * 2 + (D.val k + 0) % 2 -/ omega]
  --> ⊢ ↑(w_pad (w_part (i * 2 + 1))) ≤ 2 ^ 44 * reward x ((patt D (m_start 1) i (w_sig (y * w_nG + 0))).flip (w_flip w_c j)) + ↑(w_T (i * w_nY + y) * 1048576)
  generalize patt D _ _ _ = E at r p
  --> E : Dis
  --> r : ¬w_who (i * w_nY + y) = 0 → Lo (w_V (w_who (i * w_nY + y))) (reward x (E.flip (w_flip w_c j)))
  --> p : E.pair 0 = w_part (i * 2 + 1)
  --> ⊢ ↑(w_pad (w_part (i * 2 + 1))) ≤ 2 ^ 44 * reward x (E.flip (w_flip w_c j)) + ↑(w_T (i * w_nY + y) * 1048576)
  have t := top_le (D := E) M (w_flip w_c j)
  --> t : Lo (e_top (E.pair 0)) (reward x (E.flip (w_flip w_c j)))
  replace r := t.max (iteInduction (motive := (Lo · _)) (fun _ => t.mono (Nat.zero_le _)) r)
  --> r : Lo (max (e_top (E.pair 0)) (if w_who (i * w_nY + y) = 0 then 0 else w_V (w_who (i * w_nY + y)))) (reward x (E.flip (w_flip w_c j)))
  simp only [w_T, w_end0, index hy, ← p]
  --> ⊢ ↑(w_pad (E.pair 0)) ≤ … + ↑(((2147483648 - max (e_top (E.pair 0)) (if w_who (i * w_nY + y) = 0 then 0 else w_V (w_who (i * w_nY + y)))) / 16384 + w_pad (E.pair 0) / 1048576 + 2) * 1048576)
  generalize max (e_top _) _ = L at r
  --> L : ℕ;  r : Lo L (reward x (E.flip (w_flip w_c j)))
  --> ⊢ ↑(w_pad (E.pair 0)) ≤ … + ↑(((2147483648 - L) / 16384 + w_pad (E.pair 0) / 1048576 + 2) * 1048576)
  generalize e : _ * 1048576 = T
  --> T : ℕ;  e : ((2147483648 - L) / 16384 + w_pad (E.pair 0) / 1048576 + 2) * 1048576 = T
  --> ⊢ ↑(w_pad (E.pair 0)) ≤ 2 ^ 44 * reward x (E.flip (w_flip w_c j)) + ↑T
  have : w_pad (E.pair 0) + 2 ^ 37 ≤ 64 * L + T := by omega
  rify at this; unfold Lo at r; /-> r : ↑L / 2 ^ 38 - 1 / 128 ≤ reward x (E.flip (w_flip w_c j));  this : ↑(w_pad (E.pair 0)) + 2 ^ 37 ≤ 64 * ↑L + ↑T -/ linarith only [this, r]

theorem cum_succ (k : ℕ) : w_cum (k + 1) = w_cum k + w_T k := by rw [w_cum]; /-> ⊢ (if k + 1 = 0 then 0 else w_cum (k + 1 - 1) + w_T (k + 1 - 1)) = w_cum k + w_T k -/ rfl
theorem sum_succ (k : ℕ) : w_sum (k + 1) = w_sum k + w_mass (m_start 1) (k / w_nU) (k % w_nU) * w_total (k % w_nU) := by rw [w_sum]; /-> ⊢ (if k + 1 = 0 then 0 else w_sum (k + 1 - 1) + w_mass (m_start 1) ((k + 1 - 1) / w_nU) ((k + 1 - 1) % w_nU) * w_total ((k + 1 - 1) % w_nU)) = … -/ rfl

theorem _root_.SG.w_leaf_fair (M : Mixes x) (D : Dis) (V : Dis → ℝ) (f : ℕ → ℕ → ℕ → Draw → ℕ)
    (H : ∀ (E : Dis) (T : ℕ), E.Agree (range (m_start 1)) D → E.Valid (range (m_start 1)) → w_pad (E.pair 0) ≤ 2 ^ 44 * reward x E + T → Fair (f (E.word 0) (E.pair 0) T ·) (V E + T)) :
    Fair (w_leaf · (D.pair (m_start 1)) f) (mean (range (m_start 1)) V D + w_RL (D.pair (m_start 1))) := by
  obtain ⟨-, -, -, -, nY, tk⟩ := WenvFacts.sizes
  --> nY : w_nY * w_nG = 2 ^ m_start 1
  --> tk : w_tickets * w_nG = ∏ x ∈ range (m_start 1), 2 ^ m_width (m_kind x)
  obtain ⟨r0, le, -⟩ := WenvFacts.total _ (D.pair_lt (m_start 1))
  --> r0 : 0 < w_range (D.pair (m_start 1))
  --> le : w_sum (D.pair (m_start 1) * w_nU + w_nU) ≤ w_sum (D.pair (m_start 1) * w_nU) + w_range (D.pair (m_start 1)) * w_tickets
  obtain ⟨t0, g0⟩ := mul_ne_zero_iff.1 (tk.trans_ne (by positivity))
  --> t0 : w_tickets ≠ 0;  g0 : w_nG ≠ 0
  have mp := mean_patt (D := D) start_le V
  --> mp : ↑(∏ k ∈ range (m_start 1), 2 ^ m_width (m_kind k)) * mean (range (m_start 1)) V D = ∑ i ∈ range (w_hs (m_start 1)), ↑(w_mass (m_start 1) (D.pair (m_start 1)) i) * ∑ s ∈ range (2 ^ m_start 1), V (patt D (m_start 1) i s)
  generalize hq : D.pair _ = q at r0 le mp
  --> q : ℕ;  hq : D.pair (m_start 1) = q;  r0 : 0 < w_range q
  --> le : w_sum (q * w_nU + w_nU) ≤ w_sum (q * w_nU) + w_range q * w_tickets
  --> mp : … = ∑ i ∈ range (w_hs (m_start 1)), ↑(w_mass (m_start 1) q i) * …
  --> ⊢ Fair (fun x => ↑(w_leaf x q f)) (mean (range (m_start 1)) V D + ↑(w_RL q))
  have mc : Monotone w_cum := monotone_nat_of_le_succ (by simp [cum_succ])
  have ms : Monotone w_sum := monotone_nat_of_le_succ (by simp [sum_succ])
  let go p j (d : Draw) := min (f (w_compose (p / w_nY) (p % w_nY) j) (w_part (p / w_nY * 2 + 1)) (w_T p * 1048576) (part d 0)) 17592186044416 * w_range q / w_T p
  let F u d : ℝ := (if u < w_sum (q * w_nU + w_nU) then go (w_pattern u (w_sumFind u (q * w_nU) w_nU)) (randint d 1 w_nG) d else w_RL q : ℕ)
  let v i y := (∑ j ∈ range w_nG, V (patt D (m_start 1) i (w_sig (y * w_nG + j)))) * (w_range q / w_nG)
  have t : Tickets F (w_RL q) (w_sum (q * w_nU)) (w_sum (q * w_nU + w_nU)) (∑ i ∈ range w_nU, ∑ _ ∈ range (w_mass (m_start 1) q i), ∑ y ∈ range w_nY, v i y) := .chain (w_sum <| q * w_nU + ·) (by simp) fun i hi => by
    --> i : ℕ;  hi : i < w_nU
    --> ⊢ Tickets F (↑(w_RL q)) (w_sum (q * w_nU + i)) (w_sum (q * w_nU + (i + 1))) (∑ x ∈ range (w_mass (m_start 1) q i), ∑ y ∈ range w_nY, v i y)
    have e := sum_succ (q * w_nU + i)
    --> e : w_sum (q * w_nU + i + 1) = w_sum (q * w_nU + i) + w_mass (m_start 1) ((q * w_nU + i) / w_nU) ((q * w_nU + i) % w_nU) * w_total ((q * w_nU + i) % w_nU)
    simp only [index hi] at e
    --> e : w_sum (q * w_nU + i + 1) = w_sum (q * w_nU + i) + w_mass (m_start 1) q i * w_total i
    refine .chain (w_sum (q * w_nU + i) + · * w_total i) ⟨by simp, e.symm⟩ fun r hr => .chain
      (fun y => w_sum (q * w_nU + i) + r * w_total i + (w_cum (i * w_nY + y) - w_cum (i * w_nY))) ⟨by simp, by rw [← w_total]; ring⟩ fun y hy => ?_
    --> r : ℕ;  hr : r < w_mass (m_start 1) q i;  y : ℕ;  hy : y < w_nY
    --> ⊢ Tickets F (↑(w_RL q)) (w_sum (q * w_nU + i) + r * w_total i + (w_cum (i * w_nY + y) - w_cum (i * w_nY))) (w_sum (q * w_nU + i) + r * w_total i + (w_cum (i * w_nY + (y + 1)) - w_cum (i * w_nY))) (v i y)
    obtain ⟨a, ha⟩ := exists_add_of_le (mc (Nat.le_add_right (i * w_nY) y))
    --> a : ℕ;  ha : w_cum (i * w_nY + y) = w_cum (i * w_nY) + a
    have c := cum_succ (i * w_nY + y)
    --> c : w_cum (i * w_nY + y + 1) = w_cum (i * w_nY + y) + w_T (i * w_nY + y)
    have T : 0 < w_T (i * w_nY + y) := Nat.succ_pos _
    rw [ha, Nat.add_sub_cancel_left]
    --> ⊢ Tickets F (↑(w_RL q)) (… + a) … (v i y)
    convert Tickets.const (n := w_T (i * w_nY + y)) (A := v i y / w_T (i * w_nY + y)) fun u hu => ?_ using 1
    --> ⊢ … + … = w_sum (q * w_nU + i) + r * w_total i + a + w_T (i * w_nY + y)
    · rw [← add_assoc]; /-> ⊢ … + (w_cum (i * w_nY + y + 1) - w_cum (i * w_nY)) = … -/ omega
    --> ⊢ v i y = ↑(w_T (i * w_nY + y)) * (v i y / ↑(w_T (i * w_nY + y)))
    · field_simp
    --> u : ℕ;  hu : u < w_T (i * w_nY + y)
    --> ⊢ Fair (F (w_sum (q * w_nU + i) + r * w_total i + a + u)) (v i y / ↑(w_T (i * w_nY + y)) + ↑(w_RL q))
    have l : a + u < w_total i := by have := @mc (i * w_nY + y + 1) (i * w_nY + w_nY); rw [w_total]; /-> this : i * w_nY + y + 1 ≤ i * w_nY + w_nY → w_cum (i * w_nY + y + 1) ≤ w_cum (i * w_nY + w_nY)  ⊢ a + u < w_cum (i * w_nY + w_nY) - w_cum (i * w_nY) -/ omega
    have := index_lt hr l
    --> this : r * w_total i + (a + u) < w_mass (m_start 1) q i * w_total i
    have := @ms (q * w_nU + i + 1) (q * w_nU + w_nU) (by omega)
    --> this : w_sum (q * w_nU + i + 1) ≤ w_sum (q * w_nU + w_nU)
    simp only [F, add_assoc]
    --> ⊢ Fair (fun d => ↑(if w_sum (q * w_nU + i) + (r * w_total i + (a + u)) < w_sum (q * w_nU + w_nU) then go (w_pattern (w_sum (q * w_nU + i) + (r * w_total i + (a + u))) (w_sumFind (w_sum (q * w_nU + i) + (r * w_total i + (a + u))) (q * w_nU) w_nU)) (randint d 1 w_nG) d else w_RL q)) …
    simp (disch := omega) only [if_pos]
    --> ⊢ Fair (fun d => ↑(go … (randint d 1 w_nG) d)) …
    rw [find_eq (k := q * w_nU + i) ms (w_sumFind.eq_def _) (by omega) (by omega), w_pattern, (index hi).2, Nat.add_sub_cancel_left, (index l).2,
      find_eq (k := i * w_nY + y) mc (w_cumFind.eq_def _) (by omega) (by omega)]
    --> ⊢ Fair (fun d => ↑(go (i * w_nY + y) (randint d 1 w_nG) d)) (v i y / ↑(w_T (i * w_nY + y)) + ↑(w_RL q))
    refine (Fair.bindRandint 1 (by omega) (go _ · ·) (fun j => w_range q / w_T (i * w_nY + y) * (V (patt D (m_start 1) i (w_sig (y * w_nG + j))) + (w_T (i * w_nY + y) * 1048576 : ℕ)) + 0)
      (fun j hj => ?_) fun _ _ _ h _ => by simp only [go, h]).mono (le_of_eq (by simp [← mul_sum, sum_add_distrib, v, w_RL]; /-> ⊢ ↑(w_range q) / ↑(w_T (i * w_nY + y)) * (∑ x ∈ range w_nG, V (patt D (m_start 1) i (w_sig (y * w_nG + x))) + ↑w_nG * (↑(w_T (i * w_nY + y)) * 1048576)) / ↑w_nG = (∑ x ∈ range w_nG, V (patt D (m_start 1) i (w_sig (y * w_nG + x)))) * (↑(w_range q) / ↑w_nG) / ↑(w_T (i * w_nY + y)) + ↑(w_range q) * 1048576 -/ field_simp))
    --> j : ℕ;  hj : j < w_nG
    --> ⊢ Fair (fun x2 => ↑(go (i * w_nY + y) j x2)) (↑(w_range q) / ↑(w_T (i * w_nY + y)) * (V (patt D (m_start 1) i (w_sig (y * w_nG + j))) + ↑(w_T (i * w_nY + y) * 1048576)) + 0)
    obtain ⟨w, p⟩ := patt_word (D := D) hi y j
    --> w : (patt D (m_start 1) i (w_sig (y * w_nG + j))).word 0 = w_compose i y j
    --> p : (patt D (m_start 1) i (w_sig (y * w_nG + j))).pair 0 = w_part (i * 2 + 1)
    simp only [go, index hy, ← w, ← p]
    --> ⊢ Fair (fun x2 => ↑(min (f (….word 0) ((patt D (m_start 1) i (w_sig (y * w_nG + j))).pair 0) (w_T (i * w_nY + y) * 1048576) (part x2 0)) 17592186044416 * w_range q / w_T (i * w_nY + y))) (↑(w_range q) / ↑(w_T (i * w_nY + y)) * (V (patt D (m_start 1) i (w_sig (y * w_nG + j))) + ↑(w_T (i * w_nY + y) * 1048576)) + 0)
    refine ((H _ _ Dis.agree_over (mass_valid start_le hi (fun _ => patt_half) (by rw [Dis.agree_over.pair, hq]; omega)) (p ▸ table_le M hi hy hj)).ofPart 0).comp
      (fun k => (min k 17592186044416 * w_range q / w_T (i * w_nY + y) : ℕ)) (by positivity) fun k => ?_
    --> k : ℕ
    --> ⊢ ↑(min k 17592186044416 * w_range q / w_T (i * w_nY + y)) ≤ ↑(w_range q) / ↑(w_T (i * w_nY + y)) * ↑k + 0
    grw [Nat.cast_div_le, min_le_left]; push_cast; /-> ⊢ ↑k * ↑(w_range q) / ↑(w_T (i * w_nY + y)) ≤ ↑(w_range q) / ↑(w_T (i * w_nY + y)) * ↑k + 0 -/ linear_combination
  --> t : Tickets F (↑(w_RL q)) (w_sum (q * w_nU)) (w_sum (q * w_nU + w_nU)) (∑ i ∈ range w_nU, ∑ x ∈ range (w_mass (m_start 1) q i), ∑ y ∈ range w_nY, v i y)
  obtain ⟨k, e⟩ := exists_add_of_le le
  --> k : ℕ;  e : w_sum (q * w_nU) + w_range q * w_tickets = w_sum (q * w_nU + w_nU) + k
  replace t := t.add (.const (n := k) (A := 0) fun u _ => by simpa [F] using Fair.const le_rfl)
  --> t : Tickets F (↑(w_RL q)) (w_sum (q * w_nU)) (w_sum (q * w_nU + w_nU) + k) (∑ i ∈ range w_nU, … + ↑k * 0)
  rw [← e] at t
  --> t : Tickets F (↑(w_RL q)) (w_sum (q * w_nU)) (w_sum (q * w_nU) + w_range q * w_tickets) …
  refine (t.fair (by positivity) fun _ _ _ h k => by simp only [F, go, h, k]).mono (le_of_eq (congrArg (· + _) ?_))
  --> ⊢ (∑ i ∈ range w_nU, ∑ x ∈ range (w_mass (m_start 1) q i), ∑ y ∈ range w_nY, v i y + ↑k * 0) / ↑(w_range q * w_tickets) = mean (range (m_start 1)) V D
  have S (k) (h : k ∈ range (2 ^ m_start 1)) := WenvFacts.signs k (nY ▸ mem_range.1 h)
  --> S : ∀ k ∈ range (2 ^ m_start 1), w_sig k < 2 ^ m_start 1 ∧ w_gis (w_sig k) = k ∧ ∀ x < m_start 1, w_bit (w_sig k) x = (w_bit (w_sig (k / w_nG * w_nG)) x + w_flip w_c (k % w_nG) x) % 2
  have m (k h) := mem_range.2 (S k h).1
  --> m : ∀ k ∈ range (2 ^ m_start 1), w_sig k ∈ range (2 ^ m_start 1)
  have inj := Set.LeftInvOn.injOn (s := (range (2 ^ m_start 1) : Set ℕ)) fun k h => (S k h).2.1
  --> inj : Set.InjOn w_sig ↑(range (2 ^ m_start 1))
  have this (i) : ∑ y ∈ range w_nY, v i y = (∑ s ∈ range (2 ^ m_start 1), V (patt D (m_start 1) i s)) * (w_range q / w_nG) := by
    rw [← sum_nbij _ m inj (surjOn_of_injOn_of_card_le _ m inj le_rfl) fun _ _ => rfl, ← nY, sum_mul_range, sum_mul]
  simp only [this, sum_const, card_range, nsmul_eq_mul, ← mul_assoc, ← sum_mul, w_nU, ← mp, ← tk]
  --> ⊢ (↑(w_tickets * w_nG) * mean (range (m_start 1)) V D * (↑(w_range q) / ↑w_nG) + ↑k * 0) / ↑(w_range q * w_tickets) = mean (range (m_start 1)) V D
  simp; /-> ⊢ ↑w_tickets * ↑w_nG * mean (range (m_start 1)) V D * (↑(w_range q) / ↑w_nG) / (↑(w_range q) * ↑w_tickets) = mean (range (m_start 1)) V D -/ field_simp

theorem _root_.SG.w_path_le (M : Mixes x) (hc : c < m_nC) {X : ℕ → ℕ} (hX : ∀ i < m_nw c, X i = D.word i) (goal : ℕ) :
    w_path c (D.pair 0) goal X / 2 ^ 38 - 1 / 128 ≤ reward x D := by
  conv_rhs => rw [show D = D.flip (w_flip c 0) by ext; simp [w_flip, w_bit]; /-> ⊢ D.val x✝ = D.val x✝ / 2 * 2 + D.val x✝ % 2 -/ omega]
  --> ⊢ ↑(w_path c (D.pair 0) goal X) / 2 ^ 38 - 1 / 128 ≤ reward x (D.flip (w_flip c 0))
  refine bound_le (top_le M _) fun i hi gap => ?_
  --> i : ℕ;  hi : i < w_count (2 * c);  gap : ℕ
  --> ⊢ Lo (w_words (2 * c / 2) X (w_run (w_list (2 * c) i) (D.pair 0) gap)) (reward x (D.flip (w_flip c 0)))
  have := WenvFacts.list (2 * c) (by omega) i hi
  --> this : w_sound (w_list (2 * c) i) (2 * c / 2) (2 * c % 2) = 1
  rw [show 2 * c / 2 = c by omega] at this ⊢
  --> this : w_sound (w_list (2 * c) i) c (2 * c % 2) = 1
  --> ⊢ Lo (w_words c X (w_run (w_list (2 * c) i) (D.pair 0) gap)) (reward x (D.flip (w_flip c 0)))
  exact run_le M hc this hX (fun _ _ => rfl) (by omega) (.inl rfl)

theorem _root_.SG.w_sample_fair [DrawFacts] (M : Mixes x) (hc : c < m_nC) (h : 0 < w_R c (D.pair (m_nv c))) :
    Fair (w_sample c (D.pair (m_nv c)) ·) (2 ^ 44 * mean (range (m_nv c)) (reward x) D + w_R c (D.pair (m_nv c))) := by
  obtain ⟨free, R⟩ := (WenvFacts.range c hc _ (D.pair_lt _)).2.resolve_left h.ne'
  --> free : m_free c = 1;  R : w_R c (D.pair (m_nv c)) + 64 * w_least c = 137438953473
  obtain ⟨-, -, w0, v0, -⟩ := CutFacts.zero
  --> w0 : m_nw 0 = 0;  v0 : m_nv 0 = 0
  have : mean (range (m_nv c)) (reward x) D = mean (Ico (m_nv 0) (m_nv c)) (orbit x c) D := by
    unfold orbit; /-> ⊢ mean (range (m_nv c)) (reward x) D = mean (Ico (m_nv 0) (m_nv c)) (fun D => (∑ γ ∈ range (2 ^ (m_cn c - 1)), reward x (D.flip (w_flip c γ))) / 2 ^ (m_cn c - 1)) D -/ simp [v0, mean_div, mean_sum, mean_flip, mean_agree (m_nv_le hc) flip_agree]
  rw [w_sample.eq, this, ← mean_const_mul, ← mean_const (Ico (m_nv 0) (m_nv c)) (w_R ..) D, ← mean_add]
  --> ⊢ Fair (fun x => ↑(w_sample' c (D.pair (m_nv c)) x)) (mean (Ico (m_nv 0) (m_nv c)) (fun D_1 => 2 ^ 44 * orbit x c D_1 + ↑(w_R c (D.pair (m_nv c)))) D)
  refine .draw c.zero_le hc (fun W d => w_spin c W (d 0)) _ D fun W E _ _ hW hq => .ofPart (X := (w_spin c W ·)) ?_ 0
  --> W : ℕ → ℕ;  E : Dis;  x✝¹ : Dis.Agree (Ico (m_nv 0) (m_nv c)) E D
  --> x✝ : Dis.Valid (Ico (m_nv 0) (m_nv c)) E;  hW : ∀ (i : ℕ), m_nw 0 ≤ i → i < m_nw c → W i = E.word i
  --> hq : W (m_nw c) = E.pair (m_nv 0)
  --> ⊢ Fair (fun x => ↑(w_spin c W x)) (2 ^ 44 * orbit x c E + ↑(w_R c (D.pair (m_nv c))))
  rw [v0] at hq
  --> hq : W (m_nw c) = E.pair 0
  unfold w_spin
  --> ⊢ Fair (fun x => ↑(have q := W (m_nw c); have g := w_words c W fun x0 x1 x2 x3 x4 x5 x6 x7 x8 x9 x10 x11 => w_run (w_guess c) q 0 x0 x1 x2 x3 x4 x5 x6 x7 x8 x9 x10 x11; have n := g % 4294967296 - w_least c + 1; have aim := w_least c + w_floor c + n; w_roulette x n aim (w_floor c) (fun goal => w_bound (2 * c) q aim goal (e_top q) W) fun lo => w_bound (2 * c + 1) q aim aim lo W)) …
  rw [hq]
  --> ⊢ Fair (fun x => ↑(have q := E.pair 0; …)) …
  extract_lets q g n aim
  --> q g n aim : ℕ  ⊢ Fair (fun x => ↑(w_roulette x n aim (w_floor c) … …)) …
  have K (l lo) (e : l / 2 = c) (h : Lo lo (orbit x c E)) : Lo (w_bound l q aim aim lo W) (orbit x c E) := bound_le h fun i hi _ => by
    --> l lo : ℕ;  e : l / 2 = c;  h : Lo lo (orbit x c E);  i : ℕ;  hi : i < w_count l
    --> ⊢ Lo (w_words (l / 2) W (w_run (w_list l i) q x✝)) (orbit x c E)
    subst e; exact run_le_orbit M hc (WenvFacts.list l (by omega) i hi) (hW · (by omega)) free
  refine (roulette_fair (Nat.succ_pos _) rfl ((WenvFacts.range c hc q (E.pair_lt 0)).1.trans (bound_goal le_rfl).1) (bound_goal le_rfl).1 fun g h => (bound_goal h).2).mono ?_
  --> ⊢ 64 * (↑(w_bound (2 * c + 1) q aim aim (w_bound (2 * c) q (w_least c + w_floor c + (g % 4294967296 - w_least c).succ) (w_least c + w_floor c + (g % 4294967296 - w_least c).succ) (e_top q) W) W) - ↑(w_least c)) + 1 ≤ 2 ^ 44 * orbit x c E + ↑(w_R c (D.pair (m_nv c)))
  have := K (2 * c + 1) _ (by omega) (K (2 * c) _ (by omega) (.avg fun _ _ => top_le M _))
  --> this : Lo (w_bound (2 * c + 1) q aim aim (w_bound (2 * c) q aim aim (e_top (E.pair 0)) W) W) (orbit x c E)
  rify at R; unfold Lo at this; /-> this : ↑… / 2 ^ 38 - 1 / 128 ≤ orbit x c E;  R : ↑(w_R c (D.pair (m_nv c))) + 64 * ↑(w_least c) = 137438953473 -/ linear_combination 2 ^ 44 * this - R

end
end SG.Win
end

section -- Val.Walsh
/-! `rEnd` in terms of the moments of the gaps, and the remainder of the logarithm's series (helper5). -/

namespace SG
open Numerics Finset
set_option maxHeartbeats 100000
set_option autoImplicit false
noncomputable section

/-- `n` is a lower bound on `r` with `k` fractional bits, or is 0. -/
def Below (k n : ℕ) (r : ℝ) : Prop := 0 < n → n / 2 ^ k - 1 / 128 ≤ r

@[simp] theorem below_zero (k : ℕ) (r : ℝ) : Below k 0 r := nofun

theorem Below.ite {k n : ℕ} {r : ℝ} {P : Prop} [Decidable P] (h : P → Below k n r) : Below k (if P then n else 0) r := by
  split_ifs <;> simp [*]

namespace Val

def wht (f : ℕ → ℝ) (g : ℕ) : ℝ := ∑ m ∈ range 8, v_chi g m * f m

def mom (x : Mat) (m : ℕ) : ℝ := if m = 0 then 1 else if m = 1 then x 0 1 else if m = 2 then x 1 2 else if m = 3 then x 0 2 else
  if m = 4 then x 2 3 else if m = 6 then x 1 3 else if m = 7 then x 0 3 else pfaff x

/-- The eight values of an atom. -/
def val (h X : ℕ → ℝ) : ℕ → ℝ := wht fun m => h m * X m

@[simp] theorem abs_chi (g m : ℕ) : |v_chi g m| = 1 := abs_m_sign _
@[simp] theorem chi_zero (g : ℕ) : v_chi g 0 = 1 := rfl
theorem chi_comm (g m : ℕ) : v_chi g m = v_chi m g := by simp [v_chi, mul_comm]

theorem chi_xor (m s g : ℕ) : v_chi m (s ^^^ g) = v_chi m s * v_chi m g := by
  have (m s g : ℕ) : m_sign (m * (s ^^^ g)) = m_sign (m * s + m * g) := by
    rw [m_sign, Nat.mul_mod, Nat.xor_mod_two_eq, ← Nat.mul_mod, mul_add, m_sign]
  simp only [v_chi, m_sign_add, ← Nat.div_div_eq_div_mul _ 2 2, Nat.xor_div_two, this]
  --> ⊢ m_sign (m * s) * m_sign (m * g) * (m_sign (m / 2 * (s / 2)) * m_sign (m / 2 * (g / 2))) * (m_sign (m / 2 / 2 * (s / 2 / 2)) * m_sign (m / 2 / 2 * (g / 2 / 2))) = m_sign (m * s) * m_sign (m / 2 * (s / 2)) * m_sign (m / 2 / 2 * (s / 2 / 2)) * (m_sign (m * g) * m_sign (m / 2 * (g / 2)) * m_sign (m / 2 / 2 * (g / 2 / 2)))
  ring

macro "wht_simp" "[" ts:Lean.Parser.Tactic.simpLemma,* "]" : tactic => `(tactic| simp only [wht, sum_range_succ, sum_range_zero, v_chi, m_sign,
  Nat.reduceDiv, Nat.reduceMul, Nat.reduceAdd, Nat.reduceMod, Nat.reduceSub, Nat.reduceEqDiff, ↓reduceIte, $ts,*])

theorem lawOf_eq (x : Mat) (s : ℕ) : lawOf x s = wht (mom x) s / 8 := by
  have (a b : ℕ) : m_sign (a * b) = m_sign a ^ (b % 2) := by rw [m_sign_eq a, ← pow_mul, ← m_sign_eq]; /-> ⊢ m_sign (a * b) = m_sign (a * (b % 2)) -/ simp [m_sign]
  simp [lawOf, wht, sum_range_succ, mom, v_chi, m_sign_add, this]

theorem val_sub {X Y : ℕ → ℝ} (e : X 0 = Y 0) (h : ℕ → ℝ) (g : ℕ) :
    val h X g - val h Y g = ∑ m ∈ range 7, v_chi g (m + 1) * h (m + 1) * (X (m + 1) - Y (m + 1)) := by
  simp [val, wht, sum_range_succ' _ 7, e, mul_sub, mul_assoc]

theorem val_dist {X Y b : ℕ → ℝ} (e : X 0 = Y 0) (k : ∀ m < 7, |X (m + 1) - Y (m + 1)| ≤ b m) (h : ℕ → ℝ) (g : ℕ) :
    |val h X g - val h Y g| ≤ ∑ m ∈ range 7, |h (m + 1)| * b m := by
  grw [val_sub e, abs_sum_le_sum_abs]
  --> ⊢ ∑ i ∈ range 7, |v_chi g (i + 1) * h (i + 1) * (X (i + 1) - Y (i + 1))| ≤ ∑ m ∈ range 7, |h (m + 1)| * b m
  gcongr with m hm
  --> m : ℕ;  hm : m ∈ range 7
  --> ⊢ |v_chi g (m + 1) * h (m + 1) * (X (m + 1) - Y (m + 1))| ≤ |h (m + 1)| * b m
  grw [abs_mul, k m (mem_range.1 hm)]; /-> ⊢ |v_chi g (m + 1) * h (m + 1)| * b m ≤ |h (m + 1)| * b m -/ simp

theorem log_taylor {y z : ℝ} (hy : 0 < y) (hz : 0 < z) (N : ℕ) : ∃ t ∈ Set.Icc (min y z) (max y z), Real.log z = Real.log y -
    ∑ k ∈ range N, (y - z) ^ (k + 1) / (k + 1) / y ^ (k + 1) - (y - z) ^ (N + 1) / (N + 1) / (y ^ N * t) := …  -- left out, as it's proved elsewhere

/-- `b` bounds the intermediate point on the side that the sign of `c` asks for. -/
theorem mul_log_ge {y z b c : ℝ} (hy : 0 < y) (hz : 0 < z) {N : ℕ} (hN : Odd N)
    (h : if 0 < c then 0 < b ∧ b ≤ min y z else max y z ≤ b) :
    c * Real.log y - ∑ k ∈ range (N + 1), c * (1 / (y ^ k * if k = N then b else y)) * (y - z) ^ (k + 1) / (k + 1) ≤ c * Real.log z := by
  obtain ⟨t, ⟨l, u⟩, e⟩ := log_taylor hy hz N
  --> t : ℝ
  --> e : Real.log z = Real.log y - ∑ k ∈ range N, (y - z) ^ (k + 1) / (↑k + 1) / y ^ (k + 1) - (y - z) ^ (N + 1) / (↑N + 1) / (y ^ N * t)
  --> l : min y z ≤ t;  u : t ≤ max y z
  have := (lt_min hy hz).trans_le l
  --> this : 0 < t
  have k : c / t ≤ c / b := by
    split_ifs at h with hc
    --> hc : 0 < c;  h : 0 < b ∧ b ≤ min y z
    · gcongr; /-> ⊢ 0 < b -/ exacts [h.1, h.2.trans l]
    --> hc : ¬0 < c;  h : max y z ≤ b
    · exact mul_le_mul_of_nonpos_left (inv_anti₀ this (u.trans h)) (not_lt.1 hc)
  have := hN.add_one.pow_nonneg (y - z)
  --> this : 0 ≤ (y - z) ^ (N + 1)
  rw [e, sum_range_succ, if_pos rfl, sum_congr rfl fun k hk => by rw [if_neg (mem_range.1 hk).ne]]
  --> ⊢ c * Real.log y - (∑ k ∈ range N, c * (1 / (y ^ k * y)) * (y - z) ^ (k + 1) / (↑k + 1) + c * (1 / (y ^ N * b)) * (y - z) ^ (N + 1) / (↑N + 1)) ≤ c * (Real.log y - ∑ k ∈ range N, (y - z) ^ (k + 1) / (↑k + 1) / y ^ (k + 1) - (y - z) ^ (N + 1) / (↑N + 1) / (y ^ N * t))
  have s : ∑ k ∈ range N, c * (1 / (y ^ k * y)) * (y - z) ^ (k + 1) / (k + 1) = c * ∑ k ∈ range N, (y - z) ^ (k + 1) / (k + 1) / y ^ (k + 1) := by
    rw [mul_sum]; congr! 1; /-> a✝ : x✝ ∈ range N  ⊢ c * (1 / (y ^ x✝ * y)) * (y - z) ^ (x✝ + 1) / (↑x✝ + 1) = c * ((y - z) ^ (x✝ + 1) / (↑x✝ + 1) / y ^ (x✝ + 1)) -/ ring
  linear_combination (y - z) ^ (N + 1) / (N + 1) / y ^ N * k - s

variable [EndFacts] {q i : ℕ} (hq : q < m_K * m_K) {x : Mat}
include hq

theorem hat_pos (i : ℕ) : 0 < v_hat q i 0 := by
  simpa [v_hat, chi_comm] using sum_pos (fun s _ => m_atom_pos hq i s) nonempty_range_add_one

theorem atom_wht (X : ℕ → ℝ) (i : ℕ) {g : ℕ} (hg : g < 8) :
    ∑ s ∈ range 8, m_atom q i (s ^^^ g) * (wht X s / 8) = v_hat q i 0 * val (v_h q i) X g := by
  have := hat_pos hq i
  --> this : 0 < v_hat q i 0
  refine (sum_range_xor 3 hg _).symm.trans ?_
  --> ⊢ ∑ s ∈ range (2 ^ 3), m_atom q i (s ^^^ g ^^^ g) * (wht X (s ^^^ g) / 8) = v_hat q i 0 * val (v_h q i) X g
  simp only [val, wht, v_h, sum_div, mul_sum]
  --> ⊢ ∑ x ∈ range (2 ^ 3), ∑ i_1 ∈ range 8, m_atom q i (x ^^^ g ^^^ g) * (v_chi (x ^^^ g) i_1 * X i_1 / 8) = ∑ i_1 ∈ range 8, v_hat q i 0 * (v_chi g i_1 * (v_hat q i i_1 / v_hat q i 0 * X i_1))
  refine sum_comm.trans (sum_congr rfl fun m _ => ?_)
  --> m : ℕ;  x✝ : m ∈ range 8
  --> ⊢ ∑ x ∈ range (2 ^ 3), m_atom q i (x ^^^ g ^^^ g) * (v_chi (x ^^^ g) m * X m / 8) = v_hat q i 0 * (v_chi g m * (v_hat q i m / v_hat q i 0 * X m))
  simp only [v_hat.eq_1 q i m, sum_div, sum_mul, mul_sum]
  --> ⊢ … = ∑ i_1 ∈ range 8, v_hat q i 0 * (v_chi g m * (v_chi m i_1 * m_atom q i i_1 / 8 / v_hat q i 0 * X m))
  exact sum_congr rfl fun s _ => by simp [chi_comm _ m, chi_xor]; /-> s : ℕ;  x✝ : s ∈ range 8  ⊢ m_atom q i s * (v_chi m s * v_chi m g * X m / 8) = v_hat q i 0 * (v_chi m g * (v_chi m s * m_atom q i s / 8 / v_hat q i 0 * X m)) -/ field_simp

theorem atom_dot (x : Mat) (i : ℕ) {g : ℕ} (hg : g < 8) :
    ∑ s ∈ range 8, m_atom q i (s ^^^ g) * lawOf x s = v_hat q i 0 * val (v_h q i) (mom x) g := by
  simp only [lawOf_eq, atom_wht hq _ i hg]

theorem val_pos (hx : Phys x) (i : ℕ) {g : ℕ} (hg : g < 8) : 0 < val (v_h q i) (mom x) g :=
  pos_of_mul_pos_right (atom_dot hq x i hg ▸ atom_dot_pos hq (fun s hs => (hx.pos s hs).le) (by simp [sum_lawOf]) i g) (hat_pos hq i).le

theorem rEnd_wht {X : ℕ → ℝ} (h : ∀ i < m_nA q, ∀ g < 8, 0 < val (v_h q i) X g) : rEnd q (fun s => wht X s / 8) =
    v_const q + (∑ i ∈ range (m_nA q), ∑ g ∈ range 8, m_coef q i * Real.log (val (v_h q i) X g)) / 8 := by
  rw [rEnd, v_const, sub_add_eq_add_sub, sum_div, ← sum_add_distrib]
  --> ⊢ ∑ i ∈ range (m_nA q), m_coef q i * ((∑ g ∈ range 8, Real.log (∑ s ∈ range 8, m_atom q i (s ^^^ g) * (wht X s / 8))) / 8) - m_const q = ∑ x ∈ range (m_nA q), (m_coef q x * Real.log (v_hat q x 0) + (∑ g ∈ range 8, m_coef q x * Real.log (val (v_h q x) X g)) / 8) - m_const q
  congr! 2 with i hi
  --> i : ℕ;  hi : i ∈ range (m_nA q)
  --> ⊢ … = m_coef q i * Real.log (v_hat q i 0) + (∑ g ∈ range 8, m_coef q i * Real.log (val (v_h q i) X g)) / 8
  rw [sum_congr rfl fun g hg => by
    --> g : ℕ;  hg : g ∈ range 8  ⊢ Real.log (∑ s ∈ range 8, m_atom q i (s ^^^ g) * (wht X s / 8)) = ?m.166 g
    rw [atom_wht hq X i (mem_range.1 hg), Real.log_mul (hat_pos hq i).ne' (h i (mem_range.1 hi) g (mem_range.1 hg)).ne']]
  --> ⊢ m_coef q i * ((∑ g ∈ range 8, (Real.log (v_hat q i 0) + Real.log (val (v_h q i) X g))) / 8) = …
  simp [sum_add_distrib, ← mul_sum]; /-> ⊢ m_coef q i * ((8 * Real.log (v_hat q i 0) + ∑ x ∈ range 8, Real.log (val (v_h q i) X x)) / 8) = m_coef q i * Real.log (v_hat q i 0) + (m_coef q i * ∑ x ∈ range 8, Real.log (val (v_h q i) X x)) / 8 -/ ring

theorem rEnd_eq (hx : Phys x) : rEnd q (lawOf x) =
    v_const q + (∑ i ∈ range (m_nA q), ∑ g ∈ range 8, m_coef q i * Real.log (val (v_h q i) (mom x) g)) / 8 := by
  rw [funext (lawOf_eq x), rEnd_wht hq fun i _ _ => val_pos hq hx i]

end Val
end
end SG
end

section -- Val.Taylor
/-! `v_taylor` bounds `rEnd` on an affine image of the unit ball of the norm dual to `v_dual` (helper5). -/

namespace SG.Val
open Numerics Finset
set_option maxHeartbeats 100000
set_option autoImplicit false
noncomputable section

abbrev dual (t : ℕ → ℝ) : ℝ := v_dual (t 0) (t 1) (t 2) (t 3) (t 4) (t 5) (t 6)

def InBall (u : ℕ → ℝ) : Prop := ∀ t, |∑ a ∈ range 7, u a * t a| ≤ dual t

theorem dual_mono {t b : ℕ → ℝ} (h : ∀ a < 7, |t a| ≤ |b a|) : dual t ≤ dual b := by
  unfold dual v_dual
  --> ⊢ √(max (t 0 * t 0 + t 1 * t 1 + t 2 * t 2) (t 3 * t 3 + t 4 * t 4 + t 5 * t 5)) + |t 6| ≤ √(max (b 0 * b 0 + b 1 * b 1 + b 2 * b 2) (b 3 * b 3 + b 4 * b 4 + b 5 * b 5)) + |b 6|
  gcongr √(max (?_ + ?_ + ?_) (?_ + ?_ + ?_)) + ?_ <;> simp [← abs_le_iff_mul_self_le, h]

theorem v_wht_eq (n : ℕ) (f : ℕ → ℕ → ℝ) (i : ℕ) {g : ℕ} (hg : g < 8) : v_wht n f i g = wht (f i) g := by
  interval_cases g <;> wht_simp [v_wht, v_fold] <;> ring

theorem floor_le (k : ℕ) (x : ℝ) : 0 < v_floor x k → v_floor x k ≤ x := by
  fun_induction v_floor x k with
  --> ⊢ 0 < 0 → ↑0 ≤ x✝
  | case1 => nofun
  --> h✝¹ : ¬k✝ = 0;  h✝ : x✝ < ↑(2 ^ (k✝ - 1))
  --> ih1✝ : 0 < v_floor x✝ (k✝ - 1) → ↑(v_floor x✝ (k✝ - 1)) ≤ x✝
  --> ⊢ 0 < v_floor x✝ (k✝ - 1) → ↑(v_floor x✝ (k✝ - 1)) ≤ x✝
  | case2 => assumption
  | case3 x k _ h ih =>
    --> h✝ : ¬k = 0;  h : ¬x < ↑(2 ^ (k - 1))
    --> ih : 0 < v_floor (x - ↑(2 ^ (k - 1))) (k - 1) → ↑(v_floor (x - ↑(2 ^ (k - 1))) (k - 1)) ≤ x - ↑(2 ^ (k - 1))
    --> ⊢ 0 < 2 ^ (k - 1) + v_floor (x - ↑(2 ^ (k - 1))) (k - 1) → ↑(2 ^ (k - 1) + v_floor (x - ↑(2 ^ (k - 1))) (k - 1)) ≤ x
    generalize v_floor _ _ = n at *
    --> n : ℕ;  ih : 0 < n → ↑n ≤ x - ↑(2 ^ (k - 1))  ⊢ 0 < 2 ^ (k - 1) + n → ↑(2 ^ (k - 1) + n) ≤ x
    rw [Nat.cast_add]
    --> ⊢ 0 < 2 ^ (k - 1) + n → ↑(2 ^ (k - 1)) + ↑n ≤ x
    obtain rfl | p := n.eq_zero_or_pos
    --> ih : 0 < 0 → ↑0 ≤ x - ↑(2 ^ (k - 1))  ⊢ 0 < 2 ^ (k - 1) + 0 → ↑(2 ^ (k - 1)) + ↑0 ≤ x
    exacts [by simpa using h, fun _ => by linarith [ih p]]

def monom (f : ℕ → ℝ) (e : ℕ) : ℝ := ∏ j ∈ range 15, f j ^ v_dig e j

/-- The 15 linear forms of an atom with the coefficients `h`. -/
def forms (D : ℕ → ℕ → ℝ) (u h : ℕ → ℝ) (j : ℕ) : ℝ :=
  let t (a : ℕ) := ∑ m ∈ range 7, D (m + 1) a * h m
  if j < 7 then h j else if j = 14 then -∑ a ∈ range 7, u a * t a else t (j - 7)

variable [ValFacts] {q e : ℕ} {D : ℕ → ℕ → ℝ} {u : ℕ → ℝ}

omit [ValFacts] in
theorem monom_expand {s : ℕ → ℕ} {v o : ℕ} (hv : v < 15) (ho : o < 8)
    (h : ∀ m < 7, ∀ j < 16, v_dig (s m) j + (if j = v then 1 else 0) = v_dig e j + if j = m + o then 1 else 0) (lt : o + 6 < v)
    {f c : ℕ → ℝ} (k : f v = ∑ m ∈ range 7, c m * f (m + o)) : monom f e = ∑ m ∈ range 7, c m * monom f (s m) := by
  have key {a w : ℕ} (hw : w < 15) (k : ∀ j < 16, v_dig a j + (if j = v then 1 else 0) = v_dig e j + if j = w then 1 else 0) :
      monom f a = f w * ∏ j ∈ range 15, f j ^ (v_dig e j - if j = v then 1 else 0) := by
    rw [show f w = ∏ j ∈ range 15, f j ^ if j = w then 1 else 0 by simp [hw], ← prod_mul_distrib]
    --> ⊢ monom f a = ∏ x ∈ range 15, (f x ^ if x = w then 1 else 0) * f x ^ (v_dig e x - if x = v then 1 else 0)
    refine prod_congr rfl fun j hj => ?_
    --> j : ℕ;  hj : j ∈ range 15
    --> ⊢ f j ^ v_dig a j = (f j ^ if j = w then 1 else 0) * f j ^ (v_dig e j - if j = v then 1 else 0)
    have := h 0 (by simp) v (by omega)
    --> this : (v_dig (s 0) v + if v = v then 1 else 0) = v_dig e v + if v = 0 + o then 1 else 0
    have := k j (by grind)
    --> this : (v_dig a j + if j = v then 1 else 0) = v_dig e j + if j = w then 1 else 0
    rw [← pow_add]; congr 1; clear h k; /-> k : f v = ∑ m ∈ range 7, c m * f (m + o)  ⊢ v_dig a j = (if j = w then 1 else 0) + (v_dig e j - if j = v then 1 else 0) -/ grind
  rw [key hv fun _ _ => rfl, k, sum_mul]
  --> ⊢ ∑ i ∈ range 7, c i * f (i + o) * ∏ j ∈ range 15, f j ^ (v_dig e j - if j = v then 1 else 0) = ∑ m ∈ range 7, c m * monom f (s m)
  exact sum_congr rfl fun m hm => by rw [key (by grind) (h m (mem_range.1 hm)), mul_assoc]

def tensor (q : ℕ) (D : ℕ → ℕ → ℝ) (u : ℕ → ℝ) (w : ℕ → ℕ → ℝ) (e : ℕ) : ℝ := ∑ i ∈ range (m_nA q), ∑ g ∈ range 8,
  m_coef q i * w ((v_dig e 15 - 1) * m_nA q + i) g * monom (forms D u fun m => v_chi g (m + 1) * v_h q i (m + 1)) e

theorem tensor_le (hu : InBall u) (w : ℕ → ℕ → ℝ) {dot : ℕ → ℕ → ℕ → ℝ}
    (hd : ∀ r k, ∀ m < 8, dot r k m = ∑ i ∈ range (m_nA q), v_mono q r i * wht (w (k * m_nA q + i)) m) (he : e < v_nM) :
    (v_dig e 14 = 0 → tensor q D u w e = v_tensor.T D dot e) ∧ |tensor q D u w e| ≤ |v_tensor.T D dot e| := by
  induction e using Nat.strong_induction_on with | _ e ih =>
  --> ih : ∀ m < e, m < v_nM → (v_dig m 14 = 0 → tensor q D u w m = v_tensor.T D dot m) ∧ |tensor q D u w m| ≤ |v_tensor.T D dot m|
  have F := ValFacts.mono e he
  --> F : if e = 0 ∨ v_var e < 7 then v_pure (v_row e) = e ∧ v_par e < 8 ∧ ∀ g < 8, v_dig e (7 + g) = 0 ∧ v_chi (v_par e) g = ∏ j ∈ range 7, v_chi g (j + 1) ^ v_dig e j else (v_var e = 14 ∨ v_var e < 14 ∧ v_dig e 14 = 0) ∧ ∀ m < 7, ∀ j < 16, (v_dig (e - 1 - v_back e m) j + if j = v_var e then 1 else 0) = v_dig e j + if j = m + v_var e / 14 * 7 then 1 else 0
  have eq {a b : ℝ} (h : a = b) : (v_dig e 14 = 0 → a = b) ∧ |a| ≤ |b| := by simp [h]
  rw [v_tensor.T]
  by_cases p : e = 0 ∨ v_var e < 7
  --> p : e = 0 ∨ v_var e < 7  ⊢ (long)
  · rw [if_pos p] at F ⊢
    --> F : v_pure (v_row e) = e ∧ v_par e < 8 ∧ ∀ g < 8, v_dig e (7 + g) = 0 ∧ v_chi (v_par e) g = ∏ j ∈ range 7, v_chi g (j + 1) ^ v_dig e j
    --> ⊢ (v_dig e 14 = 0 → tensor q D u w e = dot (v_row e) (v_dig e 15 - 1) (v_par e)) ∧ |tensor q D u w e| ≤ |dot (v_row e) (v_dig e 15 - 1) (v_par e)|
    rw [hd _ _ _ F.2.1]
    --> ⊢ (v_dig e 14 = 0 → tensor q D u w e = ∑ i ∈ range (m_nA q), v_mono q (v_row e) i * wht (w ((v_dig e 15 - 1) * m_nA q + i)) (v_par e)) ∧ |tensor q D u w e| ≤ |∑ i ∈ range (m_nA q), v_mono q (v_row e) i * wht (w ((v_dig e 15 - 1) * m_nA q + i)) (v_par e)|
    refine eq (sum_congr rfl fun i hi => ?_)
    --> i : ℕ;  hi : i ∈ range (m_nA q)
    --> ⊢ ∑ g ∈ range 8, m_coef q i * w ((v_dig e 15 - 1) * m_nA q + i) g * monom (forms D u fun m => v_chi g (m + 1) * v_h q i (m + 1)) e = …
    rw [v_mono, if_pos (mem_range.1 hi), F.1, wht, mul_sum]
    --> ⊢ … = ∑ i_1 ∈ range 8, (m_coef q i * ∏ j ∈ range 7, v_h q i (j + 1) ^ v_dig e j) * (v_chi (v_par e) i_1 * w ((v_dig e 15 - 1) * m_nA q + i) i_1)
    refine sum_congr rfl fun g hg => ?_
    --> g : ℕ;  hg : g ∈ range 8  ⊢ … = … * (v_chi (v_par e) g * w ((v_dig e 15 - 1) * m_nA q + i) g)
    rw [monom, prod_range_add _ 7 8, prod_eq_one (s := range 8) fun j hj => by rw [(F.2.2 j (mem_range.1 hj)).1, pow_zero],
      (F.2.2 g (mem_range.1 hg)).2, prod_congr rfl fun j hj => by rw [forms, if_pos (mem_range.1 hj), mul_pow], prod_mul_distrib]
    --> ⊢ … * (((∏ x ∈ range 7, v_chi g (x + 1) ^ v_dig e x) * ∏ x ∈ range 7, v_h q i (x + 1) ^ v_dig e x) * 1) = … * ((∏ j ∈ range 7, v_chi g (j + 1) ^ v_dig e j) * w ((v_dig e 15 - 1) * m_nA q + i) g)
    ring
  --> p : ¬(e = 0 ∨ v_var e < 7)  ⊢ (long)
  rw [if_neg p] at F ⊢
  --> F : (v_var e = 14 ∨ v_var e < 14 ∧ v_dig e 14 = 0) ∧ ∀ m < 7, ∀ j < 16, (v_dig (e - 1 - v_back e m) j + if j = v_var e then 1 else 0) = v_dig e j + if j = m + v_var e / 14 * 7 then 1 else 0
  --> ⊢ (long)
  replace ih (m : ℕ) := ih (e - 1 - v_back e m) (by omega) (by omega)
  --> ih : ∀ (m : ℕ), (v_dig (e - 1 - v_back e m) 14 = 0 → tensor q D u w (e - 1 - v_back e m) = v_tensor.T D dot (e - 1 - v_back e m)) ∧ |tensor q D u w (e - 1 - v_back e m)| ≤ |v_tensor.T D dot (e - 1 - v_back e m)|
  --> ⊢ (long)
  obtain ⟨V, F⟩ := F
  --> V : v_var e = 14 ∨ v_var e < 14 ∧ v_dig e 14 = 0
  --> F : ∀ m < 7, ∀ j < 16, (v_dig (e - 1 - v_back e m) j + if j = v_var e then 1 else 0) = v_dig e j + if j = m + v_var e / 14 * 7 then 1 else 0
  --> ⊢ (long)
  have key (c : ℕ → ℝ) (k : ∀ h, forms D u h (v_var e) = ∑ m ∈ range 7, c m * forms D u h (m + v_var e / 14 * 7)) :
      tensor q D u w e = ∑ m ∈ range 7, c m * tensor q D u w (e - 1 - v_back e m) := by
    simp only [tensor, monom_expand (by omega) (by omega) F (by omega) (k _), mul_sum, sum_comm (t := range 7)]
    --> ⊢ ∑ y ∈ range 7, ∑ x ∈ range (m_nA q), ∑ x_1 ∈ range 8, m_coef q x * w ((v_dig e 15 - 1) * m_nA q + x) x_1 * (c y * monom (forms D u fun m => v_chi x_1 (m + 1) * v_h q x (m + 1)) (e - 1 - v_back e y)) = ∑ m ∈ range 7, ∑ x ∈ range (m_nA q), ∑ i ∈ range 8, c m * (m_coef q x * w ((v_dig (e - 1 - v_back e m) 15 - 1) * m_nA q + x) i * monom (forms D u fun m => v_chi i (m + 1) * v_h q x (m + 1)) (e - 1 - v_back e m))
    refine sum_congr rfl fun m hm => ?_
    --> m : ℕ;  hm : m ∈ range 7
    --> ⊢ ∑ x ∈ range (m_nA q), ∑ x_1 ∈ range 8, … * (c m * monom … (e - 1 - v_back e m)) = …
    have := F m (mem_range.1 hm) 15 (by simp)
    --> this : (v_dig (e - 1 - v_back e m) 15 + if 15 = v_var e then 1 else 0) = v_dig e 15 + if 15 = m + v_var e / 14 * 7 then 1 else 0
    rw [if_neg (by omega), if_neg (by have := mem_range.1 hm; omega), add_left_inj] at this
    --> this : v_dig (e - 1 - v_back e m) 15 = v_dig e 15
    simp only [this, mul_left_comm]
  split_ifs with v
  --> v : v_var e = 14  ⊢ (long)
  · refine ⟨fun z => by simpa [v, z] using F 0 (by simp) 14, ?_⟩
    --> ⊢ |tensor q D u w e| ≤ |v_dual (v_tensor.T D dot (e - 1 - v_back e 0)) (v_tensor.T D dot (e - 1 - v_back e 1)) (v_tensor.T D dot (e - 1 - v_back e 2)) (v_tensor.T D dot (e - 1 - v_back e 3)) (v_tensor.T D dot (e - 1 - v_back e 4)) (v_tensor.T D dot (e - 1 - v_back e 5)) (v_tensor.T D dot (e - 1 - v_back e 6))|
    rw [key (-u) fun h => by rw [v]; wht_simp [forms, Nat.reduceLT, Pi.neg_apply]; /-> h : ℕ → ℝ  ⊢ (long) -/ ring]
    --> ⊢ |∑ m ∈ range 7, (-u) m * tensor q D u w (e - 1 - v_back e m)| ≤ …
    simpa using ((hu _).trans (dual_mono fun a _ => (ih a).2)).trans (le_abs_self _)
  --> v : ¬v_var e = 14
  --> ⊢ (v_dig e 14 = 0 → tensor q D u w e = ∑ m ∈ range 7, D (m + 1) (v_var e - 7) * v_tensor.T D dot (e - 1 - v_back e m)) ∧ |tensor q D u w e| ≤ |∑ m ∈ range 7, D (m + 1) (v_var e - 7) * v_tensor.T D dot (e - 1 - v_back e m)|
  obtain ⟨lt, z⟩ := V.resolve_left v
  --> lt : v_var e < 14;  z : v_dig e 14 = 0
  rw [Nat.div_eq_of_lt lt] at key F
  --> F : ∀ m < 7, ∀ j < 16, … = v_dig e j + if j = m + 0 * 7 then 1 else 0
  --> key : ∀ (c : ℕ → ℝ), (∀ (h : ℕ → ℝ), forms D u h (v_var e) = ∑ m ∈ range 7, c m * forms D u h (m + 0 * 7)) → …
  refine eq ((key (fun m => D (m + 1) (v_var e - 7)) fun h => ?_).trans (sum_congr rfl fun m hm => ?_))
  --> h : ℕ → ℝ  ⊢ forms D u h (v_var e) = ∑ m ∈ range 7, D (m + 1) (v_var e - 7) * forms D u h (m + 0 * 7)
  · rw [forms, if_neg (by omega), if_neg v]
    --> ⊢ (fun a => ∑ m ∈ range 7, D (m + 1) a * h m) (v_var e - 7) = …
    exact sum_congr rfl fun m hm => by simp [forms, mem_range.1 hm]
  --> m : ℕ;  hm : m ∈ range 7  ⊢ D (m + 1) (v_var e - 7) * tensor q D u w (e - 1 - v_back e m) = …
  · have := F m (mem_range.1 hm) 14
    --> this : 14 < 16 → (v_dig (e - 1 - v_back e m) 14 + if 14 = v_var e then 1 else 0) = v_dig e 14 + if 14 = m + 0 * 7 then 1 else 0
    rw [(ih m).1 (by clear key F ih; /-> ⊢ v_dig (e - 1 - v_back e m) 14 = 0 -/ grind)]

theorem v_tensor_ge (hu : InBall u) (w : ℕ → ℕ → ℝ) (n : ℕ) {N : ℕ} (hN : N < 6) :
    ∑ i ∈ range (m_nA q), ∑ g ∈ range 8, ∑ k ∈ range (N + 1), m_coef q i * w (k * m_nA q + i) g *
      forms D u (fun m => v_chi g (m + 1) * v_h q i (m + 1)) 14 ^ (k + 1) / (k + 1) ≤ v_tensor q N D (v_wht n w) := by
  simp only [sum_comm (t := range (N + 1)), ← sum_div]
  --> ⊢ ∑ x ∈ range (N + 1), (∑ i ∈ range (m_nA q), ∑ i_1 ∈ range 8, m_coef q i * w (x * m_nA q + i) i_1 * forms D u (fun m => v_chi i_1 (m + 1) * v_h q i (m + 1)) 14 ^ (x + 1)) / (↑x + 1) ≤ v_tensor q N D (v_wht n w)
  refine sum_le_sum fun k hk => ?_
  --> k : ℕ;  hk : k ∈ range (N + 1)
  --> ⊢ (∑ i ∈ range (m_nA q), ∑ i_1 ∈ range 8, m_coef q i * w (k * m_nA q + i) i_1 * … ^ (k + 1)) / (↑k + 1) ≤ |v_tensor.T D (fun r k m => ∑ i ∈ range (m_nA q), v_mono q r i * v_wht n w (k * m_nA q + i) m) (v_top k)| / ↑(k + 1)
  obtain ⟨lt, e⟩ := ValFacts.top k (by grind)
  --> lt : v_top k < v_nM;  e : ∀ j < 16, v_dig (v_top k) j = if j < 14 then 0 else k + 1
  grw [← (tensor_le (q := q) hu w (fun r k m hm => by simp only [v_wht_eq _ _ _ hm]) lt).2, ← le_abs_self]
  --> ⊢ … ≤ tensor q D u w (v_top k) / ↑(k + 1)
  have (f : ℕ → ℝ) : monom f (v_top k) = f 14 ^ (k + 1) := by simp [monom, prod_range_succ, e]
  simp [tensor, this, e]

theorem least_le (hq : q < m_K * m_K) {x : Mat} (hx : Phys x) {i g : ℕ} (hi : i < m_nA q) (hg : g < 8) :
    v_least q i ≤ val (v_h q i) (mom x) g := by
  rw [← mul_le_mul_iff_right₀ (hat_pos hq i), ← atom_dot hq x i hg, mul_comm, ← mul_one (_ * _), ← sum_lawOf x, mul_sum]
  --> ⊢ ∑ i_1 ∈ range 8, v_least q i * v_hat q i 0 * lawOf x i_1 ≤ ∑ s ∈ range 8, m_atom q i (s ^^^ g) * lawOf x s
  gcongr with s hs
  --> s : ℕ;  hs : s ∈ range 8  ⊢ 0 ≤ lawOf x s
  exacts [(hx.pos s (mem_range.1 hs)).le, (ValFacts.least q hq i hi).2 _ (Nat.xor_lt_two_pow (n := 3) (mem_range.1 hs) hg)]

theorem v_taylor_below (hq : q < m_K * m_K) {x : Mat} (hx : Phys x) {X : ℕ → ℝ} (hu : InBall u) (h0 : mom x 0 = X 0)
    (h : ∀ m < 7, mom x (m + 1) - X (m + 1) = ∑ a ∈ range 7, u a * D (m + 1) a) : Below 48 (v_taylor q X D) (rEnd q (lawOf x)) := by
  unfold v_taylor
  extract_lets n bar eta N Y far weight R
  --> n : ℕ;  bar eta : ℕ → ℝ;  N : ℕ;  Y : ℕ → ℕ → ℝ;  far : ℕ → ℝ → ℝ;  weight : ℕ → ℕ → ℝ → ℝ;  R : ℝ
  --> ⊢ Below 48 (if (∑ i ∈ range n, ∑ g ∈ range 8, if 0 < Y i g then 0 else 1) = 0 then v_floor ((v_const q + (∑ i ∈ range n, m_coef q i * Real.log (∏ g ∈ range 8, Y i g) - R) / 8 + 1 / 128) * 281474976710656) 48 else 0) (rEnd q (lawOf x))
  refine .ite fun pos p => ?_
  --> pos : (∑ i ∈ range n, ∑ g ∈ range 8, if 0 < Y i g then 0 else 1) = 0
  --> p : 0 < v_floor ((v_const q + (∑ i ∈ range n, m_coef q i * Real.log (∏ g ∈ range 8, Y i g) - R) / 8 + 1 / 128) * 281474976710656) 48
  --> ⊢ ↑(v_floor … 48) / 2 ^ 48 - 1 / 128 ≤ rEnd q (lawOf x)
  grw [floor_le _ _ p, rEnd_eq hq hx]
  --> ⊢ … * 281474976710656 / 2 ^ 48 - 1 / 128 ≤ v_const q + (∑ i ∈ range (m_nA q), ∑ g ∈ range 8, m_coef q i * Real.log (val (v_h q i) (mom x) g)) / 8
  clear p
  replace pos : ∀ i < n, ∀ g < 8, 0 < Y i g := by simpa using pos
  suffices ∑ i ∈ range n, m_coef q i * Real.log (∏ g ∈ range 8, Y i g) - R ≤
    ∑ i ∈ range (m_nA q), ∑ g ∈ range 8, m_coef q i * Real.log (val (v_h q i) (mom x) g) by linear_combination this / 8
  refine (sub_le_sub_left (v_tensor_ge hu _ _ (by omega)) _).trans ?_
  --> ⊢ … - ∑ i ∈ range (m_nA q), ∑ g ∈ range 8, ∑ k ∈ range (N + 1), m_coef q i * weight ((k * m_nA q + i) / n) ((k * m_nA q + i) % n) (Y ((k * m_nA q + i) % n) g) * forms D u (fun m => v_chi g (m + 1) * v_h q i (m + 1)) 14 ^ (k + 1) / (↑k + 1) ≤ …
  rw [← sum_sub_distrib]
  --> ⊢ ∑ x ∈ range n, (m_coef q x * Real.log (∏ g ∈ range 8, Y x g) - ∑ g ∈ range 8, ∑ k ∈ range (N + 1), m_coef q x * weight ((k * m_nA q + x) / n) ((k * m_nA q + x) % n) (Y ((k * m_nA q + x) % n) g) * forms D u (fun m => v_chi g (m + 1) * v_h q x (m + 1)) 14 ^ (k + 1) / (↑k + 1)) ≤ …
  gcongr with i hi
  --> i : ℕ;  hi : i ∈ range n
  --> ⊢ m_coef q i * Real.log (∏ g ∈ range 8, Y i g) - ∑ g ∈ range 8, ∑ k ∈ range (N + 1), m_coef q i * weight ((k * m_nA q + i) / n) ((k * m_nA q + i) % n) (Y ((k * m_nA q + i) % n) g) * forms D u (fun m => v_chi g (m + 1) * v_h q i (m + 1)) 14 ^ (k + 1) / (↑k + 1) ≤ …
  replace hi := mem_range.1 hi
  --> hi : i < n
  rw [Real.log_prod fun g hg => (pos i hi g (mem_range.1 hg)).ne', mul_sum, ← sum_sub_distrib]
  --> ⊢ ∑ x ∈ range 8, (m_coef q i * Real.log (Y i x) - ∑ k ∈ range (N + 1), m_coef q i * weight ((k * m_nA q + i) / n) ((k * m_nA q + i) % n) (Y ((k * m_nA q + i) % n) x) * forms D u (fun m => v_chi x (m + 1) * v_h q i (m + 1)) 14 ^ (k + 1) / (↑k + 1)) ≤ …
  gcongr with g hg
  --> g : ℕ;  hg : g ∈ range 8
  --> ⊢ m_coef q i * Real.log (Y i g) - ∑ k ∈ range (N + 1), m_coef q i * weight ((k * m_nA q + i) / n) ((k * m_nA q + i) % n) (Y ((k * m_nA q + i) % n) g) * forms D u (fun m => v_chi g (m + 1) * v_h q i (m + 1)) 14 ^ (k + 1) / (↑k + 1) ≤ …
  replace hg := mem_range.1 hg
  --> hg : g < 8
  have e : Y i g = val (v_h q i) X g := v_wht_eq _ _ _ hg
  have d : |val (v_h q i) (mom x) g - Y i g| ≤ eta i := e ▸ val_dist h0 (fun m hm => h m hm ▸ hu _) _ g
  have f : forms D u (fun m => v_chi g (m + 1) * v_h q i (m + 1)) 14 = Y i g - val (v_h q i) (mom x) g := by
    rw [e, ← neg_sub, val_sub h0, sum_congr rfl fun m hm => by rw [h m (mem_range.1 hm), mul_sum], sum_comm]
    --> ⊢ … = -∑ y ∈ range 7, ∑ x ∈ range 7, v_chi g (x + 1) * v_h q i (x + 1) * (u y * D (x + 1) y)
    simp [forms, mul_sum, mul_comm, mul_assoc]
  refine le_trans (le_of_eq ?_) (mul_log_ge (b := far i (Y i g)) (pos i hi g hg) (val_pos hq hx i hg) (N := N) ⟨_, rfl⟩ ?_)
  --> ⊢ … = m_coef q i * Real.log (Y i g) - ∑ k ∈ range (N + 1), m_coef q i * (1 / (Y i g ^ k * if k = N then far i (Y i g) else Y i g)) * (Y i g - val (v_h q i) (mom x) g) ^ (k + 1) / (↑k + 1)
  · simp only [f, weight, n, add_comm _ i, Nat.add_mul_div_right _ _ hi.pos, Nat.div_eq_of_lt hi,
      Nat.add_mul_mod_self_right, Nat.mod_eq_of_lt hi, zero_add]
  --> ⊢ if 0 < m_coef q i then 0 < far i (Y i g) ∧ far i (Y i g) ≤ min (Y i g) (val (v_h q i) (mom x) g) else max (Y i g) (val (v_h q i) (mom x) g) ≤ far i (Y i g)
  rw [abs_le] at d
  --> d : -eta i ≤ val (v_h q i) (mom x) g - Y i g ∧ val (v_h q i) (mom x) g - Y i g ≤ eta i
  simp only [far]
  --> ⊢ if 0 < m_coef q i then (0 < if 0 < m_coef q i then min (Y i g) (max (Y i g - eta i) (v_least q i)) else Y i g + eta i) ∧ (if 0 < m_coef q i then min (Y i g) (max (Y i g - eta i) (v_least q i)) else Y i g + eta i) ≤ … else … ≤ if 0 < m_coef q i then min (Y i g) (max (Y i g - eta i) (v_least q i)) else Y i g + eta i
  split_ifs
  --> h✝ : 0 < m_coef q i
  --> ⊢ 0 < min (Y i g) (max (Y i g - eta i) (v_least q i)) ∧ min (Y i g) (max (Y i g - eta i) (v_least q i)) ≤ min (Y i g) (val (v_h q i) (mom x) g)
  · exact ⟨lt_min (pos i hi g hg) (lt_max_of_lt_right (ValFacts.least q hq i hi).1),
      min_le_min_left _ (max_le (by linarith only [d.1]) (least_le hq hx hi hg))⟩
  --> h✝ : ¬0 < m_coef q i  ⊢ max (Y i g) (val (v_h q i) (mom x) g) ≤ Y i g + eta i
  · apply max_le <;> linarith only [d.1, d.2]

end
end SG.Val
end

section -- Val.Ball
/-! `v_r3_below`: the slow bound on a matrix ball (helper5). The antisymmetric contractions of size 4 are the convex hull of the
self-dual and the anti-self-dual unit balls. -/

namespace SG.Val
open Numerics Finset Matrix
set_option maxHeartbeats 100000
set_option autoImplicit false
noncomputable section

def skew (x : Mat) : Matrix (Fin 4) (Fin 4) ℝ :=
  !![0, x 0 1, x 0 2, x 0 3; -x 0 1, 0, x 1 2, x 1 3; -x 0 2, -x 1 2, 0, x 2 3; -x 0 3, -x 1 3, -x 2 3, 0]

def coord (U : Mat) (a : ℕ) : ℝ :=
  [U 0 1 + U 2 3, U 0 2 - U 1 3, U 0 3 + U 1 2, U 0 1 - U 2 3, U 0 2 + U 1 3, U 0 3 - U 1 2, 2 * pfaff U].getD a 0 / 2

theorem inBall_of {u : ℕ → ℝ} {p n : ℝ} (p0 : 0 ≤ p) (n0 : 0 ≤ n) (h : p + n ≤ 1) (hp : p ^ 2 = u 0 ^ 2 + u 1 ^ 2 + u 2 ^ 2)
    (hn : n ^ 2 = u 3 ^ 2 + u 4 ^ 2 + u 5 ^ 2) (e : u 6 = (p + n) * (p - n)) : InBall u := fun t => by
  --> ⊢ |∑ a ∈ range 7, u a * t a| ≤ dual t
  have cs {a b c p M x y z : ℝ} (p0 : 0 ≤ p) (e : p ^ 2 = a ^ 2 + b ^ 2 + c ^ 2) (k : x * x + y * y + z * z ≤ M) :
      |a * x + b * y + c * z| ≤ p * √M := by
    grw [← Real.sqrt_sq p0, ← Real.sqrt_mul (sq_nonneg p), ← k, e]
    --> ⊢ |a * x + b * y + c * z| ≤ √((a ^ 2 + b ^ 2 + c ^ 2) * (x * x + y * y + z * z))
    exact Real.abs_le_sqrt (by linear_combination sq_nonneg (a * y - b * x) + sq_nonneg (a * z - c * x) + sq_nonneg (b * z - c * y))
  have : |u 6| ≤ 1 := by grw [e, abs_mul, abs_sub, abs_add_le, abs_of_nonneg p0, abs_of_nonneg n0, h, one_mul, h]
  simp only [sum_range_succ _ 6, sum_range_add _ 3 3]
  --> ⊢ |∑ a ∈ range 3, u a * t a + ∑ x ∈ range 3, u (3 + x) * t (3 + x) + u 6 * t 6| ≤ dual t
  simp only [sum_range_succ, sum_range_zero, zero_add]
  --> ⊢ |u 0 * t 0 + u 1 * t 1 + u 2 * t 2 + (u (3 + 0) * t (3 + 0) + u (3 + 1) * t (3 + 1) + u (3 + 2) * t (3 + 2)) + u 6 * t 6| ≤ dual t
  grw [abs_add_three, cs p0 hp (le_max_left _ (t 3 * t 3 + t 4 * t 4 + t 5 * t 5)),
    cs n0 hn (le_max_right (t 0 * t 0 + t 1 * t 1 + t 2 * t 2) _), ← add_mul, h, abs_mul, this]
  --> ⊢ 1 * √(max (t 0 * t 0 + t 1 * t 1 + t 2 * t 2) (t 3 * t 3 + t 4 * t 4 + t 5 * t 5)) + 1 * |t 6| ≤ dual t
  simp [dual, v_dual]

theorem inBall_coord {U : Mat} (h : ∀ a, a ᵥ* skew U ⬝ᵥ a ᵥ* skew U ≤ a ⬝ᵥ a) : InBall (coord U) := by
  have ex (a b c : ℝ) : ∃ p, 0 ≤ p ∧ p ^ 2 = a ^ 2 + b ^ 2 + c ^ 2 := ⟨_, Real.sqrt_nonneg _, Real.sq_sqrt (by positivity)⟩
  obtain ⟨p, p0, hp⟩ := ex (coord U 0) (coord U 1) (coord U 2)
  --> p : ℝ;  p0 : 0 ≤ p;  hp : p ^ 2 = coord U 0 ^ 2 + coord U 1 ^ 2 + coord U 2 ^ 2
  obtain ⟨n, n0, hn⟩ := ex (coord U 3) (coord U 4) (coord U 5)
  --> n : ℝ;  n0 : 0 ≤ n;  hn : n ^ 2 = coord U 3 ^ 2 + coord U 4 ^ 2 + coord U 5 ^ 2
  refine inBall_of p0 n0 ?_ hp hn ?_ <;> simp [coord, pfaff] at hp hn ⊢
  swap; /-> hp : p ^ 2 = ((U 0 1 + U 2 3) / 2) ^ 2 + ((U 0 2 - U 1 3) / 2) ^ 2 + ((U 0 3 + U 1 2) / 2) ^ 2;  hn : n ^ 2 = ((U 0 1 - U 2 3) / 2) ^ 2 + ((U 0 2 + U 1 3) / 2) ^ 2 + ((U 0 3 - U 1 2) / 2) ^ 2  ⊢ U 0 1 * U 2 3 - U 0 2 * U 1 3 + U 0 3 * U 1 2 = (p + n) * (p - n) -/ linear_combination hn - hp
  --> hp : p ^ 2 = ((U 0 1 + U 2 3) / 2) ^ 2 + ((U 0 2 - U 1 3) / 2) ^ 2 + ((U 0 3 + U 1 2) / 2) ^ 2
  --> hn : n ^ 2 = ((U 0 1 - U 2 3) / 2) ^ 2 + ((U 0 2 + U 1 3) / 2) ^ 2 + ((U 0 3 - U 1 2) / 2) ^ 2
  --> ⊢ p + n ≤ 1
  have k (s t : ℝ) : 4 * s * t * p ^ 2 * n ^ 2 ≤ (1 - p ^ 2 - n ^ 2) * (s ^ 2 + t ^ 2 * p ^ 2 * n ^ 2) := by
    replace h (a b c d : ℝ) := h ![a, b, c, d]
    --> h : ∀ (a b c d : ℝ), ![a, b, c, d] ᵥ* skew U ⬝ᵥ ![a, b, c, d] ᵥ* skew U ≤ ![a, b, c, d] ⬝ᵥ ![a, b, c, d]
    simp [skew] at h
    --> h : ∀ (a b c d : ℝ), (-(b * U 0 1) + (-(c * U 0 2) + -(d * U 0 3))) * (-(b * U 0 1) + (-(c * U 0 2) + -(d * U 0 3))) + ((a * U 0 1 + (-(c * U 1 2) + -(d * U 1 3))) * (a * U 0 1 + (-(c * U 1 2) + -(d * U 1 3))) + ((a * U 0 2 + (b * U 1 2 + -(d * U 2 3))) * (a * U 0 2 + (b * U 1 2 + -(d * U 2 3))) + (a * U 0 3 + (b * U 1 3 + c * U 2 3)) * (a * U 0 3 + (b * U 1 3 + c * U 2 3)))) ≤ a * a + (b * b + (c * c + d * d))
    let B := (s - t / 2 * (p ^ 2 + n ^ 2)) • 1 - (t / 2) • (skew U * skew U)
    replace h := sum_le_sum (s := univ) fun i _ => h (B i 0) (B i 1) (B i 2) (B i 3)
    simp [B, skew, Fin.sum_univ_four] at h
    rw [hp, hn] at h ⊢
    linear_combination h / 4
  rw [← sq_le_one_iff₀ (by positivity)]
  --> ⊢ (p + n) ^ 2 ≤ 1
  obtain z | z := (mul_nonneg p0 n0).eq_or_lt
  --> z : 0 = p * n
  · linear_combination k 1 0 - 2 * z
  --> z : 0 < p * n
  · exact le_of_mul_le_mul_left (by linear_combination k (p * n) 1 / 2) (pow_pos z 2)

theorem exists_unit {E : Mat} {R : Matrix (Fin 4) (Fin 4) ℝ} (hR : IsUnit R.det)
    (h : ∀ a b, 2 * (a ᵥ* skew E ⬝ᵥ b) ≤ a ᵥ* R ⬝ᵥ a ᵥ* R + b ᵥ* R ⬝ᵥ b ᵥ* R) :
    ∃ U, InBall (coord U) ∧ skew E = R * skew U * Rᵀ := by
  have ex (V : Matrix (Fin 4) (Fin 4) ℝ) (h : Vᵀ = -V) : ∃ U, skew U = V := by
    have a (i j : Fin 4) : -V i j = V j i := congrFun₂ h.symm i j
    have d (i : Fin 4) : V i i = 0 := by linarith only [a i i]
    exact ⟨fun i j => V (.ofNat 4 i) (.ofNat 4 j), by simp [skew, ← Matrix.ext_iff, Fin.forall_fin_succ, a, d, ↓Fin.ofNat]⟩
  have : (skew E)ᵀ = -skew E := by simp [skew, ← Matrix.ext_iff, Fin.forall_fin_succ]
  obtain ⟨U, e⟩ := ex (R⁻¹ * skew E * R⁻¹ᵀ) (by simp [this, mul_assoc])
  --> U : Mat;  e : skew U = R⁻¹ * skew E * R⁻¹ᵀ
  refine ⟨U, inBall_coord fun a => ?_, by simp [e, mul_assoc, ← transpose_mul, mul_nonsing_inv _ hR, mul_nonsing_inv_cancel_left _ _ hR]⟩
  --> a : Fin 4 → ℝ  ⊢ a ᵥ* skew U ⬝ᵥ a ᵥ* skew U ≤ a ⬝ᵥ a
  have := h (a ᵥ* R⁻¹) (a ᵥ* skew U ᵥ* R⁻¹)
  --> this : 2 * a ᵥ* R⁻¹ ᵥ* skew E ⬝ᵥ a ᵥ* skew U ᵥ* R⁻¹ ≤ a ᵥ* R⁻¹ ᵥ* R ⬝ᵥ a ᵥ* R⁻¹ ᵥ* R + a ᵥ* skew U ᵥ* R⁻¹ ᵥ* R ⬝ᵥ a ᵥ* skew U ᵥ* R⁻¹ ᵥ* R
  conv_lhs at this => rw [← mulVec_transpose _ (a ᵥ* skew U), dotProduct_mulVec, vecMul_vecMul a, vecMul_vecMul, ← e]
  --> this : 2 * a ᵥ* skew U ⬝ᵥ a ᵥ* skew U ≤ …
  simp only [vecMul_vecMul _ R⁻¹, nonsing_inv_mul _ hR, vecMul_one] at this
  --> this : 2 * a ᵥ* skew U ⬝ᵥ a ᵥ* skew U ≤ a ⬝ᵥ a + a ᵥ* skew U ⬝ᵥ a ᵥ* skew U
  linarith only [this]

variable [ValFacts] {q s : ℕ} {x : Mat}

theorem v_frame_below (hq : q < m_K * m_K) (hx : Phys x) {C R : Mat} (z : R 0 1 = 0 ∧ R 0 2 = 0 ∧ R 0 3 = 0 ∧ R 1 2 = 0 ∧ R 1 3 = 0 ∧ R 2 3 = 0)
    {d : ℝ} (hd : d ≠ 0) (e : d = R 0 0 * R 1 1 * R 2 2 * R 3 3) {M : Matrix (Fin 4) (Fin 4) ℝ} (hM : M = of fun i j => R i.1 j.1)
    (h : ∀ a b, 2 * (a ᵥ* skew (x - C) ⬝ᵥ b) ≤ a ᵥ* M ⬝ᵥ a ᵥ* M + b ᵥ* M ⬝ᵥ b ᵥ* M) : Below 48 (v_frame q C R d) (rEnd q (lawOf x)) := by
  have : M.det = d := by
    rw [det_of_isLowerTriangular M (show ∀ i j, i < j → M i j = 0 by simp [Fin.forall_fin_succ, hM, z])]
    --> ⊢ ∏ i, M i i = d
    simp [hM, e, Fin.prod_univ_four]
  obtain ⟨U, hU, k⟩ := exists_unit (this ▸ hd.isUnit) h
  --> U : Mat;  hU : InBall (coord U);  k : skew (x - C) = M * skew U * Mᵀ
  replace k (i j : Fin 4) : skew (x - C) i j = ∑ l, (∑ m : Fin 4, R i m * skew U m l) * R j l := by simp [k, hM, mul_apply]
  replace k := And.intro (And.intro (k 0 1) (k 0 2)) (And.intro (And.intro (k 0 3) (k 1 2)) (And.intro (k 1 3) (k 2 3)))
  --> k : (skew (x - C) 0 1 = ∑ l, (∑ m, R ↑0 ↑m * skew U m l) * R ↑1 ↑l ∧ skew (x - C) 0 2 = ∑ l, (∑ m, R ↑0 ↑m * skew U m l) * R ↑2 ↑l) ∧ (skew (x - C) 0 3 = ∑ l, (∑ m, R ↑0 ↑m * skew U m l) * R ↑3 ↑l ∧ skew (x - C) 1 2 = ∑ l, (∑ m, R ↑1 ↑m * skew U m l) * R ↑2 ↑l) ∧ skew (x - C) 1 3 = ∑ l, (∑ m, R ↑1 ↑m * skew U m l) * R ↑3 ↑l ∧ skew (x - C) 2 3 = ∑ l, (∑ m, R ↑2 ↑m * skew U m l) * R ↑3 ↑l
  simp [skew, Fin.sum_univ_four, z, sub_eq_iff_eq_add] at k
  rw [v_frame]
  refine v_taylor_below hq hx hU (by simp [mom]) fun m hm => ?_
  --> m : ℕ;  hm : m < 7  ⊢ (long)
  interval_cases m <;> simp [sum_range_succ, mom, pfaff, coord, k, z, e] <;> ring

theorem _root_.SG.v_r3_below (hq : q < m_K * m_K) (hx : Phys x) {L : ℕ → ℕ → ℕ} (h : Kern.Near s L x) :
    Below 48 (v_r3 q s L) (rEnd q (lawOf x)) := by
  rw [v_r3, v_ball.eq, show v_num = Kern.num from rfl]
  --> ⊢ Below 48 (v_ball' q (Kern.num s (L 0 0)) (Kern.num s (L 0 1)) (Kern.num s (L 0 2)) (Kern.num s (L 0 3)) (Kern.num s (L 1 0)) (Kern.num s (L 1 1)) (Kern.num s (L 1 2)) (Kern.num s (L 1 3)) (Kern.num s (L 2 0)) (Kern.num s (L 2 1)) (Kern.num s (L 2 2)) (Kern.num s (L 2 3)) (Kern.num s (L 3 0)) (Kern.num s (L 3 1)) (Kern.num s (L 3 2)) (Kern.num s (L 3 3))) (rEnd q (lawOf x))
  unfold v_ball'
  generalize he : (1 : ℝ) / (10 ^ 18 : ℕ) = ε
  --> ε : ℝ;  he : 1 / ↑(10 ^ 18) = ε  ⊢ (long)
  replace he : 0 ≤ ε := he ▸ by positivity
  extract_lets r00 r10 r11 r20 r21 r22 r30 r31 r32 r33 det go
  --> r00 r10 r11 r20 r21 r22 r30 r31 r32 r33 det : ℝ;  go : ℕ
  --> ⊢ Below 48 (if 0 < r00 ∧ 0 < r11 ∧ 0 < r22 ∧ 0 < r33 then go else 0) (rEnd q (lawOf x))
  refine .ite fun ⟨p0, p1, p2, p3⟩ => v_frame_below hq hx (by simp) (by positivity) (by simp [det]) rfl fun a b => ?_
  --> x✝ : 0 < r00 ∧ 0 < r11 ∧ 0 < r22 ∧ 0 < r33;  p0 : 0 < r00;  p1 : 0 < r11;  p2 : 0 < r22;  p3 : 0 < r33
  --> a b : Fin 4 → ℝ  ⊢ (long)
  have sq {y : ℝ} (h : 0 < √(y + ε)) : y = √(y + ε) ^ 2 - ε := by simp [(Real.sqrt_pos.1 h).le]
  have dv {y z : ℝ} (h : 0 < z) : y = y / z * z := by field_simp
  have e : _ = r00 ^ 2 - ε ∧ _ = r11 ^ 2 - ε ∧ _ = r22 ^ 2 - ε ∧ _ = r33 ^ 2 - ε ∧
      _ = r10 * _ ∧ _ = r20 * _ ∧ _ = r30 * _ ∧ _ = r21 * _ ∧ _ = r31 * _ ∧ _ = r32 * _ :=
    ⟨sq p0, sq p1, sq p2, sq p3, dv p0, dv p0, dv p0, dv p1, dv p1, dv p2⟩
  clear go det
  clear_value *
  simp only [sub_eq_iff_eq_add] at e
  replace h := h (fun i => a (.ofNat 4 i)) fun i => b (.ofNat 4 i)
  --> h : 2 * ∑ j ∈ range 4, ∑ i ∈ range j, (x i j - Kern.num s (L i j)) * (a (Fin.ofNat 4 i) * b (Fin.ofNat 4 j) - a (Fin.ofNat 4 j) * b (Fin.ofNat 4 i)) ≤ ∑ i ∈ range 4, ∑ j ∈ range 4, Kern.num s (L (max i j) (min i j)) * (a (Fin.ofNat 4 i) * a (Fin.ofNat 4 j) + b (Fin.ofNat 4 i) * b (Fin.ofNat 4 j))
  --> ⊢ (long)
  simp [sum_range_succ, e] at h
  simp [skew, vecMul, dotProduct, Fin.sum_univ_four]
  linear_combination h + (a 0 ^ 2 + a 1 ^ 2 + a 2 ^ 2 + a 3 ^ 2 + b 0 ^ 2 + b 1 ^ 2 + b 2 ^ 2 + b 3 ^ 2) * he

end
end SG.Val
end

section -- Cert.Direct
/-! The leaf's last resort is a lower bound (helper3). -/

namespace SG.Cert
open Numerics Kern Win
set_option maxHeartbeats 100000
set_option autoImplicit false

variable {g c i k a b : ℕ} {D : Dis} {w : ℕ → ℕ} {x : Dis → Mat} {r : ℝ}

theorem pick_step (h : Nat.succ k ≤ i → a = w i) (le : k ≤ i) : (if i ≤ k then w k else a) = w i := by
  split_ifs with e; /-> e : i ≤ k  ⊢ w k = w i -/ exacts [by rw [le.antisymm e], h (not_le.1 e)]

theorem lo_low (h : Lo a r) (b k : ℕ) : Lo ((a + b * k) % k) r :=
  le_trans (by gcongr; simp [Nat.mod_le]) h

variable [DirectFacts] (M : Mixes x)
include M

theorem lo_zero : Lo 0 (reward x D) := Lo.mono (Bound.top_le (D.pair_lt 0) (.law (M.phys _))) (Nat.zero_le _)

theorem value_lo {L : ℕ → ℕ → ℕ} (h : Near 28 L (x D)) : Lo (d_value (D.pair 0) L % 4294967296) (reward x D) := by
  have k := v_r3_below (D.pair_lt 0) (M.phys D) h
  --> k : Below 48 (v_r3 (D.pair 0) 28 L) (rEnd (D.pair 0) (lawOf (x D)))
  rw [d_value, d_pack]
  --> ⊢ Lo ((if L 0 0 < 1073741824 then v_r3 (D.pair 0) 28 L / 1024 % 4294967296 + min (v_est (D.pair 0) L - v_r3 (D.pair 0) 28 L / 1024) 4294967295 * 4294967296 else 9223372036854775808) % 4294967296) (reward x D)
  generalize v_r3 _ _ _ = n at k
  --> n : ℕ;  k : Below 48 n (rEnd (D.pair 0) (lawOf (x D)))
  --> ⊢ Lo ((if L 0 0 < 1073741824 then n / 1024 % 4294967296 + min (v_est (D.pair 0) L - n / 1024) 4294967295 * 4294967296 else 9223372036854775808) % 4294967296) (reward x D)
  split_ifs; swap; /-> h✝ : ¬L 0 0 < 1073741824  ⊢ Lo (9223372036854775808 % 4294967296) (reward x D) -/ exact lo_zero M
  --> h✝ : L 0 0 < 1073741824  ⊢ Lo ((n / 1024 % 4294967296 + …) % 4294967296) (reward x D)
  refine lo_low ?_ _ _
  --> ⊢ Lo (n / 1024 % 4294967296) (reward x D)
  obtain rfl | p := n.eq_zero_or_pos
  --> k : Below 48 0 (rEnd (D.pair 0) (lawOf (x D)))  ⊢ Lo (0 / 1024 % 4294967296) (reward x D)
  · exact lo_zero M
  --> p : n > 0
  refine le_trans ?_ (k p)
  --> ⊢ ↑(n / 1024 % 4294967296) / 2 ^ 38 - 1 / 128 ≤ ↑n / 2 ^ 48 - 1 / 128
  grw [Nat.mod_le, Nat.cast_div_le]; push_cast; /-> ⊢ ↑n / 1024 / 2 ^ 38 - 1 / 128 ≤ ↑n / 2 ^ 48 - 1 / 128 -/ linear_combination

theorem call_lo (F : Fermi D (x D)) (h : d_fits (c_ring g) = 1) (hw : ∀ i < m_nw (k_outer (c_ring g)), w i = D.word i) :
    Lo (d_call g (D.pair 0) w % 4294967296) (reward x D) := by
  obtain ⟨lt, use, inn, le⟩ := one_ne_zero.ite_eq_left_iff.1 h
  --> lt : c_ring g < k_nS;  use : k_use (c_ring g) = 2;  inn : k_inner (c_ring g) = 0
  --> le : m_nw (k_outer (c_ring g)) ≤ 48
  rw [d_call, d_run.eq, d_run']
  refine value_lo M (leaf_near ((root_enc ⟨lt, use, fun i _ hi => .trans ?_ (hw i hi)⟩ F).mono fun Y y => inn.subst (motive := (Inv · _ Y)) y.2))
  --> i : ℕ;  x✝ : m_nw (k_inner (c_ring g)) ≤ i;  hi : i < m_nw (k_outer (c_ring g))  ⊢ (long)
  refine (?_ : 0 ≤ i → _) i.zero_le
  iterate 48 refine pick_step ?_
  --> ⊢ (Nat.succ 0).succ.succ.succ.succ.succ.succ.succ.succ.succ.succ.succ.succ.succ.succ.succ.succ.succ.succ.succ.succ.succ.succ.succ.succ.succ.succ.succ.succ.succ.succ.succ.succ.succ.succ.succ.succ.succ.succ.succ.succ.succ.succ.succ.succ.succ.succ.succ ≤ i → 0 = w i
  exact fun k => absurd (le.trans k) hi.not_ge

theorem _root_.SG.d_best_le (F : Fermi D (x D)) (hc : c < m_nC) (hw : ∀ i < m_nw c, w i = D.word i) (gap : ℕ) :
    d_best c (D.pair 0) gap w / 2 ^ 38 - 1 / 128 ≤ reward x D := by
  have (k : ℕ) : Lo (d_best.after gap (fun k a => if c < k_outer (c_ring (d_root k)) ∨ d_want k gap a = 0 then a else
      d_next a (d_call (d_root k) (D.pair 0) w)) k % 4294967296) (reward x D) ∨ d_n < k := by
    refine or_iff_not_imp_right.2 ?_
    --> ⊢ ¬d_n < k → …
    induction k <;> intro le <;> rw [d_best.after]
    --> le : ¬d_n < 0  ⊢ (long)
    · rw [if_pos rfl, d_pack]; /-> ⊢ Lo ((0 % 4294967296 + min (gap - 0) 4294967295 * 4294967296) % 4294967296) (reward x D) -/ exact lo_low (lo_zero M) ..
    --> a✝ : ¬d_n < n✝ → Lo (d_best.after gap (fun k a => if c < k_outer (c_ring (d_root k)) ∨ d_want k gap a = 0 then a else d_next a (d_call (d_root k) (D.pair 0) w)) n✝ % 4294967296) (reward x D)
    --> le : ¬d_n < n✝ + 1  ⊢ (long)
    next k ih =>
    --> ih : ¬d_n < k → Lo (d_best.after gap (fun k a => if c < k_outer (c_ring (d_root k)) ∨ d_want k gap a = 0 then a else d_next a (d_call (d_root k) (D.pair 0) w)) k % 4294967296) (reward x D)
    --> le : ¬d_n < k + 1  ⊢ (long)
    replace ih := ih (by omega)
    --> ih : Lo (d_best.after gap (fun k a => if c < k_outer (c_ring (d_root k)) ∨ d_want k gap a = 0 then a else d_next a (d_call (d_root k) (D.pair 0) w)) k % 4294967296) (reward x D)
    --> ⊢ (long)
    rw [if_neg k.succ_ne_zero, Nat.add_sub_cancel, d_next]
    split_ifs with e; /-> e : c < k_outer (c_ring (d_root k)) ∨ d_want k gap (d_best.after gap (fun k a => if c < k_outer (c_ring (d_root k)) ∨ d_want k gap a = 0 then a else d_next a (d_call (d_root k) (D.pair 0) w)) k) = 0 -/ exact ih
    --> e : ¬(c < k_outer (c_ring (d_root k)) ∨ d_want k gap (d_best.after gap (fun k a => if c < k_outer (c_ring (d_root k)) ∨ d_want k gap a = 0 then a else d_next a (d_call (d_root k) (D.pair 0) w)) k) = 0)
    --> ⊢ Lo ((max … (d_call (d_root k) (D.pair 0) w % 4294967296) + min (d_best.after gap (fun k a => if c < k_outer (c_ring (d_root k)) ∨ d_want k gap a = 0 then a else d_next a (d_call (d_root k) (D.pair 0) w)) k) (d_call (d_root k) (D.pair 0) w) / 4294967296 * 4294967296) % 4294967296) (reward x D)
    exact lo_low (ih.max (call_lo M F (DirectFacts.fits k (by omega)) fun i hi => hw i (hi.trans_le (cut_mono (by omega) hc).2.1))) ..
  unfold d_best
  --> ⊢ ↑(have step := fun k a => if c < k_outer (c_ring (d_root k)) ∨ d_want k gap a = 0 then a else d_next a (d_call (d_root k) (D.pair 0) w); have s := d_best.after gap step d_n; max (s % 4294967296) (if d_want d_n gap s = 0 then 0 else w_path c (D.pair 0) (2147483648 - d_least d_n) w)) / 2 ^ 38 - 1 / 128 ≤ reward x D
  refine ((this _).resolve_right (lt_irrefl _)).max (iteInduction (motive := (Lo · _)) (fun _ => lo_zero M) fun _ => w_path_le M hc hw _)

end SG.Cert
end

section -- Fix.Sector
/-! Matrix balls without wrapping. A computed form `A` encloses an exact alternating form `K` if `A - K` is sectorial.
The diagonal of `A` is then its own error bar. -/
set_option maxHeartbeats 100000
namespace SG
open LinearMap (BilinForm)
variable {V W : Type*} [AddCommGroup V] [Module ℝ V] [AddCommGroup W] [Module ℝ W] {μ ν : ℝ} {E F A K : BilinForm ℝ V}

def Sec (μ : ℝ) (E : BilinForm ℝ V) : Prop := ∀ x y, 2 * μ * E x y ≤ E x x + E y y

theorem Sec.nonneg (h : Sec μ E) (x : V) : 0 ≤ E x x := by simpa using h x 0

theorem Sec.add (h : Sec μ E) (g : Sec μ F) : Sec μ (E + F) := fun x y => by
  --> ⊢ 2 * μ * ((E + F) x) y ≤ ((E + F) x) x + ((E + F) y) y
  simp only [LinearMap.add_apply]; /-> ⊢ 2 * μ * ((E x) y + (F x) y) ≤ (E x) x + (F x) x + ((E y) y + (F y) y) -/ linarith [h x y, g x y]

theorem Sec.comp (h : Sec μ E) (f : W →ₗ[ℝ] V) : Sec μ (E.comp f f) := fun x y => h (f x) (f y)

theorem Sec.abs_le (h : Sec μ E) (hμ : 0 < μ) (x y : V) : |E x y| ≤ √(E x x) * √(E y y) / μ := by
  have := discrim_le_zero (a := E x x) (b := -2 * μ * E x y) (c := E y y) fun t => by
    --> t : ℝ  ⊢ 0 ≤ (E x) x * (t * t) + -2 * μ * (E x) y * t + (E y) y
    have := h (t • x) y
    --> this : 2 * μ * (E (t • x)) y ≤ (E (t • x)) (t • x) + (E y) y
    simp only [map_smul, LinearMap.smul_apply, smul_eq_mul] at this
    --> this : 2 * μ * (t * (E x) y) ≤ t * (t * (E x) x) + (E y) y
    linarith
  --> this : discrim ((E x) x) (-2 * μ * (E x) y) ((E y) y) ≤ 0
  rw [le_div_iff₀ hμ, ← Real.sqrt_mul (h.nonneg x)]
  --> ⊢ |(E x) y| * μ ≤ √((E x) x * (E y) y)
  apply Real.le_sqrt_of_sq_le
  --> ⊢ (|(E x) y| * μ) ^ 2 ≤ (E x) x * (E y) y
  rw [mul_pow, sq_abs]; unfold discrim at this; /-> this : (-2 * μ * (E x) y) ^ 2 - 4 * (E x) x * (E y) y ≤ 0  ⊢ (E x) y ^ 2 * μ ^ 2 ≤ (E x) x * (E y) y -/ linarith

/-- The determinant of the pivot block. -/
def pivot (A : BilinForm ℝ V) (a b : V) : ℝ := A a a * A b b - A a b * A b a

/-- The Schur complement with the 2 by 2 pivot `a`, `b`. -/
noncomputable def schur (A : BilinForm ℝ V) (a b : V) : BilinForm ℝ V :=
  A - (pivot A a b)⁻¹ • ((A.flip a).smulRight (A b b • A a - A a b • A b) + (A.flip b).smulRight (A a a • A b - A b a • A a))

theorem schur_apply (A : BilinForm ℝ V) (a b x y : V) : schur A a b x y =
    A x y - (A x a * (A b b * A a y - A a b * A b y) + A x b * (A a a * A b y - A b a * A a y)) / pivot A a b := by
  simp [schur]; /-> ⊢ (pivot A a b)⁻¹ * ((A x) a * …) + (pivot A a b)⁻¹ * ((A x) b * …) = ((A x) a * ((A b) b * (A a) y - (A a) b * (A b) y) + (A x) b * ((A a) a * (A b) y - (A b) a * (A a) y)) / pivot A a b -/ ring

theorem schur_ext {a b : V} (h : pivot A a b ≠ 0) (y : V) :
    ∃ s t : ℝ, A a (y + s • a + t • b) = 0 ∧ A b (y + s • a + t • b) = 0 := by
  refine ⟨(A a b * A b y - A b b * A a y) / pivot A a b, (A b a * A a y - A a a * A b y) / pivot A a b, ?_, ?_⟩ <;>
  · simp only [map_add, map_smul, smul_eq_mul]; field_simp; unfold pivot; ring

theorem schur_shift {a b : V} (h : pivot A a b ≠ 0) (x y : V) (p q s t : ℝ) :
    schur A a b (x + p • a + q • b) (y + s • a + t • b) = schur A a b x y := by
  rw [schur_apply, schur_apply]
  --> ⊢ (A (x + p • a + q • b)) (y + s • a + t • b) - ((A (x + p • a + q • b)) a * ((A b) b * (A a) (y + s • a + t • b) - (A a) b * (A b) (y + s • a + t • b)) + (A (x + p • a + q • b)) b * ((A a) a * (A b) (y + s • a + t • b) - (A b) a * (A a) (y + s • a + t • b))) / pivot A a b = (A x) y - ((A x) a * ((A b) b * (A a) y - (A a) b * (A b) y) + (A x) b * ((A a) a * (A b) y - (A b) a * (A a) y)) / pivot A a b
  simp only [map_add, map_smul, smul_eq_mul, LinearMap.add_apply, LinearMap.smul_apply]; field_simp; unfold pivot; ring

theorem Sec.schur (h : Sec μ (A - K)) (hK : K.IsAlt) {a b : V} {κ : ℝ} (hd : K a b ≠ 0)
    (hκ : A a a + A b b ≤ κ * |K a b|) (hμ : κ < μ) : 0 < pivot A a b ∧ Sec (μ - κ) (schur A a b - schur K a b) := by
  obtain ⟨E, rfl⟩ : ∃ E, A = K + E := ⟨A - K, by ext; /-> ⊢ (A x✝) y✝ = ((K + (A - K)) x✝) y✝ -/ simp⟩
  --> ⊢ 0 < pivot (K + E) a b ∧ Sec (μ - κ) (SG.schur (K + E) a b - SG.schur K a b)
  rw [show K + E - K = E by ext; simp] at h
  --> h : Sec μ E
  have k0 : ∀ x, K x x = 0 := hK
  have kba : K b a = -K a b := (hK.neg_eq a b).symm
  have hd' := abs_pos.2 hd
  --> hd' : 0 < |(K a) b|
  simp only [LinearMap.add_apply, k0, zero_add] at hκ
  --> hκ : (E a) a + (E b) b ≤ κ * |(K a) b|
  have κ0 : 0 ≤ κ := by nlinarith [h.nonneg a, h.nonneg b]
  have μ0 : 0 < μ := by linarith
  have am (x y : V) : 2 * (√(E x x) * √(E y y)) ≤ E x x + E y y := by
    nlinarith [sq_nonneg (√(E x x) - √(E y y)), Real.sq_sqrt (h.nonneg x), Real.sq_sqrt (h.nonneg y)]
  have B := h.abs_le μ0
  --> B : ∀ (x y : V), |(E x) y| ≤ √((E x) x) * √((E y) y) / μ
  have hA : 0 < pivot (K + E) a b := by
    have s : √(E a a) * √(E b b) / μ < |K a b| := by rw [div_lt_iff₀ μ0]; /-> ⊢ √((E a) a) * √((E b) b) < |(K a) b| * μ -/ nlinarith [am a b]
    have h1 := abs_lt.1 ((B a b).trans_lt s)
    --> h1 : -|(K a) b| < (E a) b ∧ (E a) b < |(K a) b|
    have h2 := abs_lt.1 ((B b a).trans_lt (mul_comm (√(E a a)) _ ▸ s))
    --> h2 : -|(K a) b| < (E b) a ∧ (E b) a < |(K a) b|
    have := mul_nonneg (h.nonneg a) (h.nonneg b)
    --> this : 0 ≤ (E a) a * (E b) b
    simp only [pivot, LinearMap.add_apply, k0, kba, zero_add]
    --> ⊢ 0 < (E a) a * (E b) b - ((K a) b + (E a) b) * (-(K a) b + (E b) a)
    rcases abs_choice (K a b) with e | e <;> rw [e] at h1 h2 <;> nlinarith [h1.1, h1.2, h2.1, h2.2]
  have hP : pivot K a b ≠ 0 := by simpa [pivot, k0, kba]
  refine ⟨hA, fun x y => ?_⟩
  --> x y : V
  --> ⊢ 2 * (μ - κ) * (… x) y ≤ ((SG.schur (K + E) a b - SG.schur K a b) x) x + ((SG.schur (K + E) a b - SG.schur K a b) y) y
  obtain ⟨p, q, xa, xb⟩ := schur_ext (A := (K + E).flip) (a := a) (b := b) (by simpa [pivot, mul_comm] using hA.ne') x
  --> p q : ℝ;  xa : ((K + E).flip a) (x + p • a + q • b) = 0
  --> xb : ((K + E).flip b) (x + p • a + q • b) = 0
  obtain ⟨s, t, ya, yb⟩ := schur_ext hA.ne' y
  --> s t : ℝ;  ya : ((K + E) a) (y + s • a + t • b) = 0;  yb : ((K + E) b) (y + s • a + t • b) = 0
  simp only [LinearMap.sub_apply]
  --> ⊢ 2 * (μ - κ) * (((SG.schur (K + E) a b) x) y - ((SG.schur K a b) x) y) ≤ ((SG.schur (K + E) a b) x) x - ((SG.schur K a b) x) x + (((SG.schur (K + E) a b) y) y - ((SG.schur K a b) y) y)
  rw [← schur_shift hA.ne' x y p q s t, ← schur_shift hP x y p q s t, ← schur_shift hA.ne' x x p q p q,
    ← schur_shift hP x x p q p q, ← schur_shift hA.ne' y y s t s t, ← schur_shift hP y y s t s t]
  --> ⊢ 2 * (μ - κ) * (((SG.schur (K + E) a b) (x + p • a + q • b)) (y + s • a + t • b) - ((SG.schur K a b) (x + p • a + q • b)) (y + s • a + t • b)) ≤ ((SG.schur (K + E) a b) (x + p • a + q • b)) (x + p • a + q • b) - ((SG.schur K a b) (x + p • a + q • b)) (x + p • a + q • b) + (((SG.schur (K + E) a b) (y + s • a + t • b)) (y + s • a + t • b) - ((SG.schur K a b) (y + s • a + t • b)) (y + s • a + t • b))
  generalize x + p • a + q • b = u at *
  --> u : V;  xa : ((K + E).flip a) u = 0;  xb : ((K + E).flip b) u = 0
  --> ⊢ 2 * (μ - κ) * (((SG.schur (K + E) a b) u) (y + s • a + t • b) - ((SG.schur K a b) u) (y + s • a + t • b)) ≤ ((SG.schur (K + E) a b) u) u - ((SG.schur K a b) u) u + …
  generalize y + s • a + t • b = v at *
  --> v : V;  ya : ((K + E) a) v = 0;  yb : ((K + E) b) v = 0
  --> ⊢ 2 * (μ - κ) * (((SG.schur (K + E) a b) u) v - ((SG.schur K a b) u) v) ≤ … + (((SG.schur (K + E) a b) v) v - ((SG.schur K a b) v) v)
  simp only [LinearMap.BilinForm.flip_apply] at xa xb
  --> xa : ((K + E) u) a = 0;  xb : ((K + E) u) b = 0
  have sK (x y : V) : SG.schur K a b x y = K x y + (K x a * K b y - K x b * K a y) / K a b := by
    simp only [schur_apply, pivot, k0, kba]; simp; field_simp; /-> ⊢ (K x) y * (K a) b - (-((K x) a * (K b) y) + (K x) b * (K a) y) = (K x) y * (K a) b + … -/ ring
  have s0 (x : V) : SG.schur K a b x x = 0 := by rw [sK, k0, ← hK.neg_eq x a, ← hK.neg_eq x b]; /-> ⊢ 0 + ((K x) a * -(K x) b - (K x) b * -(K x) a) / (K a) b = 0 -/ ring
  rw [s0, s0, sK]
  --> ⊢ 2 * (μ - κ) * (((SG.schur (K + E) a b) u) v - ((K u) v + ((K u) a * (K b) v - (K u) b * (K a) v) / (K a) b)) ≤ ((SG.schur (K + E) a b) u) u - 0 + (((SG.schur (K + E) a b) v) v - 0)
  simp only [schur_apply, xa, xb, ya, yb, mul_zero, zero_mul, sub_zero, add_zero, zero_div]
  --> ⊢ 2 * (μ - κ) * (((K + E) u) v - …) ≤ ((K + E) u) u + ((K + E) v) v
  simp only [LinearMap.add_apply, add_eq_zero_iff_eq_neg] at xa xb ya yb
  --> xa : (K u) a = -(E u) a;  xb : (K u) b = -(E u) b;  ya : (K a) v = -(E a) v;  yb : (K b) v = -(E b) v
  simp only [LinearMap.add_apply, k0, zero_add, xa, xb, ya, yb, neg_mul_neg, add_sub_add_left_eq_sub]
  --> ⊢ 2 * (μ - κ) * ((E u) v - ((E u) a * (E b) v - (E u) b * (E a) v) / (K a) b) ≤ (E u) u + (E v) v
  have key : |(E u a * E b v - E u b * E a v) / K a b| ≤ √(E u u) * √(E v v) / μ ^ 2 * κ := by
    rw [abs_div, div_le_iff₀ hd', mul_assoc]
    --> ⊢ |(E u) a * (E b) v - (E u) b * (E a) v| ≤ √((E u) u) * √((E v) v) / μ ^ 2 * (κ * |(K a) b|)
    grw [abs_sub, abs_mul, abs_mul, B u a, B b v, B u b, B a v, ← hκ, ← am]
    --> ⊢ √((E u) u) * √((E a) a) / μ * (√((E b) b) * √((E v) v) / μ) + √((E u) u) * √((E b) b) / μ * (√((E a) a) * √((E v) v) / μ) ≤ √((E u) u) * √((E v) v) / μ ^ 2 * (2 * (√((E a) a) * √((E b) b)))
    apply le_of_eq; /-> ⊢ √((E u) u) * √((E a) a) / μ * (√((E b) b) * √((E v) v) / μ) + √((E u) u) * √((E b) b) / μ * (√((E a) a) * √((E v) v) / μ) = √((E u) u) * √((E v) v) / μ ^ 2 * (2 * (√((E a) a) * √((E b) b))) -/ ring
  have : 0 ≤ μ - κ := by linarith
  grw [le_abs_self (E u v - _), abs_sub, key, B, ← am]
  --> ⊢ 2 * (μ - κ) * (√((E u) u) * √((E v) v) / μ + √((E u) u) * √((E v) v) / μ ^ 2 * κ) ≤ 2 * (√((E u) u) * √((E v) v))
  calc _ = 2 * (√(E u u) * √(E v v)) - 2 * (√(E u u) * √(E v v)) * (κ / μ) ^ 2 := by field_simp; /-> ⊢ (μ - κ) * √((E u) u) * √((E v) v) * (μ + κ) = √((E u) u) * √((E v) v) * (μ ^ 2 - κ ^ 2) -/ ring
    _ ≤ _ := sub_le_self _ (by positivity)

/-- Adding `ε` to the diagonal absorbs rounding errors `δ` whose row and column sums are at most `ρ`. -/
theorem sec_round {ι : Type*} [Fintype ι] [DecidableEq ι] {δ : Matrix ι ι ℝ} {ε ρ : ι → ℝ} (h0 : 0 ≤ μ)
    (hr : ∀ i, ∑ j, |δ i j| ≤ ρ i) (hc : ∀ j, ∑ i, |δ i j| ≤ ρ j) (hε : ∀ i, 0 ≤ ε i ∧ μ * (ε i + ρ i) ≤ ε i - ρ i) :
    Sec μ (Matrix.diagonal ε + δ).toBilin' := fun x y => by
  --> ⊢ 2 * μ * ((Matrix.toBilin' (Matrix.diagonal ε + δ)) x) y ≤ ((Matrix.toBilin' (Matrix.diagonal ε + δ)) x) x + ((Matrix.toBilin' (Matrix.diagonal ε + δ)) y) y
  have key (x y : ι → ℝ) : |δ.toBilin' x y| ≤ ∑ i, ρ i * (x i ^ 2 / 2) + ∑ i, ρ i * (y i ^ 2 / 2) := calc
    _ ≤ ∑ i, ∑ j, (|δ i j| * (x i ^ 2 / 2) + |δ i j| * (y j ^ 2 / 2)) := by
      rw [Matrix.toBilin'_apply]; grw [Finset.abs_sum_le_sum_abs]; gcongr with i
      --> i : ι;  a✝ : i ∈ Finset.univ
      --> ⊢ |∑ j, x i * δ i j * y j| ≤ ∑ j, (|δ i j| * (x i ^ 2 / 2) + |δ i j| * (y j ^ 2 / 2))
      grw [Finset.abs_sum_le_sum_abs]; gcongr with j
      --> j : ι;  a✝ : j ∈ Finset.univ
      --> ⊢ |x i * δ i j * y j| ≤ |δ i j| * (x i ^ 2 / 2) + |δ i j| * (y j ^ 2 / 2)
      rw [abs_mul, abs_mul, ← sq_abs (x i), ← sq_abs (y j)]
      --> ⊢ |x i| * |δ i j| * |y j| ≤ |δ i j| * (|x i| ^ 2 / 2) + |δ i j| * (|y j| ^ 2 / 2)
      linarith [mul_nonneg (abs_nonneg (δ i j)) (sq_nonneg (|x i| - |y j|))]
    _ ≤ _ := by
      simp only [Finset.sum_add_distrib]; nth_rw 2 [Finset.sum_comm]; simp only [← Finset.sum_mul]
      --> ⊢ ∑ x_1, (∑ i, |δ x_1 i|) * (x x_1 ^ 2 / 2) + ∑ x, (∑ i, |δ i x|) * (y x ^ 2 / 2) ≤ …
      gcongr; /-> x : ι;  a✝ : x ∈ Finset.univ  ⊢ ∑ i, |δ x i| ≤ ρ x -/ exacts [hr _, hc _]
  have dg (x y : ι → ℝ) : (Matrix.diagonal ε).toBilin' x y = ∑ i, x i * ε i * y i := by
    simp [Matrix.toBilin'_apply, Matrix.diagonal_apply]
  have : ∑ i, (2 * μ * (x i * ε i * y i) + 2 * (μ + 1) * (ρ i * (x i ^ 2 / 2) + ρ i * (y i ^ 2 / 2))) ≤
      ∑ i, (x i * ε i * x i + y i * ε i * y i) := Finset.sum_le_sum fun i _ => by
    --> i : ι;  x✝ : i ∈ Finset.univ
    --> ⊢ 2 * μ * (x i * ε i * y i) + 2 * (μ + 1) * (ρ i * (x i ^ 2 / 2) + ρ i * (y i ^ 2 / 2)) ≤ x i * ε i * x i + y i * ε i * y i
    linarith [mul_nonneg (mul_nonneg h0 (hε i).1) (sq_nonneg (x i - y i)),
      mul_le_mul_of_nonneg_right (hε i).2 (show 0 ≤ x i ^ 2 + y i ^ 2 by positivity)]
  simp only [Finset.sum_add_distrib, ← Finset.mul_sum] at this
  --> this : 2 * μ * ∑ i, x i * ε i * y i + 2 * (μ + 1) * (∑ x_1, ρ x_1 * (x x_1 ^ 2 / 2) + ∑ x, ρ x * (y x ^ 2 / 2)) ≤ ∑ x_1, x x_1 * ε x_1 * x x_1 + ∑ x, y x * ε x * y x
  simp only [map_add, LinearMap.add_apply, dg]
  --> ⊢ 2 * μ * (∑ i, x i * ε i * y i + ((Matrix.toBilin' δ) x) y) ≤ ∑ i, x i * ε i * x i + ((Matrix.toBilin' δ) x) x + (∑ i, y i * ε i * y i + ((Matrix.toBilin' δ) y) y)
  linarith [mul_le_mul_of_nonneg_left (abs_le.1 (key x y)).2 h0, (abs_le.1 (key x x)).1, (abs_le.1 (key y y)).1]

end SG
end

section -- Gen.Main
class MainFacts : Prop where
  toFinal : FinalFacts
  side : (((Numerics.«m_sgn») = (1 : ℝ)) ∧ ((Numerics.«t_answer») = (1196528180423505 : ℕ)))

attribute [instance] MainFacts.toFinal
end

section -- Leaf.Move
/-! Importance sampling in the order of the steps. A decision does not increase the mean of `rho`. -/

namespace SG.Leaf
open Numerics Finset Chance
set_option maxHeartbeats 100000
set_option autoImplicit false
noncomputable section

def vars (k : ℕ) : Finset ℕ := (range k).image l_var

/-- `q` is the pair outside the steps below `k`. -/
def Sees (k q : ℕ) (D : Dis) : Prop := q < m_K * m_K ∧
  ∀ t y, t = 1 ∨ t = 2 → (∀ x, m_kind x = t → (x ∈ vars k ↔ x < y)) → m_side t q = D.label t y

variable {k j v q c t x y z a g n U : ℕ} {D : Dis} {X Y : Draw → ℕ} {V W : ℝ}

theorem fair_nonneg (h : Fair (X ·) V) : 0 ≤ V := (h.integrable (by simp)).2.trans' (MeasureTheory.integral_nonneg fun _ => by simp)

theorem fair_ite (j a : ℕ) (hn : 0 < n) (hX : Fair (X ·) V) (hY : Fair (Y ·) W)
    (dep : ∀ d e, part d = part e → (∀ i < j, randint d i = randint e i) → X d = X e ∧ Y d = Y e) :
    Fair (fun d => (if randint d j n < a then X d else Y d : ℕ)) ((a * V + ↑(n - a) * W) / n) := by
  refine (Fair.bindRandint j hn (fun u d => (if u < a then X d else Y d : ℕ)) (if · < a then V else W) (fun _ _ => by split_ifs <;> assumption)
    fun _ d e p h => by simp only [dep d e p fun i l => (h i l.ne).2]).mono ?_
  --> ⊢ (∑ k ∈ range n, if k < a then V else W) / ↑n ≤ (↑a * V + ↑(n - a) * W) / ↑n
  have := fair_nonneg hX
  --> this : 0 ≤ V
  rw [sum_ite, show {u ∈ range n | u < a} = range (min n a) by grind, show {u ∈ range n | ¬u < a} = Ico a n by grind]
  --> ⊢ (∑ x ∈ range (min n a), V + ∑ x ∈ Ico a n, W) / ↑n ≤ (↑a * V + ↑(n - a) * W) / ↑n
  simp only [sum_const, card_range, Nat.card_Ico, nsmul_eq_mul]
  --> ⊢ (↑(min n a) * V + ↑(n - a) * W) / ↑n ≤ (↑a * V + ↑(n - a) * W) / ↑n
  grw [min_le_right]

theorem cancel_le (h : a ≤ n) (pos : 0 < n) (hV : 0 ≤ V / n) : a * (V / n) ≤ V := by grw [h, mul_div_cancel₀ _ (by positivity)]

theorem label_eq (h : ∀ x, m_kind x = t → (x < y ↔ x < z)) : D.label t y = D.label t z := by
  wlog le : y ≤ z
  --> this : ∀ {t y z : ℕ} {D : Dis}, (∀ (x : ℕ), m_kind x = t → (x < y ↔ x < z)) → y ≤ z → D.label t y = D.label t z
  --> le : ¬y ≤ z
  · exact (this (h · · |>.symm) (by omega)).symm
  --> le : y ≤ z
  induction z, le using Nat.le_induction with
  --> h : ∀ (x : ℕ), m_kind x = t → (x < y ↔ x < y)  ⊢ D.label t y = D.label t y
  | base => rfl
  | succ z le ih =>
    --> ih : (∀ (x : ℕ), m_kind x = t → (x < y ↔ x < z)) → D.label t y = D.label t z
    --> h : ∀ (x : ℕ), m_kind x = t → (x < y ↔ x < z + 1)  ⊢ D.label t y = D.label t (z + 1)
    have := h z
    --> this : m_kind z = t → (z < y ↔ z < z + 1)
    rw [ih fun x e => by have := h x e; omega, Dis.label, if_neg (c := _ = t) (by omega), ite_eq_left_iff]
    --> ⊢ ¬z < m_nX → 0 = D.label t (z + 1)
    intro; /-> a✝ : ¬z < m_nX -/ rw [Dis.label, if_neg (by omega)]

theorem share_sum (c x t : ℕ) (h : 0 < l_r c) : ∃ e < l_r c, (l_p c + l_r c) * x = l_p c * l_share c 0 x t + (l_r c * l_share c 1 x t + e) := by
  refine ⟨_, Nat.mod_lt _ h, (Nat.add_sub_cancel' ?_).symm.trans (congrArg _ (Nat.div_add_mod _ _).symm)⟩
  --> ⊢ l_p c * l_share c 0 x t ≤ (l_p c + l_r c) * x
  exact (Nat.mul_le_mul_left _ (min_le_right ..)).trans (Nat.mul_div_le ..)

abbrev Run := ℕ → ℕ → Draw → ℕ → ℕ

def Reads (j : ℕ) (f : Run) : Prop := ∀ d e w, (w % 2 = 1 ∨ ∀ i < j + 1, randint d i = randint e i) → ∀ U rho, f U rho d w = f U rho e w

/-- `H` uses a sample and its word. `Φ` is the value of a disorder, given the result of following it. -/
structure Game where
  (D : Dis) (C : ℕ) (H : ℕ → ℕ → Draw → ℕ) (Φ : Dis → ℕ → ℝ) (e : Draw) (even : C % 2 ≠ 1) (zero : ∀ d, H 0 0 d = 0) (pos : ∀ E, 0 ≤ Φ E 0)
  last (E : Dis) (h U rho : ℕ) : E.Agree (range l_n) D → 0 < U → letI f := l_end h (E.pack 0 l_n) (E.pair 0) U rho
    Fair (fun d => H (f d C) (f d 0) (part d 0)) (C * (Φ E (f e (2 * E.pack 0 l_n + 1)) + rho / 16) / U)

def Game.At (G : Game) (k v q : ℕ) (D : Dis) : Prop := Sees k q D ∧ D.Agree (range l_n) G.D ∧ v = ∑ x ∈ range l_n \ vars k, m_span 0 x * D x

def Game.val (G : Game) (k : ℕ) (f : Draw → ℕ → ℕ) : Dis → ℝ := mean (vars k) fun E => G.Φ E (f G.e (2 * E.pack 0 l_n + 1))

def Game.Wins (G : Game) (f : Run) (V : (Draw → ℕ → ℕ) → ℝ) : Prop :=
  ∀ U rho, 0 < U → Fair (fun d => G.H (f U rho d G.C) (f U rho d 0) (part d 0)) (G.C * (V (f U rho) + rho / 16) / U)

def Game.total (G : Game) (k c : ℕ) (D : Dis) (f : Draw → ℕ → ℕ) : ℝ := ∑ a ∈ range (m_size 1), l_has c a * G.val k f (D.set (l_var k) a)

/-- `f` runs the steps below `k`. -/
structure Root (k j v q : ℕ) (f : Run) : Prop where
  reads : Reads j f
  wins [LmoveFacts] (G : Game) (D : Dis) : k ≤ l_n → G.At k v q D → G.Wins f (G.val k · D)

/-- `f` starts at the node `c` of step `k`. -/
structure Node (k j v q c : ℕ) (f : Run) : Prop where
  reads : Reads j f
  wins [LmoveFacts] (G : Game) (D : Dis) : k < l_n → G.At (k + 1) v q D → c < l_nD →
    (∀ a < m_size 1, a < m_size (l_kind k) ∨ l_has c a = 0) → G.Wins f (G.total k c D · / l_mass c)

theorem vars_succ : vars (k + 1) = insert (l_var k) (vars k) := by rw [vars, range_add_one, image_insert, vars]

section
variable [LmoveFacts]

theorem vars_all : vars l_n = range l_n := by
  refine eq_of_subset_of_card_le (by simpa [vars, subset_iff] using (LmoveFacts.order · · |>.1)) (card_image_of_injOn fun i hi j hj e => ?_).ge
  --> i : ℕ;  hi : i ∈ ↑(range l_n);  j : ℕ;  hj : j ∈ ↑(range l_n);  e : l_var i = l_var j  ⊢ i = j
  have := (LmoveFacts.order i (mem_range.1 hi)).2.2 j
  --> this : j < i → l_var j < l_var i ∨ l_var i < l_var j ∧ (l_kind i = 0 ∨ l_kind j ≠ l_kind i)
  have := (LmoveFacts.order j (mem_range.1 hj)).2.2 i
  --> this : i < j → l_var i < l_var j ∨ l_var j < l_var i ∧ (l_kind j = 0 ∨ l_kind i ≠ l_kind j)
  omega

theorem of_mem_vars (hk : k < l_n) (h : x ∈ vars k) : x ≠ l_var k ∧ ¬Needs (l_var k) x := by
  obtain ⟨j, hj, rfl⟩ := mem_image.1 h
  --> j : ℕ;  hj : j ∈ range k;  h : l_var j ∈ vars k  ⊢ l_var j ≠ l_var k ∧ ¬Needs (l_var k) (l_var j)
  rw [mem_range] at hj
  --> hj : j < k
  have := (LmoveFacts.order k hk).2.imp_right (· j hj)
  --> this : l_kind k = m_kind (l_var k) ∧ (l_var j < l_var k ∨ l_var k < l_var j ∧ (l_kind k = 0 ∨ l_kind j ≠ l_kind k))
  have := (LmoveFacts.order j (hj.trans hk)).2.1
  --> this : l_kind j = m_kind (l_var j)
  unfold Needs; /-> ⊢ l_var j ≠ l_var k ∧ ¬(l_var k < l_var j ∧ m_kind (l_var k) ≠ 0 ∧ m_kind (l_var j) = m_kind (l_var k)) -/ omega

theorem mem_vars (hk : k < l_n) (e : m_kind x = m_kind (l_var k)) (ne : m_kind x ≠ 0) : x ∈ vars k ↔ x < l_var k := by
  obtain ⟨lt, _, -⟩ := LmoveFacts.order k hk
  --> lt : l_var k < l_n;  left✝ : l_kind k = m_kind (l_var k)
  refine ⟨fun h => by have := of_mem_vars hk h; unfold Needs at this; omega, fun h => ?_⟩
  --> h : x < l_var k  ⊢ x ∈ vars k
  obtain ⟨j, hj, rfl⟩ := mem_image.1 (vars_all.ge (mem_range.2 (h.trans lt)))
  --> j : ℕ;  hj : j ∈ range l_n;  e : m_kind (l_var j) = m_kind (l_var k);  ne : m_kind (l_var j) ≠ 0
  --> h : l_var j < l_var k  ⊢ l_var j ∈ vars k
  have := (LmoveFacts.order j (mem_range.1 hj)).2.imp_right (· k)
  --> this : l_kind j = m_kind (l_var j) ∧ (k < j → l_var k < l_var j ∨ l_var j < l_var k ∧ (l_kind j = 0 ∨ l_kind k ≠ l_kind j))
  have : j ≠ k := fun e => h.ne (congrArg _ e)
  exact mem_image_of_mem _ (mem_range.2 (by omega))

theorem step_side (hq : q < m_K * m_K) (ha : a < m_size k) : m_step k a q < m_K * m_K ∧
    ∀ t, t = 1 ∨ t = 2 → m_side t (m_step k a q) = if k = t then m_near a else m_side t q := by
  have h := m_near_lt ha
  --> h : m_near a < m_K
  simp only [← Nat.div_lt_iff_lt_mul m_K_pos] at hq ⊢
  --> hq : q / m_K < m_K  ⊢ m_step k a q / m_K < m_K ∧ …
  unfold m_step
  --> ⊢ (if k = 1 then m_near a * m_K + q % m_K else if k = 2 then q / m_K * m_K + m_near a else q) / m_K < m_K ∧ ∀ (t : ℕ), t = 1 ∨ t = 2 → m_side t (if k = 1 then m_near a * m_K + q % m_K else if k = 2 then q / m_K * m_K + m_near a else q) = …
  split_ifs <;> simp [*, m_side, add_comm (_ * m_K), Nat.add_mul_div_right _ _ m_K_pos, Nat.div_eq_of_lt h, Nat.mod_eq_of_lt h]

theorem Sees.step (h : Sees (k + 1) q D) (hk : k < l_n) : Sees k (m_step (l_kind k) (a % m_size (l_kind k)) q) (D.set (l_var k) a) := by
  obtain ⟨lt, kd, -⟩ := LmoveFacts.order k hk
  --> lt : l_var k < l_n;  kd : l_kind k = m_kind (l_var k)
  refine (step_side h.1 (a.mod_lt (m_size_pos _))).imp_right fun e t y ht hy => (e t ht).trans ?_
  --> e : ∀ (t : ℕ), t = 1 ∨ t = 2 → m_side t (m_step (l_kind k) (a % m_size (l_kind k)) q) = if l_kind k = t then m_near (a % m_size (l_kind k)) else m_side t q
  --> t y : ℕ;  ht : t = 1 ∨ t = 2;  hy : ∀ (x : ℕ), m_kind x = t → (x ∈ vars k ↔ x < y)
  --> ⊢ (if l_kind k = t then m_near (a % m_size (l_kind k)) else m_side t q) = (D.set (l_var k) a).label t y
  rw [kd]
  --> ⊢ (if m_kind (l_var k) = t then m_near (a % m_size (m_kind (l_var k))) else m_side t q) = (D.set (l_var k) a).label t y
  split_ifs with c
  --> c : m_kind (l_var k) = t  ⊢ m_near (a % m_size (m_kind (l_var k))) = (D.set (l_var k) a).label t y
  · have := LmoveFacts.sizes.imp_left m_start_le
    --> this : m_start 2 ≤ m_nX ∧ l_n = m_start 2
    rw [label_eq (z := l_var k) fun x e => (hy x e).symm.trans (mem_vars hk (by omega) (by omega)), Dis.label, if_pos (by omega), if_pos c]
    --> ⊢ m_near (a % m_size (m_kind (l_var k))) = m_near ((D.set (l_var k) a).val (l_var k))
    simp
  --> c : ¬m_kind (l_var k) = t  ⊢ m_side t q = (D.set (l_var k) a).label t y
  · rw [Dis.label_set (.inr c)]
    --> ⊢ m_side t q = D.label t y
    refine h.2 t y ht fun x e => .trans ?_ (hy x e)
    --> x : ℕ;  e : m_kind x = t  ⊢ x ∈ vars (k + 1) ↔ x ∈ vars k
    rw [vars_succ, mem_insert]; /-> ⊢ x = l_var k ∨ x ∈ vars k ↔ x ∈ vars k -/ exact or_iff_right fun k => c (k ▸ e)

theorem digit_eq {E : Dis} (hk : k < l_n) (e : E.Agree (vars k) (D.set (l_var k) a)) :
    (2 * E.pack 0 l_n + 1) / 2 / l_place k % m_size (l_kind k) = a % m_size (l_kind k) := by
  obtain ⟨lt, kd, -⟩ := LmoveFacts.order k hk
  --> lt : l_var k < l_n;  kd : l_kind k = m_kind (l_var k)
  simpa [Nat.mul_add_div, kd, LmoveFacts.place k hk] using (E.pack_digit (Nat.zero_le _) lt).trans (e _ (of_mem_vars hk · |>.1 rfl))

theorem Game.start (G : Game) : G.At l_n 0 (G.D.pair l_n) G.D := by
  refine ⟨⟨G.D.pair_lt _, fun t y ht h => ?_⟩, .rfl, by simp [vars_all]⟩
  --> t y : ℕ;  ht : t = 1 ∨ t = 2;  h : ∀ (x : ℕ), m_kind x = t → (x ∈ vars l_n ↔ x < y)
  --> ⊢ m_side t (G.D.pair l_n) = G.D.label t y
  rw [← label_eq (y := l_n) (z := y) (by simpa [vars_all] using h)]
  --> ⊢ m_side t (G.D.pair l_n) = G.D.label t l_n
  obtain rfl | rfl := ht <;> simp [m_side]

end

theorem Root.last (h v q : ℕ) : Root 0 0 v q (l_end h v q) := by
  refine ⟨fun d e w h U rho => by obtain h | h := h <;> simp only [l_end, h, if_true, Nat.lt_succ_self], fun G D _ ⟨s, a, e⟩ U rho pos => ?_⟩
  --> G : Game;  D : Dis;  x✝¹ : 0 ≤ l_n;  x✝ : G.At 0 v q D;  U rho : ℕ;  pos : 0 < U;  s : Sees 0 q D
  --> a : Dis.Agree (range l_n) D G.D;  e : v = ∑ x ∈ range l_n \ vars 0, m_span 0 x * D.val x
  --> ⊢ Fair (fun d => ↑(G.H (l_end h v q U rho d G.C) (l_end h v q U rho d 0) (part d 0))) (↑G.C * ((fun x => G.val 0 x D) (l_end h v q U rho) + ↑rho / 16) / ↑U)
  have p (t : ℕ) (ht) := s.2 t 0 ht (by simp [vars])
  --> p : ∀ (t : ℕ), t = 1 ∨ t = 2 → m_side t q = D.label t 0
  obtain rfl : q = D.pair 0 := by simp [Dis.pair, ← p, m_side, Nat.div_add_mod']
  --> ⊢ Fair (fun d => ↑(G.H (l_end h v (D.pair 0) U rho d G.C) (l_end h v (D.pair 0) U rho d 0) (part d 0))) (↑G.C * ((fun x => G.val 0 x D) (l_end h v (D.pair 0) U rho) + ↑rho / 16) / ↑U)
  obtain rfl : v = D.pack 0 l_n := by simp [e, vars, Dis.pack]
  --> ⊢ Fair (fun d => ↑(G.H (l_end h (D.pack 0 l_n) (D.pair 0) U rho d G.C) (l_end h (D.pack 0 l_n) (D.pair 0) U rho d 0) (part d 0))) (↑G.C * ((fun x => G.val 0 x D) (l_end h (D.pack 0 l_n) (D.pair 0) U rho) + ↑rho / 16) / ↑U)
  simpa only [Game.val, vars, range_zero, image_empty, mean_empty] using G.last D h U rho a pos

theorem Root.node (k j v q c : ℕ) (f : Run) (h : Root k j (l_word k v c) (l_pair k q c) f) : Node k j v q c fun U rho d w => l_guard c (f U rho d w) := by
  refine ⟨fun d e w k U rho => congrArg _ (h.1 d e w k U rho), fun G D hk ⟨s, a, e⟩ hc _ U rho pos => ?_⟩
  --> G : Game;  D : Dis;  hk : k < l_n;  x✝¹ : G.At (k + 1) v q D;  hc : c < l_nD
  --> x✝ : ∀ a < m_size 1, a < m_size (l_kind k) ∨ l_has c a = 0;  U rho : ℕ;  pos : 0 < U
  --> s : Sees (k + 1) q D;  a : Dis.Agree (range l_n) D G.D
  --> e : v = ∑ x ∈ range l_n \ vars (k + 1), m_span 0 x * D.val x
  --> ⊢ Fair (fun d => ↑(G.H (l_guard c (f U rho d G.C)) (l_guard c (f U rho d 0)) (part d 0))) (↑G.C * (((fun x => G.total k c D x / ↑(l_mass c)) fun d w => l_guard c (f U rho d w)) + ↑rho / 16) / ↑U)
  unfold Game.total l_guard
  --> ⊢ Fair (fun d => ↑(G.H (if l_p c = 0 then f U rho d G.C else 0) (if l_p c = 0 then f U rho d 0 else 0) (part d 0))) (↑G.C * (((fun x => (∑ a ∈ range (m_size 1), ↑(l_has c a) * G.val k x (D.set (l_var k) a)) / ↑(l_mass c)) fun d w => if l_p c = 0 then f U rho d w else 0) + ↑rho / 16) / ↑U)
  split_ifs with p
  swap
  --> p : ¬l_p c = 0  ⊢ Fair (fun d => ↑(G.H 0 0 (part d 0))) (↑G.C * ((… fun d w => 0) + ↑rho / 16) / ↑U)
  · have (E : Dis) : 0 ≤ G.val k (fun _ _ => 0) E := le_mean fun _ _ => G.pos _
    --> this : ∀ (E : Dis), 0 ≤ G.val k (fun x x_1 => 0) E
    simp only [G.zero]
    --> ⊢ Fair (fun d => ↑0) (↑G.C * ((∑ a ∈ range (m_size 1), ↑(l_has c a) * G.val k (fun d w => 0) (D.set (l_var k) a)) / ↑(l_mass c) + ↑rho / 16) / ↑U)
    refine .const ?_
    --> ⊢ ↑0 ≤ … / ↑U
    grw [← sum_le_sum fun a _ => mul_nonneg (Nat.cast_nonneg _) (this _), Nat.cast_zero]; /-> ⊢ 0 ≤ ↑G.C * ((∑ i ∈ range (m_size 1), 0) / ↑(l_mass c) + ↑rho / 16) / ↑U -/ positivity
  --> p : l_p c = 0
  --> ⊢ Fair (fun d => ↑(G.H (f U rho d G.C) (f U rho d 0) (part d 0))) (↑G.C * ((… fun d w => f U rho d w) + ↑rho / 16) / ↑U)
  obtain ⟨lt, kd, -⟩ := LmoveFacts.order k hk
  --> lt : l_var k < l_n;  kd : l_kind k = m_kind (l_var k)
  obtain ⟨out, one⟩ := LmoveFacts.leaf c hc
  --> out : l_out c < m_size 1;  one : ∀ a < m_size 1, 0 < l_p c ∨ a = l_out c ∨ l_has c a = 0
  replace one (a : ℕ) (h : a ∈ range (m_size 1)) (ne : a ≠ l_out c) : l_has c a = 0 := by have := one a (mem_range.1 h); /-> this : 0 < l_p c ∨ a = l_out c ∨ l_has c a = 0 -/ omega
  have m : l_mass c = _ := sum_eq_single_of_mem _ (mem_range.2 out) one
  --> m : l_mass c = l_has c (l_out c)
  have := (LmoveFacts.node c hc).1
  --> this : 0 < l_mass c
  dsimp only
  --> ⊢ Fair … (↑G.C * ((∑ a ∈ range (m_size 1), ↑(l_has c a) * G.val k (fun d w => f U rho d w) (D.set (l_var k) a)) / ↑(l_mass c) + ↑rho / 16) / ↑U)
  rw [sum_eq_single_of_mem _ (mem_range.2 out) fun a h ne => by simp [one a h ne], ← m, mul_div_cancel_left₀ _ (by positivity)]
  --> ⊢ Fair … (↑G.C * (G.val k (fun d w => f U rho d w) (D.set (l_var k) (l_out c)) + ↑rho / 16) / ↑U)
  refine h.2 G _ hk.le ⟨s.step hk, (Dis.agree_set (mem_range.2 lt)).trans a, ?_⟩ U rho pos
  --> ⊢ l_word k v c = ∑ x ∈ range l_n \ vars k, m_span 0 x * (D.set (l_var k) (l_out c)).val x
  rw [← sum_erase_add _ _ (mem_sdiff.2 ⟨mem_range.2 lt, (of_mem_vars hk · |>.1 rfl)⟩), l_word, e, vars_succ, sdiff_insert, LmoveFacts.place k hk, kd]
  --> ⊢ ∑ x ∈ (range l_n \ vars k).erase (l_var k), m_span 0 x * D.val x + m_span 0 (l_var k) * (l_out c % m_size (m_kind (l_var k))) = ∑ x ∈ (range l_n \ vars k).erase (l_var k), … + m_span 0 (l_var k) * (D.set (l_var k) (l_out c)).val (l_var k)
  exact congrArg₂ _ (sum_congr rfl fun x h => by simp [ne_of_mem_erase h]) (by simp)

theorem Node.root (k j v q g : ℕ) (f : Run) (h : Node k j v q (l_root k q g) f) : Root (k + 1) j v q f := by
  refine ⟨h.1, fun G D hk s => ?_⟩
  --> G : Game;  D : Dis;  hk : k + 1 ≤ l_n;  s : G.At (k + 1) v q D  ⊢ G.Wins f fun x => G.val (k + 1) x D
  have hD := s.1
  --> hD : Sees (k + 1) q D
  obtain ⟨lt, kd, -⟩ := LmoveFacts.order k hk
  --> lt : l_var k < l_n;  kd : l_kind k = m_kind (l_var k)
  obtain ⟨hc, has⟩ := LmoveFacts.root k hk q hD.1 _ (g.mod_lt two_pos)
  --> hc : l_root k q (g % 2) < l_nD
  --> has : ∀ a < m_size 1, l_has (l_root k q (g % 2)) a = if a < m_size (l_kind k) then l_gain (l_kind k) q a else 0
  rw [l_root, Nat.mod_mod, ← l_root] at hc has
  --> hc : l_root k q g < l_nD
  --> has : ∀ a < m_size 1, l_has (l_root k q g) a = if a < m_size (l_kind k) then l_gain (l_kind k) q a else 0
  have p (a : ℕ) : dprob D (l_var k) a = l_gain (l_kind k) q a / 2 ^ m_width (l_kind k) := by
    rw [dprob, m_prob, l_gain, ← kd]
    --> ⊢ ↑(m_weight (l_kind k) (D.label (l_kind k) (l_var k + 1)) a) / 2 ^ m_width (l_kind k) = ↑(m_weight (l_kind k) (m_side (l_kind k) q) a) / 2 ^ m_width (l_kind k)
    by_cases z : l_kind k = 0
    --> z : l_kind k = 0
    · simp [m_weight, z]
    --> z : ¬l_kind k = 0
    have := LmoveFacts.sizes.imp_left m_start_le
    --> this : m_start 2 ≤ m_nX ∧ l_n = m_start 2
    have := (ModelFacts.gad (l_var k) (by omega)).2.2.2
    --> this : m_kind (l_var k) < 3
    rw [hD.2 _ (l_var k + 1) (by omega) fun x e => by rw [vars_succ, mem_insert, mem_vars hk] <;> omega]
  have sum (F : ℕ → ℝ) : ∑ a ∈ range (m_size 1), l_has (l_root k q g) a * F a = (∑ a ∈ range (dsize (l_var k)), dprob D (l_var k) a * F a) * 2 ^ m_width (l_kind k) := by
    have le : m_size (l_kind k) ≤ m_size 1 := by unfold m_size; /-> ⊢ (if l_kind k = 0 then 2 else 2 * max m_nL 1) ≤ if 1 = 0 then 2 else 2 * max m_nL 1 -/ grind
    rw [sum_mul, dsize, ← kd]
    --> ⊢ … = ∑ i ∈ range (m_size (l_kind k)), dprob D (l_var k) i * F i * 2 ^ m_width (l_kind k)
    refine (sum_subset_zero_on_sdiff (range_mono le) (fun a h => ?_) fun a h => ?_).symm <;> simp only [mem_sdiff, mem_range] at h
    --> a : ℕ;  h : a < m_size 1 ∧ ¬a < m_size (l_kind k)  ⊢ ↑(l_has (l_root k q g) a) * F a = 0
    · simp [has, h]
    --> a : ℕ;  h : a < m_size (l_kind k)
    --> ⊢ dprob D (l_var k) a * F a * 2 ^ m_width (l_kind k) = ↑(l_has (l_root k q g) a) * F a
    · rw [has a (by omega), if_pos h, p]; /-> ⊢ ↑(l_gain (l_kind k) q a) / 2 ^ m_width (l_kind k) * F a * 2 ^ m_width (l_kind k) = ↑(l_gain (l_kind k) q a) * F a -/ field_simp
  have one := sum 1
  --> one : ∑ a ∈ range (m_size 1), ↑(l_has (l_root k q g) a) * 1 a = (∑ a ∈ range (dsize (l_var k)), dprob D (l_var k) a * 1 a) * 2 ^ m_width (l_kind k)
  simp only [Pi.one_apply, mul_one, sum_dprob, one_mul] at one
  --> one : ∑ x ∈ range (m_size 1), ↑(l_has (l_root k q g) x) = 2 ^ m_width (l_kind k)
  convert h.2 G D hk s hc fun a h => by rw [has a h]; split_ifs <;> omega using 2
  --> x✝ : Draw → ℕ → ℕ  ⊢ G.val (k + 1) x✝ D = G.total k (l_root k q g) D x✝ / ↑(l_mass (l_root k q g))
  rw [Game.total, sum, l_mass, Nat.cast_sum, one, mul_div_cancel_right₀ _ (by positivity), Game.val, vars_succ]
  --> ⊢ mean (insert (l_var k) (vars k)) (fun E => G.Φ E (x✝ G.e (2 * E.pack 0 l_n + 1))) D = ∑ a ∈ range (dsize (l_var k)), dprob D (l_var k) a * G.val k x✝ (D.set (l_var k) a)
  exact mean_insert (of_mem_vars hk · |>.1 rfl) (fun _ h => (of_mem_vars hk h).2) ..

theorem Node.turn (k j v q c : ℕ) (A : ℕ → ℕ → ℕ) (f : ℕ → Run) (h : ∀ c, Node k j v q c (f c)) : Node k (j + 1) v q c fun U rho d w =>
    letI b := l_pick k j c U (A U rho) d w; f (l_kid c b) (l_density c b U (A U rho)) (l_stake c b rho (A U rho)) d w := by
  refine ⟨fun d e w r U rho => ?_, fun G D hk s hc supp U rho pos => ?_⟩
  --> d e : Draw;  w : ℕ;  r : w % 2 = 1 ∨ ∀ i < j + 1 + 1, randint d i = randint e i;  U rho : ℕ
  --> ⊢ … = f (l_kid c (l_pick k j c U (A U rho) e w)) (l_density c (l_pick k j c U (A U rho) e w) U (A U rho)) (l_stake c (l_pick k j c U (A U rho) e w) rho (A U rho)) e w
  · simp only [(h _).1 d e w (r.imp_right fun r i l => r i (by omega))]
    --> ⊢ f (l_kid c (l_pick k j c U (A U rho) d w)) (l_density c (l_pick k j c U (A U rho) d w) U (A U rho)) (l_stake c (l_pick k j c U (A U rho) d w) rho (A U rho)) e w = f (l_kid c (l_pick k j c U (A U rho) e w)) (l_density c (l_pick k j c U (A U rho) e w) U (A U rho)) (l_stake c (l_pick k j c U (A U rho) e w) rho (A U rho)) e w
    obtain r | r := r <;> simp only [l_pick, r, if_true, Nat.lt_succ_self]
  --> G : Game;  D : Dis;  hk : k < l_n;  s : G.At (k + 1) v q D;  hc : c < l_nD
  --> supp : ∀ a < m_size 1, a < m_size (l_kind k) ∨ l_has c a = 0;  U rho : ℕ;  pos : 0 < U  ⊢ (long)
  dsimp only
  generalize A U rho = z
  --> z : ℕ  ⊢ (long)
  let F (b : ℕ) := f (l_kid c b) (l_density c b U z) (l_stake c b rho z)
  have kid := LmoveFacts.kid c hc
  --> kid : ∀ b < 2, l_kid c b < l_nD ∧ ∀ a < m_size 1, l_has (l_kid c b) a ≤ l_has c a  ⊢ (long)
  have go (b : ℕ) (lt : b < 2) := (h _).2 G D hk s (kid b lt).1 (fun a l => by have := supp a l; have := (kid b lt).2 a l; omega) (l_density c b U z) (l_stake c b rho z) (Nat.succ_pos _)
  --> go : ∀ b < 2, Fair (fun d => ↑(G.H (f (l_kid c b) (l_density c b U z) (l_stake c b rho z) d G.C) (f (l_kid c b) (l_density c b U z) (l_stake c b rho z) d 0) (part d 0))) (↑G.C * ((fun x => G.total k (l_kid c b) D x / ↑(l_mass (l_kid c b))) (f (l_kid c b) (l_density c b U z) (l_stake c b rho z)) + ↑(l_stake c b rho z) / 16) / ↑(l_density c b U z))
  --> ⊢ (long)
  obtain ⟨-, p, r, has⟩ := LmoveFacts.node c hc
  --> p : l_p c = min (l_p c) 1 * l_mass (l_kid c 0);  r : l_r c = l_mass (l_kid c 1)
  --> has : ∀ a < m_size 1, l_has c a = l_left c a + l_has (l_kid c 1) a ∧ l_left c a * l_has (l_kid c 1) a = 0
  --> ⊢ (long)
  have m0 := (LmoveFacts.node _ (kid 0 two_pos).1).1
  --> m0 : 0 < l_mass (l_kid c 0)  ⊢ (long)
  have m1 := r ▸ (LmoveFacts.node _ (kid 1 one_lt_two).1).1
  --> m1 : 0 < l_r c  ⊢ (long)
  have mass : l_mass c = l_p c + l_r c := by rw [p, r]; simp only [l_mass, mul_sum, ← sum_add_distrib]; /-> ⊢ ∑ a ∈ range (m_size 1), l_has c a = ∑ x ∈ range (m_size 1), (min (l_p c) 1 * l_has (l_kid c 0) x + l_has (l_kid c 1) x) -/ exact sum_congr rfl fun a h => (has a (mem_range.1 h)).1
  have total : G.total k c D (fun d w => F (l_pick k j c U z d w) d w) = l_p c / l_mass (l_kid c 0) * G.total k (l_kid c 0) D (F 0) + G.total k (l_kid c 1) D (F 1) := by
    rw [p, Nat.cast_mul, mul_div_cancel_right₀ _ (by positivity)]
    --> ⊢ … = ↑(min (l_p c) 1) * G.total k (l_kid c 0) D (F 0) + G.total k (l_kid c 1) D (F 1)
    simp only [Game.total, mul_sum, ← sum_add_distrib, ← mul_assoc, ← Nat.cast_mul, ← l_left.eq_1]
    --> ⊢ ∑ a ∈ range (m_size 1), ↑(l_has c a) * G.val k (fun d w => F (l_pick k j c U z d w) d w) (D.set (l_var k) a) = ∑ x ∈ range (m_size 1), (↑(l_left c x) * G.val k (F 0) (D.set (l_var k) x) + ↑(l_has (l_kid c 1) x) * G.val k (F 1) (D.set (l_var k) x))
    refine sum_congr rfl fun a l => ?_
    --> a : ℕ;  l : a ∈ range (m_size 1)
    --> ⊢ … = ↑(l_left c a) * G.val k (F 0) (D.set (l_var k) a) + ↑(l_has (l_kid c 1) a) * G.val k (F 1) (D.set (l_var k) a)
    obtain ⟨e, o⟩ := has a (mem_range.1 l)
    --> e : l_has c a = l_left c a + l_has (l_kid c 1) a;  o : l_left c a * l_has (l_kid c 1) a = 0
    obtain l | l := supp a (mem_range.1 l)
    swap; /-> l : l_has c a = 0 -/ · simp [l, Nat.add_eq_zero_iff.1 (e ▸ l)]
    --> l : a < m_size (l_kind k)
    rw [show G.val k _ _ = G.val k (F (min (l_has (l_kid c 1) a) 1)) (D.set (l_var k) a) from mean_congr fun E e => by
      --> E : Dis;  e : Dis.Agree (vars k) E (D.set (l_var k) a)
      --> ⊢ G.Φ E (F (l_pick k j c U z G.e (2 * E.pack 0 l_n + 1)) G.e (2 * E.pack 0 l_n + 1)) = G.Φ E (F (min (l_has (l_kid c 1) a) 1) G.e (2 * E.pack 0 l_n + 1))
      rw [l_pick, if_pos (Nat.mul_add_mod ..), digit_eq hk e, Nat.mod_eq_of_lt l], e]
    --> ⊢ ↑(l_left c a + l_has (l_kid c 1) a) * G.val k (F (min (l_has (l_kid c 1) a) 1)) (D.set (l_var k) a) = …
    obtain b | b := (l_has (l_kid c 1) a).eq_zero_or_pos
    --> b : l_has (l_kid c 1) a = 0
    exacts [by simp [b], by simp [min_eq_right (Nat.succ_le_of_lt b), (mul_eq_zero.1 o).resolve_right b.ne']]
  refine (fair_ite (j + 1) (l_p c * l_share c 0 U (z / 4294967296)) (n := (l_p c + l_r c) * U) (by positivity) (go 0 two_pos) (go 1 one_lt_two)
    fun d e p r => by simp only [(h _).1 d e _ (.inr r), p, and_self]).congr (fun d => by simp only [l_pick, if_neg G.even, if_neg (c := 0 % 2 = 1) nofun]; split_ifs <;> rfl) ?_
  obtain ⟨e, lt, hU⟩ := share_sum c U (z / 4294967296) m1
  --> e : ℕ;  lt : e < l_r c
  --> hU : (l_p c + l_r c) * U = l_p c * l_share c 0 U (z / 4294967296) + (l_r c * l_share c 1 U (z / 4294967296) + e)
  --> ⊢ (long)
  have le : l_p c * l_stake c 0 rho z + l_r c * l_stake c 1 rho z ≤ (l_p c + l_r c) * rho := by
    obtain ⟨e, -, h⟩ := share_sum c rho (z % 4294967296) m1
    --> lt : e✝ < l_r c
    --> hU : (l_p c + l_r c) * U = l_p c * l_share c 0 U (z / 4294967296) + (l_r c * l_share c 1 U (z / 4294967296) + e✝)
    --> h : (l_p c + l_r c) * rho = l_p c * l_share c 0 rho (z % 4294967296) + (l_r c * l_share c 1 rho (z % 4294967296) + e)
    grw [h, l_stake, l_stake, min_le_left, min_le_left, ← Nat.le_add_right _ e]
  have sub : (l_p c + l_r c) * U - l_p c * l_share c 0 U (z / 4294967296) ≤ l_r c * l_density c 1 U z := by grw [hU, Nat.add_sub_cancel_left, lt]; /-> ⊢ l_r c * l_share c 1 U (z / 4294967296) + l_r c ≤ l_r c * l_density c 1 U z -/ rfl
  have := fair_nonneg (go 1 one_lt_two)
  --> this : 0 ≤ ↑G.C * ((fun x => G.total k (l_kid c 1) D x / ↑(l_mass (l_kid c 1))) (f (l_kid c 1) (l_density c 1 U z) (l_stake c 1 rho z)) + ↑(l_stake c 1 rho z) / 16) / ↑(l_density c 1 U z)
  --> ⊢ (long)
  grw [sub]
  erw [total, mass]
  rify at le ⊢
  --> le : ↑(l_p c) * ↑(l_stake c 0 rho z) + ↑(l_r c) * ↑(l_stake c 1 rho z) ≤ (↑(l_p c) + ↑(l_r c)) * ↑rho
  --> ⊢ (long)
  grw [mul_assoc, mul_assoc, cancel_le (n := l_density ..) (Nat.le_succ _) (Nat.succ_pos _) (fair_nonneg (go 0 two_pos)), cancel_le (n := l_density ..) le_rfl (Nat.succ_pos _) (fair_nonneg (go 1 one_lt_two)), ← r,
    ← (div_le_iff₀' (by positivity)).2 le]
  refine le_of_eq ?_
  simp only [F]; field_simp; ring

end
end SG.Leaf
end

section -- Leaf.Chain
/-! Each stage may close a step and make a decision. Its other arguments depend on neither the draw nor `w`. -/

namespace SG.Leaf
open Numerics Lean Meta

def proveStage (f : Expr) : ℕ → MetaM Expr
  | 0 => failure
  | fuel + 1 => do
    if f.isConstOf ``l_end then return mkConst ``Root.last
    lambdaTelescope (← getConstInfoDefn f.constName!).value fun xs body => do
      let e ← whnfCore body
      let closes := e.isAppOf ``l_guard
      let use (lem : Name) (h : Expr) (ys : Array Expr) : MetaM Expr := do
        let t ← inferType h
        return mkAppN (mkConst lem) (t.getAppArgs.take 2 ++ ys ++ #[t.appArg!, h])
      let call := (if closes then e.appArg! else e).getBoundedAppFn 3
      let (next, U) := (call.appFn!, call.appArg!)
      let mut h := mkAppN (← proveStage next.getAppFn fuel) next.getAppArgs
      unless U.isFVar do
        let (v, q, c) := (next.getRevArg! 2, next.getRevArg! 1, U.getArg! 0)
        h := mkAppN (mkConst ``Node.turn) ((U.getArg! 1).getAppArgs.take 2 ++ #[v, q, c, U.appArg!.getBoundedAppFn 2, next.appFn!, h.appFn!])
        unless c.isFVar do h ← use ``Node.root h #[v, q, c.appArg!]
      let ms := xs.take (xs.size - 4)
      if closes then h ← use ``Root.node h (ms.drop (ms.size - 3))
      mkConst <$> mkAuxLemma [] (← mkForallFVars ms ((← inferType h).appFn!.app (mkAppN f ms))) (← mkLambdaFVars ms h)

elab "leaf_stages%" : term => proveStage (mkConst ``l_rho) 999

theorem chain_root [LchainFacts] (S : ℕ → ℕ → ℕ) (q : ℕ) : ∃ j, Root l_n j 0 q (l_rho S q) := by
  rw [LchainFacts.size]; /-> ⊢ ∃ j, Root 36 j 0 q (l_rho S q) -/ exact ⟨_, leaf_stages% S q⟩

end SG.Leaf
end

section -- Tree.Bet
/-! The node lemma. A sample 0 means abort, and is worth `-e`. -/

namespace SG
open Numerics Finset Chance
set_option maxHeartbeats 100000
set_option autoImplicit false
noncomputable section

def worth (e : ℝ) (k : ℕ) : ℝ := if k = 0 then -e else k

abbrev Risky (X : Draw → ℕ) (e V : ℝ) : Prop := Fair (fun d => worth e (X d)) V

/-- A sample of `V` with the range `R` and the relative risk `ε`. -/
abbrev Ranged (X : Draw → ℕ) (ε : ℝ) (R : ℕ) (V : ℝ) : Prop := Risky X (ε * R) (V + R)

variable {X : Draw → ℕ} {e e' δ V : ℝ} {z j r R : ℕ}

theorem Risky.measNat (h : Risky X e V) (he : 0 ≤ e) : Measurable X := by
  convert h.meas.nat_floor
  --> x✝ : Draw  ⊢ X x✝ = ⌊worth e (X x✝)⌋₊
  unfold worth; /-> ⊢ X x✝ = ⌊if X x✝ = 0 then -e else ↑(X x✝)⌋₊ -/ split_ifs <;> simp [*, Nat.floor_of_nonpos]

theorem Risky.weaken (h : Risky X e V) (he : 0 ≤ e) (le : e ≤ e') : Risky X e' V :=
  ⟨(measurable_from_nat (f := worth e')).comp (h.measNat he), h.2.mono (by grind [worth]) le_rfl⟩

theorem neg_le_worth (he : 0 ≤ e) (k : ℕ) : -e ≤ worth e k := by unfold worth; split_ifs; /-> h✝ : k = 0  ⊢ -e ≤ -e -/ exacts [le_rfl, (neg_nonpos.2 he).trans k.cast_nonneg]

theorem Ranged.zero (h : Ranged X e R V) (he : 0 ≤ e) : Ranged (fun _ => 0) e R V := Fair.const (h.2.le fun _ => neg_le_worth (by positivity) _)

theorem Fair.risky (h : Fair (X ·) V) (he : 0 ≤ e) (pad : ℕ) : Risky (X · + pad) e (V + pad) :=
  one_mul V ▸ h.comp (fun k => worth e (k + pad)) zero_le_one fun k => by unfold worth; /-> ⊢ (if k + pad = 0 then -e else ↑(k + pad)) ≤ 1 * ↑k + ↑pad -/ split_ifs <;> simp_all

theorem Ev.fold (f : ℕ → ℕ → Draw → ℕ) {Φ : ℕ → ℝ} (pos : ∀ s, 0 ≤ Φ s)
    (h : ∀ i s, Measurable (f i s) ∧ Ev (fun d => Φ (f i s d)) (Φ s)) (n s : ℕ) :
    Measurable (fun d => t_fold n s fun i s => f i s (part d i)) ∧ Ev (fun d => Φ (t_fold n s fun i s => f i s (part d i))) (Φ s) :=
  Fair.chain (fun d => t_fold.T s fun i s => f i s (part d i)) f (fun _ => Φ) (fun _ => t_fold.T.eq_def ..) (fun _ _ => t_fold.T.eq_def ..)
    (fun i => measurable_from_prod_countable_right (h i · |>.1)) (fun _ => measurable_from_nat) (fun _ => pos) (h · · |>.2) n

theorem Fair.ranged (h : Fair (X ·) (V + r)) (he : 0 ≤ e) (le : r ≤ R) : Ranged (X · + (R - r)) e R V :=
  (h.risky (by positivity) _).mono (by simp [le])

theorem Ranged.weaken (h : Ranged X e R V) (he : 0 ≤ e) (le : e ≤ e') : Ranged X e' R V := Risky.weaken h (by positivity) (by gcongr)

theorem Ranged.thin (h : Ranged X e r V) (he : 0 ≤ e) (le : 0 < r ∧ r ≤ R) : Ranged (t_thin · R r X) e R V := by
  unfold t_thin
  --> ⊢ Ranged (fun x => have a := (4096 * r - 1) / R + 1; if randint x 0 4096 < a then t_scale a (X (part x 0)) (R * a - 4096 * r) else R) e R V
  extract_lets a
  --> a : ℕ
  --> ⊢ Ranged (fun x => if randint x 0 4096 < a then t_scale a (X (part x 0)) (R * a - 4096 * r) else R) e R V
  have a0 : 0 < a := Nat.succ_pos _
  have hi : a ≤ 4096 := Nat.div_lt_of_lt_mul (by omega)
  have lo : 4096 * r ≤ R * a := Nat.le_of_pred_lt (Nat.lt_mul_div_succ _ (by omega))
  clear_value a
  have key (x : ℕ) : worth (e * R) (t_scale a x (R * a - 4096 * r)) ≤ 4096 / a * (worth (e * r) x + -r) + R := by
    have : (4096 / a * r : ℝ) ≤ R := by rw [div_mul_eq_mul_div, div_le_iff₀ (by positivity)]; /-> ⊢ 4096 * ↑r ≤ ↑R * ↑a -/ norm_cast
    rw [t_scale, worth.eq_def _ x]; split_ifs
    --> h✝ : x = 0  ⊢ worth (e * ↑R) 0 ≤ 4096 / ↑a * (-(e * ↑r) + -↑r) + ↑R
    · rw [worth, if_pos rfl]; /-> ⊢ -(e * ↑R) ≤ 4096 / ↑a * (-(e * ↑r) + -↑r) + ↑R -/ nlinarith
    --> h✝ : ¬x = 0  ⊢ worth (e * ↑R) ((4096 * x + (R * a - 4096 * r)) / a) ≤ 4096 / ↑a * (↑x + -↑r) + ↑R
    grw [worth, if_neg (by simp; omega), Nat.cast_div_le]
    --> ⊢ ↑(4096 * x + (R * a - 4096 * r)) / ↑a ≤ 4096 / ↑a * (↑x + -↑r) + ↑R
    push_cast [lo]; field_simp; /-> ⊢ 4096 * ↑x + (↑R * ↑a - 4096 * ↑r) ≤ 4096 * (↑x + -↑r) + ↑R * ↑a -/ linarith
  refine (Fair.bindRandint 0 (by norm_num) (fun k d => worth (e * R) (if k < a then t_scale a (X (part d 0)) (R * a - 4096 * r) else R))
    (fun k => (if k ∈ range a then 4096 / a * V else 0) + R) fun k _ => ?_).mono ?_
  --> k : ℕ;  x✝ : k < 4096
  --> ⊢ Fair (fun d => worth (e * ↑R) (if k < a then t_scale a (X (part d 0)) (R * a - 4096 * r) else R)) ((if k ∈ range a then 4096 / ↑a * V else 0) + ↑R)
  · simp only [mem_range]; split_ifs
    --> h✝ : k < a
    --> ⊢ Fair (fun d => worth (e * ↑R) (t_scale a (X (part d 0)) (R * a - 4096 * r))) (4096 / ↑a * V + ↑R)
    · exact .ofPart (X := fun d => worth _ (t_scale a (X d) _)) ⟨(measurable_from_nat (f := fun x => worth _ (t_scale a x _))).comp
        (Risky.measNat h (by positivity)), (((h.2.add (.const _)).const_mul (by positivity)).add (.const _)).mono (fun _ => key _) (by simp)⟩ 0
    --> h✝ : ¬k < a  ⊢ Fair (fun d => worth (e * ↑R) R) (0 + ↑R)
    · exact .const (by rw [worth, if_neg (by omega), zero_add])
  --> ⊢ (∑ k ∈ range 4096, ((if k ∈ range a then 4096 / ↑a * V else 0) + ↑R)) / ↑4096 ≤ V + ↑R
  · rw [sum_add_distrib, sum_ite_mem]; simp [hi]; field_simp; /-> ⊢ V + ↑R ≤ V + ↑R -/ rfl

theorem Risky.bet (h : Risky X e V) (he : 0 ≤ e) (hδ : 0 ≤ δ) (le : -δ ≤ V - z) (hj : 0 < j) {want : ℕ → ℕ}
    (cover : ∀ K, ∀ l ≤ want K, l * z ≤ K ∧ j * 1024 * δ + l * e ≤ j * 1024 * e') (y fuel rounds : ℕ) :
    Risky (t_bet · j z y fuel rounds want X) e' (V - z + y) := by
  let B := j * 1024 + 1
  let K (s : ℕ) := s / B * 1024
  let lam (s : ℕ) := min (s % B) (want (K s))
  let Ψ (s : ℕ) : ℝ := K s + (s % B : ℕ) * (V - z) + j * 1024 * e'
  let Φ (s : ℕ) := if s = 0 then 0 else Ψ s
  let step (s x : ℕ) := if lam s = 0 then s else t_play B (K s - lam s * z) (s % B) (lam s) x
  have mass (s : ℕ) : s % B ≤ j * 1024 := Nat.le_of_lt_succ (s.mod_lt (Nat.succ_pos _))
  have dm (k : ℕ) {m : ℕ} (h : m ≤ j * 1024) : (k * B + m) / B = k ∧ (k * B + m) % B = m := (Nat.div_mod_unique (by omega)).2 ⟨by ring, by omega⟩
  have safe (s l : ℕ) (a : l ≤ lam s) : l * (V + e) ≤ Ψ s := by
    obtain ⟨b, c⟩ := cover _ l (a.trans inf_le_right)
    --> b : l * z ≤ K s;  c : ↑j * 1024 * δ + ↑l * e ≤ ↑j * 1024 * e'
    replace a := a.trans inf_le_left
    --> a : l ≤ s % B
    have m := mass s
    --> m : s % B ≤ j * 1024
    unfold Ψ
    --> ⊢ ↑l * (V + e) ≤ ↑(K s) + ↑(s % B) * (V - ↑z) + ↑j * 1024 * e'
    generalize s % B = u, K s = v at a b m
    --> u v : ℕ;  a : l ≤ u;  b : l * z ≤ v;  m : u ≤ j * 1024
    --> ⊢ ↑l * (V + e) ≤ ↑v + ↑u * (V - ↑z) + ↑j * 1024 * e'
    rify at a b m
    --> a : ↑l ≤ ↑u;  b : ↑l * ↑z ≤ ↑v;  m : ↑u ≤ ↑j * 1024
    nlinarith [mul_nonneg l.cast_nonneg hδ]
  have pos (s : ℕ) : 0 ≤ Φ s ∧ Φ s ≤ Ψ s := by
    have : 0 ≤ Ψ s := by simpa using safe s 0
    unfold Φ; /-> ⊢ (0 ≤ if s = 0 then 0 else Ψ s) ∧ (if s = 0 then 0 else Ψ s) ≤ Ψ s -/ split_ifs <;> simp [this]
  have key (s x : ℕ) : Φ (step s x) ≤ lam s * worth e x + (Φ s - lam s * V) := by
    obtain ⟨a, b, -⟩ := (le_min_iff.1 (le_refl (lam s))).imp_right (cover _ _)
    --> a : lam s ≤ s % B;  b : lam s * z ≤ K s
    unfold step
    --> ⊢ Φ (if lam s = 0 then s else t_play B (K s - lam s * z) (s % B) (lam s) x) ≤ …
    split_ifs with k
    --> k : lam s = 0  ⊢ Φ s ≤ ↑(lam s) * worth e x + (Φ s - ↑(lam s) * V)
    · simp [k]
    --> k : ¬lam s = 0
    --> ⊢ Φ (t_play B (K s - lam s * z) (s % B) (lam s) x) ≤ ↑(lam s) * worth e x + (Φ s - ↑(lam s) * V)
    rw [show Φ s = Ψ s from if_neg (by rintro rfl; simp [lam] at k), t_play, worth]
    --> ⊢ Φ (if x = 0 then 0 else min ((K s - lam s * z + lam s * min x t_big) / 1024) (t_full / B - 1) * B + (s % B - lam s)) ≤ (↑(lam s) * if x = 0 then -e else ↑x) + (Ψ s - ↑(lam s) * V)
    split_ifs
    --> h✝ : x = 0  ⊢ Φ 0 ≤ ↑(lam s) * -e + (Ψ s - ↑(lam s) * V)
    · exact (if_pos rfl).trans_le (by linarith [safe s _ le_rfl])
    --> h✝ : ¬x = 0  ⊢ Φ (… + (s % B - lam s)) ≤ ↑(lam s) * ↑x + (Ψ s - ↑(lam s) * V)
    grw [(pos _).2]
    --> ⊢ Ψ (min ((K s - lam s * z + lam s * min x t_big) / 1024) (t_full / B - 1) * B + (s % B - lam s)) ≤ ↑(lam s) * ↑x + (Ψ s - ↑(lam s) * V)
    simp only [Ψ, show ∀ a b, K (a + b) = (a + b) / B * 1024 from fun _ _ => rfl, dm _ ((Nat.sub_le ..).trans (mass s))]
    --> ⊢ ↑(… * 1024) + ↑(s % B - lam s) * (V - ↑z) + ↑j * 1024 * e' ≤ ↑(lam s) * ↑x + (↑(K s) + ↑(s % B) * (V - ↑z) + ↑j * 1024 * e' - ↑(lam s) * V)
    grw [min_le_left, Nat.div_mul_le_self, min_le_left]
    --> ⊢ ↑(K s - lam s * z + lam s * x) + ↑(s % B - lam s) * (V - ↑z) + ↑j * 1024 * e' ≤ …
    push_cast [a, b]; /-> ⊢ ↑(K s) - ↑(lam s) * ↑z + ↑(lam s) * ↑x + (↑(s % B) - ↑(lam s)) * (V - ↑z) + ↑j * 1024 * e' ≤ … -/ linarith
  have run := Ev.fold (fun _ s d => step s (X d)) (pos · |>.1) fun _ s => ⟨(measurable_from_nat (f := step s)).comp (h.measNat he),
    ((h.2.const_mul (Nat.cast_nonneg _)).add (.const _)).mono (fun _ => key ..) (by simp)⟩
  --> run : ∀ (n s : ℕ), (Measurable fun d => t_fold n s fun i s => step s (X (part d i))) ∧ Ev (fun d => Φ (t_fold n s fun i s => step s (X (part d i)))) (Φ s)
  obtain ⟨m, ev⟩ := Ev.fold (fun k s d => if s % B = 0 then s else t_fold (fuel * (1 + k * k * k)) s fun i u => step u (X (part d i)))
    (pos · |>.1) (fun j s => by split_ifs; exacts [⟨measurable_const, .const _⟩, run ..]) rounds (j * y * B + j * 1024)
  --> m : Measurable fun d => t_fold rounds (j * y * B + j * 1024) fun i s => if s % B = 0 then s else t_fold (fuel * (1 + i * i * i)) s fun i_1 u => step u (X (part (part d i) i_1))
  --> ev : Ev (fun d => Φ (t_fold rounds (j * y * B + j * 1024) fun i s => if s % B = 0 then s else t_fold (fuel * (1 + i * i * i)) s fun i_1 u => step u (X (part (part d i) i_1)))) (Φ (j * y * B + j * 1024))
  let F (s : ℕ) := worth e' (if s % B = 0 then s / B / j else 0)
  have cash (s : ℕ) : F s ≤ 1 / (j * 1024) * Φ s + -e' := by
    by_cases k : (if s % B = 0 then s / B / j else 0) = 0
    --> k : (if s % B = 0 then s / B / j else 0) = 0
    · have := (pos s).1; /-> this : 0 ≤ Φ s -/ exact (if_pos k).trans_le (le_add_of_nonneg_left (by positivity))
    --> k : ¬(if s % B = 0 then s / B / j else 0) = 0
    refine (if_neg k).trans_le ?_
    --> ⊢ ↑(if s % B = 0 then s / B / j else 0) ≤ 1 / (↑j * 1024) * Φ s + -e'
    obtain ⟨a, k⟩ := ite_ne_right_iff.1 k
    --> a : s % B = 0;  k : s / B / j ≠ 0
    grw [show Φ s = Ψ s from if_neg (by rintro rfl; simp at k), if_pos a, Nat.cast_div_le]
    --> ⊢ ↑(s / B) / ↑j ≤ 1 / (↑j * 1024) * Ψ s + -e'
    push_cast [Ψ, K, a]; field_simp; /-> ⊢ ↑(s / B) * 1024 ≤ ↑(s / B) * 1024 + 0 * (V - ↑z) + ↑j * 1024 * e' + -(↑j * 1024 * e') -/ linarith
  refine ⟨(measurable_from_nat (f := F)).comp m, ((ev.const_mul (by positivity)).add (.const _)).mono (fun _ => cash _) ?_⟩
  --> ⊢ 1 / (↑j * 1024) * Φ (j * y * B + j * 1024) + -e' ≤ V - ↑z + ↑y
  grw [(pos _).2]
  --> ⊢ 1 / (↑j * 1024) * Ψ (j * y * B + j * 1024) + -e' ≤ V - ↑z + ↑y
  push_cast [Ψ, K, dm _ le_rfl]; field_simp; /-> ⊢ ↑y + (V - ↑z) + e' + -e' ≤ V - ↑z + ↑y -/ linarith

end
end SG
end

section -- Tree.Test
/-! The test at the root: one wealth for each label pair. -/

namespace SG
open Numerics Finset Chance
set_option maxHeartbeats 100000
set_option autoImplicit false
noncomputable section

variable {n lo c p : ℕ} {f : Dis → ℝ} {v : ℝ}

def stake (c p : ℕ) (X : ℕ → Draw → ℕ) (d : Draw) : ℝ := t_gain c p (t_which d c) (X (t_which d c) (part d 0))

def Won (c p : ℕ) (X : ℕ → Draw → ℕ) (d : Draw) : Prop := ∃ n ≤ t_big, t_goal c n ≤ ∏ i ∈ range n, stake c p X (part d i)

def Wins (c : ℕ) (X : ℕ → Draw → ℕ) (d : Draw) : Prop := 0 < t_n c → ∀ p < m_K * m_K, Won c p X d

theorem Ev.markov {f : Draw → ℝ} {P : Draw → Prop} {C : ℝ} (h : Ev f v) (pos : ∀ d, 0 ≤ f d) (hC : 0 ≤ C) (hP : ∀ d, P d → C ≤ f d) :
    C * law.real {d | P d} ≤ v := by
  obtain ⟨g, m, i, l, e⟩ := h
  --> g : Draw → ℝ;  m : Measurable g;  i : MeasureTheory.Integrable g law;  l : ∀ (d : Draw), f d ≤ g d
  --> e : ∫ (d : Draw), g d ∂law ≤ v
  grw [← e, ← MeasureTheory.mul_meas_ge_le_integral_of_nonneg (.of_forall fun d => (pos d).trans (l d)) i C]
  --> ⊢ C * law.real {d | P d} ≤ C * law.real {x | C ≤ g x}
  exact mul_le_mul_of_nonneg_left (MeasureTheory.measureReal_mono fun d hd => (hP d hd).trans (l d)) hC

theorem Fair.ville {Y : Draw → ℝ} {C : ℝ} (h : Fair Y 1) (pos : ∀ d, 0 ≤ Y d) (hC : 0 ≤ C) {P : Draw → Prop}
    (hP : ∀ d, P d → ∃ k ≤ n, C ≤ ∏ i ∈ range k, Y (part d i)) : C * law.real {d | P d} ≤ 1 := by
  let step (w : ℝ) (d : Draw) : ℝ := if C ≤ w then w else w * Y d
  let W : Draw → ℕ → ℝ := fun d => Nat.rec (motive := fun _ => ℝ) 1 fun i w => step w (part d i)
  have eq (d : Draw) (i : ℕ) : W d (i + 1) = if C ≤ W d i then W d i else W d i * Y (part d i) := rfl
  have := Fair.chain W (fun _ => step) (fun _ => abs) (a := 1) (fun _ => rfl) eq
    (fun _ => .ite (measurable_fst measurableSet_Ici) measurable_fst (measurable_fst.mul (h.1.comp measurable_snd))) (by fun_prop) (fun _ => abs_nonneg)
    (fun _ w => by unfold step; split_ifs; exacts [.const _, (h.2.const_mul (abs_nonneg w)).mono (by simp [abs_of_nonneg, pos]) (by simp)]) n
  --> this : (Measurable fun x => W x n) ∧ Ev (fun d => |W d n|) |1|
  refine (this.2.markov (fun _ => abs_nonneg _) hC fun d p => le_abs.2 (.inl ?_)).trans (by simp)
  --> d : Draw;  p : P d  ⊢ C ≤ W d n
  obtain ⟨k, le, won⟩ := hP d p
  --> k : ℕ;  le : k ≤ n;  won : C ≤ ∏ i ∈ range k, Y (part d i)
  have (k : ℕ) : C ≤ W d k ∨ W d k = ∏ i ∈ range k, Y (part d i) := by
    induction k with
    --> le : k ≤ n;  won : C ≤ ∏ i ∈ range k, Y (part d i)  ⊢ C ≤ W d 0 ∨ W d 0 = ∏ i ∈ range 0, Y (part d i)
    | zero => exact .inr rfl
    --> ih : C ≤ W d k ∨ W d k = ∏ i ∈ range k, Y (part d i)
    --> ⊢ C ≤ W d (k + 1) ∨ W d (k + 1) = ∏ i ∈ range (k + 1), Y (part d i)
    | succ k ih => rw [eq, prod_range_succ]; split_ifs with a; /-> a : C ≤ W d k  ⊢ C ≤ W d k ∨ W d k = (∏ x ∈ range k, Y (part d x)) * Y (part d k) -/ exacts [.inl a, .inr (by rw [ih.resolve_left a])]
  exact Nat.le_induction (P := fun n _ => C ≤ W d n) ((this k).elim id (· ▸ won)) (fun _ _ a => by rwa [eq, if_pos a]) n le

theorem Risky.least (X : Draw → ℕ) {e : ℝ} (he : 0 ≤ e) : ∃ G, ∀ V, Risky X e V → Risky X e G ∧ G ≤ V := by
  refine ⟨∫ d, worth e (X d) + e ∂law + -e, fun V h => ?_⟩
  --> V : ℝ;  h : Risky X e V
  --> ⊢ Risky X e (∫ (d : Draw), worth e (X d) + e ∂law + -e) ∧ ∫ (d : Draw), worth e (X d) + e ∂law + -e ≤ V
  replace h := h.add (.const (le_refl e))
  --> h : Fair (fun d => worth e (X d) + e) (V + e)
  have i := h.integrable fun d => neg_le_iff_add_nonneg.1 (neg_le_worth he _)
  --> i : MeasureTheory.Integrable (fun d => worth e (X d) + e) law ∧ ∫ (d : Draw), worth e (X d) + e ∂law ≤ V + e
  exact ⟨((Fair.integral h.1 i.1).add (.const (le_refl (-e)))).congr (by simp) le_rfl, by linarith [i.2]⟩

theorem sum_sevens (f : ℕ → ℝ) : ∑ a ∈ range n, f a = ∑ i ∈ range (n / 7 + 1), ∑ j ∈ range (min 7 (n - 7 * i)), f (7 * i + j) := by
  suffices ∀ k, ∑ a ∈ range (min n (7 * k)), f a = ∑ i ∈ range k, ∑ j ∈ range (min 7 (n - 7 * i)), f (7 * i + j) by rw [← this, min_eq_left (by omega)]
  refine Nat.rec (by simp) fun k ih => ?_
  --> k : ℕ
  --> ih : ∑ a ∈ range (min n (7 * k)), f a = ∑ i ∈ range k, ∑ j ∈ range (min 7 (n - 7 * i)), f (7 * i + j)
  --> ⊢ ∑ a ∈ range (min n (7 * k.succ)), f a = ∑ i ∈ range k.succ, ∑ j ∈ range (min 7 (n - 7 * i)), f (7 * i + j)
  rw [sum_range_succ, ← ih, show min n (7 * k.succ) = min n (7 * k) + min 7 (n - 7 * k) by omega, sum_range_add]
  --> ⊢ ∑ x ∈ range (min n (7 * k)), f x + ∑ x ∈ range (min 7 (n - 7 * k)), f (min n (7 * k) + x) = ∑ a ∈ range (min n (7 * k)), f a + ∑ j ∈ range (min 7 (n - 7 * k)), f (7 * k + j)
  exact congrArg _ (sum_congr rfl fun j h => by rw [mem_range] at h; /-> j : ℕ;  h : j < min 7 (n - 7 * k)  ⊢ f (min n (7 * k) + j) = f (7 * k + j) -/ rw [min_eq_right (by omega)])

variable [ClaimFacts]

/-- Bounds for each label pair are averaged by the letters further out. -/
theorem low_of_pairs (T : ℕ → ℕ → ℝ) (hX : lo + n ≤ m_nX)
    (hT : ∀ j < n, ∀ p, T (j + 1) p = ∑ a ∈ range (m_size (m_kind (lo + j))), t_chance (lo + j) p a * T j (m_step (m_kind (lo + j)) a p))
    (h : ∀ D : Dis, T 0 (D.pair lo) ≤ mean (range lo) f D) (D : Dis) : T n (D.pair (lo + n)) ≤ mean (range (lo + n)) f D := by
  induction n generalizing D with
  --> hX : lo + 0 ≤ m_nX
  --> hT : ∀ j < 0, ∀ (p : ℕ), T (j + 1) p = ∑ a ∈ range (m_size (m_kind (lo + j))), t_chance (lo + j) p a * T j (m_step (m_kind (lo + j)) a p)
  --> ⊢ T 0 (D.pair (lo + 0)) ≤ mean (range (lo + 0)) f D
  | zero => exact h D
  | succ n ih =>
    --> ih : lo + n ≤ m_nX → (∀ j < n, ∀ (p : ℕ), T (j + 1) p = ∑ a ∈ range (m_size (m_kind (lo + j))), t_chance (lo + j) p a * T j (m_step (m_kind (lo + j)) a p)) → ∀ (D : Dis), T n (D.pair (lo + n)) ≤ mean (range (lo + n)) f D
    --> hX : lo + (n + 1) ≤ m_nX;  hT : ∀ j < n + 1, …
    --> ⊢ T (n + 1) (D.pair (lo + (n + 1))) ≤ mean (range (lo + (n + 1))) f D
    rw [← add_assoc] at hX ⊢
    --> hX : lo + n + 1 ≤ m_nX  ⊢ T (n + 1) (D.pair (lo + n + 1)) ≤ mean (range (lo + n + 1)) f D
    rw [hT n n.lt_succ_self, mean_range_succ]
    --> ⊢ ∑ a ∈ range (m_size (m_kind (lo + n))), t_chance (lo + n) (D.pair (lo + n + 1)) a * T n (m_step (m_kind (lo + n)) a (D.pair (lo + n + 1))) ≤ ∑ a ∈ range (dsize (lo + n)), dprob D (lo + n) a * mean (range (lo + n)) f (D.set (lo + n) a)
    refine sum_le_sum fun a ha => le_of_eq_of_le ?_ (mul_le_mul_of_nonneg_left (ih (Nat.le_of_lt hX) (fun j l => hT j (by omega)) _) (dprob_nonneg ..))
    --> a : ℕ;  ha : a ∈ range (m_size (m_kind (lo + n)))
    --> ⊢ … = dprob D (lo + n) a * T n ((D.set (lo + n) a).pair (lo + n))
    rw [Dis.pair_step hX, (Dis.agree_set (self_mem_range_succ _)).pair, dprob_eq hX]
    --> ⊢ … = m_prob (m_kind (lo + n)) (m_side (m_kind (lo + n)) (D.pair (lo + n + 1))) a * T n (m_step (m_kind (lo + n)) ((D.set (lo + n) a).val (lo + n)) (D.pair (lo + n + 1)))
    simp +contextual [t_chance, m_prob, Nat.mod_eq_of_lt (mem_range.1 ha)]

theorem exists_label {k : ℕ} (hc : c < m_nC) (hk : k = 1 ∨ k = 2) (D : Dis) :
    ∃ x, m_kind x = k ∧ D.label k (m_nv c) = m_near (D x) := by
  have h : t_count k (m_nv c) < t_count k m_nX := by have := ClaimFacts.room.2 c hc; /-> this : 0 < t_buffer (m_nv c) m_nX -/ grind [t_buffer]
  have le := m_nv_le hc
  --> le : m_nv c ≤ m_nX
  generalize m_nv c = n at *
  --> n : ℕ;  h : t_count k n < t_count k m_nX;  le : n ≤ m_nX
  --> ⊢ ∃ x, m_kind x = k ∧ D.label k n = m_near (D.val x)
  fun_induction Dis.label D k n <;> grind [t_count_succ]

theorem exists_pair (hc : c < m_nC) (hp : p < m_K * m_K) : ∃ D : Dis, D.pair (m_nv c) = p := by
  let D : Dis := ⟨fun x => t_some (if m_kind x = 1 then p / m_K else p % m_K) % m_size (m_kind x), fun _ => Nat.mod_lt _ (m_size_pos _)⟩
  obtain ⟨x, a, e⟩ := exists_label hc (.inl rfl) D
  --> x : ℕ;  a : m_kind x = 1;  e : D.label 1 (m_nv c) = m_near (D.val x)
  obtain ⟨y, b, f⟩ := exists_label hc (.inr rfl) D
  --> y : ℕ;  b : m_kind y = 2;  f : D.label 2 (m_nv c) = m_near (D.val y)
  refine ⟨D, ?_⟩
  --> ⊢ D.pair (m_nv c) = p
  rw [Dis.pair, e, f]
  --> ⊢ m_near (D.val x) * m_K + m_near (D.val y) = p
  simp [D, a, b, show m_size 2 = m_size 1 from rfl, Nat.mod_eq_of_lt, ClaimFacts.some _ (Nat.div_lt_of_lt_mul hp), ClaimFacts.some _ (p.mod_lt m_K_pos), Nat.div_add_mod']

theorem low_of_tabs (G : ℕ → ℝ) (hc : c < m_nC) (hn : 0 < t_n c) (h : ∀ D : Dis, G (D.pair (m_nv (t_from c))) ≤ mean (range (m_nv (t_from c))) f D) (D : Dis) :
    ∑ q ∈ range (m_K * m_K), t_Q c (t_tabs c) (D.pair (m_nv c)) q * G q ≤ mean (range (m_nv c)) f D := by
  have e : m_nv (t_from c) + t_tabs c = m_nv c := by rw [t_tabs, if_neg hn.ne', Nat.add_sub_cancel' (cut_mono (ClaimFacts.claim c hc).1 hc).2.2]
  rw [← e]
  --> ⊢ ∑ q ∈ range (m_K * m_K), t_Q c (t_tabs c) (D.pair (m_nv (t_from c) + t_tabs c)) q * G q ≤ mean (range (m_nv (t_from c) + t_tabs c)) f D
  refine low_of_pairs (∑ q ∈ range (m_K * m_K), t_Q c · · q * G q) (e ▸ m_nv_le hc) (fun j (l : j + 1 ≤ _) p => ?_) (fun D => ?_) D
  --> j : ℕ;  l : j + 1 ≤ t_tabs c;  p : ℕ
  --> ⊢ ∑ q ∈ range (m_K * m_K), t_Q c (j + 1) p q * G q = ∑ a ∈ range (m_size (m_kind (m_nv (t_from c) + j))), t_chance (m_nv (t_from c) + j) p a * ∑ q ∈ range (m_K * m_K), t_Q c j (m_step (m_kind (m_nv (t_from c) + j)) a p) q * G q
  · simp only [mul_sum, ← mul_assoc]
    --> ⊢ … = ∑ x ∈ …, ∑ x_1 ∈ range (m_K * m_K), t_chance (m_nv (t_from c) + j) p x * t_Q c j (m_step (m_kind (m_nv (t_from c) + j)) x p) x_1 * G x_1
    refine (sum_congr rfl fun q _ => ?_).trans sum_comm
    --> q : ℕ;  x✝ : q ∈ range (m_K * m_K)
    --> ⊢ t_Q c (j + 1) p q * G q = ∑ y ∈ …, t_chance (m_nv (t_from c) + j) p y * t_Q c j (m_step (m_kind (m_nv (t_from c) + j)) y p) q * G q
    rw [← sum_mul, sum_sevens, t_Q.eq_def c (j + 1), if_neg j.succ_ne_zero, if_neg l.not_gt]; rfl
  --> ⊢ ∑ q ∈ range (m_K * m_K), t_Q c 0 (D.pair (m_nv (t_from c))) q * G q ≤ mean (range (m_nv (t_from c))) f D
  · simpa [t_Q.eq_def c 0, D.pair_lt] using h D

variable (hc : c < m_nC) (hp : p < m_K * m_K) {X : ℕ → Draw → ℕ} {G e : ℕ → ℝ} {ε θ : ℝ} (hθ : 0 < θ) (soft : t_soft c ^ θ + θ * (t_frac c + ε) ≤ 1 ∧ θ ≤ 1)
  (h : ∀ q < m_K * m_K, 0 ≤ e q ∧ t_w c p q * e q ≤ ε ∧ Risky (X q) (e q) (G q))
include hc

theorem stake_nonneg (p : ℕ) (X : ℕ → Draw → ℕ) (d : Draw) : 0 ≤ stake c p X d := le_max_of_le_left (ClaimFacts.grid.2 c hc).le

include hp hθ soft h

theorem stake_le : Measurable (stake c p X) ∧
    Ev (stake c p X · ^ θ) (Real.exp (θ * t_c c p * ∑ q ∈ range (m_K * m_K), t_Q c (t_tabs c) p q * (G q + t_edge c p q))) := by
  have N0 := ClaimFacts.room.1
  --> N0 : 0 < t_N
  have P := (ClaimFacts.claim c hc).2
  --> P : ∀ u < t_N, t_prop c u < m_K * m_K
  have gain (q : ℕ) (hq : q < m_K * m_K) (x : ℕ) : t_gain c p q x ^ θ ≤ 1 + θ * (t_w c p q * (worth (e q) x + t_edge c p q)) := by
    obtain ⟨w, z, -⟩ := (ClaimFacts.bets c hc p hp).2.2.2 q hq
    --> w : 0 ≤ t_w c p q;  z : -t_frac c ≤ t_w c p q * t_edge c p q
    obtain ⟨a, b, -⟩ := h q hq
    --> a : 0 ≤ e q;  b : t_w c p q * e q ≤ ε
    have : t_soft c ^ θ ≤ 1 + θ * (t_w c p q * (worth (e q) x + t_edge c p q)) := by
      grw [← neg_le_worth a, mul_add (t_w ..), mul_neg, b, ← z]
      --> ⊢ t_soft c ^ θ ≤ 1 + θ * (-ε + -t_frac c)
      linarith [soft.1]
    have s := ClaimFacts.grid.2 c hc
    --> s : 0 < t_soft c
    rw [t_gain, max_def]
    --> ⊢ (if t_soft c ≤ if x = 0 ∧ 0 < t_w c p q then 0 else 1 + t_w c p q * (↑x + t_edge c p q) then if x = 0 ∧ 0 < t_w c p q then 0 else 1 + t_w c p q * (↑x + t_edge c p q) else t_soft c) ^ θ ≤ …
    split_ifs with k <;> try linarith
    --> k : ¬(x = 0 ∧ 0 < t_w c p q);  h✝ : t_soft c ≤ 1 + t_w c p q * (↑x + t_edge c p q)
    --> ⊢ (1 + t_w c p q * (↑x + t_edge c p q)) ^ θ ≤ 1 + θ * (t_w c p q * (worth (e q) x + t_edge c p q))
    grw [rpow_one_add_le_one_add_mul_self (by linarith) hθ.le soft.2, worth]
    --> ⊢ 1 + θ * (t_w c p q * (↑x + t_edge c p q)) ≤ 1 + θ * (t_w c p q * ((if x = 0 then -e q else ↑x) + t_edge c p q))
    split_ifs with x; /-> this : t_soft c ^ θ ≤ 1 + θ * (t_w c p q * (worth (e q) x✝ + t_edge c p q));  k : ¬(x✝ = 0 ∧ 0 < t_w c p q);  h✝ : t_soft c ≤ 1 + t_w c p q * (↑x✝ + t_edge c p q);  x : x✝ = 0  ⊢ 1 + θ * (t_w c p q * (↑x✝ + t_edge c p q)) ≤ 1 + θ * (t_w c p q * (-e q + t_edge c p q)) -/ exacts [by simp [w.antisymm' (not_lt.1 (k ⟨x, ·⟩))], le_rfl]
  let E (u : ℕ) (d : Draw) := t_gain c p (t_prop c u) (X (t_prop c u) (part d 0))
  refine ⟨measurable_bindNat (measurable_randint ..) E fun d => have h := h _ (P _ (randint_lt d 0 N0))
      (measurable_from_nat (f := t_gain c p _)).comp ((h.2.2.measNat h.1).comp (measurable_part 0)),
    (Ev.bindRandint 0 N0 (E · · ^ θ) _ (fun u hu => ((Ev.const 1).add (((((h _ (P u hu)).2.2.2.ofPart 0).add (.const _)).const_mul
      ((ClaimFacts.bets c hc p hp).2.2.2 _ (P u hu)).1).const_mul hθ.le)).mono (fun _ => gain _ (P u hu) _) le_rfl)
      fun _ _ _ e _ => by simp only [E, e]).mono (fun _ => le_rfl) (le_of_eq_of_le ?_ (Real.add_one_le_exp _))⟩
  --> ⊢ (∑ k ∈ range t_N, (1 + θ * (t_w c p (t_prop c k) * (G (t_prop c k) + t_edge c p (t_prop c k))))) / ↑t_N = θ * t_c c p * … + 1
  rw [sum_add_distrib, ← mul_sum, sum_by_count (w := t_share c) P (fun _ _ => rfl) fun q => t_w c p q * (G q + t_edge c p q),
    sum_congr (s₁ := range (_ * _)) (g := fun q => t_c c p * t_N * (t_Q c (t_tabs c) p q * (G q + t_edge c p q))) rfl, ← mul_sum]
  --> ⊢ (∑ x ∈ range t_N, 1 + θ * (t_c c p * ↑t_N * ∑ i ∈ range (m_K * m_K), t_Q c (t_tabs c) p i * (G i + t_edge c p i))) / ↑t_N = …
  · simp; field_simp; /-> ⊢ 1 + θ * t_c c p * ∑ x ∈ range (m_K * m_K), t_Q c (t_tabs c) p x * (G x + t_edge c p x) = θ * t_c c p * ∑ x ∈ range (m_K * m_K), t_Q c (t_tabs c) p x * (G x + t_edge c p x) + 1 -/ ring
  --> ⊢ ∀ x ∈ range (m_K * m_K), ↑(t_share c x) * (t_w c p x * (G x + t_edge c p x)) = t_c c p * ↑t_N * (t_Q c (t_tabs c) p x * (G x + t_edge c p x))
  · intro q hq; have := (ClaimFacts.bets c hc q (mem_range.1 hq)).2.1; unfold t_w; /-> q : ℕ;  hq : q ∈ range (m_K * m_K);  this : 0 < t_share c q  ⊢ ↑(t_share c q) * (t_c c p * ↑t_N * t_Q c (t_tabs c) p q / ↑(t_share c q) * (G q + t_edge c p q)) = t_c c p * ↑t_N * (t_Q c (t_tabs c) p q * (G q + t_edge c p q)) -/ field_simp

/-- What a test proves if it passes with probability `exp (-a)`. -/
theorem le_of_wins {a : ℝ} {j : ℕ} (hj : j < t_most c) (hn : 0 < t_n c) (cover : a < θ * (j / 200)) (facts : Real.exp (-a) ≤ law.real {d | Wins c X d}) :
    -(t_wrong c j * t_u c p / 65536 : ℝ) ≤ ∑ q ∈ range (m_K * m_K), t_Q c (t_tabs c) p q * (G q + t_edge c p q) := by
  obtain ⟨c0, -, flow, -⟩ := ClaimFacts.bets c hc p hp
  --> c0 : 0 < t_c c p;  flow : ↑(t_flow c) ≤ t_c c p * ↑(t_n c) * ↑(t_u c p) * 51200
  replace h := (stake_le hc hp hθ soft h).imp_left (·.pow_const θ)
  --> h : (Measurable fun x => stake c p X x ^ θ) ∧ Ev (fun x => stake c p X x ^ θ) (Real.exp (θ * t_c c p * ∑ q ∈ range (m_K * m_K), t_Q c (t_tabs c) p q * (G q + t_edge c p q)))
  refine not_lt.1 fun bad => ?_
  --> bad : ∑ q ∈ range (m_K * m_K), t_Q c (t_tabs c) p q * (G q + t_edge c p q) < -(↑(t_wrong c j) * ↑(t_u c p) / 65536)
  --> ⊢ False
  let v := t_c c p * (t_wrong c j * t_u c p / 65536)
  have pos := stake_nonneg hc p X
  --> pos : ∀ (d : Draw), 0 ≤ stake c p X d
  have := (((Fair.mk h.1 h.2).const_mul (Real.exp_nonneg (θ * v))).mono (by grw [bad, ← Real.exp_add]; simp [v, mul_assoc])).ville
    (fun d => by have := pos d; positivity) (Real.exp_nonneg (θ * (j / 200))) (P := Wins c X) fun d k => (k hn p hp).imp fun n => .imp_right fun k => by
      --> d : Draw;  k✝ : Wins c X d;  n : ℕ;  k : t_goal c n ≤ ∏ i ∈ range n, stake c p X (part d i)
      --> ⊢ Real.exp (θ * (↑j / 200)) ≤ ∏ i ∈ range n, Real.exp (θ * v) * stake c p X (part d i) ^ θ
      have lead := (ClaimFacts.lead c hc j hj _ (Nat.lt_succ_of_le (min_le_right (n / t_n c) _))).resolve_left hn.ne'
      --> lead : j * 16777216 ≤ t_lead c (min (n / t_n c) t_M) + min (n / t_n c) t_M * t_flow c * t_wrong c j
      have le := Nat.mul_le_of_le_div _ _ _ (min_le_left (n / t_n c) t_M)
      --> le : min (n / t_n c) t_M * t_n c ≤ n
      rw [t_goal] at k
      --> k : Real.exp (↑(t_lead c (min (n / t_n c) t_M)) / 3355443200) ≤ ∏ i ∈ range n, stake c p X (part d i)
      generalize min (n / t_n c) _ = s at k le lead
      --> s : ℕ;  k : Real.exp (↑(t_lead c s) / 3355443200) ≤ ∏ i ∈ range n, stake c p X (part d i)
      --> le : s * t_n c ≤ n;  lead : j * 16777216 ≤ t_lead c s + s * t_flow c * t_wrong c j
      rify at lead le
      --> lead : ↑j * 16777216 ≤ ↑(t_lead c s) + ↑s * ↑(t_flow c) * ↑(t_wrong c j);  le : ↑s * ↑(t_n c) ≤ ↑n
      grw [flow] at lead
      --> lead : ↑j * 16777216 ≤ ↑(t_lead c s) + ↑s * (t_c c p * ↑(t_n c) * ↑(t_u c p) * 51200) * ↑(t_wrong c j)
      grw [prod_mul_distrib, Real.finsetProd_rpow _ _ fun _ _ => pos _, ← k, ← Real.exp_sum, ← Real.exp_mul, ← Real.exp_add, Real.exp_le_exp, sum_const, card_range, nsmul_eq_mul, ← le]
      --> ⊢ θ * (↑j / 200) ≤ ↑s * ↑(t_n c) * (θ * v) + ↑(t_lead c s) / 3355443200 * θ
      unfold v; /-> ⊢ θ * (↑j / 200) ≤ ↑s * ↑(t_n c) * (θ * (t_c c p * (↑(t_wrong c j) * ↑(t_u c p) / 65536))) + ↑(t_lead c s) / 3355443200 * θ -/ linear_combination θ / 3355443200 * lead
  --> this : Real.exp (θ * (↑j / 200)) * law.real {d | Wins c X d} ≤ 1
  grw [← facts, ← Real.exp_add, Real.exp_le_one_iff] at this
  --> this : θ * (↑j / 200) + -a ≤ 0
  linarith only [this, cover]

end
end SG
end

section -- Tree.Claim
/-! All the tests share the 10⁻⁹. The envelope `j` may be wrong by `δ j / 2 ^ 16 * t_u j`, if its test was lucky. -/

namespace SG
open Numerics Finset Chance
set_option maxHeartbeats 100000
set_option autoImplicit false
noncomputable section

def Envelopes (f : Dis → ℝ) (δ : ℕ → ℕ) (c : ℕ) : Prop :=
  ∀ j < c, 0 < t_n j → ∀ D : Dis, -(δ j * t_u j (D.pair (m_nv j)) / 65536 : ℝ) ≤ mean (range (m_nv j)) f D + t_b j (D.pair (m_nv j))

def risk (δ : ℕ → ℕ) (c k : ℕ) : ℝ := (∑ j ∈ range k, δ j : ℕ) * (t_mult c / 1048576)

variable {f : Dis → ℝ} {δ : ℕ → ℕ} {c k n R : ℕ}

theorem t_each_ne {P : ℕ → ℕ} : t_each n P ≠ 0 ↔ ∀ i < n, P i ≠ 0 := by
  unfold t_each t_fold
  --> ⊢ t_fold.T 1 (fun i a => a * P i) n ≠ 0 ↔ ∀ i < n, P i ≠ 0
  induction n <;> rw [t_fold.T]
  --> ⊢ (if 0 = 0 then 1 else t_fold.T 1 (fun i a => a * P i) (0 - 1) * P (0 - 1)) ≠ 0 ↔ ∀ i < 0, P i ≠ 0
  · simp
  --> a✝ : t_fold.T 1 (fun i a => a * P i) n✝ ≠ 0 ↔ ∀ i < n✝, P i ≠ 0
  --> ⊢ (if n✝ + 1 = 0 then 1 else t_fold.T 1 (fun i a => a * P i) (n✝ + 1 - 1) * P (n✝ + 1 - 1)) ≠ 0 ↔ ∀ i < n✝ + 1, P i ≠ 0
  next ih => rw [Nat.forall_lt_succ_right, ← ih]; /-> ih : t_fold.T 1 (fun i a => a * P i) n✝ ≠ 0 ↔ ∀ i < n✝, P i ≠ 0  ⊢ … ↔ t_fold.T 1 (fun i a => a * P i) n✝ ≠ 0 ∧ P n✝ ≠ 0 -/ exact mul_ne_zero_iff

theorem share_nats (P : ℕ → Draw → Prop) {a : ℝ} (A : 0 < a) (h : (1 : ℝ) / 10 ^ 9 < law.real {d | ∀ c < n, P c (part d c)}) :
    ∃ x : ℕ → NNReal, ∑ c ∈ range n, (x c : ℝ) ≤ Real.log 1000000000 / a ∧ ∀ c < n, Real.exp (-(a * x c)) ≤ law.real {d | P c d} := by
  let S (c : ℕ) := MeasureTheory.toMeasurable law {d | P c d}
  have m (c : ℕ) : MeasurableSet (S c) := by simp [S]
  have pos (c : ℕ) (d : Draw) : (0 : ℝ) ≤ (S c).indicator 1 d := Set.indicator_nonneg (by simp) d
  have := (Ev.prod (s := range n) (fun c _ => (Fair.integral (measurable_one.indicator (m c))
    ((MeasureTheory.integrable_const 1).indicator (m c))).2) fun c _ => pos c).markov (P := fun d => ∀ c < n, P c (part d c))
    (fun _ => prod_nonneg fun _ _ => pos ..) zero_le_one fun d k =>
      (prod_eq_one fun c hc => Set.indicator_of_mem (MeasureTheory.subset_toMeasurable law {d | P c d} (k c (mem_range.1 hc))) 1).ge
  --> this : 1 * law.real {d | ∀ c < n, P c (part d c)} ≤ ∏ i ∈ range n, ∫ (d : Draw), (S i).indicator 1 d ∂law
  simp only [MeasureTheory.integral_indicator_one (m _), one_mul, S, MeasureTheory.Measure.real, MeasureTheory.measure_toMeasurable] at this
  --> this : (law {d | ∀ c < n, P c (part d c)}).toReal ≤ ∏ x ∈ range n, (law {d | P x d}).toReal
  replace h : _ < ∏ c ∈ _, law.real _ := h.trans_le this
  --> h : 1 / 10 ^ 9 < ∏ c ∈ range n, law.real {d | P c d}
  have ne := prod_ne_zero_iff.1 (h.trans' (by norm_num)).ne'
  --> ne : ∀ a ∈ range n, law.real {d | P a d} ≠ 0
  refine ⟨fun c => .mk (-Real.log (law.real {d | P c d}) / a)
    (div_nonneg (neg_nonneg.2 (Real.log_nonpos (by simp) (by simp))) A.le), ?_, fun c hc => ?_⟩
  --> ⊢ ∑ c ∈ range n, ↑((fun c => NNReal.mk (-Real.log (law.real {d | P c d}) / a) ⋯) c) ≤ Real.log 1000000000 / a
  · simp only [NNReal.coe_mk]
    --> ⊢ ∑ c ∈ range n, -Real.log (law.real {d | P c d}) / a ≤ Real.log 1000000000 / a
    grw [← sum_div, sum_neg_distrib, ← Real.log_prod ne, ← h, one_div, Real.log_inv]; /-> ⊢ - -Real.log (10 ^ 9) / a ≤ Real.log 1000000000 / a -/ norm_num
  --> c : ℕ;  hc : c < n
  --> ⊢ Real.exp (-(a * ↑((fun c => NNReal.mk (-Real.log (law.real {d | P c d}) / a) ⋯) c))) ≤ law.real {d | P c d}
  · simp [mul_div_cancel₀ _ A.ne', Real.exp_log_eq_abs (ne c (mem_range.2 hc)), abs_of_nonneg]

variable [ClaimFacts]

theorem risk_nonneg : 0 ≤ risk δ c k := by unfold risk; /-> ⊢ 0 ≤ ↑(∑ j ∈ range k, δ j) * (↑(t_mult c) / 1048576) -/ positivity

theorem Ranged.later {X : Draw → ℕ} {V : ℝ} (h : Ranged X (risk δ c k) R V) (le : k ≤ n) : Ranged X (risk δ c n) R V :=
  h.weaken risk_nonneg (by unfold risk; /-> ⊢ ↑(∑ j ∈ range k, δ j) * (↑(t_mult c) / 1048576) ≤ ↑(∑ j ∈ range n, δ j) * (↑(t_mult c) / 1048576) -/ gcongr)

theorem Ranged.node {X : Draw → ℕ} {D : Dis} {j : ℕ} (e : t_cut c (k + 1) = j) (H : Envelopes f δ c) (hc : c < m_nC) (hk : k ≤ t_L)
    (h : Ranged X (risk δ c (t_cut c k + 1)) (t_R c k (D.pair (m_nv j))) (mean (range (m_nv j)) f D)) :
    Ranged (t_node c k (D.pair (m_nv j)) · X) (risk δ c (j + 1)) (t_r c (k + 1) (D.pair (m_nv j))) (mean (range (m_nv j)) f D) := by
  obtain ⟨le, -, L⟩ := e ▸ one_ne_zero.ite_eq_left_iff.1 (ClaimFacts.level c hc k (by omega) _ (D.pair_lt (m_nv j)))
  --> le : t_cut c k ≤ j
  --> L : if t_fuel c k (D.pair (m_nv j)) = 0 then t_R c k (D.pair (m_nv j)) = t_r c (k + 1) (D.pair (m_nv j)) else t_cut c k < j ∧ j < c ∧ 0 < t_n j ∧ 16 * t_u j (D.pair (m_nv j)) ≤ t_mult c * t_r c (k + 1) (D.pair (m_nv j)) ∧ t_b j (D.pair (m_nv j)) ≤ t_r c (k + 1) (D.pair (m_nv j)) ∧ t_b j (D.pair (m_nv j)) ≤ t_R c k (D.pair (m_nv j))
  replace H := (H j · · D)
  --> H : j < c → 0 < t_n j → -(↑(δ j) * ↑(t_u j (D.pair (m_nv j))) / 65536) ≤ mean (range (m_nv j)) f D + ↑(t_b j (D.pair (m_nv j)))
  generalize D.pair _ = q at *
  --> q : ℕ;  h : Ranged X (risk δ c (t_cut c k + 1)) (t_R c k q) (mean (range (m_nv j)) f D)
  --> L : if t_fuel c k q = 0 then t_R c k q = t_r c (k + 1) q else t_cut c k < j ∧ j < c ∧ 0 < t_n j ∧ 16 * t_u j q ≤ t_mult c * t_r c (k + 1) q ∧ t_b j q ≤ t_r c (k + 1) q ∧ t_b j q ≤ t_R c k q
  --> H : j < c → 0 < t_n j → -(↑(δ j) * ↑(t_u j q) / 65536) ≤ mean (range (m_nv j)) f D + ↑(t_b j q)
  --> ⊢ Ranged (fun x => t_node c k q x X) (risk δ c (j + 1)) (t_r c (k + 1) q) (mean (range (m_nv j)) f D)
  unfold t_node
  --> ⊢ Ranged (fun x => have run := fun R r b j => have cap := j * 1024 * r / R; have pad := j * 1024 * t_pad c k q; t_bet x j (R - b) (r - b) (t_fuel c k q) (t_rounds c k) (fun K => min cap ((K - pad) / (R - b))) X; if t_fuel c k q = 0 then X x else run (t_R c k q) (t_r c (k + 1) q) (t_b (t_cut c (k + 1)) q) (t_mass c k q + 1)) (risk δ c (j + 1)) (t_r c (k + 1) q) (mean (range (m_nv j)) f D)
  by_cases z : t_fuel c k q = 0 <;> simp only [z, e, if_true, if_false] at L ⊢
  --> z : t_fuel c k q = 0;  L : t_R c k q = t_r c (k + 1) q
  --> ⊢ Ranged (fun x => X x) (risk δ c (j + 1)) (t_r c (k + 1) q) (mean (range (m_nv j)) f D)
  · exact L ▸ h.later (by omega)
  --> z : ¬t_fuel c k q = 0
  --> L : t_cut c k < j ∧ j < c ∧ 0 < t_n j ∧ 16 * t_u j q ≤ t_mult c * t_r c (k + 1) q ∧ t_b j q ≤ t_r c (k + 1) q ∧ t_b j q ≤ t_R c k q
  --> ⊢ Ranged (fun x => t_bet x (t_mass c k q + 1) (t_R c k q - t_b j q) (t_r c (k + 1) q - t_b j q) (t_fuel c k q) (t_rounds c k) (fun K => min ((t_mass c k q + 1) * 1024 * t_r c (k + 1) q / t_R c k q) ((K - (t_mass c k q + 1) * 1024 * t_pad c k q) / (t_R c k q - t_b j q))) X) (risk δ c (j + 1)) (t_r c (k + 1) q) (mean (range (m_nv j)) f D)
  obtain ⟨a, b, n0, u, r, R⟩ := L
  --> a : t_cut c k < j;  b : j < c;  n0 : 0 < t_n j;  u : 16 * t_u j q ≤ t_mult c * t_r c (k + 1) q
  --> r : t_b j q ≤ t_r c (k + 1) q;  R : t_b j q ≤ t_R c k q
  replace h := h.later a
  --> h : Ranged X (risk δ c j) (t_R c k q) (mean (range (m_nv j)) f D)
  have pos := @risk_nonneg δ c j _
  --> pos : 0 ≤ risk δ c j
  refine (Risky.bet h (δ := δ j * t_u j q / 65536) (by positivity) (by positivity) (by push_cast [R]; /-> ⊢ -(↑(δ j) * ↑(t_u j q) / 65536) ≤ mean (range (m_nv j)) f D + ↑(t_R c k q) - (↑(t_R c k q) - ↑(t_b j q)) -/ linarith [H b n0])
    (by simp) (fun K l hl => ?_) ..).mono (by push_cast [r, R]; /-> ⊢ mean (range (m_nv j)) f D + ↑(t_R c k q) - (↑(t_R c k q) - ↑(t_b j q)) + (↑(t_r c (k + 1) q) - ↑(t_b j q)) ≤ mean (range (m_nv j)) f D + ↑(t_r c (k + 1) q) -/ linarith)
  --> K l : ℕ
  --> hl : l ≤ min ((t_mass c k q + 1) * 1024 * t_r c (k + 1) q / t_R c k q) ((K - (t_mass c k q + 1) * 1024 * t_pad c k q) / (t_R c k q - t_b j q))
  --> ⊢ l * (t_R c k q - t_b j q) ≤ K ∧ ↑(t_mass c k q + 1) * 1024 * (↑(δ j) * ↑(t_u j q) / 65536) + ↑l * (risk δ c j * ↑(t_R c k q)) ≤ ↑(t_mass c k q + 1) * 1024 * (risk δ c (j + 1) * ↑(t_r c (k + 1) q))
  obtain ⟨a, b⟩ := (le_min_iff.1 hl).imp (Nat.mul_le_of_le_div _ _ _) (Nat.mul_le_of_le_div _ _ _)
  --> a : l * t_R c k q ≤ (t_mass c k q + 1) * 1024 * t_r c (k + 1) q
  --> b : l * (t_R c k q - t_b j q) ≤ K - (t_mass c k q + 1) * 1024 * t_pad c k q
  refine ⟨b.trans (Nat.sub_le ..), ?_⟩
  --> ⊢ ↑(t_mass c k q + 1) * 1024 * (↑(δ j) * ↑(t_u j q) / 65536) + ↑l * (risk δ c j * ↑(t_R c k q)) ≤ ↑(t_mass c k q + 1) * 1024 * (risk δ c (j + 1) * ↑(t_r c (k + 1) q))
  rify at a u
  --> a : ↑l * ↑(t_R c k q) ≤ (↑(t_mass c k q) + 1) * 1024 * ↑(t_r c (k + 1) q)
  --> u : 16 * ↑(t_u j q) ≤ ↑(t_mult c) * ↑(t_r c (k + 1) q)
  grw [mul_left_comm (l : ℝ), a, risk, risk, sum_range_succ]
  --> ⊢ … + ↑(∑ j ∈ range j, δ j) * (↑(t_mult c) / 1048576) * ((↑(t_mass c k q) + 1) * 1024 * ↑(t_r c (k + 1) q)) ≤ ↑(t_mass c k q + 1) * 1024 * (↑(∑ x ∈ range j, δ x + δ j) * (↑(t_mult c) / 1048576) * ↑(t_r c (k + 1) q))
  push_cast; /-> ⊢ (↑(t_mass c k q) + 1) * 1024 * (↑(δ j) * ↑(t_u j q) / 65536) + (∑ x ∈ range j, ↑(δ x)) * (↑(t_mult c) / 1048576) * … ≤ (↑(t_mass c k q) + 1) * 1024 * ((∑ x ∈ range j, ↑(δ x) + ↑(δ j)) * (↑(t_mult c) / 1048576) * ↑(t_r c (k + 1) q)) -/ linear_combination (t_mass c k q + 1) * δ j / 1024 * u

abbrev Samples (f : Dis → ℝ) (δ : ℕ → ℕ) (c : ℕ) (X : ℕ → Draw → ℕ) : Prop := ∀ D : Dis,
  Ranged (X (D.pair (m_nv (t_from c)))) (risk δ c c) (t_R c t_L (D.pair (m_nv (t_from c)))) (mean (range (m_nv (t_from c))) f D)

theorem t_claim_ge {X : ℕ → Draw → ℕ} {a θ : ℝ} (facts : Real.exp (-a) ≤ law.real {d | Wins c X d}) (hc : c < m_nC) (hn : 0 < t_n c) (h : Samples f δ c X) (hk : k < t_most c)
    (le : ∑ j ∈ range c, δ j ≤ n) (hθ : 0 < θ) (soft : t_soft c ^ θ + θ * (t_frac c + n * t_lam c) ≤ 1 ∧ θ ≤ 1) (cover : a < θ * (k / 200)) (D : Dis) :
    -(t_wrong c k * t_u c (D.pair (m_nv c)) / 65536 : ℝ) ≤ mean (range (m_nv c)) f D + t_b c (D.pair (m_nv c)) := by
  have hp := D.pair_lt (m_nv c)
  --> hp : D.pair (m_nv c) < m_K * m_K
  have e (q : ℕ) : 0 ≤ risk δ c c * t_R c t_L q := mul_nonneg risk_nonneg (Nat.cast_nonneg _)
  choose G hG using fun q => Risky.least (X q) (e q)
  --> G : ℕ → ℝ
  --> hG : ∀ (q : ℕ) (V : ℝ), Risky (X q) (risk δ c c * ↑(t_R c t_L q)) V → Risky (X q) (risk δ c c * ↑(t_R c t_L q)) (G q) ∧ G q ≤ V
  refine (le_of_wins (G := G) hc hp hθ soft (fun q hq => ⟨e q, ?_, ?_⟩) hk hn cover facts).trans
    ((low_of_tabs (f := (f · + t_b c (D.pair (m_nv c)))) _ hc hn (fun E => ?_) D).trans_eq (by rw [mean_add, mean_const]))
  --> q : ℕ;  hq : q < m_K * m_K
  --> ⊢ t_w c (D.pair (m_nv c)) q * (risk δ c c * ↑(t_R c t_L q)) ≤ ↑n * t_lam c
  · obtain ⟨w, -, l⟩ := (ClaimFacts.bets c hc _ hp).2.2.2 q hq
    --> w : 0 ≤ t_w c (D.pair (m_nv c)) q
    --> l : t_w c (D.pair (m_nv c)) q * ↑(t_R c t_L q) * ↑(t_mult c) / 1048576 ≤ t_lam c
    grw [← l, risk, le]; apply le_of_eq; /-> ⊢ t_w c (D.pair (m_nv c)) q * (↑n * (↑(t_mult c) / 1048576) * ↑(t_R c t_L q)) = ↑n * (t_w c (D.pair (m_nv c)) q * ↑(t_R c t_L q) * ↑(t_mult c) / 1048576) -/ ring
  --> q : ℕ;  hq : q < m_K * m_K  ⊢ Risky (X q) (risk δ c c * ↑(t_R c t_L q)) (G q)
  · obtain ⟨E, rfl⟩ := exists_pair ((ClaimFacts.claim c hc).1.trans_lt hc) hq; /-> E : Dis;  hq : E.pair (m_nv (t_from c)) < m_K * m_K  ⊢ Risky (X (E.pair (m_nv (t_from c)))) (risk δ c c * ↑(t_R c t_L (E.pair (m_nv (t_from c))))) (G (E.pair (m_nv (t_from c)))) -/ exact (hG _ _ (h E)).1
  --> E : Dis
  --> ⊢ G (E.pair (m_nv (t_from c))) + t_edge c (D.pair (m_nv c)) (E.pair (m_nv (t_from c))) ≤ mean (range (m_nv (t_from c))) (fun x => f x + ↑(t_b c (D.pair (m_nv c)))) E
  · rw [mean_add, mean_const, t_edge]; /-> ⊢ G (E.pair (m_nv (t_from c))) + (↑(t_b c (D.pair (m_nv c))) - ↑(t_R c t_L (E.pair (m_nv (t_from c))))) ≤ mean (range (m_nv (t_from c))) f E + ↑(t_b c (D.pair (m_nv c))) -/ linarith [(hG _ _ (h E)).2]

theorem t_claims_ge {X : ℕ → ℕ → Draw → ℕ} (facts : (1 : ℝ) / 10 ^ 9 < law.real {d | ∀ c < m_nC, Wins c (X c) (part d c)})
    (h : ∀ δ, ∀ c < m_nC, 0 < t_n c → Envelopes f δ c → Samples f δ c (X c)) (D : Dis) :
    0 ≤ mean (range (m_nv (m_nC - 1))) f D + t_b (m_nC - 1) (D.pair (m_nv (m_nC - 1))) := by
  obtain ⟨x, sum, p⟩ := share_nats (fun c => Wins c (X c)) (a := 50⁻¹) (by positivity) facts
  --> x : ℕ → NNReal;  sum : ∑ c ∈ range m_nC, ↑(x c) ≤ Real.log 1000000000 / 50⁻¹
  --> p : ∀ c < m_nC, Real.exp (-(50⁻¹ * ↑(x c))) ≤ law.real {d | Wins c (X c) d}
  let S (c : ℕ) := ∑ j ∈ range c, ⌊(x j : ℝ)⌋₊
  let δ (c : ℕ) := t_wrong c (t_luck c (S c) ⌊(x c : ℝ)⌋₊)
  have lt {c : ℕ} (hc : c < m_nC) : ⌊(x c : ℝ)⌋₊ < t_grid - S c := by
    rw [lt_tsub_iff_left, ← sum_range_succ (fun j => ⌊(x j : ℝ)⌋₊), ← Nat.cast_lt (α := ℝ), Nat.cast_sum]
    --> ⊢ ∑ x_1 ∈ range (c + 1), ↑⌊↑(x x_1)⌋₊ < ↑t_grid
    exact ClaimFacts.grid.1.trans_le' (by grw [← div_inv_eq_mul, ← sum, ← Nat.add_one_le_of_lt hc]; /-> ⊢ ∑ x_1 ∈ range (c + 1), ↑⌊↑(x x_1)⌋₊ ≤ ∑ c ∈ range (c + 1), ↑(x c) -/ exact sum_le_sum fun j _ => Nat.floor_le (x j).2)
  have grid {c : ℕ} (hc : c < m_nC) := ClaimFacts.soft (S c) (by have := lt hc; omega) c hc
  --> grid : ∀ {c : ℕ}, c < m_nC → 4096 ≤ t_slope c (S c) ∧ Real.exp (Real.log (t_soft c) * t_power c (S c)) + t_power c (S c) * (t_frac c + ↑(t_area c (S c)) * t_lam c) ≤ 1 ∧ ∀ i < t_grid - S c, t_luck c (S c) i < t_most c ∧ t_area c (S c) + t_wrong c (t_luck c (S c) i) ≤ t_area (c + 1) (S c + i)
  have area (c : ℕ) (hc : c ≤ m_nC) : ∑ j ∈ range c, δ j ≤ t_area c (S c) := by
    induction c with
    --> hc : 0 ≤ m_nC  ⊢ ∑ j ∈ range 0, δ j ≤ t_area 0 (S 0)
    | zero => exact bot_le
    --> ih : c ≤ m_nC → ∑ j ∈ range c, δ j ≤ t_area c (S c);  hc : c + 1 ≤ m_nC
    --> ⊢ ∑ j ∈ range (c + 1), δ j ≤ t_area (c + 1) (S (c + 1))
    | succ c ih => grw [sum_range_succ, ih (by omega), ((grid hc).2.2 _ (lt hc)).2]; /-> ⊢ t_area (c + 1) (S c + ⌊↑(x c)⌋₊) ≤ t_area (c + 1) (S (c + 1)) -/ simp [S, sum_range_succ]
  have env (c : ℕ) (hc : c ≤ m_nC) : Envelopes f δ c := by
    induction c with | zero => exact fun _ h => nomatch h | succ c ih
    --> ih : c ≤ m_nC → Envelopes f δ c;  hc : c + 1 ≤ m_nC  ⊢ Envelopes f δ (c + 1)
    replace ih := ih (by omega)
    --> ih : Envelopes f δ c
    obtain ⟨a, b, g⟩ := grid hc
    --> a : 4096 ≤ t_slope c (S c)
    --> b : Real.exp (Real.log (t_soft c) * t_power c (S c)) + t_power c (S c) * (t_frac c + ↑(t_area c (S c)) * t_lam c) ≤ 1
    --> g : ∀ i < t_grid - S c, t_luck c (S c) i < t_most c ∧ t_area c (S c) + t_wrong c (t_luck c (S c) i) ≤ t_area (c + 1) (S c + i)
    refine Nat.forall_lt_succ_right.2 ⟨ih, fun hn => t_claim_ge (θ := 4096 / t_slope c (S c)) (p c hc) hc hn (h δ c hc hn ih) (g _ (lt hc)).1 (area c (by omega))
      (by positivity) ⟨by rwa [Real.rpow_def_of_pos (ClaimFacts.grid.2 c hc)], div_le_one_of_le₀ (mod_cast a) (by simp)⟩ ?_⟩
    --> hn : 0 < t_n c  ⊢ 50⁻¹ * ↑(x c) < 4096 / ↑(t_slope c (S c)) * (↑(t_luck c (S c) ⌊↑(x c)⌋₊) / 200)
    have : (⌊(x c : ℝ)⌋₊ + 1 : ℝ) * t_slope c (S c) < 1024 * t_luck c (S c) ⌊(x c : ℝ)⌋₊ := mod_cast Nat.lt_mul_div_succ _ (by omega)
    grw [← Nat.lt_floor_add_one (x c : ℝ)] at this
    --> this : ↑(x c) * ↑(t_slope c (S c)) < 1024 * ↑(t_luck c (S c) ⌊↑(x c)⌋₊)
    field_simp; /-> ⊢ ↑(x c) * ↑(t_slope c (S c)) * 200 < 50 * 4096 * ↑(t_luck c (S c) ⌊↑(x c)⌋₊) -/ linarith only [this]
  simpa [ClaimFacts.last.2 _ (D.pair_lt _)] using env _ le_rfl _ (Nat.sub_lt CutFacts.zero.1 one_pos) ClaimFacts.last.1 D

end
end SG
end

section -- Tree.Level
/-! The tree samples the mean reward, if its parts do what they should. -/

namespace SG
open Numerics Finset Chance
set_option maxHeartbeats 100000
set_option autoImplicit false
noncomputable section

abbrev Words (lo hi : ℕ) (D : Dis) (w : ℕ → ℕ) : Prop := ∀ i, m_nw lo ≤ i → i < m_nw hi → w i = D.word i

/-- `Φ` holds on the cut `c`, whatever is drawn inside it. -/
def Known (x : Dis → Mat) (c : ℕ) (D : Dis) (Φ : (ℕ → ℝ) → Prop) : Prop :=
  ∀ E : Dis, E.Agree (range (m_nv c)) D → Enc (x E) fun Y => Sol E 1 (m_time c) Y ∧ Φ Y

abbrev Expect (x : Dis → Mat) (c : ℕ) : Dis → ℝ := mean (range (m_nv c)) (2 ^ 44 * reward x ·)

structure Parts (x : Dis → Mat) where
  Inv : ℕ → (ℕ → ℕ → ℕ) → (ℕ → ℝ) → Prop
  step {s D w S Y} : s < k_nS → k_use s = 0 → Words (k_inner s) (k_outer s) D w → Sol D (m_time (k_inner s)) (m_time (k_outer s)) Y →
    Inv (k_src s) S Y → Inv (k_dst s) (k_step s S (k_ready s S) w) Y
  turn {s D w S Y} : s < k_nS → k_use s = 1 → Words (k_inner s) (k_outer s) D w → Sol D (m_time (k_inner s)) (m_time (k_outer s)) Y →
    Inv (k_src s) S Y → Inv (k_dst s) (k_rescue s S w fun _ _ => 0) Y
  root {g D w} : c_ring g < k_nS → k_use (c_ring g) = 2 → Words (k_inner (c_ring g)) (k_outer (c_ring g)) D w →
    Enc (x D) fun Y => Sol D 1 (m_time (k_inner (c_ring g))) Y ∧ Inv (k_inner (c_ring g)) (c_root g w) Y
  leaf {c D S a A w} : Known x l_cut D (Inv (k_src l_step) S) → a < k_nS ∧ k_use a = 1 ∧ k_dst a = 0 ∧ k_inner a = 0 ∧ l_cut ≤ k_outer a →
    Known x (k_outer a) D (Inv (k_src a) A) → k_outer a ≤ c → c < m_nC → Words l_cut c D w →
    Fair (l_leaf c S a A w (D.pair (m_nv l_cut)) ·) (2 ^ 44 * mean (range (m_nv l_cut)) (reward x) D + l_R (D.pair (m_nv l_cut)))
  brute {c} {D : Dis} : c < m_nC → 0 < w_R c (D.pair (m_nv c)) →
    Fair (w_sample c (D.pair (m_nv c)) ·) (2 ^ 44 * mean (range (m_nv c)) (reward x) D + w_R c (D.pair (m_nv c)))

abbrev Level := ℕ → (ℕ → ℕ → ℕ) → ℕ → (ℕ → ℕ → ℕ) → (ℕ → ℕ) → ℕ → Draw → ℕ

def Level.above (X : Level) (k : ℕ) : Level := fun c S a A w q d =>
  let s := t_step c k
  let b := t_fine c k
  let n := m_nw (t_cut c (k + 1))
  t_node c k q d fun e => let W := t_draw e (t_cut c k) (t_cut c (k + 1)) q
    t_thin (part e 0) (t_R c k q) (t_r c k (W n)) (X c (k_step s S (k_ready s S) W) (if b = 0 then a else b - 1)
      (fun i j => if b = 0 then A i j else S i j) (fun i => if n ≤ i then w i else W i) (W n))

variable {x : Dis → Mat} (P : Parts x) {δ : ℕ → ℕ} {c k n R : ℕ} {D E : Dis} {ε : ℝ} {X : Level}

structure Parts.Anchor (lo hi s : ℕ) (D : Dis) (A : ℕ → ℕ → ℕ) : Prop where
  ok : s < k_nS ∧ k_use s = 1 ∧ k_dst s = 0 ∧ k_inner s = 0 ∧ lo ≤ k_outer s ∧ k_outer s ≤ hi
  known : Known x (k_outer s) D (P.Inv (k_src s) A)

def Parts.Sound (δ : ℕ → ℕ) (c k : ℕ) (X : Level) : Prop := ∀ S a A w D,
  Known x (t_cut c k) D (P.Inv (t_fmt c k) S) → P.Anchor (t_cut c k) (t_from c) a D A → Words (t_cut c k) (t_from c) D w →
  Ranged (X c S a A w (D.pair (m_nv (t_cut c k)))) (risk δ c (t_cut c k + 1)) (t_r c k (D.pair (m_nv (t_cut c k)))) (Expect x (t_cut c k) D)

theorem t_first_eq (p : ℕ → Prop) [DecidablePred p] (n : ℕ) :
    ∃ i ≤ n, ∀ f : ℕ → ℕ, t_fold n 0 (fun j a => if a = 0 then if p j then 0 else f j + 1 else a) = if i = 0 then 0 else f (i - 1) + 1 := by
  unfold t_fold
  --> ⊢ ∃ i ≤ n, ∀ (f : ℕ → ℕ), t_fold.T 0 (fun j a => …) n = if i = 0 then 0 else f (i - 1) + 1
  induction n with | zero => simp [t_fold.T] | succ n ih
  --> ih : ∃ i ≤ n, ∀ (f : ℕ → ℕ), t_fold.T 0 (fun j a => if a = 0 then if p j then 0 else f j + 1 else a) n = if i = 0 then 0 else f (i - 1) + 1
  --> ⊢ ∃ i ≤ n + 1, ∀ (f : ℕ → ℕ), t_fold.T 0 … (n + 1) = if i = 0 then 0 else f (i - 1) + 1
  obtain ⟨i, le, e⟩ := ih
  --> i : ℕ;  le : i ≤ n
  --> e : ∀ (f : ℕ → ℕ), t_fold.T 0 (fun j a => if a = 0 then if p j then 0 else f j + 1 else a) n = if i = 0 then 0 else f (i - 1) + 1
  refine ⟨if i = 0 ∧ ¬p n then n + 1 else i, by split_ifs <;> omega, fun f => ?_⟩
  --> f : ℕ → ℕ
  --> ⊢ … = if (if i = 0 ∧ ¬p n then n + 1 else i) = 0 then 0 else f ((if i = 0 ∧ ¬p n then n + 1 else i) - 1) + 1
  rw [t_fold.T, Nat.add_sub_cancel, e]
  --> ⊢ (if n + 1 = 0 then 0 else if (if i = 0 then 0 else f (i - 1) + 1) = 0 then if p n then 0 else f n + 1 else if i = 0 then 0 else f (i - 1) + 1) = …
  by_cases a : i = 0 <;> simp [a]; /-> a : i = 0  ⊢ (if p n then 0 else f n + 1) = if p n then 0 else f ((if p n then 0 else n + 1) - 1) + 1 -/ split_ifs <;> rfl

variable [TreeFacts]

theorem Words.agree {w : ℕ → ℕ} (h : Words k c D w) (e : E.Agree (range (m_nv k)) D) (le : k ≤ c) (hc : c < m_nC) : Words k c E w :=
  fun i lo hi => (h i lo hi).trans (e.word (le.trans_lt hc) lo (hi.le.trans (m_nw_le hc))).symm

theorem Ranged.draw (le : k ≤ c) (hc : c < m_nC) (F : (ℕ → ℕ) → ℕ → Draw → ℕ)
    (h : ∀ W (E : Dis), E.Agree (range (m_nv c)) D → Words k c E W → Ranged (F W (E.pair (m_nv k))) ε R (Expect x k E)) :
    Ranged (fun d => let W := t_draw d k c (D.pair (m_nv c)); F W (W (m_nw c)) (part d 0)) ε R (Expect x c D) :=
  (Fair.draw le hc (fun W p => worth _ (F W (W (m_nw c)) (p 0))) (Expect x k · + R) D fun W E a _ w p => p ▸ (h W E a.range w).ofPart 0).mono
    (by simp [Expect, mean_add, mean_range (cut_mono le hc).2.2])

theorem t_cut_le (hc : c < m_nC) (hk : k < t_L) : t_cut c k ≤ t_cut c (k + 1) ∧ t_cut c (k + 1) ≤ t_from c ∧ t_from c < m_nC :=
  (one_ne_zero.ite_eq_left_iff.1 (ClaimFacts.level c hc k (by omega) 0 (mul_pos m_K_pos m_K_pos))).imp_right
    (.imp_right fun _ => (ClaimFacts.claim c hc).1.trans_lt hc)

variable (hc : c < m_nC) (ht : t_tries c ≠ 0)
include hc ht

theorem Parts.anchor {S : ℕ → ℕ → ℕ} (hk : k < t_L) (ne : t_fine c k ≠ 0)
    (hS : Known x (t_cut c (k + 1)) D (P.Inv (t_fmt c (k + 1)) S)) : P.Anchor (t_cut c (k + 1)) (t_from c) (t_fine c k - 1) D S := by
  have h := ((TreeFacts.steps c hc k hk).resolve_left ht).1
  --> h : t_anchor (t_fine c k) (t_cut c (k + 1)) (t_fmt c (k + 1)) = 1
  simp only [t_anchor, t_goes, one_ne_zero.ite_eq_left_iff, ne, false_or] at h
  --> h : (t_fine c k - 1 < k_nS ∧ k_use (t_fine c k - 1) = 1 ∧ k_outer (t_fine c k - 1) = t_cut c (k + 1) ∧ k_inner (t_fine c k - 1) = 0) ∧ k_dst (t_fine c k - 1) = 0 ∧ k_src (t_fine c k - 1) = t_fmt c (k + 1)
  exact ⟨by have := t_cut_le hc hk; omega, by simpa only [h]⟩

theorem Parts.sound_one (H : Envelopes (2 ^ 44 * reward x ·) δ c) : P.Sound δ c 1 t_level1 := by
  rintro S a A w D hS ⟨⟨lt, use, dst, inn, le, out⟩, hA⟩ hw
  --> S : ℕ → ℕ → ℕ;  a : ℕ;  A : ℕ → ℕ → ℕ;  w : ℕ → ℕ;  D : Dis
  --> hS : Known x (t_cut c 1) D (P.Inv (t_fmt c 1) S);  hA : Known x (k_outer a) D (P.Inv (k_src a) A)
  --> lt : a < k_nS;  use : k_use a = 1;  dst : k_dst a = 0;  inn : k_inner a = 0
  --> le : t_cut c 1 ≤ k_outer a;  out : k_outer a ≤ t_from c;  hw : Words (t_cut c 1) (t_from c) D w
  --> ⊢ Ranged (t_level1 c S a A w (D.pair (m_nv (t_cut c 1)))) (risk δ c (t_cut c 1 + 1)) (t_r c 1 (D.pair (m_nv (t_cut c 1)))) (Expect x (t_cut c 1) D)
  have L := TreeFacts.sizes
  --> L : t_L = 3
  obtain ⟨-, -, top⟩ := t_cut_le (k := 0) hc (by omega)
  --> top : t_from c < m_nC
  obtain ⟨cut, step⟩ := (TreeFacts.ends c hc).resolve_left ht
  --> cut : t_cut c 1 = l_cut;  step : t_step c 0 = l_step ∧ t_fine c (t_L - 1) ≠ 0 ∧ t_cut c t_L < c
  have R := TreeFacts.ranges c hc _ (D.pair_lt (m_nv (t_cut c 1)))
  rw [if_neg ht] at R
  --> R : l_R (D.pair (m_nv (t_cut c 1))) ≤ t_R c 0 (D.pair (m_nv (t_cut c 1))) ∧ ∀ p < m_K * m_K, t_within (t_r c t_L p) (t_R c t_L (D.pair (m_nv (t_cut c 1)))) = 1 ∧ ∀ k < t_L, k = 0 ∨ t_cut c k = t_cut c (k + 1) ∧ p ≠ D.pair (m_nv (t_cut c 1)) ∨ t_within (t_r c k p) (t_R c k (D.pair (m_nv (t_cut c 1)))) = 1
  refine Ranged.node (k := 0) rfl H hc (by omega) (Fair.ranged (X := l_leaf (t_from c) S a A w _) ?_ risk_nonneg R.1)
  --> ⊢ Fair (fun x => ↑(l_leaf (t_from c) S a A w (D.pair (m_nv (t_cut c 1))) x)) (mean (range (m_nv (t_cut c 1))) (fun x_1 => 2 ^ 44 * reward x x_1) D + ↑(l_R (D.pair (m_nv (t_cut c 1)))))
  rw [cut] at hS hw le ⊢
  --> hS : Known x l_cut D (P.Inv (t_fmt c 1) S);  le : l_cut ≤ k_outer a;  hw : Words l_cut (t_from c) D w
  --> ⊢ Fair (fun x => ↑(l_leaf (t_from c) S a A w (D.pair (m_nv l_cut)) x)) (mean (range (m_nv l_cut)) (fun x_1 => 2 ^ 44 * reward x x_1) D + ↑(l_R (D.pair (m_nv l_cut))))
  rw [mean_const_mul]
  --> ⊢ Fair … (2 ^ 44 * mean (range (m_nv l_cut)) (reward x) D + ↑(l_R (D.pair (m_nv l_cut))))
  exact P.leaf (by simpa [t_fmt, step] using hS) ⟨lt, use, dst, inn, le⟩ hA out top hw

theorem Parts.Sound.above (H : Envelopes (2 ^ 44 * reward x ·) δ c) (h : P.Sound δ c k X) (hk : k ≠ 0 ∧ k < t_L) : P.Sound δ c (k + 1) (X.above k) := by
  intro S a A w D hS hA hw
  --> S : ℕ → ℕ → ℕ;  a : ℕ;  A : ℕ → ℕ → ℕ;  w : ℕ → ℕ;  D : Dis
  --> hS : Known x (t_cut c (k + 1)) D (P.Inv (t_fmt c (k + 1)) S)
  --> hA : P.Anchor (t_cut c (k + 1)) (t_from c) a D A;  hw : Words (t_cut c (k + 1)) (t_from c) D w
  --> ⊢ Ranged (X.above k c S a A w (D.pair (m_nv (t_cut c (k + 1))))) (risk δ c (t_cut c (k + 1) + 1)) (t_r c (k + 1) (D.pair (m_nv (t_cut c (k + 1))))) (Expect x (t_cut c (k + 1)) D)
  obtain ⟨le, le', top⟩ := t_cut_le hc hk.2
  --> le : t_cut c k ≤ t_cut c (k + 1);  le' : t_cut c (k + 1) ≤ t_from c;  top : t_from c < m_nC
  have lt := le'.trans_lt top
  --> lt : t_cut c (k + 1) < m_nC
  have mono := cut_mono le lt
  --> mono : m_time (t_cut c k) ≤ m_time (t_cut c (k + 1)) ∧ m_nw (t_cut c k) ≤ m_nw (t_cut c (k + 1)) ∧ m_nv (t_cut c k) ≤ m_nv (t_cut c (k + 1))
  replace hA : P.Anchor (t_cut c (k + 1)) (t_from c) (if t_fine c k = 0 then a else t_fine c k - 1) D
      fun i j => if t_fine c k = 0 then A i j else S i j := by split_ifs with e; /-> e : t_fine c k = 0  ⊢ P.Anchor (t_cut c (k + 1)) (t_from c) a D fun i j => A i j -/ exacts [hA, P.anchor hc ht hk.2 e hS]
  unfold Level.above
  dsimp only
  generalize ite (t_fine c k = 0) a _ = a, (fun i j => ite (t_fine c k = 0) (A i j) (S i j)) = A at hA ⊢
  --> hA : P.Anchor (t_cut c (k + 1)) (t_from c) a D A  ⊢ (long)
  obtain ⟨ok, hA⟩ := hA
  --> ok : a < k_nS ∧ k_use a = 1 ∧ k_dst a = 0 ∧ k_inner a = 0 ∧ t_cut c (k + 1) ≤ k_outer a ∧ k_outer a ≤ t_from c
  --> hA : Known x (k_outer a) D (P.Inv (k_src a) A)  ⊢ (long)
  obtain ⟨s, dst⟩ := ((TreeFacts.steps c hc k hk.2).resolve_left ht).2.resolve_left hk.1
  --> s : t_goes (t_step c k) 0 (t_cut c (k + 1)) (t_cut c k) = 1;  dst : k_dst (t_step c k) = t_fmt c k
  --> ⊢ (long)
  obtain ⟨s, use, out, inn⟩ := one_ne_zero.ite_eq_left_iff.1 s
  --> s : t_step c k < k_nS;  use : k_use (t_step c k) = 0;  out : k_outer (t_step c k) = t_cut c (k + 1)
  --> inn : k_inner (t_step c k) = t_cut c k  ⊢ (long)
  refine Ranged.node rfl H hc hk.2.le (Ranged.draw le lt (fun W p d => t_thin d (t_R c k (D.pair _)) (t_r c k p)
    (X c (k_step (t_step c k) S (k_ready (t_step c k) S) W) a A (fun i => if m_nw (t_cut c (k + 1)) ≤ i then w i else W i) p)) fun W E e hW =>
    (h _ _ _ _ E (fun F f => ?_) ⟨by omega, fun F f => hA F (f.trans (e.mono (range_mono (cut_mono (by omega) (by omega)).2.2)))⟩
      fun i lo hi => ?_).thin risk_nonneg (one_ne_zero.ite_eq_left_iff.1 (?_ : t_within _ _ = 1)))
  --> W : ℕ → ℕ;  E : Dis;  e : Dis.Agree (range (m_nv (t_cut c (k + 1)))) E D
  --> hW : Words (t_cut c k) (t_cut c (k + 1)) E W;  F : Dis;  f : Dis.Agree (range (m_nv (t_cut c k))) F E
  --> ⊢ Enc (x F) fun Y => Sol F 1 (m_time (t_cut c k)) Y ∧ P.Inv (t_fmt c k) (k_step (t_step c k) S (k_ready (t_step c k) S) W) Y
  · exact (hS F ((f.mono (range_mono mono.2.2)).trans e)).mono fun Y ⟨a, b⟩ =>
      ⟨a.mono le_rfl mono.1, dst ▸ P.step (D := F) s use (by rw [inn, out]; /-> ok : a✝ < k_nS ∧ k_use a✝ = 1 ∧ k_dst a✝ = 0 ∧ k_inner a✝ = 0 ∧ t_cut c (k + 1) ≤ k_outer a✝ ∧ k_outer a✝ ≤ t_from c;  hA : Known x (k_outer a✝) D (P.Inv (k_src a✝) A);  Y : ℕ → ℝ;  x✝ : Sol F 1 (m_time (t_cut c (k + 1))) Y ∧ P.Inv (t_fmt c (k + 1)) S Y;  a : Sol F 1 (m_time (t_cut c (k + 1))) Y;  b : P.Inv (t_fmt c (k + 1)) S Y  ⊢ Words (t_cut c k) (t_cut c (k + 1)) F W -/ exact hW.agree f le lt)
        (by rw [inn, out]; exact a.mono (CutFacts.chain _ (le.trans_lt lt)).1 le_rfl) b⟩
  --> W : ℕ → ℕ;  E : Dis;  e : Dis.Agree (range (m_nv (t_cut c (k + 1)))) E D
  --> hW : Words (t_cut c k) (t_cut c (k + 1)) E W;  i : ℕ;  lo : m_nw (t_cut c k) ≤ i
  --> hi : i < m_nw (t_from c)  ⊢ (if m_nw (t_cut c (k + 1)) ≤ i then w i else W i) = E.word i
  · split_ifs with p
    --> p : m_nw (t_cut c (k + 1)) ≤ i  ⊢ w i = E.word i
    exacts [hw.agree e le' top i p hi, hW i lo (not_le.1 p)]
  --> W : ℕ → ℕ;  E : Dis;  e : Dis.Agree (range (m_nv (t_cut c (k + 1)))) E D
  --> hW : Words (t_cut c k) (t_cut c (k + 1)) E W
  --> ⊢ t_within (t_r c k (E.pair (m_nv (t_cut c k)))) (t_R c k (D.pair (m_nv (t_cut c (k + 1))))) = 1
  · have R := TreeFacts.ranges c hc _ (D.pair_lt (m_nv (t_cut c (k + 1))))
    rw [if_neg ht] at R
    --> R : l_R (D.pair (m_nv (t_cut c (k + 1)))) ≤ t_R c 0 (D.pair (m_nv (t_cut c (k + 1)))) ∧ ∀ p < m_K * m_K, t_within (t_r c t_L p) (t_R c t_L (D.pair (m_nv (t_cut c (k + 1))))) = 1 ∧ ∀ k_1 < t_L, k_1 = 0 ∨ t_cut c k_1 = t_cut c (k_1 + 1) ∧ p ≠ D.pair (m_nv (t_cut c (k + 1))) ∨ t_within (t_r c k_1 p) (t_R c k_1 (D.pair (m_nv (t_cut c (k + 1))))) = 1
    exact (((R.2 _ (E.pair_lt _)).2 k hk.2).resolve_left hk.1).resolve_left fun h => h.2 (h.1 ▸ e.pair)

set_option linter.unreachableTactic false in
set_option linter.unusedTactic false in
/-- For any height. -/
theorem Parts.start (P : Parts x) (H : Envelopes (2 ^ 44 * reward x ·) δ c) {w : ℕ → ℕ} (hw : Words (t_cut c t_L) (t_from c) D w) : let p := D.pair (m_nv (t_cut c t_L))
    ∃ i X, Ranged X (risk δ c (t_cut c t_L + 1)) (t_r c t_L p) (Expect x (t_cut c t_L) D) ∧ ∀ d, t_start c w p d = if i = 0 then 0 else X d + 1 := by
  let T (j : ℕ) := k_rescue (t_turn c) (c_root (t_try c j) w) w fun _ _ => 0
  obtain ⟨i, hi, e⟩ := t_first_eq (fun j => t_quit c j < t_size (m_cn (t_cut c t_L)) (T j)) (t_tries c)
  --> i : ℕ;  hi : i ≤ t_tries c
  --> e : ∀ (f : ℕ → ℕ), (t_fold (t_tries c) 0 fun j a => if a = 0 then if t_quit c j < t_size (m_cn (t_cut c t_L)) (T j) then 0 else f j + 1 else a) = if i = 0 then 0 else f (i - 1) + 1
  refine ⟨i, _, And.symm ⟨fun _ => e _, ?_⟩⟩
  --> ⊢ Ranged (t_level3 c (k_rescue (t_turn c) (c_root (t_try c (i - 1)) w) w fun i j => 0) (t_fine c (t_L - 1) - 1) (k_rescue (t_turn c) (c_root (t_try c (i - 1)) w) w fun i j => 0) w (D.pair (m_nv (t_cut c t_L)))) (risk δ c (t_cut c t_L + 1)) (t_r c t_L (D.pair (m_nv (t_cut c t_L)))) (Expect x (t_cut c t_L) D)
  have L := TreeFacts.sizes
  --> L : t_L = 3
  replace e : t_L - 1 + 1 = t_L := by omega
  obtain ⟨-, le, top⟩ := t_cut_le hc e.le
  --> le : t_cut c (t_L - 1 + 1) ≤ t_from c;  top : t_from c < m_nC
  have hA := P.anchor (D := D) (S := T (i - 1)) hc ht e.le ((TreeFacts.ends c hc).resolve_left ht).2.2.1
  --> hA : Known x (t_cut c (t_L - 1 + 1)) D (P.Inv (t_fmt c (t_L - 1 + 1)) (T (i - 1))) → P.Anchor (t_cut c (t_L - 1 + 1)) (t_from c) (t_fine c (t_L - 1) - 1) D (T (i - 1))
  rw [e] at le hA
  --> le : t_cut c t_L ≤ t_from c
  --> hA : Known x (t_cut c t_L) D (P.Inv (t_fmt c t_L) (T (i - 1))) → P.Anchor (t_cut c t_L) (t_from c) (t_fine c (t_L - 1) - 1) D (T (i - 1))
  obtain ⟨turn, src, dst, ring⟩ := TreeFacts.rings c hc (i - 1) (by omega)
  --> turn : t_goes (t_turn c) 1 (t_cut c t_L) (t_cut c t_L) = 1;  src : k_src (t_turn c) = t_cut c t_L
  --> dst : k_dst (t_turn c) = t_fmt c t_L
  --> ring : t_ring (c_ring (t_try c (i - 1))) (t_from c) (t_cut c t_L) = 1
  obtain ⟨s, use, out, inn⟩ := one_ne_zero.ite_eq_left_iff.1 ring
  --> s : c_ring (t_try c (i - 1)) < k_nS;  use : k_use (c_ring (t_try c (i - 1))) = 2
  --> out : k_outer (c_ring (t_try c (i - 1))) = min (k_outer (c_ring (t_try c (i - 1)))) (t_from c)
  --> inn : k_inner (c_ring (t_try c (i - 1))) = t_cut c t_L
  obtain ⟨s', use', out', inn'⟩ := one_ne_zero.ite_eq_left_iff.1 turn
  --> s' : t_turn c < k_nS;  use' : k_use (t_turn c) = 1;  out' : k_outer (t_turn c) = t_cut c t_L
  --> inn' : k_inner (t_turn c) = t_cut c t_L
  have hS : Known x (t_cut c t_L) D (P.Inv (t_fmt c t_L) (T (i - 1))) := fun F f =>
    (P.root s use fun i lo hi => hw.agree f le top i (inn ▸ lo) (hi.trans_le (cut_mono (by omega) top).2.1)).mono fun Y y => by
      --> F : Dis;  f : Dis.Agree (range (m_nv (t_cut c t_L))) F D;  Y : ℕ → ℝ
      --> y : Sol F 1 (m_time (k_inner (c_ring (t_try c (i - 1))))) Y ∧ P.Inv (k_inner (c_ring (t_try c (i - 1)))) (c_root (t_try c (i - 1)) w) Y
      --> ⊢ Sol F 1 (m_time (t_cut c t_L)) Y ∧ P.Inv (t_fmt c t_L) (T (i - 1)) Y
      rw [inn] at y
      --> y : Sol F 1 (m_time (t_cut c t_L)) Y ∧ P.Inv (t_cut c t_L) (c_root (t_try c (i - 1)) w) Y
      exact ⟨y.1, dst ▸ P.turn (D := F) s' use' (by rw [inn', out']; /-> ⊢ Words (t_cut c t_L) (t_cut c t_L) F w -/ exact fun _ a b => absurd a b.not_ge)
        (by rw [inn', out']; exact y.1.mono (CutFacts.chain _ (le.trans_lt top)).1 le_rfl) (src.symm ▸ y.2)⟩
  have h : P.Sound δ c 2 t_level2 := (P.sound_one hc ht H).above P hc ht H (by omega)
  try replace h : P.Sound δ c 3 t_level3 := h.above P hc ht H (by omega)
  --> h : P.Sound δ c 3 t_level3
  try replace h : P.Sound δ c 4 t_level4 := h.above P hc ht H (by omega)
  try replace h : P.Sound δ c 5 t_level5 := h.above P hc ht H (by omega)
  exact (L ▸ h) _ _ _ _ D hS (hA hS) hw

theorem Parts.top (P : Parts x) (H : Envelopes (2 ^ 44 * reward x ·) δ c) (F : ℕ → Draw → ℕ) (h : ∀ E : Dis, let p := E.pair (m_nv (t_cut c t_L))
      let Q := (Ranged · (risk δ c (t_cut c t_L + 1)) (t_r c t_L p) (Expect x (t_cut c t_L) E)); Q 0 → Q (F p)) (e : t_from c = n) :
    Ranged (t_root c (D.pair (m_nv n)) · F) (risk δ c (t_cut c t_L + 1)) (t_R c t_L (D.pair (m_nv n))) (Expect x n D) := by
  subst e
  --> ⊢ Ranged (fun x => t_root c (D.pair (m_nv (t_from c))) x F) (risk δ c (t_cut c t_L + 1)) (t_R c t_L (D.pair (m_nv (t_from c)))) (Expect x (t_from c) D)
  have L : t_L - 1 + 1 = t_L := by rw [TreeFacts.sizes]
  have R := TreeFacts.ranges c hc _ (D.pair_lt (m_nv (t_from c)))
  obtain ⟨le, lt⟩ := L ▸ (t_cut_le hc L.le).2
  --> le : t_cut c t_L ≤ t_from c;  lt : t_from c < m_nC
  rw [if_neg ht] at R
  --> R : l_R (D.pair (m_nv (t_from c))) ≤ t_R c 0 (D.pair (m_nv (t_from c))) ∧ ∀ p < m_K * m_K, t_within (t_r c t_L p) (t_R c t_L (D.pair (m_nv (t_from c)))) = 1 ∧ ∀ k < t_L, k = 0 ∨ t_cut c k = t_cut c (k + 1) ∧ p ≠ D.pair (m_nv (t_from c)) ∨ t_within (t_r c k p) (t_R c k (D.pair (m_nv (t_from c)))) = 1
  unfold t_root
  --> ⊢ Ranged (fun x => have p := t_grow c (D.pair (m_nv (t_from c))) x x 0; t_thin (part x 0) … (t_r c t_L p) fun e => t_else (t_grow c (D.pair (m_nv (t_from c))) x e 1) (F p e)) (risk δ c (t_cut c t_L + 1)) (t_R c t_L (D.pair (m_nv (t_from c)))) (Expect x (t_from c) D)
  rw [t_grow.eq]
  --> ⊢ Ranged (fun x => have p := t_grow' c (D.pair (m_nv (t_from c))) x x 0; t_thin (part x 0) … (t_r c t_L p) fun e => t_else (t_grow' c (D.pair (m_nv (t_from c))) x e 1) (F p e)) (risk δ c (t_cut c t_L + 1)) … (Expect x (t_from c) D)
  refine Ranged.draw le lt (fun W p d => t_thin d _ (t_r c t_L p) fun e => t_else (t_start c W p e) (F p e)) fun W E _ hW =>
    .thin ?_ risk_nonneg (one_ne_zero.ite_eq_left_iff.1 (R.2 _ (E.pair_lt _)).1)
  --> W : ℕ → ℕ;  E : Dis;  x✝ : Dis.Agree (range (m_nv (t_from c))) E D
  --> hW : Words (t_cut c t_L) (t_from c) E W
  --> ⊢ Ranged (fun e => t_else (t_start c W (E.pair (m_nv (t_cut c t_L))) e) (F (E.pair (m_nv (t_cut c t_L))) e)) (risk δ c (t_cut c t_L + 1)) (t_r c t_L (E.pair (m_nv (t_cut c t_L)))) (Expect x (t_cut c t_L) E)
  obtain ⟨- | i, X, k, e⟩ := P.start hc ht H hW <;> simp only [e]
  --> X : Draw → ℕ
  --> k : Ranged X (risk δ c (t_cut c t_L + 1)) (t_r c t_L (E.pair (m_nv (t_cut c t_L)))) (Expect x (t_cut c t_L) E)
  --> e : ∀ (d : Draw), t_start c W (E.pair (m_nv (t_cut c t_L))) d = if 0 = 0 then 0 else X d + 1
  --> ⊢ Ranged (fun e => t_else (if True then 0 else X e + 1) (F (E.pair (m_nv (t_cut c t_L))) e)) (risk δ c (t_cut c t_L + 1)) … (Expect x (t_cut c t_L) E)
  exacts [h E (k.zero risk_nonneg), k]

omit ht in
theorem Parts.sample (P : Parts x) (hn : 0 < t_n c) (H : Envelopes (2 ^ 44 * reward x ·) δ c) : Samples (2 ^ 44 * reward x ·) δ c (t_sample c) := fun D => by
  --> ⊢ Ranged (t_sample c (D.pair (m_nv (t_from c)))) (risk δ c c) (t_R c t_L (D.pair (m_nv (t_from c)))) (mean (range (m_nv (t_from c))) (fun x_1 => 2 ^ 44 * reward x x_1) D)
  have R := TreeFacts.ranges c hc _ (D.pair_lt (m_nv (t_from c)))
  have lt := (ClaimFacts.claim c hc).1.trans_lt hc
  --> lt : t_from c < m_nC
  simp only [t_within, one_ne_zero.ite_eq_left_iff] at R
  unfold t_sample
  --> ⊢ Ranged (fun d => if t_tries c = 0 then w_sample (t_from c) (D.pair (m_nv (t_from c))) d else t_tree c (D.pair (m_nv (t_from c))) d) (risk δ c c) … …
  by_cases ht : t_tries c = 0 <;> simp only [ht, if_true, if_false, hn.ne', false_or] at R ⊢
  --> ht : t_tries c = 0
  --> R : 0 < w_R (t_from c) (D.pair (m_nv (t_from c))) ∧ w_R (t_from c) (D.pair (m_nv (t_from c))) ≤ t_R c t_L (D.pair (m_nv (t_from c)))
  --> ⊢ Ranged (fun d => …) (risk δ c c) … …
  · rw [mean_const_mul]
    --> ⊢ Ranged … (risk δ c c) … (2 ^ 44 * mean (range (m_nv (t_from c))) (reward x) D)
    exact ((P.brute lt R.1).risky (mul_nonneg risk_nonneg (Nat.cast_nonneg _)) 0).mono (by simpa using R.2)
  --> ht : ¬t_tries c = 0
  --> R : l_R (D.pair (m_nv (t_from c))) ≤ t_R c 0 (D.pair (m_nv (t_from c))) ∧ ∀ p < m_K * m_K, (0 < t_r c t_L p ∧ t_r c t_L p ≤ t_R c t_L (D.pair (m_nv (t_from c)))) ∧ ∀ k < t_L, k = 0 ∨ t_cut c k = t_cut c (k + 1) ∧ p ≠ D.pair (m_nv (t_from c)) ∨ 0 < t_r c k p ∧ t_r c k p ≤ t_R c k (D.pair (m_nv (t_from c)))
  --> ⊢ Ranged (fun d => …) (risk δ c c) … …
  rw [t_tree.eq]
  --> ⊢ Ranged (fun d => t_tree' c (D.pair (m_nv (t_from c))) d) (risk δ c c) … …
  unfold t_tree'
  --> ⊢ Ranged (fun d => have j := t_spare c; t_root c (D.pair (m_nv (t_from c))) d fun p e => if j = 0 then 0 else t_node j t_L p e fun f => t_root j p f fun s g => 0) (risk δ c c) … …
  dsimp only
  --> ⊢ Ranged (fun d => t_root c (D.pair (m_nv (t_from c))) d fun p e => if t_spare c = 0 then 0 else t_node (t_spare c) t_L p e fun f => t_root (t_spare c) p f fun s g => 0) (risk δ c c) … …
  refine (P.top (D := D) hc ht H _ (fun E zero => ?_) rfl).later ((TreeFacts.ends c hc).resolve_left ht).2.2.2
  --> E : Dis
  --> zero : (fun x_1 => Ranged x_1 (risk δ c (t_cut c t_L + 1)) (t_r c t_L (E.pair (m_nv (t_cut c t_L)))) (Expect x (t_cut c t_L) E)) 0
  --> ⊢ (fun x_1 => Ranged x_1 (risk δ c (t_cut c t_L + 1)) (t_r c t_L (E.pair (m_nv (t_cut c t_L)))) (Expect x (t_cut c t_L) E)) fun e => if t_spare c = 0 then 0 else t_node (t_spare c) t_L (E.pair (m_nv (t_cut c t_L))) e fun f => t_root (t_spare c) (E.pair (m_nv (t_cut c t_L))) f fun s g => 0
  have h := one_ne_zero.ite_eq_left_iff.1 (TreeFacts.spare c hc _ (E.pair_lt (m_nv (t_cut c t_L))))
  --> h : t_spare c = 0 ∨ t_spare c ≤ c ∧ t_tries (t_spare c) ≠ 0 ∧ t_mult (t_spare c) = t_mult c ∧ t_from (t_spare c) = t_cut c t_L ∧ t_cut (t_spare c) (t_L + 1) = t_cut c t_L ∧ t_r (t_spare c) (t_L + 1) (E.pair (m_nv (t_cut c t_L))) = t_r c t_L (E.pair (m_nv (t_cut c t_L)))
  dsimp only
  --> ⊢ Ranged (fun e => …) (risk δ c (t_cut c t_L + 1)) (t_r c t_L (E.pair (m_nv (t_cut c t_L)))) (Expect x (t_cut c t_L) E)
  generalize t_spare c = j at h ⊢
  --> j : ℕ
  --> h : j = 0 ∨ j ≤ c ∧ t_tries j ≠ 0 ∧ t_mult j = t_mult c ∧ t_from j = t_cut c t_L ∧ t_cut j (t_L + 1) = t_cut c t_L ∧ t_r j (t_L + 1) (E.pair (m_nv (t_cut c t_L))) = …
  --> ⊢ Ranged (fun e => if j = 0 then 0 else t_node j t_L (E.pair (m_nv (t_cut c t_L))) e fun f => t_root j (E.pair (m_nv (t_cut c t_L))) f fun s g => 0) (risk δ c (t_cut c t_L + 1)) … (Expect x (t_cut c t_L) E)
  split_ifs with z; /-> z : j = 0  ⊢ Ranged (fun e => 0) (risk δ c (t_cut c t_L + 1)) … (Expect x (t_cut c t_L) E) -/ exact zero
  --> z : ¬j = 0  ⊢ Ranged (fun e => …) (risk δ c (t_cut c t_L + 1)) … (Expect x (t_cut c t_L) E)
  obtain ⟨le, ht, mult, src, cut, r⟩ := h.resolve_left z
  --> le : j ≤ c;  ht : t_tries j ≠ 0;  mult : t_mult j = t_mult c;  src : t_from j = t_cut c t_L
  --> cut : t_cut j (t_L + 1) = t_cut c t_L
  --> r : t_r j (t_L + 1) (E.pair (m_nv (t_cut c t_L))) = t_r c t_L (E.pair (m_nv (t_cut c t_L)))
  replace H : Envelopes _ δ j := fun i h => H i (h.trans_le le)
  --> H : Envelopes (fun x_1 => 2 ^ 44 * reward x x_1) δ j
  replace hc := le.trans_lt hc
  --> hc : j < m_nC
  rw [risk, ← mult, ← r]
  --> ⊢ Ranged … (↑(∑ j ∈ range (t_cut c t_L + 1), δ j) * (↑(t_mult j) / 1048576)) (t_r j (t_L + 1) (E.pair (m_nv (t_cut c t_L)))) (Expect x (t_cut c t_L) E)
  exact .node cut H hc le_rfl (P.top hc ht H _ (fun _ => id) src)

end
end SG
end

section -- Val.Atom
/-! The rounding errors in one atom of `v_loop` (helper5). `a` are its words and `x` the moments of the centre. -/

namespace SG.Val
open Numerics Finset
set_option maxHeartbeats 100000
set_option autoImplicit false
noncomputable section

def tot (v : ℕ → ℕ) := v 1 + v 3 + (v 5 + v 7) + (v 4 + v 6) + v 2
def odds (v : ℕ → ℕ) (z g : ℕ) := let f a b c d := 2 * (v a + v b + (v c + v d))
  [z, f 1 3 5 7, f 2 3 6 7, f 1 2 5 6, f 4 5 6 7, f 1 3 4 6, f 2 3 4 5, f 1 2 4 7].getD g 0
def fw (a x : ℕ → ℕ) (m : ℕ) := a m % 2 ^ 32 * x m + (2 ^ 32 - a m % 2 ^ 32) * (2 ^ 29 - x m)
def fy (a x : ℕ → ℕ) (g : ℕ) := (tot (fw a x) + 2287828611241082880 - odds (fw a x) (2 ^ 63) g) / 2 ^ 30 + 2 ^ 24
def fl (y : ℕ → ℕ) (g : ℕ) := 2 ^ 54 / y g
def fo (y : ℕ → ℕ) := let s g := fl y g * fl y g; (s 0 + s 1 + s 2 + s 3 + s 4 + s 5 + s 6 + s 7) / 2 ^ 44 + 2
def quad (a b c d : ℕ) := a * b / 2 ^ 30 * (c * d / 2 ^ 30) / 2 ^ 29
def oct (y : ℕ → ℕ) := quad (y 0) (y 1) (y 2) (y 3) * quad (y 4) (y 5) (y 6) (y 7)
def fP (y : ℕ → ℕ) := if fo y ≤ 16384 then oct y / 2 ^ 22 else 0
def flog (P : ℕ) := let d := P % 2 ^ 27 * 32 / (P / 2 ^ 27); v_lg (P / 2 ^ 27) % 2 ^ 36 - (d - d * d / 2 ^ 33)
def fu (a l : ℕ) := a / 2 ^ 28 * l + a % 2 ^ 28 * l / 2 ^ 28 + (2 ^ 54 - l * 2 ^ 18)
def fe (y : ℕ → ℕ) := v_lg (fP y / 2 ^ 27) / 2 ^ 36 + (fo y + 640) * fo y / 2000 + 28
def fs (l : ℕ → ℕ) (m : ℕ) := (tot l + l 0 + 19327352832 - odds l 0 m) % 2 ^ 32
def fg (a s : ℕ) := a * s / 2 ^ 31 + (2 ^ 33 - a - s)
abbrev Good (y : ℕ → ℕ) : Prop := 4 ≤ fP y / 2 ^ 27 ∧ fP y / 2 ^ 27 < 8200

def centre (x : ℕ → ℕ) (m : ℕ) : ℝ := x m / 2 ^ 28 - 1
def ftop (l : ℕ → ℕ) := max (l 0) (max (l 1) (max (l 2) (max (l 3) (max (l 4) (max (l 5) (max (l 6) (l 7))))))) / 65536 + 1
def fv (a : ℕ) (d l : ℕ → ℕ) := let s k m := a / k % 512 * (d m * d m)
  ((s 1 1 + s 512 2 + s (2 ^ 18) 3 + s (2 ^ 27) 4 + s (2 ^ 36) 5 + s (2 ^ 45) 6 + s (2 ^ 54) 7) / 2 ^ 24 + 1) * (ftop l * ftop l)

theorem cast_div (n d : ℕ) : (n / d : ℕ) ≤ (n / d : ℝ) ∧ (n / d : ℝ) ≤ (n / d : ℕ) + 1 :=
  ⟨Nat.cast_div_le, Nat.floor_div_eq_div (K := ℝ) n d ▸ (Nat.lt_floor_add_one _).le⟩

theorem cast_sub (n d : ℕ) : (n - d : ℝ) ≤ (n - d : ℕ) := sub_le_iff_le_add.2 (mod_cast le_tsub_add)

variable {a x y d : ℕ → ℕ} {h X : ℕ → ℝ} {g : ℕ} {c β : ℝ}

theorem abs_wht_le (f : ℕ → ℝ) (g : ℕ) : |wht f g| ≤ ∑ m ∈ range 8, |f m| := (abs_sum_le_sum_abs ..).trans (by simp)

theorem wht_odds (v : ℕ → ℕ) (z : ℕ) (hg : g < 8) {f : ℕ → ℝ} {k : ℝ} (h : ∀ m, v (m + 1) = z / 8 + k * f (m + 1)) :
    k * wht f g = tot v + z / 8 + k * f 0 - odds v z g := by
  interval_cases g <;> wht_simp [odds, tot, List.getD_cons_zero, List.getD_cons_succ, Nat.cast_add, Nat.cast_mul, h] <;> ring

def miss (a : ℕ → ℕ) (h : ℕ → ℝ) : ℝ := ∑ m ∈ range 7, |(a (m + 1) % 4294967296 : ℕ) - (h (m + 1) + 1) * 2147483648|

theorem fy_near (hx : ∀ m, x m ≤ 2 ^ 29) (x0 : centre x 0 = 1) (h0 : h 0 = 1) (hg : g < 8) (lt : 2 ^ 25 ≤ fy a x g) :
    |fy a x g / 2 ^ 30 - val h (centre x) g| ≤ (miss a h + 1) / 2 ^ 31 := by
  let H (m : ℕ) : ℝ := if m = 0 then 1 else (a m % 2 ^ 32 : ℕ) / 2 ^ 31 - 1
  have w (m : ℕ) (z : m ≠ 0) : fw a x m = (2 ^ 63 : ℕ) / 8 + 2 ^ 60 * (centre x m * H m) := by
    simp only [fw, H, z, centre, if_false, Nat.cast_add, Nat.cast_mul, Nat.cast_sub (hx m), Nat.cast_sub (Nat.mod_lt _ (Nat.two_pow_pos 32)).le]; /-> ⊢ ↑(a m % 2 ^ 32) * ↑(x m) + (↑(2 ^ 32) - ↑(a m % 2 ^ 32)) * (↑(2 ^ 29) - ↑(x m)) = ↑(2 ^ 63) / 8 + 2 ^ 60 * ((↑(x m) / 2 ^ 28 - 1) * (↑(a m % 2 ^ 32) / 2 ^ 31 - 1)) -/ ring
  have e : tot (fw a x) + 2 ^ 61 - odds (fw a x) (2 ^ 63) g = 2 ^ 60 * val (centre x) H g := by
    rw [val, wht_odds (f := fun m => centre x m * H m) _ _ hg fun m => w _ m.succ_ne_zero, x0, show H 0 = 1 from rfl]; /-> ⊢ … = ↑(tot (fw a x)) + ↑(2 ^ 63) / 8 + 2 ^ 60 * (1 * 1) - ↑(odds (fw a x) (2 ^ 63) g) -/ ring
  have d : |val (centre x) H g - val (centre x) h g| ≤ miss a h / 2 ^ 31 := by
    grw [val_dist (X := H) h0.symm fun _ _ => le_rfl, miss, sum_div]
    --> ⊢ ∑ m ∈ range 7, |centre x (m + 1)| * |H (m + 1) - h (m + 1)| ≤ ∑ i ∈ range 7, |↑(a (i + 1) % 4294967296) - (h (i + 1) + 1) * 2147483648| / 2 ^ 31
    gcongr with m
    --> m : ℕ;  a✝ : m ∈ range 7  ⊢ … ≤ |↑(a (m + 1) % 4294967296) - (h (m + 1) + 1) * 2147483648| / 2 ^ 31
    have : (x (m + 1) : ℝ) ≤ 2 ^ 29 := mod_cast hx _
    grw [show |centre x (m + 1)| ≤ 1 by rw [centre, abs_le]; /-> ⊢ -1 ≤ ↑(x (m + 1)) / 2 ^ 28 - 1 ∧ ↑(x (m + 1)) / 2 ^ 28 - 1 ≤ 1 -/ constructor <;> linarith only [this, (x (m + 1)).cast_nonneg (α := ℝ)],
      one_mul, ← abs_of_pos (a := (2 ^ 31 : ℝ)) (by simp), ← abs_div]
    --> ⊢ |H (m + 1) - h (m + 1)| ≤ |(↑(a (m + 1) % 4294967296) - (h (m + 1) + 1) * 2147483648) / 2 ^ 31|
    exact (congrArg abs (by simp [H]; ring)).le
  rw [show val h (centre x) = val (centre x) h by simp [val, mul_comm]]
  --> ⊢ |↑(fy a x g) / 2 ^ 30 - val (centre x) h g| ≤ (miss a h + 1) / 2 ^ 31
  have k := fy.eq_1 a x g
  --> k : fy a x g = (tot (fw a x) + 2287828611241082880 - odds (fw a x) (2 ^ 63) g) / 2 ^ 30 + 2 ^ 24
  generalize fy a x g = y, tot (fw a x) = t, odds (fw a x) _ g = o at *
  --> y t o : ℕ;  lt : 2 ^ 25 ≤ y;  e : ↑t + 2 ^ 61 - ↑o = 2 ^ 60 * val (centre x) H g
  --> k : y = (t + 2287828611241082880 - o) / 2 ^ 30 + 2 ^ 24
  --> ⊢ |↑y / 2 ^ 30 - val (centre x) h g| ≤ (miss a h + 1) / 2 ^ 31
  replace k : y * 2 ^ 30 + o ≤ t + 2 ^ 61 + 2 ^ 29 ∧ t + 2 ^ 61 ≤ y * 2 ^ 30 + o + 2 ^ 29 := by omega
  rify at k
  --> k : ↑y * 2 ^ 30 + ↑o ≤ ↑t + 2 ^ 61 + 2 ^ 29 ∧ ↑t + 2 ^ 61 ≤ ↑y * 2 ^ 30 + ↑o + 2 ^ 29
  rw [abs_le] at d ⊢
  --> d : -(miss a h / 2 ^ 31) ≤ … ∧ val (centre x) H g - val (centre x) h g ≤ miss a h / 2 ^ 31
  --> ⊢ -((miss a h + 1) / 2 ^ 31) ≤ ↑y / 2 ^ 30 - val (centre x) h g ∧ ↑y / 2 ^ 30 - val (centre x) h g ≤ (miss a h + 1) / 2 ^ 31
  constructor <;> linarith only [k.1, k.2, d.1, d.2, e]

theorem fo_eq (y : ℕ → ℕ) : fo y = (∑ g ∈ range 8, fl y g ^ 2) / 2 ^ 44 + 2 := by
  simp only [fo, sum_range_succ, sum_range_zero, zero_add, sq]

theorem fl_lt (ho : fo y ≤ 16384) (hg : g < 8) : fl y g < 2 ^ 29 := by
  have := single_le_sum (f := fun g => fl y g ^ 2) (by simp) (mem_range.2 hg)
  --> this : fl y g ^ 2 ≤ ∑ x ∈ range 8, fl y x ^ 2
  rw [fo_eq] at ho
  --> ho : (∑ g ∈ range 8, fl y g ^ 2) / 2 ^ 44 + 2 ≤ 16384
  exact lt_of_pow_lt_pow_left' 2 (by omega)

theorem sum_fl (ho : fo y ≤ 16384) : ∑ g ∈ range 8, (fl y g + 1) < 2 ^ 31 := by
  have := sq_sum_le_card_mul_sum_sq (s := range 8) (f := fl y)
  --> this : (∑ i ∈ range 8, fl y i) ^ 2 ≤ ↑(#(range 8)) * ∑ i ∈ range 8, fl y i ^ 2
  rw [card_range] at this
  --> this : (∑ i ∈ range 8, fl y i) ^ 2 ≤ ↑8 * ∑ i ∈ range 8, fl y i ^ 2
  rw [fo_eq] at ho
  --> ho : (∑ g ∈ range 8, fl y g ^ 2) / 2 ^ 44 + 2 ≤ 16384
  have : ∑ g ∈ range 8, fl y g < 2000000000 := lt_of_pow_lt_pow_left' 2 (by omega)
  simp [sum_add_distrib]; /-> ⊢ ∑ x ∈ range 8, fl y x + 8 < 2147483648 -/ omega

theorem inv_near (y : ℕ → ℕ) (g : ℕ) : fl y g ≤ 2 ^ 24 * (y g / 2 ^ 30 : ℝ)⁻¹ ∧ (y g / 2 ^ 30 : ℝ)⁻¹ ≤ (fl y g + 1) / 2 ^ 24 := by
  obtain ⟨l, u⟩ := cast_div (2 ^ 54) (y g)
  --> l : ↑(2 ^ 54 / y g) ≤ ↑(2 ^ 54) / ↑(y g);  u : ↑(2 ^ 54) / ↑(y g) ≤ ↑(2 ^ 54 / y g) + 1
  rw [Nat.cast_pow, ← fl] at l u
  --> l : ↑(fl y g) ≤ ↑2 ^ 54 / ↑(y g);  u : ↑2 ^ 54 / ↑(y g) ≤ ↑(fl y g) + 1
  exact ⟨by linear_combination l, by linear_combination u / 2 ^ 24⟩

theorem sum_inv_sq (ho : fo y ≤ 16384) : ∑ g ∈ range 8, (y g / 2 ^ 30 : ℝ)⁻¹ ^ 2 ≤ fo y / 16 := by
  have k : ∑ g ∈ range 8, (fl y g + 1) ^ 2 ≤ fo y * 2 ^ 44 := by
    have := sum_fl ho
    --> this : ∑ g ∈ range 8, (fl y g + 1) < 2 ^ 31
    simp [sum_add_distrib, add_sq, ← mul_sum, fo_eq] at this ⊢; /-> this : ∑ x ∈ range 8, fl y x + 8 < 2147483648  ⊢ ∑ x ∈ range 8, fl y x ^ 2 + 2 * ∑ i ∈ range 8, fl y i + 8 ≤ ((∑ g ∈ range 8, fl y g ^ 2) / 17592186044416 + 2) * 17592186044416 -/ omega
  rify at k
  --> k : ∑ x ∈ range 8, (↑(fl y x) + 1) ^ 2 ≤ ↑(fo y) * 2 ^ 44
  grw [(inv_near y _).2]
  --> ⊢ ∑ g ∈ range 8, ((↑(fl y g) + 1) / 2 ^ 24) ^ 2 ≤ ↑(fo y) / 16
  simp only [div_pow, ← sum_div]
  --> ⊢ (∑ i ∈ range 8, (↑(fl y i) + 1) ^ 2) / (2 ^ 24) ^ 2 ≤ ↑(fo y) / 16
  linarith only [k]

theorem fg_near (ho : fo y ≤ 16384) (hg : g < 8) {p : ℕ} (lt : p < 4294967296) (hp : |p - (c + 4) * 536870912| ≤ 1) :
    |fg p (fs (fl y) g) - 3 * 2 ^ 31 - 2 ^ 22 * c * wht (fun k => (y k / 2 ^ 30)⁻¹) g| ≤ 10 := by
  have S := sum_fl ho
  --> S : ∑ g ∈ range 8, (fl y g + 1) < 2 ^ 31
  have b : |wht (fun k => (y k / 2 ^ 30)⁻¹) g| ≤ 128 := by
    rify at S
    --> S : ∑ x ∈ range 8, (↑(fl y x) + 1) < 2 ^ 31
    grw [abs_wht_le, sum_le_sum fun k _ => (abs_of_nonneg (by positivity)).trans_le (inv_near y k).2, ← sum_div, S]; /-> ⊢ 2 ^ 31 / 2 ^ 24 ≤ 128 -/ norm_num
  have d : |wht (fun k => fl y k) g - 2 ^ 24 * wht (fun k => (y k / 2 ^ 30)⁻¹) g| ≤ 8 := by
    simp only [wht, mul_sum, ← sum_sub_distrib, mul_left_comm (2 ^ 24 : ℝ), ← mul_sub]
    --> ⊢ |∑ x ∈ range 8, v_chi g x * (↑(fl y x) - 2 ^ 24 * (↑(y x) / 2 ^ 30)⁻¹)| ≤ 8
    refine (abs_sum_le_sum_abs ..).trans ((sum_le_card_nsmul _ _ 1 fun k _ => ?_).trans (by simp))
    --> k : ℕ;  x✝ : k ∈ range 8  ⊢ |v_chi g k * (↑(fl y k) - 2 ^ 24 * (↑(y k) / 2 ^ 30)⁻¹)| ≤ 1
    rw [abs_mul, abs_chi, one_mul, abs_le]
    --> ⊢ -1 ≤ ↑(fl y k) - 2 ^ 24 * (↑(y k) / 2 ^ 30)⁻¹ ∧ ↑(fl y k) - 2 ^ 24 * (↑(y k) / 2 ^ 30)⁻¹ ≤ 1
    constructor <;> linarith only [(inv_near y k).1, (inv_near y k).2]
  generalize wht (fun k => (y k / 2 ^ 30)⁻¹) g = W, fl y = l at *
  --> W : ℝ;  l : ℕ → ℕ;  S : ∑ g ∈ range 8, (l g + 1) < 2 ^ 31;  b : |W| ≤ 128
  --> d : |wht (fun k => ↑(l k)) g - 2 ^ 24 * W| ≤ 8
  --> ⊢ |↑(fg p (fs l g)) - 3 * 2 ^ 31 - 2 ^ 22 * c * W| ≤ 10
  have e : fs l g = 2 ^ 31 + wht (fun k => l k) g := by
    simp only [sum_range_succ] at S
    --> S : ∑ g ∈ range 0, (l g + 1) + (l 0 + 1) + (l 1 + 1) + (l 2 + 1) + (l 3 + 1) + (l 4 + 1) + (l 5 + 1) + (l 6 + 1) + (l 7 + 1) < 2 ^ 31
    obtain ⟨o, e⟩ : odds l 0 g ≤ 2 * tot l ∧ wht (fun k => l k) g = tot l + l 0 - odds l 0 g := by
      refine ⟨?_, by simpa using wht_odds (f := fun k => l k) (k := 1) l 0 hg (by simp)⟩
      --> ⊢ odds l 0 g ≤ 2 * tot l
      clear * - hg; interval_cases g <;> simp only [odds, tot, List.getD_cons_zero, List.getD_cons_succ] <;> omega
    have : fs l g + odds l 0 g = 2 ^ 31 + tot l + l 0 := by have := tot.eq_1 l; unfold fs; /-> this : tot l = l 1 + l 3 + (l 5 + l 7) + (l 4 + l 6) + l 2  ⊢ (tot l + l 0 + 19327352832 - odds l 0 g) % 2 ^ 32 + odds l 0 g = 2 ^ 31 + tot l + l 0 -/ omega
    rify at this; /-> this : ↑(fs l g) + ↑(odds l 0 g) = 2 ^ 31 + ↑(tot l) + ↑(l 0) -/ linear_combination this - e
  have k : fg p (fs l g) + p + fs l g = p * fs l g / 2 ^ 31 + 2 ^ 33 := by unfold fg fs; /-> ⊢ p * ((tot l + l 0 + 19327352832 - odds l 0 g) % 2 ^ 32) / 2 ^ 31 + (2 ^ 33 - p - (tot l + l 0 + 19327352832 - odds l 0 g) % 2 ^ 32) + p + (tot l + l 0 + 19327352832 - odds l 0 g) % 2 ^ 32 = p * ((tot l + l 0 + 19327352832 - odds l 0 g) % 2 ^ 32) / 2 ^ 31 + 2 ^ 33 -/ omega
  have f := cast_div (p * fs l g) (2 ^ 31)
  --> f : ↑(p * fs l g / 2 ^ 31) ≤ ↑(p * fs l g) / ↑(2 ^ 31) ∧ ↑(p * fs l g) / ↑(2 ^ 31) ≤ ↑(p * fs l g / 2 ^ 31) + 1
  generalize p * fs l g / 2 ^ 31 = t at k f
  --> t : ℕ;  k : fg p (fs l g) + p + fs l g = t + 2 ^ 33
  --> f : ↑t ≤ ↑(p * fs l g) / ↑(2 ^ 31) ∧ ↑(p * fs l g) / ↑(2 ^ 31) ≤ ↑t + 1
  rify at k f lt
  --> k : ↑(fg p (fs l g)) + ↑p + ↑(fs l g) = ↑t + 2 ^ 33
  --> f : ↑t ≤ ↑p * ↑(fs l g) / 2 ^ 31 ∧ ↑p * ↑(fs l g) / 2 ^ 31 ≤ ↑t + 1;  lt : ↑p < 4294967296
  replace f : |(t - p * fs l g / 2 ^ 31 : ℝ)| ≤ 1 := abs_le.2 ⟨by linear_combination f.2, by linear_combination f.1⟩
  replace lt : |(p / 2 ^ 31 - 1 : ℝ)| ≤ 1 := abs_le.2 ⟨by simp; positivity, by linarith only [lt]⟩
  calc _ = |(t - p * fs l g / 2 ^ 31) + (p / 2 ^ 31 - 1) * (wht (fun k => l k) g - 2 ^ 24 * W) + (p - (c + 4) * 536870912) * W / 128| :=
        congrArg _ (by linear_combination k + (p / 2 ^ 31 - 1 : ℝ) * e)
    _ ≤ _ := by grw [abs_add_three, abs_div, abs_mul, abs_mul, f, lt, d, hp, b]; /-> ⊢ 1 + 1 * 8 + 1 * 128 / |128| ≤ 10 -/ norm_num

/-- `n / 2 ^ k` is `z` rounded down, with a relative error of at most `e / 2 ^ 32`. -/
def Down (k n : ℕ) (z e : ℝ) : Prop := 0 < z ∧ n / 2 ^ k ≤ z ∧ z * (1 - e / 2 ^ 32) ≤ n / 2 ^ k

theorem Down.mul {k n m : ℕ} {z w e f : ℝ} (h : Down k n z e) (h' : Down k m w f) : Down (k + k) (n * m) (z * w) (e + f) := by
  refine ⟨mul_pos h.1 h'.1, ?_, ?_⟩ <;> push_cast
  --> ⊢ ↑n * ↑m / 2 ^ (k + k) ≤ z * w
  · linear_combination mul_le_mul h.2.1 h'.2.1 (by positivity) h.1.le
  --> ⊢ z * w * (1 - (e + f) / 2 ^ 32) ≤ ↑n * ↑m / 2 ^ (k + k)
  · have := h.1; have := h'.1
    --> this✝ : 0 < z;  this : 0 < w
    linear_combination mul_nonneg (sub_nonneg.2 h.2.1) (sub_nonneg.2 h'.2.1) + w * h.2.2 + z * h'.2.2

theorem Down.div (k j : ℕ) {n : ℕ} {z e : ℝ} (h : Down (k + j) n z e) : Down k (n / 2 ^ j) z (e + 2 ^ 32 / 2 ^ k * z⁻¹) := by
  obtain ⟨l, u⟩ := cast_div n (2 ^ j)
  --> l : ↑(n / 2 ^ j) ≤ ↑n / ↑(2 ^ j);  u : ↑n / ↑(2 ^ j) ≤ ↑(n / 2 ^ j) + 1
  push_cast at l u
  --> l : ↑(n / 2 ^ j) ≤ ↑n / 2 ^ j;  u : ↑n / 2 ^ j ≤ ↑(n / 2 ^ j) + 1
  exact ⟨h.1, by linear_combination l / 2 ^ k + h.2.1, by linear_combination (u - mul_inv_cancel₀ h.1.ne') / 2 ^ k + h.2.2⟩

theorem oct_near (pos : ∀ g, 0 < y g) {Ω : ℝ} (h : ∑ g ∈ range 8, (y g / 2 ^ 30 : ℝ)⁻¹ ^ 2 ≤ Ω) (le : Ω ≤ 1024) :
    |Real.log (oct y / 2 ^ 62) - ∑ g ∈ range 8, Real.log (y g / 2 ^ 30)| ≤ 1.001 * (2 * Ω + Ω ^ 2 / 8) / 2 ^ 32 := by
  obtain ⟨Y, hY⟩ : ∃ Y : ℕ → ℝ, ∀ g, y g / 2 ^ 30 = Y g := ⟨_, fun _ => rfl⟩
  have one (g : ℕ) : Down 30 (y g) (Y g) 0 := by simp [Down, ← hY, pos]
  have two (i j : ℕ) := ((one i).mul (one j)).div 30 30
  --> two : ∀ (i j : ℕ), Down 30 (y i * y j / 2 ^ 30) (Y i * Y j) (0 + 0 + 2 ^ 32 / 2 ^ 30 * (Y i * Y j)⁻¹)
  have four (i j k l : ℕ) := ((two i j).mul (two k l)).div 31 29
  --> four : ∀ (i j k l : ℕ), Down 31 (y i * y j / 2 ^ 30 * (y k * y l / 2 ^ 30) / 2 ^ 29) (Y i * Y j * (Y k * Y l)) (0 + 0 + 2 ^ 32 / 2 ^ 30 * (Y i * Y j)⁻¹ + (0 + 0 + 2 ^ 32 / 2 ^ 30 * (Y k * Y l)⁻¹) + 2 ^ 32 / 2 ^ 31 * (Y i * Y j * (Y k * Y l))⁻¹)
  obtain ⟨p, u, l⟩ : Down 62 (oct y) _ _ := (four 0 1 2 3).mul (four 4 5 6 7)
  --> p : 0 < Y 0 * Y 1 * (Y 2 * Y 3) * (Y 4 * Y 5 * (Y 6 * Y 7))
  --> u : ↑(oct y) / 2 ^ 62 ≤ Y 0 * Y 1 * (Y 2 * Y 3) * (Y 4 * Y 5 * (Y 6 * Y 7))
  --> l : Y 0 * Y 1 * (Y 2 * Y 3) * (Y 4 * Y 5 * (Y 6 * Y 7)) * (1 - (0 + 0 + 2 ^ 32 / 2 ^ 30 * (Y 0 * Y 1)⁻¹ + (0 + 0 + 2 ^ 32 / 2 ^ 30 * (Y 2 * Y 3)⁻¹) + 2 ^ 32 / 2 ^ 31 * (Y 0 * Y 1 * (Y 2 * Y 3))⁻¹ + (0 + 0 + 2 ^ 32 / 2 ^ 30 * (Y 4 * Y 5)⁻¹ + (0 + 0 + 2 ^ 32 / 2 ^ 30 * (Y 6 * Y 7)⁻¹) + 2 ^ 32 / 2 ^ 31 * (Y 4 * Y 5 * (Y 6 * Y 7))⁻¹)) / 2 ^ 32) ≤ ↑(oct y) / 2 ^ 62
  simp only [hY] at h ⊢
  --> h : ∑ x ∈ range 8, (Y x)⁻¹ ^ 2 ≤ Ω
  --> ⊢ |Real.log (↑(oct y) / 2 ^ 62) - ∑ x ∈ range 8, Real.log (Y x)| ≤ 1.001 * (2 * Ω + Ω ^ 2 / 8) / 2 ^ 32
  rw [show _ * _ = ∏ g ∈ range 8, Y g by simp [prod_range_succ, mul_assoc]] at p u
  --> p : 0 < ∏ g ∈ range 8, Y g;  u : ↑(oct y) / 2 ^ 62 ≤ ∏ g ∈ range 8, Y g
  have z : 0 ≤ Ω := le_trans (by positivity) h
  replace l : (1 - (2 * Ω + Ω ^ 2 / 8) / 2 ^ 32) * ∏ g ∈ range 8, Y g ≤ oct y / 2 ^ 62 := by
    grw [← l, ← h, mul_comm]
    rw [show Y 0 * Y 1 * _ * _ = ∏ g ∈ range 8, Y g by simp [prod_range_succ, mul_assoc]]
    --> ⊢ (∏ g ∈ range 8, Y g) * (1 - (2 * ∑ x ∈ range 8, (Y x)⁻¹ ^ 2 + (∑ x ∈ range 8, (Y x)⁻¹ ^ 2) ^ 2 / 8) / 2 ^ 32) ≤ (∏ g ∈ range 8, Y g) * (1 - (0 + 0 + 2 ^ 32 / 2 ^ 30 * (Y 0 * Y 1)⁻¹ + (0 + 0 + 2 ^ 32 / 2 ^ 30 * (Y 2 * Y 3)⁻¹) + 2 ^ 32 / 2 ^ 31 * (Y 0 * Y 1 * (Y 2 * Y 3))⁻¹ + (0 + 0 + 2 ^ 32 / 2 ^ 30 * (Y 4 * Y 5)⁻¹ + (0 + 0 + 2 ^ 32 / 2 ^ 30 * (Y 6 * Y 7)⁻¹) + 2 ^ 32 / 2 ^ 31 * (Y 4 * Y 5 * (Y 6 * Y 7))⁻¹)) / 2 ^ 32)
    gcongr _ * (1 - ?_ / _)
    --> ⊢ … + … ≤ 2 * ∑ x ∈ range 8, (Y x)⁻¹ ^ 2 + (∑ x ∈ range 8, (Y x)⁻¹ ^ 2) ^ 2 / 8
    simp only [sum_range_succ, sum_range_zero, mul_inv]
    have am (a b c d : ℝ) : 4 * a * b + 4 * c * d + 2 * a * b * c * d ≤ 2 * (a ^ 2 + b ^ 2 + c ^ 2 + d ^ 2) + (a ^ 2 + b ^ 2 + c ^ 2 + d ^ 2) ^ 2 / 8 := by
      linear_combination 2 * sq_nonneg (a - b) + 2 * sq_nonneg (c - d) + sq_nonneg (a ^ 2 + b ^ 2 - c ^ 2 - d ^ 2) / 8 +
        sq_nonneg (a * c - b * d) / 2 + sq_nonneg (a * d - b * c) / 2
    have : 0 ≤ (∑ g ∈ range 4, (Y g)⁻¹ ^ 2) * ∑ g ∈ range 4, (Y (4 + g))⁻¹ ^ 2 := by positivity
    simp only [sum_range_succ, sum_range_zero] at this
    --> this : 0 ≤ (0 + (Y 0)⁻¹ ^ 2 + (Y 1)⁻¹ ^ 2 + (Y 2)⁻¹ ^ 2 + (Y 3)⁻¹ ^ 2) * (0 + (Y (4 + 0))⁻¹ ^ 2 + (Y (4 + 1))⁻¹ ^ 2 + (Y (4 + 2))⁻¹ ^ 2 + (Y (4 + 3))⁻¹ ^ 2)
    --> ⊢ (long)
    linear_combination am (Y 0)⁻¹ (Y 1)⁻¹ (Y 2)⁻¹ (Y 3)⁻¹ + am (Y 4)⁻¹ (Y 5)⁻¹ (Y 6)⁻¹ (Y 7)⁻¹ + this / 4
  have e : 0 ≤ (2 * Ω + Ω ^ 2 / 8) / 2 ^ 32 ∧ (2 * Ω + Ω ^ 2 / 8) / 2 ^ 32 ≤ 0.0001 := ⟨by positivity, by grw [le]; /-> ⊢ (2 * 1024 + 1024 ^ 2 / 8) / 2 ^ 32 ≤ 1e-4 -/ norm_num⟩
  rw [← Real.log_prod fun g _ => (one g).1.ne', mul_div_assoc]
  --> ⊢ |Real.log (↑(oct y) / 2 ^ 62) - Real.log (∏ i ∈ range 8, Y i)| ≤ 1.001 * ((2 * Ω + Ω ^ 2 / 8) / 2 ^ 32)
  generalize (2 * Ω + Ω ^ 2 / 8) / 2 ^ 32 = ε, ∏ g ∈ range 8, Y g = Z at *
  --> ε Z : ℝ;  p : 0 < Z;  u : ↑(oct y) / 2 ^ 62 ≤ Z;  l : (1 - ε) * Z ≤ ↑(oct y) / 2 ^ 62
  --> e : 0 ≤ ε ∧ ε ≤ 1e-4  ⊢ |Real.log (↑(oct y) / 2 ^ 62) - Real.log Z| ≤ 1.001 * ε
  have e1 : 0 < 1 - ε := by linarith only [e.2]
  replace u := Real.log_le_log ((mul_pos e1 p).trans_le l) u
  --> u : Real.log (↑(oct y) / 2 ^ 62) ≤ Real.log Z
  replace l := Real.log_le_log (mul_pos e1 p) l
  --> l : Real.log ((1 - ε) * Z) ≤ Real.log (↑(oct y) / 2 ^ 62)
  grw [Real.log_mul e1.ne' p.ne', ← Real.one_sub_inv_le_log_of_pos e1,
    show (1 - ε)⁻¹ ≤ 1 + 1.001 * ε by rw [inv_le_iff_one_le_mul₀ e1]; nlinarith only [e.1, e.2]] at l
  --> l : 1 - (1 + 1.001 * ε) + Real.log Z ≤ Real.log (↑(oct y) / 2 ^ 62)
  refine abs_le.2 ⟨?_, ?_⟩ <;> linarith only [l, u]

theorem flog_near [ValFacts] {n : ℕ} (lo : 4 ≤ n / 2 ^ 22 / 2 ^ 27) (hi : n / 2 ^ 22 / 2 ^ 27 < 8200) :
    |(flog (n / 2 ^ 22) : ℝ) - (Real.log 2 - Real.log (n / 2 ^ 62)) * 2 ^ 32| ≤ (v_lg (n / 2 ^ 22 / 2 ^ 27) / 2 ^ 36 : ℕ) + (2 : ℝ) := by
  have Z := cast_div n (2 ^ 22)
  --> Z : ↑(n / 2 ^ 22) ≤ ↑n / ↑(2 ^ 22) ∧ ↑n / ↑(2 ^ 22) ≤ ↑(n / 2 ^ 22) + 1
  generalize n / 2 ^ 22 = P at *
  --> P : ℕ;  lo : 4 ≤ P / 2 ^ 27;  hi : P / 2 ^ 27 < 8200
  --> Z : ↑P ≤ ↑n / ↑(2 ^ 22) ∧ ↑n / ↑(2 ^ 22) ≤ ↑P + 1
  --> ⊢ |↑(flog P) - (Real.log 2 - Real.log (↑n / 2 ^ 62)) * 2 ^ 32| ≤ ↑(v_lg (P / 2 ^ 27) / 2 ^ 36) + 2
  obtain ⟨T, E⟩ := (ValFacts.log _ (hi.trans (by simp))).resolve_left lo.not_gt
  --> T : |↑(v_lg (P / 2 ^ 27) % 68719476736) - Real.log (16384 / ↑(P / 2 ^ 27)) * 4294967296| ≤ 1
  --> E : 4294967296 / (3 * ↑(P / 2 ^ 27) ^ 3) + 32 / ↑(P / 2 ^ 27) ≤ ↑(v_lg (P / 2 ^ 27) / 68719476736)
  have e := Nat.div_add_mod P (2 ^ 27)
  --> e : 2 ^ 27 * (P / 2 ^ 27) + P % 2 ^ 27 = P
  have r1 := Nat.mod_lt P (Nat.two_pow_pos 27)
  --> r1 : P % 2 ^ 27 < 2 ^ 27
  simp only [flog, show 2 ^ 36 = 68719476736 from rfl]
  --> ⊢ |↑(v_lg (P / 2 ^ 27) % 68719476736 - (P % 2 ^ 27 * 32 / (P / 2 ^ 27) - P % 2 ^ 27 * 32 / (P / 2 ^ 27) * (P % 2 ^ 27 * 32 / (P / 2 ^ 27)) / 2 ^ 33)) - …| ≤ ↑(v_lg (P / 2 ^ 27) / 68719476736) + 2
  generalize P / 2 ^ 27 = k, P % 2 ^ 27 = r at *
  --> k r : ℕ;  lo : 4 ≤ k;  hi : k < 8200
  --> T : |↑(v_lg k % 68719476736) - Real.log (16384 / ↑k) * 4294967296| ≤ 1
  --> E : 4294967296 / (3 * ↑k ^ 3) + 32 / ↑k ≤ ↑(v_lg k / 68719476736);  e : 2 ^ 27 * k + r = P
  --> r1 : r < 2 ^ 27
  --> ⊢ |↑(v_lg k % 68719476736 - (r * 32 / k - r * 32 / k * (r * 32 / k) / 2 ^ 33)) - …| ≤ ↑(v_lg k / 68719476736) + 2
  have d1 : r * 32 / k ≤ 2 ^ 30 := Nat.div_le_of_le_mul (by omega)
  have D := cast_div (r * 32) k
  --> D : ↑(r * 32 / k) ≤ ↑(r * 32) / ↑k ∧ ↑(r * 32) / ↑k ≤ ↑(r * 32 / k) + 1
  generalize r * 32 / k = d, v_lg k % 68719476736 = t, v_lg k / 68719476736 = w at *
  --> d t w : ℕ;  T : |↑t - Real.log (16384 / ↑k) * 4294967296| ≤ 1
  --> E : 4294967296 / (3 * ↑k ^ 3) + 32 / ↑k ≤ ↑w;  d1 : d ≤ 2 ^ 30
  --> D : ↑d ≤ ↑(r * 32) / ↑k ∧ ↑(r * 32) / ↑k ≤ ↑d + 1
  --> ⊢ |↑(t - (d - d * d / 2 ^ 33)) - (Real.log 2 - Real.log (↑n / 2 ^ 62)) * 2 ^ 32| ≤ ↑w + 2
  have s1 : d * d / 2 ^ 33 ≤ d := Nat.div_le_of_le_mul (by gcongr; /-> ⊢ d ≤ 2 ^ 33 -/ omega)
  have S := cast_div (d * d) (2 ^ 33)
  --> S : ↑(d * d / 2 ^ 33) ≤ ↑(d * d) / ↑(2 ^ 33) ∧ ↑(d * d) / ↑(2 ^ 33) ≤ ↑(d * d / 2 ^ 33) + 1
  generalize d * d / 2 ^ 33 = s at *
  --> s : ℕ;  s1 : s ≤ d;  S : ↑s ≤ ↑(d * d) / ↑(2 ^ 33) ∧ ↑(d * d) / ↑(2 ^ 33) ≤ ↑s + 1
  --> ⊢ |↑(t - (d - s)) - (Real.log 2 - Real.log (↑n / 2 ^ 62)) * 2 ^ 32| ≤ ↑w + 2
  subst e
  --> Z : ↑(2 ^ 27 * k + r) ≤ ↑n / ↑(2 ^ 22) ∧ ↑n / ↑(2 ^ 22) ≤ ↑(2 ^ 27 * k + r) + 1
  rify at lo hi r1 d1 Z D S
  --> lo : 4 ≤ ↑k;  hi : ↑k < 8200;  r1 : ↑r < 2 ^ 27;  d1 : ↑d ≤ 2 ^ 30
  --> Z : 2 ^ 27 * ↑k + ↑r ≤ ↑n / 2 ^ 22 ∧ ↑n / 2 ^ 22 ≤ 2 ^ 27 * ↑k + ↑r + 1
  --> D : ↑d ≤ ↑r * 32 / ↑k ∧ ↑r * 32 / ↑k ≤ ↑d + 1;  S : ↑s ≤ ↑d * ↑d / 2 ^ 33 ∧ ↑d * ↑d / 2 ^ 33 ≤ ↑s + 1
  have k0 : (0 : ℝ) < k := by linarith only [lo]
  rw [abs_le] at T
  --> T : -1 ≤ ↑t - Real.log (16384 / ↑k) * 4294967296 ∧ ↑t - Real.log (16384 / ↑k) * 4294967296 ≤ 1
  have t1 : d - s ≤ t := (d.sub_le s).trans <| by
    --> ⊢ d ≤ t
    have := Real.one_sub_inv_le_log_of_pos (x := 16384 / k) (by positivity)
    --> this : 1 - (16384 / ↑k)⁻¹ ≤ Real.log (16384 / ↑k)
    rw [inv_div] at this
    --> this : 1 - ↑k / 16384 ≤ Real.log (16384 / ↑k)
    rify; /-> ⊢ ↑d ≤ ↑t -/ linarith only [this, T.1, hi, d1]
  obtain ⟨δ, δ0, e⟩ : ∃ δ : ℝ, 0 ≤ δ ∧ r = 2 ^ 27 * δ * k := ⟨r / 2 ^ 27 / k, by positivity, by field_simp⟩
  have δ1 : δ ≤ 1 / k := by rw [le_div_iff₀ k0]; /-> ⊢ δ * ↑k ≤ 1 -/ linarith only [e, r1]
  rw [show (r * 32 / k : ℝ) = 2 ^ 32 * δ by rw [e]; field_simp; ring] at D
  --> D : ↑d ≤ 2 ^ 32 * δ ∧ 2 ^ 32 * δ ≤ ↑d + 1
  obtain ⟨z, hz⟩ : ∃ z, n = 2 ^ 49 * k * (1 + δ) * z := ⟨_, (mul_div_cancel₀ _ (by positivity)).symm⟩
  have p : 0 < k * (1 + δ) := by positivity
  have z0 : 1 ≤ z := le_of_mul_le_mul_left (by linarith only [Z.1, hz, e]) p
  have z1 : (z - 1) * 2 ^ 32 ≤ 32 / k := by rw [le_div_iff₀ k0]; /-> ⊢ (z - 1) * 2 ^ 32 * ↑k ≤ 32 -/ nlinarith only [Z.2, hz, e, mul_nonneg k0.le δ0, z0]
  rw [show (n / 2 ^ 62 : ℝ) = 2 / (16384 / k) * (1 + δ) * z by rw [hz]; field_simp; ring, Nat.cast_sub t1, Nat.cast_sub s1,
    Real.log_mul, Real.log_mul, Real.log_div] <;> try positivity
  --> ⊢ |↑t - (↑d - ↑s) - (Real.log 2 - (Real.log 2 - Real.log (16384 / ↑k) + Real.log (1 + δ) + Real.log z)) * 2 ^ 32| ≤ ↑w + 2
  obtain ⟨τ, ⟨l, -⟩, L⟩ := log_taylor one_pos (z := 1 + δ) (by positivity) 2
  --> τ : ℝ
  --> L : Real.log (1 + δ) = Real.log 1 - ∑ k ∈ range 2, (1 - (1 + δ)) ^ (k + 1) / (↑k + 1) / 1 ^ (k + 1) - (1 - (1 + δ)) ^ (2 + 1) / (↑2 + 1) / (1 ^ 2 * τ)
  --> l : min 1 (1 + δ) ≤ τ
  rw [min_eq_left (by simpa)] at l
  --> l : 1 ≤ τ
  have c0 : 0 ≤ δ ^ 3 / τ := by positivity
  have c1 : δ ^ 3 / τ * 2 ^ 32 / 3 + 32 / k ≤ w := by grw [← l, δ1]; /-> ⊢ (1 / ↑k) ^ 3 / 1 * 2 ^ 32 / 3 + 32 / ↑k ≤ ↑w -/ linear_combination E
  replace L : Real.log (1 + δ) = δ - δ ^ 2 / 2 + δ ^ 3 / τ / 3 := by simp [L, sum_range_succ]; /-> ⊢ -(δ ^ 2 / (1 + 1)) + δ - (-δ) ^ 3 / (2 + 1) / τ = δ - δ ^ 2 / 2 + δ ^ 3 / τ / 3 -/ ring
  have q0 := mul_self_le_mul_self d.cast_nonneg D.1
  --> q0 : ↑d * ↑d ≤ 2 ^ 32 * δ * (2 ^ 32 * δ)
  have q1 := mul_nonneg (sub_nonneg.2 D.1) (show 0 ≤ 2 ^ 33 - d - 2 ^ 32 * δ by linarith only [d1, D.2])
  --> q1 : 0 ≤ (2 ^ 32 * δ - ↑d) * (2 ^ 33 - ↑d - 2 ^ 32 * δ)
  refine abs_le.2 ⟨?_, ?_⟩ <;>
    linarith only [L, c0, c1, z1, Real.log_nonneg z0, Real.log_le_sub_one_of_pos (one_pos.trans_le z0), T.1, T.2, S.1, S.2, D.2, q0, q1]

theorem parseval (f : ℕ → ℝ) : ∑ g ∈ range 8, wht f g ^ 2 = 8 * ∑ m ∈ range 8, f m ^ 2 := by
  have : ∀ m ∈ range 8, ∀ n ∈ range 8, ∑ g ∈ range 8, v_chi g m * v_chi g n = if m = n then 8 else 0 := by
    simp only [v_chi, m_sign_eq]; /-> ⊢ ∀ m ∈ range 8, ∀ n ∈ range 8, ∑ x ∈ range 8, (-1) ^ (x * m + x / 2 * (m / 2) + x / 4 * (m / 4)) * (-1) ^ (x * n + x / 2 * (n / 2) + x / 4 * (n / 4)) = if m = n then 8 else 0 -/ norm_cast
  simp only [wht, sq, sum_mul_sum, mul_mul_mul_comm _ (f _)]
  --> ⊢ ∑ g ∈ range 8, ∑ x ∈ range 8, ∑ x_1 ∈ range 8, v_chi g x * v_chi g x_1 * (f x * f x_1) = 8 * ∑ x ∈ range 8, f x * f x
  rw [sum_comm, mul_sum]
  --> ⊢ ∑ y ∈ range 8, ∑ x ∈ range 8, ∑ x_1 ∈ range 8, v_chi x y * v_chi x x_1 * (f y * f x_1) = ∑ i ∈ range 8, 8 * (f i * f i)
  refine sum_congr rfl fun m hm => ?_
  --> m : ℕ;  hm : m ∈ range 8
  --> ⊢ ∑ x ∈ range 8, ∑ x_1 ∈ range 8, v_chi x m * v_chi x x_1 * (f m * f x_1) = 8 * (f m * f m)
  rw [sum_comm, sum_congr rfl fun n hn => by rw [← sum_mul, this m hm n hn, ite_mul, zero_mul], sum_ite_eq_of_mem _ _ _ hm]

theorem inv_le_top (y : ℕ → ℕ) (hg : g < 8) : (y g / 2 ^ 30 : ℝ)⁻¹ ≤ ftop (fl y) / 256 := by
  have (l : ℕ → ℕ) : l g + 1 ≤ 65536 * ftop l :=
    lt_of_le_of_lt (by interval_cases g <;> simp only [le_max_iff, le_rfl, or_true, true_or]) (Nat.lt_mul_div_succ _ (by simp))
  specialize this (fl y)
  --> this : fl y g + 1 ≤ 65536 * ftop (fl y)
  rify at this; /-> this : ↑(fl y g) + 1 ≤ 65536 * ↑(ftop (fl y)) -/ linear_combination (inv_near y g).2 + this / 2 ^ 24

structure Box (x d : ℕ → ℕ) (X : ℕ → ℝ) : Prop where
  le : ∀ m, x m ≤ 2 ^ 29
  x0 : centre x 0 = 1
  X0 : X 0 = centre x 0
  near : ∀ m < 7, |X (m + 1) - centre x (m + 1)| ≤ d (m + 1) / 2 ^ 28

theorem fv_ge {a : ℕ} (W : ∀ m < 7, h (m + 1) ^ 2 * 256 ≤ (a / 512 ^ m % 512 : ℕ)) (B : Box x d X) (y : ℕ → ℕ) :
    ∑ g ∈ range 8, ((y g / 2 ^ 30 : ℝ)⁻¹ * (val h X g - val h (centre x) g)) ^ 2 ≤ fv a d (fl y) / 2 ^ 53 := by
  have : fv a d (fl y) = ((∑ m ∈ range 7, a / 512 ^ m % 512 * d (m + 1) ^ 2) / 2 ^ 24 + 1) * ftop (fl y) ^ 2 := by
    simp only [sum_range_succ, sum_range_zero, zero_add, sq]; /-> ⊢ fv a d (fl y) = ((a / 512 ^ 0 % 512 * (d 1 * d 1) + a / 512 ^ 1 % 512 * (d (1 + 1) * d (1 + 1)) + a / (512 * 512) % 512 * (d (2 + 1) * d (2 + 1)) + a / 512 ^ 3 % 512 * (d (3 + 1) * d (3 + 1)) + a / 512 ^ 4 % 512 * (d (4 + 1) * d (4 + 1)) + a / 512 ^ 5 % 512 * (d (5 + 1) * d (5 + 1)) + a / 512 ^ 6 % 512 * (d (6 + 1) * d (6 + 1))) / 2 ^ 24 + 1) * (ftop (fl y) * ftop (fl y)) -/ rfl
  grw [sum_le_sum fun g hg => by grw [mul_pow, inv_le_top y (mem_range.1 hg)], this, Nat.cast_mul, Nat.cast_add_one, ← (cast_div ..).2]
  --> ⊢ ∑ i ∈ range 8, (↑(ftop (fl y)) / 256) ^ 2 * (val h X i - val h (centre x) i) ^ 2 ≤ ↑(∑ m ∈ range 7, a / 512 ^ m % 512 * d (m + 1) ^ 2) / ↑(2 ^ 24) * ↑(ftop (fl y) ^ 2) / 2 ^ 53
  simp only [val, wht, ← sum_sub_distrib, ← mul_sub, ← mul_sum]
  --> ⊢ (↑(ftop (fl y)) / 256) ^ 2 * ∑ i ∈ range 8, (∑ x_1 ∈ range 8, v_chi i x_1 * (h x_1 * (X x_1 - centre x x_1))) ^ 2 ≤ …
  simp only [← wht.eq_1, parseval]
  --> ⊢ (↑(ftop (fl y)) / 256) ^ 2 * (8 * ∑ m ∈ range 8, (h m * (X m - centre x m)) ^ 2) ≤ …
  rw [sum_range_succ', B.X0, sub_self, mul_zero, zero_pow two_ne_zero, add_zero]
  --> ⊢ (↑(ftop (fl y)) / 256) ^ 2 * (8 * ∑ k ∈ range 7, (h (k + 1) * (X (k + 1) - centre x (k + 1))) ^ 2) ≤ …
  push_cast [mul_sum, sum_div, sum_mul]
  --> ⊢ ∑ i ∈ range 7, (↑(ftop (fl y)) / 256) ^ 2 * (8 * (h (i + 1) * (X (i + 1) - centre x (i + 1))) ^ 2) ≤ ∑ i ∈ range 7, ↑(a / 512 ^ i % 512) * ↑(d (i + 1)) ^ 2 / 16777216 * ↑(ftop (fl y)) ^ 2 / 2 ^ 53
  gcongr with m hm
  --> m : ℕ;  hm : m ∈ range 7
  --> ⊢ (↑(ftop (fl y)) / 256) ^ 2 * (8 * (h (m + 1) * (X (m + 1) - centre x (m + 1))) ^ 2) ≤ ↑(a / 512 ^ m % 512) * ↑(d (m + 1)) ^ 2 / 16777216 * ↑(ftop (fl y)) ^ 2 / 2 ^ 53
  grw [mul_pow, ← sq_abs (_ - _), B.near m (mem_range.1 hm), ← W m (mem_range.1 hm)]; /-> ⊢ (↑(ftop (fl y)) / 256) ^ 2 * (8 * (h (m + 1) ^ 2 * (↑(d (m + 1)) / 2 ^ 28) ^ 2)) ≤ h (m + 1) ^ 2 * 256 * ↑(d (m + 1)) ^ 2 / 16777216 * ↑(ftop (fl y)) ^ 2 / 2 ^ 53 -/ exact le_of_eq (by ring)

theorem log_near {Y z δ ε B : ℝ} (hY : 1 / 32 ≤ Y) (hε : |Y - (z - δ)| ≤ ε) (ε1 : ε ≤ 5 / 2 ^ 31) (hδ : (Y⁻¹ * δ) ^ 2 ≤ (1 / 5.5) ^ 2) (B0 : 0 ≤ B) (hB : c * (5 / 8) ≤ B) :
    c * Real.log Y + c * (Y⁻¹ * δ) - B * (Y⁻¹ * δ) ^ 2 - |c| * (ε / 2 + 5 / 2 ^ 38) * Y⁻¹ ^ 2 - |c| * ε / 2 ≤ c * Real.log z := by
  have d : |Y - z| ≤ ε + |δ| := by grw [← hε, ← abs_sub]; ring_nf; /-> ⊢ |Y - z| ≤ |Y - z| -/ rfl
  have ε0 := (abs_nonneg _).trans hε
  --> ε0 : 0 ≤ ε
  have Y0 : 0 < Y := by linarith only [hY]
  replace hδ := abs_le_of_sq_le_sq hδ (by norm_num)
  --> hδ : |Y⁻¹ * δ| ≤ 1 / 5.5
  rw [abs_mul, abs_of_pos (inv_pos.2 Y0), inv_mul_le_iff₀ Y0] at hδ
  --> hδ : |δ| ≤ Y * (1 / 5.5)
  have z0 : 13 / 16 * Y ≤ z := by linarith only [(abs_le.1 d).2, hY, ε1, hδ]
  have l : c * (Y - (z - δ)) * Y⁻¹ ≤ |c| * ε * ((1 + Y⁻¹ ^ 2) / 2) := by
    grw [le_abs_self (c * _), abs_mul, hε]; gcongr; /-> ⊢ Y⁻¹ ≤ (1 + Y⁻¹ ^ 2) / 2 -/ linear_combination sq_nonneg (Y⁻¹ - 1) / 2
  obtain ⟨t, ⟨t0, -⟩, L⟩ := log_taylor Y0 (lt_of_lt_of_le (by positivity) z0) 1
  --> t : ℝ
  --> L : Real.log z = Real.log Y - ∑ k ∈ range 1, (Y - z) ^ (k + 1) / (↑k + 1) / Y ^ (k + 1) - (Y - z) ^ (1 + 1) / (↑1 + 1) / (Y ^ 1 * t)
  --> t0 : min Y z ≤ t
  replace t0 := (le_min (by linarith only [Y0]) z0).trans t0
  --> t0 : 13 / 16 * Y ≤ t
  have s : c * (Y - z) ^ 2 ≤ 13 / 8 * B * δ ^ 2 + |c| / 2 ^ 35 := by
    obtain h | h := le_total c 0
    --> h : c ≤ 0
    · grw [mul_nonpos_of_nonpos_of_nonneg h (sq_nonneg _)]; /-> ⊢ 0 ≤ 13 / 8 * B * δ ^ 2 + |c| / 2 ^ 35 -/ positivity
    --> h : 0 ≤ c
    grw [← sq_abs, d, abs_of_nonneg h, ← hB, ε1, ← sq_abs δ]; /-> ⊢ c * (5 / 2 ^ 31 + |δ|) ^ 2 ≤ 13 / 8 * (c * (5 / 8)) * |δ| ^ 2 + c / 2 ^ 35 -/ linear_combination c / 64 * sq_nonneg (|δ| - 5 / 2 ^ 25) + (1 / 2 ^ 35 - 1625 / 2 ^ 62) * h
  replace s := div_le_div₀ (by positivity) s (by positivity) t0
  --> s : c * (Y - z) ^ 2 / t ≤ (13 / 8 * B * δ ^ 2 + |c| / 2 ^ 35) / (13 / 16 * Y)
  simp only [L, sum_range_one]
  --> ⊢ … ≤ c * (Real.log Y - (Y - z) ^ (0 + 1) / (↑0 + 1) / Y ^ (0 + 1) - (Y - z) ^ (1 + 1) / (↑1 + 1) / (Y ^ 1 * t))
  linear_combination l + s / Y / 2 + Y⁻¹ ^ 2 / 13 / 2 ^ 38 * abs_nonneg c

def Words (a : ℕ → ℕ) (c : ℝ) (h : ℕ → ℝ) : Prop :=
  h 0 = 1 ∧ a 0 = (c + 4) * 17592186044416 ∧ miss a h ≤ 4 ∧ (∀ m < 7, h (m + 1) ^ 2 * 256 ≤ (a 9 / 512 ^ m % 512 : ℕ)) ∧
    |c| * (max 2 (miss a h) + 1) * 65536 / 3 ≤ (a 8 % 4294967296 : ℕ) ∧
    c * 163840 ≤ (a 8 / 17592186044416 : ℕ) ∧
    ∀ m < 7, |(a (m + 1) / 4294967296 : ℕ) - (c * h (m + 1) + 4) * 536870912| ≤ 1 ∧ a (m + 1) / 4294967296 < 4294967296

def fall (a d y : ℕ → ℕ) := fu (a 0) (flog (fP y)) + a 8 % 4294967296 * fe y + a 8 / 17592186044416 * (fv (a 9) d (fl y) / 8388608 + 1)

/-- What the accumulators of `n` atoms are worth. -/
def worth (x d : ℕ → ℕ) (X : ℕ → ℝ) (n u : ℕ) (G : ℕ → ℕ) : ℝ := ((2 ^ 54 - 1) * n - u) / 2 ^ 48 +
  (∑ m ∈ range 7, ((G (m + 1) - 3 * 2 ^ 31 * n) * (X (m + 1) - centre x (m + 1)) - n * (10 * (d (m + 1) / 2 ^ 28)))) / 2 ^ 22

theorem atom_ge [ValFacts] (W : Words a c h) (B : Box x d X) (hy : y = fy a x) (G : Good y) (v1 : fv (a 9) d (fl y) ≤ 2 ^ 48) :
    c * Real.log 2 + worth x d X 1 (fall a d y) (fun m => fg (a m / 4294967296) (fs (fl y) m)) ≤ ∑ g ∈ range 8, c * Real.log (val h X g) := by
  obtain ⟨a0, m4, V, hA, hB, ψ⟩ := W.2
  --> a0 : ↑(a 0) = (c + 4) * 17592186044416;  m4 : miss a h ≤ 4
  --> V : ∀ m < 7, h (m + 1) ^ 2 * 256 ≤ ↑(a 9 / 512 ^ m % 512)
  --> hA : |c| * (max 2 (miss a h) + 1) * 65536 / 3 ≤ ↑(a 8 % 4294967296)
  --> hB : c * 163840 ≤ ↑(a 8 / 17592186044416)
  --> ψ : ∀ m < 7, |↑(a (m + 1) / 4294967296) - (c * h (m + 1) + 4) * 536870912| ≤ 1 ∧ a (m + 1) / 4294967296 < 4294967296
  replace V := fv_ge V B y
  --> V : ∑ g ∈ range 8, ((↑(y g) / 2 ^ 30)⁻¹ * (val h X g - val h (centre x) g)) ^ 2 ≤ ↑(fv (a 9) d (fl y)) / 2 ^ 53
  rw [fall]
  --> ⊢ (c * Real.log 2 + worth x d X 1 (fu (a 0) (flog (fP y)) + a 8 % 4294967296 * fe y + a 8 / 17592186044416 * (fv (a 9) d (fl y) / 8388608 + 1)) …) ≤ …
  have ho : fo y ≤ 16384 := by by_contra k; /-> k : ¬fo y ≤ 16384  ⊢ False -/ simp [Good, fP, k] at G
  have pos (g : ℕ) : 0 < y g := by rw [hy, fy]; /-> ⊢ 0 < (tot (fw a x) + 2287828611241082880 - odds (fw a x) (2 ^ 63) g) / 2 ^ 30 + 2 ^ 24 -/ omega
  have big {g : ℕ} (hg : g < 8) : 2 ^ 25 ≤ y g := by have := (Nat.div_lt_iff_lt_mul (pos g)).1 (fl_lt ho hg); /-> this : 2 ^ 54 < 2 ^ 29 * y g -/ omega
  have M : 2 ≤ max 2 (miss a h) ∧ miss a h ≤ max 2 (miss a h) ∧ max 2 (miss a h) ≤ 4 := by norm_num [m4]
  generalize max 2 (miss a h) = μ, a 8 % 4294967296 = A, a 8 / 17592186044416 = F, fv (a 9) d (fl y) = v at *
  --> μ : ℝ;  A F v : ℕ;  v1 : v ≤ 2 ^ 48;  hA : |c| * (μ + 1) * 65536 / 3 ≤ ↑A;  hB : c * 163840 ≤ ↑F
  --> V : ∑ g ∈ range 8, ((↑(y g) / 2 ^ 30)⁻¹ * (val h X g - val h (centre x) g)) ^ 2 ≤ ↑v / 2 ^ 53
  --> M : 2 ≤ μ ∧ miss a h ≤ μ ∧ μ ≤ 4
  --> ⊢ (c * Real.log 2 + worth x d X 1 (fu (a 0) (flog (fP y)) + A * fe y + F * (v / 8388608 + 1)) …) ≤ …
  have μ0 := M.1
  --> μ0 : 2 ≤ μ
  refine le_trans ?_ (sum_le_sum fun g hg => log_near (Y := y g / 2 ^ 30) (ε := (μ + 1) / 2 ^ 31) (B := F / 2 ^ 18)
    (δ := val h X g - val h (centre x) g) ?big ?ε (by linarith only [M.2.2]) ?δ (by positivity) (by linarith only [hB]))
  case big => have := big (mem_range.1 hg); rify at this; /-> g : ℕ;  hg : g ∈ range 8;  this : 2 ^ 25 ≤ ↑(y g)  ⊢ 1 / 32 ≤ ↑(y g) / 2 ^ 30 -/ linarith only [this]
  case ε => subst hy; /-> g : ℕ;  hg : g ∈ range 8;  G : Good (fy a x);  ho : fo (fy a x) ≤ 16384;  pos : ∀ (g : ℕ), 0 < fy a x g;  big : ∀ {g : ℕ}, g < 8 → 2 ^ 25 ≤ fy a x g;  V : ∑ g ∈ range 8, ((↑(fy a x g) / 2 ^ 30)⁻¹ * (val h X g - val h (centre x) g)) ^ 2 ≤ ↑v / 2 ^ 53  ⊢ |↑(fy a x g) / 2 ^ 30 - (val h X g - (val h X g - val h (centre x) g))| ≤ (μ + 1) / 2 ^ 31 -/ grw [sub_sub_cancel, fy_near B.le B.x0 W.1 (mem_range.1 hg) (big (mem_range.1 hg)), M.2.1]
  case δ => grw [← single_le_sum (fun _ _ => sq_nonneg _) hg, v1] at V; /-> g : ℕ;  V : ((↑(y g) / 2 ^ 30)⁻¹ * (val h X g - val h (centre x) g)) ^ 2 ≤ ↑(2 ^ 48) / 2 ^ 53;  hg : g ∈ range 8  ⊢ ((↑(y g) / 2 ^ 30)⁻¹ * (val h X g - val h (centre x) g)) ^ 2 ≤ (1 / 5.5) ^ 2 -/ exact V.trans (by norm_num)
  --> ⊢ … ≤ ∑ i ∈ range 8, (c * Real.log (↑(y i) / 2 ^ 30) + c * ((↑(y i) / 2 ^ 30)⁻¹ * (val h X i - val h (centre x) i)) - ↑F / 2 ^ 18 * ((↑(y i) / 2 ^ 30)⁻¹ * (val h X i - val h (centre x) i)) ^ 2 - |c| * ((μ + 1) / 2 ^ 31 / 2 + 5 / 2 ^ 38) * (↑(y i) / 2 ^ 30)⁻¹ ^ 2 - |c| * ((μ + 1) / 2 ^ 31) / 2)
  have lin : ∑ m ∈ range 7, ((fg (a (m + 1) / 4294967296) (fs (fl y) (m + 1)) - 3 * 2 ^ 31) * (X (m + 1) - centre x (m + 1)) - 10 * (d (m + 1) / 2 ^ 28)) ≤
      2 ^ 22 * c * ∑ g ∈ range 8, (y g / 2 ^ 30 : ℝ)⁻¹ * (val h X g - val h (centre x) g) := by
    simp only [val_sub B.X0, mul_sum, sum_comm (t := range 7)]
    --> ⊢ … ≤ ∑ x_1 ∈ range 7, ∑ i ∈ range 8, 2 ^ 22 * c * ((↑(y i) / 2 ^ 30)⁻¹ * (v_chi i (x_1 + 1) * h (x_1 + 1) * (X (x_1 + 1) - centre x (x_1 + 1))))
    gcongr with m hm
    --> m : ℕ;  hm : m ∈ range 7
    --> ⊢ … - 10 * (↑(d (m + 1)) / 2 ^ 28) ≤ ∑ i ∈ range 8, 2 ^ 22 * c * ((↑(y i) / 2 ^ 30)⁻¹ * (v_chi i (m + 1) * h (m + 1) * (X (m + 1) - centre x (m + 1))))
    replace hm := mem_range.1 hm
    --> hm : m < 7
    grw [← B.near m hm, ← fg_near (g := m + 1) ho (by omega) (ψ m hm).2 (ψ m hm).1, ← abs_mul, ← le_abs_self, ← sub_mul, sub_sub_cancel, wht, mul_sum, sum_mul]
    --> ⊢ ∑ i ∈ range 8, 2 ^ 22 * (c * h (m + 1)) * (v_chi (m + 1) i * (↑(y i) / 2 ^ 30)⁻¹) * (X (m + 1) - centre x (m + 1)) ≤ …
    exact (sum_congr rfl fun g _ => by rw [chi_comm]; ring).le
  simp only [worth, Nat.cast_one, mul_one, one_mul]
  --> ⊢ c * Real.log 2 + ((2 ^ 54 - 1 - ↑…) / 2 ^ 48 + (∑ x_1 ∈ range 7, ((↑(fg (a (x_1 + 1) / 4294967296) (fs (fl y) (x_1 + 1))) - 3 * 2 ^ 31) * (X (x_1 + 1) - centre x (x_1 + 1)) - 10 * (↑(d (x_1 + 1)) / 2 ^ 28))) / 2 ^ 22) ≤ …
  grw [lin, sum_sub_distrib, sum_sub_distrib, sum_sub_distrib, sum_add_distrib, ← mul_sum, ← mul_sum, ← mul_sum, ← mul_sum, V, sum_inv_sq ho, sum_const, card_range, nsmul_eq_mul]
  --> ⊢ c * Real.log 2 + (… + (2 ^ 22 * c * ∑ g ∈ range 8, (↑(y g) / 2 ^ 30)⁻¹ * (val h X g - val h (centre x) g)) / 2 ^ 22) ≤ c * ∑ i ∈ range 8, Real.log (↑(y i) / 2 ^ 30) + c * ∑ i ∈ range 8, (↑(y i) / 2 ^ 30)⁻¹ * (val h X i - val h (centre x) i) - ↑F / 2 ^ 18 * (↑v / 2 ^ 53) - … * (↑(fo y) / 16) - ↑8 * (|c| * ((μ + 1) / 2 ^ 31) / 2)
  have O := abs_le.1 (oct_near pos (sum_inv_sq ho) (by grw [ho]; /-> ⊢ ↑16384 / 16 ≤ 1024 -/ norm_num))
  --> O : -(1.001 * (2 * (↑(fo y) / 16) + (↑(fo y) / 16) ^ 2 / 8) / 2 ^ 32) ≤ Real.log (↑(oct y) / 2 ^ 62) - ∑ g ∈ range 8, Real.log (↑(y g) / 2 ^ 30) ∧ Real.log (↑(oct y) / 2 ^ 62) - ∑ g ∈ range 8, Real.log (↑(y g) / 2 ^ 30) ≤ 1.001 * (2 * (↑(fo y) / 16) + (↑(fo y) / 16) ^ 2 / 8) / 2 ^ 32
  simp only [Good, fe, fP, if_pos ho] at G ⊢
  --> G : 4 ≤ oct y / 2 ^ 22 / 2 ^ 27 ∧ oct y / 2 ^ 22 / 2 ^ 27 < 8200
  --> ⊢ c * Real.log 2 + ((2 ^ 54 - 1 - ↑(fu (a 0) (flog (oct y / 2 ^ 22)) + A * (v_lg (oct y / 2 ^ 22 / 2 ^ 27) / 2 ^ 36 + (fo y + 640) * fo y / 2000 + 28) + F * (v / 8388608 + 1))) / 2 ^ 48 + …) ≤ … + c * ∑ g ∈ range 8, (↑(y g) / 2 ^ 30)⁻¹ * (val h X g - val h (centre x) g) - ↑F / 2 ^ 18 * (↑v / 2 ^ 53) - … - ↑8 * (|c| * ((μ + 1) / 2 ^ 31) / 2)
  have L := abs_le.1 (flog_near G.1 G.2)
  --> L : -(↑(v_lg (oct y / 2 ^ 22 / 2 ^ 27) / 2 ^ 36) + 2) ≤ ↑(flog (oct y / 2 ^ 22)) - (Real.log 2 - Real.log (↑(oct y) / 2 ^ 62)) * 2 ^ 32 ∧ ↑(flog (oct y / 2 ^ 22)) - (Real.log 2 - Real.log (↑(oct y) / 2 ^ 62)) * 2 ^ 32 ≤ ↑(v_lg (oct y / 2 ^ 22 / 2 ^ 27) / 2 ^ 36) + 2
  have E := (cast_div ((fo y + 640) * fo y) 2000).2
  --> E : ↑((fo y + 640) * fo y) / ↑2000 ≤ ↑((fo y + 640) * fo y / 2000) + 1
  have K := (cast_div v 8388608).2
  --> K : ↑v / ↑8388608 ≤ ↑(v / 8388608) + 1
  clear lin G ψ V
  generalize v / 8388608 = w, flog _ = l, v_lg _ / _ = T, (fo y + 640) * fo y / 2000 = e, ∑ g ∈ range 8, Real.log (y g / 2 ^ 30) = S at *
  --> w l T e : ℕ;  S : ℝ;  O : … ≤ Real.log (↑(oct y) / 2 ^ 62) - S ∧ Real.log (↑(oct y) / 2 ^ 62) - S ≤ …
  --> L : -(↑T + 2) ≤ ↑l - … ∧ ↑l - … ≤ ↑T + 2;  E : ↑((fo y + 640) * fo y) / ↑2000 ≤ ↑e + 1
  --> K : ↑v / ↑8388608 ≤ ↑w + 1
  --> ⊢ c * Real.log 2 + ((2 ^ 54 - 1 - ↑(fu (a 0) l + A * (T + e + 28) + F * (w + 1))) / 2 ^ 48 + …) ≤ c * S + … - ↑F / 2 ^ 18 * (↑v / 2 ^ 53) - … - ↑8 * (|c| * ((μ + 1) / 2 ^ 31) / 2)
  have U : a 0 * l + 2 ^ 82 ≤ (fu (a 0) l + 1 + l * 2 ^ 18) * 2 ^ 28 := by
    nth_rw 1 [← Nat.div_add_mod (a 0) (2 ^ 28), add_mul, mul_assoc, fu]; /-> ⊢ 2 ^ 28 * (a 0 / 2 ^ 28 * l) + a 0 % 2 ^ 28 * l + 2 ^ 82 ≤ (a 0 / 2 ^ 28 * l + a 0 % 2 ^ 28 * l / 2 ^ 28 + (2 ^ 54 - l * 2 ^ 18) + 1 + l * 2 ^ 18) * 2 ^ 28 -/ omega
  rify [a0] at U E K ⊢
  --> K : ↑v / 8388608 ≤ ↑w + 1
  --> U : (c + 4) * 17592186044416 * ↑l + 2 ^ 82 ≤ (↑(fu (a 0) l) + 1 + ↑l * 2 ^ 18) * 2 ^ 28
  --> E : (↑(fo y) + 640) * ↑(fo y) / 2000 ≤ ↑e + 1
  --> ⊢ c * Real.log 2 + ((2 ^ 54 - 1 - (↑(fu (a 0) l) + ↑A * (↑T + ↑e + 28) + ↑F * (↑w + 1))) / 2 ^ 48 + …) ≤ … - 8 * (|c| * ((μ + 1) / 2 ^ 31) / 2)
  have k : c * (Real.log 2 - l / 2 ^ 32 - S) ≤ |c| * ((T + 2 + 1.001 * (2 * (fo y / 16) + (fo y / 16) ^ 2 / 8)) / 2 ^ 32) := by
    grw [le_abs_self (c * _), abs_mul]; gcongr
    --> ⊢ |Real.log 2 - ↑l / 2 ^ 32 - S| ≤ (↑T + 2 + 1.001 * (2 * (↑(fo y) / 16) + (↑(fo y) / 16) ^ 2 / 8)) / 2 ^ 32
    refine abs_le.2 ⟨?_, ?_⟩ <;> linarith only [O.1, O.2, L.1, L.2]
  have : 0 ≤ |c| * ((μ + 1) / 3 * (fo y ^ 2 * (1 / 2000 - 1.001 / 2048) + fo y * (0.32 - 3 / 16 - 5 / 1024 - 1.001 / 8) + 1)) := by norm_num; /-> ⊢ 0 ≤ |c| * ((μ + 1) / 3 * (↑(fo y) ^ 2 * (23 / 2048000) + ↑(fo y) * (319 / 128000) + 1)) -/ positivity
  linear_combination k + (F / 2 ^ 48 : ℝ) * K + U / 2 ^ 76 + (T + e + 28 : ℝ) * hA / 2 ^ 48 + |c| * (μ + 1) / 3 / 2 ^ 32 * E + this / 2 ^ 32 +
    |c| * (T + 2 + 1.001 * (2 * (fo y / 16) + (fo y / 16) ^ 2 / 8) + 5 * fo y / 1024) / 3 / 2 ^ 32 * μ0

end
end SG.Val
end

section -- Val.Fast
/-! `v_r2_below`: the fixed point bound on a box (helper5). -/

namespace SG.Val
open Numerics Finset
set_option maxHeartbeats 100000
set_option autoImplicit false
noncomputable section

variable {q : ℕ} {x d : ℕ → ℕ} {X : ℕ → ℝ} {r : ℝ}

def loop (n q u : ℕ) (x d G : ℕ → ℕ) :=
  v_loop n q (x 1) (x 2) (x 3) (x 4) (x 5) (x 6) (x 7) (d 1) (d 2) (d 3) (d 4) (d 5) (d 6) (d 7) u (G 1) (G 2) (G 3) (G 4) (G 5) (G 6) (G 7)

theorem loop_succ (n q u : ℕ) (x d G : ℕ → ℕ) : let y := fy (v_at q n) x
    loop (n + 1) q u x d G = if Good y ∧ fv (v_at q n 9) d (fl y) ≤ 2 ^ 48 then
      loop n q (u + fall (v_at q n) d y) x d fun m => G m + fg (v_at q n m / 4294967296) (fs (fl y) m) else 0 := by
  rw [loop, v_loop]
  simp only [loop, fall, fv, ftop, Good, fg, fs, fu, flog, fe, fP, oct, quad, fo, fl, fy, tot, odds, fw, v_at, v_lg, Nat.reducePow, List.getD_cons_zero,
    List.getD_cons_succ, Nat.add_sub_cancel, Nat.add_one_ne_zero, if_false]

theorem worth_add (n u u' : ℕ) (G H : ℕ → ℕ) : worth x d X (n + 1) (u + u') (fun m => G m + H m) = worth x d X n u G + worth x d X 1 u' H := by
  rw [worth, worth, worth, add_add_add_comm, ← add_div, ← add_div, ← sum_add_distrib]
  congr 2
  on_goal 2 => congr! 1
  --> ⊢ (2 ^ 54 - 1) * ↑(n + 1) - ↑(u + u') = (2 ^ 54 - 1) * ↑n - ↑u + ((2 ^ 54 - 1) * ↑1 - ↑u')
  all_goals push_cast; ring

theorem cast_dist (a b : ℕ) : v_dist a b = |(a - b : ℝ)| := by obtain h | h := le_total a b <;> simp [v_dist, h, abs_of_nonneg, abs_of_nonpos]

variable [ValFacts] (hq : q < m_K * m_K)
include hq

theorem finish_below (B : Box x d X) {u : ℕ} {G : ℕ → ℕ} (h : v_const q + worth x d X (m_nA q) u G / 8 ≤ r) : Below 38 (loop 0 q u x d G) r := by
  obtain ⟨n1, S⟩ := ValFacts.start q hq
  --> n1 : m_nA q ≤ 512;  S : ↑(v_start q + 512) ≤ (↑(8 * m_nA q) + v_const q + 1 / 128) * 2251799813685248
  rw [loop, v_loop, if_pos rfl]
  --> ⊢ Below 38 (v_finish q (d 1) (d 2) (d 3) (d 4) (d 5) (d 6) (d 7) u (G 1) (G 2) (G 3) (G 4) (G 5) (G 6) (G 7)) r
  unfold v_finish
  extract_lets n s
  --> n s : ℕ  ⊢ Below 38 ((v_start q - (u + (s / 4 + 1))) / 8192) r
  have lin : -(s / 2 ^ 28 : ℝ) ≤ ∑ m ∈ range 7, ((G (m + 1) - 3 * 2 ^ 31 * n) * (X (m + 1) - centre x (m + 1)) - n * (10 * (d (m + 1) / 2 ^ 28))) := by
    rw [show s = ∑ m ∈ range 7, (v_dist (G (m + 1)) (n * 6442450944) + 10 * n) * d (m + 1) by simp [s, sum_range_succ], Nat.cast_sum, sum_div, ← sum_neg_distrib]
    --> ⊢ ∑ x ∈ range 7, -(↑((v_dist (G (x + 1)) (n * 6442450944) + 10 * n) * d (x + 1)) / 2 ^ 28) ≤ …
    gcongr with m hm
    --> m : ℕ;  hm : m ∈ range 7
    --> ⊢ -(↑((v_dist (G (m + 1)) (n * 6442450944) + 10 * n) * d (m + 1)) / 2 ^ 28) ≤ … - ↑n * (10 * (↑(d (m + 1)) / 2 ^ 28))
    grw [← neg_abs_le (_ * (X _ - _)), abs_mul, B.near m (mem_range.1 hm)]
    --> ⊢ … ≤ -(|↑(G (m + 1)) - 3 * 2 ^ 31 * ↑n| * (↑(d (m + 1)) / 2 ^ 28)) - ↑n * (10 * (↑(d (m + 1)) / 2 ^ 28))
    push_cast [cast_dist]; ring_nf; /-> ⊢ ↑n * ↑(d (1 + m)) * (-5 / 134217728) + |↑(G (1 + m)) - ↑n * 6442450944| * ↑(d (1 + m)) * (-1 / 268435456) ≤ ↑n * ↑(d (1 + m)) * (-5 / 134217728) + |↑(G (1 + m)) - ↑n * 6442450944| * ↑(d (1 + m)) * (-1 / 268435456) -/ rfl
  clear_value s
  generalize ht : _ / 8192 = t
  --> t : ℕ;  ht : (v_start q - (u + (s / 4 + 1))) / 8192 = t  ⊢ Below 38 t r
  intro p
  --> p : 0 < t  ⊢ ↑t / 2 ^ 38 - 1 / 128 ≤ r
  replace ht : t * 32768 + 4 * u + s ≤ 4 * v_start q := by omega
  rify [n, worth] at n1 S ht lin h
  --> h : v_const q + (((2 ^ 54 - 1) * ↑(m_nA q) - ↑u) / 2 ^ 48 + (∑ m ∈ range 7, ((↑(G (m + 1)) - 3 * 2 ^ 31 * ↑(m_nA q)) * (X (m + 1) - centre x (m + 1)) - ↑(m_nA q) * (10 * (↑(d (m + 1)) / 2 ^ 28)))) / 2 ^ 22) / 8 ≤ r
  --> n1 : ↑(m_nA q) ≤ 512
  --> S : ↑(v_start q) + 512 ≤ (8 * ↑(m_nA q) + v_const q + 1 / 128) * 2251799813685248
  --> ht : ↑t * 32768 + 4 * ↑u + ↑s ≤ 4 * ↑(v_start q)
  --> lin : -(↑s / 2 ^ 28) ≤ ∑ x_1 ∈ range 7, ((↑(G (x_1 + 1)) - 3 * 2 ^ 31 * ↑(m_nA q)) * (X (x_1 + 1) - centre x (x_1 + 1)) - ↑(m_nA q) * (10 * (↑(d (x_1 + 1)) / 2 ^ 28)))
  linear_combination h + (n1 + S + ht / 4) / 2 ^ 51 + lin / 2 ^ 25

theorem loop_below (B : Box x d X) {n : ℕ} (k : ℕ) (hn : n + k = m_nA q) {u : ℕ} (G : ℕ → ℕ) (h : v_const q + (worth x d X k u G +
    ∑ i ∈ range n, (∑ g ∈ range 8, m_coef q i * Real.log (val (v_h q i) X g) - m_coef q i * Real.log 2)) / 8 ≤ r) : Below 38 (loop n q u x d G) r := by
  induction n generalizing k u G with
  --> hn : 0 + k = m_nA q;  h : v_const q + (worth x d X k u G + ∑ i ∈ range 0, …) / 8 ≤ r
  --> ⊢ Below 38 (loop 0 q u x d G) r
  | zero => exact finish_below hq B (by simpa [← hn] using h)
  | succ n ih =>
    --> ih : ∀ (k : ℕ), n + k = m_nA q → ∀ {u : ℕ} (G : ℕ → ℕ), v_const q + (worth x d X k u G + ∑ i ∈ range n, (∑ g ∈ range 8, m_coef q i * Real.log (val (v_h q i) X g) - m_coef q i * Real.log 2)) / 8 ≤ r → Below 38 (loop n q u x d G) r
    --> hn : n + 1 + k = m_nA q;  h : v_const q + (worth x d X k u G + ∑ i ∈ range (n + 1), …) / 8 ≤ r
    --> ⊢ Below 38 (loop (n + 1) q u x d G) r
    rw [loop_succ]
    --> ⊢ Below 38 (if Good (fy (v_at q n) x) ∧ fv (v_at q n 9) d (fl (fy (v_at q n) x)) ≤ 2 ^ 48 then loop n q (u + fall (v_at q n) d (fy (v_at q n) x)) x d fun m => G m + fg (v_at q n m / 4294967296) (fs (fl (fy (v_at q n) x)) m) else 0) r
    refine .ite fun g => ih (k + 1) (by omega) _ ?_
    --> g : Good (fy (v_at q n) x) ∧ fv (v_at q n 9) d (fl (fy (v_at q n) x)) ≤ 2 ^ 48
    --> ⊢ v_const q + ((worth x d X (k + 1) … …) + ∑ i ∈ range n, (∑ g ∈ range 8, m_coef q i * Real.log (val (v_h q i) X g) - m_coef q i * Real.log 2)) / 8 ≤ r
    rw [sum_range_succ] at h
    --> h : v_const q + (worth x d X k u G + (∑ x ∈ range n, (∑ g ∈ range 8, m_coef q x * Real.log (val (v_h q x) X g) - m_coef q x * Real.log 2) + (∑ g ∈ range 8, m_coef q n * Real.log (val (v_h q n) X g) - m_coef q n * Real.log 2))) / 8 ≤ r
    rw [worth_add]
    --> ⊢ v_const q + ((worth x d X k u G + worth x d X 1 (fall (v_at q n) d (fy (v_at q n) x)) fun m => …) + …) / 8 ≤ r
    linear_combination h + atom_ge (h := v_h q n) ⟨div_self (hat_pos hq _).ne', ValFacts.word q hq n (by omega)⟩ B rfl g.1 g.2 / 8

section
omit hq [ValFacts]

theorem clip_le (i : ℕ) : v_clip i ≤ 536870912 := by rw [v_clip]; /-> ⊢ min (i - 134217728) 536870912 ≤ 536870912 -/ exact min_le_right ..

theorem clip_near {k : ℕ} {y : ℝ} (hy : |y| ≤ 1) (r0 : 0 ≤ r) (l : y - r ≤ Kern.num 28 k) (u : 0 < k → Kern.num 28 k ≤ y + r) :
    |y - (v_clip k / 2 ^ 28 - 1)| ≤ r := by
  have : v_clip k = 0 ∧ k ≤ 2 ^ 27 ∨ 0 < k ∧ (v_clip k + 2 ^ 27 = k ∨ v_clip k = 2 ^ 29 ∧ 5 * 2 ^ 27 ≤ k) := by unfold v_clip; /-> ⊢ min (k - 134217728) 536870912 = 0 ∧ k ≤ 2 ^ 27 ∨ 0 < k ∧ (min (k - 134217728) 536870912 + 2 ^ 27 = k ∨ min (k - 134217728) 536870912 = 2 ^ 29 ∧ 5 * 2 ^ 27 ≤ k) -/ omega
  rify [Kern.num, abs_le] at *
  --> l : y - r ≤ ↑k / 2 ^ 28 - 3 / 2;  hy : -1 ≤ y ∧ y ≤ 1;  u : 0 < ↑k → ↑k / 2 ^ 28 - 3 / 2 ≤ y + r
  --> this : ↑(v_clip k) = 0 ∧ ↑k ≤ 2 ^ 27 ∨ 0 < ↑k ∧ (↑(v_clip k) + 2 ^ 27 = ↑k ∨ ↑(v_clip k) = 2 ^ 29 ∧ 5 * 2 ^ 27 ≤ ↑k)
  --> ⊢ -r ≤ y - (↑(v_clip k) / 2 ^ 28 - 1) ∧ y - (↑(v_clip k) / 2 ^ 28 - 1) ≤ r
  obtain h | ⟨p, h | h⟩ := this
  --> h : ↑(v_clip k) = 0 ∧ ↑k ≤ 2 ^ 27
  · constructor <;> linarith
  --> p : 0 < ↑k;  h : ↑(v_clip k) + 2 ^ 27 = ↑k
  all_goals constructor <;> linarith [u p]

theorem times_near {i j r s : ℕ} {y z : ℝ} (h : |y - (v_clip i / 2 ^ 28 - 1)| ≤ (r : ℝ) / 2 ^ 28) (k : |z - (v_clip j / 2 ^ 28 - 1)| ≤ (s : ℝ) / 2 ^ 28) :
    |y * z - (v_times (v_clip i) (v_clip j) / 2 ^ 57 - 1)| ≤ (v_drift (v_clip i) r (v_clip j) s / 2 ^ 56 : ℝ) := by
  have e (a : ℕ) : |(a / 2 ^ 28 - 1 : ℝ)| = v_dist a 268435456 / 2 ^ 28 := by norm_num [cast_dist, div_sub_one, abs_div]
  have (a b : ℝ) : y * z - a * b = (a + (y - a)) * (z - b) + b * (y - a) := by ring
  grw [show (v_times _ _ / 2 ^ 57 - 1 : ℝ) = (v_clip i / 2 ^ 28 - 1) * (v_clip j / 2 ^ 28 - 1) by push_cast [v_times, clip_le]; /-> ⊢ (↑(v_clip i) * ↑(v_clip j) + (536870912 - ↑(v_clip i)) * (536870912 - ↑(v_clip j))) / 2 ^ 57 - 1 = … -/ ring,
    this, abs_add_le, abs_mul, abs_mul, abs_add_le, h, k, e, e]
  --> ⊢ (↑(v_dist (v_clip i) 268435456) / 2 ^ 28 + ↑r / 2 ^ 28) * (↑s / 2 ^ 28) + ↑(v_dist (v_clip j) 268435456) / 2 ^ 28 * (↑r / 2 ^ 28) ≤ …
  exact le_of_eq (by push_cast [v_drift]; /-> ⊢ … = ((↑(v_dist (v_clip i) 268435456) + ↑r) * ↑s + ↑(v_dist (v_clip j) 268435456) * ↑r) / 2 ^ 56 -/ ring)

theorem sq_le_minor {x : Mat} {L : ℕ → ℕ → ℕ} (h : Kern.Near 28 L x) {i j : ℕ} (hi : i < j) (hj : j < 4) {A B : ℝ} (B0 : 0 < B)
    (hA : Kern.num 28 (L i i) ≤ A) (hB : Kern.num 28 (L j j) ≤ B) : (x i j - Kern.num 28 (L i j)) ^ 2 ≤ A * B - Kern.num 28 (L j i) ^ 2 := by
  have k (c t : ℝ) := h (fun k => (if k = i then B else 0) - if k = j then c else 0) fun k => if k = j then t else 0
  simp only [mul_sub, sub_mul (ite _ _ _), mul_add, sum_sub_distrib, sum_add_distrib] at k
  simp [hi, hi.le, hj, hi.trans hj] at k
  specialize k (Kern.num 28 (L j i)) (x i j - Kern.num 28 (L i j))
  rw [sum_eq_zero (by grind), sum_eq_zero (by grind)] at k
  --> k : 2 * ((x i j - Kern.num 28 (L i j)) * (B * (x i j - Kern.num 28 (L i j)))) ≤ Kern.num 28 (L i i) * (B * B) - Kern.num 28 (L j i) * (B * Kern.num 28 (L j i)) - (Kern.num 28 (L j i) * (Kern.num 28 (L j i) * B) - Kern.num 28 (L j j) * (Kern.num 28 (L j i) * Kern.num 28 (L j i))) + Kern.num 28 (L j j) * ((x i j - Kern.num 28 (L i j)) * (x i j - Kern.num 28 (L i j))) + (2 * 0 - 2 * 0)
  exact le_of_mul_le_mul_left (by linear_combination k + B ^ 2 * hA + ((x i j - Kern.num 28 (L i j)) ^ 2 + Kern.num 28 (L j i) ^ 2) * hB) B0

theorem le_radius {x : Mat} (hx : Phys x) {L : ℕ → ℕ → ℕ} (h : Kern.Near 28 L x) {i j : ℕ} (hi : i < j) (hj : j < 4) :
    |x i j - (v_clip (L i j) / 2 ^ 28 - 1)| ≤ (v_radius (L i i) (L j j) (L j i) / 2 ^ 28 : ℝ) := by
  have x1 := (hx.abs_lt (hi.trans hj) hj).le
  --> x1 : |x i j| ≤ 1
  have two : |x i j - (v_clip (L i j) / 2 ^ 28 - 1)| ≤ ((536870912 : ℕ) / 2 ^ 28 : ℝ) := by
    have := clip_le (L i j); generalize v_clip _ = c at this ⊢
    --> c : ℕ;  this : c ≤ 536870912  ⊢ |x i j - (↑c / 2 ^ 28 - 1)| ≤ ↑536870912 / 2 ^ 28
    grw [abs_sub, x1, (abs_le (b := (1 : ℝ))).2 ⟨by simp; positivity, by grw [this]; norm_num⟩]; /-> ⊢ 1 + 1 ≤ ↑536870912 / 2 ^ 28 -/ norm_num
  unfold v_radius
  --> ⊢ … ≤ ↑(have A := L i i - 402653184; have B := L j j - 402653184 + 1; have C := v_dist (L j i) 402653184; if max (max A B) C < 2147483648 then min 536870912 (v_sqrt (A * B - C * C) ((A + B) / 2 + 1)) else 536870912) / 2 ^ 28
  generalize ho : 402653184 = o
  --> o : ℕ;  ho : 402653184 = o
  --> ⊢ … ≤ ↑(have A := L i i - o; have B := L j j - o + 1; have C := v_dist (L j i) o; …) / 2 ^ 28
  extract_lets A B C
  --> A B C : ℕ  ⊢ … ≤ ↑(if max (max A B) C < 2147483648 then … else 536870912) / 2 ^ 28
  rw [min_def]
  --> ⊢ … ≤ ↑(if max (max A B) C < 2147483648 then if 536870912 ≤ v_sqrt (A * B - C * C) ((A + B) / 2 + 1) then 536870912 else v_sqrt (A * B - C * C) ((A + B) / 2 + 1) else 536870912) / 2 ^ 28
  split_ifs <;> try exact two
  --> h✝¹ : max (max A B) C < 2147483648;  h✝ : ¬536870912 ≤ v_sqrt (A * B - C * C) ((A + B) / 2 + 1)
  --> ⊢ |x i j - (↑(v_clip (L i j)) / 2 ^ 28 - 1)| ≤ ↑(v_sqrt (A * B - C * C) ((A + B) / 2 + 1)) / 2 ^ 28
  have s (x s : ℕ) : (x : ℝ) ≤ v_sqrt x s ^ 2 := by rw [sq, ← Nat.cast_mul, Nat.cast_le, v_sqrt]; split_ifs with h; /-> h : x ≤ v_newton 9 x s * v_newton 9 x s  ⊢ x ≤ v_newton 9 x s * v_newton 9 x s -/ exacts [h, x.le_mul_self]
  specialize s (A * B - C * C) ((A + B) / 2 + 1)
  --> s : ↑(A * B - C * C) ≤ ↑(v_sqrt (A * B - C * C) ((A + B) / 2 + 1)) ^ 2
  generalize v_sqrt _ _ = r at s ⊢
  --> r : ℕ;  s : ↑(A * B - C * C) ≤ ↑r ^ 2  ⊢ |x i j - (↑(v_clip (L i j)) / 2 ^ 28 - 1)| ≤ ↑r / 2 ^ 28
  have n (k : ℕ) : Kern.num 28 k ≤ (k - o : ℕ) / 2 ^ 28 := by grw [← cast_sub, Kern.num, ← ho]; /-> ⊢ ↑k / 2 ^ 28 - 3 / 2 ≤ (↑k - ↑402653184) / 2 ^ 28 -/ norm_num [sub_div]
  obtain ⟨l, u⟩ := abs_le_of_sq_le_sq' (b := (r / 2 ^ 28 : ℝ)) ((sq_le_minor h hi hj (A := A / 2 ^ 28) (B := B / 2 ^ 28) (by simp [B]; positivity) (n _) (by grw [n]; gcongr; exact Nat.le_succ _)).trans (by
    --> ⊢ ↑A / 2 ^ 28 * (↑B / 2 ^ 28) - Kern.num 28 (L j i) ^ 2 ≤ (↑r / 2 ^ 28) ^ 2
    grw [div_pow, ← s, ← cast_sub]; push_cast [C, cast_dist, abs_mul_abs_self, Kern.num, ← ho]; clear_value A B; exact le_of_eq (by ring))) (by positivity)
  --> l : -(↑r / 2 ^ 28) ≤ x i j - Kern.num 28 (L i j);  u : x i j - Kern.num 28 (L i j) ≤ ↑r / 2 ^ 28
  exact clip_near x1 (by positivity) (by linarith only [u]) fun _ => by linarith only [l]

def seven {α : Type} (f : ℕ → ℕ → α) (a b : α) (m : ℕ) := if m = 0 then a else if m = 1 then f 0 1 else if m = 2 then f 1 2 else if m = 3 then f 0 2 else
  if m = 4 then f 2 3 else if m = 6 then f 1 3 else if m = 7 then f 0 3 else b

theorem box {x : Mat} (hx : Phys x) {L R : ℕ → ℕ → ℕ} (h : ∀ {i j}, i < j → j < 4 → |x i j - (v_clip (L i j) / 2 ^ 28 - 1)| ≤ (R i j / 2 ^ 28 : ℝ)) :
    let c i j := v_clip (L i j)
    let D j k l := v_drift (c 0 j) (R 0 j) (c k l) (R k l)
    Box (seven c (2 ^ 29) (v_pf (c 0 1) (c 1 2) (c 0 2) (c 2 3) (c 1 3) (c 0 3))) (seven R 0 ((D 1 2 3 + D 3 1 2 + D 2 1 3) / 268435456 + 2)) (mom x) := by
  intro c D
  --> c : ℕ → ℕ → ℕ;  D : ℕ → ℕ → ℕ → ℕ
  --> ⊢ Box (seven c (2 ^ 29) (v_pf (c 0 1) (c 1 2) (c 0 2) (c 2 3) (c 1 3) (c 0 3))) (seven R 0 ((D 1 2 3 + D 3 1 2 + D 2 1 3) / 268435456 + 2)) (mom x)
  obtain ⟨x5, e5⟩ : ∃ k, k = v_pf (v_clip (L 0 1)) (v_clip (L 1 2)) (v_clip (L 0 2)) (v_clip (L 2 3)) (v_clip (L 1 3)) (v_clip (L 0 3)) := ⟨_, rfl⟩
  have N (i j : ℕ) (hi : i < j := by simp) (hj : j < 4 := by simp) := h hi hj
  --> N : ∀ (i j : ℕ), autoParam (i < j) box._auto_1_1 → autoParam (j < 4) box._auto_1_3 → |x i j - (↑(v_clip (L i j)) / 2 ^ 28 - 1)| ≤ ↑(R i j) / 2 ^ 28
  have K := (cast_div (D 1 2 3 + D 3 1 2 + D 2 1 3) 268435456).2
  --> K : ↑(D 1 2 3 + D 3 1 2 + D 2 1 3) / ↑268435456 ≤ ↑((D 1 2 3 + D 3 1 2 + D 2 1 3) / 268435456) + 1
  generalize (_ / 268435456 : ℕ) = r at K ⊢
  --> r : ℕ;  K : ↑(D 1 2 3 + D 3 1 2 + D 2 1 3) / ↑268435456 ≤ ↑r + 1
  --> ⊢ Box (seven c (2 ^ 29) (v_pf (c 0 1) (c 1 2) (c 0 2) (c 2 3) (c 1 3) (c 0 3))) (seven R 0 (r + 2)) (mom x)
  push_cast [D, c] at K
  --> K : (↑(v_drift (v_clip (L 0 1)) (R 0 1) (v_clip (L 2 3)) (R 2 3)) + ↑(v_drift (v_clip (L 0 3)) (R 0 3) (v_clip (L 1 2)) (R 1 2)) + ↑(v_drift (v_clip (L 0 2)) (R 0 2) (v_clip (L 1 3)) (R 1 3))) / 268435456 ≤ ↑r + 1
  have P : |pfaff x - (x5 / 2 ^ 28 - 1)| ≤ ((r + 2) / 2 ^ 28 : ℝ) := by
    obtain ⟨a, a'⟩ := abs_le.1 (times_near (N 0 1) (N 2 3))
    --> a : -(↑(v_drift (v_clip (L 0 1)) (R 0 1) (v_clip (L 2 3)) (R 2 3)) / 2 ^ 56) ≤ x 0 1 * x 2 3 - (↑(v_times (v_clip (L 0 1)) (v_clip (L 2 3))) / 2 ^ 57 - 1)
    --> a' : x 0 1 * x 2 3 - (↑(v_times (v_clip (L 0 1)) (v_clip (L 2 3))) / 2 ^ 57 - 1) ≤ ↑(v_drift (v_clip (L 0 1)) (R 0 1) (v_clip (L 2 3)) (R 2 3)) / 2 ^ 56
    obtain ⟨c, c'⟩ := abs_le.1 (times_near (N 0 3) (N 1 2))
    --> c : -(↑(v_drift (v_clip (L 0 3)) (R 0 3) (v_clip (L 1 2)) (R 1 2)) / 2 ^ 56) ≤ x 0 3 * x 1 2 - (↑(v_times (v_clip (L 0 3)) (v_clip (L 1 2))) / 2 ^ 57 - 1)
    --> c' : x 0 3 * x 1 2 - (↑(v_times (v_clip (L 0 3)) (v_clip (L 1 2))) / 2 ^ 57 - 1) ≤ ↑(v_drift (v_clip (L 0 3)) (R 0 3) (v_clip (L 1 2)) (R 1 2)) / 2 ^ 56
    obtain ⟨e, e'⟩ := abs_le.1 (times_near (N 0 2) (N 1 3))
    --> e : -(↑(v_drift (v_clip (L 0 2)) (R 0 2) (v_clip (L 1 3)) (R 1 3)) / 2 ^ 56) ≤ x 0 2 * x 1 3 - (↑(v_times (v_clip (L 0 2)) (v_clip (L 1 3))) / 2 ^ 57 - 1)
    --> e' : x 0 2 * x 1 3 - (↑(v_times (v_clip (L 0 2)) (v_clip (L 1 3))) / 2 ^ 57 - 1) ≤ ↑(v_drift (v_clip (L 0 2)) (R 0 2) (v_clip (L 1 3)) (R 1 3)) / 2 ^ 56
    rw [e5, v_pf]
    --> ⊢ |pfaff x - (↑(v_clip ((v_times (v_clip (L 0 1)) (v_clip (L 2 3)) + v_times (v_clip (L 0 3)) (v_clip (L 1 2)) + 72057594037927936 - v_times (v_clip (L 0 2)) (v_clip (L 1 3))) / 536870912)) / 2 ^ 28 - 1)| ≤ (↑r + 2) / 2 ^ 28
    generalize v_times _ _ = i at a a' ⊢
    --> i : ℕ
    --> a : -(↑(v_drift (v_clip (L 0 1)) (R 0 1) (v_clip (L 2 3)) (R 2 3)) / 2 ^ 56) ≤ x 0 1 * x 2 3 - (↑i / 2 ^ 57 - 1)
    --> a' : x 0 1 * x 2 3 - (↑i / 2 ^ 57 - 1) ≤ ↑(v_drift (v_clip (L 0 1)) (R 0 1) (v_clip (L 2 3)) (R 2 3)) / 2 ^ 56
    --> ⊢ |pfaff x - (↑(v_clip ((i + … + 72057594037927936 - …) / 536870912)) / 2 ^ 28 - 1)| ≤ (↑r + 2) / 2 ^ 28
    generalize v_times _ _ = j at c c' ⊢
    --> j : ℕ
    --> c : -(↑(v_drift (v_clip (L 0 3)) (R 0 3) (v_clip (L 1 2)) (R 1 2)) / 2 ^ 56) ≤ x 0 3 * x 1 2 - (↑j / 2 ^ 57 - 1)
    --> c' : x 0 3 * x 1 2 - (↑j / 2 ^ 57 - 1) ≤ ↑(v_drift (v_clip (L 0 3)) (R 0 3) (v_clip (L 1 2)) (R 1 2)) / 2 ^ 56
    --> ⊢ |pfaff x - (↑(v_clip ((i + j + 72057594037927936 - …) / 536870912)) / 2 ^ 28 - 1)| ≤ (↑r + 2) / 2 ^ 28
    generalize v_times _ _ = k at e e' ⊢
    --> k : ℕ
    --> e : -(↑(v_drift (v_clip (L 0 2)) (R 0 2) (v_clip (L 1 3)) (R 1 3)) / 2 ^ 56) ≤ x 0 2 * x 1 3 - (↑k / 2 ^ 57 - 1)
    --> e' : x 0 2 * x 1 3 - (↑k / 2 ^ 57 - 1) ≤ ↑(v_drift (v_clip (L 0 2)) (R 0 2) (v_clip (L 1 3)) (R 1 3)) / 2 ^ 56
    --> ⊢ |pfaff x - (↑(v_clip ((i + j + 72057594037927936 - k) / 536870912)) / 2 ^ 28 - 1)| ≤ (↑r + 2) / 2 ^ 28
    generalize ht : _ / 536870912 = t
    --> t : ℕ;  ht : (i + j + 72057594037927936 - k) / 536870912 = t
    --> ⊢ |pfaff x - (↑(v_clip t) / 2 ^ 28 - 1)| ≤ (↑r + 2) / 2 ^ 28
    refine clip_near ?_ (by clear * -; positivity) ?_ fun _ => ?_
    --> ⊢ |pfaff x| ≤ 1
    · have p (s : ℕ) (h : s < 8 := by simp) := hx.pos s h
      --> p : ∀ (s : ℕ), autoParam (s < 8) box._auto_1_6 → 0 < lawOf x s
      refine abs_le.2 ⟨?_, ?_⟩
      --> ⊢ -1 ≤ pfaff x
      · linear_combination (norm := (simp [lawOf, m_sign]; ring_nf; rfl)) 2 * (p 0 + p 2 + p 5 + p 7)
      --> ⊢ pfaff x ≤ 1
      · linear_combination (norm := (simp [lawOf, m_sign]; ring_nf; rfl)) 2 * (p 1 + p 3 + p 4 + p 6)
    --> ⊢ pfaff x - (↑r + 2) / 2 ^ 28 ≤ Kern.num 28 t
    · have : i + j + 2 ^ 56 ≤ (t + 1) * 2 ^ 29 + k := by clear * - ht; omega
      rify [Kern.num, pfaff] at this ⊢; /-> this : ↑i + ↑j + 2 ^ 56 ≤ (↑t + 1) * 2 ^ 29 + ↑k  ⊢ x 0 1 * x 2 3 - x 0 2 * x 1 3 + x 0 3 * x 1 2 - (↑r + 2) / 2 ^ 28 ≤ ↑t / 2 ^ 28 - 3 / 2 -/ linarith only [this, a', c', e, K]
    --> x✝ : 0 < t  ⊢ Kern.num 28 t ≤ pfaff x + (↑r + 2) / 2 ^ 28
    · have : t * 2 ^ 29 + k ≤ i + j + 2 ^ 56 := by omega
      rify [Kern.num, pfaff] at this ⊢; /-> this : ↑t * 2 ^ 29 + ↑k ≤ ↑i + ↑j + 2 ^ 56  ⊢ ↑t / 2 ^ 28 - 3 / 2 ≤ x 0 1 * x 2 3 - x 0 2 * x 1 3 + x 0 3 * x 1 2 + (↑r + 2) / 2 ^ 28 -/ linarith only [this, a, c, e', K]
  have l5 : x5 ≤ 536870912 := by rw [e5, v_pf]; /-> ⊢ v_clip ((v_times (v_clip (L 0 1)) (v_clip (L 2 3)) + v_times (v_clip (L 0 3)) (v_clip (L 1 2)) + 72057594037927936 - v_times (v_clip (L 0 2)) (v_clip (L 1 3))) / 536870912) ≤ 536870912 -/ apply clip_le
  have le := clip_le
  --> le : ∀ (i : ℕ), v_clip i ≤ 536870912
  simp only [c, ← e5]
  --> ⊢ Box (seven (fun i j => v_clip (L i j)) (2 ^ 29) x5) (seven R 0 (r + 2)) (mom x)
  clear * - P h l5 le
  generalize v_clip = f at *
  --> f : ℕ → ℕ;  h : ∀ {i j : ℕ}, i < j → j < 4 → |x i j - (↑(f (L i j)) / 2 ^ 28 - 1)| ≤ ↑(R i j) / 2 ^ 28
  --> le : ∀ (i : ℕ), f i ≤ 536870912
  --> ⊢ Box (seven (fun i j => f (L i j)) (2 ^ 29) x5) (seven R 0 (r + 2)) (mom x)
  refine ⟨fun m => ?_, by norm_num [centre, seven], by norm_num [centre, mom, seven], fun m hm => ?_⟩
  --> m : ℕ  ⊢ seven (fun i j => f (L i j)) (2 ^ 29) x5 m ≤ 2 ^ 29
  · rw [seven]; /-> ⊢ (if m = 0 then 2 ^ 29 else if m = 1 then f (L 0 1) else if m = 2 then f (L 1 2) else if m = 3 then f (L 0 2) else if m = 4 then f (L 2 3) else if m = 6 then f (L 1 3) else if m = 7 then f (L 0 3) else x5) ≤ 2 ^ 29 -/ split_ifs <;> simp [le, l5]
  --> m : ℕ;  hm : m < 7  ⊢ |mom x (m + 1) - centre … (m + 1)| ≤ ↑(seven R 0 (r + 2) (m + 1)) / 2 ^ 28
  · interval_cases m <;> simp [mom, centre, seven, h, P]

end

theorem _root_.SG.v_r2_below {x : Mat} (hx : Phys x) {L : ℕ → ℕ → ℕ} (h : Kern.Near 28 L x) : Below 38 (v_r2 q L) (rEnd q (lawOf x)) := by
  have := loop_below hq (box hx (le_radius hx h)) 0 (add_zero _) (u := 0) (fun _ => 0) (r := rEnd q (lawOf x))
    (by simp [rEnd_eq hq hx, worth, ← sum_mul, sum_m_coef hq])
  simp only [loop, seven, Nat.reduceEqDiff, ↓reduceIte] at this
  rw [v_r2, v_box]
  exact .ite fun _ => this

theorem _root_.SG.v_r1_below {x : Mat} (_ : Phys x) {L : ℕ → ℕ → ℕ} (_ : Kern.Near 28 L x) {top : ℕ}
    (_ : ∀ p, (∀ s < 8, 0 < p s) → Below 38 top (rEnd q p)) : Below 38 (v_r1 q top (v_est q L) L) (rEnd q (lawOf x)) := below_zero _ _

end
end SG.Val
end

section -- Leaf.Main
/-! The leaf samples the mean reward. -/

namespace SG.Leaf
open Numerics Finset Chance
set_option maxHeartbeats 100000
set_option autoImplicit false

variable {x q u a b n g w lo new least base cap mid z : ℕ} {X Y : Draw → ℕ} {V W r : ℝ} {D : Dis} {d e : Draw}

theorem scale_le : (l_scale x b a : ℝ) ≤ b / a * x := by
  obtain rfl | pos := a.eq_zero_or_pos
  --> ⊢ ↑(l_scale x b 0) ≤ ↑b / ↑0 * ↑x
  · simp [l_scale]
  --> pos : a > 0
  rw [div_mul_eq_mul_div, le_div_iff₀ (by positivity)]
  --> ⊢ ↑(l_scale x b a) * ↑a ≤ ↑b * ↑x
  norm_cast
  --> ⊢ l_scale x b a * a ≤ b * x
  unfold l_scale
  --> ⊢ (have y := min x 4398046511104; have h := y * (b / 1048576); min (min (h / a) 4398046511104 * 1048576 + (h % a * 1048576 + y * (b % 1048576)) / a) 4398046511104) * a ≤ b * x
  extract_lets y h
  --> y h : ℕ  ⊢ … * a ≤ b * x
  have e : h = y * _ := rfl
  --> e : h = y * (b / 1048576)
  grw [min_le_left (_ + _), min_le_left (h / a), add_mul, Nat.div_mul_le_self (_ + _), ← show y ≤ x from min_le_left ..]
  --> ⊢ h / a * 1048576 * a + (h % a * 1048576 + y * (b % 1048576)) ≤ b * y
  linear_combination 1048576 * (h.div_add_mod a + e) + y * b.div_add_mod 1048576

theorem mix_fair (hX : Fair (X ·) V) (hY : Fair (Y ·) W) (le : V + W ≤ r) : Fair (l_mix · a b X Y) r := by
  have := fair_nonneg hY
  --> this : 0 ≤ W
  have go {X : Draw → ℕ} {V : ℝ} {a b : ℕ} (h : Fair (X ·) V) : Fair (fun d => l_scale (X (part d 0)) b a) (b / a * V + 0) :=
    (h.comp (l_scale · b a) (by positivity) (by simp [scale_le])).ofPart 0
  refine (Fair.bindRandint 0 (n := a + 1 + b) (by omega) (fun u d => (if u < a + 1 then l_scale (X (part d 0)) (a + 1 + b) (a + 1) else l_scale (Y (part d 0)) (a + 1 + b) b : ℕ))
    (fun u => if u < a + 1 then ↑(a + 1 + b) / ↑(a + 1) * V + 0 else ↑(a + 1 + b) / b * W + 0) fun u _ => by split_ifs <;> exact go ‹_›).mono ?_
  --> ⊢ (∑ k ∈ range (a + 1 + b), if k < a + 1 then ↑(a + 1 + b) / ↑(a + 1) * V + 0 else ↑(a + 1 + b) / ↑b * W + 0) / ↑(a + 1 + b) ≤ r
  rw [sum_range_add, sum_ite_of_true (by simp), sum_ite_of_false (by omega), div_le_iff₀' (by positivity)]
  --> ⊢ ∑ x ∈ range (a + 1), (↑(a + 1 + b) / ↑(a + 1) * V + 0) + ∑ x ∈ range b, (↑(a + 1 + b) / ↑b * W + 0) ≤ ↑(a + 1 + b) * r
  simp only [sum_const, card_range, nsmul_eq_mul, add_zero, ← mul_assoc, mul_div_left_comm _ ((a + 1 + b : ℕ) : ℝ)]
  --> ⊢ ↑(a + 1 + b) * (↑(a + 1) / ↑(a + 1)) * V + ↑(a + 1 + b) * (↑b / ↑b) * W ≤ ↑(a + 1 + b) * r
  grw [div_self (by positivity), div_self_le_one, mul_one, ← mul_add, le]

theorem tier_fair {X : ℕ → Draw → ℕ} (hlo : lo ≤ r) (hnew : (min (max new base) cap : ℕ) ≤ r) (h : ∀ a : ℕ, a ≤ r → Fair (X a ·) (V - a)) :
    Fair (l_tier · base cap g least lo new X) (V - lo) := by
  unfold l_tier
  --> ⊢ Fair (fun x => ↑(have a := max lo (min (min (max new base) cap) (max g base - least)); l_mix x (min (max (max g base - a) (l_floor 1)) (cap - a)) (a - lo) (fun e => X a e) fun e => a - lo)) (V - ↑lo)
  extract_lets a
  --> a : ℕ  ⊢ Fair (fun x => ↑(l_mix x … (a - lo) (fun e => X a e) fun e => a - lo)) (V - ↑lo)
  have le : lo ≤ a := le_max_left ..
  have := h a (by grw [show a ≤ max lo _ from max_le_max le_rfl (min_le_left ..), Nat.cast_max, hlo, hnew, max_self])
  --> this : Fair (fun x => ↑(X a x)) (V - ↑a)
  clear_value a
  exact mix_fair (Y := fun _ => a - lo) this (.const le_rfl) (by simp [le])

attribute [local irreducible] l_mix l_tier l_both v_r2 e_rlo l_rho l_confirm l_scale

theorem sum_mono (h : a ≤ b) : l_sum x q a ≤ l_sum x q b := sum_le_sum_of_subset (range_mono h)

theorem find_lt (lo : l_sum x q a ≤ u) (hi : b < a + n ∨ u < l_sum x q (a + n)) : l_find x q u a n < b ↔ u < l_sum x q b := by
  fun_induction l_find with
  --> h✝ : n < 2  ⊢ a < b ↔ u < l_sum x q b
  | case1 a n => have := @sum_mono x q b a; have := @sum_mono x q (a + n) b; /-> this✝ : b ≤ a → l_sum x q b ≤ l_sum x q a;  this : a + n ≤ b → l_sum x q (a + n) ≤ l_sum x q b -/ omega
  --> h✝ : ¬n < 2;  h : u < l_sum x q (a + n / 2)
  --> ih : l_sum x q a ≤ u → b < a + n / 2 ∨ u < l_sum x q (a + n / 2) → (l_find x q u a (n / 2) < b ↔ u < l_sum x q b)
  --> ⊢ l_find x q u a (n / 2) < b ↔ u < l_sum x q b
  | case2 a n _ h ih => exact ih lo (.inr h)
  --> h✝ : ¬n < 2;  h : ¬u < l_sum x q (a + n / 2)
  --> ih : l_sum x q (a + n / 2) ≤ u → b < a + n / 2 + (n - n / 2) ∨ u < l_sum x q (a + n / 2 + (n - n / 2)) → (l_find x q u (a + n / 2) (n - n / 2) < b ↔ u < l_sum x q b)
  --> ⊢ l_find x q u (a + n / 2) (n - n / 2) < b ↔ u < l_sum x q b
  | case3 a n _ h ih => exact ih (by omega) (by rwa [add_assoc, Nat.add_sub_cancel' (by omega)])

theorem sum_find (F : ℕ → ℝ) (h : l_sum x q n ≤ w) : ∑ u ∈ range w, ∑ a ∈ range n, (if l_find x q u 0 (n + 1) = a then F a else 0) =
    ∑ a ∈ range n, l_gain (m_kind x) q a * l_range x (m_step (m_kind x) a q) * F a := by
  refine sum_comm.trans (sum_congr rfl fun a ha => ?_)
  --> a : ℕ;  ha : a ∈ range n  ⊢ (∑ x_1 ∈ range w, if l_find x q x_1 0 (n + 1) = a then F a else 0) = …
  rw [mem_range] at ha
  --> ha : a < n
  have : {u ∈ range w | l_find x q u 0 (n + 1) = a} = Ico (l_sum x q a) (l_sum x q (a + 1)) := by
    ext u
    --> u : ℕ  ⊢ u ∈ {u ∈ range w | l_find x q u 0 (n + 1) = a} ↔ u ∈ Ico (l_sum x q a) (l_sum x q (a + 1))
    have k (b : ℕ) := @find_lt x q u 0 b (n + 1) u.zero_le
    --> k : ∀ (b : ℕ), b < 0 + (n + 1) ∨ u < l_sum x q (0 + (n + 1)) → (l_find x q u 0 (n + 1) < b ↔ u < l_sum x q b)
    have := k a; have := k (a + 1); have := @sum_mono x q (a + 1) n ha
    --> this✝¹ : a < 0 + (n + 1) ∨ u < l_sum x q (0 + (n + 1)) → (l_find x q u 0 (n + 1) < a ↔ u < l_sum x q a)
    --> this✝ : a + 1 < 0 + (n + 1) ∨ u < l_sum x q (0 + (n + 1)) → (l_find x q u 0 (n + 1) < a + 1 ↔ u < l_sum x q (a + 1))
    --> this : l_sum x q (a + 1) ≤ l_sum x q n
    rw [mem_filter, mem_range, mem_Ico]; /-> ⊢ u < w ∧ l_find x q u 0 (n + 1) = a ↔ l_sum x q a ≤ u ∧ u < l_sum x q (a + 1) -/ omega
  rw [← sum_filter, this]; /-> ⊢ ∑ a_1 ∈ Ico (l_sum x q a) (l_sum x q (a + 1)), F a = … -/ simp [l_sum, sum_range_succ]

theorem walk_congr (h : ∀ i ≤ x, randint d i = randint e i) : l_walk d x q w = l_walk e x q w := by
  induction x generalizing q w <;> rw [l_walk, l_walk.eq_def e, h _ le_rfl]
  --> h : ∀ i ≤ 0, randint d i = randint e i  ⊢ (long)
  · simp
  --> a✝ : ∀ {q w : ℕ}, (∀ i ≤ n✝, randint d i = randint e i) → l_walk d n✝ q w = l_walk e n✝ q w
  --> h : ∀ i ≤ n✝ + 1, randint d i = randint e i  ⊢ (long)
  next ih => simp [ih fun i _ => h i (by omega)]

theorem near_coarse {F : ℕ → ℕ → ℕ} {x : Mat} (h : Kern.Near 48 F x) : Kern.Near 28 (l_coarse F) x := fun a b => by
  --> ⊢ 2 * ∑ j ∈ range 4, ∑ i ∈ range j, (x i j - Kern.num 28 (l_coarse F i j)) * (a i * b j - a j * b i) ≤ ∑ i ∈ range 4, ∑ j ∈ range 4, Kern.num 28 (l_coarse F (max i j) (min i j)) * (a i * a j + b i * b j)
  have k (i j : ℕ) : ∃ e : ℝ, (∀ u v : ℝ, 2 ^ 29 * e * (u * v) ≤ u ^ 2 + v ^ 2) ∧
      Kern.num 28 (l_coarse F i j) = Kern.num 48 (F i j) - e + if i = j then 8 / 2 ^ 28 else 0 := by
    obtain ⟨lo, hi⟩ := Kern.floor_bounds (F i j) 1048576 (by omega)
    --> lo : ↑(F i j / 1048576) * ↑1048576 ≤ ↑(F i j)
    --> hi : ↑(F i j) + 1 ≤ ↑(F i j / 1048576) * ↑1048576 + ↑1048576
    refine ⟨F i j / 2 ^ 48 - (F i j / 1048576 : ℕ) / 2 ^ 28, fun u v => ?_, by unfold Kern.num l_coarse; /-> ⊢ ↑(F i j / 1048576 + if i = j then 8 else 0) / 2 ^ 28 - 3 / 2 = ↑(F i j) / 2 ^ 48 - 3 / 2 - (↑(F i j) / 2 ^ 48 - ↑(F i j / 1048576) / 2 ^ 28) + if i = j then 8 / 2 ^ 28 else 0 -/ split_ifs <;> push_cast [*] <;> ring⟩
    --> u v : ℝ  ⊢ 2 ^ 29 * (↑(F i j) / 2 ^ 48 - ↑(F i j / 1048576) / 2 ^ 28) * (u * v) ≤ u ^ 2 + v ^ 2
    push_cast at lo hi
    --> lo : ↑(F i j / 1048576) * 1048576 ≤ ↑(F i j)
    --> hi : ↑(F i j) + 1 ≤ ↑(F i j / 1048576) * 1048576 + 1048576
    linear_combination (u - v) ^ 2 / 2 ^ 20 * lo + (u ^ 2 + v ^ 2) / 2 ^ 20 * (hi + zero_le_one (α := ℝ))
  choose e k eq using k
  --> e : ℕ → ℕ → ℝ;  k : ∀ (i j : ℕ) (u v : ℝ), 2 ^ 29 * e i j * (u * v) ≤ u ^ 2 + v ^ 2
  --> eq : ∀ (i j : ℕ), Kern.num 28 (l_coarse F i j) = Kern.num 48 (F i j) - e i j + if i = j then 8 / 2 ^ 28 else 0
  replace h := h a b
  --> h : 2 * ∑ j ∈ range 4, ∑ i ∈ range j, (x i j - Kern.num 48 (F i j)) * (a i * b j - a j * b i) ≤ ∑ i ∈ range 4, ∑ j ∈ range 4, Kern.num 48 (F (max i j) (min i j)) * (a i * a j + b i * b j)
  have p (i j : ℕ) := add_le_add (add_le_add (k i j (a i) (b j)) (k i j (-a j) (b i))) (add_le_add (k j i (a i) (a j)) (k j i (b i) (b j)))
  --> p : ∀ (i j : ℕ), 2 ^ 29 * e i j * (a i * b j) + 2 ^ 29 * e i j * (-a j * b i) + (2 ^ 29 * e j i * (a i * a j) + 2 ^ 29 * e j i * (b i * b j)) ≤ a i ^ 2 + b j ^ 2 + ((-a j) ^ 2 + b i ^ 2) + (a i ^ 2 + a j ^ 2 + (b i ^ 2 + b j ^ 2))
  simp only [eq]
  --> ⊢ 2 * ∑ x_1 ∈ range 4, ∑ x_2 ∈ range x_1, (x x_2 x_1 - (Kern.num 48 (F x_2 x_1) - e x_2 x_1 + if x_2 = x_1 then 8 / 2 ^ 28 else 0)) * (a x_2 * b x_1 - a x_1 * b x_2) ≤ ∑ x ∈ range 4, ∑ x_1 ∈ range 4, (Kern.num 48 (F (max x x_1) (min x x_1)) - e (max x x_1) (min x x_1) + if max x x_1 = min x x_1 then 8 / 2 ^ 28 else 0) * (a x * a x_1 + b x * b x_1)
  generalize Kern.num 48 = N at h ⊢
  --> N : ℕ → ℝ
  --> h : 2 * ∑ j ∈ range 4, ∑ i ∈ range j, (x i j - N (F i j)) * (a i * b j - a j * b i) ≤ ∑ i ∈ range 4, ∑ j ∈ range 4, N (F (max i j) (min i j)) * (a i * a j + b i * b j)
  --> ⊢ 2 * ∑ x_1 ∈ range 4, ∑ x_2 ∈ range x_1, (x x_2 x_1 - (N (F x_2 x_1) - e x_2 x_1 + if x_2 = x_1 then 8 / 2 ^ 28 else 0)) * (a x_2 * b x_1 - a x_1 * b x_2) ≤ ∑ x ∈ range 4, ∑ x_1 ∈ range 4, (N (F (max x x_1) (min x x_1)) - e (max x x_1) (min x x_1) + …) * (a x * a x_1 + b x * b x_1)
  simp [sum_range_succ] at h ⊢
  linear_combination h + (p 0 1 + p 0 2 + p 0 3 + p 1 2 + p 1 3 + p 2 3 + (p 0 0 + p 1 1 + p 2 2 + p 3 3) / 2) / 2 ^ 28

variable [TreeFacts]

theorem range_pos (hq : q < m_K * m_K) : 0 < l_range x q := by
  rw [l_range]; split_ifs; /-> h✝ : x ≤ l_mid  ⊢ 0 < w_range q -/ exacts [(LeafFacts.pos q hq).1, Nat.succ_pos _]

theorem walk_fair (G : ℕ → Draw → ℝ) (V : Dis → ℝ) (le : l_mid ≤ x) (hx : x ≤ l_n) (h0 : Fair (G 0) r)
    (h : ∀ E : Dis, E.Agree (range x) D → Fair (G (E.pair (m_start 1) + E.pack (m_start 1) l_n * (m_K * m_K) + 1)) (V E / w_range (E.pair (m_start 1)) + r)) :
    Fair (fun d => G (l_walk d x (D.pair x) (D.pack x l_n)) (part d 0)) (mean (Ico (m_start 1) x) V D / l_range x (D.pair x) + r) := by
  obtain ⟨lo, -, bits⟩ := LeafFacts.bits
  --> lo : m_start 1 ≤ l_mid;  bits : ∀ x < l_mid, x < m_start 1 ∨ m_kind x = 0
  have := LmoveFacts.sizes.imp_left m_start_le
  --> this : m_start 2 ≤ m_nX ∧ l_n = m_start 2
  induction x, le using Nat.le_induction generalizing D with
  | base =>
    --> hx : l_mid ≤ l_n;  h : ∀ (E : Dis), Dis.Agree (range l_mid) E D → …
    --> ⊢ Fair (fun d => G (l_walk d l_mid (D.pair l_mid) (D.pack l_mid l_n)) (part d 0)) (mean (Ico (m_start 1) l_mid) V D / ↑(l_range l_mid (D.pair l_mid)) + r)
    obtain ⟨E, ok, e⟩ := draws_bits lo (by omega) (fun x h => (bits x (mem_Ico.1 h).2).resolve_left (mem_Ico.1 h).1.not_gt) D
    --> E : ℕ → Dis
    --> ok : ∀ u < m_span (m_start 1) l_mid, Dis.Agree (Ico (m_start 1) l_mid) (E u) D ∧ Dis.Valid (Ico (m_start 1) l_mid) (E u) ∧ (fun u E => E.pack (m_start 1) l_mid = u ∧ E.pair (m_start 1) = D.pair l_mid) u (E u)
    --> e : ∀ (V : Dis → ℝ), ∑ u ∈ range (m_span (m_start 1) l_mid), V (E u) = ↑(m_span (m_start 1) l_mid) * mean (Ico (m_start 1) l_mid) V D
    have pos : 0 < l_span := m_span_pos ..
    refine (Fair.bindRandint l_mid pos (fun u d => G (D.pair l_mid + (u + l_span * D.pack l_mid l_n) * (m_K * m_K) + 1) (part d 0))
      (fun u => V (E u) / w_range (D.pair l_mid) + r) fun u hu => .ofPart ?_ 0).congr (fun _ => by rw [l_walk, if_pos le_rfl]) ?_
    --> u : ℕ;  hu : u < l_span
    --> ⊢ Fair (G (D.pair l_mid + (u + l_span * D.pack l_mid l_n) * (m_K * m_K) + 1)) (V (E u) / ↑(w_range (D.pair l_mid)) + r)
    · obtain ⟨a, -, p⟩ := ok u hu
      --> a : Dis.Agree (Ico (m_start 1) l_mid) (E u) D
      --> p : (E u).pack (m_start 1) l_mid = u ∧ (E u).pair (m_start 1) = D.pair l_mid
      simpa only [Dis.pack_split lo hx, p, a.range.pack, l_span] using h _ a.range
    --> ⊢ (∑ k ∈ range l_span, (V (E k) / ↑(w_range (D.pair l_mid)) + r)) / ↑l_span ≤ … + r
    · rw [sum_add_distrib, ← sum_div, l_span, e, l_range, if_pos le_rfl, ← l_span]; simp; field_simp; /-> ⊢ mean (Ico (m_start 1) l_mid) V D / ↑(w_range (D.pair l_mid)) + r ≤ mean (Ico (m_start 1) l_mid) V D / ↑(w_range (D.pair l_mid)) + r -/ rfl
  | succ x le ih =>
    --> ih : ∀ {D : Dis}, x ≤ l_n → (∀ (E : Dis), Dis.Agree (range x) E D → Fair (G (E.pair (m_start 1) + E.pack (m_start 1) l_n * (m_K * m_K) + 1)) (V E / ↑(w_range (E.pair (m_start 1))) + r)) → Fair (fun d => G (l_walk d x (D.pair x) (D.pack x l_n)) (part d 0)) (mean (Ico (m_start 1) x) V D / ↑(l_range x (D.pair x)) + r)
    --> hx : x + 1 ≤ l_n;  h : ∀ (E : Dis), Dis.Agree (range (x + 1)) E D → …
    --> ⊢ Fair (fun d => G (l_walk d (x + 1) (D.pair (x + 1)) (D.pack (x + 1) l_n)) (part d 0)) (mean (Ico (m_start 1) (x + 1)) V D / ↑(l_range (x + 1) (D.pair (x + 1))) + r)
    rw [mean_Ico (lo.trans le) x.le_succ, Nat.Ico_succ_singleton, mean_singleton]
    --> ⊢ Fair … ((∑ a ∈ range (dsize x), dprob D x a * mean (Ico (m_start 1) x) V (D.set x a)) / ↑(l_range (x + 1) (D.pair (x + 1))) + r)
    simp only [dprob_eq (x := x) (by omega)]
    --> ⊢ Fair … ((∑ x_1 ∈ range (dsize x), m_prob (m_kind x) (m_side (m_kind x) (D.pair (x + 1))) x_1 * mean (Ico (m_start 1) x) V (D.set x x_1)) / ↑(l_range (x + 1) (D.pair (x + 1))) + r)
    have pos := range_pos (x := x + 1) (D.pair_lt (x + 1))
    --> pos : 0 < l_range (x + 1) (D.pair (x + 1))
    have ag (a : ℕ) : (D.set x a).Agree (range (x + 1)) D := Dis.agree_set (by simp)
    have st (a : ℕ) (ha : a < dsize x) : (D.set x a).pair x = m_step (m_kind x) a (D.pair (x + 1)) := by
      simp [Dis.pair_step (n := x) (by omega), (ag a).pair, Nat.mod_eq_of_lt ha]
    generalize D.pair (x + 1) = q at *
    --> q : ℕ;  pos : 0 < l_range (x + 1) q;  st : ∀ a < dsize x, (D.set x a).pair x = m_step (m_kind x) a q
    --> ⊢ Fair (fun d => G (l_walk d (x + 1) q (D.pack (x + 1) l_n)) (part d 0)) ((∑ x_1 ∈ range (dsize x), m_prob (m_kind x) (m_side (m_kind x) q) x_1 * …) / ↑(l_range (x + 1) q) + r)
    have no : ¬x + 1 ≤ l_mid := by omega
    have raw : 0 < l_raw (m_kind x) := Nat.two_pow_pos _
    let f (u : ℕ) := l_find x q u 0 (dsize x + 1)
    refine (Fair.bindRandint (x + 1) (mul_pos raw pos)
      (fun u d => G (if f u < dsize x then l_walk d x (m_step (m_kind x) (f u) q) (f u + dsize x * D.pack (x + 1) l_n) else 0) (part d 0))
      (fun u => (∑ a ∈ range (dsize x), if f u = a then mean (Ico (m_start 1) x) V (D.set x a) / l_range x ((D.set x a).pair x) else 0) + r)
      (fun u _ => ?_) fun _ d e p k => by rw [p, walk_congr fun i _ => (k i (by omega)).2]).congr (fun _ => by rw [l_walk, if_neg no, if_neg no]; rfl) ?_
    --> u : ℕ;  x✝ : u < l_raw (m_kind x) * l_range (x + 1) q
    --> ⊢ Fair (fun d => G (if f u < dsize x then l_walk d x (m_step (m_kind x) (f u) q) (f u + dsize x * D.pack (x + 1) l_n) else 0) (part d 0)) ((∑ a ∈ range (dsize x), if f u = a then mean (Ico (m_start 1) x) V (D.set x a) / ↑(l_range x ((D.set x a).pair x)) else 0) + r)
    · simp only [sum_ite_eq, mem_range]
      --> ⊢ Fair … ((if f u < dsize x then mean (Ico (m_start 1) x) V (D.set x (f u)) / ↑(l_range x ((D.set x (f u)).pair x)) else 0) + r)
      split_ifs with c
      --> c : f u < dsize x  ⊢ Fair (fun d => G (l_walk d x (m_step (m_kind x) (f u) q) …) (part d 0)) (… + r)
      · simpa [st _ c, Dis.pack_split x.le_succ hx, (ag _).pack, Nat.mod_eq_of_lt c] using ih (by omega) fun E e => h E ((e.mono (by simp)).trans (ag (f u)))
      --> c : ¬f u < dsize x  ⊢ Fair (fun d => G 0 (part d 0)) (0 + r)
      · rw [zero_add]; /-> ⊢ Fair (fun d => G 0 (part d 0)) r -/ exact h0.ofPart 0
    --> ⊢ (∑ k ∈ range (l_raw (m_kind x) * l_range (x + 1) q), ((∑ a ∈ range (dsize x), if f k = a then mean (Ico (m_start 1) x) V (D.set x a) / ↑(l_range x ((D.set x a).pair x)) else 0) + r)) / ↑(l_raw (m_kind x) * l_range (x + 1) q) ≤ … + r
    · rw [sum_add_distrib, add_div, sum_find _ (by rw [l_range, if_neg no]; exact (Nat.lt_mul_div_succ _ raw).le), sum_div, sum_div (range (dsize x))]
      --> ⊢ ∑ i ∈ range (dsize x), ↑(l_gain (m_kind x) q i) * ↑(l_range x (m_step (m_kind x) i q)) * (mean (Ico (m_start 1) x) V (D.set x i) / ↑(l_range x ((D.set x i).pair x))) / … + (∑ x ∈ range (l_raw (m_kind x) * l_range (x + 1) q), r) / ↑(l_raw (m_kind x) * l_range (x + 1) q) ≤ ∑ i ∈ range (dsize x), m_prob (m_kind x) (m_side (m_kind x) q) i * mean (Ico (m_start 1) x) V (D.set x i) / ↑(l_range (x + 1) q) + r
      refine add_le_add (sum_le_sum fun a ha => ?_) (by simp; field_simp; /-> ⊢ r ≤ r -/ rfl)
      --> a : ℕ;  ha : a ∈ range (dsize x)
      --> ⊢ ↑(l_gain (m_kind x) q a) * ↑(l_range x (m_step (m_kind x) a q)) * (mean (Ico (m_start 1) x) V (D.set x a) / ↑(l_range x ((D.set x a).pair x))) / … ≤ m_prob (m_kind x) (m_side (m_kind x) q) a * mean (Ico (m_start 1) x) V (D.set x a) / ↑(l_range (x + 1) q)
      have := range_pos (x := x) ((D.set x a).pair_lt x)
      --> this : 0 < l_range x ((D.set x a).pair x)
      rw [← st a (mem_range.1 ha)]; push_cast [m_prob, l_gain, l_raw]; field_simp; /-> ⊢ ↑(m_weight (m_kind x) (m_side (m_kind x) q) a) * … ≤ ↑(m_weight (m_kind x) (m_side (m_kind x) q) a) * … -/ rfl

theorem le_of_below {k : ℕ} (h : Below k n r) (le : -1 / 128 ≤ r) : n / 2 ^ k - 1 / 128 ≤ r := by
  obtain rfl | pos := n.eq_zero_or_pos
  --> h : Below k 0 r  ⊢ ↑0 / 2 ^ k - 1 / 128 ≤ r
  exacts [by simp; linarith, h pos]

theorem top_le {x : Mat} (hq : q < m_K * m_K) (hx : Phys x) : e_top q / 2 ^ 38 - 1 / 128 ≤ rEnd q (lawOf x) := Bound.top_le hq (.law hx)

def Clamps (K : ℕ → ℕ → ℕ → ℕ → Draw → ℕ) (z : ℕ) (r : ℝ) : Prop := ∀ (base mid g lo : ℕ) (V : ℝ),
  min (max r base) (mid + 32 * base) ≤ V → lo ≤ V → Fair (K base mid g lo ·) (l_low z mid + V - lo)

theorem kernel_fair {x : Mat} {L : ℕ → ℕ → ℕ} {F : ℕ → ℕ → ℕ → ℕ} (hq : q < m_K * m_K) (hx : Phys x) (hL : Kern.Near 28 L x)
    (hF : ∀ k, Kern.Near 48 (F k) x) {G : ℕ → ℕ} (hG : ∀ k, G k / 2 ^ 38 - 1 / 128 ≤ rEnd q (lawOf x)) :
    Clamps (l_kernel L (fun k => if k < 2 then l_slow k q (F k) else G k) (fun _ => z) q) z (2 ^ 44 * rEnd q (lawOf x) + 2 ^ 37) := by
  intro base mid g lo V hV hlo
  --> base mid g lo : ℕ;  V : ℝ
  --> hV : min (max (2 ^ 44 * rEnd q (lawOf x) + 2 ^ 37) ↑base) (↑mid + 32 * ↑base) ≤ V;  hlo : ↑lo ≤ V
  --> ⊢ Fair (fun x => ↑(l_kernel L … (fun x => z) q base mid g lo x)) (↑(l_low z mid) + V - ↑lo)
  have top : -1 / 128 ≤ rEnd q (lawOf x) := by linarith only [top_le hq hx, (e_top q).cast_nonneg (α := ℝ)]
  have le {n : ℕ} (h : n ≤ 2 ^ 44 * rEnd q (lawOf x) + 2 ^ 37) : (min (max n base) (mid + 32 * base) : ℕ) ≤ V := by push_cast; /-> ⊢ min (max ↑n ↑base) (↑mid + 32 * ↑base) ≤ V -/ grw [h, hV]
  have box {L : ℕ → ℕ → ℕ} (h : Kern.Near 28 L x) {n : ℕ} (k : n ≤ v_r2 q L % 4294967296) := @le (64 * n) <| by
    --> hL : Kern.Near 28 L✝ x;  h : Kern.Near 28 L x;  n : ℕ;  k : n ≤ v_r2 q L % 4294967296
    --> ⊢ ↑(64 * n) ≤ 2 ^ 44 * rEnd q (lawOf x) + 2 ^ 37
    grw [k, Nat.mod_le]; push_cast; /-> ⊢ 64 * ↑(v_r2 q L) ≤ 2 ^ 44 * rEnd q (lawOf x) + 2 ^ 37 -/ linarith only [le_of_below (v_r2_below hq hx h) top]
  --> box : ∀ {L : ℕ → ℕ → ℕ}, Kern.Near 28 L x → ∀ {n : ℕ}, n ≤ v_r2 q L % 4294967296 → ↑(min (max (64 * n) base) (mid + 32 * base)) ≤ V
  have ok {L : ℕ → ℕ → ℕ} (h : Kern.Near 28 L x) := @box L h (l_both (v_r2 q L) q L % 4294967296) <| by rw [l_both, Nat.add_mul_mod_self_right, Nat.mod_mod]
  --> ok : ∀ {L : ℕ → ℕ → ℕ}, Kern.Near 28 L x → ↑(min (max (64 * (l_both (v_r2 q L) q L % 4294967296)) base) (mid + 32 * base)) ≤ V
  have low := ok (near_coarse (hF 0))
  --> low : ↑(min (max (64 * (l_both (v_r2 q (l_coarse (F 0))) q (l_coarse (F 0)) % 4294967296)) base) (mid + 32 * base)) ≤ V
  generalize e : (fun k => if k < 2 then l_slow k q (F k) else G k) = slow
  --> slow : ℕ → ℕ;  e : (fun k => if k < 2 then l_slow k q (F k) else G k) = slow
  --> ⊢ Fair (fun x => ↑(l_kernel L slow (fun x => z) q base mid g lo x)) (↑(l_low z mid) + V - ↑lo)
  replace e := (congrFun e · |>.symm)
  --> e : ∀ (x : ℕ), slow x = if x < 2 then l_slow x q (F x) else G x
  rw [← show slow 0 = l_both (v_r2 q (l_coarse (F 0))) q (l_coarse (F 0)) by rw [e, if_pos two_pos, l_slow, if_pos rfl]] at low
  --> low : ↑(min (max (64 * (slow 0 % 4294967296)) base) (mid + 32 * base)) ≤ V
  have he : Below 48 (slow 1) (rEnd q (lawOf x)) := by
    rw [e, if_pos one_lt_two, l_slow, if_neg one_ne_zero, ← ite_not]; /-> ⊢ Below 48 (if ¬1125899906842624 < F 1 0 0 then v_r3 q 48 (F 1) else 0) (rEnd q (lawOf x)) -/ exact .ite fun _ => v_r3_below hq hx (hF 1)
  replace he : (slow 1 / 16 : ℕ) ≤ 2 ^ 44 * rEnd q (lawOf x) + 2 ^ 37 := Nat.cast_div_le.trans (by push_cast; /-> ⊢ ↑(slow 1) / 16 ≤ 2 ^ 44 * rEnd q (lawOf x) + 2 ^ 37 -/ linarith only [le_of_below he top])
  replace hG (k : ℕ) : (64 * slow (k + 2) : ℕ) ≤ 2 ^ 44 * rEnd q (lawOf x) + 2 ^ 37 := by
    rw [e, if_neg (Nat.le_add_left ..).not_gt]; push_cast; /-> ⊢ 64 * ↑(G (k + 2)) ≤ 2 ^ 44 * rEnd q (lawOf x) + 2 ^ 37 -/ linarith only [hG (k + 2)]
  have both {a b : ℕ} (h : (min (max a base) (mid + 32 * base) : ℕ) ≤ V) (k : (min (max b base) (mid + 32 * base) : ℕ) ≤ V) :=
    max_rec' (fun n => (min (max n base) (mid + 32 * base) : ℕ) ≤ V) h k
  --> both : ∀ {a b : ℕ}, ↑(min (max a base) (mid + 32 * base)) ≤ V → ↑(min (max b base) (mid + 32 * base)) ≤ V → ↑(min (max (max a b) base) (mid + 32 * base)) ≤ V
  replace he := both (le he) low
  --> he : ↑(min (max (max (slow 1 / 16) (64 * (slow 0 % 4294967296))) base) (mid + 32 * base)) ≤ V
  refine tier_fair hlo (le (by push_cast; linarith only [Bound.rlo_le hq hx hL])) fun _ h => tier_fair h (box hL (Nat.sub_le ..)) fun a h =>
    mix_fair (V := V - a) (Y := fun _ => l_low z mid) ?_ (.const le_rfl) (by linarith only)
  --> h✝ : ↑x✝ ≤ V;  a : ℕ;  h : ↑a ≤ V  ⊢ (long)
  refine tier_fair h (by split_ifs; exacts [ok hL, low]) fun _ h => tier_fair h low fun _ h => tier_fair h he fun b h => .const ?_
  --> h✝³ : ↑x✝² ≤ V;  h✝¹ : ↑x✝¹ ≤ V;  b : ℕ;  h : ↑b ≤ V  ⊢ (long)
  rw [le_sub_iff_add_le, ← Nat.cast_add, tsub_add_eq_max, Nat.cast_max]
  exact max_le (both he (le (hG _))) h

theorem below_fair {K : ℕ → ℕ → ℕ → ℕ → Draw → ℕ} (h : Clamps K z (r + 2 ^ 37)) (top : -2 ^ 37 ≤ r) (hT : a ≤ r + n) :
    Fair (K 0 (2 ^ 37) g (2 ^ 37 - n) ·) (min r 0 + l_low z (2 ^ 37) + n) := by
  have e : ((2 ^ 37 - n : ℕ) : ℝ) + n = max (2 ^ 37 : ℝ) n := mod_cast tsub_add_eq_max
  have := a.cast_nonneg (α := ℝ); have := n.cast_nonneg (α := ℝ)
  --> this✝ : 0 ≤ ↑a;  this : 0 ≤ ↑n
  refine (h _ _ _ _ (min r 0 + 2 ^ 37) ?_ ?_).mono ?_ <;> generalize ((2 ^ 37 - n : ℕ) : ℝ) = y at * <;> push_cast <;> grind only [min_def, max_def]

theorem top_part (a g : ℕ) : (a * 16777216 + g % 16777216) / 16777216 = a := by omega

theorem end_fair {K : ℕ → ℕ → ℕ → ℕ → ℕ → ℕ → Draw → ℕ} (h : Clamps (K x q) z (r + 2 ^ 37)) (hq : q < m_K * m_K) (even : w % 2 ≠ 1) (pos : w ≠ 0) :
    letI f := l_end g x q u b
    Fair (fun d => l_confirm K (f d w) (f d 0) (part d 0)) (w * (max r 0 + l_reserve - l_low (f e (2 * x + 1)) (2 ^ 37) + b / 16) / u) := by
  unfold l_end
  extract_lets y n t
  --> y n t : ℕ  ⊢ (long)
  simp only [if_neg even, if_neg pos, if_true, if_neg (c := 0 % 2 = 1) nofun, if_pos (Nat.mul_add_mod 2 x 1)]
  --> ⊢ Fair (fun d => ↑(l_confirm K ((q + min (l_scale t w u) 17179869184 * (m_K * m_K)) * 16777216 + (if randint d 0 (max t 1) < n then g else 0) % 16777216) x (part d 0))) (↑w * (max r 0 + ↑l_reserve - ↑(l_low y (2 ^ 37)) + ↑b / 16) / ↑u)
  have le : (min (l_scale t w u) 17179869184 : ℕ) ≤ (w / u * t : ℝ) := by grw [min_le_left, scale_le]
  generalize min _ 17179869184 = s at le ⊢
  --> s : ℕ;  le : ↑s ≤ ↑w / ↑u * ↑t
  --> ⊢ Fair (fun d => ↑(l_confirm K ((q + s * (m_K * m_K)) * 16777216 + …) x (part d 0))) …
  have eq (g : ℕ) (d : Draw) : l_confirm K ((q + s * (m_K * m_K)) * 16777216 + g % 16777216) x d =
      letI n := l_need (l_hint g); if n = 0 then s else l_scale (K x q 137438953472 0 (l_hint g) (137438953472 - min n l_reserve) d) s n := by
    have (a : ℕ) : (a * 16777216 + g % 16777216) / 16777216 = a ∧ l_hint (a * 16777216 + g % 16777216) = l_hint g := by unfold l_hint; /-> ⊢ … ∧ (a * 16777216 + g % 16777216) % 16777216 * 16384 = g % 16777216 * 16384 -/ omega
    specialize this (q + s * (m_K * m_K))
    --> this : ((q + s * (m_K * m_K)) * 16777216 + g % 16777216) / 16777216 = q + s * (m_K * m_K) ∧ l_hint ((q + s * (m_K * m_K)) * 16777216 + g % 16777216) = l_hint g
    generalize _ * 16777216 + _ = z at this ⊢
    --> h : Clamps (K x q) z✝ (r + 2 ^ 37);  this : z / 16777216 = q + s * (m_K * m_K) ∧ l_hint z = l_hint g
    --> ⊢ l_confirm K z x d = …
    rw [← this.2]
    --> ⊢ l_confirm K z x d = if l_need (l_hint z) = 0 then s else l_scale (K x q 137438953472 0 (l_hint z) (137438953472 - min (l_need (l_hint z)) l_reserve) d) s (l_need (l_hint z))
    simp only [l_confirm, this.1, Nat.add_mul_mod_self_right, Nat.add_mul_div_right _ _ hq.pos, Nat.mod_eq_of_lt hq, Nat.div_eq_of_lt hq, zero_add]
  have k : Fair (K x q (2 ^ 37) 0 (l_hint g) (2 ^ 37 - min n l_reserve) ·) (max r 0 + (min n l_reserve : ℕ)) := by
    generalize min n l_reserve = c
    --> c : ℕ  ⊢ Fair (fun x_1 => ↑(K x q (2 ^ 37) 0 (l_hint g) (2 ^ 37 - c) x_1)) (max r 0 + ↑c)
    have : 2 ^ 37 - c ≤ 2 ^ 37 ∧ 2 ^ 37 ≤ 2 ^ 37 - c + c := by omega
    generalize 2 ^ 37 - c = lo at *
    --> lo : ℕ;  this : lo ≤ 2 ^ 37 ∧ 2 ^ 37 ≤ lo + c
    --> ⊢ Fair (fun x_1 => ↑(K x q (2 ^ 37) 0 (l_hint g) lo x_1)) (max r 0 + ↑c)
    rify at this
    --> this : ↑lo ≤ 2 ^ 37 ∧ 2 ^ 37 ≤ ↑lo + ↑c
    refine (h _ _ _ _ (max r 0 + 2 ^ 37) ?_ ?_).mono ?_ <;> push_cast [l_low, Nat.zero_sub] <;> grind only [min_def, max_def]
  simp only [Nat.reducePow] at k
  --> k : Fair (fun x_1 => ↑(K x q 137438953472 0 (l_hint g) (137438953472 - min n l_reserve) x_1)) (max r 0 + ↑(min n l_reserve))
  have sum : n ≤ t ∧ min n l_reserve + (t - n) + l_low y 137438953472 ≤ l_reserve + b / 16 := by
    have : l_low y 137438953472 ≤ b / 16 := (min_le_right ..).trans_eq (top_part ..)
    simp only [t]
    --> ⊢ n ≤ n + (b / 16 - l_low y 137438953472 + (l_reserve - n)) ∧ min n l_reserve + (n + (b / 16 - l_low y 137438953472 + (l_reserve - n)) - n) + l_low y 137438953472 ≤ l_reserve + b / 16
    generalize l_low _ _ = l at this
    --> l : ℕ;  this : l ≤ b / 16
    --> ⊢ n ≤ n + (b / 16 - l + (l_reserve - n)) ∧ min n l_reserve + (n + (b / 16 - l + (l_reserve - n)) - n) + l ≤ l_reserve + b / 16
    clear_value t n; clear * - this; omega
  refine (fair_ite 0 n (n := max t 1) (X := fun d => l_scale _ s n) (Y := fun _ => s) (lt_max_of_lt_right one_pos) ((k.comp (l_scale · s n) (a := s / n) (b := 0) (by positivity) (by simp [scale_le])).ofPart 0)
    (.const le_rfl) fun _ _ p _ => by simp only [p, and_self]).congr (fun d => ?_) ?_
  --> d : Draw
  --> ⊢ … = ↑(if randint d 0 (max t 1) < n then l_scale (K x q 137438953472 0 (l_hint g) (137438953472 - min n l_reserve) (part d 0)) s n else s)
  · split_ifs with c <;> rw [eq]
    --> c : randint d 0 (max t 1) < n
    --> ⊢ ↑(if l_need (l_hint g) = 0 then s else l_scale (K x q 137438953472 0 (l_hint g) (137438953472 - min (l_need (l_hint g)) l_reserve) (part d 0)) s (l_need (l_hint g))) = ↑(l_scale … s n)
    exacts [by rw [if_neg c.pos.ne'], by rw [if_pos (by simp [l_need, l_hint])]]
  --> ⊢ (↑n * (↑s / ↑n * (max r 0 + ↑(min n l_reserve)) + 0) + ↑(max t 1 - n) * ↑s) / ↑(max t 1) ≤ … / ↑u
  clear_value t n y
  have := Nat.cast_le (α := ℝ) |>.2 sum.2
  --> this : ↑(min n l_reserve + (t - n) + l_low y 137438953472) ≤ ↑(l_reserve + b / 16)
  simp only [Nat.cast_add] at this
  --> this : ↑(min n l_reserve) + ↑(t - n) + ↑(l_low y 137438953472) ≤ ↑l_reserve + ↑(b / 16)
  grw [Nat.cast_div_le, Nat.cast_ofNat] at this
  --> this : ↑(min n l_reserve) + ↑(t - n) + ↑(l_low y 137438953472) ≤ ↑l_reserve + ↑b / 16
  grw [← show max r 0 + (min n l_reserve : ℕ) + ↑(t - n) ≤ max r 0 + l_reserve - l_low y (2 ^ 37) + b / 16 by linarith only [this]]
  --> ⊢ … ≤ ↑w * (max r 0 + ↑(min n l_reserve) + ↑(t - n)) / ↑u
  obtain rfl | pos := t.eq_zero_or_pos
  --> le : ↑s ≤ ↑w / ↑u * ↑0
  --> sum : n ≤ 0 ∧ min n l_reserve + (0 - n) + l_low y 137438953472 ≤ l_reserve + b / 16
  --> this : ↑(min n l_reserve) + ↑(0 - n) + ↑(l_low y 137438953472) ≤ ↑l_reserve + ↑b / 16
  --> ⊢ (… + ↑(max 0 1 - n) * ↑s) / ↑(max 0 1) ≤ ↑w * (max r 0 + ↑(min n l_reserve) + ↑(0 - n)) / ↑u
  · rw [show s = 0 by simpa using le]; simp only [Nat.cast_zero, zero_div, zero_mul, add_zero, mul_zero]; /-> ⊢ 0 ≤ ↑w * (max r 0 + ↑(min n l_reserve) + ↑(0 - n)) / ↑u -/ positivity
  --> pos : t > 0
  grw [max_eq_left (show 1 ≤ t from pos), add_zero, ← mul_assoc, mul_div_left_comm, div_self_le_one, le]
  --> ⊢ (↑w / ↑u * ↑t * 1 * (max r 0 + ↑(min n l_reserve)) + ↑(t - n) * (↑w / ↑u * ↑t)) / ↑t ≤ …
  field_simp; /-> ⊢ (max r 0 + ↑(min n l_reserve) + ↑(t - n)) / ↑u ≤ (max r 0 + ↑(min n l_reserve) + ↑(t - n)) / ↑u -/ rfl

theorem above_fair {K : ℕ → ℕ → ℕ → ℕ → ℕ → ℕ → Draw → ℕ} {f : Run} {r : Dis → ℝ} (h : Root l_n n 0 (D.pair l_n) f) (lt : l_reserve < u) (e : Draw) :
    letI F := f (16 * u) (16 * (u - l_reserve)); letI z (E : Dis) := F e (2 * E.pack 0 l_n + 1)
    (∀ E : Dis, E.Agree (range l_n) D → Clamps (K (E.pack 0 l_n) (E.pair 0)) (z E) (r E + 2 ^ 37)) →
    Fair (fun d => l_confirm K (F d (16 * u)) (F d 0) (part d 0)) (mean (range l_n) (fun E => max (r E) 0 - l_low (z E) (2 ^ 37)) D + u) := by
  intro hK
  --> hK : ∀ (E : Dis), Dis.Agree (range l_n) E D → Clamps (K (E.pack 0 l_n) (E.pair 0)) ((fun E => f (16 * u) (16 * (u - l_reserve)) e (2 * E.pack 0 l_n + 1)) E) (r E + 2 ^ 37)
  refine (h.2 ⟨D, 16 * u, l_confirm K, fun E z => max (r E) 0 + l_reserve - l_low z (2 ^ 37), e, by omega, by simp [l_confirm, l_need, l_hint],
    fun _ => by simp [l_low]; positivity, fun E _ _ _ a _ => end_fair (hK E a) (E.pair_lt 0) (by omega) (by omega)⟩ D le_rfl (Game.start _) _ _ (by omega)).mono ?_
  have := lt.pos
  --> this : 0 < u  ⊢ (long)
  rw [mul_div_cancel_left₀ _ (by positivity)]
  --> ⊢ (fun x => { D := D, C := 16 * u, H := l_confirm K, Φ := fun E z => max (r E) 0 + ↑l_reserve - ↑(l_low z (2 ^ 37)), e := e, even := ⋯, zero := ⋯, pos := ⋯, last := ⋯ }.val l_n x D) (f (16 * u) (16 * (u - l_reserve))) + ↑(16 * (u - l_reserve)) / 16 ≤ … + ↑u
  simp only [Game.val, vars_all, mean_sub, mean_add, mean_const]
  --> ⊢ mean (range l_n) (fun D => max (r D) 0) D + ↑l_reserve - mean (range l_n) (fun D => ↑(l_low (f (16 * u) (16 * (u - l_reserve)) e (2 * D.pack 0 l_n + 1)) (2 ^ 37))) D + ↑(16 * (u - l_reserve)) / 16 ≤ mean (range l_n) (fun D => max (r D) 0) D - mean (range l_n) (fun D => ↑(l_low (f (16 * u) (16 * (u - l_reserve)) e (2 * D.pack 0 l_n + 1)) (2 ^ 37))) D + ↑u
  push_cast [lt.le]; /-> ⊢ … - mean (range l_n) (fun D => ↑(l_low … 137438953472)) D + 16 * (↑u - ↑l_reserve) / 16 ≤ … - mean (range l_n) (fun D => ↑(l_low … 137438953472)) D + ↑u -/ linarith only

variable {x : Dis → Mat} {S A : ℕ → ℕ → ℕ} {w : ℕ → ℕ}

/-- This is `w_leaf_fair`. -/
def Inner (x : Dis → Mat) : Prop := ∀ (D : Dis) (V : Dis → ℝ) (f : ℕ → ℕ → ℕ → Draw → ℕ),
  (∀ (E : Dis) (T : ℕ), E.Agree (range (m_start 1)) D → E.Valid (range (m_start 1)) → w_pad (E.pair 0) ≤ 2 ^ 44 * reward x E + T →
    Fair (f (E.word 0) (E.pair 0) T ·) (V E + T)) → Fair (w_leaf · (D.pair (m_start 1)) f) (mean (range (m_start 1)) V D + w_RL (D.pair (m_start 1)))

theorem inner_fair (I : Inner x) (Y : Dis → ℝ) {f : ℕ → ℕ → ℕ → ℕ → Draw → ℕ}
    (h : ∀ (E : Dis) (T : ℕ), E.Agree (range l_n) D → w_pad (E.pair 0) ≤ 2 ^ 44 * reward x E + T → Fair (f (E.word 1) (E.word 0) (E.pair 0) T ·) (Y E + T)) :
    Fair (l_inner (D.pair l_n) · f) (mean (range l_n) Y D + (l_range l_n (D.pair l_n) * 1048576 : ℕ)) := by
  obtain ⟨lo, mid, -⟩ := LeafFacts.bits
  --> lo : m_start 1 ≤ l_mid;  mid : l_mid ≤ l_n
  let R := l_range l_n (D.pair l_n)
  let G (s w : ℕ) (d : Draw) := R * min (w_leaf d s (f w)) 4398046511104 / w_range s
  refine (walk_fair (D := D) (fun z d => (if z = 0 then R * 1048576 else G ((z - 1) % (m_K * m_K)) ((z - 1) / (m_K * m_K)) d : ℕ))
    (R * mean (range (m_start 1)) Y ·) mid le_rfl (.const (c := (R * 1048576 : ℕ)) le_rfl) fun E e => ?_).congr (fun _ => by rw [Dis.pack_self]; rfl) ?_
  --> E : Dis;  e : Dis.Agree (range l_n) E D
  --> ⊢ Fair (fun d => ↑(if E.pair (m_start 1) + E.pack (m_start 1) l_n * (m_K * m_K) + 1 = 0 then R * 1048576 else G ((E.pair (m_start 1) + E.pack (m_start 1) l_n * (m_K * m_K) + 1 - 1) % (m_K * m_K)) ((E.pair (m_start 1) + E.pack (m_start 1) l_n * (m_K * m_K) + 1 - 1) / (m_K * m_K)) d)) (↑R * mean (range (m_start 1)) Y E / ↑(w_range (E.pair (m_start 1))) + ↑(R * 1048576))
  · have p := E.pair_lt (m_start 1)
    --> p : E.pair (m_start 1) < m_K * m_K
    simp only [Nat.succ_ne_zero, if_false, Nat.add_sub_cancel, Nat.add_mul_mod_self_right, Nat.add_mul_div_right _ _ p.pos, Nat.mod_eq_of_lt p, Nat.div_eq_of_lt p, zero_add]
    --> ⊢ Fair (fun d => ↑(G (E.pair (m_start 1)) (E.pack (m_start 1) l_n) d)) …
    refine ((I E Y (f _) fun F T f _ hT => ?_).comp (fun k => (R * min k _ / w_range _ : ℕ)) (a := R / w_range (E.pair (m_start 1))) (b := 0) (by positivity) fun k => ?_).mono ?_
    --> h : ∀ (E : Dis) (T : ℕ), Dis.Agree (range l_n) E D → … → Fair (fun x => ↑(f✝ (E.word 1) (E.word 0) (E.pair 0) T x)) (Y E + ↑T)
    --> F : Dis;  T : ℕ;  f : Dis.Agree (range (m_start 1)) F E;  x✝ : Dis.Valid (range (m_start 1)) F
    --> hT : ↑(w_pad (F.pair 0)) ≤ 2 ^ 44 * reward x F + ↑T
    --> ⊢ Fair (fun x => ↑(f✝ (E.pack (m_start 1) l_n) (F.word 0) (F.pair 0) T x)) (Y F + ↑T)
    · rw [← f.pack, LmoveFacts.sizes.2]
      --> ⊢ Fair (fun x => ↑(f✝ (F.pack (m_start 1) (m_start 2)) (F.word 0) (F.pair 0) T x)) (Y F + ↑T)
      exact h F T ((f.mono (range_mono (lo.trans mid))).trans e) hT
    --> k : ℕ
    --> ⊢ ↑(R * min k 4398046511104 / w_range (E.pair (m_start 1))) ≤ ↑R / ↑(w_range (E.pair (m_start 1))) * ↑k + 0
    · grw [Nat.cast_div_le, min_le_left]; /-> ⊢ ↑(R * k) / ↑(w_range (E.pair (m_start 1))) ≤ ↑R / ↑(w_range (E.pair (m_start 1))) * ↑k + 0 -/ simp [div_mul_eq_mul_div]
    --> ⊢ ↑R / ↑(w_range (E.pair (m_start 1))) * (mean (range (m_start 1)) Y E + ↑(w_RL (E.pair (m_start 1)))) + 0 ≤ … + ↑(R * 1048576)
    · have := (LeafFacts.pos _ p).1
      --> this : 0 < w_range (E.pair (m_start 1))
      push_cast [w_RL, add_zero]; field_simp; /-> ⊢ ↑R * (mean (range (m_start 1)) Y E + ↑(w_range (E.pair (m_start 1))) * 1048576) ≤ ↑R * (mean (range (m_start 1)) Y E + ↑(w_range (E.pair (m_start 1))) * 1048576) -/ rfl
  --> ⊢ mean (Ico (m_start 1) l_n) (fun x => ↑R * mean (range (m_start 1)) Y x) D / ↑(l_range l_n (D.pair l_n)) + ↑(R * 1048576) ≤ mean (range l_n) Y D + …
  · have := range_pos (x := l_n) (D.pair_lt l_n)
    --> this : 0 < l_range l_n (D.pair l_n)
    rw [mean_const_mul, mul_div_cancel_left₀ _ (by positivity), ← mean_range (lo.trans mid)]

theorem _root_.SG.l_leaf_fair (I : Inner x) (best : ∀ {c} {D : Dis} {w : ℕ → ℕ}, c < m_nC → (∀ i < m_nw c, w i = D.word i) → ∀ k, d_best c (D.pair 0) k w / 2 ^ 38 - 1 / 128 ≤ reward x D)
    {c : ℕ} (hx : ∀ D, Phys (x D)) (hS : Known x l_cut D (Kern.Inv (k_src l_step) S))
    (ha : a < k_nS ∧ k_use a = 1 ∧ k_dst a = 0 ∧ k_inner a = 0 ∧ l_cut ≤ k_outer a)
    (hA : Known x (k_outer a) D (Kern.Inv (k_src a) A)) (out : k_outer a ≤ c) (hc : c < m_nC) (hw : Words l_cut c D w) :
    Fair (l_leaf c S a A w (D.pair (m_nv l_cut)) ·) (2 ^ 44 * mean (range (m_nv l_cut)) (reward x) D + l_R (D.pair (m_nv l_cut))) := by
  obtain ⟨s, t, src, two, le⟩ := LeafFacts.step
  --> s : l_goes l_step 0 = 1;  t : l_goes l_fine 1 = 1;  src : k_src l_fine = k_src l_step
  --> two : m_nw l_core = 2;  le : l_core ≤ l_cut
  rw [l_goes, one_ne_zero.ite_eq_left_iff] at s t
  --> s : l_step < k_nS ∧ k_use l_step = 0 ∧ k_outer l_step = l_cut ∧ k_inner l_step = 0 ∧ k_dst l_step = 0
  --> t : l_fine < k_nS ∧ k_use l_fine = 1 ∧ k_outer l_fine = l_cut ∧ k_inner l_fine = 0 ∧ k_dst l_fine = 0
  have top := (Kern.step_cuts ha.1).2
  --> top : k_outer a < m_nC
  have lt : l_cut < m_nC := by omega
  have n : m_nv l_core = l_n := by rw [m_nv_eq (by omega), two, LmoveFacts.sizes.2]
  have pack (F : Dis) : F.pack 0 l_n = F.word 0 + l_first * F.word 1 ∧ F.pack 0 l_n / l_first = F.word 1 ∧ F.pack 0 l_n % l_first = F.word 0 := by
    have h := m_start_mono one_le_two LmoveFacts.sizes.1
    --> h : m_start 1 ≤ m_start 2
    rw [LmoveFacts.sizes.2, Dis.word, ModelFacts.sizes.2.2.2.2.1]
    --> ⊢ F.pack 0 (m_start 2) = F.pack 0 (m_start (0 + 1)) + l_first * F.word 1 ∧ F.pack 0 (m_start 2) / l_first = F.word 1 ∧ F.pack 0 (m_start 2) % l_first = F.pack 0 (m_start (0 + 1))
    exact ⟨F.pack_split (Nat.zero_le _) h, F.pack_div (Nat.zero_le _) h, F.pack_mod (Nat.zero_le _) h⟩
  have mono := (cut_mono le lt).2.2
  --> mono : m_nv l_core ≤ m_nv l_cut
  let X (W : ℕ → ℕ) (u v i : ℕ) := if i = 0 then v else if i = 1 then u else if i < m_nw l_cut then W i else w i
  let B (W : ℕ → ℕ) (q : ℕ) := l_rho (k_rough (k_skew S) W) q (16 * l_top q) (16 * (l_top q - l_reserve))
  let K (W : ℕ → ℕ) (q y p : ℕ) := letI X := X W (y / l_first) (y % l_first); l_kernel (k_leaf (k_try l_step (k_ready l_step S) X))
    (fun k => if k < 2 then l_slow k p (k_fine (if k = 0 then l_fine else a) (fun i j => if k = 0 then S i j else A i j) X) else d_best c p k X) (B W q · (2 * y + 1)) p
  let r (q : ℕ) := l_range l_n q * 1048576
  refine (Fair.draw le lt (fun W P => letI q := W (m_nw l_cut); l_mix (P 0) (r q) (l_most - r q) (l_inner q · fun u v p T => K W q (v + l_first * u) p 0 137438953472 4398046511104 (137438953472 - T))
    (l_mix · (l_top q) (l_most - (r q + l_top q)) (fun d => l_confirm (K W q) (B W q d (16 * l_top q)) (B W q d 0) (part d 0)) fun _ => l_most - (r q + l_top q)))
    (2 ^ 44 * mean (range (m_nv l_core)) (reward x) · + l_most) D fun W E e _ hW p => ?_).mono (by simp [mean_add, mean_const_mul, mean_range mono, l_R])
  --> W : ℕ → ℕ;  E : Dis;  e : Dis.Agree (Ico (m_nv l_core) (m_nv l_cut)) E D
  --> x✝ : Dis.Valid (Ico (m_nv l_core) (m_nv l_cut)) E
  --> hW : ∀ (i : ℕ), m_nw l_core ≤ i → i < m_nw l_cut → W i = E.word i
  --> p : W (m_nw l_cut) = E.pair (m_nv l_core)  ⊢ (long)
  rw [p, n]
  obtain ⟨j, root⟩ := chain_root (k_rough (k_skew S) W) (E.pair l_n)
  --> j : ℕ;  root : Root l_n j 0 (E.pair l_n) (l_rho (k_rough (k_skew S) W) (E.pair l_n))  ⊢ (long)
  have d : Draw := fun _ => 0
  suffices h : ∀ F : Dis, F.Agree (range l_n) E → Clamps (K W (E.pair l_n) (F.pack 0 l_n) (F.pair 0)) (B W (E.pair l_n) d (2 * F.pack 0 l_n + 1)) (2 ^ 44 * reward x F + 2 ^ 37) by
    --> h : ∀ (F : Dis), Dis.Agree (range l_n) F E → Clamps (K W (E.pair l_n) (F.pack 0 l_n) (F.pair 0)) (B W (E.pair l_n) d (2 * F.pack 0 l_n + 1)) (2 ^ 44 * reward x F + 2 ^ 37)
    --> ⊢ (long)
    refine Fair.ofPart (mix_fair (inner_fair (D := E) (f := fun u v p T => K W _ (v + l_first * u) p 0 _ _ (_ - T)) I (fun F => min (2 ^ 44 * reward x F) 0 + l_low (B W (E.pair l_n) d (2 * F.pack 0 l_n + 1)) (2 ^ 37)) fun F T f hT => ?_)
      (mix_fair (Y := fun _ => l_most - (r (E.pair l_n) + l_top (E.pair l_n))) (above_fair (K := K W _) (r := (2 ^ 44 * reward x ·)) root (LeafFacts.pos _ (E.pair_lt _)).2 d h) (.const le_rfl) le_rfl) ?_) 0
    --> F : Dis;  T : ℕ;  f : Dis.Agree (range l_n) F E;  hT : ↑(w_pad (F.pair 0)) ≤ 2 ^ 44 * reward x F + ↑T
    --> ⊢ Fair (fun x => ↑(K W (E.pair l_n) (F.word 0 + l_first * F.word 1) (F.pair 0) 0 137438953472 4398046511104 (137438953472 - T) x)) (min (2 ^ 44 * reward x F) 0 + ↑(l_low (B W (E.pair l_n) d (2 * F.pack 0 l_n + 1)) (2 ^ 37)) + ↑T)
    · rw [show F.word 0 + l_first * F.word 1 = _ from (pack F).1.symm]
      --> ⊢ Fair (fun x => ↑(K W (E.pair l_n) (F.pack 0 l_n) (F.pair 0) 0 137438953472 4398046511104 (137438953472 - T) x)) …
      exact below_fair (h F f) (by unfold reward; linarith only [top_le (F.pair_lt 0) (hx F), (e_top (F.pair 0)).cast_nonneg (α := ℝ)]) hT
    · simp only [eq_sub_of_add_eq (min_add_max _ (0 : ℝ)), add_zero, mean_add, mean_sub, mean_const_mul, Nat.cast_sub (LeafFacts.most _ (E.pair_lt l_n)), r, B, Nat.cast_add]
      linarith only
  intro F f
  --> F : Dis;  f : Dis.Agree (range l_n) F E
  simp only [K, B, root.1 _ d _ (.inl (Nat.mul_add_mod 2 _ 1)), (pack F).2]
  rw [← n] at f
  --> f : Dis.Agree (range (m_nv l_core)) F E  ⊢ (long)
  have ag := (f.mono (range_mono mono)).trans e.range
  --> ag : Dis.Agree (range (m_nv l_cut)) F D  ⊢ (long)
  have all (i : ℕ) (hi : i < m_nw c) : X W (F.word 1) (F.word 0) i = F.word i := by
    unfold X; split_ifs with a b c
    --> ha : a✝ < k_nS ∧ k_use a✝ = 1 ∧ k_dst a✝ = 0 ∧ k_inner a✝ = 0 ∧ l_cut ≤ k_outer a✝
    --> hA : Known x (k_outer a✝) D (Kern.Inv (k_src a✝) A);  out : k_outer a✝ ≤ c;  top : k_outer a✝ < m_nC
    --> a : i = 0  ⊢ F.word 0 = F.word i
    exacts [a ▸ rfl, b ▸ rfl, Words.agree hW f le lt i (by omega) c, hw.agree ag (ha.2.2.2.2.trans out) hc i (by omega) hi]
  have words (i : ℕ) (hi : i < m_nw l_cut ∨ i < m_nw (k_outer a)) := all i ((hi.elim (·.trans_le (cut_mono ha.2.2.2.2 top).2.1) id).trans_le (cut_mono out hc).2.1)
  --> words : ∀ (i : ℕ), i < m_nw l_cut ∨ i < m_nw (k_outer a) → X W (F.word 1) (F.word 0) i = F.word i
  --> ⊢ (long)
  refine kernel_fair (F.pair_lt 0) (hx F) (Kern.leaf_near ((hS F ag).mono fun Y h => ?_)) (fun k => ?_) (best hc all)
  --> Y : ℕ → ℝ;  h : Sol F 1 (m_time l_cut) Y ∧ Kern.Inv (k_src l_step) S Y
  --> ⊢ Kern.Inv 0 (k_try l_step (k_ready l_step S) (X W (F.word 1) (F.word 0))) Y
  · have := Kern.try_inv ⟨s.1, s.2.1, fun i _ h => words i (.inl (s.2.2.1 ▸ h))⟩ (by simpa only [Kern.Shell, s, CutFacts.zero] using h.1) h.2
    --> this : Kern.Inv (k_dst l_step) (k_try l_step (k_ready l_step S) (X W (F.word 1) (F.word 0))) Y
    rwa [s.2.2.2.2] at this
  --> k : ℕ
  --> ⊢ Kern.Near 48 (k_fine (if k = 0 then l_fine else a) (fun i j => if k = 0 then S i j else A i j) (X W (F.word 1) (F.word 0))) (x F)
  split_ifs
  --> h✝ : k = 0  ⊢ Kern.Near 48 (k_fine l_fine (fun i j => S i j) (X W (F.word 1) (F.word 0))) (x F)
  · exact Kern.fine_near ⟨t.1, t.2.1, fun i _ h => words i (.inl (t.2.2.1 ▸ h))⟩ t.2.2.2.2 (by simpa only [Kern.Shell, t, src, CutFacts.zero] using hS F ag)
  --> h✝ : ¬k = 0  ⊢ Kern.Near 48 (k_fine a (fun i j => A i j) (X W (F.word 1) (F.word 0))) (x F)
  · exact Kern.fine_near ⟨ha.1, ha.2.1, fun i _ h => words i (.inr h)⟩ ha.2.2.1
      (by simpa only [Kern.Shell, ha, CutFacts.zero] using hA F (ag.mono (range_mono (cut_mono ha.2.2.2.2 top).2.2)))

end SG.Leaf
end

section -- Plane.Fermion
/-! The fermion is a spin times a disorder line, which flips the early gadgets on the left of a gap. -/

namespace SG
open Numerics Finset Problem Function
set_option maxHeartbeats 100000
set_option autoImplicit false
noncomputable section

def twisted (d : ℕ) (M : Mat) (n : ℕ → ℕ) (s : ℕ → Bool) : ℝ := ten d (fun i j => m_sign (n i + n j) * M i j) s

def ringWt (D : Dis) (c' c : ℕ) (f : ℕ → ℝ) (σ : ℕ → Bool) : ℝ := fieldWt c f σ * weight (Ico (m_time c') (m_time c)) D σ

structure Source where (D : Dis) (c' c : ℕ) (hc : c < m_nC) (le : c' ≤ c) (f : ℕ → ℝ) (g : ℝ) (y : ℕ → ℝ)

variable (S : Source) {D : Dis} {c c' e i j b k a s d : ℕ} {f : ℕ → ℝ}

def Source.obs (n₀ : ℕ → ℕ) (n : ℕ → ℕ → ℕ) (n₁ : ℕ → ℕ) (σ : ℕ → Bool) : ℝ :=
  (S.g + ∑ j ∈ range (m_cn S.c'), m_sign (n₀ j) * S.y j * sign (σ (m_csite S.c' j))) * (fieldWt S.c (fun j => m_sign (n₁ j) * S.f j) σ *
    ∏ e ∈ Ico (m_time S.c') (m_time S.c), twisted (gdeg e) (gmat S.D e) (n e) fun j => σ (m_site e j))

@[fun_prop] theorem loc_obs (n₀ : ℕ → ℕ) (n : ℕ → ℕ → ℕ) (n₁ : ℕ → ℕ) : Loc (S.obs n₀ n n₁) := by
  unfold Source.obs fieldWt twisted; /-> ⊢ Loc fun σ => (S.g + ∑ j ∈ range (m_cn S.c'), m_sign (n₀ j) * S.y j * sign (σ (m_csite S.c' j))) * ((∏ i ∈ range (m_cn S.c), (1 + (fun j => m_sign (n₁ j) * S.f j) i * sign (σ (m_csite S.c i)))) * ∏ e ∈ Ico (m_time S.c') (m_time S.c), ten (gdeg e) (fun i j => m_sign (n e i + n e j) * gmat S.D e i j) fun j => σ (m_site e j)) -/ fun_prop

@[fun_prop] theorem loc_ringWt : Loc (ringWt D c' c f) := by unfold ringWt fieldWt; /-> ⊢ Loc fun σ => (∏ i ∈ range (m_cn c), (1 + f i * sign (σ (m_csite c i)))) * weight (Ico (m_time c') (m_time c)) D σ -/ fun_prop

def Source.Y (k : ℕ) : ℝ := Ex fun σ => sign (σ (m_kv k)) *
  S.obs (fun j => m_lt (m_csite S.c' j) (m_ka k)) (fun e j => m_string e k (m_site e j)) (fun _ => 0) σ

def Source.z (i : ℕ) : ℝ := 2 * Ex (S.obs (fun _ => 0) (fun _ _ => 0) (m_lt · i))

theorem m_sign_congr (h : a % 2 = b % 2) : m_sign a = m_sign b := by simp only [m_sign, h]

theorem twisted_eq (hd : d = 2 ∨ d = 3) {M : Mat} (anti : ∀ i j, M j i = -M i j) (w : ℕ → ℕ) (s : ℕ → Bool) (R : ℝ) (hi : i < d) :
    let u i b := m_sign (w i) * (sign (s i) * (twisted d M (fun j => w j + m_lt j (i + 1 - b)) s * R))
    u i 1 - u i 0 = ∑ j ∈ range d, M i j * (u j 0 + u j 1) := by
  have z (i : ℕ) : M i i = 0 := by linarith [anti i i]
  obtain ⟨τ, sq, e⟩ : ∃ τ : ℕ → ℝ, (∀ i, τ i ^ 2 = 1) ∧ ∀ i, m_sign (w i) * sign (s i) = τ i :=
    ⟨_, fun _ => by rw [← sq_abs]; simp, fun _ => rfl⟩
  have (i j a b : ℕ) : m_sign (w i + a + (w j + b)) * M i j * sign (s i) * sign (s j) = (-1) ^ (a + b) * M i j * τ i * τ j := by
    simp only [← e, m_sign_eq]; /-> ⊢ (-1) ^ (w i + a + (w j + b)) * M i j * sign (s i) * sign (s j) = (-1) ^ (a + b) * M i j * ((-1) ^ w i * sign (s i)) * ((-1) ^ w j * sign (s j)) -/ ring
  simp only [twisted, ten, ← mul_assoc, e, this]
  obtain rfl | rfl := hd <;> interval_cases i <;> simp [sum_range_succ, m_lt, z, anti 0 1, anti 0 2, anti 1 2] <;> ring_nf <;> simp only [sq] <;> ring

theorem CorEq.reciprocal {M : Mat} {k : ℕ → ℕ → ℕ} {Y Y' : ℕ → ℝ} (h : CorEq d M k Y) (h' : CorEq d M k Y') (anti : ∀ i j, M j i = -M i j) :
    ∑ i ∈ range d, Y (k i 1 / 2) * Y' (k i 1 / 2) = ∑ i ∈ range d, Y (k i 0 / 2) * Y' (k i 0 / 2) := by
  have e (k : ℕ) : Y (k / 2) * Y' (k / 2) = cval Y k * cval Y' k := by rw [cval, cval, mul_mul_mul_comm, ← mul_pow]; /-> ⊢ Y (k / 2) * Y' (k / 2) = (-1 * -1) ^ k * (Y (k / 2) * Y' (k / 2)) -/ simp
  let x (Y : ℕ → ℝ) (i : ℕ) := cval Y (k i 0) + cval Y (k i 1)
  rw [← sub_eq_zero, ← sum_sub_distrib, ← sub_eq_zero.2 (sum_comm (s := range d) (t := range d) (f := fun i j => x Y i / 2 * (M i j * x Y' j))),
    ← sum_sub_distrib]
  --> ⊢ ∑ x ∈ range d, (Y (k x 1 / 2) * Y' (k x 1 / 2) - Y (k x 0 / 2) * Y' (k x 0 / 2)) = ∑ x_1 ∈ range d, (∑ y ∈ range d, x Y x_1 / 2 * (M x_1 y * x Y' y) - ∑ x_2 ∈ range d, x Y x_2 / 2 * (M x_2 x_1 * x Y' x_1))
  refine sum_congr rfl fun i hi => ?_
  --> i : ℕ;  hi : i ∈ range d
  --> ⊢ Y (k i 1 / 2) * Y' (k i 1 / 2) - Y (k i 0 / 2) * Y' (k i 0 / 2) = ∑ y ∈ range d, x Y i / 2 * (M i y * x Y' y) - ∑ x_1 ∈ range d, x Y x_1 / 2 * (M x_1 i * x Y' i)
  have (j : ℕ) : x Y j / 2 * (M j i * x Y' i) = -x Y' i / 2 * (M i j * x Y j) := by rw [anti]; /-> ⊢ x Y j / 2 * (-M i j * x Y' i) = -x Y' i / 2 * (M i j * x Y j) -/ ring
  simp only [e, this, ← mul_sum]
  --> ⊢ cval Y (k i 1) * cval Y' (k i 1) - cval Y (k i 0) * cval Y' (k i 0) = x Y i / 2 * ∑ i_1 ∈ range d, M i i_1 * x Y' i_1 - -x Y' i / 2 * ∑ i_1 ∈ range d, M i i_1 * x Y i_1
  rw [← h i (mem_range.1 hi), ← h' i (mem_range.1 hi)]; /-> ⊢ … = x Y i / 2 * (cval Y' (k i 1) - cval Y' (k i 0)) - -x Y' i / 2 * (cval Y (k i 1) - cval Y (k i 0)) -/ ring

theorem m_flat_spec (h : m_flat e (m_kt k) (m_ka k) = 1) (ne : s ≠ e ∨ m_kt k ≤ e) (hj : j < gdeg s) :
    m_string s k (m_site s j) + (if s < e then m_lt (m_site s 0) (m_ka k) else 0) =
      m_string s k (m_site s 0) + if s < e then m_lt (m_site s j) (m_ka k) else 0 := by
  have := fun a b => (one_ne_zero.ite_eq_left_iff.1 h s a).resolve_left b j hj
  --> this : s < max e (m_kt k) → ¬s < min (e + 1) (m_kt k) → m_lt (m_site s j) (m_ka k) = m_lt (m_site s 0) (m_ka k)
  unfold m_string; /-> ⊢ ((if s < m_kt k then m_lt (m_site s j) (m_ka k) else 0) + …) = (if s < m_kt k then m_lt (m_site s 0) (m_ka k) else 0) + … -/ split_ifs <;> omega

theorem abs_Ex_div_le {W F : (ℕ → Bool) → ℝ} (l : Loc W) (pos : ∀ σ, 0 ≤ W σ) (h : ∀ σ, |F σ| = 1) : |Ex (fun σ => W σ * F σ) / Ex W| ≤ 1 := by
  grw [abs_div, abs_Ex_le_Ex_abs fun σ => W σ * F σ]
  --> ⊢ (Ex fun ω => |W ω * F ω|) / |Ex W| ≤ 1
  simp [h, abs_of_nonneg, pos, Ex_nonneg, div_self_le_one]

theorem abs_stateOf_le {W : (ℕ → Bool) → ℝ} (l : Loc W) (pos : ∀ σ, 0 ≤ W σ) (ℓ : ℕ → ℕ) : |stateOf d ℓ W i j| ≤ 1 := by
  grw [stateOf, abs_mul, twoPt, abs_Ex_div_le l pos (by simp), order]; /-> ⊢ |if i < j ∧ j < d then 1 else if j < i ∧ i < d then -1 else 0| * 1 ≤ 1 -/ split_ifs <;> simp

variable [PlanarFacts]

theorem Source.time_le : m_time S.c' ≤ m_time S.c ∧ m_time S.c ≤ m_nE ∧ 0 < m_time S.c' ∧ m_time S.c ≤ m_time (m_nC - 1) :=
  have := S.hc
  ⟨(cut_mono S.le this).1, (CutFacts.chain _ this).2.1, (CutFacts.chain _ (S.le.trans_lt this)).1, (cut_mono (by omega) (by omega)).1⟩

/-- A change of variables. -/
theorem Source.move (γ : ℕ → ℕ) (s : ℕ) (n₀ : ℕ → ℕ) (n : ℕ → ℕ → ℕ) (n₁ : ℕ → ℕ) (hs : s % 2 = γ (m_kv k) % 2)
    (h₀ : ∀ j < m_cn S.c', n₀ j % 2 = (m_lt (m_csite S.c' j) (m_ka k) + γ (m_csite S.c' j)) % 2)
    (h₁ : ∀ j < m_cn S.c, n₁ j = γ (m_csite S.c j))
    (h : ∀ e < m_time S.c, m_time S.c' ≤ e → ∀ j < gdeg e,
      (n e j + m_string e k (m_site e j) + γ (m_site e j)) % 2 = (n e 0 + m_string e k (m_site e 0) + γ (m_site e 0)) % 2) :
    m_sign s * S.Y k = Ex fun σ => sign (σ (m_kv k)) * S.obs n₀ n n₁ σ := by
  have (σ : ℕ → Bool) (v : ℕ) : sign (flipBy (γ · % 2 ≠ 0) σ v) = m_sign (γ v) * sign (σ v) := by
    unfold m_sign flipBy; /-> ⊢ sign (σ v ^^ (fun x => decide (γ x % 2 ≠ 0)) v) = (if γ v % 2 = 0 then 1 else -1) * sign (σ v) -/ split_ifs with k <;> simp only [ne_eq, k] <;> simp
  rw [← Ex_flipBy _ (γ · % 2 ≠ 0), Y, ← Ex_const_mul, m_sign_congr hs]
  --> ⊢ (Ex fun ω => m_sign (γ (m_kv k)) * (sign (ω (m_kv k)) * S.obs (fun j => m_lt (m_csite S.c' j) (m_ka k)) (fun e j => m_string e k (m_site e j)) (fun x => 0) ω)) = Ex fun σ => sign (flipBy (fun x => decide (γ x % 2 ≠ 0)) σ (m_kv k)) * S.obs n₀ n n₁ (flipBy (fun x => decide (γ x % 2 ≠ 0)) σ)
  simp only [obs, fieldWt, twisted, ten, this, mul_assoc]
  congr! 7 with σ j hj j hj e he
  --> σ : ℕ → Bool;  j : ℕ;  hj : j ∈ range (m_cn S.c')
  --> ⊢ m_sign (m_lt (m_csite S.c' j) (m_ka k)) * (S.y j * sign (σ (m_csite S.c' j))) = m_sign (n₀ j) * (S.y j * (m_sign (γ (m_csite S.c' j)) * sign (σ (m_csite S.c' j))))
  · rw [m_sign_congr (h₀ j (mem_range.1 hj)), m_sign_add]; unfold m_sign; /-> ⊢ (if m_lt (m_csite S.c' j) (m_ka k) % 2 = 0 then 1 else -1) * (S.y j * sign (σ (m_csite S.c' j))) = ((if m_lt (m_csite S.c' j) (m_ka k) % 2 = 0 then 1 else -1) * if γ (m_csite S.c' j) % 2 = 0 then 1 else -1) * (S.y j * ((if γ (m_csite S.c' j) % 2 = 0 then 1 else -1) * sign (σ (m_csite S.c' j)))) -/ split_ifs <;> ring
  --> σ : ℕ → Bool;  j : ℕ;  hj : j ∈ range (m_cn S.c)
  --> ⊢ 1 + m_sign 0 * (S.f j * sign (σ (m_csite S.c j))) = 1 + m_sign (n₁ j) * (S.f j * (m_sign (γ (m_csite S.c j)) * sign (σ (m_csite S.c j))))
  · rw [h₁ j (mem_range.1 hj), m_sign_zero]; unfold m_sign; /-> ⊢ 1 + 1 * (S.f j * sign (σ (m_csite S.c j))) = 1 + (if γ (m_csite S.c j) % 2 = 0 then 1 else -1) * (S.f j * ((if γ (m_csite S.c j) % 2 = 0 then 1 else -1) * sign (σ (m_csite S.c j)))) -/ split_ifs <;> ring
  --> σ : ℕ → Bool;  e : ℕ;  he : e ∈ Ico (m_time S.c') (m_time S.c)
  --> ⊢ 1 + ∑ x ∈ range (gdeg e), ∑ x_1 ∈ range x, m_sign (m_string e k (m_site e x_1) + m_string e k (m_site e x)) * (gmat S.D e x_1 x * (sign (σ (m_site e x_1)) * sign (σ (m_site e x)))) = 1 + ∑ x ∈ range (gdeg e), ∑ x_1 ∈ range x, m_sign (n e x_1 + n e x) * (gmat S.D e x_1 x * (m_sign (γ (m_site e x_1)) * (sign (σ (m_site e x_1)) * (m_sign (γ (m_site e x)) * sign (σ (m_site e x))))))
  congr! 3 with j hj i hi
  --> j : ℕ;  hj : j ∈ range (gdeg e);  i : ℕ;  hi : i ∈ range j
  --> ⊢ m_sign (m_string e k (m_site e i) + m_string e k (m_site e j)) * (gmat S.D e i j * (sign (σ (m_site e i)) * sign (σ (m_site e j)))) = m_sign (n e i + n e j) * (gmat S.D e i j * (m_sign (γ (m_site e i)) * (sign (σ (m_site e i)) * (m_sign (γ (m_site e j)) * sign (σ (m_site e j))))))
  rw [mem_range] at hi hj
  --> hj : j < gdeg e;  hi : i < j
  specialize h e (mem_Ico.1 he).2 (mem_Ico.1 he).1
  --> h : ∀ j < gdeg e, (n e j + m_string e k (m_site e j) + γ (m_site e j)) % 2 = (n e 0 + m_string e k (m_site e 0) + γ (m_site e 0)) % 2
  rw [m_sign_congr (b := n e i + n e j + γ (m_site e i) + γ (m_site e j)) (by have := h j hj; have := h i (hi.trans hj); /-> this✝ : (n e j + m_string e k (m_site e j) + γ (m_site e j)) % 2 = (n e 0 + m_string e k (m_site e 0) + γ (m_site e 0)) % 2;  this : (n e i + m_string e k (m_site e i) + γ (m_site e i)) % 2 = (n e 0 + m_string e k (m_site e 0) + γ (m_site e 0)) % 2  ⊢ … % 2 = (n e i + n e j + γ (m_site e i) + γ (m_site e j)) % 2 -/ omega)]
  --> ⊢ m_sign (n e i + n e j + γ (m_site e i) + γ (m_site e j)) * … = …
  simp only [m_sign_add]; /-> ⊢ m_sign (n e i) * m_sign (n e j) * m_sign (γ (m_site e i)) * m_sign (γ (m_site e j)) * … = m_sign (n e i) * m_sign (n e j) * … -/ ring

theorem Source.sol : Sol S.D (m_time S.c') (m_time S.c) S.Y := fun e lo hi => by
  --> ⊢ CorEq (gdeg e) (gmat S.D e) (m_cor e) S.Y
  have T := S.time_le
  --> T : m_time S.c' ≤ m_time S.c ∧ m_time S.c ≤ m_nE ∧ 0 < m_time S.c' ∧ m_time S.c ≤ m_time (m_nC - 1)
  let a := m_ka (m_base e)
  let w (j : ℕ) := m_string e (m_base e) (m_site e j)
  let n (s j : ℕ) := if s < e then m_lt (m_site s j) a else 0
  let F (u : ℕ → ℕ) := S.obs (fun j => m_lt (m_csite S.c' j) a) (update n e u) fun _ => 0
  have key (b : ℕ) (hb : b < 2) (i : ℕ) (h : i ∈ range (gdeg e)) :
      cval S.Y (m_cor e i b) = Ex fun σ => m_sign (w i) * (sign (σ (m_site e i)) * F (fun j => w j + m_lt j (i + 1 - b)) σ) := by
    have : m_corner e i b (m_cor e i b / 2) = 1 := by interval_cases b <;> simp only [PlanarFacts.corner e (by omega) i (mem_range.1 h)]
    rw [cval]
    --> ⊢ (-1) ^ m_cor e i b * S.Y (m_cor e i b / 2) = …
    generalize m_cor e i b / 2 = k at this
    --> k : ℕ;  this : m_corner e i b k = 1  ⊢ (-1) ^ m_cor e i b * S.Y k = …
    obtain ⟨-, -, v, par, flat, clr, tw⟩ := one_ne_zero.ite_eq_left_iff.1 this
    --> v : m_kv k = m_site e i;  par : m_cor e i b % 2 = m_turn e k i % 2
    --> flat : m_flat e (m_kt k) (m_ka k) = 1;  clr : m_clear e (m_ka k) (m_ka (m_base e)) = 1
    --> tw : ∀ j < m_deg (m_typ e), m_twist e k (i + 1 - b) j = m_twist e k (i + 1 - b) 0
    have early {v : ℕ} (h : m_first v < e) : m_lt v a % 2 = (m_lt v (m_ka k) + m_gauge e (m_ka k) a v) % 2 := by
      clear * - h; grind [m_lt, m_gauge]
    have late {v : ℕ} (hv : v < m_nV) (h : e < m_last v) : m_gauge e (m_ka k) a v = 0 := (one_ne_zero.ite_eq_left_iff.1 clr v hv).resolve_right h.not_ge
    rw [Ex_const_mul, ← v, ← S.move (m_gauge e (m_ka k) a) _ _ _ _ rfl, ← mul_assoc, ← m_sign_add, ← m_sign_eq, m_sign_congr par, v, add_comm]; /-> ⊢ m_sign (m_turn e k i) * S.Y k = m_sign (m_gauge e (m_ka k) a (m_site e i) + w i) * S.Y k -/ rfl
    --> ⊢ ∀ j < m_cn S.c', m_lt (m_csite S.c' j) a % 2 = (m_lt (m_csite S.c' j) (m_ka k) + m_gauge e (m_ka k) a (m_csite S.c' j)) % 2
    · exact fun j hj => early ((csite_live (S.le.trans_lt S.hc) hj).2.1.trans_le lo)
    --> ⊢ ∀ j < m_cn S.c, 0 = m_gauge e (m_ka k) a (m_csite S.c j)
    · exact fun j hj => (late (csite_live S.hc hj).1 (hi.trans_le (csite_live S.hc hj).2.2)).symm
    --> ⊢ ∀ e_1 < m_time S.c, m_time S.c' ≤ e_1 → ∀ j < gdeg e_1, (update n e (fun j => w j + m_lt j (i + 1 - b)) e_1 j + m_string e_1 k (m_site e_1 j) + m_gauge e (m_ka k) a (m_site e_1 j)) % 2 = (update n e (fun j => w j + m_lt j (i + 1 - b)) e_1 0 + m_string e_1 k (m_site e_1 0) + m_gauge e (m_ka k) a (m_site e_1 0)) % 2
    intro s hs _ j hj
    --> s : ℕ;  hs : s < m_time S.c;  a✝ : m_time S.c' ≤ s;  j : ℕ;  hj : j < gdeg s
    --> ⊢ (update n e (fun j => w j + m_lt j (i + 1 - b)) s j + m_string s k (m_site s j) + m_gauge e (m_ka k) a (m_site s j)) % 2 = (update n e (fun j => w j + m_lt j (i + 1 - b)) s 0 + m_string s k (m_site s 0) + m_gauge e (m_ka k) a (m_site s 0)) % 2
    obtain rfl | ne := eq_or_ne s e
    --> lo : m_time S.c' ≤ s;  hi : s < m_time S.c;  h : i ∈ range (gdeg s);  this : m_corner s i b k = 1
    --> v : m_kv k = m_site s i;  par : m_cor s i b % 2 = m_turn s k i % 2
    --> flat : m_flat s (m_kt k) (m_ka k) = 1;  clr : m_clear s (m_ka k) (m_ka (m_base s)) = 1
    --> tw : ∀ j < m_deg (m_typ s), m_twist s k (i + 1 - b) j = m_twist s k (i + 1 - b) 0
    --> early : ∀ {v : ℕ}, m_first v < s → m_lt v a % 2 = (m_lt v (m_ka k) + m_gauge s (m_ka k) a v) % 2
    --> late : ∀ {v : ℕ}, v < m_nV → s < m_last v → m_gauge s (m_ka k) a v = 0
    --> ⊢ (update n s (fun j => w j + m_lt j (i + 1 - b)) s j + m_string s k (m_site s j) + m_gauge s (m_ka k) a (m_site s j)) % 2 = (update n s (fun j => w j + m_lt j (i + 1 - b)) s 0 + m_string s k (m_site s 0) + m_gauge s (m_ka k) a (m_site s 0)) % 2
    · have := tw j hj
      --> this : m_twist s k (i + 1 - b) j = m_twist s k (i + 1 - b) 0
      simp only [update_self, m_twist, m_turn, w, a] at this ⊢; omega
    --> ne : s ≠ e
    have := m_flat_spec flat (.inl ne) hj
    --> this : (m_string s k (m_site s j) + if s < e then m_lt (m_site s 0) (m_ka k) else 0) = m_string s k (m_site s 0) + if s < e then m_lt (m_site s j) (m_ka k) else 0
    have p := PlanarFacts.site s (by omega) j hj
    --> p : m_site s j < m_nV ∧ m_first (m_site s j) ≤ s ∧ s ≤ m_last (m_site s j)
    have q := PlanarFacts.site s (by omega) 0 hj.pos
    --> q : m_site s 0 < m_nV ∧ m_first (m_site s 0) ≤ s ∧ s ≤ m_last (m_site s 0)
    simp only [update_of_ne ne, n]
    --> ⊢ ((if s < e then m_lt (m_site s j) a else 0) + m_string s k (m_site s j) + m_gauge e (m_ka k) a (m_site s j)) % 2 = ((if s < e then m_lt (m_site s 0) a else 0) + m_string s k (m_site s 0) + m_gauge e (m_ka k) a (m_site s 0)) % 2
    split_ifs at this ⊢ with lt
    --> lt : s < e
    --> this : m_string s k (m_site s j) + m_lt (m_site s 0) (m_ka k) = m_string s k (m_site s 0) + m_lt (m_site s j) (m_ka k)
    --> ⊢ (m_lt (m_site s j) a + m_string s k (m_site s j) + m_gauge e (m_ka k) a (m_site s j)) % 2 = (m_lt (m_site s 0) a + m_string s k (m_site s 0) + m_gauge e (m_ka k) a (m_site s 0)) % 2
    · have := early (p.2.1.trans_lt lt); have := early (q.2.1.trans_lt lt); /-> this✝ : m_lt (m_site s j) a % 2 = (m_lt (m_site s j) (m_ka k) + m_gauge e (m_ka k) a (m_site s j)) % 2;  this : m_lt (m_site s 0) a % 2 = (m_lt (m_site s 0) (m_ka k) + m_gauge e (m_ka k) a (m_site s 0)) % 2 -/ omega
    --> lt : ¬s < e;  this : m_string s k (m_site s j) + 0 = m_string s k (m_site s 0) + 0
    --> ⊢ (0 + m_string s k (m_site s j) + m_gauge e (m_ka k) a (m_site s j)) % 2 = (0 + m_string s k (m_site s 0) + m_gauge e (m_ka k) a (m_site s 0)) % 2
    · rw [late p.1, late q.1] <;> omega
  intro i h
  --> i : ℕ;  h : i < gdeg e
  --> ⊢ cval S.Y (m_cor e i 1) - cval S.Y (m_cor e i 0) = ∑ j ∈ range (gdeg e), gmat S.D e i j * (cval S.Y (m_cor e j 0) + cval S.Y (m_cor e j 1))
  rw [sum_congr rfl fun j hj => by rw [key 0 two_pos j hj, key 1 one_lt_two j hj, ← Ex_add (by unfold F; fun_prop) (by unfold F; fun_prop), ← Ex_const_mul],
    key 0 two_pos i (by simpa), key 1 one_lt_two i (by simpa)]
  unfold F
  rw [← Ex_sum, ← Ex_sub]
  refine Ex_congr fun σ => ?_
  --> σ : ℕ → Bool  ⊢ (long)
  simp only [obs, apply_update fun e n => twisted (gdeg e) (gmat S.D e) n fun j => σ (m_site e j), prod_update_of_mem (mem_Ico.2 ⟨lo, hi⟩),
    mul_left_comm (fieldWt ..) (twisted ..), mul_left_comm (_ + _) (twisted ..)]
  exact twisted_eq (by have := ModelFacts.typ e; unfold gdeg m_deg; split_ifs <;> omega) (m_mat_anti _ _) w (fun j => σ (m_site e j)) _ h

theorem m_wire_eq (hc : c < m_nC) (hi : i < m_cn c) (hb : b < 2) : m_wire c i b (m_ck c i b) = 1 := by
  interval_cases b <;> simp only [PlanarFacts.wire c hc i hi]

theorem cutU_eq : cutU c f i = f (m_ck c i 0) ∧ cutV c f i = -f (m_ck c i 1) := by simp [cutU, cutV, cval, m_ccor, Nat.mul_add_div, pow_succ]

theorem Source.outer (hi : i < m_cn S.c) : S.z i - S.z (i + 1) = 2 * S.f i * (cutU S.c S.Y i + cutV S.c S.Y i) ∧
    cutV S.c S.Y i - cutU S.c S.Y i = -S.f i * (S.z i + S.z (i + 1)) / 2 := by
  have key (b : ℕ) (hb : b < 2) : m_sign b * S.Y (m_ck S.c i b) =
      Ex fun σ => sign (σ (m_csite S.c i)) * S.obs (fun _ => 0) (fun _ _ => 0) (m_lt · (i + b)) σ := by
    obtain ⟨-, v, le, flat, lt⟩ := one_ne_zero.ite_eq_left_iff.1 (m_wire_eq S.hc hi hb)
    --> v : m_kv (m_ck S.c i b) = m_csite S.c i;  le : m_kt (m_ck S.c i b) ≤ m_time S.c
    --> flat : m_flat (m_time S.c) (m_kt (m_ck S.c i b)) (m_ka (m_ck S.c i b)) = 1
    --> lt : ∀ j < m_cn S.c, m_lt (m_csite S.c j) (m_ka (m_ck S.c i b)) = m_lt j (i + b)
    rw [← v]
    --> ⊢ m_sign b * S.Y (m_ck S.c i b) = Ex fun σ => sign (σ (m_kv (m_ck S.c i b))) * …
    refine S.move (m_lt · _) _ _ _ _ ?_ (fun _ _ => ?_) (lt · · |>.symm) fun e he _ j hj => ?_
    --> ⊢ b % 2 = m_lt (m_kv (m_ck S.c i b)) (m_ka (m_ck S.c i b)) % 2
    · rw [v, lt i hi, m_lt]; /-> ⊢ b % 2 = (if i < i + b then 1 else 0) % 2 -/ split_ifs <;> omega
    --> x✝ : x✝¹ < m_cn S.c'
    --> ⊢ 0 % 2 = (m_lt (m_csite S.c' x✝¹) (m_ka (m_ck S.c i b)) + m_lt (m_csite S.c' x✝¹) (m_ka (m_ck S.c i b))) % 2
    · omega
    --> e : ℕ;  he : e < m_time S.c;  x✝ : m_time S.c' ≤ e;  j : ℕ;  hj : j < gdeg e
    --> ⊢ (0 + m_string e (m_ck S.c i b) (m_site e j) + m_lt (m_site e j) (m_ka (m_ck S.c i b))) % 2 = (0 + m_string e (m_ck S.c i b) (m_site e 0) + m_lt (m_site e 0) (m_ka (m_ck S.c i b))) % 2
    · have := m_flat_spec flat (.inr le) hj
      --> this : (m_string e (m_ck S.c i b) (m_site e j) + if e < m_time S.c then m_lt (m_site e 0) (m_ka (m_ck S.c i b)) else 0) = m_string e (m_ck S.c i b) (m_site e 0) + if e < m_time S.c then m_lt (m_site e j) (m_ka (m_ck S.c i b)) else 0
      simp only [if_pos he] at this; /-> this : m_string e (m_ck S.c i b) (m_site e j) + m_lt (m_site e 0) (m_ka (m_ck S.c i b)) = m_string e (m_ck S.c i b) (m_site e 0) + m_lt (m_site e j) (m_ka (m_ck S.c i b)) -/ omega
  --> key : ∀ b < 2, m_sign b * S.Y (m_ck S.c i b) = Ex fun σ => sign (σ (m_csite S.c i)) * S.obs (fun x => 0) (fun x x_1 => 0) (fun x => m_lt x (i + b)) σ
  rw [cutU_eq.1, cutU_eq.2, ← one_mul (S.Y (m_ck _ _ 0)), ← neg_one_mul, ← m_sign_one, ← m_sign_zero, key 0 two_pos, key 1 one_lt_two]
  simp (disch := fun_prop) only [z, ← Ex_const_mul, ← Ex_div, add_Ex, sub_Ex]
  have (σ : ℕ → Bool) : ∏ j ∈ (range (m_cn S.c)).erase i, (1 + m_sign (m_lt j (i + 1)) * S.f j * sign (σ (m_csite S.c j))) = _ :=
    prod_congr rfl fun j hj => by rw [show m_lt j (i + 1) = m_lt j i from if_congr (by have := ne_of_mem_erase hj; omega) rfl rfl]
  --> this : ∀ (σ : ℕ → Bool), ∏ j ∈ (range (m_cn S.c)).erase i, (1 + m_sign (m_lt j (i + 1)) * S.f j * sign (σ (m_csite S.c j))) = ∏ j ∈ (range (m_cn S.c)).erase i, (1 + m_sign (m_lt j i) * S.f j * sign (σ (m_csite S.c j)))
  --> ⊢ (long)
  constructor <;> refine Ex_congr fun σ => ?_ <;> simp only [obs, fieldWt, ← mul_prod_erase _ _ (mem_range.2 hi), this] <;> cases σ (m_csite S.c i) <;> simp [m_lt] <;> ring

theorem Source.inner (hi : i < m_cn S.c') (hb : b < 2) : S.Y (m_ck S.c' i b) =
    S.g * Ex (fun σ => ringWt S.D S.c' S.c S.f σ * sign (σ (m_csite S.c' i))) +
      ∑ j ∈ range (m_cn S.c'), m_sign (m_lt j (i + b)) * S.y j * twoPt (m_csite S.c') (ringWt S.D S.c' S.c S.f) i j := by
  obtain ⟨-, v, le, -, lt⟩ := one_ne_zero.ite_eq_left_iff.1 (m_wire_eq (S.le.trans_lt S.hc) hi hb)
  --> v : m_kv (m_ck S.c' i b) = m_csite S.c' i;  le : m_kt (m_ck S.c' i b) ≤ m_time S.c'
  --> lt : ∀ j < m_cn S.c', m_lt (m_csite S.c' j) (m_ka (m_ck S.c' i b)) = m_lt j (i + b)
  rw [← one_mul (S.Y _), ← m_sign_zero, S.move (fun _ => 0) 0 (m_lt · (i + b)) (fun _ _ => 0) _ rfl (fun j hj => lt j hj ▸ rfl) (fun _ _ => rfl)
    fun e _ he => by simp [m_string, (le.trans he).not_gt]]
  --> ⊢ (Ex fun σ => sign (σ (m_kv (m_ck S.c' i b))) * S.obs (fun x => m_lt x (i + b)) (fun x x_1 => 0) (fun x => 0) σ) = …
  simp only [twoPt, ← Ex_const_mul, v]
  --> ⊢ (Ex fun σ => sign (σ (m_csite S.c' i)) * …) = (Ex fun ω => S.g * (ringWt S.D S.c' S.c S.f ω * sign (ω (m_csite S.c' i)))) + ∑ j ∈ range (m_cn S.c'), Ex fun ω => m_sign (m_lt j (i + b)) * S.y j * (ringWt S.D S.c' S.c S.f ω * (sign (ω (m_csite S.c' i)) * sign (ω (m_csite S.c' j))))
  rw [← Ex_sum, ← Ex_add]
  --> ⊢ … = Ex fun ω => … + ∑ k ∈ range (m_cn S.c'), m_sign (m_lt k (i + b)) * S.y k * (ringWt S.D S.c' S.c S.f ω * (sign (ω (m_csite S.c' i)) * sign (ω (m_csite S.c' k))))
  simp only [obs, twisted, add_zero, m_sign_zero, one_mul, add_mul, mul_add, sum_mul, mul_sum, ringWt, weight, fac]
  congr! 3; ring; congr! 1; /-> x✝¹ : ℕ → Bool;  a✝ : x✝ ∈ range (m_cn S.c')  ⊢ (long) -/ ring

theorem Source.ends (hb : ∀ j < m_cn S.c, m_lt j i = b) : S.z i = 2 * (S.g * Ex (ringWt S.D S.c' S.c S.f) +
    m_sign b * ∑ j ∈ range (m_cn S.c'), S.y j * Ex fun σ => ringWt S.D S.c' S.c S.f σ * sign (σ (m_csite S.c' j))) := by
  simp only [← Ex_const_mul]
  --> ⊢ S.z i = 2 * ((Ex fun ω => S.g * ringWt S.D S.c' S.c S.f ω) + m_sign b * ∑ x ∈ range (m_cn S.c'), Ex fun ω => S.y x * (ringWt S.D S.c' S.c S.f ω * sign (ω (m_csite S.c' x))))
  rw [z, ← Ex_sum, ← Ex_const_mul (m_sign b), ← Ex_add, ← Ex_flipBy _ fun _ => b % 2 = 1]
  --> ⊢ (2 * Ex fun σ => S.obs (fun x => 0) (fun x x_1 => 0) (fun x => m_lt x i) (flipBy (fun x => decide (b % 2 = 1)) σ)) = 2 * Ex fun ω => S.g * ringWt S.D S.c' S.c S.f ω + m_sign b * ∑ k ∈ range (m_cn S.c'), S.y k * (ringWt S.D S.c' S.c S.f ω * sign (ω (m_csite S.c' k)))
  congr! 3 with σ
  --> σ : ℕ → Bool
  --> ⊢ … = S.g * ringWt S.D S.c' S.c S.f σ + m_sign b * ∑ k ∈ range (m_cn S.c'), S.y k * (ringWt S.D S.c' S.c S.f σ * sign (σ (m_csite S.c' k)))
  rw [obs, fieldWt, prod_congr rfl fun j hj => by rw [hb j (mem_range.1 hj)]]
  --> ⊢ (S.g + ∑ j ∈ range (m_cn S.c'), m_sign 0 * S.y j * sign (flipBy (fun x => decide (b % 2 = 1)) σ (m_csite S.c' j))) * ((∏ j ∈ range (m_cn S.c), (1 + m_sign b * S.f j * sign (flipBy (fun x => decide (b % 2 = 1)) σ (m_csite S.c j)))) * ∏ e ∈ Ico (m_time S.c') (m_time S.c), twisted (gdeg e) (gmat S.D e) (fun x => 0) fun j => flipBy (fun x => decide (b % 2 = 1)) σ (m_site e j)) = …
  simp only [mul_left_comm _ (ringWt ..), ← mul_sum]
  --> ⊢ … = S.g * ringWt S.D S.c' S.c S.f σ + ringWt S.D S.c' S.c S.f σ * (m_sign b * ∑ i ∈ range (m_cn S.c'), S.y i * sign (σ (m_csite S.c' i)))
  obtain e | e := b.mod_two_eq_zero_or_one <;> simp [flipBy, m_sign, e, twisted, ringWt, fieldWt, weight, fac, ten_not] <;> ring

theorem Sol.reciprocal {Y Y' : ℕ → ℝ} (h : Sol D (m_time c') (m_time c) Y) (h' : Sol D (m_time c') (m_time c) Y') (hc : c < m_nC) (le : c' ≤ c) :
    let Q c := ∑ i ∈ range (m_cn c), (cutV c Y i * cutV c Y' i - cutU c Y i * cutU c Y' i); Q c' = Q c := by
  let φ (k : ℕ) := Y k * Y' k
  have pick {n : ℕ} {g : ℕ → ℕ} (h : ∀ i < n, g i < m_nK) : ∑ k ∈ range m_nK, (∑ i ∈ range n, m_eq (g i) k) • φ k = ∑ i ∈ range n, φ (g i) := by
    simp only [sum_smul, sum_comm (s := range m_nK)]
    --> ⊢ ∑ y ∈ range n, ∑ x ∈ range m_nK, m_eq (g y) x • φ x = ∑ i ∈ range n, φ (g i)
    exact sum_congr rfl fun i hi => by simp [m_eq, h i (mem_range.1 hi)]
  have key {c : ℕ} (hc : c < m_nC) {b : ℕ} (hb : b < 2) : ∑ i ∈ range (m_cn c), φ (m_ck c i b) =
      ∑ k ∈ range m_nK, m_count c 1 k • φ k - ∑ e ∈ range (m_time c), ∑ i ∈ range (gdeg e), φ (m_cor e i b / 2) := by
    have C (e : ℕ) (he : e ∈ range (m_time c)) (i : ℕ) (hi : i < gdeg e) := one_ne_zero.ite_eq_left_iff.1 (show m_corner e i b (m_cor e i b / 2) = 1 by
      interval_cases b <;> simp only [PlanarFacts.corner e ((mem_range.1 he).trans_le (cut_mono (by omega) (by omega)).1) i hi])
    --> C : ∀ e ∈ range (m_time c), ∀ i < gdeg e, m_cor e i b / 2 < m_nK ∧ m_own (m_cor e i b / 2) b = e ∧ m_kv (m_cor e i b / 2) = m_site e i ∧ m_cor e i b % 2 = m_turn e (m_cor e i b / 2) i % 2 ∧ m_flat e (m_kt (m_cor e i b / 2)) (m_ka (m_cor e i b / 2)) = 1 ∧ m_clear e (m_ka (m_cor e i b / 2)) (m_ka (m_base e)) = 1 ∧ ∀ j < m_deg (m_typ e), m_twist e (m_cor e i b / 2) (i + 1 - b) j = m_twist e (m_cor e i b / 2) (i + 1 - b) 0
    rw [eq_sub_iff_add_eq, ← pick fun i hi => (one_ne_zero.ite_eq_left_iff.1 (m_wire_eq hc hi hb)).1,
      ← sum_congr rfl fun e he => pick (C e he · · |>.1), sum_comm, ← sum_add_distrib]
    --> ⊢ ∑ x ∈ range m_nK, ((∑ i ∈ range (m_cn c), m_eq (m_ck c i b) x) • φ x + ∑ x_1 ∈ range (m_time c), (∑ i ∈ range (gdeg x_1), m_eq (m_cor x_1 i b / 2) x) • φ x) = …
    refine sum_congr rfl fun k hk => ?_
    --> k : ℕ;  hk : k ∈ range m_nK
    --> ⊢ (∑ i ∈ range (m_cn c), m_eq (m_ck c i b) k) • φ k + ∑ x ∈ range (m_time c), (∑ i ∈ range (gdeg x), m_eq (m_cor x i b / 2) k) • φ k = m_count c 1 k • φ k
    rw [← sum_smul, ← add_smul, show m_count c 1 k = m_count c b k by interval_cases b <;> simp only [PlanarFacts.count c hc k (mem_range.1 hk)], m_count]
    --> ⊢ (∑ i ∈ range (m_cn c), m_eq (m_ck c i b) k + ∑ i ∈ range (m_time c), ∑ i_1 ∈ range (gdeg i), m_eq (m_cor i i_1 b / 2) k) • φ k = (∑ i ∈ range (m_cn c), m_eq (m_ck c i b) k + if m_own k b < m_time c then m_owns (m_own k b) b k else 0) • φ k
    simp only [← mem_range (n := m_time c), ← sum_ite_eq _ _ (m_owns · b k)]
    --> ⊢ … = (… + ∑ x ∈ range (m_time c), if m_own k b = x then m_owns x b k else 0) • φ k
    congr! 3 with e he
    --> e : ℕ;  he : e ∈ range (m_time c)
    --> ⊢ ∑ i ∈ range (gdeg e), m_eq (m_cor e i b / 2) k = if m_own k b = e then m_owns e b k else 0
    exact (left_eq_ite_iff (x := m_owns e b k)).2 fun ne => sum_eq_zero fun i hi => if_neg fun eq => ne (by rw [← eq, (C e he i (mem_range.1 hi)).2.1])
  simp only [φ] at key
  --> key : ∀ {c : ℕ}, c < m_nC → ∀ {b : ℕ}, b < 2 → ∑ x ∈ range (m_cn c), Y (m_ck c x b) * Y' (m_ck c x b) = ∑ x ∈ range m_nK, m_count c 1 x • (Y x * Y' x) - ∑ x ∈ range (m_time c), ∑ x_1 ∈ range (gdeg x), Y (m_cor x x_1 b / 2) * Y' (m_cor x x_1 b / 2)
  simp only [cutU_eq, neg_mul_neg, sum_sub_distrib, key, hc, le.trans_lt hc, two_pos, one_lt_two, ← sum_range_add_sum_Ico _ (cut_mono le hc).1]
  linarith [sum_congr rfl fun e he => (mem_Ico.1 he).elim fun a b => (h e a b).reciprocal (h' e a b) (m_mat_anti _ _)]

theorem ringWt_pos (hc : c < m_nC) (hf : ∀ i < m_cn c, |f i| ≤ 1) (D : Dis) (c' : ℕ) : (∀ σ, 0 ≤ ringWt D c' c f σ) ∧ 0 < Ex (ringWt D c' c f) := by
  have (σ : ℕ → Bool) : 0 ≤ ringWt D c' c f σ := mul_nonneg
    (prod_nonneg fun i hi => neg_le_iff_add_nonneg'.1 (neg_le_of_abs_le (by simpa using hf i (mem_range.1 hi)))) (weight_pos ..).le
  refine ⟨this, Ex_pos_of_nonneg loc_ringWt this (fun v => 0 ≤ f (m_root c v)) (mul_pos (prod_pos fun i hi => ?_) (weight_pos ..))⟩
  --> i : ℕ;  hi : i ∈ range (m_cn c)
  --> ⊢ 0 < 1 + f i * sign ((fun v => decide (0 ≤ f (m_root c v))) (m_csite c i))
  simp only [root_csite hc (mem_range.1 hi), sign, decide_eq_true_eq]; /-> ⊢ 0 < 1 + f i * if 0 ≤ f i then 1 else -1 -/ split_ifs <;> linarith

theorem annulus (hc : c < m_nC) (le : c' ≤ c) (hf : ∀ i < m_cn c, |f i| ≤ 1) (D : Dis) :
    ∃ m, Annulus D c' c f m (-stateOf (m_cn c') (m_csite c') (ringWt D c' c f)) := by
  obtain ⟨pos, Z⟩ := ringWt_pos hc hf D c'
  --> pos : ∀ (σ : ℕ → Bool), 0 ≤ ringWt D c' c f σ;  Z : 0 < Ex (ringWt D c' c f)
  refine ⟨_, fun i j => congrArg _ (stateOf_anti ..), fun i => abs_Ex_div_le (F := fun σ => sign (σ (m_csite c' i))) loc_ringWt pos (by simp),
    fun i j => (abs_neg _).trans_le (abs_stateOf_le loc_ringWt pos _), fun g y => ?_⟩
  --> g : ℝ;  y : ℕ → ℝ  ⊢ (long)
  let S : Source := ⟨D, c', c, hc, le, f, g / Ex (ringWt D c' c f) / 2, (y · / Ex (ringWt D c' c f) / 2)⟩
  refine ⟨S.Y, S.z, S.sol, fun _ => S.outer, (S.ends (b := 0) fun _ _ => rfl).trans ?_, (S.ends fun _ => (if_pos ·)).trans ?_, fun i hi => ?_⟩
  --> ⊢ 2 * (S.g * Ex (ringWt S.D S.c' S.c S.f) + m_sign 0 * ∑ j ∈ range (m_cn S.c'), S.y j * Ex fun σ => ringWt S.D S.c' S.c S.f σ * sign (σ (m_csite S.c' j))) = g + ∑ i ∈ range (m_cn c'), (Ex fun σ => ringWt D c' c f σ * sign (σ (m_csite c' i))) / Ex (ringWt D c' c f) * y i
  iterate 2
    simp only [S, mul_add, sub_eq_add_neg, ← sum_neg_distrib, mul_sum, m_sign_zero, m_sign_one]
    exact congrArg₂ _ (by field_simp) (sum_congr rfl fun _ _ => by ring)
  --> i : ℕ;  hi : i < m_cn c'
  --> ⊢ cutU c' S.Y i + cutV c' S.Y i = y i ∧ cutV c' S.Y i - cutU c' S.Y i = ∑ j ∈ range (m_cn c'), … i j * y j - g * ((Ex fun σ => ringWt D c' c f σ * sign (σ (m_csite c' i))) / Ex (ringWt D c' c f))
  rw [cutU_eq.1, cutU_eq.2, S.inner hi two_pos, S.inner hi one_lt_two, ← sub_eq_add_neg, add_sub_add_left_eq_sub, ← sum_sub_distrib,
    ← neg_add', add_add_add_comm, ← sum_add_distrib, neg_add_rev, ← sum_neg_distrib, sum_eq_single_of_mem i (mem_range.2 hi)]
  · refine ⟨by simp [m_lt, twoPt, S]; field_simp; ring, ?_⟩
    --> ⊢ ∑ x ∈ range (m_cn S.c'), -(m_sign (m_lt x (i + 1)) * S.y x * twoPt (m_csite S.c') (ringWt S.D S.c' S.c S.f) i x + m_sign (m_lt x (i + 0)) * S.y x * twoPt (m_csite S.c') (ringWt S.D S.c' S.c S.f) i x) + -((S.g * Ex fun σ => ringWt S.D S.c' S.c S.f σ * sign (σ (m_csite S.c' i))) + S.g * Ex fun σ => ringWt S.D S.c' S.c S.f σ * sign (σ (m_csite S.c' i))) = …
    rw [← sub_eq_add_neg]
    refine congrArg₂ _ (sum_congr rfl fun j hj => ?_) (by simp only [S]; /-> ⊢ ((g / Ex (ringWt D c' c f) / 2 * Ex …) + g / Ex (ringWt D c' c f) / 2 * Ex fun σ => ringWt D c' c f σ * sign (σ (m_csite c' i))) = g * ((Ex fun σ => ringWt D c' c f σ * sign (σ (m_csite c' i))) / Ex (ringWt D c' c f)) -/ ring)
    --> j : ℕ;  hj : j ∈ range (m_cn c')
    --> ⊢ -(m_sign (m_lt j (i + 1)) * S.y j * twoPt (m_csite S.c') (ringWt S.D S.c' S.c S.f) i j + m_sign (m_lt j (i + 0)) * S.y j * twoPt (m_csite S.c') (ringWt S.D S.c' S.c S.f) i j) = …
    rw [mem_range] at hj
    --> hj : j < m_cn c'
    simp only [S, Pi.neg_apply, stateOf, order, m_lt, apply_ite m_sign, m_sign_zero, m_sign_one] at hj ⊢
    --> ⊢ -((if j < i + 1 then -1 else 1) * (y j / Ex (ringWt D c' c f) / 2) * twoPt (m_csite c') (ringWt D c' c f) i j + (if j < i + 0 then -1 else 1) * (y j / Ex (ringWt D c' c f) / 2) * twoPt (m_csite c') (ringWt D c' c f) i j) = -((if i < j ∧ j < m_cn c' then 1 else if j < i ∧ i < m_cn c' then -1 else 0) * (twoPt (m_csite c') (ringWt D c' c f) i j / Ex (ringWt D c' c f))) * y j
    split_ifs <;> first | omega | ring
  --> ⊢ ∀ b ∈ range (m_cn c'), b ≠ i → m_sign (m_lt b (i + 0)) * S.y b * twoPt (m_csite S.c') (ringWt S.D S.c' S.c S.f) i b - m_sign (m_lt b (i + 1)) * S.y b * twoPt (m_csite S.c') (ringWt S.D S.c' S.c S.f) i b = 0
  · exact fun j _ ne => by rw [show m_lt j (i + 1) = m_lt j i from if_congr (by omega) rfl rfl]; /-> j : ℕ;  x✝ : j ∈ range (m_cn c');  ne : j ≠ i  ⊢ m_sign (m_lt j (i + 0)) * S.y j * twoPt (m_csite S.c') (ringWt S.D S.c' S.c S.f) i j - m_sign (m_lt j i) * S.y j * twoPt (m_csite S.c') (ringWt S.D S.c' S.c S.f) i j = 0 -/ simp

theorem Outside.fermi {O : (ℕ → Bool) → ℝ} (H : Outside O) (D : Dis) : Fermi D (legState O D) := fun c hc c' le h hh => by
  --> ⊢ Enc (legState O D) fun Y => Sol D 1 (m_time c') Y ∧ ∃ f m K, (∀ i < m_cn c, |f i| = h i) ∧ Annulus D c' c f m K ∧ CorEq (m_cn c') K (m_ccor c') Y
  obtain ⟨μ, hμ, Z, hZ, eq⟩ := H.mixture hc hh D
  --> μ : ℕ → ℝ;  hμ : IsLaw (2 ^ m_cn c) μ;  Z : ℝ;  hZ : Z > 0
  --> eq : ∀ (D_1 : Dis), Dis.Agree (range (m_nv c)) D_1 D → ∀ (F : (ℕ → Bool) → ℝ), Loc F → (∀ (σ τ : ℕ → Bool), (∀ i < 4, σ (m_site 0 i) = τ (m_site 0 i)) → F σ = F τ) → (∑ k ∈ range (2 ^ m_cn c), μ k * Ex fun σ => fieldWt c (fun i => sign (k.testBit i) * h i) σ * weight (range (m_time c)) D_1 σ * F σ) = Z * Ex fun σ => O σ * weight (range m_nE) D_1 σ * F σ
  obtain ⟨-, t1, -, -, four, legs⟩ := CutFacts.zero
  --> t1 : m_time 0 = 1;  four : m_cn 0 = 4;  legs : ∀ i < 4, m_csite 0 i = m_site 0 i
  have T := (cut_mono c'.zero_le (le.trans_lt hc)).1
  --> T : m_time 0 ≤ m_time c'
  have T' := (cut_mono le hc).1
  --> T' : m_time c' ≤ m_time c
  let f (k i : ℕ) := sign (k.testBit i) * h i
  have hf (k i : ℕ) (hi : i < m_cn c) : |f k i| = h i := by simpa [f] using (m_field_mem c i).1.le.trans (hh i hi).1
  have one (k i : ℕ) (hi : i < m_cn c) := (hf k i hi).trans_le (hh i hi).2
  --> one : ∀ (k i : ℕ), i < m_cn c → |f k i| ≤ 1
  have (k : ℕ) (σ : ℕ → Bool) : fieldWt c (fun i => sign (k.testBit i) * h i) σ * weight (range (m_time c)) D σ = ringWt D 0 c (f k) σ := by
    rw [weight, ← prod_range_mul_prod_Ico _ (T.trans T')]; /-> ⊢ … * ((∏ k ∈ range (m_time 0), fac D k σ) * ∏ k ∈ Ico (m_time 0) (m_time c), fac D k σ) = ringWt D 0 c (f k) σ -/ simp [t1, ringWt, weight, f]
  specialize eq D .rfl
  --> eq : ∀ (F : (ℕ → Bool) → ℝ), Loc F → … → (∑ k ∈ range (2 ^ m_cn c), μ k * Ex fun σ => … * weight (range (m_time c)) D σ * F σ) = Z * Ex fun σ => O σ * weight (range m_nE) D σ * F σ
  simp only [this] at eq
  --> eq : ∀ (F : (ℕ → Bool) → ℝ), Loc F → … → (∑ x ∈ range (2 ^ m_cn c), μ x * Ex fun σ => ringWt D 0 c (f x) σ * F σ) = …
  have tot := eq (fun _ => 1) (.const _) fun _ _ _ => rfl
  --> tot : (∑ x ∈ range (2 ^ m_cn c), μ x * Ex fun σ => ringWt D 0 c (f x) σ * 1) = Z * Ex fun σ => O σ * weight (range m_nE) D σ * 1
  simp only [mul_one] at tot
  --> tot : (∑ x ∈ range (2 ^ m_cn c), μ x * Ex fun σ => ringWt D 0 c (f x) σ) = Z * Ex fun σ => O σ * weight (range m_nE) D σ
  have pos (k : ℕ) := ringWt_pos hc (one k) D 0
  --> pos : ∀ (k : ℕ), (∀ (σ : ℕ → Bool), 0 ≤ ringWt D 0 c (f k) σ) ∧ 0 < Ex (ringWt D 0 c (f k))
  refine Set.mem_of_eq_of_mem (funext₂ fun i j => ?_) (centerMass_mem_convexHull _ (z := fun k => stateOf 4 (m_csite 0) (ringWt D 0 c (f k)))
    (fun k _ => mul_nonneg (hμ.1 k) (pos k).2.le) (tot.ge.trans_lt' (mul_pos hZ (Ex_pos (fun σ => mul_pos (H.pos σ) (weight_pos ..))
      (by have := H.loc; fun_prop)))) fun k _ => ⟨fun i j => ⟨stateOf_anti .., abs_stateOf_le loc_ringWt (pos k).1 _⟩, fun y => ?_⟩)
  --> i j : ℕ
  --> ⊢ legState O D i j = (range (2 ^ m_cn c)).centerMass (fun k => μ k * Ex (ringWt D 0 c (f k))) (fun k => stateOf 4 (m_csite 0) (ringWt D 0 c (f k))) i j
  · simp only [centerMass, tot, Pi.smul_apply, Finset.sum_apply, smul_eq_mul, legState, stateOf]
    --> ⊢ order 4 i j * (twoPt (m_site 0) (fun σ => O σ * weight (range m_nE) D σ) i j / Ex fun σ => O σ * weight (range m_nE) D σ) = (Z * Ex fun σ => O σ * weight (range m_nE) D σ)⁻¹ * ∑ c_1 ∈ range (2 ^ m_cn c), μ c_1 * Ex (ringWt D 0 c (f c_1)) * (order 4 i j * (twoPt (m_csite 0) (ringWt D 0 c (f c_1)) i j / Ex (ringWt D 0 c (f c_1))))
    by_cases k : i < 4 ∧ j < 4
    --> k : i < 4 ∧ j < 4
    · rw [← mul_div_mul_left _ _ hZ.ne', twoPt, ← eq _ (by fun_prop) fun _ _ e => by rw [e i k.1, e j k.2]]
      --> ⊢ order 4 i j * ((∑ x ∈ range (2 ^ m_cn c), μ x * Ex fun σ => ringWt D 0 c (f x) σ * (sign (σ (m_site 0 i)) * sign (σ (m_site 0 j)))) / …) = (Z * Ex fun σ => O σ * weight (range m_nE) D σ)⁻¹ * …
      simp only [twoPt, legs, k, sum_div, mul_sum]
      --> ⊢ ∑ i_1 ∈ range (2 ^ m_cn c), order 4 i j * ((μ i_1 * Ex fun σ => ringWt D 0 c (f i_1) σ * …) / …) = ∑ i_1 ∈ range (2 ^ m_cn c), … * (μ i_1 * Ex (ringWt D 0 c (f i_1)) * (order 4 i j * ((Ex fun σ => ringWt D 0 c (f i_1) σ * (sign (σ (m_site 0 i)) * sign (σ (m_site 0 j)))) / Ex (ringWt D 0 c (f i_1)))))
      exact sum_congr rfl fun k _ => by have := (pos k).2; /-> k : ℕ;  x✝ : k ∈ range (2 ^ m_cn c);  this : 0 < Ex (ringWt D 0 c (f k))  ⊢ order 4 i j * ((μ k * Ex fun σ => ringWt D 0 c (f k) σ * …) / …) = … * (μ k * Ex (ringWt D 0 c (f k)) * (order 4 i j * ((Ex fun σ => ringWt D 0 c (f k) σ * …) / Ex (ringWt D 0 c (f k))))) -/ field_simp
    --> k : ¬(i < 4 ∧ j < 4)
    · rw [order, if_neg (by omega), if_neg (by omega)]; /-> ⊢ 0 * … = … * ∑ c_1 ∈ range (2 ^ m_cn c), μ c_1 * Ex (ringWt D 0 c (f c_1)) * (0 * …) -/ simp
  --> k : ℕ;  x✝ : k ∈ range (2 ^ m_cn c);  y : ℕ → ℝ
  --> ⊢ ∃ Y, (fun Y => …) Y ∧ CorEq 4 (-stateOf 4 (m_csite 0) (ringWt D 0 c (f k))) (m_ccor 0) Y ∧ ∀ i < 4, cutU 0 Y i + cutV 0 Y i = y i
  obtain ⟨m₀, A₀⟩ := annulus hc c.zero_le (one k) D
  --> m₀ : ℕ → ℝ;  A₀ : Annulus D 0 c (f k) m₀ (-stateOf (m_cn 0) (m_csite 0) (ringWt D 0 c (f k)))
  obtain ⟨m, A⟩ := annulus hc le (one k) D
  --> m : ℕ → ℝ;  A : Annulus D c' c (f k) m (-stateOf (m_cn c') (m_csite c') (ringWt D c' c (f k)))
  obtain ⟨Y, z, sol, out, z0, z1, inn⟩ := A₀.sol 0 y
  --> Y z : ℕ → ℝ;  sol : Sol D (m_time 0) (m_time c) Y
  --> out : ∀ i < m_cn c, z i - z (i + 1) = 2 * f k i * (cutU c Y i + cutV c Y i) ∧ cutV c Y i - cutU c Y i = -f k i * (z i + z (i + 1)) / 2
  --> z0 : z 0 = 0 + ∑ i ∈ range (m_cn 0), m₀ i * y i
  --> z1 : z (m_cn c) = 0 - ∑ i ∈ range (m_cn 0), m₀ i * y i
  --> inn : ∀ i < m_cn 0, cutU 0 Y i + cutV 0 Y i = y i ∧ cutV 0 Y i - cutU 0 Y i = ∑ j ∈ range (m_cn 0), (-stateOf (m_cn 0) (m_csite 0) (ringWt D 0 c (f k))) i j * y j - 0 * m₀ i
  rw [four] at inn
  --> inn : ∀ i < 4, cutU 0 Y i + cutV 0 Y i = y i ∧ cutV 0 Y i - cutU 0 Y i = ∑ j ∈ range 4, (-stateOf 4 (m_csite 0) (ringWt D 0 c (f k))) i j * y j - 0 * m₀ i
  refine ⟨Y, ⟨sol.mono t1.le T', _, _, _, hf k, A, fun i hi => ?_⟩, fun i hi => (inn i hi).2.trans ?_, (inn · · |>.1)⟩
  swap
  --> i : ℕ;  hi : i < 4
  --> ⊢ ∑ j ∈ range 4, … i j * y j - 0 * m₀ i = ∑ j ∈ range 4, (-stateOf 4 (m_csite 0) (ringWt D 0 c (f k))) i j * (cval Y (m_ccor 0 j 0) + cval Y (m_ccor 0 j 1))
  · rw [zero_mul, sub_zero]; /-> ⊢ ∑ j ∈ range 4, (-stateOf 4 (m_csite 0) (ringWt D 0 c (f k))) i j * y j = ∑ j ∈ range 4, (-stateOf 4 (m_csite 0) (ringWt D 0 c (f k))) i j * (cval Y (m_ccor 0 j 0) + cval Y (m_ccor 0 j 1)) -/ exact sum_congr rfl fun j hj => congrArg _ (inn j (mem_range.1 hj)).1.symm
  --> i : ℕ;  hi : i < m_cn c'
  --> ⊢ cval Y (m_ccor c' i 1) - cval Y (m_ccor c' i 0) = ∑ j ∈ range (m_cn c'), (-stateOf (m_cn c') (m_csite c') (ringWt D c' c (f k))) i j * (cval Y (m_ccor c' j 0) + cval Y (m_ccor c' j 1))
  generalize -stateOf (m_cn c') _ _ = K at A ⊢
  --> K : Mat;  A : Annulus D c' c (f k) m K  ⊢ … = ∑ j ∈ range (m_cn c'), K i j * …
  obtain ⟨Y', z', sol', out', z0', z1', inn'⟩ := A.sol 0 (if · = i then 2 else 0)
  --> Y' z' : ℕ → ℝ;  sol' : Sol D (m_time c') (m_time c) Y'
  --> out' : ∀ i < m_cn c, z' i - z' (i + 1) = 2 * f k i * (cutU c Y' i + cutV c Y' i) ∧ cutV c Y' i - cutU c Y' i = -f k i * (z' i + z' (i + 1)) / 2
  --> z0' : z' 0 = 0 + ∑ i_1 ∈ range (m_cn c'), m i_1 * if i_1 = i then 2 else 0
  --> z1' : z' (m_cn c) = 0 - ∑ i_1 ∈ range (m_cn c'), m i_1 * if i_1 = i then 2 else 0
  --> inn' : ∀ i_1 < m_cn c', (cutU c' Y' i_1 + cutV c' Y' i_1 = if i_1 = i then 2 else 0) ∧ cutV c' Y' i_1 - cutU c' Y' i_1 = (∑ j ∈ range (m_cn c'), K i_1 j * if j = i then 2 else 0) - 0 * m i_1
  have := (sol.mono T le_rfl).reciprocal sol' hc le
  --> this : have Q := fun c => ∑ i ∈ range (m_cn c), (cutV c Y i * cutV c Y' i - cutU c Y i * cutU c Y' i); Q c' = Q c
  simp [hi] at inn'
  --> inn' : ∀ i_1 < m_cn c', … ∧ cutV c' Y' i_1 - cutU c' Y' i_1 = K i_1 i * 2
  replace := this.trans ((sum_congr rfl fun j hj => by
    --> j : ℕ;  hj : j ∈ range (m_cn c)
    --> ⊢ cutV c Y j * cutV c Y' j - cutU c Y j * cutU c Y' j = z (j + 1) * z' (j + 1) / 4 - z j * z' j / 4
    have := out j (mem_range.1 hj); have k := out' j (mem_range.1 hj); clear * - this k; grind only).trans (sum_range_sub (fun j => z j * z' j / 4) _))
  --> this : (fun c => …) c' = z (m_cn c) * z' (m_cn c) / 4 - z 0 * z' 0 / 4
  rw [z0, z1, z0', z1'] at this
  --> this : … = (0 - ∑ i ∈ range (m_cn 0), m₀ i * y i) * (0 - ∑ i_1 ∈ range (m_cn c'), m i_1 * if i_1 = i then 2 else 0) / 4 - (0 + ∑ i ∈ range (m_cn 0), m₀ i * y i) * (0 + ∑ i_1 ∈ range (m_cn c'), m i_1 * if i_1 = i then 2 else 0) / 4
  simp only [zero_sub, zero_add, neg_mul_neg, sub_self] at this
  --> this : ∑ i ∈ range (m_cn c'), (cutV c' Y i * cutV c' Y' i - cutU c' Y i * cutU c' Y' i) = 0
  change cutV c' Y i - cutU c' Y i = ∑ j ∈ _, K i j * (cutU c' Y j + cutV c' Y j)
  --> ⊢ cutV c' Y i - cutU c' Y i = ∑ j ∈ range (m_cn c'), K i j * (cutU c' Y j + cutV c' Y j)
  rw [← sub_eq_zero, ← this, ← sum_ite_eq_of_mem' _ i (fun j => cutV c' Y j - cutU c' Y j) (mem_range.2 hi), ← sum_sub_distrib]
  --> ⊢ ∑ x ∈ range (m_cn c'), ((if x = i then cutV c' Y x - cutU c' Y x else 0) - K i x * (cutU c' Y x + cutV c' Y x)) = ∑ i ∈ range (m_cn c'), (cutV c' Y i * cutV c' Y' i - cutU c' Y i * cutU c' Y' i)
  exact sum_congr rfl fun j hj => by have := inn' j (mem_range.1 hj); have k := A.anti i j; clear * - this k; /-> j : ℕ;  this : (cutU c' Y' j + cutV c' Y' j = if j = i then 2 else 0) ∧ cutV c' Y' j - cutU c' Y' j = K j i * 2;  k : K j i = -K i j  ⊢ (if j = i then cutV c' Y j - cutU c' Y j else 0) - K i j * (cutU c' Y j + cutV c' Y j) = cutV c' Y j * cutV c' Y' j - cutU c' Y j * cutU c' Y' j -/ grind only

end
end SG
end

section -- Plane.World
/-! Finite sets of bonds `(false, p, b)` and letters `(true, p, b)`, whose far site is `p + dir b`. -/

namespace SG
open Numerics Finset Problem Function
set_option maxHeartbeats 100000
set_option autoImplicit false
noncomputable section

abbrev Gad := Bool × Pt × Bool

def gsite (g : Gad) (i : Fin 3) : Pt := (g.2.1.1 + (m_dx g.1.toNat g.2.2.toNat i - 1), g.2.1.2 + (m_dx g.1.toNat (1 - g.2.2.toNat) i - 1))

/-- The letter `k` places further from the end. -/
def gmove (k : ℤ) (g : Gad) : Gad := (true, if g.2.2 then (g.2.1.1 - k, g.2.1.2 + k) else (g.2.1.1 + k, g.2.1.2 - k), g.2.2)

def gswap (g : Gad) : Gad := (g.1, g.2.1.swap, !g.2.2)

@[ext] structure Conf where
  val : Gad → ℕ
  lt : ∀ g, val g < m_size g.1.toNat

def Conf.set (c : Conf) (g : Gad) (a : ℕ) : Conf := ⟨fun h => if h = g then a % m_size h.1.toNat else c.val h, fun h => by
  --> ⊢ (if h = g then a % m_size h.1.toNat else c.val h) < m_size h.1.toNat
  split_ifs; /-> h✝ : h = g  ⊢ a % m_size h.1.toNat < m_size h.1.toNat -/ exacts [Nat.mod_lt _ (m_size_pos _), c.lt h]⟩

def gprob (c : Conf) (g : Gad) (a : ℕ) : ℝ := m_prob g.1.toNat (m_near (c.val (gmove 1 g))) a

def sumAt (F : Conf → ℝ) (g : Gad) (c : Conf) : ℝ := ∑ a ∈ range (m_size g.1.toNat), F (c.set g a)

instance sumAt_comm : RightCommutative sumAt := ⟨fun F g h => by
  --> ⊢ sumAt (sumAt F g) h = sumAt (sumAt F h) g
  obtain rfl | ne := eq_or_ne g h; /-> ⊢ sumAt (sumAt F g) g = sumAt (sumAt F g) g -/ rfl
  --> ne : g ≠ h
  exact funext fun c => sum_comm.trans (sum_congr rfl fun _ _ => sum_congr rfl fun _ _ => congrArg F (by ext; simp only [Conf.set]; /-> c : Conf;  x✝⁴ : ℕ;  x✝³ : x✝⁴ ∈ range (m_size g.1.toNat);  x✝² : ℕ;  x✝¹ : x✝² ∈ range (m_size h.1.toNat)  ⊢ (if x✝ = g then x✝⁴ % m_size x✝.1.toNat else if x✝ = h then x✝² % m_size x✝.1.toNat else c.val x✝) = if x✝ = h then x✝² % m_size x✝.1.toNat else if x✝ = g then x✝⁴ % m_size x✝.1.toNat else c.val x✝ -/ split_ifs <;> simp_all))⟩

@[irreducible] def EC (S : Finset Gad) (F : Conf → ℝ) : ℝ :=
  S.1.foldl sumAt (fun c => (∏ g ∈ S, gprob c g (c.val g)) * F c) ⟨fun _ => 0, fun _ => m_size_pos _⟩

def Tip (S : Finset Gad) (g : Gad) : Prop := g ∉ S ∧ (g.1 → gmove (-1) g ∉ S)

def tri2 (A : ℕ → ℝ) (u v : F2) : ℝ := 1 + A 0 * sgn2 u + A 1 * sgn2 v + A 2 * sgn2 (u + v)

def gadWt (l : Bool) (n : ℕ) (u v : F2) : ℝ := if l then tri2 (m_A n) u v else 1 + m_t * sgn2 u

def gfac (g : Gad) (a : ℕ) (σ : Pt → Bool) : ℝ :=
  gadWt g.1 (a / 2) (a + (toF2 (σ (gsite g 0)) + toF2 (σ (gsite g 1)))) (a + (toF2 (σ (gsite g 1)) + toF2 (σ (gsite g 2))))

def wgt (S : Finset Gad) (c : Conf) (σ : Pt → Bool) : ℝ := ∏ g ∈ S, gfac g (c.val g) σ

def FEW (S : Finset Gad) : ℝ := EC S fun c => Real.log (Ex (wgt S c))

variable {ι : Type*} {S : Finset Gad} {g : Gad} {c : Conf} {F G : Conf → ℝ} {a : ℕ} {x : ℝ} {σ τ : Pt → Bool}

@[fun_prop] theorem loc_gfac {T : (ι → Bool) → Pt → Bool} (hT : ∀ v, Loc fun ω => T ω v) : Loc fun ω => gfac g a (T ω) := by unfold gfac; /-> ⊢ Loc fun ω => gadWt g.1 (a / 2) (↑a + (toF2 (T ω (gsite g 0)) + toF2 (T ω (gsite g 1)))) (↑a + (toF2 (T ω (gsite g 1)) + toF2 (T ω (gsite g 2)))) -/ fun_prop

@[fun_prop] theorem loc_wgt {T : (ι → Bool) → Pt → Bool} (hT : ∀ v, Loc fun ω => T ω v) : Loc fun ω => wgt S c (T ω) := by unfold wgt; /-> ⊢ Loc fun ω => ∏ g ∈ S, gfac g (c.val g) (T ω) -/ fun_prop

theorem wgt_congr (h : ∀ g ∈ S, ∀ i, σ (gsite g i) = τ (gsite g i)) : wgt S c σ = wgt S c τ := prod_congr rfl fun g hg => by simp only [gfac, h g hg]

theorem Tip.EC (h : Tip S g) (F : Conf → ℝ) : EC (insert g S) F = EC S fun c => ∑ a ∈ range (m_size g.1.toNat), gprob c g a * F (c.set g a) := by
  unfold SG.EC
  --> ⊢ Multiset.foldl sumAt (fun c => (∏ g ∈ insert g S, gprob c g (c.val g)) * F c) (insert g S).val { val := fun x => 0, lt := EC._proof_1 } = Multiset.foldl sumAt (fun c => (∏ g ∈ S, gprob c g (c.val g)) * (fun c => …) c) S.val { val := fun x => 0, lt := EC._proof_1 }
  rw [insert_val_of_notMem h.1, Multiset.foldl_cons]
  --> ⊢ Multiset.foldl sumAt (sumAt … g) S.val … = …
  congr! 2 with c
  --> c : Conf  ⊢ sumAt … g c = …
  rw [mul_sum]
  --> ⊢ … = ∑ i ∈ range (m_size g.1.toNat), (∏ g ∈ S, gprob c g (c.val g)) * (gprob c g i * F (c.set g i))
  refine sum_congr rfl fun a ha => ?_
  --> a : ℕ;  ha : a ∈ range (m_size g.1.toNat)
  --> ⊢ … (c.set g a) = (∏ g ∈ S, gprob c g (c.val g)) * (gprob c g a * F (c.set g a))
  simp only [prod_insert h.1, ← mul_assoc, mul_comm _ (gprob ..)]
  --> ⊢ (gprob (c.set g a) g ((c.set g a).val g) * ∏ g_1 ∈ S, gprob (c.set g a) g_1 ((c.set g a).val g_1)) * F (c.set g a) = (gprob c g a * ∏ g ∈ S, gprob c g (c.val g)) * F (c.set g a)
  refine congrArg (· * _) (congrArg₂ _ ?_ (prod_congr rfl fun k hk => ?_))
  --> ⊢ gprob (c.set g a) g ((c.set g a).val g) = gprob c g a
  · obtain ⟨l, ⟨x, y⟩, _ | _⟩ := g <;> simp [gprob, Conf.set, gmove, Nat.mod_eq_of_lt (mem_range.1 ha)]
  --> k : Gad;  hk : k ∈ S  ⊢ gprob (c.set g a) k ((c.set g a).val k) = gprob c k (c.val k)
  obtain ⟨_ | _, p, d⟩ := k; /-> p : Pt;  d : Bool;  hk : (false, p, d) ∈ S  ⊢ gprob (c.set g a) (false, p, d) ((c.set g a).val (false, p, d)) = gprob c (false, p, d) (c.val (false, p, d)) -/ rfl
  --> p : Pt;  d : Bool;  hk : (true, p, d) ∈ S
  --> ⊢ gprob (c.set g a) (true, p, d) ((c.set g a).val (true, p, d)) = gprob c (true, p, d) (c.val (true, p, d))
  exact congrArg (m_prob _ <| m_near ·) (if_neg (by rintro rfl; exact h.2 rfl (by cases d <;> simpa [gmove]))) |> (congr · (if_neg (ne_of_mem_of_not_mem hk h.1)))

@[elab_as_elim] theorem Tip.induction {P : Finset Gad → Prop} (empty : P ∅) (step : ∀ S g, Tip S g → P S → P (insert g S)) (S : Finset Gad) : P S :=
  induction_on_max_value (fun g : Gad => if g.2.2 then g.2.1.1 else g.2.1.2) S empty fun g S h le =>
    step S g ⟨h, fun _ k => absurd (le _ k) (by unfold gmove; /-> ⊢ ¬(if (true, if g.2.2 = true then (g.2.1.1 - -1, g.2.1.2 + -1) else (g.2.1.1 + -1, g.2.1.2 - -1), g.2.2).2.2 = true then (true, if g.2.2 = true then (g.2.1.1 - -1, g.2.1.2 + -1) else (g.2.1.1 + -1, g.2.1.2 - -1), g.2.2).2.1.1 else (true, if g.2.2 = true then (g.2.1.1 - -1, g.2.1.2 + -1) else (g.2.1.1 + -1, g.2.1.2 - -1), g.2.2).2.1.2) ≤ if g.2.2 = true then g.2.1.1 else g.2.1.2 -/ cases g.2.2 <;> simp)⟩

theorem EC_sub (F G : Conf → ℝ) : EC S F - EC S G = EC S fun c => F c - G c := by
  induction S using Tip.induction generalizing F G with
  --> ⊢ EC ∅ F - EC ∅ G = EC ∅ fun c => F c - G c
  | empty => simp [EC]
  --> g : Gad;  h : Tip S g;  ih : ∀ (F G : Conf → ℝ), EC S F - EC S G = EC S fun c => F c - G c
  --> ⊢ EC (insert g S) F - EC (insert g S) G = EC (insert g S) fun c => F c - G c
  | step S g h ih => simp only [h.EC, ih, mul_sub, sum_sub_distrib]

theorem EC_mul (x : ℝ) (F : Conf → ℝ) : x * EC S F = EC S fun c => x * F c := by
  induction S using Tip.induction generalizing F with
  --> ⊢ x * EC ∅ F = EC ∅ fun c => x * F c
  | empty => simp [EC]
  --> g : Gad;  h : Tip S g;  ih : ∀ (F : Conf → ℝ), x * EC S F = EC S fun c => x * F c
  --> ⊢ x * EC (insert g S) F = EC (insert g S) fun c => x * F c
  | step S g h ih => simp only [h.EC, ih, mul_sum, mul_left_comm x]

theorem wgt_insert (h : g ∉ S) (ha : a < m_size g.1.toNat) : wgt (insert g S) (c.set g a) = fun σ => gfac g a σ * wgt S c σ :=
  funext fun _ => (prod_insert h).trans (congrArg₂ _ (by simp [Conf.set, Nat.mod_eq_of_lt ha])
    (prod_congr rfl fun _ k => by simp [Conf.set, ne_of_mem_of_not_mem k h]))

theorem FEW_swap (S : Finset Gad) : FEW (S.image gswap) = FEW S := by
  have inj : Injective gswap := Involutive.injective fun _ => by simp [gswap]
  have mv (k : ℤ) (g : Gad) : gmove k (gswap g) = gswap (gmove k g) := by obtain ⟨_, _, _ | _⟩ := g <;> rfl
  have (F : Conf → ℝ) : EC (S.image gswap) (fun c => F ⟨fun g => c.val (gswap g), fun g => c.lt (gswap g)⟩) = EC S F := by
    induction S using Tip.induction generalizing F with
    --> ⊢ (EC (image gswap ∅) fun c => F { val := fun g => c.val (gswap g), lt := ⋯ }) = EC ∅ F
    | empty => simp [EC]
    | step S g h ih =>
      --> g : Gad;  h : Tip S g
      --> ih : ∀ (F : Conf → ℝ), (EC (image gswap S) fun c => F { val := fun g => c.val (gswap g), lt := ⋯ }) = EC S F
      --> ⊢ (EC (image gswap (insert g S)) fun c => F { val := fun g => c.val (gswap g), lt := ⋯ }) = EC (insert g S) F
      rw [image_insert, h.EC, ← ih, Tip.EC (by simp only [Tip, mv, inj.mem_finset_image]; /-> ⊢ g ∉ S ∧ ((gswap g).1 = true → gmove (-1) g ∉ S) -/ exact h)]
      --> ⊢ (EC (image gswap S) fun c => ∑ a ∈ range (m_size (gswap g).1.toNat), gprob c (gswap g) a * F { val := fun g_1 => (c.set (gswap g) a).val (gswap g_1), lt := ⋯ }) = EC (image gswap S) fun c => ∑ a ∈ range (m_size g.1.toNat), gprob … g a * F ({ val := fun g => c.val (gswap g), lt := ⋯ }.set g a)
      simp only [gprob, mv, Conf.set, inj.eq_iff]; rfl
  rw [FEW, FEW, ← this]
  --> ⊢ (EC (image gswap S) fun c => Real.log (Ex (wgt (image gswap S) c))) = EC (image gswap S) fun c => Real.log (Ex (wgt S { val := fun g => c.val (gswap g), lt := ⋯ }))
  congr! 3 with c
  --> c : Conf  ⊢ Ex (wgt (image gswap S) c) = Ex (wgt S { val := fun g => c.val (gswap g), lt := ⋯ })
  rw [← Ex_comp (wgt S _) Prod.swap_injective]
  --> ⊢ Ex (wgt (image gswap S) c) = Ex fun ω => wgt S … fun i => ω (Prod.swap i)
  refine Ex_congr fun σ => (prod_image inj.injOn).trans (prod_congr rfl ?_)
  --> σ : Pt → Bool
  --> ⊢ ∀ x ∈ S, gfac (gswap x) (c.val (gswap x)) σ = gfac x (….val x) fun i => σ (Prod.swap i)
  rintro ⟨_, _, _ | _⟩ _ <;> rfl

theorem FEW_bonds (B : Finset Bond) : FEW (B.image (false, ·)) = FE B := by
  have (F : (Bond → Bool) → ℝ) (d : DependsOn F B) : EC (B.image (false, ·)) (fun c => F fun e => c.val (false, e) = 0) = Ex F := by
    induction B using Finset.induction generalizing F with
    --> d : DependsOn F ↑∅
    --> ⊢ (EC (image (fun x => (false, x)) ∅) fun c => F fun e => decide (c.val (false, e) = 0)) = Ex F
    | empty => exact (Ex_const _).symm.trans (Ex_congr fun _ => by simpa [EC] using d (by simp))
    | insert e B he ih =>
      --> e : Bond;  he : e ∉ B
      --> ih : ∀ (F : (Bond → Bool) → ℝ), DependsOn F ↑B → (EC (image (fun x => (false, x)) B) fun c => F fun e => decide (c.val (false, e) = 0)) = Ex F
      --> d : DependsOn F ↑(insert e B)
      --> ⊢ (EC (image (fun x => (false, x)) (insert e B)) fun c => F fun e => decide (c.val (false, e) = 0)) = Ex F
      rw [image_insert, Tip.EC (by simpa [Tip]), ← Ex_avg {e} F ⟨_, finite_toSet _, d⟩, ← ih _ ((dependsOn_avg d _).mono (by simp))]
      --> ⊢ (EC (image (fun x => (false, x)) B) fun c => ∑ a ∈ range (m_size (false, e).1.toNat), gprob c (false, e) a * F fun e_1 => decide ((c.set (false, e) a).val (false, e_1) = 0)) = EC (image (fun x => (false, x)) B) fun c => avg {e} F …
      congr! 2 with c
      --> c : Conf  ⊢ (∑ a ∈ range (m_size (false, e).1.toNat), …) = …
      simp [avg_singleton, gprob, m_prob, m_weight, m_width, m_size, sum_range_succ, Conf.set, div_eq_inv_mul, ← mul_add]
      --> ⊢ ((F fun e_1 => decide (e_1 = e) || decide (c.val (false, e_1) = 0)) + F fun e_1 => decide ((if e_1 = e then 1 else c.val (false, e_1)) = 0)) = F (update (fun e => decide (c.val (false, e) = 0)) e false) + F (update (fun e => decide (c.val (false, e) = 0)) e true)
      rw [add_comm]
      --> ⊢ ((F …) + F fun e_1 => decide (e_1 = e) || decide (c.val (false, e_1) = 0)) = …
      congr 2 <;> ext k <;> by_cases h : k = e <;> simp [h]
  rw [FE, ← this _ fun _ _ h => congrArg _ (Z_congr fun e he => by simp only [cw, h e he]), FEW]
  --> ⊢ (EC (image (fun x => (false, x)) B) fun c => Real.log (Ex (wgt (image (fun x => (false, x)) B) c))) = EC (image (fun x => (false, x)) B) fun c => Real.log (Z B (cw fun e => decide (c.val (false, e) = 0)))
  unfold Z Zf wgt wt
  --> ⊢ (EC (image (fun x => (false, x)) B) fun c => Real.log (Ex fun σ => ∏ g ∈ image (fun x => (false, x)) B, gfac g (c.val g) σ)) = EC (image (fun x => (false, x)) B) fun c => Real.log (Ex fun σ => (∏ e ∈ B, (1 + cw (fun e => decide (c.val (false, e) = 0)) e * ss σ e)) * (fun x => 1) σ)
  congr! 5 with c σ
  --> c : Conf;  σ : Pt → Bool
  --> ⊢ ∏ g ∈ image (fun x => (false, x)) B, gfac g (c.val g) σ = (∏ e ∈ B, (1 + cw (fun e => decide (c.val (false, e) = 0)) e * ss σ e)) * (fun x => 1) σ
  rw [prod_image (Prod.mk_right_injective _).injOn, mul_one]
  --> ⊢ ∏ x ∈ B, gfac (false, x) (c.val (false, x)) σ = ∏ e ∈ B, …
  refine prod_congr rfl fun e _ => ?_
  --> e : Pt × Bool;  x✝ : e ∈ B
  --> ⊢ gfac (false, e) (c.val (false, e)) σ = 1 + cw (fun e => decide (c.val (false, e) = 0)) e * ss σ e
  have : c.val (false, e) < 2 := c.lt _
  simp only [cw]
  --> ⊢ gfac (false, e) (c.val (false, e)) σ = 1 + th * sign (decide (c.val (false, e) = 0)) * ss σ e
  interval_cases c.val (false, e) <;> obtain ⟨⟨x, y⟩, _ | _⟩ := e <;> simp [gfac, gadWt, gsite, m_dx, ss, sgn2_add, sgn2_toF2, m_t_eq, sub_eq_add_neg]

theorem abs_log_Ex_mul {φ W : (Pt → Bool) → ℝ} (pos : ∀ σ, 0 < φ σ) (hW : ∀ σ, 0 < W σ) (h : ∀ σ, |Real.log (φ σ)| ≤ x)
    (l : Loc φ := by fun_prop) (lW : Loc W := by fun_prop) : |Real.log (Ex fun σ => φ σ * W σ) - Real.log (Ex W)| ≤ x := by
  have a := Ex_pos hW
  --> a : 0 < Ex W
  have b := Ex_pos fun σ => mul_pos (pos σ) (hW σ)
  --> b : 0 < Ex fun σ => φ σ * W σ
  simp only [abs_le, ← Real.log_div b.ne' a.ne', Real.le_log_iff_exp_le, Real.log_le_iff_le_exp, pos, div_pos b a, le_div_iff₀ a, div_le_iff₀ a,
    ← Ex_const_mul] at h ⊢
  --> h : ∀ (σ : Pt → Bool), Real.exp (-x) ≤ φ σ ∧ φ σ ≤ Real.exp x
  --> ⊢ ((Ex fun ω => Real.exp (-x) * W ω) ≤ Ex fun σ => φ σ * W σ) ∧ (Ex fun σ => φ σ * W σ) ≤ Ex fun ω => Real.exp x * W ω
  constructor <;> exact Ex_mono fun σ => mul_le_mul_of_nonneg_right (by simp only [h σ]) (hW σ).le

theorem m_tri_eq (l u v : ℕ) : m_tri l u v = tri2 (m_A l) u v := by simp [m_tri, tri2, m_sign_eq_sgn2]

theorem m_zip_eq (p j u v : ℕ) : m_zip p j u v = tri2 (m_Z p j) u v := by simp [m_zip, tri2, m_sign_eq_sgn2]

variable [PlanarFacts]

theorem le_EC (le : ∀ c, x ≤ F c) : x ≤ EC S F := by
  induction S using Tip.induction generalizing F with
  --> ⊢ x ≤ EC ∅ F
  | empty => simp [EC, le]
  | step S g h ih =>
    --> g : Gad;  h : Tip S g;  ih : ∀ {F : Conf → ℝ}, (∀ (c : Conf), x ≤ F c) → x ≤ EC S F
    --> ⊢ x ≤ EC (insert g S) F
    refine (ih fun c => ?_).trans (h.EC F).ge
    --> c : Conf  ⊢ x ≤ ∑ a ∈ range (m_size g.1.toNat), gprob c g a * F (c.set g a)
    rw [← one_mul x, ← sum_m_prob g.1.toNat (m_near_lt (c.lt (gmove 1 g))), sum_mul]
    --> ⊢ ∑ i ∈ range (m_size g.1.toNat), m_prob g.1.toNat (m_near (c.val (gmove 1 g))) i * x ≤ …
    exact sum_le_sum fun _ _ => mul_le_mul_of_nonneg_left (le _) (m_prob_nonneg ..)

theorem abs_EC_sub (le : ∀ c, |F c - G c| ≤ x) : |EC S F - EC S G| ≤ x := by
  have a := le_EC (S := S) fun c => neg_le_of_abs_le (le c)
  --> a : -x ≤ EC S fun c => F c - G c
  have b := le_EC (S := S) fun c => neg_le_of_abs_le ((abs_sub_comm ..).trans_le (le c))
  --> b : -x ≤ EC S fun c => G c - F c
  rw [← EC_sub] at a b
  --> a : -x ≤ EC S F - EC S G;  b : -x ≤ EC S G - EC S F
  exact abs_le.2 ⟨a, by linarith⟩

theorem gfac_pos (h : a < m_size g.1.toNat) (σ : Pt → Bool) : 0 < gfac g a σ := by
  have (u v : F2) : 0 < gadWt g.1 (a / 2) u v := by
    unfold gadWt; split_ifs
    --> h✝ : g.1 = true  ⊢ 0 < tri2 (m_A (a / 2)) u v
    exacts [by simpa [m_tri_eq] using m_tri_pos (half_lt_nL h) u.val v.val, by simpa [m_sign_eq_sgn2] using bond_pos u.val]
  apply this

theorem wgt_pos (S : Finset Gad) (c : Conf) (σ : Pt → Bool) : 0 < wgt S c σ := prod_pos fun _ _ => gfac_pos (c.lt _) σ

theorem FEW_insert : ∃ C, ∀ S g, Tip S g → |FEW (insert g S) - FEW S| ≤ C := by
  obtain ⟨C, hC⟩ := Finite.exists_le fun p : Bool × Fin m_nL × F2 × F2 => |Real.log (gadWt p.1 p.2.1 p.2.2.1 p.2.2.2)|
  --> C : ℝ;  hC : ∀ (i : Bool × Fin m_nL × F2 × F2), |Real.log (gadWt i.1 (↑i.2.1) i.2.2.1 i.2.2.2)| ≤ C
  refine ⟨C, fun S g h => ?_⟩
  --> S : Finset Gad;  g : Gad;  h : Tip S g
  have (c : Conf) (a : ℕ) : wgt S (c.set g a) = wgt S c := funext fun _ => prod_congr rfl fun _ k => by simp [Conf.set, ne_of_mem_of_not_mem k h.1]
  rw [show FEW S = EC (insert g S) fun c => Real.log (Ex (wgt S c)) by simp [h.EC, this, ← sum_mul, gprob, sum_m_prob _ (m_near_lt (Conf.lt ..)), FEW]]
  --> ⊢ |FEW (insert g S) - EC (insert g S) fun c => Real.log (Ex (wgt S c))| ≤ C
  refine abs_EC_sub fun c => ?_
  --> c : Conf  ⊢ |Real.log (Ex (wgt (insert g S) c)) - Real.log (Ex (wgt S c))| ≤ C
  rw [show wgt (insert g S) c = _ from funext fun _ => prod_insert h.1]
  --> ⊢ |Real.log (Ex fun x => gfac g (c.val g) x * ∏ x_1 ∈ S, gfac x_1 (c.val x_1) x) - Real.log (Ex (wgt S c))| ≤ C
  exact abs_log_Ex_mul (gfac_pos (c.lt g)) (wgt_pos S c) fun σ => hC (_, ⟨_, half_lt_nL (c.lt g)⟩, _, _)

/-- A triangle, `nl` letters on its top row, and `nr` sites of the next row with their letters. -/
def gads (s nl nr : ℤ) : Finset Gad := (univ ×ˢ Icc (0, 0) (s, s) ×ˢ univ).filter fun g : Gad =>
  if g.1 ∧ g.2.2 then g.2.1.1 + g.2.1.2 + 1 = s ∧ g.2.1.1 < nl else g.2.1.1 + g.2.1.2 = s ∧ g.2.1.2 < nr ∨ ¬g.1 ∧ g.2.1.1 + g.2.1.2 < s

omit [PlanarFacts] in
@[simp] theorem mem_gads {s nl nr x y : ℤ} {l d : Bool} : (l, (x, y), d) ∈ gads s nl nr ↔
    0 ≤ x ∧ 0 ≤ y ∧ if l ∧ d then x + y + 1 = s ∧ x < nl else x + y = s ∧ y < nr ∨ ¬l ∧ x + y < s := by
  cases l <;> cases d <;> simp [gads] <;> omega

end
end SG
end

section -- Plane.Move
/-! Moving the zipper by one site changes the free energy by the mean of `rEnd`. -/

namespace SG
open Numerics Finset Problem Function
set_option maxHeartbeats 100000
set_option autoImplicit false
noncomputable section

def pairOf (c : Conf) (p p' : Pt) : ℕ := m_near (c.val (true, p, true)) * m_K + m_near (c.val (true, p', false))

def zipWt (a b : ℤ) (A : ℕ → ℝ) (u v : F2) (σ : Pt → Bool) : ℝ :=
  tri2 A (u + (toF2 (σ (a, b)) + toF2 (σ (a, b - 1)))) (v + (toF2 (σ (a, b - 1)) + toF2 (σ (a + 1, b))))

def zipLog (a b : ℤ) (q : ℕ) (W : (Pt → Bool) → ℝ) : ℝ :=
  ∑ j ∈ range (m_nZ q), m_z q j * ((∑ u, ∑ v, Real.log (Ex fun σ => zipWt a b (m_Z q j) u v σ * W σ)) / 4)

def FEZ (s a b : ℤ) : ℝ := EC (gads s a b) fun c => zipLog a b (pairOf c (a - 1, b) (a + 1, b - 1)) (wgt (gads s a b) c)

def legAt (a b : ℤ) : ℕ → Pt | 0 => (a, b + 1) | 1 => (a, b) | 2 => (a + 1, b - 1) | _ => (a + 1 + 1, b)

def gainAt (a b : ℤ) (c : Conf) : ℝ :=
  let q := pairOf c (a - 1, b + 1) (a + 1 + 1, b - 1); rEnd q (rawOf (legAt a b) (wgt (gads (a + b + 1) a b) c)) + m_const q

def phi2 (p l u j : ℕ) (a b c : F2) : ℝ := (∑ x, ∑ y, if u = 2 then tri2 (m_A l) a x * tri2 (m_Z p j) (x + b) c else
  tri2 (m_Z p j) a y * tri2 (m_A l) (x + b + c) (x + y) * (1 + m_t * sgn2 (u + x)) * (1 + m_t * sgn2 (x + b))) / 4

def atomLog (ℓ : ℕ → Pt) (W : (Pt → Bool) → ℝ) (p l u j : ℕ) (a b c : F2) : ℝ := Real.log <| Ex fun σ => W σ *
  phi2 p l u j (toF2 (σ (ℓ 0)) + toF2 (σ (ℓ 1)) + a) (toF2 (σ (ℓ 1)) + toF2 (σ (ℓ 2)) + b) (toF2 (σ (ℓ 2)) + toF2 (σ (ℓ 3)) + c)

def Adds (S : Finset Gad) (g : Gad) (T : Finset Gad) : Prop := T = insert g S ∧ Tip S g

variable {a b s : ℤ} {q : ℕ} {W : (Pt → Bool) → ℝ}

@[fun_prop] theorem loc_zipWt (A : ℕ → ℝ) (u v : F2) : Loc (zipWt a b A u v) := by unfold zipWt; /-> ⊢ Loc fun σ => tri2 A (u + (toF2 (σ (a, b)) + toF2 (σ (a, b - 1)))) (v + (toF2 (σ (a, b - 1)) + toF2 (σ (a + 1, b)))) -/ fun_prop

theorem Ex_hidden (n m : Pt) {T : F2 → F2 → (Pt → Bool) → ℝ} {φ : (Pt → Bool) → ℝ} (l : Loc φ)
    (h : ∀ σ, ∃ u v, ∀ x y, φ (update (update σ m y) n x) = W σ * T (toF2 x + u) (toF2 y + v) σ) :
    Ex φ = Ex fun σ => W σ * ((∑ x, ∑ y, T x y σ) / 4) := by
  have (x : Bool) := l.subst (update · n x)
  --> this : ∀ (x : Bool), Loc fun ω => φ (update ω n x)
  refine (Ex_update n φ).trans ((Ex_update m _ (by fun_prop)).trans (Ex_congr fun σ => ?_))
  --> σ : Pt → Bool
  --> ⊢ ((φ (update (update σ m false) n false) + φ (update (update σ m false) n true)) / 2 + (φ (update (update σ m true) n false) + φ (update (update σ m true) n true)) / 2) / 2 = W σ * ((∑ x, ∑ y, T x y σ) / 4)
  obtain ⟨u, v, h⟩ := h σ
  --> u v : F2;  h : ∀ (x y : Bool), φ (update (update σ m y) n x) = W σ * T (toF2 x + u) (toF2 y + v) σ
  rw [sum_F2_shift u, sum_F2_shift v, sum_F2_shift v]; simp only [h]; /-> ⊢ ((W σ * T (toF2 false + u) (toF2 false + v) σ + W σ * T (toF2 true + u) (toF2 false + v) σ) / 2 + (W σ * T (toF2 false + u) (toF2 true + v) σ + W σ * T (toF2 true + u) (toF2 true + v) σ) / 2) / 2 = W σ * ((T (toF2 false + u) (toF2 false + v) σ + T (toF2 false + u) (toF2 true + v) σ + (T (toF2 true + u) (toF2 false + v) σ + T (toF2 true + u) (toF2 true + v) σ)) / 4) -/ ring

variable [PlanarFacts]

theorem adds_left (ha : 0 ≤ a) (hb : 0 ≤ b) (n : ℤ) : Adds (gads (a + b + 1) a n) (true, (a, b), true) (gads (a + b + 1) (a + 1) n) :=
  ⟨by ext ⟨_ | _, ⟨x, y⟩, _ | _⟩ <;> simp; omega, by simp [Tip, gmove]⟩

theorem adds_right (ha : 0 ≤ a) (hb : 0 ≤ b) (e : a + b = s) (n : ℤ) : ∃ T U,
    Adds (gads s n b) (false, (a, b), true) T ∧ Adds T (false, (a, b), false) U ∧ Adds U (true, (a, b), false) (gads s n (b + 1)) :=
  ⟨_, _, ⟨rfl, by simp [Tip, e]⟩, ⟨rfl, by simp [Tip, e]⟩, by ext ⟨_ | _, ⟨x, y⟩, _ | _⟩ <;> simp <;> omega, by simp [Tip, gmove]⟩

theorem pairOf_divMod (c : Conf) (p p' : Pt) :
    pairOf c p p' / m_K = m_near (c.val (true, p, true)) ∧ pairOf c p p' % m_K = m_near (c.val (true, p', false)) :=
  (Nat.div_mod_unique m_K_pos).2 ⟨by rw [pairOf]; ring, m_near_lt (c.lt _)⟩

theorem pairOf_lt (c : Conf) (p p' : Pt) : pairOf c p p' < m_K * m_K :=
  (Nat.div_lt_iff_lt_mul m_K_pos).1 ((pairOf_divMod ..).1.trans_lt (m_near_lt (c.lt _)))

theorem rEnd_rawOf (hq : q < m_K * m_K) (ℓ : ℕ → Pt) (l : Loc W) : rEnd q (rawOf ℓ W) + m_const q =
    m_sgn * ∑ u ∈ range 3, ∑ l ∈ range m_nL, m_prob 1 (m_side (m_hand u) q) (2 * l) * ∑ j ∈ range (m_nZ (m_pair q l u)),
      m_z (m_pair q l u) j * ((if u = 2 then -2 else 1) * ((∑ g ∈ range 8, atomLog ℓ W (m_pair q l u) l u j g (g / 2 : ℕ) (g / 4 : ℕ)) / 8)) := by
  rw [rEnd, sub_add_cancel, sum_atoms hq fun A => (∑ g ∈ range 8, Real.log (∑ s ∈ range 8, A (s ^^^ g) * rawOf ℓ W s)) / 8]
  --> ⊢ ∑ u ∈ range 3, (m_sgn * if u = 2 then -2 else 1) * ∑ l ∈ range m_nL, … * ∑ j ∈ range (m_nZ (m_pair q l u)), m_z (m_pair q l u) j * ((∑ g ∈ range 8, Real.log (∑ s ∈ range 8, (fun s => m_phi (m_pair q l u) l u j s (s / 2) (s / 4)) (s ^^^ g) * rawOf ℓ W s)) / 8) = m_sgn * ∑ u ∈ range 3, ∑ l ∈ range m_nL, m_prob 1 (m_side (m_hand u) q) (2 * l) * …
  simp only [mul_left_comm (m_z ..) (ite ..), mul_left_comm (m_prob ..) (ite ..), mul_assoc, ← mul_sum, sum_rawOf _ l, atomLog]
  congr! 14 with u _ l _ j _ g _ σ
  --> u : ℕ;  a✝³ : u ∈ range 3;  l : ℕ;  a✝² : l ∈ range m_nL;  j : ℕ
  --> a✝¹ : j ∈ range (m_nZ (m_pair q l u));  g : ℕ;  a✝ : g ∈ range 8;  σ : Pt → Bool
  --> ⊢ m_phi (m_pair q l u) l u j (gapBits ℓ σ ^^^ g) ((gapBits ℓ σ ^^^ g) / 2) ((gapBits ℓ σ ^^^ g) / 4) = phi2 (m_pair q l u) l u j (toF2 (σ (ℓ 0)) + toF2 (σ (ℓ 1)) + ↑g) (toF2 (σ (ℓ 1)) + toF2 (σ (ℓ 2)) + ↑(g / 2)) (toF2 (σ (ℓ 2)) + toF2 (σ (ℓ 3)) + ↑(g / 4))
  have (j : ℕ) (h : j < 3) : ((gapBits ℓ σ ^^^ g) / 2 ^ j : ℕ) = toF2 (σ (ℓ j)) + toF2 (σ (ℓ (j + 1))) + (g / 2 ^ j : ℕ) := by
    simp [← toF2_testBit, gapBits, testBit_enc, h, add_assoc]
  simp only [Nat.forall_lt_succ_right, Nat.reducePow, Nat.div_one] at this
  --> this : (((∀ m < 0, ↑((gapBits ℓ σ ^^^ g) / 2 ^ m) = toF2 (σ (ℓ m)) + toF2 (σ (ℓ (m + 1))) + ↑(g / 2 ^ m)) ∧ ↑(gapBits ℓ σ ^^^ g) = toF2 (σ (ℓ 0)) + toF2 (σ (ℓ (0 + 1))) + ↑g) ∧ ↑((gapBits ℓ σ ^^^ g) / 2) = toF2 (σ (ℓ 1)) + toF2 (σ (ℓ (1 + 1))) + ↑(g / 2)) ∧ ↑((gapBits ℓ σ ^^^ g) / 4) = toF2 (σ (ℓ 2)) + toF2 (σ (ℓ (2 + 1))) + ↑(g / 4)
  rw [← this.2, ← this.1.2, ← this.1.1.2]
  --> ⊢ … = phi2 (m_pair q l u) l u j ↑(gapBits ℓ σ ^^^ g) ↑((gapBits ℓ σ ^^^ g) / 2) ↑((gapBits ℓ σ ^^^ g) / 4)
  simp [m_phi, phi2, sum_F2, m_tri_eq, m_zip_eq, m_sign_eq_sgn2]; split_ifs <;> ring

theorem FEZ_move (ha : 0 ≤ a) (hb : 0 ≤ b) :
    m_sgn * (FEZ (a + b + 1) a (b + 1) - FEZ (a + b + 1) (a + 1) b) = EC (gads (a + b + 1) a b) (gainAt a b) := by
  obtain ⟨eL, L⟩ := adds_left ha hb b
  --> eL : gads (a + b + 1) (a + 1) b = insert (true, (a, b), true) (gads (a + b + 1) a b)
  --> L : Tip (gads (a + b + 1) a b) (true, (a, b), true)
  obtain ⟨_, _, ⟨rfl, A⟩, ⟨rfl, B⟩, eR, R⟩ := adds_right (by omega) hb (add_right_comm a 1 b) a
  --> A : Tip (gads (a + b + 1) a b) (false, (a + 1, b), true)
  --> B : Tip (insert (false, (a + 1, b), true) (gads (a + b + 1) a b)) (false, (a + 1, b), false)
  --> eR : gads (a + b + 1) a (b + 1) = insert (true, (a + 1, b), false) (insert (false, (a + 1, b), false) (insert (false, (a + 1, b), true) (gads (a + b + 1) a b)))
  --> R : Tip (insert (false, (a + 1, b), false) (insert (false, (a + 1, b), true) (gads (a + b + 1) a b))) (true, (a + 1, b), false)
  rw [FEZ, FEZ, eL, eR, L.EC, R.EC, B.EC, A.EC, EC_sub, EC_mul]
  congr! 2 with c
  --> c : Conf  ⊢ (long)
  rw [gainAt, rEnd_rawOf (pairOf_lt ..) _ (by fun_prop)]
  simp +contextual only [fun a h => wgt_insert (c := c) (a := a) L.1 (mem_range.1 h), fun c a h => wgt_insert (c := c) (a := a) R.1 (mem_range.1 h),
    fun c a h => wgt_insert (c := c) (a := a) B.1 (mem_range.1 h), fun a h => wgt_insert (c := c) (a := a) A.1 (mem_range.1 h)]
  have inv (σ : Pt → Bool) (x y : Bool) : wgt (gads (a + b + 1) a b) c (update (update σ (a + 1, b + 1) y) (a + 1, b) x) = wgt _ c σ := wgt_congr (by
    --> σ : Pt → Bool;  x y : Bool
    --> ⊢ ∀ g ∈ gads (a + b + 1) a b, ∀ (i : Fin 3), update (update σ (a + 1, b + 1) y) (a + 1, b) x (gsite g i) = σ (gsite g i)
    rintro ⟨_ | _, ⟨x, y⟩, _ | _⟩ h i <;> rw [update_of_ne, update_of_ne] <;> fin_cases i <;> simp [gsite, m_dx] at h ⊢ <;> omega)
  --> inv : ∀ (σ : Pt → Bool) (x y : Bool), wgt (gads (a + b + 1) a b) c (update (update σ (a + 1, b + 1) y) (a + 1, b) x) = wgt (gads (a + b + 1) a b) c σ
  --> ⊢ (long)
  have loc : Loc (wgt (gads (a + b + 1) a b) c) := by fun_prop
  generalize wgt _ c = W at inv loc
  --> W : (Pt → Bool) → ℝ
  --> inv : ∀ (σ : Pt → Bool) (x y : Bool), W (update (update σ (a + 1, b + 1) y) (a + 1, b) x) = W σ
  --> loc : Loc W  ⊢ (long)
  clear eL L A B eR R
  have old (v p j : ℕ) (z z' : F2) : Real.log (Ex fun σ => zipWt (a + 1) b (m_Z p j) z z' σ * (gfac (true, (a, b), true) v σ * W σ)) =
      atomLog (legAt a b) W p (v / 2) 2 j v (v + z) z' := by
    refine congrArg _ (Ex_hidden (a + 1, b) (a + 1, b + 1) (by fun_prop) fun σ => ⟨v + toF2 (σ (a, b)), 0, fun x y => ?_⟩)
    --> σ : Pt → Bool;  x y : Bool  ⊢ (long)
    rw [inv, mul_comm, mul_comm _ (W σ), mul_assoc]
    congr 1
    simp [zipWt, gfac, gadWt, gsite, m_dx, legAt, update_apply, sub_eq_add_neg]
    clear * -; congr 2 <;> grind only
  have new (v e e' p j : ℕ) (z z' : F2) : Real.log (Ex fun σ => zipWt a (b + 1) (m_Z p j) z z' σ * (gfac (true, (a + 1, b), false) v σ *
      (gfac (false, (a + 1, b), false) e σ * (gfac (false, (a + 1, b), true) e' σ * W σ)))) =
      atomLog (legAt a b) W p (v / 2) (e + v + z').val j z (e' + v + z') (v + e') := by
    refine congrArg _ (Ex_hidden (a + 1, b) (a + 1, b + 1) (by fun_prop) fun σ => ⟨v + z' + toF2 (σ (a, b)), z' + toF2 (σ (a, b)), fun x y => ?_⟩)
    --> σ : Pt → Bool;  x y : Bool  ⊢ (long)
    rw [inv, if_neg (ZMod.val_lt _).ne, mul_comm (W σ)]
    simp only [← mul_assoc]
    congr 1
    simp [zipWt, gfac, gadWt, gsite, m_dx, legAt, update_apply, sub_eq_add_neg]
    clear * -; refine congrArg₂ _ (congrArg₂ _ (congrArg₂ _ (congrArg₂ _ ?_ ?_) (congrArg₂ _ ?_ ?_)) (congrArg (1 + m_t * sgn2 ·) ?_))
      (congrArg (1 + m_t * sgn2 ·) ?_) <;> grind only
  have two (h : ℕ) (F : ℕ → ℝ) : ∑ v ∈ range (m_size 1), m_prob 1 h v * F v = ∑ l ∈ range m_nL, m_prob 1 h (2 * l) * (F (2 * l) + F (2 * l + 1)) := by
    rw [m_size_letter one_ne_zero]
    --> ⊢ ∑ v ∈ range (2 * m_nL), m_prob 1 h v * F v = …
    induction m_nL with
    --> ⊢ ∑ v ∈ range (2 * 0), m_prob 1 h v * F v = ∑ l ∈ range 0, m_prob 1 h (2 * l) * (F (2 * l) + F (2 * l + 1))
    | zero => rfl
    --> n : ℕ
    --> ih : ∑ v ∈ range (2 * n), m_prob 1 h v * F v = ∑ l ∈ range n, m_prob 1 h (2 * l) * (F (2 * l) + F (2 * l + 1))
    --> ⊢ ∑ v ∈ range (2 * (n + 1)), m_prob 1 h v * F v = ∑ l ∈ range (n + 1), …
    | succ n ih => simp [mul_add, sum_range_succ, ih, add_assoc]; /-> ⊢ m_prob 1 h (2 * n + 1) = m_prob 1 h (2 * n) ∨ F (2 * n + 1) = 0 -/ simp [m_prob, m_weight, m_far, Nat.mul_add_div]
  have bit (h : ℕ) (F : ℕ → ℝ) : ∑ v ∈ range (m_size 0), m_prob 0 h v * F v = (F 0 + F 1) / 2 := by
    simp [m_size, m_prob, m_weight, m_width, sum_range_succ]; /-> ⊢ 2⁻¹ * F 0 + 2⁻¹ * F 1 = (F 0 + F 1) / 2 -/ ring
  simp only [zipLog, old, new, gprob, Bool.toNat_false, Bool.toNat_true, two, bit, sum_range_succ, sum_range_zero, zero_add,
    m_pair, m_side, m_step, m_hand, pairOf_divMod, Nat.reduceEqDiff, if_true, if_false]
  simp [pairOf, Conf.set, gmove, m_near, m_size_letter, Nat.mod_mul_right_div_self, Nat.mul_add_div, sum_F2, ZMod.val_one,
    CharTwo.ofNat_eq_mod (R := F2), -mul_eq_mul_left_iff]
  simp +contextual only [fun l h => Nat.mod_eq_of_lt (a := l) (b := m_nL) (mem_range.1 h)]
  simp only [← sum_add_distrib, ← mul_add, sum_div, mul_div_assoc, ← sub_eq_add_neg]
  congr! 6 <;> ring

theorem FEZ_near : ∃ C, ∀ s a b, |FEZ s a b - FEW (gads s a b)| ≤ C := by
  obtain ⟨C, hC⟩ := Finite.exists_le fun p : Fin (m_K * m_K) × Fin m_J × F2 × F2 => |Real.log (tri2 (m_Z p.1 p.2.1) p.2.2.1 p.2.2.2)|
  --> C : ℝ
  --> hC : ∀ (i : Fin (m_K * m_K) × Fin m_J × F2 × F2), |Real.log (tri2 (m_Z ↑i.1 ↑i.2.1) i.2.2.1 i.2.2.2)| ≤ C
  obtain ⟨D, hD⟩ := Finite.exists_le fun q : Fin (m_K * m_K) => ∑ j ∈ range (m_nZ q), |m_z q j| * C
  --> D : ℝ;  hD : ∀ (i : Fin (m_K * m_K)), ∑ j ∈ range (m_nZ ↑i), |m_z (↑i) j| * C ≤ D
  refine ⟨D, fun s a b => abs_EC_sub fun c => ?_⟩
  --> s a b : ℤ;  c : Conf
  --> ⊢ |zipLog a b (pairOf c (a - 1, b) (a + 1, b - 1)) (wgt (gads s a b) c) - Real.log (Ex (wgt (gads s a b) c))| ≤ D
  have hq := pairOf_lt c (a - 1, b) (a + 1, b - 1)
  --> hq : pairOf c (a - 1, b) (a + 1, b - 1) < m_K * m_K
  generalize pairOf c _ _ = q at hq
  --> q : ℕ;  hq : q < m_K * m_K
  --> ⊢ |zipLog a b q (wgt (gads s a b) c) - Real.log (Ex (wgt (gads s a b) c))| ≤ D
  obtain ⟨J, one, -⟩ := EndFacts.zip q hq
  --> J : m_nZ q ≤ m_J;  one : ∑ j ∈ range (m_nZ q), m_z q j = 1
  grw [← hD ⟨q, hq⟩, ← one_mul (Real.log _), ← one, sum_mul, zipLog, ← sum_sub_distrib, abs_sum_le_sum_abs]
  --> ⊢ ∑ i ∈ range (m_nZ q), |m_z q i * ((∑ u, ∑ v, Real.log (Ex fun σ => zipWt a b (m_Z q i) u v σ * wgt (gads s a b) c σ)) / 4) - m_z q i * Real.log (Ex (wgt (gads s a b) c))| ≤ ∑ j ∈ range (m_nZ ↑⟨q, hq⟩), |m_z (↑⟨q, hq⟩) j| * C
  simp only [← mul_sub, abs_mul]
  --> ⊢ ∑ x ∈ range (m_nZ q), |m_z q x| * |(∑ u, ∑ v, Real.log (Ex fun σ => zipWt a b (m_Z q x) u v σ * wgt (gads s a b) c σ)) / 4 - Real.log (Ex (wgt (gads s a b) c))| ≤ ∑ x ∈ range (m_nZ q), |m_z q x| * C
  gcongr with j hj
  --> j : ℕ;  hj : j ∈ range (m_nZ q)
  --> ⊢ |(∑ u, ∑ v, Real.log (Ex fun σ => zipWt a b (m_Z q j) u v σ * wgt (gads s a b) c σ)) / 4 - Real.log (Ex (wgt (gads s a b) c))| ≤ C
  replace hj := (mem_range.1 hj).trans_le J
  --> hj : j < m_J
  have (u v : F2) : 0 < tri2 (m_Z q j) u v := by simpa [m_zip_eq] using m_zip_pos hq hj u.val v.val
  have (u v : F2) := abs_le.1 (abs_log_Ex_mul (φ := zipWt a b (m_Z q j) u v) (fun _ => this ..) (wgt_pos (gads s a b) c) fun _ => hC (⟨q, hq⟩, ⟨j, hj⟩, _, _))
  --> this : ∀ (u v : F2), -C ≤ Real.log (Ex fun σ => zipWt a b (m_Z q j) u v σ * wgt (gads s a b) c σ) - Real.log (Ex (wgt (gads s a b) c)) ∧ Real.log (Ex fun σ => zipWt a b (m_Z q j) u v σ * wgt (gads s a b) c σ) - Real.log (Ex (wgt (gads s a b) c)) ≤ C
  simp only [sum_F2, abs_le]
  constructor <;> linarith [this 0 0, this 0 1, this 1 0, this 1 1]

end
end SG
end

section -- Plane.Wick
/-! Wick's rule on the boundary of a planar system: in two replicas, paths of different overlap cannot cross. -/

namespace SG
open Finset Problem Function
set_option maxHeartbeats 100000
set_option autoImplicit false
noncomputable section

variable {V G α : Type*} [DecidableEq V] [DecidableEq G] [LinearOrder α]

/-- `g` passes over `v` only before `v` is born. -/
def Spares (key : V → α) (site : G → Fin 3 → V) (time : G → ℤ) (birth : V → ℤ) (g : G) (v : V) : Prop :=
  ∀ i j, key (site g i) < key v → key v < key (site g j) → time g < birth v

structure Planar (key : V → α) (site : G → Fin 3 → V) (time : G → ℤ) (birth : V → ℤ) (φ : G → (V → Bool) → ℝ) (S : Finset G) : Prop where
  inj : Injective key
  born : ∀ g i, birth (site g i) ≤ time g
  even : ∀ g, ∃ A B C : ℝ, ∀ σ, φ g σ = let u i := sgn2 (toF2 (σ (site g i))); 1 + A * (u 0 * u 1) + B * (u 1 * u 2) + C * (u 0 * u 2)
  spares : ∀ g ∈ S, ∀ g' ∈ S, g ≠ g' → time g ≤ time g' → ∀ i, Spares key site time birth g (site g' i)

variable {key : V → α} {site : G → Fin 3 → V} {time : G → ℤ} {birth : V → ℤ} {φ : G → (V → Bool) → ℝ} {S : Finset G}

omit [DecidableEq V] [DecidableEq G] in
theorem Planar.loc (P : Planar key site time birth φ S) (g : G) : Loc (φ g) := by
  obtain ⟨A, B, C, e⟩ := P.even g
  --> A B C : ℝ
  --> e : ∀ (σ : V → Bool), φ g σ = let u := fun i => sgn2 (toF2 (σ (site g i))); 1 + A * (u 0 * u 1) + B * (u 1 * u 2) + C * (u 0 * u 2)
  rw [funext e]; dsimp only; /-> ⊢ Loc fun x => 1 + A * (sgn2 (toF2 (x (site g 0))) * sgn2 (toF2 (x (site g 1)))) + B * (sgn2 (toF2 (x (site g 1))) * sgn2 (toF2 (x (site g 2)))) + C * (sgn2 (toF2 (x (site g 0))) * sgn2 (toF2 (x (site g 2)))) -/ fun_prop

theorem Planar.cross (P : Planar key site time birth φ S) (q : V → Bool) (b : Bool) (U : Finset V)
    (hU : ∀ g ∈ S, ∀ i, site g i ∈ U) (n : V → F2) (ok : ∀ v, n v ≠ 0 → ∀ g ∈ S, Spares key site time birth g v)
    (odd : ∑ u ∈ U, n u * ∑ v ∈ U, n v * (if key u < key v ∧ q u = b ∧ q v ≠ b then 1 else 0) = 1) :
    Ex (fun σ => (∏ g ∈ S, φ g σ * φ g (flipBy q σ)) * sgn2 (∑ v ∈ U, n v * toF2 (σ v))) = 0 := by
  have loc := P.loc
  --> loc : ∀ (g : G), Loc (φ g)
  have loc' (g : G) : Loc fun σ => φ g (flipBy q σ) := (loc g).subst _
  have free (S : Finset G) (n : V → F2) (v : V) (hv : v ∈ U) (one : n v ≠ 0) (h : ∀ g ∈ S, ∀ i, site g i ≠ v) :
      Ex (fun σ => (∏ g ∈ S, φ g σ * φ g (flipBy q σ)) * sgn2 (∑ v ∈ U, n v * toF2 (σ v))) = 0 := by
    rw [← CharZero.eq_neg_self_iff, ← Ex_neg, ← Ex_flipBy _ (· = v)]
    --> ⊢ (Ex fun σ => (∏ g ∈ S, φ g (flipBy (fun x => decide (x = v)) σ) * φ g (flipBy q (flipBy (fun x => decide (x = v)) σ))) * sgn2 (∑ v_1 ∈ U, n v_1 * toF2 (flipBy (fun x => decide (x = v)) σ v_1))) = Ex fun ω => -((∏ g ∈ S, φ g ω * φ g (flipBy q ω)) * sgn2 (∑ v ∈ U, n v * toF2 (ω v)))
    refine Ex_congr fun σ => .trans (congrArg₂ _ (prod_congr rfl fun g hg => ?_) ?_) (mul_neg ..)
    --> σ : V → Bool;  g : G;  hg : g ∈ S  ⊢ … = φ g σ * φ g (flipBy q σ)
    · obtain ⟨A, B, C, e⟩ := P.even g
      --> A B C : ℝ
      --> e : ∀ (σ : V → Bool), φ g σ = let u := fun i => sgn2 (toF2 (σ (site g i))); 1 + A * (u 0 * u 1) + B * (u 1 * u 2) + C * (u 0 * u 2)
      simp [e, flipBy, h g hg]
    --> σ : V → Bool
    --> ⊢ sgn2 (∑ v_1 ∈ U, n v_1 * toF2 (flipBy (fun x => decide (x = v)) σ v_1)) = -sgn2 (∑ v ∈ U, n v * toF2 (σ v))
    · simp only [toF2_flipBy, mul_add, sum_add_distrib]
      --> ⊢ sgn2 (∑ x ∈ U, n x * toF2 (σ x) + ∑ x ∈ U, n x * toF2 (decide (x = v))) = -sgn2 (∑ x ∈ U, n x * toF2 (σ x))
      rw [add_comm, sum_eq_single_of_mem v hv (by simp +contextual)]
      --> ⊢ sgn2 (n v * toF2 (decide (v = v)) + ∑ x ∈ U, n x * toF2 (σ x)) = -sgn2 (∑ x ∈ U, n x * toF2 (σ x))
      simp [sgn2_add, (F2_cases _).resolve_left one]
  induction S using induction_on_max_value time generalizing n with
  | empty =>
    --> P : Planar key site time birth φ ∅;  hU : ∀ g ∈ ∅, ∀ (i : Fin 3), site g i ∈ U
    --> ok : ∀ (v : V), n v ≠ 0 → ∀ g ∈ ∅, Spares key site time birth g v
    --> ⊢ (Ex fun σ => (∏ g ∈ ∅, φ g σ * φ g (flipBy q σ)) * sgn2 (∑ v ∈ U, n v * toF2 (σ v))) = 0
    obtain ⟨v, hv, h⟩ := exists_ne_zero_of_sum_ne_zero (odd.trans_ne one_ne_zero)
    --> v : V;  hv : v ∈ U
    --> h : (n v * ∑ v_1 ∈ U, n v_1 * if key v < key v_1 ∧ q v = b ∧ q v_1 ≠ b then 1 else 0) ≠ 0
    exact free ∅ n v hv (left_ne_zero_of_mul h) (by simp)
  | insert g S hg le ih =>
    --> g : G;  hg : g ∉ S;  le : ∀ x ∈ S, time x ≤ time g
    --> ih : Planar key site time birth φ S → (∀ g ∈ S, ∀ (i : Fin 3), site g i ∈ U) → ∀ (n : V → F2), (∀ (v : V), n v ≠ 0 → ∀ g ∈ S, Spares key site time birth g v) → (∑ u ∈ U, n u * ∑ v ∈ U, n v * if key u < key v ∧ q u = b ∧ q v ≠ b then 1 else 0) = 1 → (Ex fun σ => (∏ g ∈ S, φ g σ * φ g (flipBy q σ)) * sgn2 (∑ v ∈ U, n v * toF2 (σ v))) = 0
    --> P : Planar key site time birth φ (insert g S);  hU : ∀ g_1 ∈ insert g S, ∀ (i : Fin 3), site g_1 i ∈ U
    --> ok : ∀ (v : V), n v ≠ 0 → ∀ g_1 ∈ insert g S, Spares key site time birth g_1 v
    --> ⊢ (Ex fun σ => (∏ g ∈ insert g S, φ g σ * φ g (flipBy q σ)) * sgn2 (∑ v ∈ U, n v * toF2 (σ v))) = 0
    by_cases! h : ∃ v ∈ U, n v ≠ 0 ∧ time g < birth v
    --> h : ∃ v ∈ U, n v ≠ 0 ∧ time g < birth v
    · obtain ⟨v, hv, one, lt⟩ := h
      --> v : V;  hv : v ∈ U;  one : n v ≠ 0;  lt : time g < birth v
      exact free _ n v hv one fun g' _ i => by have := P.born g' i; /-> g' : G;  x✝ : g' ∈ insert g S;  i : Fin 3;  this : birth (site g' i) ≤ time g'  ⊢ site g' i ≠ v -/ grind
    --> h : ∀ v ∈ U, n v ≠ 0 → birth v ≤ time g
    replace ih := ih { P with spares := fun a ha b hb => P.spares a (by simp [ha]) b (by simp [hb]) } (by grind)
    --> ih : ∀ (n : V → F2), (∀ (v : V), n v ≠ 0 → ∀ g ∈ S, Spares key site time birth g v) → (∑ u ∈ U, n u * ∑ v ∈ U, n v * if key u < key v ∧ q u = b ∧ q v ≠ b then 1 else 0) = 1 → (Ex fun σ => (∏ g ∈ S, φ g σ * φ g (flipBy q σ)) * sgn2 (∑ v ∈ U, n v * toF2 (σ v))) = 0
    let T (i j : Fin 3) (σ : V → Bool) := (1 + sgn2 (toF2 (q (site g i))) * sgn2 (toF2 (q (site g j)))) *
      ((∏ g ∈ S, φ g σ * φ g (flipBy q σ)) * sgn2 (∑ v ∈ U, n v * toF2 (σ v) + toF2 (σ (site g i)) + toF2 (σ (site g j))))
    have key (i j : Fin 3) : Ex (T i j) = 0 := by
      refine (Ex_const_mul ..).trans (mul_eq_zero.2 ((Bool.eq_or_eq_not (q (site g i)) (q (site g j))).symm.imp
        (by simp +contextual [sgn2_toF2]) fun e => ?_))
      --> e : q (site g i) = q (site g j)
      --> ⊢ (Ex fun σ => (∏ g ∈ S, φ g σ * φ g (flipBy q σ)) * sgn2 (∑ v ∈ U, n v * toF2 (σ v) + toF2 (σ (site g i)) + toF2 (σ (site g j)))) = 0
      let n' (v : V) := n v + (if v = site g i then 1 else 0) + if v = site g j then 1 else 0
      have s (f : V → F2) : ∑ v ∈ U, n' v * f v = ∑ v ∈ U, n v * f v + f (site g i) + f (site g j) := by
        simp [n', add_mul, sum_add_distrib, hU]
      simp only [← s fun v => toF2 ((_ : V → Bool) v)]
      --> ⊢ (Ex fun σ => (∏ g ∈ S, φ g σ * φ g (flipBy q σ)) * sgn2 (∑ v ∈ U, n' v * toF2 (σ v))) = 0
      refine ih n' (fun v one g' hg' => ?_) (.trans ?_ odd)
      --> v : V;  one : n' v ≠ 0;  g' : G;  hg' : g' ∈ S  ⊢ Spares key site time birth g' v
      · have := P.spares g' (by simp [hg']) g (by simp) (by grind) (le _ hg')
        --> this : ∀ (i : Fin 3), Spares key site time birth g' (site g i)
        grind
      --> ⊢ (∑ u ∈ U, n' u * ∑ v ∈ U, n' v * if key u < key v ∧ q u = b ∧ q v ≠ b then 1 else 0) = ∑ u ∈ U, n u * ∑ v ∈ U, n v * if key u < key v ∧ q u = b ∧ q v ≠ b then 1 else 0
      · have c (v : V) (hv : v ∈ U) (one : n v ≠ 0) (ne : q v ≠ q (site g j)) :
            (key v < key (site g i) ↔ key v < key (site g j)) ∧ (key (site g i) < key v ↔ key (site g j) < key v) := by
          have k := ok v one g (by simp)
          --> k : Spares key site time birth g v
          have := k i j; have := k j i; have := h v hv one; have := @P.inj v (site g i); have := @P.inj v (site g j)
          --> this✝³ : key (site g i) < key v → key v < key (site g j) → time g < birth v
          --> this✝² : key (site g j) < key v → key v < key (site g i) → time g < birth v
          --> this✝¹ : birth v ≤ time g;  this✝ : key v = key (site g i) → v = site g i
          --> this : key v = key (site g j) → v = site g j
          grind only
        simp only [s, e, and_not_self, and_false, if_false, add_zero, ← sum_add_distrib]
        --> ⊢ ∑ x ∈ U, ((n x * (((∑ v ∈ U, n v * if key x < key v ∧ q x = b ∧ q v ≠ b then 1 else 0) + if key x < key (site g i) ∧ q x = b ∧ q (site g j) ≠ b then 1 else 0) + if key x < key (site g j) ∧ q x = b ∧ q (site g j) ≠ b then 1 else 0) + n x * if key (site g i) < key x ∧ q (site g j) = b ∧ q x ≠ b then 1 else 0) + n x * if key (site g j) < key x ∧ q (site g j) = b ∧ q x ≠ b then 1 else 0) = …
        refine sum_congr rfl fun v hv => ?_
        --> v : V;  hv : v ∈ U  ⊢ (long)
        by_cases one : n v = 0
        --> one : n v = 0  ⊢ (long)
        · simp [one]
        --> one : ¬n v = 0  ⊢ (long)
        by_cases ne : q v = q (site g j) <;> simp [ne, c v hv one, add_assoc, CharTwo.add_self_eq_zero]
    obtain ⟨A, B, C, e⟩ := P.even g
    --> A B C : ℝ
    --> e : ∀ (σ : V → Bool), φ g σ = let u := fun i => sgn2 (toF2 (σ (site g i))); 1 + A * (u 0 * u 1) + B * (u 1 * u 2) + C * (u 0 * u 2)
    let u (i j : Fin 3) := sgn2 (toF2 (q (site g i))) * sgn2 (toF2 (q (site g j)))
    have l (i j : Fin 3) : Loc (T i j) := by unfold T; /-> ⊢ Loc fun σ => (1 + sgn2 (toF2 (q (site g i))) * sgn2 (toF2 (q (site g j)))) * ((∏ g ∈ S, φ g σ * φ g (flipBy q σ)) * sgn2 (∑ v ∈ U, n v * toF2 (σ v) + toF2 (σ (site g i)) + toF2 (σ (site g j)))) -/ fun_prop
    refine (Ex_congr (g := fun σ => (1 + A ^ 2 * u 0 1 + B ^ 2 * u 1 2 + C ^ 2 * u 0 2) / 2 * T 0 0 σ + (A + B * C * u 1 2) * T 0 1 σ +
      (B + A * C * u 0 1) * T 1 2 σ + (C + A * B * u 0 1) * T 0 2 σ) fun σ => ?_).trans ?_
    --> σ : V → Bool
    --> ⊢ … = (1 + A ^ 2 * u 0 1 + B ^ 2 * u 1 2 + C ^ 2 * u 0 2) / 2 * T 0 0 σ + (A + B * C * u 1 2) * T 0 1 σ + (B + A * C * u 0 1) * T 1 2 σ + (C + A * B * u 0 1) * T 0 2 σ
    · simp only [prod_insert hg, e, T, u, toF2_flipBy, sgn2_add]
      have s (σ : V → Bool) (i : Fin 3) := sgn2_sq (toF2 (σ (site g i)))
      --> s : ∀ (σ : V → Bool) (i : Fin 3), sgn2 (toF2 (σ (site g i))) ^ 2 = 1  ⊢ (long)
      have := And.intro (s σ) (s q)
      --> this : (∀ (i : Fin 3), sgn2 (toF2 (σ (site g i))) ^ 2 = 1) ∧ ∀ (i : Fin 3), sgn2 (toF2 (q (site g i))) ^ 2 = 1
      --> ⊢ (long)
      simp only [Fin.forall_fin_succ, Fin.reduceSucc] at this
      --> this : (sgn2 (toF2 (σ (site g 0))) ^ 2 = 1 ∧ sgn2 (toF2 (σ (site g 1))) ^ 2 = 1 ∧ sgn2 (toF2 (σ (site g 2))) ^ 2 = 1 ∧ ∀ (i : Fin 0), sgn2 (toF2 (σ (site g i.succ.succ.succ))) ^ 2 = 1) ∧ sgn2 (toF2 (q (site g 0))) ^ 2 = 1 ∧ sgn2 (toF2 (q (site g 1))) ^ 2 = 1 ∧ sgn2 (toF2 (q (site g 2))) ^ 2 = 1 ∧ ∀ (i : Fin 0), sgn2 (toF2 (q (site g i.succ.succ.succ))) ^ 2 = 1
      --> ⊢ (long)
      clear * - this; /-> key : V → α  ⊢ (long) -/ grind only
    --> ⊢ (Ex fun σ => (1 + A ^ 2 * u 0 1 + B ^ 2 * u 1 2 + C ^ 2 * u 0 2) / 2 * T 0 0 σ + (A + B * C * u 1 2) * T 0 1 σ + (B + A * C * u 0 1) * T 1 2 σ + (C + A * B * u 0 1) * T 0 2 σ) = 0
    · rw [Ex_add, Ex_add, Ex_add]; /-> ⊢ ((((Ex fun σ => …) + Ex fun σ => (A + B * C * u 1 2) * T 0 1 σ) + Ex fun σ => (B + A * C * u 0 1) * T 1 2 σ) + Ex fun σ => (C + A * B * u 0 1) * T 0 2 σ) = 0 -/ simp [Ex_const_mul, key]

theorem Planar.wick (P : Planar key site time birth φ S) {ℓ : ℕ → V} (mono : ∀ i < 4, ∀ j < 4, key (ℓ i) < key (ℓ j) ↔ i < j)
    (ok : ∀ i < 4, ∀ g ∈ S, Spares key site time birth g (ℓ i)) : Wick ℓ fun σ => ∏ g ∈ S, φ g σ := by
  let U := (range 4).image ℓ ∪ S.biUnion fun g => univ.image (site g)
  let n (v : V) : F2 := ∑ i ∈ range 4, if ℓ i = v then 1 else 0
  have s (f : V → F2) : ∑ v ∈ U, n v * f v = ∑ i ∈ range 4, f (ℓ i) := by
    simp only [n, sum_mul, sum_comm (s := U)]
    --> ⊢ ∑ y ∈ range 4, ∑ x ∈ U, (if ℓ y = x then 1 else 0) * f x = ∑ i ∈ range 4, f (ℓ i)
    exact sum_congr rfl fun i hi => by simp [show ℓ i ∈ U from mem_union_left _ (mem_image_of_mem _ hi)]
  have z (q : V → Bool) := P.cross q (q (ℓ 0)) U (fun g hg i => mem_union_right _ (mem_biUnion.2 ⟨g, hg, by simp⟩)) n fun v h => by
    --> q : V → Bool;  v : V;  h : n v ≠ 0  ⊢ ∀ g ∈ S, Spares key site time birth g v
    obtain ⟨i, hi, h⟩ := exists_ne_zero_of_sum_ne_zero h
    --> i : ℕ;  hi : i ∈ range 4;  h : (if ℓ i = v then 1 else 0) ≠ 0
    exact (ite_ne_right_iff.1 h).1 ▸ ok i (mem_range.1 hi)
  --> z : ∀ (q : V → Bool), (∑ u ∈ U, n u * ∑ v ∈ U, n v * if key u < key v ∧ q u = q (ℓ 0) ∧ q v ≠ q (ℓ 0) then 1 else 0) = 1 → (Ex fun σ => (∏ g ∈ S, φ g σ * φ g (flipBy q σ)) * sgn2 (∑ v ∈ U, n v * toF2 (σ v))) = 0
  simp only [s, prod_mul_distrib] at z
  --> z : ∀ (q : V → Bool), (∑ i ∈ range 4, ∑ i_1 ∈ range 4, if key (ℓ i) < key (ℓ i_1) ∧ q (ℓ i) = q (ℓ 0) ∧ q (ℓ i_1) ≠ q (ℓ 0) then 1 else 0) = 1 → (Ex fun σ => ((∏ x ∈ S, φ x σ) * ∏ x ∈ S, φ x (flipBy q σ)) * sgn2 (∑ i ∈ range 4, toF2 (σ (ℓ i)))) = 0
  obtain ⟨W, l, e⟩ : ∃ W : (V → Bool) → ℝ, Loc W ∧ ∀ σ, ∏ g ∈ S, φ g σ = W σ := ⟨_, .prod S fun g _ => P.loc g, fun _ => rfl⟩
  simp only [e] at z ⊢
  --> z : ∀ (q : V → Bool), … → (Ex fun σ => W σ * W (flipBy q σ) * …) = 0  ⊢ Wick ℓ fun σ => W σ
  let c (q : V → Bool) := (1 - sign (q (ℓ 0)) * sign (q (ℓ 1))) * (1 + sign (q (ℓ 0)) * sign (q (ℓ 2)))
  have : Ex (fun q => Ex fun σ => c q * (W σ * W (flipBy q σ) * sgn2 (∑ i ∈ range 4, toF2 (σ (ℓ i))))) = 0 := by
    refine (Ex_congr fun q => (Ex_const_mul ..).trans (mul_eq_zero.2 (Or.imp_right (z q) ?_))).trans (Ex_const 0)
    --> q : V → Bool
    --> ⊢ c q = 0 ∨ (∑ i ∈ range 4, ∑ i_1 ∈ range 4, if key (ℓ i) < key (ℓ i_1) ∧ q (ℓ i) = q (ℓ 0) ∧ q (ℓ i_1) ≠ q (ℓ 0) then 1 else 0) = 1
    simp (disch := omega) only [sum_range_succ, sum_range_zero, mono, c]
    cases q (ℓ 0) <;> cases q (ℓ 1) <;> cases q (ℓ 2) <;> cases q (ℓ 3) <;> simp
  rw [Ex_comm _ (by unfold c; fun_prop)] at this
  --> this : (Ex fun y => Ex fun x => c x * (W y * W (flipBy x y) * sgn2 (∑ i ∈ range 4, toF2 (y (ℓ i))))) = 0
  have mul (f g : (V → Bool) → ℝ) : Ex f * Ex g = Ex fun σ => Ex fun τ => f τ * g σ := by simp only [Ex_mul_const, Ex_const_mul]
  rw [Wick, ← sub_eq_zero, ← this, pfaff, mul_comm (twoPt _ _ 0 3)]
  --> ⊢ ((Ex fun σ => W σ) * Ex fun σ => W σ * ∏ i ∈ range 4, sign (σ (ℓ i))) - (twoPt ℓ (fun σ => W σ) 0 1 * twoPt ℓ (fun σ => W σ) 2 3 - twoPt ℓ (fun σ => W σ) 0 2 * twoPt ℓ (fun σ => W σ) 1 3 + twoPt ℓ (fun σ => W σ) 1 2 * twoPt ℓ (fun σ => W σ) 0 3) = Ex fun y => Ex fun x => c x * (W y * W (flipBy x y) * sgn2 (∑ i ∈ range 4, toF2 (y (ℓ i))))
  simp (disch := fun_prop) only [twoPt, mul, add_Ex, sub_Ex]
  --> ⊢ (Ex fun σ => Ex fun σ_1 => W σ_1 * (W σ * ∏ i ∈ range 4, sign (σ (ℓ i))) - (W σ_1 * (sign (σ_1 (ℓ 0)) * sign (σ_1 (ℓ 1))) * (W σ * (sign (σ (ℓ 2)) * sign (σ (ℓ 3)))) - W σ_1 * (sign (σ_1 (ℓ 0)) * sign (σ_1 (ℓ 2))) * (W σ * (sign (σ (ℓ 1)) * sign (σ (ℓ 3)))) + W σ_1 * (sign (σ_1 (ℓ 1)) * sign (σ_1 (ℓ 2))) * (W σ * (sign (σ (ℓ 0)) * sign (σ (ℓ 3)))))) = …
  refine Ex_congr fun σ => (Ex_flipBy _ σ).symm.trans (Ex_congr fun q => ?_)
  --> σ q : V → Bool
  --> ⊢ W (flipBy σ q) * … - (W (flipBy σ q) * (sign (flipBy σ q (ℓ 0)) * sign (flipBy σ q (ℓ 1))) * … - W (flipBy σ q) * (sign (flipBy σ q (ℓ 0)) * sign (flipBy σ q (ℓ 2))) * … + W (flipBy σ q) * (sign (flipBy σ q (ℓ 1)) * sign (flipBy σ q (ℓ 2))) * …) = c q * (W σ * W (flipBy q σ) * sgn2 (∑ i ∈ range 4, toF2 (σ (ℓ i))))
  rw [show flipBy σ q = flipBy q σ from funext fun _ => Bool.xor_comm ..]
  --> ⊢ W (flipBy q σ) * … - (W (flipBy q σ) * (sign (flipBy q σ (ℓ 0)) * sign (flipBy q σ (ℓ 1))) * … - W (flipBy q σ) * (sign (flipBy q σ (ℓ 0)) * sign (flipBy q σ (ℓ 2))) * … + W (flipBy q σ) * (sign (flipBy q σ (ℓ 1)) * sign (flipBy q σ (ℓ 2))) * …) = …
  simp only [c, flipBy, sign_xor, prod_range_succ, sum_range_succ, sgn2_add, sgn2_toF2, sum_range_zero, prod_range_zero, sgn2_zero]
  have := sign_sq (σ (ℓ 0)); have := sign_sq (σ (ℓ 1)); have := sign_sq (σ (ℓ 2)); have := sign_sq (q (ℓ 0))
  --> this✝² : sign (σ (ℓ 0)) ^ 2 = 1;  this✝¹ : sign (σ (ℓ 1)) ^ 2 = 1;  this✝ : sign (σ (ℓ 2)) ^ 2 = 1
  --> this : sign (q (ℓ 0)) ^ 2 = 1  ⊢ (long)
  grind only

end
end SG
end

section -- Plane.Match
/-! The model is the neighbourhood of the zipper, in a suitable gauge. -/

namespace SG
open Numerics Finset Problem Function
set_option maxHeartbeats 100000
set_option autoImplicit false
noncomputable section

theorem gsite_height (g : Gad) (i : Fin 3) : gsite g i = g.2.1 ∨ (gsite g i).1 + (gsite g i).2 = g.2.1.1 + g.2.1.2 + if g.1 then 1 else -1 := by
  obtain ⟨l, p, d⟩ := g
  --> l : Bool;  p : Pt;  d : Bool
  --> ⊢ gsite (l, p, d) i = (l, p, d).2.1 ∨ (gsite (l, p, d) i).1 + (gsite (l, p, d) i).2 = (l, p, d).2.1.1 + (l, p, d).2.1.2 + if (l, p, d).1 = true then 1 else -1
  have : let a := m_dx l.toNat d.toNat i; let b := m_dx l.toNat (1 - d.toNat) i; a = 1 ∧ b = 1 ∨ (a + b - 2 : ℤ) = if l then 1 else -1 := by
    clear p; decide +revert
  simp only [gsite, Prod.ext_iff] at this ⊢; /-> this : m_dx l.toNat d.toNat ↑i = 1 ∧ m_dx l.toNat (1 - d.toNat) ↑i = 1 ∨ ↑(m_dx l.toNat d.toNat ↑i) + ↑(m_dx l.toNat (1 - d.toNat) ↑i) - 2 = if l = true then 1 else -1  ⊢ p.1 + (↑(m_dx l.toNat d.toNat ↑i) - 1) = p.1 ∧ p.2 + (↑(m_dx l.toNat (1 - d.toNat) ↑i) - 1) = p.2 ∨ p.1 + (↑(m_dx l.toNat d.toNat ↑i) - 1) + (p.2 + (↑(m_dx l.toNat (1 - d.toNat) ↑i) - 1)) = p.1 + p.2 + if l = true then 1 else -1 -/ omega

theorem gsite_spares {l d : Bool} {p v : Pt} (h : if l then p.1 + p.2 ≤ v.1 + v.2 ∧ v ≠ p ∨ v.1 - v.2 < p.1 - p.2 else p.1 + p.2 ≤ v.1 + v.2 + 1) :
    Spares (fun p : Pt => toLex (p.1 - p.2, p.1 + p.2)) gsite (fun g => 2 * (g.2.1.1 + g.2.1.2) + if g.1 then 3 else 0) (fun p => 2 * (p.1 + p.2)) (l, p, d) v := by
  cases l <;> cases d <;> simp [Prod.ext_iff] at h <;> intro i j <;> fin_cases i <;> fin_cases j <;>
    simp only [Prod.Lex.toLex_lt_toLex] <;> dsimp [gsite, m_dx] <;> omega

theorem wick_gads (a b : ℤ) (c : Conf) (γ : Pt → Bool) : Wick (legAt a b) fun σ => wgt (gads (a + b + 1) a b) c (flipBy γ σ) := by
  refine Planar.wick (S := gads (a + b + 1) a b) (φ := fun g σ => gfac g (c.val g) (flipBy γ σ))
    ⟨fun p q => ?_, fun g i => ?_, fun g => ?_, fun g h g' h' ne le i => gsite_spares ?_⟩
    (fun i hi j hj => ?_) fun i hi g h => gsite_spares ?_
  --> p q : Pt  ⊢ toLex (p.1 - p.2, p.1 + p.2) = toLex (q.1 - q.2, q.1 + q.2) → p = q
  · simp [Prod.ext_iff]; /-> ⊢ p.1 - p.2 = q.1 - q.2 → p.1 + p.2 = q.1 + q.2 → p.1 = q.1 ∧ p.2 = q.2 -/ omega
  --> g : Gad;  i : Fin 3
  --> ⊢ 2 * ((gsite g i).1 + (gsite g i).2) ≤ 2 * (g.2.1.1 + g.2.1.2) + if g.1 = true then 3 else 0
  · have := gsite_height g i
    --> this : gsite g i = g.2.1 ∨ (gsite g i).1 + (gsite g i).2 = g.2.1.1 + g.2.1.2 + if g.1 = true then 1 else -1
    rw [Prod.ext_iff] at this; /-> this : (gsite g i).1 = g.2.1.1 ∧ (gsite g i).2 = g.2.1.2 ∨ … -/ split_ifs at this ⊢ <;> omega
  --> g : Gad
  --> ⊢ ∃ A B C, ∀ (σ : Pt → Bool), gfac g (c.val g) (flipBy γ σ) = let u := fun i => sgn2 (toF2 (σ (gsite g i))); 1 + A * (u 0 * u 1) + B * (u 1 * u 2) + C * (u 0 * u 2)
  · let u (i j : Fin 3) := sgn2 (c.val g + toF2 (γ (gsite g i)) + toF2 (γ (gsite g j)))
    let A (i : ℕ) := if g.1 then m_A (c.val g / 2) i else if i = 0 then m_t else 0
    refine ⟨A 0 * u 0 1, A 1 * u 1 2, A 2 * u 0 1 * u 1 2, fun σ => ?_⟩
    --> σ : Pt → Bool
    --> ⊢ gfac g (c.val g) (flipBy γ σ) = let u_1 := …; 1 + A 0 * u 0 1 * (u_1 0 * u_1 1) + A 1 * u 1 2 * (u_1 1 * u_1 2) + A 2 * u 0 1 * u 1 2 * (u_1 0 * u_1 2)
    simp [gfac, gadWt, tri2, sgn2_add, A, u]; split_ifs <;> ring_nf; simp only [sgn2_sq]; /-> h✝ : g.1 = true  ⊢ (long) -/ ring
  --> g : Gad;  h : g ∈ gads (a + b + 1) a b;  g' : Gad;  h' : g' ∈ gads (a + b + 1) a b;  ne : g ≠ g'
  --> le : (2 * (g.2.1.1 + g.2.1.2) + if g.1 = true then 3 else 0) ≤ 2 * (g'.2.1.1 + g'.2.1.2) + if g'.1 = true then 3 else 0
  --> i : Fin 3
  --> ⊢ if g.1 = true then g.2.1.1 + g.2.1.2 ≤ (gsite g' i).1 + (gsite g' i).2 ∧ gsite g' i ≠ g.2.1 ∨ (gsite g' i).1 - (gsite g' i).2 < g.2.1.1 - g.2.1.2 else g.2.1.1 + g.2.1.2 ≤ (gsite g' i).1 + (gsite g' i).2 + 1
  · have := gsite_height g' i
    --> this : gsite g' i = g'.2.1 ∨ (gsite g' i).1 + (gsite g' i).2 = g'.2.1.1 + g'.2.1.2 + if g'.1 = true then 1 else -1
    generalize gsite _ i = v at this
    --> v : Pt;  this : v = g'.2.1 ∨ v.1 + v.2 = g'.2.1.1 + g'.2.1.2 + if g'.1 = true then 1 else -1
    --> ⊢ if g.1 = true then g.2.1.1 + g.2.1.2 ≤ v.1 + v.2 ∧ v ≠ g.2.1 ∨ v.1 - v.2 < g.2.1.1 - g.2.1.2 else g.2.1.1 + g.2.1.2 ≤ v.1 + v.2 + 1
    rcases g, g' with ⟨⟨l, ⟨x, y⟩, d⟩, l', ⟨x', y'⟩, d'⟩
    --> l d : Bool;  x y : ℤ;  h : (l, (x, y), d) ∈ gads (a + b + 1) a b;  l' d' : Bool;  x' y' : ℤ
    --> h' : (l', (x', y'), d') ∈ gads (a + b + 1) a b
    --> this : v = (l', (x', y'), d').2.1 ∨ v.1 + v.2 = (l', (x', y'), d').2.1.1 + (l', (x', y'), d').2.1.2 + if (l', (x', y'), d').1 = true then 1 else -1
    --> ne : (l, (x, y), d) ≠ (l', (x', y'), d')
    --> le : (2 * ((l, (x, y), d).2.1.1 + (l, (x, y), d).2.1.2) + if (l, (x, y), d).1 = true then 3 else 0) ≤ 2 * ((l', (x', y'), d').2.1.1 + (l', (x', y'), d').2.1.2) + if (l', (x', y'), d').1 = true then 3 else 0
    --> ⊢ if (l, (x, y), d).1 = true then (l, (x, y), d).2.1.1 + (l, (x, y), d).2.1.2 ≤ v.1 + v.2 ∧ v ≠ (l, (x, y), d).2.1 ∨ v.1 - v.2 < (l, (x, y), d).2.1.1 - (l, (x, y), d).2.1.2 else (l, (x, y), d).2.1.1 + (l, (x, y), d).2.1.2 ≤ v.1 + v.2 + 1
    cases l <;> cases l' <;> simp [Prod.ext_iff] at le this h h' ne ⊢ <;> first | omega | cases d <;> cases d' <;> simp at h h' ne <;> omega
  --> i : ℕ;  hi : i < 4;  j : ℕ;  hj : j < 4
  --> ⊢ toLex ((legAt a b i).1 - (legAt a b i).2, (legAt a b i).1 + (legAt a b i).2) < toLex ((legAt a b j).1 - (legAt a b j).2, (legAt a b j).1 + (legAt a b j).2) ↔ i < j
  · interval_cases i <;> interval_cases j <;> simp only [legAt, Prod.Lex.toLex_lt_toLex, true_and] <;> omega
  --> i : ℕ;  hi : i < 4;  g : Gad;  h : g ∈ gads (a + b + 1) a b
  --> ⊢ if g.1 = true then g.2.1.1 + g.2.1.2 ≤ (legAt a b i).1 + (legAt a b i).2 ∧ legAt a b i ≠ g.2.1 ∨ (legAt a b i).1 - (legAt a b i).2 < g.2.1.1 - g.2.1.2 else g.2.1.1 + g.2.1.2 ≤ (legAt a b i).1 + (legAt a b i).2 + 1
  · obtain ⟨_ | _, ⟨x, y⟩, _ | _⟩ := g <;> simp [Prod.ext_iff] at h ⊢ <;> interval_cases i <;> simp only [legAt] <;> omega

theorem m_lt_eq (a b : ℕ) : m_lt a b = (decide (a < b)).toNat := by unfold m_lt; /-> ⊢ (if a < b then 1 else 0) = (decide (a < b)).toNat -/ split_ifs <;> simp [*]

theorem exists_t_count {k i n : ℕ} (h : i < t_count k n) : ∃ x < n, m_kind x = k ∧ t_count k x = i := by
  induction n with
  --> h : i < t_count k 0  ⊢ ∃ x < 0, m_kind x = k ∧ t_count k x = i
  | zero => rw [t_count] at h; /-> h : i < if 0 = 0 then 0 else t_count k (0 - 1) + if m_kind (0 - 1) = k then 1 else 0 -/ simp at h
  | succ n ih =>
    --> ih : i < t_count k n → ∃ x < n, m_kind x = k ∧ t_count k x = i;  h : i < t_count k (n + 1)
    --> ⊢ ∃ x < n + 1, m_kind x = k ∧ t_count k x = i
    by_cases lt : i < t_count k n
    --> lt : i < t_count k n
    · exact (ih lt).imp fun _ _ => by omega
    --> lt : ¬i < t_count k n
    · rw [t_count_succ] at h; use n; /-> h : i < t_count k n + if m_kind n = k then 1 else 0  ⊢ n < n + 1 ∧ m_kind n = k ∧ t_count k n = i -/ split_ifs at h <;> omega

structure Spot where (a b : ℤ) (ha : m_o ≤ a) (hb : m_o ≤ b)

namespace Spot

variable (P : Spot) {e x y k n : ℕ} {c : Conf} {D : Dis}

abbrev all : Finset Gad := gads (P.a + P.b + 1) P.a P.b

def pos (v : ℕ) : Pt := (P.a + m_px v - m_o, P.b + m_py v - m_o)

def gad (e : ℕ) : Gad := (2 < m_typ e, (P.a + m_gx e - m_o, P.b + m_gy e - m_o), 0 < m_dir e)

def letter (k : ℕ) (i : ℤ) : Gad := gmove i (if k = 1 then (true, (P.a - 1, P.b + 1), true) else (true, (P.a + 1 + 1, P.b - 1), false))

def get (c : Conf) : Dis := Dis.over default (range m_nX) fun x => c.val (P.gad (m_gad x))

def put (c : Conf) (D : Dis) : Conf := ⟨fun g => if h : ∃ x < m_nX, P.gad (m_gad x) = g then D h.choose % m_size g.1.toNat else c.val g,
  fun g => by split_ifs; /-> h✝ : ∃ x < m_nX, P.gad (m_gad x) = g  ⊢ D.val h✝.choose % m_size g.1.toNat < m_size g.1.toNat -/ exacts [Nat.mod_lt _ (m_size_pos _), c.lt g]⟩

theorem gmove_letter (i j : ℤ) : gmove j (P.letter k i) = P.letter k (i + j) := by unfold letter; /-> ⊢ gmove j (gmove i (if k = 1 then (true, (P.a - 1, P.b + 1), true) else (true, (P.a + 1 + 1, P.b - 1), false))) = gmove (i + j) (if k = 1 then (true, (P.a - 1, P.b + 1), true) else (true, (P.a + 1 + 1, P.b - 1), false)) -/ split_ifs <;> simp [gmove] <;> omega

variable [PlanarFacts]

theorem placed (he : e ∈ Ico 1 m_nE) : P.gad e ∈ P.all ∧ m_gid (P.gad e).1.toNat (m_gx e) (m_gy e) (P.gad e).2.2.toNat = e ∧
    (m_typ e = 1 → (0 < m_dir e ↔ m_gy e + 1 < m_gx e)) ∧ (2 < m_typ e → P.gad e = P.letter (m_typ e - 2) (t_count (m_typ e - 2) (m_var e))) ∧
    ∀ i : Fin 3, m_slot e i < m_nV ∧ gsite (P.gad e) i = P.pos (m_slot e i) := by
  rw [mem_Ico] at he
  --> he : 1 ≤ e ∧ e < m_nE
  obtain ⟨p, id, one, L, R, S⟩ := one_ne_zero.ite_eq_left_iff.1 ((PlanarFacts.placed e he.2).resolve_left (by omega))
  --> p : m_present (m_lt 2 (m_typ e)) (m_gx e) (m_gy e) (m_lt 0 (m_dir e)) = 1
  --> id : m_gid (m_lt 2 (m_typ e)) (m_gx e) (m_gy e) (m_lt 0 (m_dir e)) = e
  --> one : m_typ e ≠ 1 ∨ m_lt 0 (m_dir e) = m_lt (m_gy e + 1) (m_gx e)
  --> L : m_typ e ≠ 3 ∨ m_lt 0 (m_dir e) = 1 ∧ m_gx e + 1 + t_count 1 (m_var e) = m_o
  --> R : m_typ e ≠ 4 ∨ m_lt 0 (m_dir e) = 0 ∧ m_gy e + 1 + t_count 2 (m_var e) = m_o
  --> S : ∀ i < 3, m_slot e i < m_nV ∧ m_px (m_slot e i) + 1 = m_gx e + m_dx (m_lt 2 (m_typ e)) (m_lt 0 (m_dir e)) i ∧ m_py (m_slot e i) + 1 = m_gy e + m_dx (m_lt 2 (m_typ e)) (1 - m_lt 0 (m_dir e)) i
  replace p := one_ne_zero.ite_eq_left_iff.1 p
  --> p : if m_lt 2 (m_typ e) + m_lt 0 (m_dir e) = 2 then m_gx e + m_gy e = 2 * m_o ∧ m_gx e < m_o else m_gx e + m_gy e = 2 * m_o + 1 ∧ m_gy e < m_o ∨ m_lt 2 (m_typ e) = 0 ∧ m_gx e + m_gy e ≤ 2 * m_o
  simp only [m_lt_eq] at id S
  --> id : m_gid (decide (2 < m_typ e)).toNat (m_gx e) (m_gy e) (decide (0 < m_dir e)).toNat = e
  --> S : ∀ i < 3, m_slot e i < m_nV ∧ m_px (m_slot e i) + 1 = m_gx e + m_dx (decide (2 < m_typ e)).toNat (decide (0 < m_dir e)).toNat i ∧ m_py (m_slot e i) + 1 = m_gy e + m_dx (decide (2 < m_typ e)).toNat (1 - (decide (0 < m_dir e)).toNat) i
  refine ⟨?_, id, by clear * - one; grind [m_lt], fun h => ?_, fun i => (S i i.2).imp_right ?_⟩ <;> clear id one S
  --> ⊢ P.gad e ∈ P.all
  · have := P.ha; have := P.hb
    --> this✝ : ↑m_o ≤ P.a;  this : ↑m_o ≤ P.b
    clear L R
    by_cases a : 2 < m_typ e <;> by_cases b : 0 < m_dir e <;> simp [gad, m_lt, a, b] at p ⊢ <;> omega
  --> h : 2 < m_typ e  ⊢ P.gad e = P.letter (m_typ e - 2) ↑(t_count (m_typ e - 2) (m_var e))
  · have := (ModelFacts.typ e he.2).1
    --> this : m_typ e < 5
    rw [gad]
    --> ⊢ (decide (2 < m_typ e), (P.a + ↑(m_gx e) - ↑m_o, P.b + ↑(m_gy e) - ↑m_o), decide (0 < m_dir e)) = …
    interval_cases m_typ e <;> by_cases b : 0 < m_dir e <;> simp [letter, gmove, m_lt, b] at p L R ⊢ <;> omega
  --> i : Fin 3
  --> ⊢ m_px (m_slot e ↑i) + 1 = m_gx e + m_dx (decide (2 < m_typ e)).toNat (decide (0 < m_dir e)).toNat ↑i ∧ m_py (m_slot e ↑i) + 1 = m_gy e + m_dx (decide (2 < m_typ e)).toNat (1 - (decide (0 < m_dir e)).toNat) ↑i → …
  · clear p L R; simp only [gsite, gad, pos, Prod.ext_iff]; /-> ⊢ … → P.a + ↑(m_gx e) - ↑m_o + (↑(m_dx (decide (2 < m_typ e)).toNat (decide (0 < m_dir e)).toNat ↑i) - 1) = P.a + ↑(m_px (m_slot e ↑i)) - ↑m_o ∧ P.b + ↑(m_gy e) - ↑m_o + (↑(m_dx (decide (2 < m_typ e)).toNat (1 - (decide (0 < m_dir e)).toNat) ↑i) - 1) = P.b + ↑(m_py (m_slot e ↑i)) - ↑m_o -/ omega

theorem gad_inj : Set.InjOn P.gad (Ico 1 m_nE) := fun e he f hf h => by
  --> ⊢ e = f
  rw [← (P.placed he).2.1, h]
  --> ⊢ m_gid (P.gad f).1.toNat (m_gx e) (m_gy e) (P.gad f).2.2.toNat = f
  simp [gad] at h
  --> h : (2 < m_typ e ↔ 2 < m_typ f) ∧ (m_gx e = m_gx f ∧ m_gy e = m_gy f) ∧ (0 < m_dir e ↔ 0 < m_dir f)
  simpa only [h] using (P.placed hf).2.1

theorem var_mem (hx : x < m_nX) : m_gad x ∈ Ico 1 m_nE := by
  have := ModelFacts.gad x hx
  --> this : m_gad x < m_nE ∧ m_typ (m_gad x) = m_kind x + 2 ∧ m_var (m_gad x) = x ∧ m_kind x < 3
  exact mem_Ico.2 ⟨Nat.pos_of_ne_zero fun h => by simp [h, ModelFacts.sizes] at this, this.1⟩

theorem var_inj (hx : x < m_nX) (hy : y < m_nX) : P.gad (m_gad x) = P.gad (m_gad y) ↔ x = y :=
  ⟨fun h => by simpa only [ModelFacts.gad, hx, hy] using congrArg m_var (P.gad_inj (var_mem hx) (var_mem hy) h), (· ▸ rfl)⟩

theorem var_size (hx : x < m_nX) : m_size (P.gad (m_gad x)).1.toNat = dsize x := by simp [gad, m_size, dsize, ModelFacts.gad x hx]

theorem var_letter (hx : x < m_nX) (h : 0 < m_kind x) : P.gad (m_gad x) = P.letter (m_kind x) (t_count (m_kind x) x) := by
  simpa [ModelFacts.gad x hx, h] using (P.placed (var_mem hx)).2.2.2.1

theorem get_val (hx : x < m_nX) : P.get c x = c.val (P.gad (m_gad x)) := by simp [get, hx, ← P.var_size hx, Nat.mod_eq_of_lt, c.lt]

theorem put_val (hx : x < m_nX) : (P.put c D).val (P.gad (m_gad x)) = D x := by
  have h : ∃ y < m_nX, P.gad (m_gad y) = P.gad (m_gad x) := ⟨x, hx, rfl⟩
  exact (dif_pos h).trans (by rw [(P.var_inj h.choose_spec.1 hx).1 h.choose_spec.2, P.var_size hx, Dis.mod_val])

theorem get_label (hk : 0 < k) (h : t_count k n < t_count k m_nX) : (P.get c).label k n = m_near (c.val (P.letter k (t_count k n))) := by
  fun_induction Dis.label with
  --> hn : n < m_nX;  e : m_kind n = k
  --> ⊢ m_near ((P.get c).val n) = m_near (c.val (P.letter k ↑(t_count k n)))
  | case1 n hn e => rw [P.get_val hn, P.var_letter hn (by omega), e]
  --> hn : n < m_nX;  e : ¬m_kind n = k
  --> ih : t_count k (n + 1) < t_count k m_nX → (P.get c).label k (n + 1) = m_near (c.val (P.letter k ↑(t_count k (n + 1))))
  --> ⊢ (P.get c).label k (n + 1) = m_near (c.val (P.letter k ↑(t_count k n)))
  | case2 n hn e ih => rw [t_count_succ, if_neg e] at ih; /-> ih : t_count k n + 0 < t_count k m_nX → (P.get c).label k (n + 1) = m_near (c.val (P.letter k ↑(t_count k n + 0))) -/ exact ih h
  --> hn : ¬n < m_nX  ⊢ 0 = m_near (c.val (P.letter k ↑(t_count k n)))
  | case3 n hn => have := t_count_eq k (not_lt.1 hn); /-> this : t_count k n = t_count k m_nX + #({x ∈ Ico m_nX n | m_kind x = k}) -/ omega

theorem EC_eq (hn : n ≤ m_nX) (room : 0 < t_buffer n m_nX) (F : Conf → ℝ) (le : x ≤ n) :
    EC P.all F = EC (P.all \ (range x).image fun x => P.gad (m_gad x)) fun c => mean (range x) (fun D => F (P.put c D)) (P.get c) := by
  induction x with
  | zero =>
    --> le : 0 ≤ n
    --> ⊢ EC P.all F = EC (P.all \ image (fun x => P.gad (m_gad x)) (range 0)) fun c => mean (range 0) (fun D => F (P.put c D)) (P.get c)
    simp only [range_zero, image_empty, sdiff_empty, mean_empty]
    --> ⊢ EC P.all F = EC P.all fun c => F (P.put c (P.get c))
    refine congrArg _ (funext fun c => congrArg F (Conf.ext (funext fun g => ?_)))
    --> c : Conf;  g : Gad  ⊢ c.val g = (P.put c (P.get c)).val g
    by_cases h : ∃ x < m_nX, P.gad (m_gad x) = g
    --> h : ∃ x < m_nX, P.gad (m_gad x) = g
    · obtain ⟨x, hx, rfl⟩ := h; /-> hx : x < m_nX  ⊢ c.val (P.gad (m_gad x)) = (P.put c (P.get c)).val (P.gad (m_gad x)) -/ rw [P.put_val hx, P.get_val hx]
    --> h : ¬∃ x < m_nX, P.gad (m_gad x) = g
    · exact .symm (dif_neg h)
  | succ x ih =>
    --> ih : x ≤ n → EC P.all F = EC (P.all \ image (fun x => P.gad (m_gad x)) (range x)) fun c => mean (range x) (fun D => F (P.put c D)) (P.get c)
    --> le : x + 1 ≤ n
    --> ⊢ EC P.all F = EC (P.all \ image (fun x => P.gad (m_gad x)) (range (x + 1))) fun c => mean (range (x + 1)) (fun D => F (P.put c D)) (P.get c)
    have hx : x < m_nX := by omega
    have G := ModelFacts.gad x hx
    --> G : m_gad x < m_nE ∧ m_typ (m_gad x) = m_kind x + 2 ∧ m_var (m_gad x) = x ∧ m_kind x < 3
    rw [ih (by omega), ← insert_erase (s := P.all \ _) (mem_sdiff.2 ⟨(P.placed (var_mem hx)).1, fun h => ?_⟩), Tip.EC ⟨by simp, fun k h => ?_⟩]
    --> ⊢ (EC ((P.all \ image (fun x => P.gad (m_gad x)) (range x)).erase (P.gad (m_gad x))) fun c => ∑ a ∈ range (m_size (P.gad (m_gad x)).1.toNat), gprob c (P.gad (m_gad x)) a * mean (range x) (fun D => F (P.put (c.set (P.gad (m_gad x)) a) D)) (P.get (c.set (P.gad (m_gad x)) a))) = …
    · refine congrArg₂ _ (by rw [range_add_one, image_insert, sdiff_insert]) (funext fun c => ?_)
      --> c : Conf
      --> ⊢ ∑ a ∈ range (m_size (P.gad (m_gad x)).1.toNat), gprob c (P.gad (m_gad x)) a * mean (range x) (fun D => F (P.put (c.set (P.gad (m_gad x)) a) D)) (P.get (c.set (P.gad (m_gad x)) a)) = mean (range (x + 1)) (fun D => F (P.put c D)) (P.get c)
      rw [mean_range_succ, P.var_size hx]
      --> ⊢ ∑ a ∈ range (dsize x), … = ∑ a ∈ range (dsize x), dprob (P.get c) x a * mean (range x) (fun D => F (P.put c D)) ((P.get c).set x a)
      refine sum_congr rfl fun a _ => congrArg₂ _ ?_ (congrArg₂ _ (funext fun D => congrArg F ?_) ?_)
      --> a : ℕ;  x✝ : a ∈ range (dsize x)  ⊢ gprob c (P.gad (m_gad x)) a = dprob (P.get c) x a
      · obtain k | k := (m_kind x).eq_zero_or_pos
        --> k : m_kind x = 0
        · simp only [gprob, dprob, gad, G, k]; /-> ⊢ m_prob (decide (2 < 0 + 2)).toNat (m_near (c.val (gmove 1 (decide (2 < 0 + 2), (P.a + ↑(m_gx (m_gad x)) - ↑m_o, P.b + ↑(m_gy (m_gad x)) - ↑m_o), decide (0 < m_dir (m_gad x)))))) a = m_prob 0 ((P.get c).label 0 (x + 1)) a -/ rfl
        --> k : m_kind x > 0
        rw [dprob, P.get_label k, gprob, P.var_letter hx k, gmove_letter, t_count_succ, if_pos rfl]
        --> ⊢ m_prob (P.letter (m_kind x) ↑(t_count (m_kind x) x)).1.toNat (m_near (c.val (P.letter (m_kind x) (↑(t_count (m_kind x) x) + 1)))) a = m_prob (m_kind x) (m_near (c.val (P.letter (m_kind x) ↑(t_count (m_kind x) x + 1)))) a
        · simp only [m_prob, m_weight, m_width, k.ne']; /-> ⊢ (↑(if … = 0 then 1 else if m_far a = m_near … then m_w (a / 2) else 0) / 2 ^ if (P.letter (m_kind x) ↑(t_count (m_kind x) x)).1.toNat = 0 then 1 else m_bits + 1) = ↑(if False then 1 else if m_far a = m_near … then m_w (a / 2) else 0) / 2 ^ if False then 1 else m_bits + 1 -/ rfl
        --> ⊢ t_count (m_kind x) (x + 1) < t_count (m_kind x) m_nX
        have := t_count_eq (m_kind x) le
        --> this : t_count (m_kind x) n = t_count (m_kind x) (x + 1) + #({x_1 ∈ Ico (x + 1) n | m_kind x_1 = m_kind x})
        have := G.2.2.2
        --> this : m_kind x < 3
        unfold t_buffer at room
        --> room : 0 < min (t_count 1 m_nX - t_count 1 n) (t_count 2 m_nX - t_count 2 n)
        interval_cases m_kind x <;> omega
      --> a : ℕ;  x✝ : a ∈ range (dsize x);  D : Dis  ⊢ P.put (c.set (P.gad (m_gad x)) a) D = P.put c D
      · ext g; /-> g : Gad  ⊢ (P.put (c.set (P.gad (m_gad x)) a) D).val g = (P.put c D).val g -/ exact dite_congr rfl (fun _ => rfl) fun h => if_neg fun e => h ⟨x, hx, e.symm⟩
      --> a : ℕ;  x✝ : a ∈ range (dsize x)  ⊢ P.get (c.set (P.gad (m_gad x)) a) = (P.get c).set x a
      · ext y
        --> y : ℕ  ⊢ (P.get (c.set (P.gad (m_gad x)) a)).val y = ((P.get c).set x a).val y
        by_cases hy : y < m_nX
        --> hy : y < m_nX
        · simp +contextual [P.get_val hy, Conf.set, P.var_inj hy hx, P.var_size hx]
        --> hy : ¬y < m_nX
        · simp [get, hy, show y ≠ x by omega]
    --> k : (P.gad (m_gad x)).1 = true
    --> h : gmove (-1) (P.gad (m_gad x)) ∈ (P.all \ image (fun x => P.gad (m_gad x)) (range x)).erase (P.gad (m_gad x))
    --> ⊢ False
    · replace k : 0 < m_kind x := by simpa [gad, G] using k
      rw [mem_erase, mem_sdiff, P.var_letter hx k, gmove_letter] at h
      --> h : P.letter (m_kind x) (↑(t_count (m_kind x) x) + -1) ≠ P.letter (m_kind x) ↑(t_count (m_kind x) x) ∧ P.letter (m_kind x) (↑(t_count (m_kind x) x) + -1) ∈ P.all ∧ P.letter (m_kind x) (↑(t_count (m_kind x) x) + -1) ∉ …
      obtain ⟨-, a, b⟩ := h
      --> a : P.letter (m_kind x) (↑(t_count (m_kind x) x) + -1) ∈ P.all
      --> b : P.letter (m_kind x) (↑(t_count (m_kind x) x) + -1) ∉ image (fun x => P.gad (m_gad x)) (range x)
      cases e : t_count (m_kind x) x <;> rw [e] at a b
      --> a : P.letter (m_kind x) (↑0 + -1) ∈ P.all
      --> b : P.letter (m_kind x) (↑0 + -1) ∉ image (fun x => P.gad (m_gad x)) (range x)
      --> e : t_count (m_kind x) x = 0
      · unfold letter at a; /-> a : gmove (↑0 + -1) (if m_kind x = 1 then (true, (P.a - 1, P.b + 1), true) else (true, (P.a + 1 + 1, P.b - 1), false)) ∈ P.all -/ split_ifs at a <;> simp [gmove] at a
      --> b : P.letter (m_kind x) (↑(n✝ + 1) + -1) ∉ image (fun x => P.gad (m_gad x)) (range x)
      --> a : P.letter (m_kind x) (↑(n✝ + 1) + -1) ∈ P.all;  e : t_count (m_kind x) x = n✝ + 1
      obtain ⟨y, lt, p, q⟩ := exists_t_count e.ge
      --> y : ℕ;  lt : y < x;  p : m_kind y = m_kind x;  q : t_count (m_kind x) y = n✝
      exact b (mem_image.2 ⟨y, by simpa, by simp [P.var_letter (lt.trans hx), p, q, k]⟩)
    --> h : P.gad (m_gad x) ∈ image (fun x => P.gad (m_gad x)) (range x)  ⊢ False
    · obtain ⟨y, lt, e⟩ := mem_image.1 h
      --> y : ℕ;  lt : y ∈ range x;  e : P.gad (m_gad y) = P.gad (m_gad x)
      rw [mem_range] at lt
      --> lt : y < x
      rw [P.var_inj] at e <;> omega

theorem get_pair (room : 0 < t_buffer n m_nX) : D.pair 0 = pairOf (P.put c D) (P.a - 1, P.b + 1) (P.a + 1 + 1, P.b - 1) := by
  have (k n : ℕ) : D.label k n = (P.get (P.put c D)).label k n := by
    clear room; fun_induction D.label k n <;> rw [Dis.label.eq_def (P.get _)] <;> simp [*, P.get_val, P.put_val]
  have z (k : ℕ) : t_count k 0 = 0 := t_count.eq_def ..
  unfold t_buffer at room
  --> room : 0 < min (t_count 1 m_nX - t_count 1 n) (t_count 2 m_nX - t_count 2 n)
  rw [Dis.pair, this, this, P.get_label one_pos, P.get_label two_pos] <;> simp [z, letter, gmove, pairOf] <;> omega

theorem exists_name : ∃ ι : Pt → ℕ, Injective ι ∧ (∀ v < m_nV, ι (P.pos v) = v) ∧ ∀ p, ι p < m_nV → P.pos (ι p) = p := by
  have (p : Pt) : ∃ v, v < m_nV ∧ P.pos v = p ∨ v = m_nV + Encodable.encode p ∧ ∀ v < m_nV, P.pos v ≠ p := by
    by_cases! h : ∃ v < m_nV, P.pos v = p
    --> h : ∃ v < m_nV, P.pos v = p
    exacts [h.imp fun _ => .inl, ⟨_, .inr ⟨rfl, h⟩⟩]
  choose ι h using this
  --> ι : Pt → ℕ
  --> h : ∀ (p : Pt), ι p < m_nV ∧ P.pos (ι p) = p ∨ ι p = m_nV + Encodable.encode p ∧ ∀ v < m_nV, P.pos v ≠ p
  refine ⟨ι, fun p q e => ?_, fun v hv => ?_, fun p k => (h p).elim (·.2) (by omega)⟩
  --> p q : Pt;  e : ι p = ι q  ⊢ p = q
  · obtain ⟨a, b⟩ | ⟨a, -⟩ := h p <;> obtain ⟨c, d⟩ | ⟨c, -⟩ := h q
    --> a : ι p < m_nV;  b : P.pos (ι p) = p;  c : ι q < m_nV;  d : P.pos (ι q) = q
    exacts [by rw [← b, e, d], by omega, by omega, Encodable.encode_injective (by omega)]
  --> v : ℕ;  hv : v < m_nV  ⊢ ι (P.pos v) = v
  · obtain ⟨a, b⟩ := (h (P.pos v)).resolve_right (·.2 v hv rfl)
    --> a : ι (P.pos v) < m_nV;  b : P.pos (ι (P.pos v)) = P.pos v
    generalize ι _ = u at a b
    --> u : ℕ;  a : u < m_nV;  b : P.pos u = P.pos v  ⊢ u = v
    simp [pos] at b
    --> b : m_px u = m_px v ∧ m_py u = m_py v
    rw [← (PlanarFacts.closed u a).1, b.1, b.2, (PlanarFacts.closed v hv).1]

theorem closed {g : Gad} {v : ℕ} (hg : g ∈ P.all) (hv : v < m_nV) (i : Fin 3) (e : P.pos v = gsite g i) (h : ¬m_nE ≤ m_last v) :
    g ∈ (Ico 1 m_nE).image P.gad := by
  obtain ⟨l, ⟨X, Y⟩, d⟩ := g
  --> l d : Bool;  X Y : ℤ;  hg : (l, (X, Y), d) ∈ P.all;  e : P.pos v = gsite (l, (X, Y), d) i
  --> ⊢ (l, (X, Y), d) ∈ image P.gad (Ico 1 m_nE)
  obtain ⟨-, a, b, k⟩ := PlanarFacts.closed v hv
  --> a : 0 < m_px v;  b : 0 < m_py v
  --> k : m_nE ≤ m_last v ∨ ∀ l < 2, ∀ b < 2, ∀ i < 3, m_has l (m_px v + 1 - m_dx l b i) (m_py v + 1 - m_dx l (1 - b) i) b = 1
  replace k := k.resolve_left h _ l.toNat_lt _ d.toNat_lt i i.2
  --> k : m_has l.toNat (m_px v + 1 - m_dx l.toNat d.toNat ↑i) (m_py v + 1 - m_dx l.toNat (1 - d.toNat) ↑i) d.toNat = 1
  have : m_dx l.toNat d.toNat i ≤ 2 ∧ m_dx l.toNat (1 - d.toNat) i ≤ 2 := by clear * -; decide +revert
  simp only [pos, gsite, Prod.ext_iff] at e
  --> e : P.a + ↑(m_px v) - ↑m_o = X + (↑(m_dx l.toNat d.toNat ↑i) - 1) ∧ P.b + ↑(m_py v) - ↑m_o = Y + (↑(m_dx l.toNat (1 - d.toNat) ↑i) - 1)
  generalize hx : m_px v + 1 - _ = x, hy : m_py v + 1 - _ = y at k
  --> x y : ℕ;  hx : m_px v + 1 - m_dx l.toNat d.toNat ↑i = x
  --> hy : m_py v + 1 - m_dx l.toNat (1 - d.toNat) ↑i = y;  k : m_has l.toNat x y d.toNat = 1
  obtain ⟨rfl, rfl⟩ : X = P.a + x - m_o ∧ Y = P.b + y - m_o := by omega
  --> ⊢ (l, (P.a + ↑x - ↑m_o, P.b + ↑y - ↑m_o), d) ∈ image P.gad (Ico 1 m_nE)
  clear e hx hy this
  rw [m_has, if_pos (show m_present l.toNat x y d.toNat = 1 from if_pos (by cases l <;> cases d <;> simp at hg ⊢ <;> omega))] at k
  --> k : m_is (m_gid l.toNat x y d.toNat) l.toNat x y d.toNat = 1
  generalize m_gid _ _ _ _ = f at k
  --> f : ℕ;  k : m_is f l.toNat x y d.toNat = 1
  obtain ⟨rfl, rfl, a, b, k⟩ := one_ne_zero.ite_eq_left_iff.1 k
  --> hg : (l, (P.a + ↑(m_gx f) - ↑m_o, P.b + ↑(m_gy f) - ↑m_o), d) ∈ P.all
  --> k✝ : m_is f l.toNat (m_gx f) (m_gy f) d.toNat = 1;  a : m_lt 2 (m_typ f) = l.toNat
  --> b : m_lt 0 (m_dir f) = d.toNat;  k : 0 < f ∧ f < m_nE
  --> ⊢ (l, (P.a + ↑(m_gx f) - ↑m_o, P.b + ↑(m_gy f) - ↑m_o), d) ∈ image P.gad (Ico 1 m_nE)
  simp only [m_lt_eq, (by decide : Injective Bool.toNat).eq_iff] at a b
  --> a : decide (2 < m_typ f) = l;  b : decide (0 < m_dir f) = d
  exact mem_image.2 ⟨f, mem_Ico.2 k, by rw [gad, a, b]⟩

theorem exists_gauge (c : Conf) : ∃ γ : Pt → F2, ∀ e ∈ Ico 1 m_nE,
    (m_typ e = 1 → c.val (P.gad e) = γ (gsite (P.gad e) 0) + γ (gsite (P.gad e) 1)) ∧ (2 < m_typ e → γ (gsite (P.gad e) 2) = γ (gsite (P.gad e) 0)) := by
  let g (p : Pt) : Gad := (false, p, p.2 - P.b + 1 < p.1 - P.a)
  let γ (p : Pt) : F2 := ∑ i ∈ range (p.1 + p.2 + 1).toNat, c.val (g ((fun p => gsite (g p) 0)^[i] p))
  have key (p : Pt) (h : 0 ≤ p.1 + p.2) : c.val (g p) = γ (gsite (g p) 0) + γ p := by
    have : (p.1 + p.2 + 1).toNat = ((gsite (g p) 0).1 + (gsite (g p) 0).2 + 1).toNat + 1 := by
      unfold g; /-> ⊢ (p.1 + p.2 + 1).toNat = ((gsite (false, p, decide (p.2 - P.b + 1 < p.1 - P.a)) 0).1 + (gsite (false, p, decide (p.2 - P.b + 1 < p.1 - P.a)) 0).2 + 1).toNat + 1 -/ cases decide (_ < p.1 - P.a) <;> simp [gsite, m_dx] <;> omega
    simp [γ, this, sum_range_succ', CharTwo.add_cancel_left]
  clear_value γ
  refine ⟨fun p => if p.1 + p.2 ≤ P.a + P.b ∨ p.1 + p.2 = P.a + P.b + 1 ∧ p.2 < P.b then γ p else 0, fun e he => ?_⟩
  --> e : ℕ;  he : e ∈ Ico 1 m_nE  ⊢ (long)
  obtain ⟨mem, -, one, -⟩ := P.placed he
  --> mem : P.gad e ∈ P.all;  one : m_typ e = 1 → (0 < m_dir e ↔ m_gy e + 1 < m_gx e)  ⊢ (long)
  constructor <;> intro h
  --> h : m_typ e = 1
  --> ⊢ ↑(c.val (P.gad e)) = (fun p => if p.1 + p.2 ≤ P.a + P.b ∨ p.1 + p.2 = P.a + P.b + 1 ∧ p.2 < P.b then γ p else 0) (gsite (P.gad e) 0) + (fun p => if p.1 + p.2 ≤ P.a + P.b ∨ p.1 + p.2 = P.a + P.b + 1 ∧ p.2 < P.b then γ p else 0) (gsite (P.gad e) 1)
  · have eq : g (P.gad e).2.1 = P.gad e := by simp [g, gad, h, one h]; /-> ⊢ P.b + ↑(m_gy e) - ↑m_o - P.b + 1 < P.a + ↑(m_gx e) - ↑m_o - P.a ↔ m_gy e + 1 < m_gx e -/ omega
    specialize key (P.gad e).2.1
    --> key : 0 ≤ (P.gad e).2.1.1 + (P.gad e).2.1.2 → ↑(c.val (g (P.gad e).2.1)) = γ (gsite (g (P.gad e).2.1) 0) + γ (P.gad e).2.1
    rw [eq] at key
    --> key : 0 ≤ (P.gad e).2.1.1 + (P.gad e).2.1.2 → ↑(c.val (P.gad e)) = γ (gsite (P.gad e) 0) + γ (P.gad e).2.1
    generalize P.gad e = f at mem key eq
    --> f : Gad;  mem : f ∈ P.all;  key : 0 ≤ f.2.1.1 + f.2.1.2 → ↑(c.val f) = γ (gsite f 0) + γ f.2.1
    --> eq : g f.2.1 = f  ⊢ ↑(c.val f) = … (gsite f 0) + … (gsite f 1)
    obtain ⟨l, ⟨x, y⟩, d⟩ := f
    --> l d : Bool;  x y : ℤ;  mem : (l, (x, y), d) ∈ P.all
    --> key : 0 ≤ (l, (x, y), d).2.1.1 + (l, (x, y), d).2.1.2 → ↑(c.val (l, (x, y), d)) = γ (gsite (l, (x, y), d) 0) + γ (l, (x, y), d).2.1
    --> eq : g (l, (x, y), d).2.1 = (l, (x, y), d)
    --> ⊢ ↑(c.val (l, (x, y), d)) = … (gsite (l, (x, y), d) 0) + … (gsite (l, (x, y), d) 1)
    obtain rfl : false = l := congrArg (·.1) eq
    --> ⊢ ↑(c.val (false, (x, y), d)) = … (gsite (false, (x, y), d) 0) + … (gsite (false, (x, y), d) 1)
    beta_reduce
    rw [if_pos, if_pos, key] <;> cases d <;> simp [gsite, m_dx] at mem ⊢ <;> omega
  --> h : 2 < m_typ e
  --> ⊢ (fun p => if p.1 + p.2 ≤ P.a + P.b ∨ p.1 + p.2 = P.a + P.b + 1 ∧ p.2 < P.b then γ p else 0) (gsite (P.gad e) 2) = (fun p => if p.1 + p.2 ≤ P.a + P.b ∨ p.1 + p.2 = P.a + P.b + 1 ∧ p.2 < P.b then γ p else 0) (gsite (P.gad e) 0)
  · simp only [gad, h] at mem ⊢
    --> mem : (decide True, (P.a + ↑(m_gx e) - ↑m_o, P.b + ↑(m_gy e) - ↑m_o), decide (0 < m_dir e)) ∈ P.all
    --> ⊢ (long)
    generalize decide (0 < m_dir e) = d at mem
    --> d : Bool;  mem : (decide True, (P.a + ↑(m_gx e) - ↑m_o, P.b + ↑(m_gy e) - ↑m_o), d) ∈ P.all  ⊢ (long)
    rw [if_neg, if_neg] <;> cases d <;> simp [gsite, m_dx] at mem ⊢ <;> omega

theorem exists_outside (c : Conf) : ∃ O, Outside O ∧ ∃ ι : Pt → ℕ, Injective ι ∧ (∀ i < 4, ι (legAt P.a P.b i) = m_site 0 i) ∧
    ∃ γ v, ∀ (D : Dis) σ, wgt P.all (P.put c (D.flip v)) (flipBy γ fun p => σ (ι p)) = O σ * weight (range m_nE) D σ := by
  obtain ⟨ι, inj, left, right⟩ := P.exists_name
  --> ι : Pt → ℕ;  inj : Injective ι;  left : ∀ v < m_nV, ι (P.pos v) = v
  --> right : ∀ (p : Pt), ι p < m_nV → P.pos (ι p) = p
  obtain ⟨γ, tie⟩ := (by decide : Surjective toF2).comp_left.exists.1 (P.exists_gauge c)
  --> γ : Pt → Bool
  --> tie : ∀ e ∈ Ico 1 m_nE, (m_typ e = 1 → ↑(c.val (P.gad e)) = (toF2 ∘ γ) (gsite (P.gad e) 0) + (toF2 ∘ γ) (gsite (P.gad e) 1)) ∧ (2 < m_typ e → (toF2 ∘ γ) (gsite (P.gad e) 2) = (toF2 ∘ γ) (gsite (P.gad e) 0))
  refine ⟨fun σ => wgt (P.all \ (Ico 1 m_nE).image P.gad) c (flipBy γ fun p => σ (ι p)), ⟨by fun_prop, fun _ => wgt_pos .., fun σ τ h => wgt_congr fun g hg i =>
    congrArg (xor · _) (h _ fun hv => by_contra fun k => (mem_sdiff.1 hg).2 (P.closed (mem_sdiff.1 hg).1 hv i (right _ hv) k))⟩, ι, inj, fun i hi => ?_,
    γ, fun x => (γ (gsite (P.gad (m_gad x)) 0)).toNat + (γ (gsite (P.gad (m_gad x)) 1)).toNat, fun D σ => ?_⟩
  --> i : ℕ;  hi : i < 4  ⊢ ι (legAt P.a P.b i) = m_site 0 i
  · refine .trans (congrArg ι ?_) (left _ (PlanarFacts.site 0 ModelFacts.sizes.2.2.1 i (hi.trans_eq gdeg_zero.symm)).1)
    --> ⊢ legAt P.a P.b i = P.pos (m_site 0 i)
    have := PlanarFacts.legs
    --> this : m_leg 0 = 1 ∧ m_leg 1 = 1 ∧ m_leg 2 = 1 ∧ m_leg 3 = 1
    simp [m_leg, m_legy] at this
    --> this : (m_px (m_site 0 0) = m_o ∧ m_py (m_site 0 0) = m_o + 1) ∧ (m_px (m_site 0 1) = m_o ∧ m_py (m_site 0 1) = m_o) ∧ (m_px (m_site 0 2) = m_o + 1 ∧ m_py (m_site 0 2) + 1 = m_o) ∧ m_px (m_site 0 3) = m_o + 2 ∧ m_py (m_site 0 3) = m_o
    interval_cases i <;> simp only [legAt, pos, Prod.ext_iff] <;> omega
  --> D : Dis;  σ : ℕ → Bool
  --> ⊢ wgt P.all (P.put c (D.flip fun x => (γ (gsite (P.gad (m_gad x)) 0)).toNat + (γ (gsite (P.gad (m_gad x)) 1)).toNat)) (flipBy γ fun p => σ (ι p)) = (fun σ => wgt (P.all \ image P.gad (Ico 1 m_nE)) c (flipBy γ fun p => σ (ι p))) σ * weight (range m_nE) D σ
  rw [weight, ← prod_range_mul_prod_Ico _ ModelFacts.sizes.2.2.1, prod_range_one, fac_zero, one_mul, wgt,
    ← prod_sdiff (image_subset_iff.2 fun _ he => (P.placed he).1), prod_image P.gad_inj]
  --> ⊢ (∏ x ∈ P.all \ image P.gad (Ico 1 m_nE), gfac x (….val x) (flipBy γ fun p => σ (ι p))) * ∏ x ∈ Ico 1 m_nE, gfac (P.gad x) ((P.put c (D.flip fun x => (γ (gsite (P.gad (m_gad x)) 0)).toNat + (γ (gsite (P.gad (m_gad x)) 1)).toNat)).val (P.gad x)) (flipBy γ fun p => σ (ι p)) = … * ∏ k ∈ Ico (Nat.succ 0) m_nE, fac D k σ
  refine congrArg₂ _ (prod_congr rfl fun g hg => congrArg (gfac g · _) (dif_neg fun ⟨x, hx, e⟩ => (mem_sdiff.1 hg).2 (mem_image.2 ⟨_, var_mem hx, e⟩)))
    (prod_congr rfl fun e he => ?_)
  --> e : ℕ;  he : e ∈ Ico (Nat.succ 0) m_nE
  --> ⊢ gfac (P.gad e) (… (P.gad e)) (flipBy γ fun p => σ (ι p)) = fac D e σ
  obtain ⟨lt, pos, hx, eq⟩ := ModelFacts.typ e (mem_Ico.1 he).2
  --> lt : m_typ e < 5;  pos : e = 0 ∨ 0 < m_typ e;  hx : m_var e < m_nX
  --> eq : m_typ e < 2 ∨ m_gad (m_var e) = e
  replace pos := pos.resolve_left (Nat.ne_of_gt (mem_Ico.1 he).1)
  --> pos : 0 < m_typ e
  specialize tie e he
  --> tie : (m_typ e = 1 → ↑(c.val (P.gad e)) = (toF2 ∘ γ) (gsite (P.gad e) 0) + (toF2 ∘ γ) (gsite (P.gad e) 1)) ∧ (2 < m_typ e → (toF2 ∘ γ) (gsite (P.gad e) 2) = (toF2 ∘ γ) (gsite (P.gad e) 0))
  have val (D : Dis) : (P.put c D).val (P.gad e) = if m_typ e < 2 then c.val (P.gad e) else D (m_var e) := by
    split_ifs with h
    --> h : m_typ e < 2  ⊢ (P.put c D).val (P.gad e) = c.val (P.gad e)
    · exact dif_neg fun ⟨x, hx, k⟩ => by simp [← P.gad_inj (var_mem hx) he k, ModelFacts.gad x hx] at h
    --> h : ¬m_typ e < 2  ⊢ (P.put c D).val (P.gad e) = D.val (m_var e)
    · rw [← P.put_val hx, eq.resolve_left h]
  have (i : Fin 3) : ι (gsite (P.gad e) i) = m_slot e i := by simp only [(P.placed he).2.2.2.2 i, left]
  simp only [gfac, fac_eq, toF2_flipBy, this, val, m_slot, show (P.gad e).1 = decide (2 < m_typ e) from rfl]
  clear this val left right
  interval_cases m_typ e <;> simp at eq tie <;> simp [gadWt, gapWt, m_tri_eq, m_sign_eq_sgn2, eq, tie, -mul_eq_mul_left_iff] <;> clear * -
  --> ⊢ m_t * sgn2 (toF2 (γ (gsite (P.gad e) 0)) + toF2 (γ (gsite (P.gad e) 1)) + (toF2 (σ (m_site e 0)) + toF2 (γ (gsite (P.gad e) 0)) + (toF2 (σ (m_site e 1)) + toF2 (γ (gsite (P.gad e) 1))))) = m_t * sgn2 (toF2 (σ (m_site e 0)) + toF2 (σ (m_site e 1)))
  iterate 2 exact congrArg (_ * sgn2 ·) (by grind only)
  all_goals refine congrArg₂ _ ?_ ?_ <;> grind only

theorem le_gain {c₀ : ℝ} (hn : n ≤ m_nX) (room : 0 < t_buffer n m_nX)
    (H : ∀ O, Outside O → Mixes (legState O) → Low (fun D => reward (legState O) D + m_const (D.pair 0)) (range n) c₀) :
    c₀ ≤ EC P.all (gainAt P.a P.b) := by
  refine (le_EC fun c => ?_).trans (P.EC_eq hn room _ le_rfl).ge
  --> c : Conf  ⊢ c₀ ≤ mean (range n) (fun D => gainAt P.a P.b (P.put c D)) (P.get c)
  obtain ⟨O, hO, ι, inj, legs, γ, v, eq⟩ := P.exists_outside c
  --> O : (ℕ → Bool) → ℝ;  hO : Outside O;  ι : Pt → ℕ;  inj : Injective ι
  --> legs : ∀ i < 4, ι (legAt P.a P.b i) = m_site 0 i;  γ : Pt → Bool;  v : ℕ → ℕ
  --> eq : ∀ (D : Dis) (σ : ℕ → Bool), wgt P.all (P.put c (D.flip v)) (flipBy γ fun p => σ (ι p)) = O σ * weight (range m_nE) D σ
  have loc := hO.loc
  --> loc : Loc O
  have ren (f : (Pt → Bool) → ℝ) (l : Loc f) := (Ex_comp f inj l).symm
  --> ren : ∀ (f : (Pt → Bool) → ℝ), Loc f → Ex f = Ex fun ω => f fun i => ω (ι i)
  have wick (D : Dis) : Wick (m_site 0) fun σ => O σ * weight (range m_nE) D σ := by
    simpa (disch := first | omega | fun_prop) only [Wick, pfaff, twoPt, prod_range_succ, prod_range_zero, ren, eq, legs] using
      wick_gads P.a P.b (P.put c (D.flip v)) γ
  have M := hO.mixes wick
  --> M : Mixes (legState O)
  rw [show P.get c = ((P.get c).flip v).flip v by ext; simp; omega, ← mean_flip]
  --> ⊢ c₀ ≤ mean (range n) (fun D => gainAt P.a P.b (P.put c (D.flip v))) ((P.get c).flip v)
  refine (H O hO M _).trans_eq (mean_congr fun D _ => ?_)
  --> D : Dis;  x✝ : Dis.Agree (range n) D ((P.get c).flip v)
  --> ⊢ reward (legState O) D + m_const (D.pair 0) = gainAt P.a P.b (P.put c (D.flip v))
  have Z := Ex_pos fun σ => mul_pos (hO.pos σ) (weight_pos (range m_nE) D σ)
  --> Z : 0 < Ex fun σ => O σ * weight (range m_nE) D σ
  rw [gainAt, ← P.get_pair room, Dis.pair_flip, reward, ← rEnd_smul (D.pair_lt 0) ((M.phys D).pos · · |>.le) (by simp [sum_lawOf]) Z, add_left_inj]
  --> ⊢ (rEnd (D.pair 0) fun s => (Ex fun σ => O σ * weight (range m_nE) D σ) * lawOf (legState O D) s) = rEnd (D.pair 0) (rawOf (legAt P.a P.b) (wgt (gads (P.a + P.b + 1) P.a P.b) (P.put c (D.flip v))))
  refine (rEnd_congr fun s hs => ?_).trans (rEnd_xor (u := gapBits (legAt P.a P.b) γ) (enc_lt ..) _)
  --> s : ℕ;  hs : s < 8  ⊢ … = rawOf (legAt P.a P.b) … (s ^^^ gapBits (legAt P.a P.b) γ)
  rw [legState, ← (wick D).lawOf (by fun_prop) Z hs, ← rawOf_flipBy, rawOf, rawOf, ren _ (by fun_prop)]
  --> ⊢ (Ex fun σ => if gapBits (m_site 0) σ = s then O σ * weight (range m_nE) D σ else 0) = Ex fun ω => if (gapBits (legAt P.a P.b) fun i => ω (ι i)) = s then wgt (gads (P.a + P.b + 1) P.a P.b) (P.put c (D.flip v)) (flipBy γ fun i => ω (ι i)) else 0
  simp [eq, gapBits, enc_succ, legs]

end Spot

end
end SG
end

section -- Plane.Sweep
/-! The zipper builds a triangle row by row. The moves near the edge need only be bounded. -/

namespace SG
open Numerics Finset Problem Function
set_option maxHeartbeats 100000
set_option autoImplicit false
noncomputable section

def triangle (s : ℕ) : Finset Pt := {p ∈ rect s s | p.1 + p.2 < s}

theorem triangle_succ (s : ℕ) : #(triangle (s + 1)) = #(triangle s) + (s + 1) ∧ bd (triangle (s + 1)) ≤ s + 1 + (s + 1) := by
  obtain ⟨R, card, mem⟩ : ∃ R : Finset Pt, #R = s + 1 ∧ ∀ x y, (x, y) ∈ R ↔ (0 ≤ x ∧ x ≤ s) ∧ s - x = y :=
    ⟨(Icc (0 : ℤ) s).image fun x => (x, s - x), (card_image_of_injective _ fun _ _ => congrArg Prod.fst).trans (by simp), by simp⟩
  have (v : Pt) (h : 0 ≤ v.1 ∧ 0 ≤ v.2 ∧ v.1 + v.2 = 1) : leave v (triangle (s + 1)) ≤ s + 1 :=
    (card_le_card (by rintro ⟨x, y⟩; simp [triangle, mem]; omega)).trans_eq card
  refine ⟨.trans (congrArg _ ?_) ((card_union_of_disjoint (disjoint_left.2 ?_)).trans (congrArg _ card)), add_le_add (this _ (by simp)) (this _ (by simp))⟩
  --> ⊢ triangle (s + 1) = triangle s ∪ R
  · ext ⟨x, y⟩; simp [triangle, mem]; /-> x y : ℤ  ⊢ ((0 ≤ x ∧ x ≤ ↑s) ∧ 0 ≤ y ∧ y ≤ ↑s) ∧ x + y ≤ ↑s ↔ ((0 ≤ x ∧ x < ↑s) ∧ 0 ≤ y ∧ y < ↑s) ∧ x + y < ↑s ∨ (0 ≤ x ∧ x ≤ ↑s) ∧ ↑s - x = y -/ omega
  --> ⊢ ∀ ⦃a : Pt⦄, a ∈ triangle s → a ∉ R
  · simp [triangle, mem]; /-> ⊢ ∀ (a b : ℤ), 0 ≤ a → a < ↑s → 0 ≤ b → b < ↑s → a + b < ↑s → 0 ≤ a → a ≤ ↑s → ¬↑s - a = b -/ omega

variable [PlanarFacts]

theorem FEW_steps : ∃ C, ∀ (a b : ℕ) (n : ℤ), |FEW (gads (a + b + 1) (a + 1) n) - FEW (gads (a + b + 1) a n)| ≤ C ∧
    |FEW (gads (a + b) n (b + 1)) - FEW (gads (a + b) n b)| ≤ C + (C + C) := by
  refine FEW_insert.imp fun C h a b n => ?_
  --> C : ℝ;  h : ∀ (S : Finset Gad) (g : Gad), Tip S g → |FEW (insert g S) - FEW S| ≤ C;  a b : ℕ;  n : ℤ
  obtain ⟨eL, L⟩ := adds_left a.cast_nonneg b.cast_nonneg n
  --> eL : gads (↑a + ↑b + 1) (↑a + 1) n = insert (true, (↑a, ↑b), true) (gads (↑a + ↑b + 1) (↑a) n)
  --> L : Tip (gads (↑a + ↑b + 1) (↑a) n) (true, (↑a, ↑b), true)
  obtain ⟨_, _, ⟨rfl, A⟩, ⟨rfl, B⟩, eR, R⟩ := adds_right a.cast_nonneg b.cast_nonneg rfl n
  --> A : Tip (gads (↑a + ↑b) n ↑b) (false, (↑a, ↑b), true)
  --> B : Tip (insert (false, (↑a, ↑b), true) (gads (↑a + ↑b) n ↑b)) (false, (↑a, ↑b), false)
  --> eR : gads (↑a + ↑b) n (↑b + 1) = insert (true, (↑a, ↑b), false) (insert (false, (↑a, ↑b), false) (insert (false, (↑a, ↑b), true) (gads (↑a + ↑b) n ↑b)))
  --> R : Tip (insert (false, (↑a, ↑b), false) (insert (false, (↑a, ↑b), true) (gads (↑a + ↑b) n ↑b))) (true, (↑a, ↑b), false)
  exact ⟨eL ▸ h _ _ L, by grw [eR, abs_sub_le, h _ _ R, abs_sub_le, h _ _ B, h _ _ A]⟩

theorem FEW_row {c : ℝ} (H : ∀ P : Spot, c ≤ EC P.all (gainAt P.a P.b)) :
    ∃ C, ∀ s : ℕ, m_sgn * FEW (gads s s 0) + (s + 1) * c ≤ m_sgn * FEW (gads (s + 1) (s + 1) 0) + C := by
  obtain ⟨A, hA⟩ := FEW_steps
  --> A : ℝ
  --> hA : ∀ (a b : ℕ) (n : ℤ), |FEW (gads (↑a + ↑b + 1) (↑a + 1) n) - FEW (gads (↑a + ↑b + 1) (↑a) n)| ≤ A ∧ |FEW (gads (↑a + ↑b) n (↑b + 1)) - FEW (gads (↑a + ↑b) n ↑b)| ≤ A + (A + A)
  obtain ⟨B, hB⟩ := FEZ_near
  --> B : ℝ;  hB : ∀ (s a b : ℤ), |FEZ s a b - FEW (gads s a b)| ≤ B
  have mul {x y C : ℝ} (h : |x - y| ≤ C) := abs_le.1 (show |m_sgn * (x - y)| ≤ |m_sgn| * C by grw [abs_mul, h])
  --> mul : ∀ {x y C : ℝ}, |x - y| ≤ C → -(|m_sgn| * C) ≤ m_sgn * (x - y) ∧ m_sgn * (x - y) ≤ |m_sgn| * C
  obtain ⟨C, hC⟩ := exists_nat_ge (|m_sgn| * (4 * A + 2 * B) + c)
  --> C : ℕ;  hC : |m_sgn| * (4 * A + 2 * B) + c ≤ ↑C
  have step (a b : ℕ) : m_sgn * FEZ (a + b + 1) (a + 1) b + c ≤ m_sgn * FEZ (a + b + 1) a (b + 1) + C * (min 1 (m_o - min a b) : ℕ) := by
    cases e : m_o - min a b <;> simp
    --> e : m_o - min a b = 0
    --> ⊢ m_sgn * FEZ (↑a + ↑b + 1) (↑a + 1) ↑b + c ≤ m_sgn * FEZ (↑a + ↑b + 1) (↑a) (↑b + 1)
    · linarith [H ⟨a, b, by omega, by omega⟩, FEZ_move a.cast_nonneg b.cast_nonneg]
    --> e : m_o - min a b = n✝ + 1
    --> ⊢ m_sgn * FEZ (↑a + ↑b + 1) (↑a + 1) ↑b + c ≤ m_sgn * FEZ (↑a + ↑b + 1) (↑a) (↑b + 1) + ↑C
    have := mul (hA (a + 1) b a).2
    --> this : -(|m_sgn| * (A + (A + A))) ≤ m_sgn * (FEW (gads (↑(a + 1) + ↑b) (↑a) (↑b + 1)) - FEW (gads (↑(a + 1) + ↑b) ↑a ↑b)) ∧ m_sgn * (FEW (gads (↑(a + 1) + ↑b) (↑a) (↑b + 1)) - FEW (gads (↑(a + 1) + ↑b) ↑a ↑b)) ≤ |m_sgn| * (A + (A + A))
    rw [Nat.cast_succ, add_right_comm _ 1] at this
    --> this : -(|m_sgn| * (A + (A + A))) ≤ m_sgn * (FEW (gads (↑a + ↑b + 1) (↑a) (↑b + 1)) - FEW (gads (↑a + ↑b + 1) ↑a ↑b)) ∧ m_sgn * (FEW (gads (↑a + ↑b + 1) (↑a) (↑b + 1)) - FEW (gads (↑a + ↑b + 1) ↑a ↑b)) ≤ |m_sgn| * (A + (A + A))
    linarith [mul (hA a b b).1, mul (hB (a + b + 1) (a + 1) b), mul (hB (a + b + 1) a (b + 1))]
  have row (a b : ℕ) : m_sgn * FEZ (a + b) (a + b) 0 + b * c ≤ m_sgn * FEZ (a + b) a b + C * (min b m_o + (m_o - a) : ℕ) := by
    induction b generalizing a with
    --> ⊢ m_sgn * FEZ (↑a + ↑0) (↑a + ↑0) 0 + ↑0 * c ≤ m_sgn * FEZ (↑a + ↑0) ↑a ↑0 + ↑C * ↑(min 0 m_o + (m_o - a))
    | zero => simp; /-> ⊢ 0 ≤ ↑C * ↑(m_o - a) -/ positivity
    | succ b ih =>
      --> ih : ∀ (a : ℕ), m_sgn * FEZ (↑a + ↑b) (↑a + ↑b) 0 + ↑b * c ≤ m_sgn * FEZ (↑a + ↑b) ↑a ↑b + ↑C * ↑(min b m_o + (m_o - a))
      --> ⊢ m_sgn * FEZ (↑a + ↑(b + 1)) (↑a + ↑(b + 1)) 0 + ↑(b + 1) * c ≤ m_sgn * FEZ (↑a + ↑(b + 1)) ↑a ↑(b + 1) + ↑C * ↑(min (b + 1) m_o + (m_o - a))
      grw [← show min b m_o + (m_o - (a + 1)) + min 1 (m_o - min a b) ≤ min (b + 1) m_o + (m_o - a) by omega]
      --> ⊢ … ≤ … + ↑C * ↑(min b m_o + (m_o - (a + 1)) + min 1 (m_o - min a b))
      specialize ih (a + 1)
      --> ih : m_sgn * FEZ (↑(a + 1) + ↑b) (↑(a + 1) + ↑b) 0 + ↑b * c ≤ m_sgn * FEZ (↑(a + 1) + ↑b) ↑(a + 1) ↑b + ↑C * ↑(min b m_o + (m_o - (a + 1)))
      simp only [Nat.cast_add, Nat.cast_one, ← add_assoc, add_right_comm _ (1 : ℤ)] at ih ⊢
      --> ih : m_sgn * FEZ (↑a + ↑b + 1) (↑a + ↑b + 1) 0 + ↑b * c ≤ m_sgn * FEZ (↑a + ↑b + 1) (↑a + 1) ↑b + ↑C * (↑(min b m_o) + ↑(m_o - (a + 1)))
      --> ⊢ m_sgn * FEZ (↑a + ↑b + 1) (↑a + ↑b + 1) 0 + (↑b + 1) * c ≤ m_sgn * FEZ (↑a + ↑b + 1) (↑a) (↑b + 1) + ↑C * (↑(min b m_o) + ↑(m_o - (a + 1)) + ↑(min 1 (m_o - min a b)))
      linarith [step a b]
  refine ⟨C * (m_o + m_o) + |m_sgn| * (3 * A + 2 * B) + c, fun s => ?_⟩
  --> s : ℕ  ⊢ … ≤ … + (↑C * (↑m_o + ↑m_o) + |m_sgn| * (3 * A + 2 * B) + c)
  rw [← FEW_swap (gads (s + 1) ..), show image gswap _ = gads s 0 (s + 1) by
    ext ⟨_ | _, ⟨x, y⟩, _ | _⟩ <;> simp [gswap] <;> omega]
  --> ⊢ … ≤ m_sgn * FEW (gads (↑s) 0 (↑s + 1)) + …
  specialize row 0 s
  --> row : m_sgn * FEZ (↑0 + ↑s) (↑0 + ↑s) 0 + ↑s * c ≤ m_sgn * FEZ (↑0 + ↑s) ↑0 ↑s + ↑C * ↑(min s m_o + (m_o - 0))
  have := mul (hA 0 s 0).2
  --> this : -(|m_sgn| * (A + (A + A))) ≤ m_sgn * (FEW (gads (↑0 + ↑s) 0 (↑s + 1)) - FEW (gads (↑0 + ↑s) 0 ↑s)) ∧ m_sgn * (FEW (gads (↑0 + ↑s) 0 (↑s + 1)) - FEW (gads (↑0 + ↑s) 0 ↑s)) ≤ |m_sgn| * (A + (A + A))
  grw [min_le_right] at row
  --> row : m_sgn * FEZ (↑0 + ↑s) (↑0 + ↑s) 0 + ↑s * c ≤ m_sgn * FEZ (↑0 + ↑s) ↑0 ↑s + ↑C * ↑(m_o + (m_o - 0))
  simp only [Nat.cast_zero, zero_add, Nat.sub_zero, Nat.cast_add] at row this
  --> row : m_sgn * FEZ (↑s) (↑s) 0 + ↑s * c ≤ m_sgn * FEZ (↑s) 0 ↑s + ↑C * (↑m_o + ↑m_o)
  --> this : -(|m_sgn| * (A + (A + A))) ≤ m_sgn * (FEW (gads (↑s) 0 (↑s + 1)) - FEW (gads (↑s) 0 ↑s)) ∧ m_sgn * (FEW (gads (↑s) 0 (↑s + 1)) - FEW (gads (↑s) 0 ↑s)) ≤ |m_sgn| * (A + (A + A))
  linarith [mul (hB s s 0), mul (hB s 0 s)]

theorem le_excess_of_spots {c : ℝ} (H : ∀ P : Spot, c ≤ EC P.all (gainAt P.a P.b)) : -m_sgn * excess ≤ -c := by
  obtain ⟨A, hA⟩ := FEW_steps
  --> A : ℝ
  --> hA : ∀ (a b : ℕ) (n : ℤ), |FEW (gads (↑a + ↑b + 1) (↑a + 1) n) - FEW (gads (↑a + ↑b + 1) (↑a) n)| ≤ A ∧ |FEW (gads (↑a + ↑b) n (↑b + 1)) - FEW (gads (↑a + ↑b) n ↑b)| ≤ A + (A + A)
  obtain ⟨C, hC⟩ := FEW_row H
  --> C : ℝ
  --> hC : ∀ (s : ℕ), m_sgn * FEW (gads (↑s) (↑s) 0) + (↑s + 1) * c ≤ m_sgn * FEW (gads (↑s + 1) (↑s + 1) 0) + C
  have bare (s : ℕ) : FEW (gads s 0 0) = FE (into (triangle s)) := by
    rw [← FEW_bonds]; congr 1; /-> ⊢ gads (↑s) 0 0 = image (fun x => (false, x)) (into (triangle s)) -/ ext ⟨_ | _, ⟨x, y⟩, _ | _⟩ <;> simp [triangle] <;> omega
  have rows (s : ℕ) : #(triangle s) * c ≤ m_sgn * FEW (gads s s 0) + s * C := by
    induction s with
    --> ⊢ ↑(#(triangle 0)) * c ≤ m_sgn * FEW (gads (↑0) (↑0) 0) + ↑0 * C
    | zero => have := bare 0; simp [triangle, rect] at this ⊢; /-> this : FEW (gads 0 0 0) = 0  ⊢ 0 ≤ m_sgn * FEW (gads 0 0 0) -/ simp [this]
    --> ih : ↑(#(triangle s)) * c ≤ m_sgn * FEW (gads (↑s) (↑s) 0) + ↑s * C
    --> ⊢ ↑(#(triangle (s + 1))) * c ≤ m_sgn * FEW (gads (↑(s + 1)) (↑(s + 1)) 0) + ↑(s + 1) * C
    | succ s ih => push_cast [(triangle_succ s).1]; /-> ⊢ (↑(#(triangle s)) + (↑s + 1)) * c ≤ m_sgn * FEW (gads (↑s + 1) (↑s + 1) 0) + (↑s + 1) * C -/ linarith [hC s]
  have top (a b : ℕ) : |FEW (gads (a + b) a 0) - FEW (gads (a + b) 0 0)| ≤ a * A := by
    induction a generalizing b with
    --> ⊢ |FEW (gads (↑0 + ↑b) (↑0) 0) - FEW (gads (↑0 + ↑b) 0 0)| ≤ ↑0 * A
    | zero => simp
    --> ih : ∀ (b : ℕ), |FEW (gads (↑a + ↑b) (↑a) 0) - FEW (gads (↑a + ↑b) 0 0)| ≤ ↑a * A
    --> ⊢ |FEW (gads (↑(a + 1) + ↑b) (↑(a + 1)) 0) - FEW (gads (↑(a + 1) + ↑b) 0 0)| ≤ ↑(a + 1) * A
    | succ a ih => grw [Nat.cast_succ, add_right_comm _ 1, abs_sub_le, (hA ..).1, add_assoc, ← Nat.cast_succ, ih]; push_cast; /-> ⊢ A + ↑a * A ≤ (↑a + 1) * A -/ linarith
  refine excess_le_of_thin ((|m_sgn| * A + C) / 2) fun n => ?_
  --> n : ℕ
  --> ⊢ ∃ P m, bd P ≤ m ∧ n * m < #P ∧ -m_sgn * FE (into P) ≤ -c * ↑(#P) + (|m_sgn| * A + C) / 2 * ↑m
  obtain ⟨s, lt⟩ := exists_gt (4 * n)
  --> s : ℕ;  lt : 4 * n < s
  refine ⟨_, _, (triangle_succ s).2, ?_, ?_⟩
  --> ⊢ n * (s + 1 + (s + 1)) < #(triangle (s + 1))
  · have (s : ℕ) : s * s ≤ 2 * #(triangle s) := by induction s; simp; rw [(triangle_succ _).1]; /-> lt : 4 * n < s;  a✝ : n✝ * n✝ ≤ 2 * #(triangle n✝)  ⊢ (n✝ + 1) * (n✝ + 1) ≤ 2 * (#(triangle n✝) + (n✝ + 1)) -/ linarith
    nlinarith [this (s + 1)]
  --> ⊢ -m_sgn * FE (into (triangle (s + 1))) ≤ -c * ↑(#(triangle (s + 1))) + (|m_sgn| * A + C) / 2 * ↑(s + 1 + (s + 1))
  have := (le_abs_self _).trans ((abs_mul ..).trans_le (mul_le_mul_of_nonneg_left (top (s + 1) 0) (abs_nonneg m_sgn)))
  --> this : m_sgn * (FEW (gads (↑(s + 1) + ↑0) (↑(s + 1)) 0) - FEW (gads (↑(s + 1) + ↑0) 0 0)) ≤ |m_sgn| * (↑(s + 1) * A)
  rw [Nat.cast_zero, add_zero, bare] at this
  --> this : m_sgn * (FEW (gads (↑(s + 1)) (↑(s + 1)) 0) - FE (into (triangle (s + 1)))) ≤ |m_sgn| * (↑(s + 1) * A)
  specialize rows (s + 1)
  --> rows : ↑(#(triangle (s + 1))) * c ≤ m_sgn * FEW (gads (↑(s + 1)) (↑(s + 1)) 0) + ↑(s + 1) * C
  push_cast at this rows ⊢; /-> this : m_sgn * (FEW (gads (↑s + 1) (↑s + 1) 0) - FE (into (triangle (s + 1)))) ≤ |m_sgn| * ((↑s + 1) * A);  rows : ↑(#(triangle (s + 1))) * c ≤ m_sgn * FEW (gads (↑s + 1) (↑s + 1) 0) + (↑s + 1) * C  ⊢ … ≤ -c * ↑(#(triangle (s + 1))) + (|m_sgn| * A + C) / 2 * (↑s + 1 + (↑s + 1)) -/ linarith

theorem excess_bound {n : ℕ} {c : ℝ} (hn : n ≤ m_nX) (room : 0 < t_buffer n m_nX)
    (H : ∀ x, Mixes x → (∀ D, Fermi D (x D)) → Low (fun D => reward x D + m_const (D.pair 0)) (range n) c) : -m_sgn * excess ≤ -c :=
  le_excess_of_spots fun P => P.le_gain hn room fun _ h M => H _ M h.fermi

end
end SG
end

section -- Tree.Final
/-! The bound. -/

namespace SG
open Numerics Finset Chance
set_option maxHeartbeats 100000
set_option autoImplicit false
noncomputable section

variable [FinalFacts]

theorem t_test_wins {c p k n : ℕ} {d : Draw} (hc : c < m_nC) (hp : p < m_K * m_K) {x₀ x₁ x₂ x₃ x₄ x₅ x₆ : ℕ} (h : t_test k n c d x₀ x₁ x₂ x₃ x₄ x₅ x₆ ≠ 0) (hn : n ≤ t_big) :
    let w := if n = 0 then 1 else t_worth (t_cash p x₀ x₁ x₂ x₃ x₄ x₅ x₆)
    w ≠ 0 → w ≤ ∏ i ∈ range n, stake c p (t_sample c) (part d i) → Won c p (t_sample c) d := by
  induction k using Nat.strong_induction_on generalizing n x₀ x₁ x₂ x₃ x₄ x₅ x₆ with | _ k ih
  --> ih : ∀ m < k, ∀ {n x₀ x₁ x₂ x₃ x₄ x₅ x₆ : ℕ}, t_test m n c d x₀ x₁ x₂ x₃ x₄ x₅ x₆ ≠ 0 → n ≤ t_big → let w := if n = 0 then 1 else t_worth (t_cash p x₀ x₁ x₂ x₃ x₄ x₅ x₆); w ≠ 0 → w ≤ ∏ i ∈ range n, stake c p (t_sample c) (part d i) → Won c p (t_sample c) d
  rw [t_test.eq_def] at h
  extract_lets m W live U Z V X need ok at h
  --> m : ℕ;  W : ℕ → ℝ;  live U Z : ℕ → ℕ;  V : ℕ → ℝ;  X : ℕ → ℕ;  need : ℝ → ℝ;  ok : ℕ
  --> h : (if (∑ p ∈ range (m_K * m_K), if W p = 0 then 0 else 1) = 0 then 1 else if k = 0 then 0 else if ok = 0 then 0 else t_test (k - 1) (n + m) c d (X 0) (X 1) (X 2) (X 3) (X 4) (X 5) (X 6)) ≠ 0
  intro _ (no : W p ≠ 0) (le : W p ≤ _)
  --> w✝ : ℝ;  no : W p ≠ 0;  le : W p ≤ ∏ i ∈ range n, stake c p (t_sample c) (part d i)
  replace hn : n + m ≤ t_big := by omega
  have : V p = W p * ∏ i ∈ range m, stake c p (t_sample c) (part d (n + i)) := by
    refine (if_neg no).trans (congrArg (W p * ·) (prod_congr rfl fun i _ => ?_))
    --> i : ℕ;  x✝ : i ∈ range m  ⊢ t_gain c p (U i) (Z i) = stake c p (t_sample c) (part d (n + i))
    by_cases z : live (U i) = 0
    --> z : live (U i) = 0
    · have := (zero_ne_one.ite_eq_left_iff.1 (sum_eq_zero_iff.1 z p (mem_range.2 hp))).resolve_left no
      --> this : t_w c p (U i) = 0
      simp only [stake, t_gain, show t_which (part d (n + i)) c = U i from rfl, this, zero_mul, lt_irrefl, and_false]
    --> z : ¬live (U i) = 0
    · exact congrArg _ (if_neg z)
  replace le := this.trans_le (mul_le_mul_of_nonneg_right le (prod_nonneg fun _ _ => stake_nonneg hc ..))
  --> le : V p ≤ (∏ i ∈ range n, stake c p (t_sample c) (part d i)) * ∏ i ∈ range m, stake c p (t_sample c) (part d (n + i))
  rw [← prod_range_add] at le
  --> le : V p ≤ ∏ x ∈ range (n + m), stake c p (t_sample c) (part d x)
  rw [if_neg fun z => no (zero_ne_one.ite_eq_left_iff.1 (sum_eq_zero_iff.1 z p (mem_range.2 hp))), ite_ne_left_iff, ne_comm, ite_ne_left_iff] at h
  --> h : ¬k = 0 ∧ ¬ok = 0 ∧ 0 ≠ t_test (k - 1) (n + m) c d (X 0) (X 1) (X 2) (X 3) (X 4) (X 5) (X 6)
  replace le := ((ite_ne_right_iff.1 (prod_ne_zero_iff.1 h.2.1 p (mem_range.2 hp))).1.resolve_left no).trans le
  --> le : need (t_worth (t_cash p (X 0) (X 1) (X 2) (X 3) (X 4) (X 5) (X 6))) ≤ …
  unfold need at le
  --> le : (if t_worth … = 0 then t_goal c (n + m) else t_worth (t_cash p (X 0) (X 1) (X 2) (X 3) (X 4) (X 5) (X 6))) ≤ …
  split_ifs at le with z
  --> z : t_worth (t_cash p (X 0) (X 1) (X 2) (X 3) (X 4) (X 5) (X 6)) = 0
  --> le : t_goal c (n + m) ≤ ∏ x ∈ range (n + m), stake c p (t_sample c) (part d x)
  · exact ⟨_, hn, le⟩
  --> z : ¬t_worth (t_cash p (X 0) (X 1) (X 2) (X 3) (X 4) (X 5) (X 6)) = 0
  --> le : t_worth (t_cash p (X 0) (X 1) (X 2) (X 3) (X 4) (X 5) (X 6)) ≤ ∏ x ∈ range (n + m), stake c p (t_sample c) (part d x)
  refine ih _ (Nat.sub_one_lt h.1) h.2.2.symm hn ?_ ?_ <;> split_ifs with e
  --> e : n + m = 0  ⊢ 1 ≠ 0
  exacts [one_ne_zero, z, by rw [e, prod_range_zero], le]

variable (P : ∀ x, Mixes x → (∀ D, Fermi D (x D)) → Parts x) {b : ℝ}
include P

theorem answer_le : m_sgn * (t_answer / 10 ^ 15 - annealed) ≤ m_sgn * excess := by
  have hc : m_nC - 1 < m_nC := Nat.sub_lt CutFacts.zero.1 one_pos

  rw [← neg_le_neg_iff, ← neg_mul]
  --> ⊢ -m_sgn * excess ≤ -(m_sgn * (↑t_answer / 10 ^ 15 - annealed))
  refine excess_bound (m_nv_le hc) (ClaimFacts.room.2 _ hc) fun x M F D => ?_
  --> x : Dis → Mat;  M : Mixes x;  F : ∀ (D : Dis), Fermi D (x D);  D : Dis
  --> ⊢ m_sgn * (↑t_answer / 10 ^ 15 - annealed) ≤ mean (range (m_nv (m_nC - 1))) (fun D => reward x D + m_const (D.pair 0)) D
  have a := t_claims_ge (X := t_sample) (FinalFacts.test.trans_le (MeasureTheory.measureReal_mono fun d (h : 0 < t_run d) c hc hn p hp =>
    t_test_wins hc hp ((if_neg hn.ne').symm.trans_ne (t_each_ne.1 (t_run.eq ▸ h).ne' c hc)) bot_le one_ne_zero le_rfl)) (fun _ _ => (P x M F).sample) D
  --> a : 0 ≤ mean (range (m_nv (m_nC - 1))) (fun x_1 => 2 ^ 44 * reward x x_1) D + ↑(t_b (m_nC - 1) (D.pair (m_nv (m_nC - 1))))
  have b := low_of_pairs (lo := 0) (f := fun D => m_const (D.pair 0)) t_mean ((zero_add _).trans_le (m_nv_le hc))
    (fun _ _ _ => by rw [sum_sevens, t_mean, zero_add]; rfl) (by simp [t_mean.eq_def 0]) D
  --> b : t_mean (m_nv (m_nC - 1)) (D.pair (0 + m_nv (m_nC - 1))) ≤ mean (range (0 + m_nv (m_nC - 1))) (fun D => m_const (D.pair 0)) D
  have c := FinalFacts.answer _ (D.pair_lt (m_nv (m_nC - 1)))
  --> c : m_sgn * (↑t_answer / ↑(10 ^ 15) - Real.log (2 / (1 - m_t ^ 2))) ≤ t_mean (m_nv (m_nC - 1)) (D.pair (m_nv (m_nC - 1))) - ↑(t_b (m_nC - 1) (D.pair (m_nv (m_nC - 1)))) / ↑(2 ^ 44)
  rw [zero_add] at b
  --> b : t_mean (m_nv (m_nC - 1)) (D.pair (m_nv (m_nC - 1))) ≤ mean (range (m_nv (m_nC - 1))) (fun D => m_const (D.pair 0)) D
  rw [mean_const_mul] at a
  --> a : 0 ≤ 2 ^ 44 * mean (range (m_nv (m_nC - 1))) (reward x) D + ↑(t_b (m_nC - 1) (D.pair (m_nv (m_nC - 1))))
  rw [mean_add, annealed_eq, ← m_t_eq]
  --> ⊢ m_sgn * (↑t_answer / 10 ^ 15 - Real.log (2 / (1 - m_t ^ 2))) ≤ mean (range (m_nv (m_nC - 1))) (reward x) D + mean (range (m_nv (m_nC - 1))) (fun D => m_const (D.pair 0)) D
  push_cast at c; /-> c : m_sgn * (↑t_answer / 1000000000000000 - Real.log (2 / (1 - m_t ^ 2))) ≤ … - … / 17592186044416 -/ linarith

theorem lower_of_parts (h : m_sgn = 1) (e : b = t_answer / 10 ^ 15) : Lower b := by simpa [h, ← e, excess, Lower] using answer_le P

theorem upper_of_parts (h : m_sgn = -1) (e : b = t_answer / 10 ^ 15) : Upper b := by
  have := answer_le P
  --> this : m_sgn * (↑t_answer / 10 ^ 15 - annealed) ≤ m_sgn * excess
  rw [h, excess] at this
  --> this : -1 * (↑t_answer / 10 ^ 15 - annealed) ≤ -1 * (value - annealed)
  unfold Upper; /-> ⊢ value ≤ b -/ linarith

end
end SG
end

section -- Tree.Main
/-! The parts. -/

namespace SG
open Numerics Finset 
set_option maxHeartbeats 100000
set_option autoImplicit false
noncomputable section

def parts [TreeFacts] (x : Dis → Mat) (M : Mixes x) (F : ∀ D, Fermi D (x D)) : Parts x where
  Inv := Kern.Inv
  step a b c := Kern.step_inv ⟨a, b, c⟩
  turn a b c hY h := have J : Kern.Job 1 .. := ⟨a, b, c⟩; Kern.holds_coarse (J.holds hY (h.encl (min_le_left ..)) (min_le_right ..) J.precise)
  root a b c := Cert.root_enc ⟨a, b, c⟩ (F _)
  leaf := l_leaf_fair (w_leaf_fair M) (d_best_le M (F _)) M.phys
  brute := w_sample_fair M

end
end SG
end

section -- Top
/-! What `gen.py pack` hands in. -/

open Numerics

theorem Top.lower (n : ℕ) (b : ℝ) [FinalFacts] (s : m_sgn = 1 ∧ t_answer = n) (e : b = n / 10 ^ 15) : Lower b := SG.lower_of_parts SG.parts s.1 (s.2 ▸ e)

theorem Top.upper (n : ℕ) (b : ℝ) [FinalFacts] (s : m_sgn = -1 ∧ t_answer = n) (e : b = n / 10 ^ 15) : Upper b := SG.upper_of_parts SG.parts s.1 (s.2 ▸ e)
end
```
